# Inverse correlation length of an Ising paramagnet in three dimensions: bounds proved in Lean

## Problem

Spins ±1 on the cubic lattice have weight exp((3/20) Σ σ(x) σ(y)), summed over the bonds, which is above the critical temperature. Let G(r) be the mean of σ(0,0,0) σ(r,0,0) on the infinite lattice. The number is the inverse correlation length along an axis: the limit of −log G(r) / r, which is also its infimum.

## Result

The exact value is between 1.1678597220125827164395668162 and 1.1678597220125827215281034839. The gap is 4.4e-18 of its size. This result is probabilistic: some of the numerical facts use random numbers, and the proof shows that the chance of a false bound passing is at most 10⁻⁹.

## The claim in Lean 4

```lean
import Mathlib

namespace Problem

noncomputable section

abbrev Site := Fin 3 → ℤ

def box (n : ℕ) : Finset Site := Fintype.piFinset fun _ => Finset.Icc (-(n : ℤ)) n

/-- A configuration is given by its set `S` of minus spins. Spins outside `box n` count as 0, so the
boundary is free. -/
def spin (n : ℕ) (S : Finset Site) (x : Site) : ℝ :=
  if x ∈ box n then (if x ∈ S then -1 else 1) else 0

def weight (n : ℕ) (S : Finset Site) : ℝ :=
  Real.exp (3 / 20 * ∑ x ∈ box n, ∑ i : Fin 3, spin n S x * spin n S (x + Pi.single i 1))

def boxCorrelation (n : ℕ) (x : Site) : ℝ :=
  (∑ S ∈ (box n).powerset, spin n S 0 * spin n S x * weight n S)
    / ∑ S ∈ (box n).powerset, weight n S

/-- Correlations increase with the box, so their supremum is their limit. -/
def correlation (r : ℕ) : ℝ := ⨆ n : ℕ, boxCorrelation n (Pi.single 0 (r : ℤ))

end

end Problem

noncomputable def value : ℝ :=
  ⨅ r : ℕ, -Real.log (Problem.correlation (r + 1)) / ((r : ℝ) + 1)

def Lower (b : ℝ) : Prop := b ≤ value

def Upper (b : ℝ) : Prop := value ≤ b
```

## Numerical facts

The proof assumes some finite numerical facts, as the proposition `Facts`, with their definitions in the namespace `Numerics`. They were checked in ball arithmetic by a generated program, which isn't shown.

Some assertions are random. `Passes d` says that those hold for a draw `d` of independent uniform numbers, whose law is `Chance.law`. Of them, `Facts` says only that they hold with probability above 10⁻⁹.

## Proof

These are the proof's source modules, each compiled separately. Generated modules, and some other modules and declarations, are left out, often including the final theorem. Some of these lemmas weren't needed in the end, and some belong to baselines or tests with numerical facts of their own. Only the facts behind the result above were checked. Comments that start with `-->` or `/->` are Lean's own output: what is new in the first goal and its hypotheses before the next tactic, apart from very long entries. In them, … is a subterm that hasn't changed since that goal or hypothesis was last shown.

```lean
section -- Light
/-! Cheap proofs of facts whose Mathlib proofs take minutes to replay. Inside `Ising`, these names hide those of `Real`. -/

namespace Ising
open Real Finset Matrix

lemma _root_.HasDerivAt.ln {f : ℝ → ℝ} {d x : ℝ} (h : HasDerivAt f d x) (p : 0 < f x) : HasDerivAt (fun y => log (f y)) (d / f x) x :=
  (((Real.hasDerivAt_exp _).of_local_left_inverse (continuousAt_log p.ne') (exp_ne_zero _) ((lt_mem_nhds p).mono @exp_log)).comp x h).congr_deriv
    (by rw [exp_log p, inv_mul_eq_div])

lemma hasDerivAt_sin (x : ℝ) : HasDerivAt sin (cos x) x := by
  simpa using (((Complex.hasDerivAt_exp _).comp (x : ℂ) (hasDerivAt_mul_const .I)).mul_const (-.I)).real_of_complex

lemma log_near (a b c : ℝ) (h : (0 ≤ a / 2 ∧ a / 2 ≤ 1 ∧ 0 ≤ b ∧ 0 < c) ∧ c < ∑ m ∈ range 16, b ^ m / m.factorial ∧
    (∑ m ∈ range 12, (a / 2) ^ m / m.factorial + (a / 2) ^ 12 * (12 + 1) / (Nat.factorial 12 * 12)) ^ 2 < c := by
      simp only [sum_range_succ, sum_range_zero]; norm_num1; simp) : a < log c ∧ log c < b := by
  obtain ⟨⟨a0, a1, b0, c0⟩, h, k⟩ := h
  --> a0 : 0 ≤ a / 2;  a1 : a / 2 ≤ 1;  b0 : 0 ≤ b;  c0 : 0 < c
  --> h : c < ∑ m ∈ range 16, b ^ m / ↑m.factorial
  --> k : (∑ m ∈ range 12, (a / 2) ^ m / ↑m.factorial + (a / 2) ^ 12 * (12 + 1) / (↑(Nat.factorial 12) * 12)) ^ 2 < c
  rw [lt_log_iff_exp_lt c0, log_lt_iff_lt_exp c0, ← add_halves a, exp_add, ← sq]
  --> ⊢ rexp (a / 2) ^ 2 < c ∧ c < rexp b
  exact ⟨(pow_le_pow_left₀ (exp_nonneg _) (exp_bound' a0 a1 (n := 12) (by simp)) 2).trans_lt k, h.trans_le (sum_le_exp_of_nonneg b0 _)⟩

lemma log_two_near : 0.6931471803 < log 2 ∧ log 2 < 0.6931471808 := log_near _ _ _
lemma log_five_near : 1.6094379123 < log 5 ∧ log 5 < 1.6094379126 := log_near _ _ _
lemma log_two_gt_d9 : 0.6931471803 < log 2 := log_two_near.1
lemma log_two_lt_d9 : log 2 < 0.6931471808 := log_two_near.2
lemma log_five_gt_d9 : 1.6094379123 < log 5 := log_five_near.1
lemma log_five_lt_d9 : log 5 < 1.6094379126 := log_five_near.2

lemma double_le_exp {c u : ℝ} (h0 : 0 ≤ c) (h : c ≤ exp u) : 2 * c ^ 2 - 1 ≤ exp (4 * u) :=
  le_trans (by linarith [pow_le_pow_left₀ h0 h 4, sq_nonneg (c ^ 2 - 1)]) (exp_nat_mul u 4).ge

lemma cosh_le_exp_half_sq (x : ℝ) : cosh x ≤ exp (x ^ 2 / 2) := by
  obtain ⟨n, h⟩ := pow_unbounded_of_one_lt |x| one_lt_two
  --> n : ℕ;  h : |x| < 2 ^ n
  induction n generalizing x with
  | zero =>
    --> h : |x| < 2 ^ 0
    rw [pow_zero] at h
    --> h : |x| < 1
    have a := le_of_abs_le (exp_bound h.le (n := 4) (by simp))
    --> a : rexp x - ∑ m ∈ range 4, x ^ m / ↑m.factorial ≤ |x| ^ 4 * (↑(Nat.succ 4) / (↑(Nat.factorial 4) * ↑4))
    have b := le_of_abs_le (exp_bound (abs_neg x ▸ h.le) (n := 4) (by simp))
    --> b : rexp (-x) - ∑ m ∈ range 4, (-x) ^ m / ↑m.factorial ≤ |(-x)| ^ 4 * (↑(Nat.succ 4) / (↑(Nat.factorial 4) * ↑4))
    have c := one_sub_div_pow_le_exp_neg (n := 2) (t := -(x ^ 2 / 2)) (by push_cast; /-> ⊢ -(x ^ 2 / 2) ≤ 2 -/ linarith [sq_nonneg x])
    --> c : (1 - -(x ^ 2 / 2) / ↑2) ^ 2 ≤ rexp (- -(x ^ 2 / 2))
    norm_num [sum_range_succ, Even.pow_abs] at a b c
    --> a : rexp x ≤ x ^ 4 * (5 / 96) + (1 + x + x ^ 2 / 2 + x ^ 3 / 6)
    --> b : rexp (-x) ≤ x ^ 4 * (5 / 96) + (1 + -x + x ^ 2 / 2 + (-x) ^ 3 / 6)
    --> c : (1 - -(x ^ 2 / 2) / 2) ^ 2 ≤ rexp (x ^ 2 / 2)
    linarith [cosh_eq x, sq_nonneg (x ^ 2)]
  | succ n ih =>
    --> ih : ∀ (x : ℝ), |x| < 2 ^ n → cosh x ≤ rexp (x ^ 2 / 2);  h : |x| < 2 ^ (n + 1)
    convert double_le_exp (cosh_pos _).le (ih (x / 2) (by rwa [abs_div, abs_two, div_lt_iff₀ two_pos])) using 1
    --> ⊢ cosh x = 2 * cosh (x / 2) ^ 2 - 1
    · linarith [cosh_sq (x / 2), add_halves x ▸ cosh_add (x / 2) (x / 2)]
    --> ⊢ rexp (x ^ 2 / 2) = rexp (4 * ((x / 2) ^ 2 / 2))
    · congr 1; /-> ⊢ x ^ 2 / 2 = 4 * ((x / 2) ^ 2 / 2) -/ ring

lemma cos_le_exp_neg {y : ℝ} (h0 : 0 ≤ y) (h1 : y ≤ π / 2) : cos y ≤ exp (-(y ^ 2 / 2)) := by
  obtain ⟨x, rfl⟩ : ∃ x, 2 * x = y := ⟨y / 2, by ring⟩
  --> ⊢ cos (2 * x) ≤ rexp (-((2 * x) ^ 2 / 2))
  have h : |x| ≤ 1 := abs_le.2 ⟨by linarith, by linarith [pi_le_four]⟩
  have a := le_of_abs_le (cos_bound h)
  --> a : cos x - (1 - x ^ 2 / 2) ≤ |x| ^ 4 * (5 / 96)
  have c := one_sub_div_pow_le_exp_neg (n := 2) (t := x ^ 2 / 2) (by push_cast; /-> ⊢ x ^ 2 / 2 ≤ 2 -/ linarith [(sq_le_one_iff_abs_le_one x).2 h])
  --> c : (1 - x ^ 2 / 2 / ↑2) ^ 2 ≤ rexp (-(x ^ 2 / 2))
  norm_num [Even.pow_abs] at a c
  --> a : cos x ≤ x ^ 4 * (5 / 96) + (1 - x ^ 2 / 2);  c : (1 - x ^ 2 / 2 / 2) ^ 2 ≤ rexp (-(x ^ 2 / 2))
  rw [cos_two_mul]
  --> ⊢ 2 * cos x ^ 2 - 1 ≤ rexp (-((2 * x) ^ 2 / 2))
  exact (double_le_exp (cos_pos_of_le_one h).le (le_trans (by linarith [sq_nonneg (x ^ 2)]) c)).trans_eq (by congr 1; /-> ⊢ 4 * -(x ^ 2 / 2) = -((2 * x) ^ 2 / 2) -/ ring)

variable {E ι : Type} [NormedAddCommGroup E] [InnerProductSpace ℝ E] [FiniteDimensional ℝ E] [Fintype ι] [DecidableEq ι] {T : E →ₗ[ℝ] E}
open scoped RealInnerProductSpace

lemma exists_eigenvector (hT : T.IsSymmetric) {K : Submodule ℝ E} (h : K ≠ ⊥) (hK : ∀ x ∈ K, T x ∈ K) :
    ∃ v ∈ K, ‖v‖ = 1 ∧ ∃ a : ℝ, T v = a • v := by
  have u {x} (h : x ∈ K) (z : x ≠ 0) : ‖x‖⁻¹ • x ∈ Metric.sphere 0 1 ∩ K := ⟨by simp [norm_smul, z], K.smul_mem _ h⟩
  obtain ⟨x, hx, z⟩ := K.ne_bot_iff.1 h
  --> x : E;  hx : x ∈ K;  z : x ≠ 0
  obtain ⟨v, ⟨v1, hv⟩, m⟩ := ((isCompact_sphere 0 1).inter_right K.closed_of_finiteDimensional).exists_isMaxOn ⟨_, u hx z⟩
    (f := fun x => ⟪T x, x⟫) (T.continuous_of_finiteDimensional.inner continuous_id).continuousOn
  --> v : E;  m : IsMaxOn (fun x => ⟪T x, x⟫) (Metric.sphere 0 1 ∩ ↑K) v;  v1 : v ∈ Metric.sphere 0 1
  --> hv : v ∈ ↑K
  rw [mem_sphere_zero_iff_norm] at v1
  --> v1 : ‖v‖ = 1
  generalize ha : ⟪T v, v⟫ = a
  --> a : ℝ;  ha : ⟪T v, v⟫ = a
  have le {x} (h : x ∈ K) : ⟪T x, x⟫ ≤ ⟪x, x⟫ * a := by
    by_cases z : x = 0
    --> z : x = 0
    · simp [z]
    --> z : ¬x = 0
    simpa [ha, inner_smul_left, inner_smul_right, inv_mul_le_iff₀, z, sq, mul_assoc] using m (u h z)
  obtain ⟨w, hw, e⟩ : ∃ w ∈ K, T v = a • v + w := ⟨_, K.sub_mem (hK v hv) (K.smul_mem a hv), by simp⟩
  have := discrim_le_zero (a := a * ⟪w, w⟫ - ⟪T w, w⟫) (b := -2 * ⟪w, w⟫) (c := 0) fun t => by
    --> t : ℝ  ⊢ 0 ≤ (a * ⟪w, w⟫ - ⟪T w, w⟫) * (t * t) + -2 * ⟪w, w⟫ * t + 0
    have := le (K.add_mem hv (K.smul_mem t hw))
    --> this : ⟪T (v + t • w), v + t • w⟫ ≤ ⟪v + t • w, v + t • w⟫ * a
    simp only [T.map_add, T.map_smul, inner_add_left, inner_add_right, real_inner_smul_left, real_inner_smul_right, hT w v, e, real_inner_comm v w,
      inner_self_eq_one_of_norm_eq_one v1] at this ha
    --> this : a * 1 + ⟪v, w⟫ + t * (a * ⟪v, w⟫ + ⟪w, w⟫) + (t * (a * ⟪v, w⟫) + t * ⟪w, w⟫ + t * (t * ⟪T w, w⟫)) ≤ (1 + t * ⟪v, w⟫ + (t * ⟪v, w⟫ + t * (t * ⟪w, w⟫))) * a
    --> ha : a * 1 + ⟪v, w⟫ = a
    linarith
  --> this : discrim (a * ⟪w, w⟫ - ⟪T w, w⟫) (-2 * ⟪w, w⟫) 0 ≤ 0
  exact ⟨v, hv, v1, a, by simpa [discrim, e] using this⟩

lemma exists_eigenbasis (hT : T.IsSymmetric) (hn : Fintype.card ι = Module.finrank ℝ E) :
    ∃ (b : OrthonormalBasis ι ℝ E) (a : ι → ℝ), ∀ i, T (b i) = a i • b i := by
  have (s : Finset ι) : ∃ b : ι → E, ∀ i ∈ s, (∀ j ∈ s, i ≠ j → ⟪b i, b j⟫ = 0) ∧ ‖b i‖ = 1 ∧ ∃ a : ℝ, T (b i) = a • b i := by
    refine s.induction_on (by simp) fun k s hk ⟨b, hb⟩ => ?_
    --> k : ι;  hk : k ∉ s
    --> x✝ : ∃ b, ∀ i ∈ s, (∀ j ∈ s, i ≠ j → ⟪b i, b j⟫ = 0) ∧ ‖b i‖ = 1 ∧ ∃ a, T (b i) = a • b i;  b : ι → E
    --> hb : ∀ i ∈ s, (∀ j ∈ s, i ≠ j → ⟪b i, b j⟫ = 0) ∧ ‖b i‖ = 1 ∧ ∃ a, T (b i) = a • b i
    --> ⊢ ∃ b, ∀ i ∈ insert k s, (∀ j ∈ insert k s, i ≠ j → ⟪b i, b j⟫ = 0) ∧ ‖b i‖ = 1 ∧ ∃ a, T (b i) = a • b i
    let f := LinearMap.pi fun i : s => innerₗ E (b i)
    have m (x) : x ∈ f.ker ↔ ∀ i ∈ s, ⟪b i, x⟫ = 0 := funext_iff.trans Subtype.forall
    obtain ⟨v, hv, h⟩ := exists_eigenvector hT (f.ker_ne_bot_of_finrank_lt (by simpa [← hn] using card_lt_univ_of_notMem hk))
      fun x hx => (m _).2 fun i hi => (hb i hi).2.2.elim fun a e => by rw [← hT, e, inner_smul_left, (m _).1 hx i hi, mul_zero]
    --> v : E;  hv : v ∈ f.ker;  h : ‖v‖ = 1 ∧ ∃ a, T v = a • v
    rw [m] at hv
    --> hv : ∀ i ∈ s, ⟪b i, v⟫ = 0
    have n {i} (h : i ∈ s) : i ≠ k := ne_of_mem_of_not_mem h hk
    use fun i => if i = k then v else b i
    --> ⊢ ∀ i ∈ insert k s, (∀ j ∈ insert k s, i ≠ j → ⟪(fun i => if i = k then v else b i) i, (fun i => if i = k then v else b i) j⟫ = 0) ∧ ‖(fun i => if i = k then v else b i) i‖ = 1 ∧ ∃ a, T ((fun i => if i = k then v else b i) i) = a • (fun i => if i = k then v else b i) i
    simpa +contextual [n, h, hv, real_inner_comm (b _) v] using hb
  obtain ⟨b, h⟩ := this univ
  --> b : ι → E;  h : ∀ i ∈ univ, (∀ j ∈ univ, i ≠ j → ⟪b i, b j⟫ = 0) ∧ ‖b i‖ = 1 ∧ ∃ a, T (b i) = a • b i
  choose o n a e using fun i => h i (mem_univ i)
  --> o : ∀ (i j : ι), j ∈ univ → i ≠ j → ⟪b i, b j⟫ = 0;  n : ∀ (i : ι), ‖b i‖ = 1;  a : ι → ℝ
  --> e : ∀ (i : ι), T (b i) = a i • b i
  have o : Orthonormal ℝ b := ⟨n, fun i j => o i j (mem_univ j)⟩
  exact ⟨.mk o (o.linearIndependent.span_eq_top_of_card_eq_finrank' hn).ge, a, by simpa⟩

lemma exists_diagonal {M : Matrix ι ι ℝ} (h : M.IsSymm) : ∃ a : ι → ℝ, (M.PosSemidef → ∀ i, 0 ≤ a i) ∧
    ∃ U : Matrix ι ι ℝ, Uᵀ * U = 1 ∧ U * Uᵀ = 1 ∧ Uᵀ * M * U = diagonal a := by
  obtain ⟨b, a, e⟩ := exists_eigenbasis (T := M.toEuclideanLin) (fun x y => show y ⬝ᵥ M *ᵥ x = M *ᵥ y ⬝ᵥ x by
    rw [dotProduct_mulVec, ← mulVec_transpose, h]) finrank_euclideanSpace.symm
  --> b : OrthonormalBasis ι ℝ (EuclideanSpace ℝ ι);  a : ι → ℝ
  --> e : ∀ (i : ι), (toEuclideanLin M) (b i) = a i • b i
  obtain ⟨U, o, e⟩ : ∃ U : Matrix ι ι ℝ, Uᵀ * U = 1 ∧ M * U = U * diagonal a := ⟨of fun i j => b j i,
    ext fun i j => (b.inner_eq_ite j i).trans (if_congr eq_comm rfl rfl), ext fun i j => by rw [mul_diagonal, mul_comm]; /-> i j : ι  ⊢ (M * of fun i j => (b j).ofLp i) i j = a j * of (fun i j => (b j).ofLp i) i j -/ exact congr($(e j) i)⟩
  have e : Uᵀ * M * U = diagonal a := by rw [mul_assoc, e, ← mul_assoc, o, one_mul]
  exact ⟨a, fun p => posSemidef_diagonal_iff.1 (e ▸ p.conjTranspose_mul_mul_same U), U, o, mul_eq_one_comm.1 o, e⟩
end Ising
end

section -- A.Base
/-! The Ising model on a finite set of bonds, in the high-temperature representation:
Griffiths' inequalities, spin sums, and embeddings. -/

namespace Ising.A
open Finset
open scoped symmDiff
noncomputable section

variable {V V' : Type*} [DecidableEq V] [DecidableEq V']

/-- Bond weights (the tanh of the couplings). -/
structure Cpl (V : Type*) where
  w : Sym2 V → ℝ
  nonneg : ∀ e, 0 ≤ w e
  le_one : ∀ e, w e ≤ 1

/-- The ends of a bond, mod 2. -/
def bd : Sym2 V → Finset V := Sym2.lift ⟨fun x y => {x} ∆ {y}, fun _ _ => symmDiff_comm _ _⟩

@[simp] lemma bd_mk (x y : V) : bd s(x, y) = {x} ∆ {y} := rfl

lemma mem_of_mem_bd {e : Sym2 V} {x : V} (h : x ∈ bd e) : x ∈ e := by
  induction e with | _ a b => simp only [bd_mk, mem_symmDiff, mem_singleton] at h; simp; /-> a b : V;  h : x = a ∧ ¬x = b ∨ x = b ∧ ¬x = a  ⊢ x = a ∨ x = b -/ tauto

lemma sd_empty (A : Finset V) : A ∆ ∅ = A := symmDiff_bot A
lemma empty_sd (A : Finset V) : ∅ ∆ A = A := bot_symmDiff A
lemma sd_self (A : Finset V) : A ∆ A = ∅ := symmDiff_self A

lemma forall_sd {P : V → Prop} {A B : Finset V} (hA : ∀ x ∈ A, P x) (hB : ∀ x ∈ B, P x) :
    ∀ x ∈ A ∆ B, P x := fun x hx => by
  --> ⊢ P x
  rcases mem_symmDiff.1 hx with h | h
  --> h : x ∈ A ∧ x ∉ B
  exacts [hA x h.1, hB x h.1]

instance sdComm : Std.Commutative (α := Finset V) (· ∆ ·) := ⟨symmDiff_comm⟩
instance sdAssoc : Std.Associative (α := Finset V) (· ∆ ·) := ⟨symmDiff_assoc⟩

/-- The mean of `σ_A ∏_{e ∈ E} (1 + J e σ_e)` over independent spins. -/
def Z (J : Cpl V) (E : Finset (Sym2 V)) (A : Finset V) : ℝ :=
  ∑ F ∈ E.powerset, if A = @fold _ (Finset V) _ sdComm sdAssoc ∅ bd F then ∏ e ∈ F, J.w e else 0

variable (J : Cpl V) {E E' : Finset (Sym2 V)} {e : Sym2 V}

lemma Z_empty (A : Finset V) : Z J ∅ A = if A = ∅ then 1 else 0 := by
  rw [Z, powerset_empty, sum_singleton, fold_empty, prod_empty]

lemma Z_insert (h : e ∉ E) (A : Finset V) :
    Z J (insert e E) A = Z J E A + J.w e * Z J E (bd e ∆ A) := by
  unfold Z
  --> ⊢ (∑ F ∈ (insert e E).powerset, if A = fold (fun x1 x2 => x1 ∆ x2) ∅ bd F then ∏ e ∈ F, J.w e else 0) = (∑ F ∈ E.powerset, if A = fold (fun x1 x2 => x1 ∆ x2) ∅ bd F then ∏ e ∈ F, J.w e else 0) + J.w e * ∑ F ∈ E.powerset, if bd e ∆ A = fold (fun x1 x2 => x1 ∆ x2) ∅ bd F then ∏ e ∈ F, J.w e else 0
  rw [sum_powerset_insert h, mul_sum]
  --> ⊢ ((∑ t ∈ E.powerset, if A = fold (fun x1 x2 => x1 ∆ x2) ∅ bd t then ∏ e ∈ t, J.w e else 0) + ∑ t ∈ E.powerset, if A = fold (fun x1 x2 => x1 ∆ x2) ∅ bd (insert e t) then ∏ e ∈ insert e t, J.w e else 0) = … + ∑ i ∈ E.powerset, J.w e * if bd e ∆ A = fold (fun x1 x2 => x1 ∆ x2) ∅ bd i then ∏ e ∈ i, J.w e else 0
  congr 1
  --> ⊢ (∑ t ∈ E.powerset, …) = …
  refine sum_congr rfl fun F hF => ?_
  --> F : Finset (Sym2 V);  hF : F ∈ E.powerset
  --> ⊢ (if A = fold (fun x1 x2 => x1 ∆ x2) ∅ bd (insert e F) then ∏ e ∈ insert e F, J.w e else 0) = J.w e * if bd e ∆ A = fold (fun x1 x2 => x1 ∆ x2) ∅ bd F then ∏ e ∈ F, J.w e else 0
  have : e ∉ F := fun h' => h (mem_powerset.1 hF h')
  rw [fold_insert this, prod_insert this, mul_ite, mul_zero]
  --> ⊢ (if A = bd e ∆ fold (fun x1 x2 => x1 ∆ x2) ∅ bd F then J.w e * ∏ x ∈ F, J.w x else 0) = if … then J.w e * ∏ e ∈ F, J.w e else 0
  exact if_congr ⟨fun h => by simp [h], fun h => by simp [← h]⟩ rfl rfl

/-- The weight of a bond, which is zero if it is absent. -/
def act (J : Cpl V) (E : Finset (Sym2 V)) (e : Sym2 V) : ℝ := if e ∈ E then J.w e else 0

lemma act_nonneg (E : Finset (Sym2 V)) (e : Sym2 V) : 0 ≤ act J E e := ite_nonneg (J.nonneg e) le_rfl

lemma act_le (E : Finset (Sym2 V)) (e : Sym2 V) : act J E e ≤ J.w e := by
  unfold act; split_ifs; /-> h✝ : e ∈ E  ⊢ J.w e ≤ J.w e -/ exacts [le_rfl, J.nonneg e]

lemma act_mono (h : e ∈ E → e ∈ E') : act J E e ≤ act J E' e := by
  by_cases he : e ∈ E
  --> he : e ∈ E
  · simp [act, he, h he]
  --> he : e ∉ E
  · rw [act, if_neg he]; /-> ⊢ 0 ≤ act J E' e -/ exact act_nonneg ..

lemma Z_erase (E : Finset (Sym2 V)) (e : Sym2 V) (A : Finset V) :
    Z J E A = Z J (E.erase e) A + act J E e * Z J (E.erase e) (bd e ∆ A) := by
  by_cases h : e ∈ E
  --> h : e ∈ E
  · rw [act, if_pos h, ← Z_insert J (notMem_erase e E), insert_erase h]
  --> h : e ∉ E
  · simp [act, h]

lemma Z_nonneg (E : Finset (Sym2 V)) (A : Finset V) : 0 ≤ Z J E A :=
  sum_nonneg fun _ _ => ite_nonneg (prod_nonneg fun e _ => J.nonneg e) le_rfl

attribute [irreducible] Z

lemma one_le_Z (E : Finset (Sym2 V)) : 1 ≤ Z J E ∅ := by
  induction E using Finset.induction with
  --> ⊢ 1 ≤ Z J ∅ ∅
  | empty => simp [Z_empty]
  | insert e E h ih =>
    --> e : Sym2 V;  h : e ∉ E;  ih : 1 ≤ Z J E ∅  ⊢ 1 ≤ Z J (insert e E) ∅
    rw [Z_insert J h]; /-> ⊢ 1 ≤ Z J E ∅ + J.w e * Z J E (bd e ∆ ∅) -/ exact le_add_of_le_of_nonneg ih (mul_nonneg (J.nonneg e) (Z_nonneg ..))

lemma Z_pos (E : Finset (Sym2 V)) : 0 < Z J E ∅ := one_pos.trans_le (one_le_Z J E)

lemma Z_isolated {x : V} (hE : ∀ e ∈ E, x ∉ e) {A : Finset V} (hA : x ∈ A) : Z J E A = 0 := by
  induction E using Finset.induction generalizing A with
  --> hE : ∀ e ∈ ∅, x ∉ e  ⊢ Z J ∅ A = 0
  | empty => simp [Z_empty, ne_empty_of_mem hA]
  | insert e E h ih =>
    --> e : Sym2 V;  h : e ∉ E;  ih : (∀ e ∈ E, x ∉ e) → ∀ {A : Finset V}, x ∈ A → Z J E A = 0
    --> hE : ∀ e_1 ∈ insert e E, x ∉ e_1  ⊢ Z J (insert e E) A = 0
    rw [forall_mem_insert] at hE
    --> hE : x ∉ e ∧ ∀ x_1 ∈ E, x ∉ x_1
    rw [Z_insert J h, ih hE.2 hA, ih hE.2 (mem_symmDiff.2 (.inr ⟨hA, mt mem_of_mem_bd hE.1⟩))]
    --> ⊢ 0 + J.w e * 0 = 0
    simp

lemma prod_sd {s : V → ℝ} {A : Finset V} (h : ∀ x ∈ A, s x * s x = 1) (B : Finset V) :
    ∏ x ∈ A ∆ B, s x = (∏ x ∈ A, s x) * ∏ x ∈ B, s x := by
  rw [← prod_union_inter, ← prod_sdiff (inter_subset_union (s := A) (t := B)), mul_assoc,
    ← prod_mul_distrib, prod_eq_one fun x hx => h x (mem_inter.1 hx).1, mul_one,
    symmDiff_eq_sup_sdiff_inf]
  --> ⊢ ∏ x ∈ (A ⊔ B) \ (A ⊓ B), s x = ∏ x ∈ (A ∪ B) \ (A ∩ B), s x
  rfl

/-- `Z` is a spin sum, for any family of signs that are independent on `P`. -/
lemma Z_spin {Ω : Type*} (O : Finset Ω) (s : Ω → V → ℝ) (P : V → Prop) (c : ℝ)
    (hs : ∀ o x, P x → s o x * s o x = 1)
    (h0 : ∀ A : Finset V, (∀ x ∈ A, P x) → ∑ o ∈ O, ∏ x ∈ A, s o x = if A = ∅ then c else 0)
    (hE : ∀ e ∈ E, ∀ x ∈ e, P x) {A : Finset V} (hA : ∀ x ∈ A, P x) :
    ∑ o ∈ O, (∏ x ∈ A, s o x) * ∏ e ∈ E, (1 + J.w e * ∏ x ∈ bd e, s o x) = c * Z J E A := by
  induction E using Finset.induction generalizing A with
  --> hE : ∀ e ∈ ∅, ∀ x ∈ e, P x
  --> ⊢ ∑ o ∈ O, (∏ x ∈ A, s o x) * ∏ e ∈ ∅, (1 + J.w e * ∏ x ∈ bd e, s o x) = c * Z J ∅ A
  | empty => simp [Z_empty, h0 A hA]
  | insert e E h ih =>
    --> e : Sym2 V;  h : e ∉ E
    --> ih : (∀ e ∈ E, ∀ x ∈ e, P x) → ∀ {A : Finset V}, (∀ x ∈ A, P x) → ∑ o ∈ O, (∏ x ∈ A, s o x) * ∏ e ∈ E, (1 + J.w e * ∏ x ∈ bd e, s o x) = c * Z J E A
    --> hE : ∀ e_1 ∈ insert e E, ∀ x ∈ e_1, P x
    --> ⊢ ∑ o ∈ O, (∏ x ∈ A, s o x) * ∏ e ∈ insert e E, (1 + J.w e * ∏ x ∈ bd e, s o x) = c * Z J (insert e E) A
    rw [forall_mem_insert] at hE
    --> hE : (∀ x ∈ e, P x) ∧ ∀ x ∈ E, ∀ x_1 ∈ x, P x_1
    have he : ∀ x ∈ bd e, P x := fun x hx => hE.1 x (mem_of_mem_bd hx)
    rw [Z_insert J h, mul_add, mul_left_comm, ← ih hE.2 hA, ← ih hE.2 (forall_sd he hA), mul_sum,
      ← sum_add_distrib]
    --> ⊢ … = ∑ x ∈ O, ((∏ x_1 ∈ A, s x x_1) * ∏ e ∈ E, (1 + J.w e * ∏ x_1 ∈ bd e, s x x_1) + J.w e * ((∏ x_1 ∈ bd e ∆ A, s x x_1) * ∏ e ∈ E, (1 + J.w e * ∏ x_1 ∈ bd e, s x x_1)))
    refine sum_congr rfl fun o _ => ?_
    --> o : Ω;  x✝ : o ∈ O
    --> ⊢ … = (∏ x ∈ A, s o x) * ∏ e ∈ E, (1 + J.w e * ∏ x ∈ bd e, s o x) + J.w e * ((∏ x ∈ bd e ∆ A, s o x) * ∏ e ∈ E, (1 + J.w e * ∏ x ∈ bd e, s o x))
    rw [prod_insert h, prod_sd fun x hx => hs o x (he x hx)]
    --> ⊢ (∏ x ∈ A, s o x) * ((1 + J.w e * ∏ x ∈ bd e, s o x) * ∏ x ∈ E, (1 + J.w x * ∏ x ∈ bd x, s o x)) = … + J.w e * (((∏ x ∈ bd e, s o x) * ∏ x ∈ A, s o x) * …)
    ring

/-- The character `σ_A` at the configuration whose minus spins are `S`. -/
def pchi (S A : Finset V) : ℝ := ∏ x ∈ A, if x ∈ S then -1 else 1

lemma pchi_eq (S A : Finset V) : pchi S A = (-1) ^ #(A ∩ S) := by simp [pchi]

lemma pchi_sd (S A B : Finset V) : pchi S (A ∆ B) = pchi S A * pchi S B :=
  prod_sd (fun x _ => by split_ifs <;> simp) B

lemma abs_pchi (S A : Finset V) : |pchi S A| ≤ 1 := by simp [pchi_eq]

lemma sum_pchi {Λ A : Finset V} (h : A ⊆ Λ) :
    ∑ S ∈ Λ.powerset, pchi S A = if A = ∅ then 2 ^ #Λ else 0 := by
  split_ifs with hA
  --> hA : A = ∅  ⊢ ∑ S ∈ Λ.powerset, pchi S A = 2 ^ #Λ
  · simp [hA, pchi]
  --> hA : ¬A = ∅  ⊢ ∑ S ∈ Λ.powerset, pchi S A = 0
  obtain ⟨x, hx⟩ := nonempty_iff_ne_empty.2 hA
  --> x : V;  hx : x ∈ A
  have (S : Finset V) : pchi S A = pchi A S := by simp [pchi_eq, inter_comm]
  simp only [this]
  --> ⊢ ∑ x ∈ Λ.powerset, pchi A x = 0
  unfold pchi
  --> ⊢ (∑ x ∈ Λ.powerset, ∏ x ∈ x, if x ∈ A then -1 else 1) = 0
  rw [← prod_one_add]
  --> ⊢ ∏ i ∈ Λ, (1 + if i ∈ A then -1 else 1) = 0
  exact prod_eq_zero (h hx) (by simp [hx])

lemma Z_posdef (Λ : Finset V) (hE : ∀ e ∈ E, bd e ⊆ Λ) (A : Finset V) :
    ∃ m : Finset V → ℝ, (∀ S, 0 ≤ m S) ∧
      ∀ B ⊆ Λ, Z J E (A ∆ B) * Z J E B = ∑ S ∈ Λ.powerset, m S * pchi S B := by
  induction E using Finset.induction generalizing A with
  | empty =>
    --> hE : ∀ e ∈ ∅, bd e ⊆ Λ
    --> ⊢ ∃ m, (∀ (S : Finset V), 0 ≤ m S) ∧ ∀ B ⊆ Λ, Z J ∅ (A ∆ B) * Z J ∅ B = ∑ S ∈ Λ.powerset, m S * pchi S B
    refine ⟨fun _ => Z J ∅ A / 2 ^ #Λ, fun _ => div_nonneg (Z_nonneg ..) (by positivity), fun B hB => ?_⟩
    --> B : Finset V;  hB : B ⊆ Λ
    --> ⊢ Z J ∅ (A ∆ B) * Z J ∅ B = ∑ S ∈ Λ.powerset, (fun x => Z J ∅ A / 2 ^ #Λ) S * pchi S B
    rw [← mul_sum, sum_pchi hB, Z_empty J B]
    --> ⊢ (Z J ∅ (A ∆ B) * if B = ∅ then 1 else 0) = Z J ∅ A / 2 ^ #Λ * if B = ∅ then 2 ^ #Λ else 0
    split_ifs with h <;> simp [h, sd_empty]
  | insert e E h ih =>
    --> e : Sym2 V;  h : e ∉ E
    --> ih : (∀ e ∈ E, bd e ⊆ Λ) → ∀ (A : Finset V), ∃ m, (∀ (S : Finset V), 0 ≤ m S) ∧ ∀ B ⊆ Λ, Z J E (A ∆ B) * Z J E B = ∑ S ∈ Λ.powerset, m S * pchi S B
    --> hE : ∀ e_1 ∈ insert e E, bd e_1 ⊆ Λ
    --> ⊢ ∃ m, (∀ (S : Finset V), 0 ≤ m S) ∧ ∀ B ⊆ Λ, Z J (insert e E) (A ∆ B) * Z J (insert e E) B = ∑ S ∈ Λ.powerset, m S * pchi S B
    rw [forall_mem_insert] at hE
    --> hE : bd e ⊆ Λ ∧ ∀ x ∈ E, bd x ⊆ Λ
    obtain ⟨m, m0, hm⟩ := ih hE.2 A
    --> m : Finset V → ℝ;  m0 : ∀ (S : Finset V), 0 ≤ m S
    --> hm : ∀ B ⊆ Λ, Z J E (A ∆ B) * Z J E B = ∑ S ∈ Λ.powerset, m S * pchi S B
    obtain ⟨n, n0, hn⟩ := ih hE.2 (bd e ∆ A)
    --> n : Finset V → ℝ;  n0 : ∀ (S : Finset V), 0 ≤ n S
    --> hn : ∀ B ⊆ Λ, Z J E (bd e ∆ A ∆ B) * Z J E B = ∑ S ∈ Λ.powerset, n S * pchi S B
    refine ⟨fun S => m S * (1 + J.w e ^ 2 * pchi S (bd e)) + n S * J.w e * (1 + pchi S (bd e)),
      fun S => ?_, fun B hB => ?_⟩
    --> S : Finset V
    --> ⊢ 0 ≤ (fun S => m S * (1 + J.w e ^ 2 * pchi S (bd e)) + n S * J.w e * (1 + pchi S (bd e))) S
    · have h1 := (abs_le.1 (abs_pchi S (bd e))).1
      --> h1 : -1 ≤ pchi S (bd e)
      have h2 : J.w e ^ 2 ≤ 1 := pow_le_one₀ (J.nonneg e) (J.le_one e)
      exact add_nonneg (mul_nonneg (m0 S) (by nlinarith [sq_nonneg (J.w e)]))
        (mul_nonneg (mul_nonneg (n0 S) (J.nonneg e)) (by linarith))
    --> B : Finset V;  hB : B ⊆ Λ
    --> ⊢ … = ∑ S ∈ Λ.powerset, (fun S => m S * (1 + J.w e ^ 2 * pchi S (bd e)) + n S * J.w e * (1 + pchi S (bd e))) S * pchi S B
    have hB' : bd e ∆ B ⊆ Λ := forall_sd hE.1 hB
    have e1 := hm B hB
    --> e1 : Z J E (A ∆ B) * Z J E B = ∑ S ∈ Λ.powerset, m S * pchi S B
    have e2 := hm _ hB'
    --> e2 : Z J E (A ∆ (bd e ∆ B)) * Z J E (bd e ∆ B) = ∑ S ∈ Λ.powerset, m S * pchi S (bd e ∆ B)
    have e3 := hn B hB
    --> e3 : Z J E (bd e ∆ A ∆ B) * Z J E B = ∑ S ∈ Λ.powerset, n S * pchi S B
    have e4 := hn _ hB'
    --> e4 : Z J E (bd e ∆ A ∆ (bd e ∆ B)) * Z J E (bd e ∆ B) = ∑ S ∈ Λ.powerset, n S * pchi S (bd e ∆ B)
    rw [symmDiff_left_comm] at e2
    --> e2 : Z J E (bd e ∆ (A ∆ B)) * Z J E (bd e ∆ B) = ∑ S ∈ Λ.powerset, m S * pchi S (bd e ∆ B)
    rw [symmDiff_assoc] at e3
    --> e3 : Z J E (bd e ∆ (A ∆ B)) * Z J E B = ∑ S ∈ Λ.powerset, n S * pchi S B
    rw [symmDiff_symmDiff_symmDiff_comm, sd_self, empty_sd] at e4
    --> e4 : Z J E (A ∆ B) * Z J E (bd e ∆ B) = ∑ S ∈ Λ.powerset, n S * pchi S (bd e ∆ B)
    trans ∑ S ∈ Λ.powerset, (m S * pchi S B + J.w e ^ 2 * (m S * pchi S (bd e ∆ B))
      + J.w e * (n S * pchi S B) + J.w e * (n S * pchi S (bd e ∆ B)))
    --> ⊢ … = ∑ S ∈ Λ.powerset, (m S * pchi S B + J.w e ^ 2 * (m S * pchi S (bd e ∆ B)) + J.w e * (n S * pchi S B) + J.w e * (n S * pchi S (bd e ∆ B)))
    · simp only [sum_add_distrib, ← mul_sum, ← e1, ← e2, ← e3, ← e4, Z_insert J h]
      --> ⊢ (Z J E (A ∆ B) + J.w e * Z J E (bd e ∆ (A ∆ B))) * (Z J E B + J.w e * Z J E (bd e ∆ B)) = Z J E (A ∆ B) * Z J E B + J.w e ^ 2 * (Z J E (bd e ∆ (A ∆ B)) * Z J E (bd e ∆ B)) + J.w e * (Z J E (bd e ∆ (A ∆ B)) * Z J E B) + J.w e * (Z J E (A ∆ B) * Z J E (bd e ∆ B))
      ring
    --> ⊢ ∑ S ∈ Λ.powerset, (m S * pchi S B + J.w e ^ 2 * (m S * pchi S (bd e ∆ B)) + J.w e * (n S * pchi S B) + J.w e * (n S * pchi S (bd e ∆ B))) = …
    · exact sum_congr rfl fun S _ => by rw [pchi_sd]; /-> S : Finset V;  x✝ : S ∈ Λ.powerset  ⊢ m S * pchi S B + J.w e ^ 2 * (m S * (pchi S (bd e) * pchi S B)) + J.w e * (n S * pchi S B) + J.w e * (n S * (pchi S (bd e) * pchi S B)) = … -/ ring

lemma Z_griffiths (E : Finset (Sym2 V)) (A B : Finset V) :
    Z J E A * Z J E B ≤ Z J E (A ∆ B) * Z J E ∅ := by
  obtain ⟨m, m0, hm⟩ := Z_posdef J (E := E) (B ∪ E.biUnion bd)
    (fun e he => (subset_biUnion_of_mem bd he).trans subset_union_right) (A ∆ B)
  --> m : Finset V → ℝ;  m0 : ∀ (S : Finset V), 0 ≤ m S
  --> hm : ∀ B_1 ⊆ B ∪ E.biUnion bd, Z J E (A ∆ B ∆ B_1) * Z J E B_1 = ∑ S ∈ (B ∪ E.biUnion bd).powerset, m S * pchi S B_1
  have e1 := hm B subset_union_left
  --> e1 : Z J E (A ∆ B ∆ B) * Z J E B = ∑ S ∈ (B ∪ E.biUnion bd).powerset, m S * pchi S B
  have e2 := hm ∅ (empty_subset _)
  --> e2 : Z J E (A ∆ B ∆ ∅) * Z J E ∅ = ∑ S ∈ (B ∪ E.biUnion bd).powerset, m S * pchi S ∅
  rw [symmDiff_symmDiff_cancel_right] at e1
  --> e1 : Z J E A * Z J E B = ∑ S ∈ (B ∪ E.biUnion bd).powerset, m S * pchi S B
  rw [sd_empty] at e2
  --> e2 : Z J E (A ∆ B) * Z J E ∅ = ∑ S ∈ (B ∪ E.biUnion bd).powerset, m S * pchi S ∅
  rw [e1, e2]
  --> ⊢ ∑ S ∈ (B ∪ E.biUnion bd).powerset, m S * pchi S B ≤ ∑ S ∈ (B ∪ E.biUnion bd).powerset, m S * pchi S ∅
  exact sum_le_sum fun S _ => mul_le_mul_of_nonneg_left (abs_le.1 (abs_pchi S B)).2 (m0 S)

/-- The correlation `⟨σ_A⟩`. -/
def G (J : Cpl V) (E : Finset (Sym2 V)) (A : Finset V) : ℝ := Z J E A / Z J E ∅

lemma G_nonneg (E : Finset (Sym2 V)) (A : Finset V) : 0 ≤ G J E A :=
  div_nonneg (Z_nonneg ..) (Z_nonneg ..)

@[simp] lemma G_empty (E : Finset (Sym2 V)) : G J E ∅ = 1 := div_self (Z_pos J E).ne'

lemma Z_eq (E : Finset (Sym2 V)) (A : Finset V) : Z J E A = G J E A * Z J E ∅ :=
  (div_mul_cancel₀ _ (Z_pos J E).ne').symm

lemma G_mul_le (E : Finset (Sym2 V)) (A B : Finset V) : G J E A * G J E B ≤ G J E (A ∆ B) := by
  have := Z_pos J E
  --> this : 0 < Z J E ∅
  rw [G, G, G, div_mul_div_comm, ← mul_div_mul_right (Z J E (A ∆ B)) _ this.ne']
  --> ⊢ Z J E A * Z J E B / (Z J E ∅ * Z J E ∅) ≤ Z J E (A ∆ B) * Z J E ∅ / (Z J E ∅ * Z J E ∅)
  exact div_le_div_of_nonneg_right (Z_griffiths ..) (by positivity)

lemma G_le_one (E : Finset (Sym2 V)) (A : Finset V) : G J E A ≤ 1 := by
  have := G_mul_le J E A A
  --> this : G J E A * G J E A ≤ G J E (A ∆ A)
  rw [sd_self, G_empty] at this
  --> this : G J E A * G J E A ≤ 1
  nlinarith

lemma G_trans (E : Finset (Sym2 V)) (A B C : Finset V) :
    G J E (A ∆ B) * G J E (B ∆ C) ≤ G J E (A ∆ C) := by
  simpa [symmDiff_assoc] using G_mul_le J E (A ∆ B) (B ∆ C)

/-- The weight of the loops through a bond. -/
def loop (J : Cpl V) (E : Finset (Sym2 V)) (e : Sym2 V) : ℝ := act J E e * G J (E.erase e) (bd e)

lemma loop_nonneg (E : Finset (Sym2 V)) (e : Sym2 V) : 0 ≤ loop J E e :=
  mul_nonneg (act_nonneg ..) (G_nonneg ..)

lemma Z_loop (E : Finset (Sym2 V)) (e : Sym2 V) : Z J E ∅ = (1 + loop J E e) * Z J (E.erase e) ∅ := by
  rw [Z_erase J E e, sd_empty, Z_eq J _ (bd e), loop]; /-> ⊢ Z J (E.erase e) ∅ + act J E e * (G J (E.erase e) (bd e) * Z J (E.erase e) ∅) = (1 + act J E e * G J (E.erase e) (bd e)) * Z J (E.erase e) ∅ -/ ring

lemma G_erase (E : Finset (Sym2 V)) (e : Sym2 V) (A : Finset V) :
    (1 + loop J E e) * G J E A = G J (E.erase e) A + act J E e * G J (E.erase e) (bd e ∆ A) := by
  have := Z_pos J (E.erase e)
  --> this : 0 < Z J (E.erase e) ∅
  have := loop_nonneg J E e
  --> this : 0 ≤ loop J E e
  rw [G, G, G, Z_loop J E e, Z_erase J E e A]
  --> ⊢ (1 + loop J E e) * ((Z J (E.erase e) A + act J E e * Z J (E.erase e) (bd e ∆ A)) / ((1 + loop J E e) * Z J (E.erase e) ∅)) = Z J (E.erase e) A / Z J (E.erase e) ∅ + act J E e * (Z J (E.erase e) (bd e ∆ A) / Z J (E.erase e) ∅)
  field_simp

lemma G_erase_le (E : Finset (Sym2 V)) (e : Sym2 V) (A : Finset V) : G J (E.erase e) A ≤ G J E A := by
  have h := loop_nonneg J E e
  --> h : 0 ≤ loop J E e
  refine le_of_mul_le_mul_left (a := 1 + loop J E e) ?_ (by positivity)
  --> ⊢ (1 + loop J E e) * G J (E.erase e) A ≤ (1 + loop J E e) * G J E A
  rw [G_erase, loop]
  --> ⊢ (1 + act J E e * G J (E.erase e) (bd e)) * G J (E.erase e) A ≤ G J (E.erase e) A + act J E e * G J (E.erase e) (bd e ∆ A)
  linarith [mul_le_mul_of_nonneg_left (G_mul_le J (E.erase e) (bd e) A) (act_nonneg J E e)]

lemma G_mono (h : E ⊆ E') (A : Finset V) : G J E A ≤ G J E' A := by
  induction E' using Finset.strongInduction with | H E' ih => ?_
  --> ih : ∀ t ⊂ E', E ⊆ t → G J E A ≤ G J t A
  rcases h.eq_or_ssubset with rfl | h'
  --> ih : ∀ t ⊂ E, E ⊆ t → G J E A ≤ G J t A;  h : E ⊆ E  ⊢ G J E A ≤ G J E A
  · rfl
  --> h' : E ⊂ E'
  obtain ⟨e, he, hs⟩ := ssubset_iff_exists_subset_erase.1 h'
  --> e : Sym2 V;  he : e ∈ E';  hs : E ⊆ E'.erase e
  exact (ih _ (erase_ssubset he) hs).trans (G_erase_le ..)

lemma le_G_bond {x y : V} (h : s(x, y) ∈ E) : J.w s(x, y) ≤ G J E ({x} ∆ {y}) := by
  by_cases hxy : x = y
  --> hxy : x = y
  · simp [hxy, J.le_one]
  --> hxy : ¬x = y
  refine le_trans ?_ (G_mono J (E := insert s(x, y) ∅) (by simpa) _)
  --> ⊢ J.w s(x, y) ≤ G J (insert s(x, y) ∅) ({x} ∆ {y})
  rw [G, Z_insert J (notMem_empty _), Z_insert J (notMem_empty _)]
  --> ⊢ J.w s(x, y) ≤ (Z J ∅ ({x} ∆ {y}) + J.w s(x, y) * Z J ∅ (bd s(x, y) ∆ ({x} ∆ {y}))) / (Z J ∅ ∅ + J.w s(x, y) * Z J ∅ (bd s(x, y) ∆ ∅))
  simp [Z_empty, hxy, sd_empty]

lemma loop_mono (h : E ⊆ E') (e : Sym2 V) : loop J E e ≤ loop J E' e :=
  mul_le_mul (act_mono J (@h e)) (G_mono J (erase_subset_erase e h) _) (G_nonneg ..) (act_nonneg ..)

lemma image_sd {φ : V → V'} {P : V → Prop} (hφ : ∀ x y, P x → P y → φ x = φ y → x = y) {A B : Finset V}
    (hA : ∀ x ∈ A, P x) (hB : ∀ x ∈ B, P x) : (A ∆ B).image φ = A.image φ ∆ B.image φ := by
  ext z
  --> z : V'  ⊢ z ∈ image φ (A ∆ B) ↔ z ∈ image φ A ∆ image φ B
  simp only [mem_image, mem_symmDiff]
  --> ⊢ (∃ a, (a ∈ A ∧ a ∉ B ∨ a ∈ B ∧ a ∉ A) ∧ φ a = z) ↔ ((∃ a ∈ A, φ a = z) ∧ ¬∃ a ∈ B, φ a = z) ∨ (∃ a ∈ B, φ a = z) ∧ ¬∃ a ∈ A, φ a = z
  grind

lemma Z_image (J' : Cpl V') {φ : V → V'} {P : V → Prop} (hφ : ∀ x y, P x → P y → φ x = φ y → x = y)
    (hJ : ∀ e ∈ E, J'.w (e.map φ) = J.w e) (hE : ∀ e ∈ E, ∀ x ∈ e, P x) {A : Finset V}
    (hA : ∀ x ∈ A, P x) : Z J' (E.image (Sym2.map φ)) (A.image φ) = Z J E A := by
  induction E using Finset.induction generalizing A with
  --> hJ : ∀ e ∈ ∅, J'.w (Sym2.map φ e) = J.w e;  hE : ∀ e ∈ ∅, ∀ x ∈ e, P x
  --> ⊢ Z J' (image (Sym2.map φ) ∅) (image φ A) = Z J ∅ A
  | empty => simp [Z_empty]
  | insert e E h ih =>
    --> e : Sym2 V;  h : e ∉ E
    --> ih : (∀ e ∈ E, J'.w (Sym2.map φ e) = J.w e) → (∀ e ∈ E, ∀ x ∈ e, P x) → ∀ {A : Finset V}, (∀ x ∈ A, P x) → Z J' (image (Sym2.map φ) E) (image φ A) = Z J E A
    --> hJ : ∀ e_1 ∈ insert e E, J'.w (Sym2.map φ e_1) = J.w e_1;  hE : ∀ e_1 ∈ insert e E, ∀ x ∈ e_1, P x
    --> ⊢ Z J' (image (Sym2.map φ) (insert e E)) (image φ A) = Z J (insert e E) A
    rw [forall_mem_insert] at hE hJ
    --> hJ : J'.w (Sym2.map φ e) = J.w e ∧ ∀ x ∈ E, J'.w (Sym2.map φ x) = J.w x
    --> hE : (∀ x ∈ e, P x) ∧ ∀ x ∈ E, ∀ x_1 ∈ x, P x_1
    have he : ∀ x ∈ bd e, P x := fun x hx => hE.1 x (mem_of_mem_bd hx)
    rw [image_insert, Z_insert, Z_insert J h, ← ih hJ.2 hE.2 hA, ← ih hJ.2 hE.2 (forall_sd he hA),
      image_sd hφ he hA, hJ.1]
    --> ⊢ Z J' (image (Sym2.map φ) E) (image φ A) + J.w e * Z J' (image (Sym2.map φ) E) (bd (Sym2.map φ e) ∆ image φ A) = Z J' (image (Sym2.map φ) E) (image φ A) + J.w e * Z J' (image (Sym2.map φ) E) (image φ (bd e) ∆ image φ A)
    · induction e with | _ a b => ?_
      --> a b : V;  h : s(a, b) ∉ E
      --> hJ : J'.w (Sym2.map φ s(a, b)) = J.w s(a, b) ∧ ∀ x ∈ E, J'.w (Sym2.map φ x) = J.w x
      --> hE : (∀ x ∈ s(a, b), P x) ∧ ∀ x ∈ E, ∀ x_1 ∈ x, P x_1;  he : ∀ x ∈ bd s(a, b), P x
      --> ⊢ … + J.w s(a, b) * Z J' (image (Sym2.map φ) E) (bd (Sym2.map φ s(a, b)) ∆ image φ A) = … + J.w s(a, b) * Z J' (image (Sym2.map φ) E) (image φ (bd s(a, b)) ∆ image φ A)
      rw [bd_mk, image_sd hφ (by simp [hE.1]) (by simp [hE.1])]
      --> ⊢ … = … + J.w s(a, b) * Z J' (image (Sym2.map φ) E) (image φ {a} ∆ image φ {b} ∆ image φ A)
      simp
    --> ⊢ Sym2.map φ e ∉ image (Sym2.map φ) E
    · rw [mem_image]
      --> ⊢ ¬∃ a ∈ E, Sym2.map φ a = Sym2.map φ e
      rintro ⟨e', he', h'⟩
      --> e' : Sym2 V;  he' : e' ∈ E;  h' : Sym2.map φ e' = Sym2.map φ e  ⊢ False
      have h1 := hE.1
      --> h1 : ∀ x ∈ e, P x
      have h2 := hE.2 e' he'
      --> h2 : ∀ x ∈ e', P x
      refine h ((?_ : e' = e) ▸ he')
      --> ⊢ e' = e
      induction e with | _ a b => ?_
      --> a b : V;  h : s(a, b) ∉ E
      --> hJ : J'.w (Sym2.map φ s(a, b)) = J.w s(a, b) ∧ ∀ x ∈ E, J'.w (Sym2.map φ x) = J.w x
      --> hE : (∀ x ∈ s(a, b), P x) ∧ ∀ x ∈ E, ∀ x_1 ∈ x, P x_1;  he : ∀ x ∈ bd s(a, b), P x
      --> h' : Sym2.map φ e' = Sym2.map φ s(a, b);  h1 : ∀ x ∈ s(a, b), P x  ⊢ e' = s(a, b)
      induction e' with | _ c d => ?_
      --> c d : V;  he' : s(c, d) ∈ E;  h2 : ∀ x ∈ s(c, d), P x;  h' : Sym2.map φ s(c, d) = Sym2.map φ s(a, b)
      --> ⊢ s(c, d) = s(a, b)
      simp only [Sym2.map_mk, Sym2.eq_iff, Sym2.mem_iff, forall_eq_or_imp, forall_eq] at h' h1 h2 ⊢
      --> h' : φ c = φ a ∧ φ d = φ b ∨ φ c = φ b ∧ φ d = φ a;  h1 : P a ∧ P b;  h2 : P c ∧ P d
      --> ⊢ c = a ∧ d = b ∨ c = b ∧ d = a
      exact h'.imp (.imp (hφ _ _ h2.1 h1.1) (hφ _ _ h2.2 h1.2)) (.imp (hφ _ _ h2.1 h1.2) (hφ _ _ h2.2 h1.1))

lemma G_image (J' : Cpl V') {φ : V → V'} {P : V → Prop} (hφ : ∀ x y, P x → P y → φ x = φ y → x = y)
    (hJ : ∀ e ∈ E, J'.w (e.map φ) = J.w e) (hE : ∀ e ∈ E, ∀ x ∈ e, P x) {A : Finset V}
    (hA : ∀ x ∈ A, P x) : G J' (E.image (Sym2.map φ)) (A.image φ) = G J E A := by
  rw [G, G, Z_image J J' hφ hJ hE hA, ← Z_image J J' hφ hJ hE (A := ∅) (by simp), image_empty]

end
end Ising.A
end

section -- Spec.Layer
/-! The layer-to-layer transfer matrix on a torus, and what Part A proves about it. -/

namespace Ising
noncomputable section

/-- `true` is the spin −1. -/
def sgn (b : Bool) : ℝ := if b then -1 else 1

/-- The high-temperature bond weight. -/
def tt : ℝ := Real.tanh (3 / 20)

/-- The two steps of a quotient of the square lattice. -/
class Plane (P : Type*) where
  (ex ey : P)

export Plane (ex ey)

instance prodPlane {R R' : Type*} [Ring R] [Ring R'] : Plane (R × R') := ⟨(1, 0), (0, 1)⟩

@[simp] lemma prod_steps {R R' : Type*} [Ring R] [Ring R'] : (ex : R × R') = (1, 0) ∧ (ey : R × R') = (0, 1) := ⟨rfl, rfl⟩

/-- The periods are `(half, ±side)`. A nearly hexagonal torus has the fewest sites for its shortest loop. -/
structure Shape where
  (half side : ℕ)
  coprime : half.Coprime side
  large : 7 ≤ half ∧ 7 ≤ side ∧ side ≤ 2 * half

def Shape.area (L : Shape) : ℕ := 2 * L.half * L.side

instance Shape.half_ne (L : Shape) : NeZero L.half := ⟨Nat.ne_zero_of_lt L.large.1⟩

instance Shape.side_ne (L : Shape) : NeZero L.side := ⟨Nat.ne_zero_of_lt L.large.2.1⟩

instance Shape.area_ne (L : Shape) : NeZero L.area := NeZero.mul

abbrev Tor (L : Shape) := ZMod L.area

instance torPlane (L : Shape) : Plane (Tor L) := ⟨L.side, L.half⟩

lemma Shape.bezout (L : Shape) : ∃ a b : ℤ, ∀ (R : Type) [CommRing R], (a * L.half + b * L.side : R) = 1 :=
  L.coprime.isCoprime.imp fun a => .imp fun b h R _ => by simpa using congrArg (Int.cast (R := R)) h

lemma Shape.periods (L : Shape) {x y : ℤ} (h : (x * ex + y * ey : Tor L) = 0) :
    ∃ a b : ℤ, y = L.side * a ∧ x = 2 * L.half * b - L.half * a := by
  obtain ⟨b, h⟩ := (ZMod.intCast_zmod_eq_zero_iff_dvd (x * L.side + y * L.half) L.area).1 (by push_cast; /-> ⊢ ↑x * ↑L.side + ↑y * ↑L.half = 0 -/ exact h)
  --> b : ℤ;  h : x * ↑L.side + y * ↑L.half = ↑L.area * b
  push_cast [area] at h
  --> h : x * ↑L.side + y * ↑L.half = 2 * ↑L.half * ↑L.side * b
  obtain ⟨a, rfl⟩ := L.coprime.symm.isCoprime.dvd_of_dvd_mul_right (y := y) ⟨2 * L.half * b - x, by linear_combination h⟩
  --> a : ℤ;  h✝ : ↑x * ex + ↑(↑L.side * a) * ey = 0
  --> h : x * ↑L.side + ↑L.side * a * ↑L.half = 2 * ↑L.half * ↑L.side * b
  --> ⊢ ∃ a_1 b, ↑L.side * a = ↑L.side * a_1 ∧ x = 2 * ↑L.half * b - ↑L.half * a_1
  exact ⟨a, b, rfl, mul_right_cancel₀ (NeZero.ne (L.side : ℤ)) (by linear_combination h)⟩

abbrev Layer (L : Shape) := Tor L → Bool

variable {L : Shape}

/-- The bonds inside a layer. `J` is the tanh of their coupling. -/
def layerW (J : ℝ) (σ : Layer L) : ℝ :=
  ∏ x : Tor L, (1 + J * (sgn (σ x) * sgn (σ (x + ex)))) * (1 + J * (sgn (σ x) * sgn (σ (x + ey))))

/-- The bonds between two layers. -/
def layerV (K : ℝ) (σ τ : Layer L) : ℝ := ∏ x : Tor L, (1 + K * (sgn (σ x) * sgn (τ x))) / 2

def layerT (ψ : Layer L → ℝ) : Layer L → ℝ := fun σ => layerW tt σ * ∑ τ, layerV tt σ τ * ψ τ

/-- Zero momentum, and parity `p` under the spin flip. -/
def Sector (p : ℝ) (ψ : Layer L → ℝ) : Prop :=
  (∀ (a : Tor L) (σ : Layer L), ψ (fun x => σ (x + a)) = ψ σ) ∧ ∀ σ : Layer L, ψ (fun x => !σ x) = p * ψ σ

/-- The top even and odd eigenvalues are isolated, and their ratio is within `η` of `exp (-value)`. -/
def LayerSpec (L : Shape) (f b0 b1 η : ℝ) : Prop :=
  ∃ Λ0 Λ1 : ℝ, 0 < Λ1 ∧ Λ1 ≤ 0.33 * Λ0 ∧ Λ0 ≤ Real.exp (f * L.area) ∧
    |Λ1 / Λ0 - Real.exp (-value)| ≤ η ∧
    (∀ (ψ : Layer L → ℝ) (μ : ℝ), ψ ≠ 0 → Sector 1 ψ → layerT ψ = μ • ψ → μ = Λ0 ∨ μ ≤ b0 * Λ0) ∧
    (∀ (ψ : Layer L → ℝ) (μ : ℝ), ψ ≠ 0 → Sector (-1) ψ → layerT ψ = μ • ψ → μ = Λ1 ∨ μ ≤ b1 * Λ0)

end
end Ising
end

section -- A.Walk
/-! Removing the bonds at a site one by one, and the non-backtracking maximum principle. -/

namespace Ising.A
open Finset
open scoped symmDiff
noncomputable section

/-- The six steps of a cubic lattice. -/
class Dirs (V : Type*) [AddCommGroup V] where
  dir : Fin 6 → V
  dir_rev : ∀ d, dir d.rev = -dir d

export Dirs (dir dir_rev)

instance prodDirs {R : Type*} [AddCommGroup R] [Plane R] : Dirs (ℤ × R) where
  dir := ![(1, 0), (0, ex), (0, ey), (0, -ey), (0, -ex), (-1, 0)]
  dir_rev d := by fin_cases d <;> simp

variable {V V' X : Type*} [DecidableEq V] [AddCommGroup V] [Dirs V]
  [DecidableEq V'] [AddCommGroup V'] [Dirs V'] [AddCommGroup X] [Dirs X]
  (J : Cpl V) {E E' : Finset (Sym2 V)}

def bond (x : V) (d : Fin 6) : Sym2 V := s(x, x + dir d)

lemma bond_rev (x : V) (d : Fin 6) : bond (x + dir d) d.rev = bond x d := by
  simp [bond, dir_rev]

lemma bd_bond (x : V) (d : Fin 6) (B : Finset V) : bd (bond x d) ∆ ({x} ∆ B) = {x + dir d} ∆ B := by
  rw [bond, bd_mk, symmDiff_symmDiff_symmDiff_comm, sd_self, empty_sd]

/-- All bonds join nearest neighbours. -/
def NN (E : Finset (Sym2 V)) : Prop := ∀ e ∈ E, ∃ x d, e = bond x d

lemma NN.mono (h : NN E') (s : E ⊆ E') : NN E := fun e he => h e (s he)

lemma NN.at (h : NN E) {e : Sym2 V} (he : e ∈ E) {x : V} (hx : x ∈ e) : ∃ d, e = bond x d := by
  obtain ⟨y, d, rfl⟩ := h e he
  --> y : V;  d : Fin 6;  he : bond y d ∈ E;  hx : x ∈ bond y d  ⊢ ∃ d_1, bond y d = bond x d_1
  rcases Sym2.mem_iff.1 hx with rfl | rfl
  --> he : bond x d ∈ E;  hx : x ∈ bond x d  ⊢ ∃ d_1, bond x d = bond x d_1
  exacts [⟨d, rfl⟩, ⟨_, (bond_rev ..).symm⟩]

/-- Remove the first `n` bonds at `x`. -/
def cut (E : Finset (Sym2 V)) (x : V) (n : ℕ) : Finset (Sym2 V) :=
  E.filter fun e => ∀ d : Fin 6, d.val < n → e ≠ bond x d

lemma mem_cut {x : V} {n : ℕ} {e : Sym2 V} :
    e ∈ cut E x n ↔ e ∈ E ∧ ∀ d : Fin 6, d.val < n → e ≠ bond x d := mem_filter

attribute [irreducible] cut

@[simp] lemma cut_zero (E : Finset (Sym2 V)) (x : V) : cut E x 0 = E := by ext; /-> a✝ : Sym2 V  ⊢ a✝ ∈ cut E x 0 ↔ a✝ ∈ E -/ simp [mem_cut]

lemma cut_succ (E : Finset (Sym2 V)) (x : V) (d : Fin 6) :
    cut E x (d + 1) = (cut E x d).erase (bond x d) := by
  ext e
  --> e : Sym2 V  ⊢ e ∈ cut E x (↑d + 1) ↔ e ∈ (cut E x ↑d).erase (bond x d)
  simp only [mem_cut, mem_erase, Nat.lt_succ_iff_lt_or_eq, or_imp, forall_and, Fin.val_inj, forall_eq]
  --> ⊢ e ∈ E ∧ (∀ (x_1 : Fin 6), ↑x_1 < ↑d → e ≠ bond x x_1) ∧ e ≠ bond x d ↔ e ≠ bond x d ∧ e ∈ E ∧ ∀ (x_1 : Fin 6), ↑x_1 < ↑d → e ≠ bond x x_1
  tauto

lemma cut_sub (E : Finset (Sym2 V)) (x : V) (n : ℕ) : cut E x n ⊆ E := fun _ h => (mem_cut.1 h).1

lemma NN.cut (h : NN E) (x : V) (n : ℕ) : NN (cut E x n) := h.mono (cut_sub ..)

lemma bond_notMem_cut (E : Finset (Sym2 V)) (x : V) (d : Fin 6) : bond x d ∉ cut E x (d + 1) := by
  simp [cut_succ]

lemma cut_ssub {x : V} {d : Fin 6} (h : bond x d ∈ E) : cut E x (d + 1) ⊂ E :=
  ⟨cut_sub _ _ _, fun s => bond_notMem_cut E x d (s h)⟩

lemma mem_cut_of {e : Sym2 V} {x : V} (hx : x ∉ e) (n : ℕ) : e ∈ cut E x n ↔ e ∈ E := by
  rw [mem_cut, and_iff_left]
  --> ⊢ ∀ (d : Fin 6), ↑d < n → e ≠ bond x d
  rintro d - rfl
  --> d : Fin 6;  hx : x ∉ bond x d  ⊢ False
  exact hx (Sym2.mem_mk_left ..)

lemma six_induction {P : ℕ → Prop} (zero : P 0) (succ : ∀ d : Fin 6, P d → P (d + 1)) :
    ∀ n ≤ 6, P n
  | 0, _ => zero
  | n + 1, h => succ ⟨n, h⟩ (six_induction zero succ n (by omega))

lemma sum_lt_succ (f : Fin 6 → ℝ) (d : Fin 6) :
    ∑ k : Fin 6, (if k.val < d + 1 then f k else 0) = ∑ k : Fin 6, (if k.val < d then f k else 0) + f d := by
  rw [← Fintype.sum_ite_eq' d f, ← sum_add_distrib]
  --> ⊢ (∑ k, if ↑k < ↑d + 1 then f k else 0) = ∑ x, ((if ↑x < ↑d then f x else 0) + if x = d then f x else 0)
  exact sum_congr rfl fun k _ => by split_ifs <;> first | omega | simp

def keep (J : Cpl V) (E : Finset (Sym2 V)) (x : V) (n : ℕ) : ℝ := Z J (cut E x n) ∅ / Z J E ∅

/-- The weight of the step from `x` in direction `d`. -/
def wt (J : Cpl V) (E : Finset (Sym2 V)) (x : V) (d : Fin 6) : ℝ :=
  act J (cut E x d) (bond x d) * keep J E x (d + 1)

lemma keep_zero (E : Finset (Sym2 V)) (x : V) : keep J E x 0 = 1 := by
  simp [keep, (Z_pos J E).ne']

lemma keep_succ (E : Finset (Sym2 V)) (x : V) (d : Fin 6) :
    keep J E x d = (1 + loop J (cut E x d) (bond x d)) * keep J E x (d + 1) := by
  rw [keep, keep, Z_loop J _ (bond x d), cut_succ, mul_div_assoc]

lemma keep_pos (E : Finset (Sym2 V)) (x : V) (n : ℕ) : 0 < keep J E x n := div_pos (Z_pos ..) (Z_pos ..)

lemma keep_le_one (E : Finset (Sym2 V)) (x : V) : ∀ n ≤ 6, keep J E x n ≤ 1 :=
  six_induction (keep_zero ..).le fun d h => by
    --> ⊢ keep J E x (↑d + 1) ≤ 1
    rw [keep_succ] at h
    --> h : (1 + loop J (cut E x ↑d) (bond x d)) * keep J E x (↑d + 1) ≤ 1
    linarith [mul_nonneg (loop_nonneg J (cut E x d) (bond x d)) (keep_pos J E x (d + 1)).le]

lemma keep_sub (J' : Cpl V') {E' : Finset (Sym2 V')} {x : V} {x' : V'} {δ : Fin 6 → ℝ} (h0 : ∀ k, 0 ≤ δ k)
    (h : ∀ k : Fin 6, loop J' (cut E' x' k) (bond x' k) ≤ loop J (cut E x k) (bond x k) + δ k) :
    ∀ n ≤ 6, keep J E x n ≤ keep J' E' x' n + ∑ k : Fin 6, if k.val < n then δ k else 0 :=
  six_induction (by simp [keep_zero]) fun d ih => by
    --> ⊢ keep J E x (↑d + 1) ≤ keep J' E' x' (↑d + 1) + ∑ k, if ↑k < ↑d + 1 then δ k else 0
    rw [keep_succ J, keep_succ J'] at ih
    --> ih : (1 + loop J (cut E x ↑d) (bond x d)) * keep J E x (↑d + 1) ≤ (1 + loop J' (cut E' x' ↑d) (bond x' d)) * keep J' E' x' (↑d + 1) + ∑ k, if ↑k < ↑d then δ k else 0
    rw [sum_lt_succ]
    --> ⊢ keep J E x (↑d + 1) ≤ keep J' E' x' (↑d + 1) + ((∑ k, if ↑k < ↑d then δ k else 0) + δ d)
    have h1 : 0 ≤ ∑ k : Fin 6, if k.val < d then δ k else 0 := sum_nonneg fun k _ => ite_nonneg (h0 k) le_rfl
    rcases le_total (keep J E x (d + 1)) (keep J' E' x' (d + 1)) with h2 | h2
    --> h2 : keep J E x (↑d + 1) ≤ keep J' E' x' (↑d + 1)
    · linarith [h0 d]
    --> h2 : keep J' E' x' (↑d + 1) ≤ keep J E x (↑d + 1)
    linarith [mul_le_mul_of_nonneg_left h2 (loop_nonneg J (cut E x d) (bond x d)),
      mul_le_mul_of_nonneg_left (h d) (keep_pos J' E' x' (d + 1)).le,
      mul_le_mul_of_nonneg_left (keep_le_one J' E' x' (d + 1) d.2) (h0 d)]

lemma keep_anti (h : E ⊆ E') (x : V) {n : ℕ} (hn : n ≤ 6) : keep J E' x n ≤ keep J E x n := by
  simpa using keep_sub J J (E := E') (E' := E) (x := x) (x' := x) (δ := fun _ => 0) (by simp) (fun k => by
    --> k : Fin 6  ⊢ loop J (cut E x ↑k) (bond x k) ≤ loop J (cut E' x ↑k) (bond x k) + 0
    rw [add_zero]
    --> ⊢ loop J (cut E x ↑k) (bond x k) ≤ loop J (cut E' x ↑k) (bond x k)
    exact loop_mono J (fun e he => mem_cut.2 ((mem_cut.1 he).imp_left (@h e))) _) n hn

lemma wt_nonneg (E : Finset (Sym2 V)) (x : V) (d : Fin 6) : 0 ≤ wt J E x d :=
  mul_nonneg (act_nonneg ..) (keep_pos ..).le

lemma wt_le (E : Finset (Sym2 V)) (x : V) (d : Fin 6) : wt J E x d ≤ act J E (bond x d) :=
  (mul_le_of_le_one_right (act_nonneg ..) (keep_le_one J E x _ d.2)).trans (act_mono J fun h => cut_sub _ _ _ h)

lemma wt_eq_zero {x : V} {d : Fin 6} (h : bond x d ∉ E) : wt J E x d = 0 :=
  le_antisymm ((wt_le ..).trans (if_neg h).le) (wt_nonneg ..)

/-- One step of the walk. -/
lemma G_step (hE : NN E) {x : V} {B : Finset V} (hx : x ∉ B) :
    G J E ({x} ∆ B) = ∑ d : Fin 6, wt J E x d * G J (cut E x (d + 1)) ({x + dir d} ∆ B) := by
  have : ∀ n ≤ 6, G J E ({x} ∆ B) = keep J E x n * G J (cut E x n) ({x} ∆ B) + ∑ d : Fin 6,
      if d.val < n then wt J E x d * G J (cut E x (d + 1)) ({x + dir d} ∆ B) else 0 := by
    refine six_induction (by simp [keep_zero]) fun d ih => ?_
    --> d : Fin 6
    --> ih : G J E ({x} ∆ B) = keep J E x ↑d * G J (cut E x ↑d) ({x} ∆ B) + ∑ d_1, if ↑d_1 < ↑d then wt J E x d_1 * G J (cut E x (↑d_1 + 1)) ({x + dir d_1} ∆ B) else 0
    --> ⊢ G J E ({x} ∆ B) = keep J E x (↑d + 1) * G J (cut E x (↑d + 1)) ({x} ∆ B) + ∑ d_1, if ↑d_1 < ↑d + 1 then wt J E x d_1 * G J (cut E x (↑d_1 + 1)) ({x + dir d_1} ∆ B) else 0
    have := G_erase J (cut E x d) (bond x d) ({x} ∆ B)
    --> this : (1 + loop J (cut E x ↑d) (bond x d)) * G J (cut E x ↑d) ({x} ∆ B) = G J ((cut E x ↑d).erase (bond x d)) ({x} ∆ B) + act J (cut E x ↑d) (bond x d) * G J ((cut E x ↑d).erase (bond x d)) (bd (bond x d) ∆ ({x} ∆ B))
    rw [← cut_succ, bd_bond] at this
    --> this : … = G J (cut E x (↑d + 1)) ({x} ∆ B) + act J (cut E x ↑d) (bond x d) * G J (cut E x (↑d + 1)) ({x + dir d} ∆ B)
    rw [sum_lt_succ, ih, keep_succ, wt]
    --> ⊢ ((1 + loop J (cut E x ↑d) (bond x d)) * keep J E x (↑d + 1) * G J (cut E x ↑d) ({x} ∆ B) + ∑ d_1, if ↑d_1 < ↑d then … else 0) = keep J E x (↑d + 1) * G J (cut E x (↑d + 1)) ({x} ∆ B) + ((∑ k, if ↑k < ↑d then wt J E x k * G J (cut E x (↑k + 1)) ({x + dir k} ∆ B) else 0) + act J (cut E x ↑d) (bond x d) * keep J E x (↑d + 1) * G J (cut E x (↑d + 1)) ({x + dir d} ∆ B))
    linear_combination keep J E x (d + 1) * this
  rw [this 6 le_rfl, G, Z_isolated J (x := x)]
  --> ⊢ (keep J E x 6 * (0 / Z J (cut E x 6) ∅) + ∑ d, if ↑d < 6 then … else 0) = ∑ d, wt J E x d * G J (cut E x (↑d + 1)) ({x + dir d} ∆ B)
  · simp
  --> ⊢ ∀ e ∈ cut E x 6, x ∉ e
  · intro e he h
    --> e : Sym2 V;  he : e ∈ cut E x 6;  h : x ∈ e  ⊢ False
    obtain ⟨d, hd⟩ := (hE.cut x 6).at he h
    --> d : Fin 6;  hd : e = bond x d
    exact (mem_cut.1 he).2 d d.2 hd
  --> ⊢ x ∈ {x} ∆ B
  · simp [mem_symmDiff, hx]

lemma wt_mul_le {x : V} {d : Fin 6} {a b : ℝ} (h : bond x d ∈ E → a ≤ b) :
    wt J E x d * a ≤ wt J E x d * b := by
  by_cases hd : bond x d ∈ E
  --> hd : bond x d ∈ E
  · exact mul_le_mul_of_nonneg_left (h hd) (wt_nonneg ..)
  --> hd : bond x d ∉ E
  · simp [wt_eq_zero J hd]

lemma act_le_nb {τ : ℝ} {x : V} {i d : Fin 6} (hJ : J.w (bond x d) ≤ τ) (h : bond x i ∉ E) :
    act J E (bond x d) ≤ if d = i then 0 else τ := by
  split_ifs with hd
  --> hd : d = i  ⊢ act J E (bond x d) ≤ 0
  exacts [(if_neg (hd ▸ h)).le, (act_le ..).trans hJ]

/-- `u` is a subsolution of the walk on `D`, for the bond sets in `P`. The walk is lifted by `π`. -/
structure Sub (J : Cpl V) (π : X → V) (D : X → Prop) (P : Finset (Sym2 V) → Prop)
    (u : X → Finset (Sym2 V) → ℝ) : Prop where
  cover : ∀ x d, π (x + dir d) = π x + dir d
  closed : ∀ x E n, D x → P E → P (cut E (π x) n)
  step : ∀ x E, D x → P E → u x E ≤ ∑ d : Fin 6, wt J E (π x) d * u (x + dir d) (cut E (π x) (d + 1))

variable {J} {π : X → V} {D : X → Prop} {P : Finset (Sym2 V) → Prop} {u : X → Finset (Sym2 V) → ℝ}

/-- The maximum principle. `w x d` bounds `u` just after the step from `x` in direction `d`. -/
theorem Sub.le (H : Sub J π D P u) (w : X → Fin 6 → ℝ) (w0 : ∀ x d, D x → 0 ≤ w x d)
    (hw : ∀ x i E, D x → D (x + dir i) → P E → bond (π (x + dir i)) i.rev ∉ E →
      ∑ d, act J E (bond (π (x + dir i)) d) * w (x + dir i) d ≤ w x i)
    (hb : ∀ x d E, D x → ¬D (x + dir d) → P E → bond (π x) d ∉ E → u (x + dir d) E ≤ w x d)
    {x : X} (hx : D x) (hE : P E) : u x E ≤ ∑ d, act J E (bond (π x) d) * w x d := by
  induction E using Finset.strongInduction generalizing x with | H E ih => ?_
  --> ih : ∀ t ⊂ E, ∀ {x : X}, D x → P t → u x t ≤ ∑ d, act J t (bond (π x) d) * w x d
  refine (H.step x E hx hE).trans (sum_le_sum fun d _ => ?_)
  --> d : Fin 6;  x✝ : d ∈ univ
  --> ⊢ wt J E (π x) d * u (x + dir d) (cut E (π x) (↑d + 1)) ≤ act J E (bond (π x) d) * w x d
  refine (wt_mul_le J fun hd => ?_).trans (mul_le_mul_of_nonneg_right (wt_le ..) (w0 x d hx))
  --> hd : bond (π x) d ∈ E  ⊢ u (x + dir d) (cut E (π x) (↑d + 1)) ≤ w x d
  have hP := H.closed x E (d + 1) hx hE
  --> hP : P (cut E (π x) (↑d + 1))
  by_cases hy : D (x + dir d)
  --> hy : D (x + dir d)
  · exact (ih _ (cut_ssub hd) hy hP).trans (hw x d _ hx hy hP (by rw [H.cover, bond_rev]; /-> ⊢ bond (π x) d ∉ cut E (π x) (↑d + 1) -/ apply bond_notMem_cut))
  --> hy : ¬D (x + dir d)
  · exact hb x d _ hx hy hP (bond_notMem_cut _ _ _)

/-- The operator whose inverse counts non-backtracking walks with weight `τ`. -/
def lap (τ : ℝ) (h : X → ℝ) (x : X) : ℝ := (1 + 5 * τ ^ 2) * h x - τ * ∑ d, h (x + dir d)

/-- The directed form of a function on the sites. -/
def nbw (τ : ℝ) (h : X → ℝ) (x : X) (d : Fin 6) : ℝ := h (x + dir d) - τ * h x

variable {τ : ℝ} {h : X → ℝ} {x : X}

lemma sum_nbw (τ : ℝ) (h : X → ℝ) (x : X) : ∑ d, τ * nbw τ h x d = (1 - τ ^ 2) * h x - lap τ h x := by
  simp only [nbw, lap, Fin.sum_univ_six]; /-> ⊢ τ * (h (x + dir 0) - τ * h x) + τ * (h (x + dir 1) - τ * h x) + τ * (h (x + dir 2) - τ * h x) + τ * (h (x + dir 3) - τ * h x) + τ * (h (x + dir 4) - τ * h x) + τ * (h (x + dir 5) - τ * h x) = (1 - τ ^ 2) * h x - ((1 + 5 * τ ^ 2) * h x - τ * (h (x + dir 0) + h (x + dir 1) + h (x + dir 2) + h (x + dir 3) + h (x + dir 4) + h (x + dir 5))) -/ ring

lemma sum_nbw_nb (τ : ℝ) (h : X → ℝ) (x : X) (i : Fin 6) :
    ∑ d, (if d = i.rev then 0 else τ) * nbw τ h (x + dir i) d = nbw τ h x i - lap τ h (x + dir i) := by
  have (d : Fin 6) : (if d = i.rev then 0 else τ) = τ - if d = i.rev then τ else 0 := by split_ifs <;> simp
  simp only [this, sub_mul, sum_sub_distrib, sum_nbw, ite_mul, zero_mul, Fintype.sum_ite_eq']
  --> ⊢ 1 * h (x + dir i) - τ ^ 2 * h (x + dir i) - lap τ h (x + dir i) - τ * nbw τ h (x + dir i) i.rev = nbw τ h x i - lap τ h (x + dir i)
  simp only [nbw, dir_rev, add_neg_cancel_right]
  --> ⊢ … - τ * (h x - τ * h (x + dir i)) = h (x + dir i) - τ * h x - lap τ h (x + dir i)
  ring

/-- `h` is a supersolution at `x`. -/
def Sup (τ : ℝ) (h : X → ℝ) (x : X) : Prop := 0 ≤ lap τ h x ∧ ∀ d, 0 ≤ nbw τ h x d

lemma lap_sum {ι : Type*} (K : Finset ι) (c : ι → ℝ) (h : ι → X → ℝ) (x : X) :
    lap τ (fun x => ∑ k ∈ K, c k * h k x) x = ∑ k ∈ K, c k * lap τ (h k) x := by
  simp only [lap, Fin.sum_univ_six]
  --> ⊢ (1 + 5 * τ ^ 2) * ∑ k ∈ K, c k * h k x - τ * (∑ k ∈ K, c k * h k (x + dir 0) + ∑ k ∈ K, c k * h k (x + dir 1) + ∑ k ∈ K, c k * h k (x + dir 2) + ∑ k ∈ K, c k * h k (x + dir 3) + ∑ k ∈ K, c k * h k (x + dir 4) + ∑ k ∈ K, c k * h k (x + dir 5)) = ∑ x_1 ∈ K, c x_1 * ((1 + 5 * τ ^ 2) * h x_1 x - τ * (h x_1 (x + dir 0) + h x_1 (x + dir 1) + h x_1 (x + dir 2) + h x_1 (x + dir 3) + h x_1 (x + dir 4) + h x_1 (x + dir 5)))
  simp only [← sum_add_distrib, mul_sum, ← sum_sub_distrib]
  --> ⊢ ∑ x_1 ∈ K, ((1 + 5 * τ ^ 2) * (c x_1 * h x_1 x) - τ * (c x_1 * h x_1 (x + dir 0) + c x_1 * h x_1 (x + dir 1) + c x_1 * h x_1 (x + dir 2) + c x_1 * h x_1 (x + dir 3) + c x_1 * h x_1 (x + dir 4) + c x_1 * h x_1 (x + dir 5))) = …
  exact sum_congr rfl fun _ _ => by ring

lemma nbw_sum {ι : Type*} (K : Finset ι) (c : ι → ℝ) (h : ι → X → ℝ) (x : X) (d : Fin 6) :
    nbw τ (fun x => ∑ k ∈ K, c k * h k x) x d = ∑ k ∈ K, c k * nbw τ (h k) x d := by
  simp only [nbw, mul_sum, ← sum_sub_distrib]
  --> ⊢ ∑ x_1 ∈ K, (c x_1 * h x_1 (x + dir d) - τ * (c x_1 * h x_1 x)) = ∑ k ∈ K, c k * (h k (x + dir d) - τ * h k x)
  exact sum_congr rfl fun _ _ => by ring

lemma Sup.sum {ι : Type*} {K : Finset ι} {c : ι → ℝ} {h : ι → X → ℝ} (hc : ∀ k, 0 ≤ c k)
    (H : ∀ k, Sup τ (h k) x) : Sup τ (fun x => ∑ k ∈ K, c k * h k x) x := by
  simp only [Sup, lap_sum, nbw_sum]
  --> ⊢ 0 ≤ ∑ k ∈ K, c k * lap τ (h k) x ∧ ∀ (d : Fin 6), 0 ≤ ∑ k ∈ K, c k * nbw τ (h k) x d
  exact ⟨sum_nonneg fun k _ => mul_nonneg (hc k) (H k).1, fun d => sum_nonneg fun k _ => mul_nonneg (hc k) ((H k).2 d)⟩

lemma Sup.site (H : Sup τ h x) (hJ : ∀ e, J.w e ≤ τ) (E : Finset (Sym2 V)) (v : V) :
    ∑ d, act J E (bond v d) * nbw τ h x d ≤ (1 - τ ^ 2) * h x :=
  (sum_le_sum fun d _ => mul_le_mul_of_nonneg_right ((act_le ..).trans (hJ _)) (H.2 d)).trans
    ((sum_nbw ..).trans_le (sub_le_self _ H.1))

lemma Sup.arrive {i : Fin 6} (H : Sup τ h (x + dir i)) (hJ : ∀ e, J.w e ≤ τ) {v : V} (hv : bond v i.rev ∉ E) :
    ∑ d, act J E (bond v d) * nbw τ h (x + dir i) d ≤ nbw τ h x i :=
  (sum_le_sum fun d _ => mul_le_mul_of_nonneg_right (act_le_nb J (hJ _) hv) (H.2 d)).trans
    ((sum_nbw_nb ..).trans_le (sub_le_self _ H.1))

/-- `h` is a supersolution on `D` that dominates the subsolution `u` on leaving `D`. -/
structure Dom (J : Cpl V) (π : X → V) (D : X → Prop) (P : Finset (Sym2 V) → Prop)
    (u : X → Finset (Sym2 V) → ℝ) (τ : ℝ) (h : X → ℝ) : Prop where
  sub : Sub J π D P u
  weak : ∀ e, J.w e ≤ τ
  sup : ∀ x, D x → Sup τ h x
  exit : ∀ x d E, D x → ¬D (x + dir d) → P E → bond (π x) d ∉ E → u (x + dir d) E ≤ nbw τ h x d

lemma Dom.le (H : Dom J π D P u τ h) (hx : D x) (hE : P E) :
    u x E ≤ ∑ d, act J E (bond (π x) d) * nbw τ h x d :=
  H.sub.le _ (fun x d hx => (H.sup x hx).2 d) (fun _ _ _ _ hy _ => (H.sup _ hy).arrive H.weak) H.exit hx hE

lemma Dom.site (H : Dom J π D P u τ h) (hx : D x) (hE : P E) : u x E ≤ (1 - τ ^ 2) * h x :=
  (H.le hx hE).trans ((H.sup x hx).site H.weak ..)

lemma Dom.arrive (H : Dom J π D P u τ h) {d : Fin 6} (hx : D x ∨ D (x + dir d)) (hE : P E)
    (hd : bond (π x) d ∉ E) : u (x + dir d) E ≤ nbw τ h x d := by
  by_cases hy : D (x + dir d)
  --> hy : D (x + dir d)
  · exact (H.le hy hE).trans ((H.sup _ hy).arrive H.weak (by rwa [H.sub.cover, bond_rev]))
  --> hy : ¬D (x + dir d)
  · exact H.exit x d E (hx.resolve_right hy) hy hE hd

/-- The walk stops when one of the supersolutions `h k` reaches 1. -/
lemma Sub.hit {ι : Type*} {K : Finset ι} {h : ι → X → ℝ} (H : Sub J π (fun x => ∀ k ∈ K, h k x < 1) P u)
    (hJ : ∀ e, J.w e ≤ τ) (t0 : 0 ≤ τ) (t1 : τ < 1) (hh : ∀ k x, Sup τ (h k) x) (c : ι → ℝ) (hc : ∀ k, 0 ≤ c k)
    (hb : ∀ x d E k, (∀ k ∈ K, h k x < 1) → k ∈ K → 1 ≤ h k (x + dir d) → P E → u (x + dir d) E ≤ c k)
    (hx : ∀ k ∈ K, h k x < 1) (hE : P E) : u x E ≤ (1 + τ) * ∑ k ∈ K, c k * h k x := by
  have t2 : 0 < 1 - τ := by linarith
  have hc' (k) : 0 ≤ c k / (1 - τ) := div_nonneg (hc k) t2.le
  refine (Dom.site (h := fun x => ∑ k ∈ K, c k / (1 - τ) * h k x)
    ⟨H, hJ, fun x _ => .sum hc' fun k => hh k x, fun x d E hx hy hE _ => ?_⟩ hx hE).trans_eq ?_
  --> hx✝ : ∀ k ∈ K, h k x✝¹ < 1;  hE✝ : P E✝;  d : Fin 6;  hy : ¬∀ k ∈ K, h k (x + dir d) < 1
  --> x✝ : bond (π x) d ∉ E  ⊢ u (x + dir d) E ≤ nbw τ (fun x => ∑ k ∈ K, c k / (1 - τ) * h k x) x d
  · push Not at hy
    --> hy : ∃ k ∈ K, 1 ≤ h k (x + dir d)
    obtain ⟨k, hk, hy⟩ := hy
    --> k : ι;  hk : k ∈ K;  hy : 1 ≤ h k (x + dir d)
    rw [nbw_sum]
    --> ⊢ u (x + dir d) E ≤ ∑ k ∈ K, c k / (1 - τ) * nbw τ (h k) x d
    refine le_trans ?_ (single_le_sum (fun k _ => mul_nonneg (hc' k) ((hh k x).2 d)) hk)
    --> ⊢ u (x + dir d) E ≤ c k / (1 - τ) * nbw τ (h k) x d
    refine (hb x d E k hx hk hy hE).trans ((div_mul_cancel₀ _ t2.ne').ge.trans
      (mul_le_mul_of_nonneg_left (sub_le_sub hy (mul_le_of_le_one_right t0 (hx k hk).le)) (hc' k)))
  --> ⊢ (1 - τ ^ 2) * ∑ k ∈ K, c k / (1 - τ) * h k x = (1 + τ) * ∑ k ∈ K, c k * h k x
  · rw [mul_sum, mul_sum]
    --> ⊢ ∑ i ∈ K, (1 - τ ^ 2) * (c i / (1 - τ) * h i x) = ∑ i ∈ K, (1 + τ) * (c i * h i x)
    exact sum_congr rfl fun k _ => by field_simp; /-> k : ι;  x✝ : k ∈ K  ⊢ (1 - τ ^ 2) * c k * h k x = c k * (1 - τ) * h k x * (1 + τ) -/ ring

variable (J)

lemma sub_G (hπ : ∀ x d, π (x + dir d) = π x + dir d) {B : Finset V} (hB : ∀ x, D x → π x ∉ B) :
    Sub J π D NN fun x E => G J E ({π x} ∆ B) :=
  ⟨hπ, fun _ _ _ _ h => h.cut _ _, fun x E hx hE => by simp only [hπ]; /-> ⊢ G J E ({π x} ∆ B) ≤ ∑ x_1, wt J E (π x) x_1 * G J (cut E (π x) (↑x_1 + 1)) ({π x + dir x_1} ∆ B) -/ exact (G_step J hE (hB x hx)).le⟩

open Classical in
/-- The bonds inside `S`. -/
def res (S : V → Prop) (E : Finset (Sym2 V)) : Finset (Sym2 V) := E.filter fun e => ∀ v ∈ e, S v

variable {S : V → Prop}

lemma mem_res {e : Sym2 V} : e ∈ res S E ↔ e ∈ E ∧ ∀ v ∈ e, S v := by
  classical simp only [res, mem_filter]

attribute [irreducible] res

lemma res_sub (S : V → Prop) (E : Finset (Sym2 V)) : res S E ⊆ E := fun _ h => (mem_res.1 h).1

lemma forall_mem_bond {x : V} {d : Fin 6} : (∀ v ∈ bond x d, S v) ↔ S x ∧ S (x + dir d) := by
  simp [bond]

lemma res_cut (S : V → Prop) (E : Finset (Sym2 V)) (x : V) (n : ℕ) : res S (cut E x n) = cut (res S E) x n := by
  ext; simp only [mem_res, mem_cut]; /-> a✝ : Sym2 V  ⊢ ((a✝ ∈ E ∧ ∀ (d : Fin 6), ↑d < n → a✝ ≠ bond x d) ∧ ∀ v ∈ a✝, S v) ↔ (a✝ ∈ E ∧ ∀ v ∈ a✝, S v) ∧ ∀ (d : Fin 6), ↑d < n → a✝ ≠ bond x d -/ exact and_right_comm

/-- What the bonds that leave `S` add to a correlation. -/
def dG (J : Cpl V) (S : V → Prop) (E : Finset (Sym2 V)) (A : Finset V) : ℝ := G J E A - G J (res S E) A

lemma dG_nonneg (S : V → Prop) (E : Finset (Sym2 V)) (A : Finset V) : 0 ≤ dG J S E A :=
  sub_nonneg.2 (G_mono J (res_sub _ _) A)

lemma dG_le (S : V → Prop) (E : Finset (Sym2 V)) (A : Finset V) : dG J S E A ≤ G J E A :=
  sub_le_self _ (G_nonneg ..)

@[simp] lemma dG_empty (S : V → Prop) (E : Finset (Sym2 V)) : dG J S E ∅ = 0 := by simp [dG]

lemma G_le_add_dG (h : res S E ⊆ E') (A : Finset V) : G J E A ≤ G J E' A + dG J S E A := by
  rw [dG]; /-> ⊢ G J E A ≤ G J E' A + (G J E A - G J (res S E) A) -/ linarith [G_mono J h A]

lemma dG_step (hE : NN E) {x : V} {B : Finset V} (hB : ∀ b ∈ B, S b) (hS : S x) (hx : x ∉ B ∨ B = {x}) :
    dG J S E ({x} ∆ B) ≤ ∑ d : Fin 6, wt J E x d * dG J S (cut E x (d + 1)) ({x + dir d} ∆ B) := by
  rcases hx.symm with rfl | hx
  --> hB : ∀ b ∈ {x}, S b;  hx : x ∉ {x} ∨ {x} = {x}
  --> ⊢ dG J S E ({x} ∆ {x}) ≤ ∑ d, wt J E x d * dG J S (cut E x (↑d + 1)) ({x + dir d} ∆ {x})
  · rw [sd_self, dG_empty]
    --> ⊢ 0 ≤ ∑ d, wt J E x d * dG J S (cut E x (↑d + 1)) ({x + dir d} ∆ {x})
    exact sum_nonneg fun d _ => mul_nonneg (wt_nonneg ..) (dG_nonneg ..)
  --> hx : x ∉ B
  rw [dG, G_step J hE hx, G_step J (hE.mono (res_sub _ _)) hx, ← sum_sub_distrib]
  --> ⊢ ∑ x_1, (wt J E x x_1 * G J (cut E x (↑x_1 + 1)) ({x + dir x_1} ∆ B) - wt J (res S E) x x_1 * G J (cut (res S E) x (↑x_1 + 1)) ({x + dir x_1} ∆ B)) ≤ …
  refine sum_le_sum fun d _ => ?_
  --> d : Fin 6;  x✝ : d ∈ univ
  --> ⊢ wt J E x d * G J (cut E x (↑d + 1)) ({x + dir d} ∆ B) - wt J (res S E) x d * G J (cut (res S E) x (↑d + 1)) ({x + dir d} ∆ B) ≤ …
  rw [dG, mul_sub, ← res_cut, sub_le_sub_iff_left]
  --> ⊢ wt J E x d * G J (res S (cut E x (↑d + 1))) ({x + dir d} ∆ B) ≤ wt J (res S E) x d * G J (res S (cut E x (↑d + 1))) ({x + dir d} ∆ B)
  by_cases hy : S (x + dir d)
  --> hy : S (x + dir d)
  · refine mul_le_mul_of_nonneg_right (mul_le_mul (act_mono J fun h => ?_) (keep_anti J (res_sub _ _) x d.2)
      (keep_pos ..).le (act_nonneg ..)) (G_nonneg ..)
    --> h : bond x d ∈ cut E x ↑d  ⊢ bond x d ∈ cut (res S E) x ↑d
    rw [← res_cut, mem_res, forall_mem_bond]
    --> ⊢ bond x d ∈ cut E x ↑d ∧ S x ∧ S (x + dir d)
    exact ⟨h, hS, hy⟩
  --> hy : ¬S (x + dir d)
  · rw [G, Z_isolated J (x := x + dir d) fun e he h => hy ((mem_res.1 he).2 _ h)]
    --> ⊢ wt J E x d * (0 / Z J (res S (cut E x (↑d + 1))) ∅) ≤ wt J (res S E) x d * (0 / Z J (res S (cut E x (↑d + 1))) ∅)
    · simp
    --> ⊢ x + dir d ∈ {x + dir d} ∆ B
    · simp [mem_symmDiff, mt (hB _) hy]

lemma sub_dG (hπ : ∀ x d, π (x + dir d) = π x + dir d) {B : Finset V} (hB : ∀ b ∈ B, S b)
    (hS : ∀ x, D x → S (π x)) (hD : ∀ x, D x → π x ∉ B ∨ B = {π x}) :
    Sub J π D NN fun x E => dG J S E ({π x} ∆ B) :=
  ⟨hπ, fun _ _ _ _ h => h.cut _ _, fun x E hx hE => by simp only [hπ]; /-> ⊢ dG J S E ({π x} ∆ B) ≤ ∑ x_1, wt J E (π x) x_1 * dG J S (cut E (π x) (↑x_1 + 1)) ({π x + dir x_1} ∆ B) -/ exact dG_step J hE hB (hS x hx) (hD x hx)⟩

lemma sub_dG_two (hπ : ∀ x d, π (x + dir d) = π x + dir d) {y : V} (hy : S y) (hS : ∀ x, D x → S (π x)) :
    Sub J π D NN fun x E => dG J S E ({π x} ∆ {y}) :=
  sub_dG J hπ (by simpa) hS fun x _ => by by_cases h : π x = y <;> simp [h]

end
end Ising.A
end

section -- A.Lattice
/-! The cubic lattice and its cylinders, and the exponential supersolutions. -/

namespace Ising.A
open Finset
open scoped symmDiff
noncomputable section

lemma tt_bounds : 0.1488 ≤ tt ∧ tt ≤ 0.1489 := by
  have h := Real.exp_bound (x := 3 / 20) (by norm_num [abs_le]) (n := 5) (by norm_num)
  --> h : |Real.exp (3 / 20) - ∑ m ∈ range 5, (3 / 20) ^ m / ↑m.factorial| ≤ |3 / 20| ^ 5 * (↑(Nat.succ 5) / (↑(Nat.factorial 5) * ↑5))
  rw [abs_le] at h
  --> h : -(|3 / 20| ^ 5 * …) ≤ Real.exp (3 / 20) - ∑ m ∈ range 5, (3 / 20) ^ m / ↑m.factorial ∧ Real.exp (3 / 20) - ∑ m ∈ range 5, (3 / 20) ^ m / ↑m.factorial ≤ |3 / 20| ^ 5 * (↑(Nat.succ 5) / (↑(Nat.factorial 5) * ↑5))
  norm_num [sum_range_succ, Nat.factorial, abs_of_pos] at h
  --> h : 1487147 / 1280000 ≤ Real.exp (3 / 20) + 243 / 320000000 ∧ Real.exp (3 / 20) ≤ 371786993 / 320000000
  have h0 := Real.exp_pos (3 / 20)
  --> h0 : 0 < Real.exp (3 / 20)
  have h1 : 1.1618 ^ 2 ≤ Real.exp (3 / 20) ^ 2 := by gcongr; /-> ⊢ 1.1618 ≤ Real.exp (3 / 20) -/ linarith
  have h2 : Real.exp (3 / 20) ^ 2 ≤ 1.16184 ^ 2 := by gcongr; /-> ⊢ Real.exp (3 / 20) ≤ 1.16184 -/ linarith
  have : tt = (Real.exp (3 / 20) ^ 2 - 1) / (Real.exp (3 / 20) ^ 2 + 1) := by
    rw [tt, Real.tanh_eq_sinh_div_cosh, Real.sinh_eq, Real.cosh_eq, Real.exp_neg]
    --> ⊢ (Real.exp (3 / 20) - (Real.exp (3 / 20))⁻¹) / 2 / ((Real.exp (3 / 20) + (Real.exp (3 / 20))⁻¹) / 2) = …
    field_simp
  rw [this, le_div_iff₀ (by positivity), div_le_iff₀ (by positivity)]
  --> ⊢ 0.1488 * (Real.exp (3 / 20) ^ 2 + 1) ≤ Real.exp (3 / 20) ^ 2 - 1 ∧ Real.exp (3 / 20) ^ 2 - 1 ≤ 0.1489 * (Real.exp (3 / 20) ^ 2 + 1)
  constructor <;> linarith

lemma tt_pos : 0 < tt := by linarith [tt_bounds.1]

variable {V V' X : Type*} [DecidableEq V] [DecidableEq V']

/-- The coupling of the problem. -/
def Jc : Cpl V := ⟨fun _ => tt, fun _ => tt_pos.le, fun _ => by linarith [tt_bounds.2]⟩

@[simp] lemma Jc_w (e : Sym2 V) : Jc.w e = tt := rfl

lemma Jc_le (e : Sym2 V) : Jc.w e ≤ 0.1489 := tt_bounds.2

lemma G_two_le {E : Finset (Sym2 V)} {E' : Finset (Sym2 V')} (φ : V → V') (P : V → Prop)
    (hφ : ∀ x y, P x → P y → φ x = φ y → x = y) (hE : ∀ e ∈ E, (∀ x ∈ e, P x) ∧ e.map φ ∈ E')
    {x y : V} (hx : P x) (hy : P y) : G Jc E ({x} ∆ {y}) ≤ G Jc E' ({φ x} ∆ {φ y}) := by
  rw [← G_image Jc Jc hφ (fun _ _ => rfl) (fun e he => (hE e he).1) (forall_sd (by simpa) (by simpa)),
    image_sd hφ (by simpa) (by simpa), image_singleton, image_singleton]
  --> ⊢ G Jc (image (Sym2.map φ) E) ({φ x} ∆ {φ y}) ≤ G Jc E' ({φ x} ∆ {φ y})
  exact G_mono _ (image_subset_iff.2 fun e he => (hE e he).2) _

lemma G_map {φ : V → V'} (hφ : φ.Injective) (E : Finset (Sym2 V)) (A : Finset V) :
    G Jc (E.image (Sym2.map φ)) (A.image φ) = G Jc E A :=
  G_image Jc Jc (P := fun _ => True) (fun _ _ _ _ h => hφ h) (by simp) (by simp) (by simp)

variable [AddCommGroup V] [Dirs V] [AddCommGroup V'] [Dirs V'] [AddCommGroup X] [Dirs X]

lemma map_bond {φ : V → V'} (hφ : ∀ x d, φ (x + dir d) = φ x + dir d) (x : V) (d : Fin 6) :
    (bond x d).map φ = bond (φ x) d := by simp [bond, hφ]

lemma sup_geo {τ : ℝ} {h : X → ℝ} {x : X} (r : Fin 6 → ℝ) (h0 : 0 ≤ h x) (hr : ∀ d, h (x + dir d) = h x * r d)
    (h1 : τ * ∑ d, r d ≤ 1 + 5 * τ ^ 2 ∧ ∀ d, τ ≤ r d) : Sup τ h x := by
  simp only [Sup, lap, nbw, hr, ← mul_sum]
  --> ⊢ 0 ≤ (1 + 5 * τ ^ 2) * h x - τ * (h x * ∑ i, r i) ∧ ∀ (d : Fin 6), 0 ≤ h x * r d - τ * h x
  exact ⟨by linarith [mul_le_mul_of_nonneg_left h1.1 h0], fun d => by linarith [mul_le_mul_of_nonneg_left (h1.2 d) h0]⟩

lemma forall_six {P : Fin 6 → Prop} : (∀ d, P d) ↔ P 0 ∧ P 1 ∧ P 2 ∧ P 3 ∧ P 4 ∧ P 5 := by
  simp [Fin.forall_fin_succ]

def dz (d : Fin 6) : ℤ := if d.val = 0 then 1 else if d.val = 5 then -1 else 0

lemma dz_cases : ∀ d, d = 0 ∧ dz d = 1 ∨ d = 5 ∧ dz d = -1 ∨ d ≠ 0 ∧ d ≠ 5 ∧ dz d = 0 := by decide

@[simp] lemma dz_vals : dz 0 = 1 ∧ dz 1 = 0 ∧ dz 2 = 0 ∧ dz 3 = 0 ∧ dz 4 = 0 ∧ dz 5 = -1 := by decide

/-- The factor of the first-passage bound after a step that adds `k` to the distance. -/
def om (k : ℤ) : ℝ := (0.3183 ^ k - 0.1489) / 0.95260513

lemma om_pos : ∀ d, 0 < om (dz d) ∧ 0 < om (-dz d) := by norm_num [forall_six, om]

/-- First passage to a plane. -/
lemma level_le {ℓ : V → ℤ} {δ : Fin 6 → ℤ} {P : Finset (Sym2 V) → Prop} {u : V → Finset (Sym2 V) → ℝ}
    (H : Sub Jc id (fun x => 0 < ℓ x) P u) (hδ : δ = dz ∨ δ = fun d => -dz d) (hℓ : ∀ x d, ℓ (x + dir d) = ℓ x + δ d)
    {M : ℝ} (M0 : 0 ≤ M) (hb : ∀ x d E, ℓ x = 1 → δ d = -1 → P E → bond x d ∉ E → u (x + dir d) E ≤ M)
    {x : V} {E : Finset (Sym2 V)} (hx : 0 < ℓ x) (hE : P E) :
    u x E ≤ M * 0.3183 ^ ℓ x * ∑ d, act Jc E (bond x d) * om (δ d) ∧ u x E ≤ 1.03 * M * 0.3183 ^ ℓ x ∧
      ∀ d, bond x d ∉ E → u (x + dir d) E ≤ M * 0.3183 ^ ℓ x * om (δ d) := by
  let h (x : V) : ℝ := M * 0.3183 ^ ℓ x / 0.95260513
  have hr (x d) : h (x + dir d) = h x * 0.3183 ^ δ d := by
    simp only [h, hℓ]; rw [zpow_add₀ (by norm_num)]; /-> ⊢ M * (0.3183 ^ ℓ x * 0.3183 ^ δ d) / 0.95260513 = M * 0.3183 ^ ℓ x / 0.95260513 * 0.3183 ^ δ d -/ ring
  have hn (x d) : nbw 0.1489 h x d = M * 0.3183 ^ ℓ x * om (δ d) := by rw [nbw, hr, om]; simp only [h]; /-> ⊢ M * 0.3183 ^ ℓ x / 0.95260513 * 0.3183 ^ δ d - 0.1489 * (M * 0.3183 ^ ℓ x / 0.95260513) = M * 0.3183 ^ ℓ x * ((0.3183 ^ δ d - 0.1489) / 0.95260513) -/ ring
  have h0 (x) : 0 ≤ M * 0.3183 ^ ℓ x := by positivity
  have : Dom Jc id (fun x => 0 < ℓ x) P u 0.1489 h := by
    refine ⟨H, Jc_le, fun x _ => sup_geo _ (div_nonneg (h0 x) (by norm_num)) (hr x) ?_, fun x d E hx hy hE hd => ?_⟩
    --> hx : 0 < ℓ x✝¹
    --> ⊢ 0.1489 * ∑ d, 0.3183 ^ δ d ≤ 1 + 5 * 0.1489 ^ 2 ∧ ∀ (d : Fin 6), 0.1489 ≤ 0.3183 ^ δ d
    · rcases hδ with rfl | rfl <;> norm_num [forall_six, Fin.sum_univ_six]
    --> hx✝ : 0 < ℓ x✝;  hE✝ : P E✝;  d : Fin 6;  hy : ¬0 < ℓ (x + dir d);  hd : bond (id x) d ∉ E
    --> ⊢ u (x + dir d) E ≤ nbw 0.1489 h x d
    · have : ℓ x = 1 ∧ δ d = -1 := by
        have := dz_cases d
        --> this : d = 0 ∧ dz d = 1 ∨ d = 5 ∧ dz d = -1 ∨ d ≠ 0 ∧ d ≠ 5 ∧ dz d = 0
        rw [hℓ] at hy
        --> hy : ¬0 < ℓ x + δ d
        rcases hδ with rfl | rfl <;> beta_reduce at * <;> omega
      refine (hb x d E this.1 this.2 hE hd).trans_eq ?_
      --> ⊢ M = nbw 0.1489 h x d
      rw [hn, this.1, this.2, mul_assoc]
      --> ⊢ M = M * (0.3183 ^ 1 * om (-1))
      norm_num [om]
  refine ⟨(this.le hx hE).trans_eq ?_, (this.site hx hE).trans ?_, fun d hd => hn x d ▸ this.arrive (.inl hx) hE hd⟩
  --> ⊢ ∑ d, act Jc E (bond (id x) d) * nbw 0.1489 h x d = M * 0.3183 ^ ℓ x * ∑ d, act Jc E (bond x d) * om (δ d)
  · rw [mul_sum]; /-> ⊢ ∑ d, act Jc E (bond (id x) d) * nbw 0.1489 h x d = ∑ i, M * 0.3183 ^ ℓ x * (act Jc E (bond x i) * om (δ i)) -/ exact sum_congr rfl fun d _ => by rw [hn, id]; /-> d : Fin 6;  x✝ : d ∈ univ  ⊢ act Jc E (bond x d) * (M * 0.3183 ^ ℓ x * om (δ d)) = M * 0.3183 ^ ℓ x * (act Jc E (bond x d) * om (δ d)) -/ ring
  --> ⊢ (1 - 0.1489 ^ 2) * h x ≤ 1.03 * M * 0.3183 ^ ℓ x
  · simp only [h, div_eq_mul_inv]; /-> ⊢ (1 - 0.1489 ^ 2) * (M * 0.3183 ^ ℓ x * 0.95260513⁻¹) ≤ 1.03 * M * 0.3183 ^ ℓ x -/ linarith [h0 x]

abbrev Pt (R : Type*) := ℤ × R × R

variable {R : Type*} [AddCommGroup R] [Plane R] [DecidableEq R]

@[simp] lemma dir_fst (d : Fin 6) : (dir d : ℤ × R).1 = dz d := by fin_cases d <;> rfl

lemma add_dir_fst (x : ℤ × R) (d : Fin 6) : (x + dir d).1 = x.1 + dz d := by simp

lemma dir_vals : (dir 0 : ℤ × R) = (1, 0) ∧ (dir 1 : ℤ × R) = (0, ex) ∧ (dir 2 : ℤ × R) = (0, ey) ∧
    (dir 3 : ℤ × R) = (0, -ey) ∧ (dir 4 : ℤ × R) = (0, -ex) ∧ (dir 5 : ℤ × R) = (-1, 0) :=
  ⟨rfl, rfl, rfl, rfl, rfl, rfl⟩

/-- First passage up to the plane `s`. -/
lemma up_le {s : ℤ} {P : Finset (Sym2 (ℤ × R)) → Prop} {u : ℤ × R → Finset (Sym2 (ℤ × R)) → ℝ}
    (H : Sub Jc id (fun x => x.1 < s) P u) {M : ℝ} (M0 : 0 ≤ M)
    (hb : ∀ x E, x.1 = s → P E → bond x 5 ∉ E → u x E ≤ M) {x : ℤ × R} {E : Finset (Sym2 (ℤ × R))}
    (hx : x.1 < s) (hE : P E) : u x E ≤ 1.03 * M * 0.3183 ^ (s - x.1) ∧
      ∀ d, bond x d ∉ E → u (x + dir d) E ≤ M * 0.3183 ^ (s - x.1) * om (-dz d) := by
  refine (level_le (ℓ := fun x : ℤ × R => s - x.1) (by simpa using H) (.inr rfl) (fun x d => by simp; ring) M0
    (fun x d E h1 h2 hE hd => ?_) (by simpa) hE).2
  --> hx : x✝.1 < s;  hE✝ : P E✝;  d : Fin 6;  h1 : s - x.1 = 1;  h2 : -dz d = -1;  hd : bond x d ∉ E
  --> ⊢ u (x + dir d) E ≤ M
  obtain rfl : d = 0 := by have := dz_cases d; /-> this : d = 0 ∧ dz d = 1 ∨ d = 5 ∧ dz d = -1 ∨ d ≠ 0 ∧ d ≠ 5 ∧ dz d = 0 -/ omega
  --> ⊢ u (x + dir 0) E ≤ M
  exact hb _ E (by simp; omega) hE (by rwa [← bond_rev] at hd)

/-- First passage down to the plane `s - 1`. -/
lemma down_le {s : ℤ} {P : Finset (Sym2 (ℤ × R)) → Prop} {u : ℤ × R → Finset (Sym2 (ℤ × R)) → ℝ}
    (H : Sub Jc id (fun x => s ≤ x.1) P u) {M : ℝ} (M0 : 0 ≤ M)
    (hb : ∀ x E, x.1 = s - 1 → P E → bond x 0 ∉ E → u x E ≤ M) {x : ℤ × R} {E : Finset (Sym2 (ℤ × R))}
    (hx : s ≤ x.1) (hE : P E) :
    u x E ≤ M * 0.3183 ^ (x.1 + 1 - s) * ∑ d, act Jc E (bond x d) * om (dz d) ∧
    u x E ≤ 1.03 * M * 0.3183 ^ (x.1 + 1 - s) ∧
      ∀ d, bond x d ∉ E → u (x + dir d) E ≤ M * 0.3183 ^ (x.1 + 1 - s) * om (dz d) := by
  refine level_le (ℓ := fun x : ℤ × R => x.1 + 1 - s) (by simpa [Int.lt_add_one_iff] using H) (.inl rfl)
    (fun x d => by simp; ring) M0 (fun x d E h1 h2 hE hd => ?_) (by omega) hE
  --> hx : s ≤ x✝.1;  hE✝ : P E✝;  d : Fin 6;  h1 : x.1 + 1 - s = 1;  h2 : dz d = -1;  hd : bond x d ∉ E
  --> ⊢ u (x + dir d) E ≤ M
  obtain rfl : d = 5 := by have := dz_cases d; omega
  --> ⊢ u (x + dir 5) E ≤ M
  exact hb _ E (by simp; omega) hE (by rwa [← bond_rev] at hd)

variable {L : Shape}

abbrev Cyl (L : Shape) := ℤ × Tor L

abbrev Bonds (L : Shape) := Finset (Sym2 (Cyl L))

/-- The covering map. -/
def pr (L : Shape) (x : Pt ℤ) : Cyl L := (x.1, x.2.1 * ex + x.2.2 * ey)

lemma pr_add (x y : Pt ℤ) : pr L (x + y) = pr L x + pr L y := by simp [pr]; /-> ⊢ (↑x.2.1 + ↑y.2.1) * ex + (↑x.2.2 + ↑y.2.2) * ey = ↑x.2.1 * ex + ↑x.2.2 * ey + (↑y.2.1 * ex + ↑y.2.2 * ey) -/ ring

lemma pr_zero : pr L 0 = 0 := by simp [pr]

lemma pr_dir (d : Fin 6) : pr L (dir d) = dir d := by fin_cases d <;> simp [pr, dir_vals]

lemma pr_step (x : Pt ℤ) (d : Fin 6) : pr L (x + dir d) = pr L x + dir d := by rw [pr_add, pr_dir]

lemma pr_eq {x y : Pt ℤ} (h : pr L x = pr L y) : x.1 = y.1 ∧
    (x.2.2 = y.2.2 ∧ (x.2.1 = y.2.1 ∨ L.side ≤ x.2.1 - y.2.1 ∨ L.side ≤ y.2.1 - x.2.1) ∨
      L.side ≤ x.2.2 - y.2.2 ∨ L.side ≤ y.2.2 - x.2.2) := by
  simp only [pr, Prod.mk.injEq] at h
  --> h : x.1 = y.1 ∧ ↑x.2.1 * ex + ↑x.2.2 * ey = ↑y.2.1 * ex + ↑y.2.2 * ey
  obtain ⟨a, b, h2, h1⟩ := L.periods (x := x.2.1 - y.2.1) (y := x.2.2 - y.2.2) (by push_cast; /-> ⊢ (↑x.2.1 - ↑y.2.1) * ex + (↑x.2.2 - ↑y.2.2) * ey = 0 -/ linear_combination h.2)
  --> a b : ℤ;  h2 : x.2.2 - y.2.2 = ↑L.side * a;  h1 : x.2.1 - y.2.1 = 2 * ↑L.half * b - ↑L.half * a
  have (n a : ℤ) (hn : 0 ≤ n) : a = 0 ∨ n ≤ n * a ∨ n ≤ -(n * a) := mul_neg n a ▸
    (by omega : a = 0 ∨ 1 ≤ a ∨ 1 ≤ -a).imp_right (.imp (le_mul_of_one_le_right hn) (le_mul_of_one_le_right hn))
  have hL := L.large
  --> hL : 7 ≤ L.half ∧ 7 ≤ L.side ∧ L.side ≤ 2 * L.half
  rcases this L.side a (by omega) with rfl | _
  --> h2 : x.2.2 - y.2.2 = ↑L.side * 0;  h1 : x.2.1 - y.2.1 = 2 * ↑L.half * b - ↑L.half * 0
  · rcases this (2 * L.half) b (by omega) with rfl | _ <;> omega
  --> h✝ : ↑L.side ≤ ↑L.side * a ∨ ↑L.side ≤ -(↑L.side * a)
  · omega

lemma pr_ne_zero {x : Pt ℤ} (h : x ≠ 0 ∧ x.2.1.natAbs < 4 ∧ x.2.2.natAbs < 4) : pr L x ≠ 0 := fun h' => by
  --> ⊢ False
  have hL := L.large
  --> hL : 7 ≤ L.half ∧ 7 ≤ L.side ∧ L.side ≤ 2 * L.half
  have := pr_eq (h'.trans pr_zero.symm)
  --> this : x.1 = 0.1 ∧ (x.2.2 = 0.2.2 ∧ (x.2.1 = 0.2.1 ∨ ↑L.side ≤ x.2.1 - 0.2.1 ∨ ↑L.side ≤ 0.2.1 - x.2.1) ∨ ↑L.side ≤ x.2.2 - 0.2.2 ∨ ↑L.side ≤ 0.2.2 - x.2.2)
  simp only [Prod.fst_zero, Prod.snd_zero, Ne, Prod.ext_iff] at this h
  --> this : x.1 = 0 ∧ (x.2.2 = 0 ∧ (x.2.1 = 0 ∨ ↑L.side ≤ x.2.1 - 0 ∨ ↑L.side ≤ 0 - x.2.1) ∨ ↑L.side ≤ x.2.2 - 0 ∨ ↑L.side ≤ 0 - x.2.2)
  --> h : ¬(x.1 = 0 ∧ x.2.1 = 0 ∧ x.2.2 = 0) ∧ x.2.1.natAbs < 4 ∧ x.2.2.natAbs < 4
  omega

lemma dir_ne_zero (i : Fin 6) : (dir i : Cyl L) ≠ 0 := by
  rw [← pr_dir]; /-> ⊢ pr L (dir i) ≠ 0 -/ exact pr_ne_zero (by revert i; /-> ⊢ ∀ (i : Fin 6), dir i ≠ 0 ∧ (dir i).2.1.natAbs < 4 ∧ (dir i).2.2.natAbs < 4 -/ decide)

lemma dir_two_ne_zero {i j : Fin 6} (h : j ≠ i.rev) : (dir i + dir j : Cyl L) ≠ 0 := by
  rw [← pr_dir, ← pr_step]; /-> ⊢ pr L (dir i + dir j) ≠ 0 -/ exact pr_ne_zero (by revert i j; /-> ⊢ ∀ {i j : Fin 6}, j ≠ i.rev → dir i + dir j ≠ 0 ∧ (dir i + dir j).2.1.natAbs < 4 ∧ (dir i + dir j).2.2.natAbs < 4 -/ decide)

lemma dir_three_ne_zero (i j k : Fin 6) : (dir i + dir j + dir k : Cyl L) ≠ 0 := by
  rw [← pr_dir, ← pr_step, ← pr_step]; /-> ⊢ pr L (dir i + dir j + dir k) ≠ 0 -/ exact pr_ne_zero (by revert i j k; /-> ⊢ ∀ (i j k : Fin 6), dir i + dir j + dir k ≠ 0 ∧ (dir i + dir j + dir k).2.1.natAbs < 4 ∧ (dir i + dir j + dir k).2.2.natAbs < 4 -/ decide +kernel)

lemma bond_inj {x : Cyl L} {i j : Fin 6} (h : bond x i = bond x j) : i = j := by
  by_contra h'
  --> h' : ¬i = j  ⊢ False
  refine dir_two_ne_zero (L := L) (i := j) (j := i.rev) (by simpa) ?_
  --> ⊢ dir j + dir i.rev = 0
  rw [dir_rev, add_left_cancel (Sym2.congr_right.1 h), add_neg_cancel]

lemma bond_eq {x y : Cyl L} {i d : Fin 6} :
    bond y d = bond x i ↔ i = d ∧ y = x ∨ i.rev = d ∧ y = x + dir i := by
  refine ⟨fun h => ?_, by rintro (⟨rfl, rfl⟩ | ⟨rfl, rfl⟩) <;> simp only [bond_rev]⟩
  --> h : bond y d = bond x i  ⊢ i = d ∧ y = x ∨ i.rev = d ∧ y = x + dir i
  rcases Sym2.eq_iff.1 h with ⟨rfl, -⟩ | ⟨rfl, -⟩
  --> h : bond y d = bond y i  ⊢ i = d ∧ y = y ∨ i.rev = d ∧ y = y + dir i
  exacts [.inl ⟨bond_inj h.symm, rfl⟩, .inr ⟨bond_inj ((bond_rev ..).trans h.symm), rfl⟩]

/-- The bonds of the cylinder `s ≤ z ≤ 0`. -/
def cyl (L : Shape) (s : ℤ) : Bonds L :=
  res (fun v => s ≤ v.1 ∧ v.1 ≤ 0) (((Icc s 0 ×ˢ univ) ×ˢ Iio 3).image fun p => bond p.1 p.2)

lemma NN_cyl (s : ℤ) : NN (cyl L s) := fun e he => by
  --> ⊢ ∃ x d, e = bond x d
  obtain ⟨p, -, rfl⟩ := mem_image.1 (mem_res.1 he).1
  --> p : (ℤ × Tor L) × Fin 6;  he : bond p.1 p.2 ∈ cyl L s  ⊢ ∃ x d, bond p.1 p.2 = bond x d
  exact ⟨_, _, rfl⟩

lemma bond_mem_cyl {s : ℤ} {x : Cyl L} {d : Fin 6} :
    bond x d ∈ cyl L s ↔ (s ≤ x.1 ∧ x.1 ≤ 0) ∧ s ≤ x.1 + dz d ∧ x.1 + dz d ≤ 0 := by
  rw [cyl, mem_res, forall_mem_bond, add_dir_fst, and_iff_right_iff_imp, mem_image]
  --> ⊢ … → ∃ a ∈ (Icc s 0 ×ˢ univ) ×ˢ Iio 3, bond a.1 a.2 = bond x d
  intro h
  --> h : (s ≤ x.1 ∧ x.1 ≤ 0) ∧ s ≤ x.1 + dz d ∧ x.1 + dz d ≤ 0
  by_cases hd : d < 3
  --> hd : d < 3
  · exact ⟨(x, d), by simp [h, hd], rfl⟩
  --> hd : ¬d < 3
  · exact ⟨(x + dir d, d.rev), by simp [h, Fin.lt_def]; omega, bond_rev ..⟩

lemma card_cyl (T : ℕ) : #(cyl L (-T)) ≤ (T + 1) * L.area * 3 :=
  (card_le_card (res_sub _ _)).trans (card_image_le.trans (by simp; gcongr; /-> ⊢ (1 + ↑T).toNat ≤ T + 1 -/ omega))

attribute [irreducible] cyl

lemma NN.ext {E E' : Finset (Sym2 V)} (h : NN E) (h' : NN E') (H : ∀ x d, bond x d ∈ E ↔ bond x d ∈ E') : E = E' := by
  refine subset_antisymm (fun e he => ?_) fun e he => ?_
  --> e : Sym2 V;  he : e ∈ E  ⊢ e ∈ E'
  · obtain ⟨x, d, rfl⟩ := h e he; /-> x : V;  d : Fin 6;  he : bond x d ∈ E  ⊢ bond x d ∈ E' -/ exact (H x d).1 he
  --> e : Sym2 V;  he : e ∈ E'  ⊢ e ∈ E
  · obtain ⟨x, d, rfl⟩ := h' e he; /-> x : V;  d : Fin 6;  he : bond x d ∈ E'  ⊢ bond x d ∈ E -/ exact (H x d).2 he

/-- The bonds from level `s` up. -/
abbrev above (s : ℤ) (E : Finset (Sym2 (ℤ × R))) : Finset (Sym2 (ℤ × R)) := res (fun v => s ≤ v.1) E

lemma bond_mem_above {s : ℤ} {x : ℤ × R} {d : Fin 6} {E : Finset (Sym2 (ℤ × R))} :
    bond x d ∈ above s E ↔ bond x d ∈ E ∧ s ≤ x.1 ∧ s ≤ x.1 + dz d := by
  rw [mem_res, forall_mem_bond, add_dir_fst]

/-- `E` is the cylinder from level `s` up, and anything below. -/
structure Full (s : ℤ) (E : Bonds L) : Prop where
  nn : NN E
  mem : ∀ x d, s ≤ x.1 → s ≤ x.1 + dz d → (bond x d ∈ E ↔ x.1 ≤ 0 ∧ x.1 + dz d ≤ 0)

variable {s s' : ℤ} {E E' : Bonds L}

lemma full_cyl (s : ℤ) : Full s (cyl L s) := ⟨NN_cyl s, fun x d h h' => by simp [bond_mem_cyl, h, h']⟩

lemma Full.mono (h : Full s E) (hs : s ≤ s') : Full s' E := ⟨h.nn, fun x d _ _ => h.mem x d (by omega) (by omega)⟩

lemma Full.eq (h : Full s E) : above s E = cyl L s :=
  (h.nn.mono (res_sub _ _)).ext (NN_cyl s) fun x d => by
    --> ⊢ bond x d ∈ res (fun v => s ≤ v.1) E ↔ bond x d ∈ cyl L s
    have := h.mem x d
    --> this : s ≤ x.1 → s ≤ x.1 + dz d → (bond x d ∈ E ↔ x.1 ≤ 0 ∧ x.1 + dz d ≤ 0)
    rw [bond_mem_above, bond_mem_cyl]; /-> ⊢ bond x d ∈ E ∧ s ≤ x.1 ∧ s ≤ x.1 + dz d ↔ (s ≤ x.1 ∧ x.1 ≤ 0) ∧ s ≤ x.1 + dz d ∧ x.1 + dz d ≤ 0 -/ grind

lemma Full.sub (h : Full s E) : cyl L s ⊆ E := h.eq ▸ res_sub _ _

lemma cyl_anti (hs : s ≤ s') : cyl L s' ⊆ cyl L s := ((full_cyl s).mono hs).sub

lemma Full.cut (h : Full s E) {x : Cyl L} (hx : x.1 < s) (n : ℕ) : Full s (cut E x n) :=
  ⟨h.nn.cut x n, fun y d h1 h2 => by
    --> ⊢ bond y d ∈ A.cut E x n ↔ y.1 ≤ 0 ∧ y.1 + dz d ≤ 0
    rw [← h.mem y d h1 h2, mem_cut_of fun hm => hx.not_ge ?_]
    --> hm : x ∈ bond y d  ⊢ s ≤ x.1
    exact (forall_mem_bond (S := fun v : Cyl L => s ≤ v.1)).2 ⟨h1, by simpa⟩ x hm⟩

lemma bond_mem_shift (a x : V) (d : Fin 6) (E : Finset (Sym2 V)) :
    bond (x + a) d ∈ E.image (Sym2.map (· + a)) ↔ bond x d ∈ E := by
  rw [← map_bond (φ := (· + a)) fun _ _ => add_right_comm ..,
    (Sym2.map.injective (add_left_injective a)).mem_finset_image]

lemma Full.shift (h : Full s E) (a : Tor L) : Full s (E.image (Sym2.map (· + (0, a)))) := by
  refine ⟨forall_mem_image.2 fun e he => ?_, fun x d => ?_⟩
  --> e : Sym2 (Cyl L);  he : e ∈ E  ⊢ ∃ x d, Sym2.map (fun x => x + (0, a)) e = bond x d
  · obtain ⟨x, d, rfl⟩ := h.nn e he
    --> x : Cyl L;  d : Fin 6;  he : bond x d ∈ E
    --> ⊢ ∃ x_1 d_1, Sym2.map (fun x => x + (0, a)) (bond x d) = bond x_1 d_1
    exact ⟨_, _, map_bond (φ := (· + (0, a))) (fun _ _ => add_right_comm ..) x d⟩
  --> x : Cyl L;  d : Fin 6
  --> ⊢ s ≤ x.1 → s ≤ x.1 + dz d → (bond x d ∈ image (Sym2.map fun x => x + (0, a)) E ↔ x.1 ≤ 0 ∧ x.1 + dz d ≤ 0)
  · obtain ⟨y, rfl⟩ := add_right_surjective ((0, a) : Cyl L) x
    --> y : ℤ × Tor L
    --> ⊢ s ≤ ((fun x => x + (0, a)) y).1 → s ≤ ((fun x => x + (0, a)) y).1 + dz d → (bond ((fun x => x + (0, a)) y) d ∈ … ↔ ((fun x => x + (0, a)) y).1 ≤ 0 ∧ ((fun x => x + (0, a)) y).1 + dz d ≤ 0)
    rw [bond_mem_shift]
    --> ⊢ s ≤ ((fun x => x + (0, a)) y).1 → … → (bond y d ∈ E ↔ …)
    simpa using h.mem y d

end
end Ising.A
end

section -- A.Table
/-! Pointwise bounds on the two-point function from a small table, and the free energy. -/

namespace Ising.A
open Finset
open scoped symmDiff

def triples : List (ℕ × ℕ × ℕ) := [(1, 0, 1), (0, 1, 2), (2, 1, 0), (1, 2, 3), (3, 2, 1), (2, 3, 3), (3, 3, 2), (3, 3, 3)]

def tab (a b c : ℕ) : ℕ :=
  (([[[10257739, 1730951, 331364, 85017], [1730951, 581128, 164035, 54470], [331364, 164035, 62559, 26524], [8501… (a table of numbers)

def tabNb (p q r : ℕ × ℕ × ℕ) : List ℕ :=
  [tab p.2.2 q.2.1 r.2.1, tab p.2.1 q.2.2 r.2.1, tab p.2.1 q.2.1 r.2.2, tab p.2.1 q.2.1 r.1, tab p.2.1 q.1 r.2.1,
    tab p.1 q.2.1 r.2.1]

lemma tab_check : ∀ p ∈ triples, ∀ q ∈ triples, ∀ r ∈ triples, 14890000 * (tabNb p q r).sum ≤ 111085605 * tab p.2.1 q.2.1 r.2.1 ∧
      (tabNb p q r).all fun h => 1489 * tab p.2.1 q.2.1 r.2.1 ≤ 10000 * h ∧ (tab p.2.1 q.2.1 r.2.1 ≤ 1730951 ∨ h ≤ 1730951) := by
  have : triples.all fun (a, b, c) => triples.all fun (d, e, f) => triples.all fun (g, h, i) =>
      let l := [tab c e h, tab b f h, tab b e i, tab b e g, tab b d h, tab a e h]
      let t := tab b e h
      Nat.ble (.mul 14890000 l.sum) (.mul 111085605 t) && l.all fun h => Nat.ble (.mul 1489 t) (.mul 10000 h) && (t.ble 1730951 || h.ble 1730951) := by
    decide +kernel
  simp only [List.all_eq_true, Bool.and_eq_true, Bool.or_eq_true, Nat.ble_eq, decide_eq_true_eq] at this ⊢
  --> ⊢ ∀ p ∈ triples, ∀ q ∈ triples, ∀ r ∈ triples, … ∧ ∀ x ∈ tabNb p q r, 1489 * tab p.2.1 q.2.1 r.2.1 ≤ 10000 * x ∧ (tab p.2.1 q.2.1 r.2.1 ≤ 1730951 ∨ x ≤ 1730951)
  exact this

def Prof {R : Type*} [Ring R] (ρ : R → ℕ) : Prop :=
  ∀ j, (ρ (j + -1), ρ j, ρ (j + 1)) ∈ triples ∧ ρ 0 = 0

lemma prof_int : ∃ ρ : ℤ → ℕ, Prof ρ := by
  refine ⟨fun j => min j.natAbs 3, fun j => ⟨?_, by simp⟩⟩
  --> j : ℤ
  --> ⊢ ((fun j => min j.natAbs 3) (j + -1), (fun j => min j.natAbs 3) j, (fun j => min j.natAbs 3) (j + 1)) ∈ triples
  by_cases h : -4 < j ∧ j < 4
  --> h : -4 < j ∧ j < 4
  · obtain ⟨h1, h2⟩ := h
    --> h1 : -4 < j;  h2 : j < 4
    interval_cases j <;> decide
  --> h : ¬(-4 < j ∧ j < 4)
  · convert (by decide : (3, 3, 3) ∈ triples) <;> beta_reduce <;> omega

variable {L : Shape}

lemma prof_zmod {L : ℕ} [NeZero L] (hL : 7 ≤ L) : ∃ ρ : ZMod L → ℕ, Prof ρ := by
  let f (n : ℕ) := min (n - 3 + (3 - n)) 3
  have : Fact (1 < L) := ⟨by omega⟩
  have hs (j : ZMod L) : (j + 1).val = j.val + 1 ∨ (j + 1).val = 0 ∧ j.val + 1 = L := by
    rw [ZMod.val_add, ZMod.val_one]
    --> ⊢ (j.val + 1) % L = j.val + 1 ∨ (j.val + 1) % L = 0 ∧ j.val + 1 = L
    rcases (show j.val + 1 ≤ L from j.val_lt).lt_or_eq with h | h
    --> h : j.val + 1 < L
    exacts [.inl (Nat.mod_eq_of_lt h), .inr (by simp [h])]
  have key : ∀ b < 8, (f (b - 1), f b, f (b + 1)) ∈ triples := by decide
  refine ⟨fun j => f (j + 3).val, fun j => ⟨?_, ?_⟩⟩
  --> j : ZMod L
  --> ⊢ ((fun j => f (j + 3).val) (j + -1), (fun j => f (j + 3).val) j, (fun j => f (j + 3).val) (j + 1)) ∈ triples
  · have h1 := hs (j + 3)
    --> h1 : (j + 3 + 1).val = (j + 3).val + 1 ∨ (j + 3 + 1).val = 0 ∧ (j + 3).val + 1 = L
    have h2 := hs (j + -1 + 3)
    --> h2 : (j + -1 + 3 + 1).val = (j + -1 + 3).val + 1 ∨ (j + -1 + 3 + 1).val = 0 ∧ (j + -1 + 3).val + 1 = L
    rw [add_right_comm] at h1
    --> h1 : (j + 1 + 3).val = (j + 3).val + 1 ∨ (j + 1 + 3).val = 0 ∧ (j + 3).val + 1 = L
    rw [show j + -1 + 3 + 1 = j + 3 by ring] at h2
    --> h2 : (j + 3).val = (j + -1 + 3).val + 1 ∨ (j + 3).val = 0 ∧ (j + -1 + 3).val + 1 = L
    convert key (min (j + 3).val 7) (by omega) using 1
    --> ⊢ … = (f (min (j + 3).val 7 - 1), f (min (j + 3).val 7), f (min (j + 3).val 7 + 1))
    simp only [f, Prod.mk.injEq]
    --> ⊢ min ((j + -1 + 3).val - 3 + (3 - (j + -1 + 3).val)) 3 = min (min (j + 3).val 7 - 1 - 3 + (3 - (min (j + 3).val 7 - 1))) 3 ∧ min ((j + 3).val - 3 + (3 - (j + 3).val)) 3 = min (min (j + 3).val 7 - 3 + (3 - min (j + 3).val 7)) 3 ∧ min ((j + 1 + 3).val - 3 + (3 - (j + 1 + 3).val)) 3 = min (min (j + 3).val 7 + 1 - 3 + (3 - (min (j + 3).val 7 + 1))) 3
    refine ⟨?_, ?_, ?_⟩
    --> ⊢ min ((j + -1 + 3).val - 3 + (3 - (j + -1 + 3).val)) 3 = min (min (j + 3).val 7 - 1 - 3 + (3 - (min (j + 3).val 7 - 1))) 3
    · clear h1; omega
    --> ⊢ min ((j + 3).val - 3 + (3 - (j + 3).val)) 3 = min (min (j + 3).val 7 - 3 + (3 - min (j + 3).val 7)) 3
    · clear h1 h2; omega
    --> ⊢ min ((j + 1 + 3).val - 3 + (3 - (j + 1 + 3).val)) 3 = min (min (j + 3).val 7 + 1 - 3 + (3 - (min (j + 3).val 7 + 1))) 3
    · clear h2; omega
  --> j : ZMod L  ⊢ (fun j => f (j + 3).val) 0 = 0
  · have : (3 : ZMod L).val = 3 := ZMod.val_ofNat_of_lt (by omega : 3 < L)
    simp [f, this]

lemma exists_green (y : Cyl L) :
    ∃ h : Cyl L → ℝ, h y = 1.0257739 ∧ ∀ x, (∀ d, h x ≤ 0.1730951 ∨ h (x + dir d) ≤ 0.1730951) ∧ Sup 0.1489 h x := by
  suffices ∃ h : Cyl L → ℝ, h 0 = 1.0257739 ∧ ∀ x, (∀ d, h x ≤ 0.1730951 ∨ h (x + dir d) ≤ 0.1730951) ∧ Sup 0.1489 h x by
    --> this : ∃ h, h 0 = 1.0257739 ∧ ∀ (x : Cyl L), (∀ (d : Fin 6), h x ≤ 0.1730951 ∨ h (x + dir d) ≤ 0.1730951) ∧ Sup 0.1489 h x
    obtain ⟨h, h0, h1⟩ := this
    --> h : Cyl L → ℝ;  h0 : h 0 = 1.0257739
    --> h1 : ∀ (x : Cyl L), (∀ (d : Fin 6), h x ≤ 0.1730951 ∨ h (x + dir d) ≤ 0.1730951) ∧ Sup 0.1489 h x
    refine ⟨fun x => h (x - y), by simpa, fun x => ?_⟩
    --> x : Cyl L
    --> ⊢ (∀ (d : Fin 6), (fun x => h (x - y)) x ≤ 0.1730951 ∨ (fun x => h (x - y)) (x + dir d) ≤ 0.1730951) ∧ Sup 0.1489 (fun x => h (x - y)) x
    simpa only [Sup, lap, nbw, add_sub_right_comm] using h1 (x - y)
  obtain ⟨ρ, hρ⟩ := prof_int
  --> ρ : ℤ → ℕ;  hρ : Prof ρ
  obtain ⟨σ, hσ⟩ := prof_zmod L.large.1
  --> σ : ZMod L.half → ℕ;  hσ : Prof σ
  obtain ⟨τ, hτ⟩ := prof_zmod L.large.2.1
  --> τ : ZMod L.side → ℕ;  hτ : Prof τ
  obtain ⟨a, b, e⟩ := L.bezout
  --> a b : ℤ;  e : ∀ (R : Type) [inst : CommRing R], ↑a * ↑L.half + ↑b * ↑L.side = 1
  have hom (n) (h : n ∣ L.area) (c : ℤ) : ∃ f : Tor L →+ ZMod n, f ex = c * L.side ∧ f ey = c * L.half :=
    ⟨.comp (.mulLeft (c : ZMod n)) (ZMod.castHom h _).toAddMonoidHom, congrArg ((c : ZMod n) * ·) (map_natCast (ZMod.castHom h _) _),
      congrArg ((c : ZMod n) * ·) (map_natCast (ZMod.castHom h _) _)⟩
  obtain ⟨f, f1, f2⟩ := hom L.half ((dvd_mul_left ..).mul_right _) b
  --> f : Tor L →+ ZMod L.half;  f1 : f ex = ↑b * ↑L.side;  f2 : f ey = ↑b * ↑L.half
  obtain ⟨g, g1, g2⟩ := hom L.side (dvd_mul_left ..) a
  --> g : Tor L →+ ZMod L.side;  g1 : g ex = ↑a * ↑L.side;  g2 : g ey = ↑a * ↑L.half
  have e1 := e (ZMod L.half)
  --> e1 : ↑a * ↑L.half + ↑b * ↑L.side = 1
  have e2 := e (ZMod L.side)
  --> e2 : ↑a * ↑L.half + ↑b * ↑L.side = 1
  simp only [ZMod.natCast_self, mul_zero, add_zero, zero_add] at e1 e2 f2 g1
  --> e1 : ↑b * ↑L.side = 1;  e2 : ↑a * ↑L.half = 1;  f2 : f ey = 0;  g1 : g ex = 0
  refine ⟨fun x => tab (ρ x.1) (σ (f x.2)) (τ (g x.2)) / 10 ^ 7, ?_, fun ⟨z, v⟩ => ?_⟩
  --> ⊢ (fun x => ↑(tab (ρ x.1) (σ (f x.2)) (τ (g x.2))) / 10 ^ 7) 0 = 1.0257739
  · norm_num [(hρ 0).2, (hσ 0).2, (hτ 0).2, tab]
  --> z : ℤ;  v : Tor L
  --> ⊢ (∀ (d : Fin 6), (fun x => ↑(tab (ρ x.1) (σ (f x.2)) (τ (g x.2))) / 10 ^ 7) (z, v) ≤ 0.1730951 ∨ (fun x => ↑(tab (ρ x.1) (σ (f x.2)) (τ (g x.2))) / 10 ^ 7) ((z, v) + dir d) ≤ 0.1730951) ∧ Sup 0.1489 (fun x => ↑(tab (ρ x.1) (σ (f x.2)) (τ (g x.2))) / 10 ^ 7) (z, v)
  have := tab_check _ (hρ z).1 _ (hσ (f v)).1 _ (hτ (g v)).1
  simp only [tabNb, List.sum_cons, List.sum_nil, List.all_cons, List.all_nil, Bool.and_true, Bool.and_eq_true,
    decide_eq_true_eq] at this
  have c1 (n : ℕ) : (n / 10 ^ 7 : ℝ) ≤ 0.1730951 ↔ n ≤ 1730951 := by rify; /-> ⊢ ↑n / 10 ^ 7 ≤ 0.1730951 ↔ ↑n ≤ 1730951 -/ constructor <;> intro h <;> linarith only [h]
  have c2 (m n : ℕ) : (0 : ℝ) ≤ m / 10 ^ 7 - 0.1489 * (n / 10 ^ 7) ↔ 1489 * n ≤ 10000 * m := by
    rify; /-> ⊢ 0 ≤ ↑m / 10 ^ 7 - 0.1489 * (↑n / 10 ^ 7) ↔ 1489 * ↑n ≤ 10000 * ↑m -/ constructor <;> intro h <;> linarith only [h]
  simp only [Sup, lap, nbw, forall_six, Fin.sum_univ_six, dir_vals, Prod.mk_add_mk, add_zero, f.map_add, f.map_neg, g.map_add,
    g.map_neg, f1, f2, g1, g2, e1, e2, neg_zero, c1, c2, this, true_and, and_true]
  --> ⊢ 0 ≤ (1 + 5 * 0.1489 ^ 2) * (↑(tab (ρ z) (σ (f v)) (τ (g v))) / 10 ^ 7) - 0.1489 * (↑(tab (ρ (z + 1)) (σ (f v)) (τ (g v))) / 10 ^ 7 + ↑(tab (ρ z) (σ (f v + 1)) (τ (g v))) / 10 ^ 7 + ↑(tab (ρ z) (σ (f v)) (τ (g v + 1))) / 10 ^ 7 + ↑(tab (ρ z) (σ (f v)) (τ (g v + -1))) / 10 ^ 7 + ↑(tab (ρ z) (σ (f v + -1)) (τ (g v))) / 10 ^ 7 + ↑(tab (ρ (z + -1)) (σ (f v)) (τ (g v))) / 10 ^ 7)
  replace this := this.1
  --> this : 14890000 * (tab (ρ (z + 1)) (σ (f v)) (τ (g v)) + (tab (ρ z) (σ (f v + 1)) (τ (g v)) + (tab (ρ z) (σ (f v)) (τ (g v + 1)) + (tab (ρ z) (σ (f v)) (τ (g v + -1)) + (tab (ρ z) (σ (f v + -1)) (τ (g v)) + (tab (ρ (z + -1)) (σ (f v)) (τ (g v)) + 0)))))) ≤ 111085605 * tab (ρ z) (σ (f v)) (τ (g v))
  rify at this
  --> this : 14890000 * (↑(tab (ρ (z + 1)) (σ (f v)) (τ (g v))) + (↑(tab (ρ z) (σ (f v + 1)) (τ (g v))) + (↑(tab (ρ z) (σ (f v)) (τ (g v + 1))) + (↑(tab (ρ z) (σ (f v)) (τ (g v + -1))) + (↑(tab (ρ z) (σ (f v + -1)) (τ (g v))) + (↑(tab (ρ (z + -1)) (σ (f v)) (τ (g v))) + 0)))))) ≤ 111085605 * ↑(tab (ρ z) (σ (f v)) (τ (g v)))
  linarith only [this]

lemma green_dom {J : Cpl (Cyl L)} (hJ : ∀ e, J.w e ≤ 0.1489) (y : Cyl L) :
    ∃ h : Cyl L → ℝ, h y = 1.0257739 ∧ (∀ x d, h x ≤ 0.1730951 ∨ h (x + dir d) ≤ 0.1730951) ∧
      Dom J id (· ≠ y) NN (fun x E => G J E ({x} ∆ {y})) 0.1489 h := by
  obtain ⟨h, h0, h1⟩ := exists_green y
  --> h : Cyl L → ℝ;  h0 : h y = 1.0257739
  --> h1 : ∀ (x : Cyl L), (∀ (d : Fin 6), h x ≤ 0.1730951 ∨ h (x + dir d) ≤ 0.1730951) ∧ Sup 0.1489 h x
  refine ⟨h, h0, fun x => (h1 x).1, sub_G J (π := id) (by simp) (by simp), hJ, fun x _ => (h1 x).2,
    fun x d E hx hy _ _ => (G_le_one ..).trans ?_⟩
  --> x : Cyl L;  d : Fin 6;  E : Finset (Sym2 (Cyl L));  hx : x ≠ y;  hy : ¬x + dir d ≠ y;  x✝¹ : NN E
  --> x✝ : bond (id x) d ∉ E  ⊢ 1 ≤ nbw 0.1489 h x d
  obtain rfl := not_not.1 hy
  --> h0 : h (x + dir d) = 1.0257739;  hx : x ≠ x + dir d;  hy : ¬x + dir d ≠ x + dir d
  rw [nbw]
  --> ⊢ 1 ≤ h (x + dir d) - 0.1489 * h x
  rcases (h1 x).1 d with e | e <;> linarith

lemma G_off {E : Bonds L} (hE : NN E) {x y : Cyl L} (hx : x ≠ y) : G Jc E ({x} ∆ {y}) ≤ 0.17 := by
  obtain ⟨h, h0, h1, H⟩ := green_dom Jc_le y
  --> h : Cyl L → ℝ;  h0 : h y = 1.0257739
  --> h1 : ∀ (x : Cyl L) (d : Fin 6), h x ≤ 0.1730951 ∨ h (x + dir d) ≤ 0.1730951
  --> H : Dom Jc id (fun x => x ≠ y) NN (fun x E => G Jc E ({x} ∆ {y})) 0.1489 h
  rcases forall_or_left.1 (h1 x) with e | e
  --> e : h x ≤ 0.1730951
  · linarith [H.site hx hE]
  --> e : ∀ (x_1 : Fin 6), h (x + dir x_1) ≤ 0.1730951
  rw [G_step Jc hE (by simpa)]
  --> ⊢ ∑ d, wt Jc E x d * G Jc (cut E x (↑d + 1)) ({x + dir d} ∆ {y}) ≤ 0.17
  refine (sum_le_card_nsmul _ _ (0.1489 * 0.17) fun d _ =>
    mul_le_mul ((wt_le ..).trans ((act_le ..).trans (Jc_le _))) ?_ (G_nonneg ..) (by norm_num)).trans (by norm_num)
  --> d : Fin 6;  x✝ : d ∈ univ  ⊢ G Jc (cut E x (↑d + 1)) ({x + dir d} ∆ {y}) ≤ 0.17
  linarith [e d, H.site (x := x + dir d) (by rintro rfl; linarith [e d]) (hE.cut x (d + 1))]

lemma G_detour {J : Cpl (Cyl L)} {θ : ℝ} (θ0 : 0 ≤ θ) (θ1 : θ ≤ 1) (hJ : ∀ e, J.w e ≤ θ * 0.1489)
    {E : Bonds L} (hE : NN E) {y : Cyl L} {i : Fin 6} (hi : bond y i ∉ E) : G J E (bd (bond y i)) ≤ θ ^ 3 * 0.0204 := by
  obtain ⟨h, h0, h1, H⟩ := green_dom (J := J) (fun e => by linarith [hJ e]) y
  --> h : Cyl L → ℝ;  h0 : h y = 1.0257739
  --> h1 : ∀ (x : Cyl L) (d : Fin 6), h x ≤ 0.1730951 ∨ h (x + dir d) ≤ 0.1730951
  --> H : Dom J id (fun x => x ≠ y) NN (fun x E => G J E ({x} ∆ {y})) 0.1489 h
  let Q (n : ℕ) (x d) := ∀ E, NN E → bond x d ∉ E → G J E ({x + dir d} ∆ {y}) ≤ θ ^ n * nbw 0.1489 h x d
  have step {n x i} (hx : x + dir i ≠ y) (ih : ∀ d ≠ i.rev, Q n (x + dir i) d) : Q (n + 1) x i := by
    intro E hE hi
    --> hE✝ : NN E✝;  hi✝ : bond y i✝ ∉ E✝;  E : Finset (Sym2 (Cyl L));  hi : bond x i ∉ E
    --> ⊢ G J E ({x + dir i} ∆ {y}) ≤ θ ^ (n + 1) * nbw 0.1489 h x i
    rw [← bond_rev] at hi
    --> hi : bond (x + dir i) i.rev ∉ E
    have hs := H.sup _ hx
    --> hs : Sup 0.1489 h (x + dir i)
    refine le_trans ?_ (mul_le_mul_of_nonneg_left (sub_le_self _ hs.1) (by positivity))
    --> ⊢ G J E ({x + dir i} ∆ {y}) ≤ θ ^ (n + 1) * (nbw 0.1489 h x i - lap 0.1489 h (x + dir i))
    rw [G_step J hE (by simpa), ← sum_nbw_nb, mul_sum]
    --> ⊢ ∑ d, wt J E (x + dir i) d * G J (cut E (x + dir i) (↑d + 1)) ({x + dir i + dir d} ∆ {y}) ≤ ∑ i_1, θ ^ (n + 1) * ((if i_1 = i.rev then 0 else 0.1489) * nbw 0.1489 h (x + dir i) i_1)
    refine sum_le_sum fun d _ => ?_
    --> d : Fin 6;  x✝ : d ∈ univ
    --> ⊢ … ≤ θ ^ (n + 1) * ((if d = i.rev then 0 else 0.1489) * nbw 0.1489 h (x + dir i) d)
    split_ifs with hd
    --> hd : d = i.rev  ⊢ … ≤ θ ^ (n + 1) * (0 * nbw 0.1489 h (x + dir i) d)
    · simp [hd, wt_eq_zero J hi]
    --> hd : ¬d = i.rev  ⊢ … ≤ θ ^ (n + 1) * (0.1489 * nbw 0.1489 h (x + dir i) d)
    exact (mul_le_mul ((wt_le ..).trans ((act_le ..).trans (hJ _))) (ih d hd _ (hE.cut _ _) (bond_notMem_cut _ _ _))
      (G_nonneg ..) (by positivity)).trans_eq (by ring)
  have : Q 3 y i := step (by simpa using dir_ne_zero (L := L) i) fun j hj =>
    step (by simpa [add_assoc] using dir_two_ne_zero (L := L) hj) fun k _ =>
    have : y + dir i + dir j + dir k ≠ y := by simpa [add_assoc] using dir_three_ne_zero (L := L) i j k
    step this fun d _ E hE hd => by simpa using H.arrive (.inl this) hE hd
  rw [bond, bd_mk, symmDiff_comm]
  --> ⊢ G J E ({y + dir i} ∆ {y}) ≤ θ ^ 3 * 204e-4
  refine (this E hE hi).trans (mul_le_mul_of_nonneg_left ?_ (by positivity))
  --> ⊢ nbw 0.1489 h y i ≤ 204e-4
  rw [nbw]
  --> ⊢ h (y + dir i) - 0.1489 * h y ≤ 204e-4
  rcases h1 y i with e | e <;> linarith

lemma Z_deriv {V : Type*} [DecidableEq V] {J : ℝ → Cpl V} {s c : ℝ} (hJ : ∀ e, HasDerivAt (fun s => (J s).w e) c s)
    (E : Finset (Sym2 V)) (A : Finset V) :
    HasDerivAt (fun s => Z (J s) E A) (c * ∑ e ∈ E, Z (J s) (E.erase e) (bd e ∆ A)) s := by
  induction E using Finset.induction generalizing A with
  --> ⊢ HasDerivAt (fun s => Z (J s) ∅ A) (c * ∑ e ∈ ∅, Z (J s) (∅.erase e) (bd e ∆ A)) s
  | empty => simpa [Z_empty] using hasDerivAt_const ..
  | insert e E h ih =>
    --> e : Sym2 V;  h : e ∉ E
    --> ih : ∀ (A : Finset V), HasDerivAt (fun s => Z (J s) E A) (c * ∑ e ∈ E, Z (J s) (E.erase e) (bd e ∆ A)) s
    --> ⊢ HasDerivAt (fun s => Z (J s) (insert e E) A) (c * ∑ e_1 ∈ insert e E, Z (J s) ((insert e E).erase e_1) (bd e_1 ∆ A)) s
    simp only [Z_insert _ h]
    --> ⊢ HasDerivAt (fun s => Z (J s) E A + (J s).w e * Z (J s) E (bd e ∆ A)) … s
    refine ((ih A).add ((hJ e).mul (ih _))).congr_deriv ?_
    --> ⊢ c * ∑ e ∈ E, Z (J s) (E.erase e) (bd e ∆ A) + (c * Z (J s) E (bd e ∆ A) + (J s).w e * (c * ∑ e_1 ∈ E, Z (J s) (E.erase e_1) (bd e_1 ∆ (bd e ∆ A)))) = c * …
    have : ∀ f ∈ E, Z (J s) ((insert e E).erase f) (bd f ∆ A) =
        Z (J s) (E.erase f) (bd f ∆ A) + (J s).w e * Z (J s) (E.erase f) (bd f ∆ (bd e ∆ A)) := fun f hf => by
      --> f : Sym2 V;  hf : f ∈ E
      --> ⊢ Z (J s) ((insert e E).erase f) (bd f ∆ A) = Z (J s) (E.erase f) (bd f ∆ A) + (J s).w e * Z (J s) (E.erase f) (bd f ∆ (bd e ∆ A))
      rw [erase_insert_of_ne (by rintro rfl; exact h hf), Z_insert _ (by simp [h]), symmDiff_left_comm]
    rw [sum_insert h, erase_insert h, sum_congr rfl this, sum_add_distrib, ← mul_sum]
    --> ⊢ … = c * (Z (J s) E (bd e ∆ A) + (∑ x ∈ E, Z (J s) (E.erase x) (bd x ∆ A) + (J s).w e * ∑ i ∈ E, Z (J s) (E.erase i) (bd i ∆ (bd e ∆ A))))
    ring

lemma log_Z_le {E : Bonds L} (hE : NN E) : Real.log (Z Jc E ∅) ≤ 0.00076 * #E := by
  have t0 := tt_pos
  --> t0 : 0 < tt
  let θ (s : ℝ) := Real.sin s ^ 2
  let J (s : ℝ) : Cpl (Cyl L) := ⟨fun _ => θ s * tt, fun _ => by positivity,
    fun e => mul_le_one₀ (Real.sin_sq_le_one s) t0.le (Jc.le_one e)⟩
  have hθ (s : ℝ) : HasDerivAt θ (2 * Real.sin s * Real.cos s) s := by
    simpa using (hasDerivAt_sin s).fun_pow 2
  have hd (s : ℝ) := ((Z_deriv (J := J) (fun _ => (hθ s).mul_const tt) E ∅).ln (Z_pos ..)).fun_sub
    (((hθ s).fun_pow 4).mul_const (tt * 0.0051 * #E))
  --> hd : ∀ (s : ℝ), HasDerivAt (fun i => Real.log (Z (J i) E ∅) - θ i ^ 4 * (tt * 51e-4 * ↑(#E))) ((2 * Real.sin s * Real.cos s * tt * ∑ e ∈ E, Z (J s) (erase E e) (bd e ∆ ∅)) / Z (J s) E ∅ - ↑4 * θ s ^ (4 - 1) * (2 * Real.sin s * Real.cos s) * (tt * 51e-4 * ↑(#E))) s
  obtain ⟨s, hs, h⟩ := exists_hasDerivAt_eq_slope _ _ Real.pi_div_two_pos
    (fun s _ => (hd s).continuousAt.continuousWithinAt) fun s _ => hd s
  --> s : ℝ;  hs : s ∈ Set.Ioo 0 (Real.pi / 2)
  --> h : (2 * Real.sin s * Real.cos s * tt * ∑ e ∈ E, Z (J s) (erase E e) (bd e ∆ ∅)) / Z (J s) E ∅ - ↑4 * θ s ^ (4 - 1) * (2 * Real.sin s * Real.cos s) * (tt * 51e-4 * ↑(#E)) = (Real.log (Z (J (Real.pi / 2)) E ∅) - θ (Real.pi / 2) ^ 4 * (tt * 51e-4 * ↑(#E)) - (Real.log (Z (J 0) E ∅) - θ 0 ^ 4 * (tt * 51e-4 * ↑(#E)))) / (Real.pi / 2 - 0)
  have h0 : Z (J 0) E ∅ = 1 := by
    clear * -
    induction E using Finset.induction with
    --> ⊢ Z (J 0) ∅ ∅ = 1
    | empty => simp [Z_empty]
    --> e : Sym2 (Cyl L);  E : Finset (Sym2 (Cyl L));  h : e ∉ E;  ih : Z (J 0) E ∅ = 1
    --> ⊢ Z (J 0) (insert e E) ∅ = 1
    | insert e E h ih => rw [Z_insert _ h, ih]; /-> ⊢ 1 + (J 0).w e * Z (J 0) E (bd e ∆ ∅) = 1 -/ simp [J, θ]
  have h1 : J (Real.pi / 2) = Jc := by simp [J, θ, Jc]
  have h2 : (∑ e ∈ E, Z (J s) (E.erase e) (bd e ∆ ∅)) / Z (J s) E ∅ ≤ #E * (θ s ^ 3 * 0.0204) := by
    rw [sum_div, ← nsmul_eq_mul]
    --> ⊢ ∑ i ∈ E, Z (J s) (erase E i) (bd i ∆ ∅) / Z (J s) E ∅ ≤ #E • (θ s ^ 3 * 204e-4)
    refine sum_le_card_nsmul _ _ _ fun e he => ?_
    --> e : Sym2 (Cyl L);  he : e ∈ E  ⊢ Z (J s) (erase E e) (bd e ∆ ∅) / Z (J s) E ∅ ≤ θ s ^ 3 * 204e-4
    obtain ⟨x, d, rfl⟩ := hE e he
    --> x : Cyl L;  d : Fin 6;  he : bond x d ∈ E
    --> ⊢ Z (J s) (erase E (bond x d)) (bd (bond x d) ∆ ∅) / Z (J s) E ∅ ≤ θ s ^ 3 * 204e-4
    refine le_trans ?_ (G_detour (J := J s) (sq_nonneg _) (Real.sin_sq_le_one s)
      (fun _ => mul_le_mul_of_nonneg_left tt_bounds.2 (sq_nonneg _)) (hE.mono (erase_subset _ _)) (notMem_erase (bond x d) _))
    --> ⊢ Z (J s) (erase E (bond x d)) (bd (bond x d) ∆ ∅) / Z (J s) E ∅ ≤ G (J s) (erase E (bond x d)) (bd (bond x d))
    rw [sd_empty, Z_loop _ E (bond x d)]
    --> ⊢ Z (J s) (erase E (bond x d)) (bd (bond x d)) / ((1 + loop (J s) E (bond x d)) * Z (J s) (erase E (bond x d)) ∅) ≤ …
    exact div_le_div_of_nonneg_left (Z_nonneg ..) (Z_pos ..) (le_mul_of_one_le_left (Z_nonneg ..) (by simp [loop_nonneg]))
  have h3 := Real.sin_nonneg_of_nonneg_of_le_pi hs.1.le (by linarith [hs.1, hs.2])
  --> h3 : 0 ≤ Real.sin s
  have h4 := Real.cos_nonneg_of_neg_pi_div_two_le_of_le (by linarith [hs.1, hs.2]) hs.2.le
  --> h4 : 0 ≤ Real.cos s
  have h5 := mul_le_mul_of_nonneg_left h2 (by positivity : 0 ≤ 2 * Real.sin s * Real.cos s * tt)
  --> h5 : 2 * Real.sin s * Real.cos s * tt * ((∑ e ∈ E, Z (J s) (erase E e) (bd e ∆ ∅)) / Z (J s) E ∅) ≤ 2 * Real.sin s * Real.cos s * tt * (↑(#E) * (θ s ^ 3 * 204e-4))
  have := (div_le_iff₀ (by simp [Real.pi_pos])).1 (h.ge.trans (?_ : _ ≤ (0 : ℝ)))
  --> this : Real.log (Z (J (Real.pi / 2)) E ∅) - θ (Real.pi / 2) ^ 4 * (tt * 51e-4 * ↑(#E)) - (Real.log (Z (J 0) E ∅) - θ 0 ^ 4 * (tt * 51e-4 * ↑(#E))) ≤ 0 * (Real.pi / 2 - 0)
  · simp [h0, h1, θ] at this
    --> this : Real.log (Z Jc E ∅) ≤ tt * 51e-4 * ↑(#E)
    exact this.trans (by gcongr; /-> ⊢ tt * 51e-4 ≤ 76e-5 -/ linarith [tt_bounds.2])
  --> ⊢ (2 * Real.sin s * Real.cos s * tt * ∑ e ∈ E, Z (J s) (erase E e) (bd e ∆ ∅)) / Z (J s) E ∅ - ↑4 * θ s ^ (4 - 1) * (2 * Real.sin s * Real.cos s) * (tt * 51e-4 * ↑(#E)) ≤ 0
  · rw [mul_div_assoc]; push_cast; /-> ⊢ 2 * Real.sin s * Real.cos s * tt * ((∑ e ∈ E, Z (J s) (erase E e) (bd e ∆ ∅)) / Z (J s) E ∅) - 4 * θ s ^ 3 * (2 * Real.sin s * Real.cos s) * (tt * 51e-4 * ↑(#E)) ≤ 0 -/ linarith

end Ising.A
end

section -- A.Local
/-! The weights of the walk on two cylinders of circumference at least `L` are nearly equal. -/

namespace Ising.A
open Finset
open scoped symmDiff
noncomputable section

variable {L : ℕ} {L1 L2 : Shape} {x y : Pt ℤ} {B : Finset (Pt ℤ)} {E : Bonds L1} {E' : Bonds L2}

/-- The four horizontal coordinates. -/
def ck (k : Fin 4) (v : Pt ℤ) : ℤ := ![v.2.1, v.2.2, -v.2.2, -v.2.1] k

lemma ck_step (k : Fin 4) (v b : Pt ℤ) (d : Fin 6) : ck k (v + dir d - b) = ck k (v - b) + ck k (dir d) := by
  fin_cases k <;> simp [ck] <;> ring

lemma ck_dir : ∀ k d, ck k (dir d) = if d.val = k.val + 1 then 1 else if d.val + k.val = 4 then -1 else 0 := by decide

lemma forall_four {P : Fin 4 → Prop} : (∀ d, P d) ↔ P 0 ∧ P 1 ∧ P 2 ∧ P 3 := by simp [Fin.forall_fin_succ]

lemma G_hit {V ι : Type*} [DecidableEq V] [AddCommGroup V] [Dirs V] {π : Pt ℤ → V} (hπ : ∀ x d, π (x + dir d) = π x + dir d)
    {K : Finset ι} {h : ι → Pt ℤ → ℝ} (hh : ∀ k x, Sup 0.1489 (h k) x) {w : V} (hw : ∀ x, (∀ k ∈ K, h k x < 1) → π x ≠ w)
    (hy : ∀ k ∈ K, h k y < 1) {E : Finset (Sym2 V)} (hE : NN E) : G Jc E ({w} ∆ {π y}) ≤ (1 + 0.1489) * ∑ k ∈ K, h k y := by
  simpa only [one_mul, symmDiff_comm] using (sub_G Jc hπ (B := {w}) fun x hx => notMem_singleton.2 (hw x hx)).hit Jc_le
    (by norm_num) (by norm_num) hh (fun _ => 1) (by simp) (fun _ _ _ _ _ _ _ _ => G_le_one ..) hy hE

def seam (L : ℕ) (x : Pt ℤ) (k : Fin 4) (v : Pt ℤ) : ℝ := 0.3183 ^ ((((L + k.val / 2) / 2 : ℕ) : ℤ) - ck k (v - x))

lemma seam_pos (L : ℕ) (x : Pt ℤ) (k : Fin 4) (v : Pt ℤ) : 0 < seam L x k v := by unfold seam; /-> ⊢ 0 < 0.3183 ^ (↑((L + ↑k / 2) / 2) - ck k (v - x)) -/ positivity

lemma seam_sup (L : ℕ) (x : Pt ℤ) (k : Fin 4) (v : Pt ℤ) : Sup 0.1489 (seam L x k) v := by
  refine sup_geo (fun d => 0.3183 ^ (-ck k (dir d))) (seam_pos ..).le (fun d => ?_) ?_
  --> d : Fin 6  ⊢ seam L x k (v + dir d) = seam L x k v * 0.3183 ^ (-ck k (dir d))
  · rw [seam, seam, ← zpow_add₀ (by norm_num), ck_step]; congr 1; /-> ⊢ ↑((L + ↑k / 2) / 2) - (ck k (v - x) + ck k (dir d)) = ↑((L + ↑k / 2) / 2) - ck k (v - x) + -ck k (dir d) -/ ring
  --> ⊢ 0.1489 * ∑ d, 0.3183 ^ (-ck k (dir d)) ≤ 1 + 5 * 0.1489 ^ 2 ∧ ∀ (d : Fin 6), 0.1489 ≤ 0.3183 ^ (-ck k (dir d))
  · fin_cases k <;> norm_num [ck_dir, forall_six, Fin.sum_univ_six]

lemma seam_sq (L : ℕ) (h : y.2 = x.2) : (∑ k, seam L x k y) * ∑ k, seam L x k x ≤ 21.85 * 0.3183 ^ L := by
  have (k) {y : Pt ℤ} (h : y.2 = x.2) : ck k (y - x) = 0 := by fin_cases k <;> simp [ck, h]
  simp only [seam, this _ h, this _ rfl, sub_zero, zpow_natCast, Fin.sum_univ_four]
  --> ⊢ (0.3183 ^ ((L + ↑0 / 2) / 2) + 0.3183 ^ ((L + ↑1 / 2) / 2) + 0.3183 ^ ((L + ↑2 / 2) / 2) + 0.3183 ^ ((L + ↑3 / 2) / 2)) * (0.3183 ^ ((L + ↑0 / 2) / 2) + 0.3183 ^ ((L + ↑1 / 2) / 2) + 0.3183 ^ ((L + ↑2 / 2) / 2) + 0.3183 ^ ((L + ↑3 / 2) / 2)) ≤ 21.85 * 0.3183 ^ L
  obtain ⟨n, rfl | rfl⟩ := L.even_or_odd' <;>
    norm_num [(by omega : (2 * n + 1) / 2 = n), (by omega : (2 * n + 1 + 1) / 2 = n + 1), pow_add, pow_mul'] <;>
    linarith [sq_nonneg ((3183 / 10000 : ℝ) ^ n)]

/-- The column of width `L - 1` around `x`. -/
def Col (L : ℕ) (x v : Pt ℤ) : Prop := ∀ k ∈ univ, seam L x k v < 1

lemma col_iff {v : Pt ℤ} : Col L x v ↔
    v.2.1 - x.2.1 < L / 2 ∧ v.2.2 - x.2.2 < L / 2 ∧ x.2.2 - v.2.2 < (L + 1) / 2 ∧ x.2.1 - v.2.1 < (L + 1) / 2 := by
  simp [Col, seam, zpow_lt_one_iff_right_of_lt_one₀ (a := (0.3183 : ℝ)) (by norm_num) (by norm_num), forall_four, ck]

lemma dir_small : ∀ d, (dir d : Pt ℤ).2.1.natAbs ≤ 1 ∧ (dir d : Pt ℤ).2.2.natAbs ≤ 1 := by decide

lemma Col.inj (hL : L ≤ L1.side) (v w : Pt ℤ) (hv : Col L x v) (hw : Col L x w) (h : pr L1 v = pr L1 w) : v = w := by
  rw [col_iff] at hv hw
  --> hv : v.2.1 - x.2.1 < ↑L / 2 ∧ v.2.2 - x.2.2 < ↑L / 2 ∧ x.2.2 - v.2.2 < (↑L + 1) / 2 ∧ x.2.1 - v.2.1 < (↑L + 1) / 2
  --> hw : w.2.1 - x.2.1 < ↑L / 2 ∧ w.2.2 - x.2.2 < ↑L / 2 ∧ x.2.2 - w.2.2 < (↑L + 1) / 2 ∧ x.2.1 - w.2.1 < (↑L + 1) / 2
  have h := pr_eq h
  --> h : v.1 = w.1 ∧ (v.2.2 = w.2.2 ∧ (v.2.1 = w.2.1 ∨ ↑L1.side ≤ v.2.1 - w.2.1 ∨ ↑L1.side ≤ w.2.1 - v.2.1) ∨ ↑L1.side ≤ v.2.2 - w.2.2 ∨ ↑L1.side ≤ w.2.2 - v.2.2)
  ext <;> omega

lemma Col.step (hL : L ≤ L1.side) {v w : Pt ℤ} (hv : Col L x v) (hw : Col L x w) {d : Fin 6} (h : pr L1 v = pr L1 (w + dir d)) :
    v = w + dir d := by
  rw [col_iff] at hv hw
  --> hv : v.2.1 - x.2.1 < ↑L / 2 ∧ v.2.2 - x.2.2 < ↑L / 2 ∧ x.2.2 - v.2.2 < (↑L + 1) / 2 ∧ x.2.1 - v.2.1 < (↑L + 1) / 2
  --> hw : w.2.1 - x.2.1 < ↑L / 2 ∧ w.2.2 - x.2.2 < ↑L / 2 ∧ x.2.2 - w.2.2 < (↑L + 1) / 2 ∧ x.2.1 - w.2.1 < (↑L + 1) / 2
  have h := pr_eq h
  --> h : v.1 = (w + dir d).1 ∧ (v.2.2 = (w + dir d).2.2 ∧ (v.2.1 = (w + dir d).2.1 ∨ ↑L1.side ≤ v.2.1 - (w + dir d).2.1 ∨ ↑L1.side ≤ (w + dir d).2.1 - v.2.1) ∨ ↑L1.side ≤ v.2.2 - (w + dir d).2.2 ∨ ↑L1.side ≤ (w + dir d).2.2 - v.2.2)
  have := dir_small d
  --> this : (dir d).2.1.natAbs ≤ 1 ∧ (dir d).2.2.natAbs ≤ 1
  ext <;> simp only [Prod.fst_add, Prod.snd_add] at h ⊢ <;> omega

lemma unroll (L0 : 7 ≤ L) (hL : L ≤ L1.side) (hE : NN E) (hy : Col L x y) : ∃ F : Finset (Sym2 (Pt ℤ)), NN F ∧
    (∀ e ∈ F, (∀ v ∈ e, Col L x v) ∧ e.map (pr L1) ∈ E) ∧
    G Jc E ({pr L1 x} ∆ {pr L1 y}) ≤ G Jc F ({x} ∆ {y}) + 1.1489 ^ 2 * ((∑ k, seam L x k y) * ∑ k, seam L x k x) := by
  have hx : Col L x x := by rw [col_iff]; /-> ⊢ x.2.1 - x.2.1 < ↑L / 2 ∧ x.2.2 - x.2.2 < ↑L / 2 ∧ x.2.2 - x.2.2 < (↑L + 1) / 2 ∧ x.2.1 - x.2.1 < (↑L + 1) / 2 -/ omega
  let S (w : Cyl L1) := ∃ v, Col L x v ∧ pr L1 v = w
  obtain ⟨φ, hφ⟩ : ∃ φ : Cyl L1 → Pt ℤ, ∀ v, Col L x v → φ (pr L1 v) = v :=
    ⟨_, Set.InjOn.leftInvOn_invFunOn (s := {v | Col L x v}) fun v hv w hw => Col.inj hL v w hv hw⟩
  have key (e) (he : e ∈ res S E) : ∃ v d, Col L x v ∧ Col L x (v + dir d) ∧ e = bond (pr L1 v) d ∧ e.map φ = bond v d := by
    rw [mem_res] at he
    --> he : e ∈ E ∧ ∀ v ∈ e, S v
    obtain ⟨z, d, rfl⟩ := hE e he.1
    --> z : Cyl L1;  d : Fin 6;  he : bond z d ∈ E ∧ ∀ v ∈ bond z d, S v
    --> ⊢ ∃ v d_1, Col L x v ∧ Col L x (v + dir d_1) ∧ bond z d = bond (pr L1 v) d_1 ∧ Sym2.map φ (bond z d) = bond v d_1
    obtain ⟨⟨v, hv, rfl⟩, w, hw, h⟩ := forall_mem_bond.1 he.2
    --> v : Pt ℤ;  hv : Col L x v;  he : bond (pr L1 v) d ∈ E ∧ ∀ v_1 ∈ bond (pr L1 v) d, S v_1;  w : Pt ℤ
    --> hw : Col L x w;  h : pr L1 w = pr L1 v + dir d
    --> ⊢ ∃ v_1 d_1, Col L x v_1 ∧ Col L x (v_1 + dir d_1) ∧ bond (pr L1 v) d = bond (pr L1 v_1) d_1 ∧ Sym2.map φ (bond (pr L1 v) d) = bond v_1 d_1
    obtain rfl := hw.step hL hv (h.trans (pr_step ..).symm)
    --> hw : Col L x (v + dir d);  h : pr L1 (v + dir d) = pr L1 v + dir d
    exact ⟨v, d, hv, hw, rfl, by simp only [bond, Sym2.map_mk, ← pr_step, hφ _ hv, hφ _ hw]⟩
  refine ⟨(res S E).image (Sym2.map φ), forall_mem_image.2 fun e he => ?_, forall_mem_image.2 fun e he => ?_,
    (G_le_add_dG Jc (S := S) subset_rfl _).trans (add_le_add ?_ ?_)⟩
  --> e : Sym2 (Cyl L1);  he : e ∈ res S E  ⊢ ∃ x d, Sym2.map φ e = bond x d
  · obtain ⟨v, d, -, -, -, h⟩ := key e he
    --> v : Pt ℤ;  d : Fin 6;  h : Sym2.map φ e = bond v d
    exact ⟨v, d, h⟩
  --> e : Sym2 (Cyl L1);  he : e ∈ res S E
  --> ⊢ (∀ v ∈ Sym2.map φ e, Col L x v) ∧ Sym2.map (pr L1) (Sym2.map φ e) ∈ E
  · obtain ⟨v, d, hv, hw, rfl, h⟩ := key e he
    --> v : Pt ℤ;  d : Fin 6;  hv : Col L x v;  hw : Col L x (v + dir d);  he : bond (pr L1 v) d ∈ res S E
    --> h : Sym2.map φ (bond (pr L1 v) d) = bond v d
    --> ⊢ (∀ v_1 ∈ Sym2.map φ (bond (pr L1 v) d), Col L x v_1) ∧ Sym2.map (pr L1) (Sym2.map φ (bond (pr L1 v) d)) ∈ E
    rw [h, forall_mem_bond, map_bond pr_step]
    --> ⊢ (Col L x v ∧ Col L x (v + dir d)) ∧ bond (pr L1 v) d ∈ E
    exact ⟨⟨hv, hw⟩, res_sub _ _ he⟩
  --> ⊢ G Jc (res S E) ({pr L1 x} ∆ {pr L1 y}) ≤ G Jc (image (Sym2.map φ) (res S E)) ({x} ∆ {y})
  · refine (G_two_le φ S ?_ (fun e he => ⟨(mem_res.1 he).2, mem_image_of_mem _ he⟩) ⟨x, hx, rfl⟩ ⟨y, hy, rfl⟩).trans_eq
      (by rw [hφ x hx, hφ y hy])
    --> ⊢ ∀ (x y : Cyl L1), S x → S y → φ x = φ y → x = y
    rintro _ _ ⟨v, hv, rfl⟩ ⟨w, hw, rfl⟩
    --> v : Pt ℤ;  hv : Col L x v;  w : Pt ℤ;  hw : Col L x w
    --> ⊢ φ (pr L1 v) = φ (pr L1 w) → pr L1 v = pr L1 w
    rw [hφ v hv, hφ w hw]; /-> ⊢ v = w → pr L1 v = pr L1 w -/ exact congr_arg _
  --> ⊢ dG Jc S E ({pr L1 x} ∆ {pr L1 y}) ≤ 1.1489 ^ 2 * ((∑ k, seam L x k y) * ∑ k, seam L x k x)
  · refine ((sub_dG_two Jc pr_step (S := S) (D := Col L x) ⟨y, hy, rfl⟩ fun v hv => ⟨v, hv, rfl⟩).hit Jc_le (by norm_num)
      (by norm_num) (seam_sup L x) _ (fun _ => mul_nonneg (by norm_num) (sum_nonneg fun _ _ => (seam_pos ..).le))
      (fun v d E k hv hk h hE => (dG_le ..).trans (G_hit pr_step (seam_sup L x) (fun w hw e => ?_) hy hE)) hx hE).trans_eq ?_
    --> hE✝ : NN E✝
    --> key : ∀ e ∈ res S E✝, ∃ v d, Col L x v ∧ Col L x (v + dir d) ∧ e = bond (pr L1 v) d ∧ Sym2.map φ e = bond v d
    --> v : Pt ℤ;  d : Fin 6;  E : Finset (Sym2 (Cyl L1));  k : Fin 4;  hv : ∀ k ∈ univ, seam L x k v < 1
    --> hk : k ∈ univ;  h : 1 ≤ seam L x k (v + dir d);  w : Pt ℤ;  hw : ∀ k ∈ univ, seam L x k w < 1
    --> e : pr L1 w = pr L1 (v + dir d)  ⊢ False
    · exact h.not_gt (Col.step hL hw hv e ▸ hw k hk)
    --> ⊢ (1 + 0.1489) * ∑ k, ((1 + 0.1489) * ∑ i, seam L x i y) * seam L x k x = …
    · rw [← mul_sum]; /-> ⊢ (1 + 0.1489) * (((1 + 0.1489) * ∑ i, seam L x i y) * ∑ i, seam L x i x) = … -/ ring

/-- `v` is not a translate of a visited site. -/
def Good (L : ℕ) (B : Finset (Pt ℤ)) (v : Pt ℤ) : Prop := ∀ p ∈ B ×ˢ univ, v.1 = p.1.1 → ck p.2 (v - p.1) < L

def Agree (L : ℕ) (B : Finset (Pt ℤ)) (E : Bonds L1) (E' : Bonds L2) : Prop :=
  ∀ v d, Good L B v → Good L B (v + dir d) → (bond (pr L1 v) d ∈ E ↔ bond (pr L2 v) d ∈ E')

lemma Good.eq (hL : L ≤ L1.side) (h : Good L B y) (hx : x ∈ B) : pr L1 x = pr L1 y ↔ x = y := by
  refine ⟨fun e => ?_, congr_arg _⟩
  --> e : pr L1 x = pr L1 y  ⊢ x = y
  have e := pr_eq e
  --> e : x.1 = y.1 ∧ (x.2.2 = y.2.2 ∧ (x.2.1 = y.2.1 ∨ ↑L1.side ≤ x.2.1 - y.2.1 ∨ ↑L1.side ≤ y.2.1 - x.2.1) ∨ ↑L1.side ≤ x.2.2 - y.2.2 ∨ ↑L1.side ≤ y.2.2 - x.2.2)
  have := forall_four.1 fun k => h (x, k) (by simpa) e.1.symm
  --> this : ck (x, 0).2 (y - (x, 0).1) < ↑L ∧ ck (x, 1).2 (y - (x, 1).1) < ↑L ∧ ck (x, 2).2 (y - (x, 2).1) < ↑L ∧ ck (x, 3).2 (y - (x, 3).1) < ↑L
  simp [ck] at this
  --> this : y.2.1 - x.2.1 < ↑L ∧ y.2.2 - x.2.2 < ↑L ∧ x.2.2 - y.2.2 < ↑L ∧ x.2.1 - y.2.1 < ↑L
  ext <;> omega

lemma Agree.cut (L0 : 7 ≤ L) (h1 : L ≤ L1.side) (h2 : L ≤ L2.side) (h : Agree L B E E') (hx : x ∈ B) (n : ℕ) :
    Agree L B (cut E (pr L1 x) n) (cut E' (pr L2 x) n) := fun v d hv hw => by
  --> ⊢ bond (pr L1 v) d ∈ A.cut E (pr L1 x) n ↔ bond (pr L2 v) d ∈ A.cut E' (pr L2 x) n
  simp only [mem_cut, h v d hv hw, ne_comm (a := bond (pr _ v) d)]
  --> ⊢ (bond (pr L2 v) d ∈ E' ∧ ∀ (d_1 : Fin 6), ↑d_1 < n → bond (pr L1 x) d_1 ≠ bond (pr L1 v) d) ↔ bond (pr L2 v) d ∈ E' ∧ ∀ (d_1 : Fin 6), ↑d_1 < n → bond (pr L2 x) d_1 ≠ bond (pr L2 v) d
  simp only [Ne, bond_eq, bond_eq, ← pr_step, hv.eq h1 hx, hv.eq h2 hx,
    hw.eq h1 hx, hw.eq h2 hx]

def nu (j : ℤ) : ℝ := 0.190096 ^ j.toNat

lemma nu_pos (j : ℤ) : 0 < nu j := by unfold nu; /-> ⊢ 0 < 0.190096 ^ j.toNat -/ positivity

def near (L : ℕ) (p : Pt ℤ × Fin 4) (v : Pt ℤ) : ℝ := nu (L - ck p.2 (v - p.1)) * nu (v.1 - p.1.1)

def err (L : ℕ) (B : Finset (Pt ℤ)) (v : Pt ℤ) : ℝ := ∑ p ∈ B ×ˢ univ, near L p v

lemma err_nonneg (L : ℕ) (B : Finset (Pt ℤ)) (v : Pt ℤ) : 0 ≤ err L B v :=
  sum_nonneg fun _ _ => (mul_pos (nu_pos _) (nu_pos _)).le

lemma good_of_err (h : err L B x < 1) : Good L B x := fun p hp e => by
  --> ⊢ ck p.2 (x - p.1) < ↑L
  contrapose! h
  --> h : ↑L ≤ ck p.2 (x - p.1)  ⊢ 1 ≤ err L B x
  refine le_trans ?_ (single_le_sum (fun _ _ => (mul_pos (nu_pos _) (nu_pos _)).le) hp)
  --> ⊢ 1 ≤ nu (↑L - ck p.2 (x - p.1)) * nu (x.1 - p.1.1)
  simp [nu, e, Int.toNat_eq_zero.2 (sub_nonpos.2 h)]

lemma exists_tilt (L : ℕ) (x : Pt ℤ) (p : Pt ℤ × Fin 4) : ∃ h : Pt ℤ → ℝ, (∀ v, 0 < h v) ∧ (∀ v, Sup 0.1489 h v) ∧
    h x * h x = near L p x ∧ ∀ v, h v < 1 → v.1 = p.1.1 → ck p.2 (v - p.1) < L := by
  obtain ⟨b, k⟩ := p
  --> b : Pt ℤ;  k : Fin 4
  --> ⊢ ∃ h, (∀ (v : Pt ℤ), 0 < h v) ∧ (∀ (v : Pt ℤ), Sup 0.1489 h v) ∧ h x * h x = near L (b, k) x ∧ ∀ (v : Pt ℤ), h v < 1 → v.1 = (b, k).1.1 → ck (b, k).2 (v - (b, k).1) < ↑L
  have (j : ℤ) : ∃ a : ℤ, (a = 0 ∨ a = 1) ∧ a * j = j.toNat := by
    by_cases h : 0 ≤ j
    --> h : 0 ≤ j
    exacts [⟨1, by omega⟩, ⟨0, by omega⟩]
  obtain ⟨a, ha, ea⟩ := this (L - ck k (x - b))
  --> a : ℤ;  ha : a = 0 ∨ a = 1;  ea : a * (↑L - ck k (x - b)) = ↑(↑L - ck k (x - b)).toNat
  obtain ⟨c, hc, ec⟩ := this (x.1 - b.1)
  --> c : ℤ;  hc : c = 0 ∨ c = 1;  ec : c * (x.1 - b.1) = ↑(x.1 - b.1).toNat
  refine ⟨fun v => 0.436 ^ (a * (L - ck k (v - b)) + c * (v.1 - b.1)), fun v => by positivity,
    fun v => sup_geo (fun d => 0.436 ^ (c * dz d - a * ck k (dir d))) (by positivity) (fun d => ?_) ?_, ?_, fun v h e => ?_⟩
  --> v : Pt ℤ;  d : Fin 6
  --> ⊢ 0.436 ^ (a * (↑L - ck k (v + dir d - b)) + c * ((v + dir d).1 - b.1)) = 0.436 ^ (a * (↑L - ck k (v - b)) + c * (v.1 - b.1)) * 0.436 ^ (c * dz d - a * ck k (dir d))
  · rw [← zpow_add₀ (by norm_num), ck_step, add_dir_fst]; congr 1; /-> ⊢ a * (↑L - (ck k (v - b) + ck k (dir d))) + c * (v.1 + dz d - b.1) = a * (↑L - ck k (v - b)) + c * (v.1 - b.1) + (c * dz d - a * ck k (dir d)) -/ ring
  --> v : Pt ℤ
  --> ⊢ 0.1489 * ∑ d, 0.436 ^ (c * dz d - a * ck k (dir d)) ≤ 1 + 5 * 0.1489 ^ 2 ∧ ∀ (d : Fin 6), 0.1489 ≤ 0.436 ^ (c * dz d - a * ck k (dir d))
  · have : ∀ a ∈ [(0 : ℤ), 1], ∀ c ∈ [(0 : ℤ), 1], ∀ k, (0.1489 : ℚ) * ∑ d, 0.436 ^ (c * dz d - a * ck k (dir d)) ≤
      1 + 5 * 0.1489 ^ 2 ∧ ∀ d, (0.1489 : ℚ) ≤ 0.436 ^ (c * dz d - a * ck k (dir d)) := by decide +kernel
    have := this a (by simpa) c (by simpa) k
    --> this : 0.1489 * ∑ d, 0.436 ^ (c * dz d - a * ck k (dir d)) ≤ 1 + 5 * 0.1489 ^ 2 ∧ ∀ (d : Fin 6), 0.1489 ≤ 0.436 ^ (c * dz d - a * ck k (dir d))
    simpa [← Rat.cast_le (K := ℝ)] using this
  --> ⊢ (fun v => 0.436 ^ (a * (↑L - ck k (v - b)) + c * (v.1 - b.1))) x * (fun v => 0.436 ^ (a * (↑L - ck k (v - b)) + c * (v.1 - b.1))) x = near L (b, k) x
  · simp only [ea, ec, ← Nat.cast_add, zpow_natCast, near, nu, ← pow_add (0.190096 : ℝ), ← mul_pow]
    --> ⊢ (0.436 * 0.436) ^ ((↑L - ck k (x - b)).toNat + (x.1 - b.1).toNat) = 0.190096 ^ ((↑L - ck k (x - b)).toNat + (x.1 - b.1).toNat)
    norm_num
  --> v : Pt ℤ;  h : (fun v => 0.436 ^ (a * (↑L - ck k (v - b)) + c * (v.1 - b.1))) v < 1
  --> e : v.1 = (b, k).1.1
  · rw [zpow_lt_one_iff_right_of_lt_one₀ (by norm_num) (by norm_num), e, sub_self, mul_zero] at h
    --> h : 0 < a * (↑L - ck k (v - b)) + 0
    rcases ha with rfl | rfl <;> dsimp only <;> omega

lemma Sup.pair {h : Pt ℤ → ℝ} (H : Sup 0.1489 h x) (h0 : 0 ≤ h x) :
    0.1489 * 1.1489 ^ 2 * ∑ d, h (x + dir d) * h x ≤ 1.467 * (h x * h x) := by
  have := mul_nonneg H.1 h0
  --> this : 0 ≤ lap 0.1489 h x * h x
  rw [lap] at this
  --> this : 0 ≤ ((1 + 5 * 0.1489 ^ 2) * h x - 0.1489 * ∑ d, h (x + dir d)) * h x
  rw [← sum_mul]
  --> ⊢ 0.1489 * 1.1489 ^ 2 * ((∑ i, h (x + dir i)) * h x) ≤ 1.467 * (h x * h x)
  linarith [mul_self_nonneg (h x)]

lemma loop_agree (L0 : 7 ≤ L) (h1 : L ≤ L1.side) (h2 : L ≤ L2.side) (hE : NN E) (hA : Agree L B E E') (hx : x ∈ B) :
    ∃ δ : Fin 6 → ℝ, (∀ d, 0 ≤ δ d) ∧ ∑ d, δ d ≤ 1.467 * (21.85 * 0.3183 ^ L + err L B x) ∧ ∀ d : Fin 6,
      loop Jc (cut E (pr L1 x) d) (bond (pr L1 x) d) ≤ loop Jc (cut E' (pr L2 x) d) (bond (pr L2 x) d) + δ d := by
  replace hA := hA.cut L0 h1 h2 hx
  --> hA : ∀ (n : ℕ), Agree L B (cut E (pr L1 x) n) (cut E' (pr L2 x) n)
  choose h h0 hs hn hg using exists_tilt L x
  --> h : Pt ℤ × Fin 4 → Pt ℤ → ℝ;  h0 : ∀ (p : Pt ℤ × Fin 4) (v : Pt ℤ), 0 < h p v
  --> hs : ∀ (p : Pt ℤ × Fin 4) (v : Pt ℤ), Sup 0.1489 (h p) v
  --> hn : ∀ (p : Pt ℤ × Fin 4), h p x * h p x = near L p x
  --> hg : ∀ (p : Pt ℤ × Fin 4) (v : Pt ℤ), h p v < 1 → v.1 = p.1.1 → ck p.2 (v - p.1) < ↑L
  have s0 (v) : 0 ≤ ∑ k, seam L x k v := sum_nonneg fun _ _ => (seam_pos ..).le
  have p0 (v) (p) (_ : p ∈ B ×ˢ univ) : 0 ≤ h p v * h p x := (mul_pos (h0 ..) (h0 ..)).le
  refine ⟨fun d => 0.1489 * 1.1489 ^ 2 * ((∑ k, seam L x k (x + dir d)) * (∑ k, seam L x k x)
    + ∑ p ∈ B ×ˢ univ, h p (x + dir d) * h p x), fun d => mul_nonneg (by norm_num)
    (add_nonneg (mul_nonneg (s0 _) (s0 _)) (sum_nonneg (p0 _))), ?_, fun d => ?_⟩
  --> ⊢ ∑ d, (fun d => 0.1489 * 1.1489 ^ 2 * ((∑ k, seam L x k (x + dir d)) * ∑ k, seam L x k x + ∑ p ∈ B ×ˢ univ, h p (x + dir d) * h p x)) d ≤ …
  · beta_reduce
    --> ⊢ ∑ d, 0.1489 * 1.1489 ^ 2 * ((∑ k, seam L x k (x + dir d)) * ∑ k, seam L x k x + ∑ p ∈ B ×ˢ univ, h p (x + dir d) * h p x) ≤ 1.467 * (21.85 * 0.3183 ^ L + err L B x)
    rw [← mul_sum, sum_add_distrib, mul_add, mul_add, sum_comm, err, mul_sum (B ×ˢ univ), mul_sum (B ×ˢ univ)]
    --> ⊢ 0.1489 * 1.1489 ^ 2 * ∑ x_1, (∑ k, seam L x k (x + dir x_1)) * ∑ k, seam L x k x + ∑ i ∈ B ×ˢ univ, 0.1489 * 1.1489 ^ 2 * ∑ x_1, h i (x + dir x_1) * h i x ≤ 1.467 * (21.85 * 0.3183 ^ L) + ∑ i ∈ B ×ˢ univ, 1.467 * near L i x
    refine add_le_add ?_ (sum_le_sum fun p _ => hn p ▸ (hs p x).pair (h0 p x).le)
    --> ⊢ … ≤ 1.467 * (21.85 * 0.3183 ^ L)
    have := Sup.sum (K := univ) (fun _ => zero_le_one) fun k => seam_sup L x k x
    --> this : Sup 0.1489 (fun x_1 => ∑ k, 1 * seam L x k x_1) x
    simp only [one_mul] at this
    --> this : Sup 0.1489 (fun x_1 => ∑ x_2, seam L x x_2 x_1) x
    exact (this.pair (s0 x)).trans (mul_le_mul_of_nonneg_left (seam_sq L rfl) (by norm_num))
  --> d : Fin 6
  --> ⊢ … ≤ … + (fun d => 0.1489 * 1.1489 ^ 2 * ((∑ k, seam L x k (x + dir d)) * ∑ k, seam L x k x + ∑ p ∈ B ×ˢ univ, h p (x + dir d) * h p x)) d
  have a1 := (act_le Jc (cut E (pr L1 x) d) (bond (pr L1 x) d)).trans (Jc_le _)
  --> a1 : act Jc (cut E (pr L1 x) ↑d) (bond (pr L1 x) d) ≤ 0.1489
  have s1 := mul_nonneg (s0 (x + dir d)) (s0 x)
  --> s1 : 0 ≤ (∑ k, seam L x k (x + dir d)) * ∑ k, seam L x k x
  let D (v) := ∀ p ∈ B ×ˢ univ, h p v < 1
  have hD {v} (hv : D v) : Good L B v := fun p hp => hg p v (hv p hp)
  by_cases H : D x ∧ D (x + dir d)
  --> H : D x ∧ D (x + dir d)
  · have cy : Col L x (x + dir d) := by have := dir_small d; simp only [col_iff, Prod.fst_add, Prod.snd_add]; /-> this : (dir d).2.1.natAbs ≤ 1 ∧ (dir d).2.2.natAbs ≤ 1  ⊢ x.2.1 + (dir d).2.1 - x.2.1 < ↑L / 2 ∧ x.2.2 + (dir d).2.2 - x.2.2 < ↑L / 2 ∧ x.2.2 - (x.2.2 + (dir d).2.2) < (↑L + 1) / 2 ∧ x.2.1 - (x.2.1 + (dir d).2.1) < (↑L + 1) / 2 -/ omega
    obtain ⟨F, hF, mF, e1⟩ := unroll L0 h1 (hE.cut (pr L1 x) (d + 1)) cy
    --> F : Finset (Sym2 (Pt ℤ));  hF : NN F
    --> mF : ∀ e ∈ F, (∀ v ∈ e, Col L x v) ∧ Sym2.map (pr L1) e ∈ cut E (pr L1 x) (↑d + 1)
    --> e1 : G Jc (cut E (pr L1 x) (↑d + 1)) ({pr L1 x} ∆ {pr L1 (x + dir d)}) ≤ G Jc F ({x} ∆ {x + dir d}) + 1.1489 ^ 2 * ((∑ k, seam L x k (x + dir d)) * ∑ k, seam L x k x)
    have e2 := (sub_dG_two Jc (π := id) (S := D) (by simp) H.2 fun _ => id).hit Jc_le (by norm_num) (by norm_num) hs
      (fun p => (1 + 0.1489) * ∑ p ∈ {p}, h p (x + dir d)) (fun p => mul_nonneg (by norm_num) (by simp [(h0 _ _).le]))
      (fun v i E p _ hp h hE => (dG_le ..).trans (G_hit (π := id) (by simp) hs
        (by rintro w hw (rfl : w = _); exact h.not_gt (by simpa using hw)) (by simpa using H.2 p hp) hE)) H.1 hF
    --> e2 : dG Jc D F ({id x} ∆ {x + dir d}) ≤ (1 + 0.1489) * ∑ k ∈ B ×ˢ univ, ((1 + 0.1489) * ∑ p ∈ {k}, h p (x + dir d)) * h k (id x)
    have e3 : G Jc (res D F) ({x} ∆ {x + dir d}) ≤ G Jc (cut E' (pr L2 x) (d + 1)) ({pr L2 x} ∆ {pr L2 (x + dir d)}) := by
      refine G_two_le _ _ (Col.inj h2) (fun e he => ?_) (by rw [col_iff]; omega) cy
      --> e : Sym2 (Pt ℤ);  he : e ∈ res D F
      --> ⊢ (∀ x_1 ∈ e, Col L x x_1) ∧ Sym2.map (pr L2) e ∈ cut E' (pr L2 x) (↑d + 1)
      rw [mem_res] at he
      --> he : e ∈ F ∧ ∀ v ∈ e, D v
      obtain ⟨v, i, rfl⟩ := hF e he.1
      --> v : Pt ℤ;  i : Fin 6;  he : bond v i ∈ F ∧ ∀ v_1 ∈ bond v i, D v_1
      --> ⊢ (∀ x_1 ∈ bond v i, Col L x x_1) ∧ Sym2.map (pr L2) (bond v i) ∈ cut E' (pr L2 x) (↑d + 1)
      refine (mF _ he.1).imp_right ?_
      --> ⊢ Sym2.map (pr L1) (bond v i) ∈ cut E (pr L1 x) (↑d + 1) → …
      rw [forall_mem_bond] at he
      --> he : bond v i ∈ F ∧ D v ∧ D (v + dir i)
      rw [map_bond pr_step, map_bond pr_step]
      --> ⊢ bond (pr L1 v) i ∈ cut E (pr L1 x) (↑d + 1) → bond (pr L2 v) i ∈ cut E' (pr L2 x) (↑d + 1)
      exact (hA _ v i (hD he.2.1) (hD he.2.2)).1
    simp only [sum_singleton, mul_assoc, ← mul_sum, dG, id] at e2
    --> e2 : G Jc F ({x} ∆ {x + dir d}) - G Jc (res D F) ({x} ∆ {x + dir d}) ≤ (1 + 0.1489) * ((1 + 0.1489) * ∑ i ∈ B ×ˢ univ, h i (x + dir d) * h i x)
    have e4 : act Jc (cut E (pr L1 x) d) (bond (pr L1 x) d) = act Jc (cut E' (pr L2 x) d) (bond (pr L2 x) d) :=
      if_congr (hA _ x d (hD H.1) (hD H.2)) rfl rfl
    have s2 := sum_nonneg (p0 (x + dir d))
    --> s2 : 0 ≤ ∑ i ∈ B ×ˢ univ, h i (x + dir d) * h i x
    beta_reduce
    --> ⊢ loop Jc (cut E (pr L1 x) ↑d) (bond (pr L1 x) d) ≤ loop Jc (cut E' (pr L2 x) ↑d) (bond (pr L2 x) d) + 0.1489 * 1.1489 ^ 2 * ((∑ k, seam L x k (x + dir d)) * ∑ k, seam L x k x + ∑ p ∈ B ×ˢ univ, h p (x + dir d) * h p x)
    rw [← sub_le_iff_le_add', loop, loop, ← e4, ← mul_sub, ← cut_succ, ← cut_succ, mul_assoc]
    --> ⊢ act Jc (cut E (pr L1 x) ↑d) (bond (pr L1 x) d) * (G Jc (cut E (pr L1 x) (↑d + 1)) (bd (bond (pr L1 x) d)) - G Jc (cut E' (pr L2 x) (↑d + 1)) (bd (bond (pr L2 x) d))) ≤ 0.1489 * (1.1489 ^ 2 * …)
    refine mul_le_mul_of_nonneg a1 ?_ (act_nonneg ..) (by linarith only [s1, s2])
    --> ⊢ … - … ≤ 1.1489 ^ 2 * …
    simp only [bond, bd_mk, ← pr_step]
    --> ⊢ G Jc (cut E (pr L1 x) (↑d + 1)) ({pr L1 x} ∆ {pr L1 (x + dir d)}) - G Jc (cut E' (pr L2 x) (↑d + 1)) ({pr L2 x} ∆ {pr L2 (x + dir d)}) ≤ …
    linarith only [e1, e2, e3]
  --> H : ¬(D x ∧ D (x + dir d))
  · obtain ⟨p, hp, e⟩ : ∃ p ∈ B ×ˢ univ, 0.1489 ≤ h p (x + dir d) * h p x := by
      have (p v i) (e : h p (v + dir i) * h p v < 0.1489) : h p v < 1 := by
        have := (hs p v).2 i
        --> this : 0 ≤ nbw 0.1489 (h p) v i
        rw [nbw] at this
        --> this : 0 ≤ h p (v + dir i) - 0.1489 * h p v
        contrapose! e
        --> e : 1 ≤ h p v  ⊢ 0.1489 ≤ h p (v + dir i) * h p v
        exact le_trans (by linarith only [this, e]) (le_mul_of_one_le_right (h0 ..).le e)
      contrapose! H
      --> H : ∀ p ∈ B ×ˢ univ, h p (x + dir d) * h p x < 0.1489  ⊢ D x ∧ D (x + dir d)
      exact ⟨fun p hp => this p _ _ (H p hp), fun p hp => this p _ d.rev (by simpa [dir_rev, mul_comm] using H p hp)⟩
    have : loop Jc (cut E (pr L1 x) d) (bond (pr L1 x) d) ≤ 0.1489 * 0.17 := mul_le_mul a1 (G_off
      ((hE.cut _ _).mono (erase_subset _ _)) (by simpa using dir_ne_zero (L := L1) d)) (G_nonneg ..) (by norm_num)
    linarith only [this, s1, e, single_le_sum (p0 (x + dir d)) hp, loop_nonneg Jc (cut E' (pr L2 x) d) (bond (pr L2 x) d)]

/-- The bound on the difference of the weights. -/
def slack (L : ℕ) (B : Finset (Pt ℤ)) (x : Pt ℤ) (d : Fin 6) : ℝ :=
  0.1489 * (1.467 * (21.85 * 0.3183 ^ L + err L B x) + err L B (x + dir d))

lemma slack_nonneg (L : ℕ) (B : Finset (Pt ℤ)) (x : Pt ℤ) (d : Fin 6) : 0 ≤ slack L B x d := by
  have := err_nonneg L B x
  --> this : 0 ≤ err L B x
  have := err_nonneg L B (x + dir d)
  --> this : 0 ≤ err L B (x + dir d)
  unfold slack; /-> ⊢ 0 ≤ 0.1489 * (1.467 * (21.85 * 0.3183 ^ L + err L B x) + err L B (x + dir d)) -/ positivity

theorem wt_agree (L0 : 7 ≤ L) (h1 : L ≤ L1.side) (h2 : L ≤ L2.side) (hE : NN E') (hA : Agree L B E E') (hx : x ∈ B) (d : Fin 6) :
    wt Jc E (pr L1 x) d ≤ wt Jc E' (pr L2 x) d + slack L B x d := by
  have e1 := err_nonneg L B x
  --> e1 : 0 ≤ err L B x
  have e2 := err_nonneg L B (x + dir d)
  --> e2 : 0 ≤ err L B (x + dir d)
  have e3 : (0 : ℝ) ≤ 0.3183 ^ L := by positivity
  rw [slack]
  --> ⊢ wt Jc E (pr L1 x) d ≤ wt Jc E' (pr L2 x) d + 0.1489 * (1.467 * (21.85 * 0.3183 ^ L + err L B x) + err L B (x + dir d))
  by_cases H : err L B x + err L B (x + dir d) < 1
  --> H : err L B x + err L B (x + dir d) < 1
  · obtain ⟨δ, δ0, δ1, hδ⟩ := loop_agree L0 h2 h1 hE (fun v d a b => (hA v d a b).symm) hx
    --> δ : Fin 6 → ℝ;  δ0 : ∀ (d : Fin 6), 0 ≤ δ d;  δ1 : ∑ d, δ d ≤ 1.467 * (21.85 * 0.3183 ^ L + err L B x)
    --> hδ : ∀ (d : Fin 6), loop Jc (cut E' (pr L2 x) ↑d) (bond (pr L2 x) d) ≤ loop Jc (cut E (pr L1 x) ↑d) (bond (pr L1 x) d) + δ d
    have e : act Jc (cut E (pr L1 x) d) (bond (pr L1 x) d) = act Jc (cut E' (pr L2 x) d) (bond (pr L2 x) d) :=
      if_congr (hA.cut L0 h1 h2 hx _ x d (good_of_err (by linarith)) (good_of_err (by linarith))) rfl rfl
    rw [← sub_le_iff_le_add', wt, wt, e, ← mul_sub]
    --> ⊢ act Jc (cut E' (pr L2 x) ↑d) (bond (pr L2 x) d) * (keep Jc E (pr L1 x) (↑d + 1) - keep Jc E' (pr L2 x) (↑d + 1)) ≤ …
    refine mul_le_mul_of_nonneg ((act_le ..).trans (Jc_le _)) ?_ (act_nonneg ..) (by positivity)
    --> ⊢ keep Jc E (pr L1 x) (↑d + 1) - keep Jc E' (pr L2 x) (↑d + 1) ≤ … + err L B (x + dir d)
    have : ∑ k : Fin 6, (if k.val < d + 1 then δ k else 0) ≤ ∑ k, δ k := sum_le_sum fun k _ => by split_ifs <;> simp [δ0]
    linarith [keep_sub Jc Jc δ0 hδ (d + 1) d.2]
  --> H : ¬err L B x + err L B (x + dir d) < 1
  · linarith [(wt_le Jc E (pr L1 x) d).trans ((act_le ..).trans (Jc_le _)), wt_nonneg Jc E' (pr L2 x) d]

end
end Ising.A
end

section -- A.Gap
/-! Harmonic functions of the walk, and how correlations in the top plane depend on deep bonds. -/

namespace Ising.A
open Finset
open scoped symmDiff
noncomputable section

variable {L : Shape} {E E' : Bonds L} {s u : ℤ} {x : Cyl L}

/-- The bound on the weight of bond `d` when bond `i` is absent. -/
def tau (i d : Fin 6) : ℝ := if d = i then 0 else 0.1489

lemma tau_nonneg (i d : Fin 6) : 0 ≤ tau i d := ite_nonneg le_rfl (by norm_num)

lemma act_le_tau {i : Fin 6} (h : bond x i ∉ E) (s : E' ⊆ E) (d : Fin 6) : act Jc E' (bond x d) ≤ tau i d :=
  act_le_nb Jc (Jc_le _) fun h' => h (s h')

lemma wt_le_tau {i : Fin 6} (h : bond x i ∉ E) (d : Fin 6) : wt Jc E x d ≤ tau i d :=
  (wt_le ..).trans (act_le_tau h subset_rfl d)

variable {Φ : Cyl L → Bonds L → ℝ} {M : ℝ}

/-- Harmonic below the top plane. -/
def Harm (Φ : Cyl L → Bonds L → ℝ) : Prop :=
  ∀ x E, x.1 < 0 → NN E → Φ x E = ∑ d : Fin 6, wt Jc E x d * Φ (x + dir d) (cut E x (d + 1))

lemma Harm.neg (h : Harm Φ) : Harm fun x E => -Φ x E := fun x E hx hE => by simp [h x E hx hE]

lemma Harm.sub (h : Harm Φ) (hs : s ≤ 0) : Sub Jc id (fun x => x.1 < s) (Full s) Φ :=
  ⟨by simp, fun _ _ n hx hE => hE.cut hx n, fun x E hx hE => (h x E (by omega) hE.nn).le⟩

/-- The states in which the walk can first reach level `s`. -/
structure St (s : ℤ) (x : Cyl L) (E : Bonds L) : Prop where
  lev : x.1 = s
  full : Full s E
  down : bond x 5 ∉ E

lemma st_cyl (s : ℤ) (a : Tor L) : St s (s, a) (cyl L s) := ⟨rfl, full_cyl s, by simp [bond_mem_cyl]⟩

/-- Invariant under horizontal translations. -/
def Invar (Φ : Cyl L → Bonds L → ℝ) : Prop :=
  ∀ (a : Tor L) x E, Φ (x + (0, a)) (E.image (Sym2.map (· + (0, a)))) = Φ x E

lemma St.shift (h : St s x E) (hI : Invar Φ) {y : Cyl L} (hy : y.1 = s) : ∃ E', St s y E' ∧ Φ y E' = Φ x E := by
  obtain ⟨a, rfl⟩ : ∃ a, y = x + (0, a) := ⟨y.2 - x.2, Prod.ext (by simp [hy, h.lev]) (by simp)⟩
  --> ⊢ ∃ E', St s (x + (0, a)) E' ∧ Φ (x + (0, a)) E' = Φ x E
  exact ⟨_, ⟨hy, h.full.shift a, by rw [bond_mem_shift]; exact h.down⟩, hI a x E⟩

lemma Harm.sign (hΦ : Harm Φ) (h : St u x E) (h0 : 0 ≤ Φ x E) (hu : u ≤ s) (hs : s ≤ 0) :
    ∃ x E, St s x E ∧ 0 ≤ Φ x E := by
  induction s, hu using Int.leInduction with
  --> hs : u ≤ 0  ⊢ ∃ x E, St u x E ∧ 0 ≤ Φ x E
  | base => exact ⟨x, E, h, h0⟩
  | succ s hu ih =>
    --> ih : s ≤ 0 → ∃ x E, St s x E ∧ 0 ≤ Φ x E;  hs : s + 1 ≤ 0  ⊢ ∃ x E, St (s + 1) x E ∧ 0 ≤ Φ x E
    obtain ⟨x, E, ⟨rfl, hE, -⟩, h0⟩ := ih (by omega)
    --> h : St u x✝ E✝;  h0✝ : 0 ≤ Φ x✝ E✝;  hu : u ≤ x.1;  ih : x.1 ≤ 0 → ∃ x_1 E, St x.1 x_1 E ∧ 0 ≤ Φ x_1 E
    --> hs : x.1 + 1 ≤ 0;  hE : Full x.1 E  ⊢ ∃ x_1 E, St (x.1 + 1) x_1 E ∧ 0 ≤ Φ x_1 E
    contrapose! h0
    --> h0 : ∀ (x_1 : Cyl L) (E : Bonds L), St (x.1 + 1) x_1 E → Φ x_1 E < 0  ⊢ Φ x E < 0
    have hc := (hE.mono (lt_add_one _).le).cut (lt_add_one _)
    --> hc : ∀ (n : ℕ), Full (x.1 + 1) (cut E x n)
    rw [hΦ x E (by omega) hE.nn]
    --> ⊢ ∑ d, wt Jc E x d * Φ (x + dir d) (cut E x (↑d + 1)) < 0
    refine sum_neg' (fun d _ => mul_nonpos_of_nonneg_of_nonpos (wt_nonneg ..) ?_)
      ⟨0, mem_univ _, mul_neg_of_pos_of_neg (mul_pos ?_ (keep_pos ..)) (h0 _ _ ⟨by simp, hc _, ?_⟩)⟩
    --> h : St u x✝¹ E✝;  h0✝ : 0 ≤ Φ x✝¹ E✝;  d : Fin 6;  x✝ : d ∈ univ
    --> ⊢ Φ (x + dir d) (cut E x (↑d + 1)) ≤ 0
    · simpa using (up_le (hΦ.sub hs) le_rfl (fun x E a b c => (h0 x E ⟨a, b, c⟩).le) (lt_add_one _) (hc _)).2 d
        (bond_notMem_cut _ _ _)
    --> ⊢ 0 < act Jc (cut E x ↑0) (bond x 0)
    · simp [act, hE.mem x 0, hs, (by omega : x.1 ≤ 0), tt_pos]
    --> ⊢ bond (x + dir 0) 5 ∉ cut E x (↑0 + 1)
    · exact (bond_rev x 0).symm ▸ bond_notMem_cut E x 0

/-- Send the points of `B` down to the wall one at a time. -/
lemma peel (g : Bonds L → Finset (Cyl L) → ℝ) (hu : u ≤ 0) (M0 : 0 ≤ M) (h0 : ∀ E, NN E → g E ∅ ≤ 0)
    (hw : ∀ B E x, (∀ b ∈ B, b.1 = 0) → NN E → x.1 = u - 1 → g E ({x} ∆ B) ≤ M)
    (hs : ∀ B E x, (∀ b ∈ B, b.1 = 0) → NN E → u ≤ x.1 → x ∉ B →
      g E ({x} ∆ B) ≤ ∑ d : Fin 6, wt Jc E x d * g (cut E x (d + 1)) ({x + dir d} ∆ B))
    {B : Finset (Cyl L)} (hB : ∀ b ∈ B, b.1 = 0) (hE : NN E) : g E B ≤ L.area * 0.3183 ^ (-u) * M := by
  have K0 : 0 ≤ 0.3183 ^ (-u) * M := by positivity
  have hc : #B ≤ L.area := (card_le_card_of_injOn Prod.snd (t := univ) (by simp [Set.MapsTo])
    fun a ha b hb h => Prod.ext (by rw [hB a ha, hB b hb]) h).trans (by simp)
  rw [mul_assoc]
  --> ⊢ g E B ≤ ↑L.area * (0.3183 ^ (-u) * M)
  refine le_trans ?_ (mul_le_mul_of_nonneg_right (mod_cast hc : (#B : ℝ) ≤ _) K0)
  --> ⊢ g E B ≤ ↑(#B) * (0.3183 ^ (-u) * M)
  clear hc
  induction B using Finset.strongInduction generalizing E with | H B ih => ?_
  --> ih : ∀ t ⊂ B, ∀ {E : Bonds L}, (∀ b ∈ t, b.1 = 0) → NN E → g E t ≤ ↑(#t) * (0.3183 ^ (-u) * M)
  induction B using Finset.induction with
  --> ih : ∀ t ⊂ ∅, ∀ {E : Bonds L}, (∀ b ∈ t, b.1 = 0) → NN E → g E t ≤ ↑(#t) * (0.3183 ^ (-u) * M)
  --> hB : ∀ b ∈ ∅, b.1 = 0  ⊢ g E ∅ ≤ ↑(#∅) * (0.3183 ^ (-u) * M)
  | empty => simpa using h0 E hE
  | insert y B hy _ => ?_
  --> y : Cyl L;  hy : y ∉ B
  --> a✝ : (∀ t ⊂ B, ∀ {E : Bonds L}, (∀ b ∈ t, b.1 = 0) → NN E → g E t ≤ ↑(#t) * (0.3183 ^ (-u) * M)) → (∀ b ∈ B, b.1 = 0) → g E B ≤ ↑(#B) * (0.3183 ^ (-u) * M)
  --> ih : ∀ t ⊂ insert y B, ∀ {E : Bonds L}, (∀ b ∈ t, b.1 = 0) → NN E → g E t ≤ ↑(#t) * (0.3183 ^ (-u) * M)
  --> hB : ∀ b ∈ insert y B, b.1 = 0  ⊢ g E (insert y B) ≤ ↑(#(insert y B)) * (0.3183 ^ (-u) * M)
  rw [forall_mem_insert] at hB
  --> hB : y.1 = 0 ∧ ∀ x ∈ B, x.1 = 0
  have K1 : 0 ≤ #B * (0.3183 ^ (-u) * M) := by positivity
  have H : Sub Jc id (fun x : Cyl L => u ≤ x.1) NN fun x E => max (g E ({x} ∆ B) - #B * (0.3183 ^ (-u) * M)) 0 := by
    refine ⟨by simp, fun _ _ _ _ h => h.cut _ _, fun x E hx hE => ?_⟩
    --> hE✝ : NN E✝;  a✝ : … → (∀ b ∈ B, b.1 = 0) → g E✝ B ≤ ↑(#B) * (0.3183 ^ (-u) * M);  x : Cyl L
    --> E : Finset (Sym2 (Cyl L));  hx : u ≤ x.1
    --> ⊢ … ≤ ∑ d, wt Jc E (id x) d * max (g (cut E (id x) (↑d + 1)) ({x + dir d} ∆ B) - ↑(#B) * (0.3183 ^ (-u) * M)) 0
    refine (fun h => max_le ?_ h) (sum_nonneg fun d _ => mul_nonneg (wt_nonneg ..) (le_max_right _ _))
    --> h : 0 ≤ ∑ i, wt Jc E (id x) i * max (g (cut E (id x) (↑i + 1)) ({x + dir i} ∆ B) - ↑(#B) * (0.3183 ^ (-u) * M)) 0
    --> ⊢ g E ({x} ∆ B) - ↑(#B) * (0.3183 ^ (-u) * M) ≤ ∑ i, wt Jc E (id x) i * max (g (cut E (id x) (↑i + 1)) ({x + dir i} ∆ B) - ↑(#B) * (0.3183 ^ (-u) * M)) 0
    by_cases hm : x ∈ B
    --> hm : x ∈ B
    · refine le_trans ?_ h
      --> ⊢ g E ({x} ∆ B) - ↑(#B) * (0.3183 ^ (-u) * M) ≤ 0
      rw [sub_nonpos, symmDiff_of_le (singleton_subset_iff.2 hm)]
      --> ⊢ g E (B \ {x}) ≤ ↑(#B) * (0.3183 ^ (-u) * M)
      exact (ih _ (sdiff_subset.trans_ssubset (ssubset_insert hy)) (fun b hb => hB.2 b (sdiff_subset hb)) hE).trans
        (mul_le_mul_of_nonneg_right (mod_cast card_le_card sdiff_subset) K0)
    --> hm : x ∉ B
    refine le_trans ?_ (sum_le_sum fun d _ => wt_mul_le _ fun _ => le_max_left _ _)
    --> ⊢ … ≤ ∑ i, wt Jc E (id x) i * …
    simp only [mul_sub, sum_sub_distrib, ← sum_mul]
    --> ⊢ … ≤ ∑ x_1, wt Jc E (id x) x_1 * g (cut E (id x) (↑x_1 + 1)) ({x + dir x_1} ∆ B) - (∑ i, wt Jc E (id x) i) * (↑(#B) * (0.3183 ^ (-u) * M))
    exact sub_le_sub (hs B E x hB.2 hE hx hm) (mul_le_of_le_one_left K1
      ((sum_le_sum fun d _ => (wt_le ..).trans ((act_le ..).trans (Jc_le _))).trans (by norm_num)))
  have := (le_max_left _ _).trans (down_le H M0
    (fun x E hx hE _ => max_le (by linarith [hw B E x hB.2 hE hx]) M0) (hB.1 ▸ hu) hE).2.1
  --> this : g E ({y} ∆ B) - ↑(#B) * (0.3183 ^ (-u) * M) ≤ 1.03 * M * 0.3183 ^ (y.1 + 1 - u)
  rw [symmDiff_eq_union (by simpa), ← insert_eq, hB.1, sub_eq_add_neg _ u, zpow_add₀ (by norm_num), zero_add, zpow_one] at this
  --> this : g E (insert y B) - ↑(#B) * (0.3183 ^ (-u) * M) ≤ 1.03 * M * (0.3183 * 0.3183 ^ (-u))
  rw [card_insert_of_notMem hy, Nat.cast_succ]
  --> ⊢ g E (insert y B) ≤ (↑(#B) + 1) * (0.3183 ^ (-u) * M)
  linarith

lemma dG_top (hu : u ≤ 0) {B : Finset (Cyl L)} (hB : ∀ b ∈ B, b.1 = 0) (hE : NN E) :
    dG Jc (fun v => u ≤ v.1) E B ≤ (L.area * 0.3183 ^ (-u)) ^ 2 := by
  rw [sq]
  --> ⊢ dG Jc (fun v => u ≤ v.1) E B ≤ ↑L.area * 0.3183 ^ (-u) * (↑L.area * 0.3183 ^ (-u))
  refine peel _ hu (by positivity) (by simp) (fun B E v hB hE hv => (dG_le ..).trans ?_)
    (fun B E x hB hE hx hm => dG_step Jc hE (fun b hb => hB b hb ▸ hu) hx (.inl hm)) hB hE
  --> hB✝ : ∀ b ∈ B✝, b.1 = 0;  hE✝ : NN E✝;  E : Finset (Sym2 (Cyl L));  v : Cyl L;  hv : v.1 = u - 1
  --> ⊢ G Jc E ({v} ∆ B) ≤ ↑L.area * 0.3183 ^ (-u)
  refine (peel (fun E B => G Jc E ({v} ∆ B)) hu zero_le_one (fun E hE => ?_) (fun _ _ _ _ _ _ => G_le_one ..)
    (fun B E x hB hE hx hm => ?_) hB hE).trans_eq (mul_one _)
  --> hE✝¹ : NN E✝¹  ⊢ G Jc E ({v} ∆ ∅) ≤ 0
  · simpa using (sub_G Jc (π := id) (D := fun _ : Cyl L => True) (B := ∅) (by simp) (by simp)).le (x := v)
      (fun _ _ => 0) (by simp) (by simp) (by simp) trivial hE
  --> hB✝¹ : ∀ b ∈ B✝¹, b.1 = 0;  hE✝¹ : NN E✝¹;  x : Cyl L;  hx : u ≤ x.1;  hm : x ∉ B
  --> ⊢ G Jc E ({v} ∆ ({x} ∆ B)) ≤ ∑ d, wt Jc E x d * G Jc (cut E x (↑d + 1)) ({v} ∆ ({x + dir d} ∆ B))
  · simp only [symmDiff_left_comm ({v} : Finset _)]
    --> ⊢ G Jc E ({x} ∆ ({v} ∆ B)) ≤ ∑ x_1, wt Jc E x x_1 * G Jc (cut E x (↑x_1 + 1)) ({x + dir x_1} ∆ ({v} ∆ B))
    exact (G_step Jc hE (by simp [mem_symmDiff, hm]; rintro rfl; omega)).le

lemma G_top (hu : u ≤ 0) {B : Finset (Cyl L)} (hB : ∀ b ∈ B, b.1 = 0) (hE : NN E) (hE' : NN E')
    (h : above u E = above u E') : |G Jc E B - G Jc E' B| ≤ (L.area * 0.3183 ^ (-u)) ^ 2 := by
  have := abs_sub_le_of_nonneg_of_le (dG_nonneg ..) (dG_top hu hB hE) (dG_nonneg ..) (dG_top hu hB hE')
  --> this : |dG Jc (fun v => u ≤ v.1) E B - dG Jc (fun v => u ≤ v.1) E' B| ≤ (↑L.area * 0.3183 ^ (-u)) ^ 2
  rwa [dG, dG, ← above, h, sub_sub_sub_cancel_right] at this

end
end Ising.A
end

section -- A.Transfer
/-! Fourier analysis on a layer, the finite cylinder as a power of `layerT`, and the growth rate of its moments. -/

namespace Ising.A
open Finset
open scoped symmDiff
noncomputable section

variable {L : Shape} {p μ : ℝ} {ψ φ f : Layer L → ℝ}

def chi (A : Finset (Tor L)) (σ : Layer L) : ℝ := ∏ x ∈ A, sgn (σ x)

/-- Fourier coefficients. -/
def fc (ψ : Layer L → ℝ) (A : Finset (Tor L)) : ℝ := (∑ σ, chi A σ * ψ σ) / 2 ^ Fintype.card (Tor L)

lemma chi_sd (A B : Finset (Tor L)) (σ : Layer L) : chi (A ∆ B) σ = chi A σ * chi B σ :=
  prod_sd (fun x _ => by cases σ x <;> simp [sgn]) B

lemma chi_single (x : Tor L) (σ : Layer L) : chi {x} σ = sgn (σ x) := prod_singleton ..

lemma fc_lin (a b : ℝ) (ψ φ : Layer L → ℝ) (A : Finset (Tor L)) : fc (a • ψ + b • φ) A = a * fc ψ A + b * fc φ A := by
  simp only [fc, sum_div, mul_sum, ← sum_add_distrib]
  --> ⊢ ∑ i, chi A i * (a • ψ + b • φ) i / 2 ^ Fintype.card (Tor L) = ∑ x, (a * (chi A x * ψ x / 2 ^ Fintype.card (Tor L)) + b * (chi A x * φ x / 2 ^ Fintype.card (Tor L)))
  exact sum_congr rfl fun σ _ => by simp only [Pi.add_apply, Pi.smul_apply, smul_eq_mul]; /-> σ : Layer L;  x✝ : σ ∈ univ  ⊢ chi A σ * (a * ψ σ + b * φ σ) / 2 ^ Fintype.card (Tor L) = a * (chi A σ * ψ σ / 2 ^ Fintype.card (Tor L)) + b * (chi A σ * φ σ / 2 ^ Fintype.card (Tor L)) -/ ring

lemma sum_chi_layerV (K : ℝ) (A : Finset (Tor L)) (τ : Layer L) : ∑ σ, chi A σ * layerV K σ τ = K ^ #A * chi A τ := by
  simp only [chi, layerV, ← prod_const, ← Fintype.prod_ite_mem A, ← prod_mul_distrib]
  --> ⊢ ∑ σ, ∏ x, (if x ∈ A then sgn (σ x) else 1) * ((1 + K * (sgn (σ x) * sgn (τ x))) / 2) = ∏ x, (if x ∈ A then K else 1) * if x ∈ A then sgn (τ x) else 1
  rw [← Fintype.prod_sum fun x b => (if x ∈ A then sgn b else 1) * ((1 + K * (sgn b * sgn (τ x))) / 2)]
  --> ⊢ ∏ i, ∑ j, (if i ∈ A then sgn j else 1) * ((1 + K * (sgn j * sgn (τ i))) / 2) = …
  refine prod_congr rfl fun x _ => ?_
  --> x : Tor L;  x✝ : x ∈ univ
  --> ⊢ ∑ j, (if x ∈ A then sgn j else 1) * ((1 + K * (sgn j * sgn (τ x))) / 2) = …
  generalize sgn (τ x) = s
  --> s : ℝ
  --> ⊢ ∑ j, (if x ∈ A then sgn j else 1) * ((1 + K * (sgn j * s)) / 2) = (if x ∈ A then K else 1) * if x ∈ A then s else 1
  split_ifs <;> simp [sgn] <;> ring

lemma fc_chi (A B : Finset (Tor L)) : fc (chi A) B = if B = A then 1 else 0 := by
  have := sum_chi_layerV 0 (B ∆ A) fun _ => false
  --> this : (∑ σ, chi (B ∆ A) σ * layerV 0 σ fun x => false) = 0 ^ #(B ∆ A) * chi (B ∆ A) fun x => false
  rw [show chi _ (fun _ => false) = 1 by simp [chi, sgn]] at this
  --> this : (∑ σ, chi (B ∆ A) σ * layerV 0 σ fun x => false) = 0 ^ #(B ∆ A) * 1
  simpa [layerV, chi_sd, zero_pow_eq, fc, div_eq_mul_inv, sum_mul] using this

lemma fc_V (K : ℝ) (ψ : Layer L → ℝ) (A : Finset (Tor L)) : fc (fun σ => ∑ τ, layerV K σ τ * ψ τ) A = K ^ #A * fc ψ A := by
  simp only [fc, ← mul_div_assoc, mul_sum]
  --> ⊢ (∑ x, ∑ i, chi A x * (layerV K x i * ψ i)) / 2 ^ Fintype.card (Tor L) = (∑ i, K ^ #A * (chi A i * ψ i)) / 2 ^ Fintype.card (Tor L)
  rw [sum_comm]
  --> ⊢ (∑ y, ∑ x, chi A x * (layerV K x y * ψ y)) / 2 ^ Fintype.card (Tor L) = …
  simp only [← mul_assoc, ← sum_mul, sum_chi_layerV]

lemma V_apply (K : ℝ) (ψ : Layer L → ℝ) (σ : Layer L) : ∑ τ, layerV K σ τ * ψ τ = ∑ A, K ^ #A * fc ψ A * chi A σ := by
  simp only [layerV, prod_div_distrib, prod_one_add, prod_mul_distrib, prod_const, powerset_univ, card_univ, fc, chi,
    sum_div, sum_mul, mul_sum]
  --> ⊢ ∑ x, ∑ i, K ^ #i * ((∏ x ∈ i, sgn (σ x)) * ∏ x_1 ∈ i, sgn (x x_1)) / 2 ^ Fintype.card (Tor L) * ψ x = ∑ A, ∑ i, K ^ #A * ((∏ x ∈ A, sgn (i x)) * ψ i / 2 ^ Fintype.card (Tor L)) * ∏ x ∈ A, sgn (σ x)
  rw [sum_comm]
  --> ⊢ ∑ y, ∑ x, K ^ #y * ((∏ x ∈ y, sgn (σ x)) * ∏ x_1 ∈ y, sgn (x x_1)) / 2 ^ Fintype.card (Tor L) * ψ x = …
  exact sum_congr rfl fun A _ => sum_congr rfl fun τ _ => by ring

lemma fc_inj (h : ∀ A, fc ψ A = 0) : ψ = 0 := by
  ext σ
  --> σ : Layer L  ⊢ ψ σ = 0 σ
  have (a b : Bool) : (1 + 1 * (sgn a * sgn b)) / 2 = if a = b then 1 else 0 := by cases a <;> cases b <;> simp [sgn]
  have e := V_apply 1 ψ σ
  --> e : ∑ τ, layerV 1 σ τ * ψ τ = ∑ A, 1 ^ #A * fc ψ A * chi A σ
  simp only [layerV, this, Fintype.prod_boole, ← funext_iff] at e
  --> e : ∑ x, (if σ = x then 1 else 0) * ψ x = ∑ A, 1 ^ #A * fc ψ A * chi A σ
  simpa [h] using e

lemma V_psd (ψ : Layer L → ℝ) : 0 ≤ ∑ σ, (∑ τ, layerV tt σ τ * ψ τ) * ψ σ := by
  simp only [V_apply, sum_mul]
  --> ⊢ 0 ≤ ∑ x, ∑ i, tt ^ #i * fc ψ i * chi i x * ψ x
  rw [sum_comm]
  --> ⊢ 0 ≤ ∑ y, ∑ x, tt ^ #y * fc ψ y * chi y x * ψ x
  refine sum_nonneg fun A _ => ?_
  --> A : Finset (Tor L);  x✝ : A ∈ univ  ⊢ 0 ≤ ∑ x, tt ^ #A * fc ψ A * chi A x * ψ x
  simp only [mul_assoc, ← mul_sum]
  --> ⊢ 0 ≤ tt ^ #A * (fc ψ A * ∑ i, chi A i * ψ i)
  rw [fc, div_mul_eq_mul_div, ← sq]
  --> ⊢ 0 ≤ tt ^ #A * ((∑ σ, chi A σ * ψ σ) ^ 2 / 2 ^ Fintype.card (Tor L))
  have := tt_pos
  --> this : 0 < tt
  positivity

lemma W_pos (σ : Layer L) : 0 < layerW tt σ := by
  have (a b : Bool) : 0 < 1 + tt * (sgn a * sgn b) := by
    cases a <;> cases b <;> simp [sgn] <;> linarith [tt_bounds.1, tt_bounds.2]
  exact prod_pos fun x _ => mul_pos (this ..) (this ..)

lemma sum_shift (a : Tor L) (F : Layer L → ℝ) : ∑ σ : Layer L, F (fun x => σ (x + a)) = ∑ σ, F σ :=
  (AddGroup.addRight_bijective a).comp_right.sum_comp F

lemma sum_flip (F : Layer L → ℝ) : ∑ σ : Layer L, F (fun x => !σ x) = ∑ σ, F σ :=
  (Function.Involutive.bijective (f := fun (σ : Layer L) x => !σ x) fun σ => by simp).sum_comp F

lemma sgn_not (b : Bool) : sgn (!b) = -sgn b := by cases b <;> simp [sgn]

lemma fc_shift (h : Sector p ψ) (a : Tor L) (A : Finset (Tor L)) : fc ψ (A.image (· + a)) = fc ψ A := by
  rw [eq_comm, fc, ← sum_shift a]
  --> ⊢ (∑ σ, (chi A fun x => σ (x + a)) * ψ fun x => σ (x + a)) / 2 ^ Fintype.card (Tor L) = fc ψ (image (fun x => x + a) A)
  simp only [h.1, fc, chi, prod_image (add_left_injective a).injOn]

lemma fc_flip (h : Sector p ψ) (A : Finset (Tor L)) : fc ψ A = (-1) ^ #A * p * fc ψ A := by
  conv_lhs => rw [fc, ← sum_flip]
  --> ⊢ (∑ σ, (chi A fun x => !σ x) * ψ fun x => !σ x) / 2 ^ Fintype.card (Tor L) = (-1) ^ #A * p * fc ψ A
  simp only [h.2, fc, chi, sgn_not, prod_neg, sum_div, mul_sum]
  --> ⊢ ∑ i, ((-1) ^ #A * ∏ x ∈ A, sgn (i x)) * (p * ψ i) / 2 ^ Fintype.card (Tor L) = ∑ i, (-1) ^ #A * p * ((∏ x ∈ A, sgn (i x)) * ψ i / 2 ^ Fintype.card (Tor L))
  exact sum_congr rfl fun σ _ => by ring

lemma sector_mulW (h : Sector p ψ) (g : ℝ → ℝ) : Sector p fun σ => g (layerW tt σ) * ψ σ := by
  refine ⟨fun a σ => ?_, fun σ => by simp only [h.2, layerW, sgn_not, neg_mul_neg]; /-> σ : Layer L  ⊢ g (∏ x, (1 + tt * (sgn (σ x) * sgn (σ (x + ex)))) * (1 + tt * (sgn (σ x) * sgn (σ (x + ey))))) * (p * ψ σ) = p * (g (∏ x, (1 + tt * (sgn (σ x) * sgn (σ (x + ex)))) * (1 + tt * (sgn (σ x) * sgn (σ (x + ey))))) * ψ σ) -/ ring⟩
  --> a : Tor L;  σ : Layer L
  --> ⊢ ((fun σ => g (layerW tt σ) * ψ σ) fun x => σ (x + a)) = (fun σ => g (layerW tt σ) * ψ σ) σ
  simp only [h.1]
  --> ⊢ g (layerW tt fun x => σ (x + a)) * ψ σ = g (layerW tt σ) * ψ σ
  congr 2
  --> ⊢ (layerW tt fun x => σ (x + a)) = layerW tt σ
  exact Fintype.prod_equiv (.addRight a) _ _ fun x => by simp [add_right_comm]

lemma sector_lin (h : Sector p ψ) (h' : Sector p φ) (a b : ℝ) : Sector p (a • ψ + b • φ) :=
  ⟨fun a σ => by simp [h.1, h'.1], fun σ => by simp [h.2, h'.2]; /-> ⊢ a * (p * ψ σ) + b * (p * φ σ) = p * (a * ψ σ + b * φ σ) -/ ring⟩

def linT : Module.End ℝ (Layer L → ℝ) where
  toFun := layerT
  map_add' ψ φ := by ext; /-> x✝ : Layer L  ⊢ layerT (ψ + φ) x✝ = (layerT ψ + layerT φ) x✝ -/ simp [layerT, mul_add, sum_add_distrib]
  map_smul' a ψ := by ext; /-> x✝ : Layer L  ⊢ layerT (a • ψ) x✝ = ((RingHom.id ℝ) a • layerT ψ) x✝ -/ simp [layerT, mul_left_comm _ a, ← mul_sum]

lemma linT_apply (ψ : Layer L → ℝ) (σ : Layer L) : linT ψ σ = layerW tt σ * ∑ τ, layerV tt σ τ * ψ τ := rfl

lemma sector_T (h : Sector p ψ) : Sector p (linT ψ) := by
  refine sector_mulW ⟨fun a σ => ?_, fun σ => ?_⟩ id
  --> a : Tor L;  σ : Layer L  ⊢ ∑ τ, layerV tt (fun x => σ (x + a)) τ * ψ τ = ∑ τ, layerV tt σ τ * ψ τ
  · rw [← sum_shift a]
    --> ⊢ (∑ σ_1, (layerV tt (fun x => σ (x + a)) fun x => σ_1 (x + a)) * ψ fun x => σ_1 (x + a)) = ∑ τ, layerV tt σ τ * ψ τ
    exact sum_congr rfl fun τ _ => congr_arg₂ _ (Fintype.prod_equiv (.addRight a) _ _ fun _ => rfl) (h.1 a τ)
  --> σ : Layer L  ⊢ ∑ τ, layerV tt (fun x => !σ x) τ * ψ τ = p * ∑ τ, layerV tt σ τ * ψ τ
  · rw [← sum_flip]
    --> ⊢ (∑ σ_1, (layerV tt (fun x => !σ x) fun x => !σ_1 x) * ψ fun x => !σ_1 x) = p * ∑ τ, layerV tt σ τ * ψ τ
    simp only [h.2, layerV, sgn_not, neg_mul_neg, mul_sum, mul_left_comm p]

lemma sector_pow (h : Sector p ψ) : ∀ n : ℕ, Sector p ((linT ^ n : Module.End ℝ _) ψ)
  | 0 => h
  | n + 1 => by rw [pow_succ']; /-> ⊢ Sector p ((linT * linT ^ n) ψ) -/ exact sector_T (sector_pow h n)

/-- `μ` is an eigenvalue in the sector of parity `p`. -/
def Eig (L : Shape) (p μ : ℝ) : Prop := ∃ ψ : Layer L → ℝ, ψ ≠ 0 ∧ Sector p ψ ∧ linT ψ = μ • ψ

lemma normW_pos (h : ψ ≠ 0) : 0 < ∑ σ, ψ σ * ψ σ / layerW tt σ := by
  obtain ⟨σ, h⟩ := Function.ne_iff.1 h
  --> σ : Layer L;  h : ψ σ ≠ 0 σ
  exact sum_pos' (fun σ _ => div_nonneg (mul_self_nonneg _) (W_pos σ).le) ⟨σ, mem_univ _, div_pos (mul_self_pos.2 h) (W_pos σ)⟩

lemma Eig.nonneg (h : Eig L p μ) : 0 ≤ μ := by
  obtain ⟨ψ, h0, -, h⟩ := h
  --> ψ : Layer L → ℝ;  h0 : ψ ≠ 0;  h : linT ψ = μ • ψ
  refine nonneg_of_mul_nonneg_left ((V_psd ψ).trans_eq ?_) (normW_pos h0)
  --> ⊢ ∑ σ, (∑ τ, layerV tt σ τ * ψ τ) * ψ σ = μ * ∑ σ, ψ σ * ψ σ / layerW tt σ
  rw [mul_sum]
  --> ⊢ ∑ σ, (∑ τ, layerV tt σ τ * ψ τ) * ψ σ = ∑ i, μ * (ψ i * ψ i / layerW tt i)
  refine sum_congr rfl fun σ _ => ?_
  --> σ : Layer L;  x✝ : σ ∈ univ  ⊢ (∑ τ, layerV tt σ τ * ψ τ) * ψ σ = μ * (ψ σ * ψ σ / layerW tt σ)
  have e := congr_fun h σ
  --> e : linT ψ σ = (μ • ψ) σ
  rw [linT_apply, Pi.smul_apply, smul_eq_mul] at e
  --> e : layerW tt σ * ∑ τ, layerV tt σ τ * ψ τ = μ * ψ σ
  rw [← mul_div_assoc, eq_div_iff (W_pos σ).ne']
  --> ⊢ (∑ τ, layerV tt σ τ * ψ τ) * ψ σ * layerW tt σ = μ * (ψ σ * ψ σ)
  linear_combination ψ σ * e

lemma eigenbasis (p : ℝ) : ∃ (k : ℕ) (w : (Layer L → ℝ) → Fin k → ℝ) (Λ : Fin k → ℝ), (∀ i, Eig L p (Λ i)) ∧
    ∀ φ ψ, Sector p φ → Sector p ψ → ∀ n : ℕ,
      ∑ σ, φ σ * (linT ^ n : Module.End ℝ _) ψ σ / layerW tt σ = ∑ i, w φ i * w ψ i * Λ i ^ n := by
  obtain ⟨r, r0, r2⟩ : ∃ r : Layer L → ℝ, (∀ σ, r σ ≠ 0) ∧ ∀ σ, layerW tt σ = r σ * r σ :=
    ⟨fun σ => √(layerW tt σ), fun σ => (Real.sqrt_pos.2 (W_pos σ)).ne', fun σ => (Real.mul_self_sqrt (W_pos σ).le).symm⟩
  obtain ⟨e, he⟩ : ∃ e : EuclideanSpace ℝ (Layer L) ≃ₗ[ℝ] (Layer L → ℝ), ∀ u v, inner ℝ u v = ∑ σ, e u σ * e v σ / layerW tt σ := by
    refine ⟨⟨⟨⟨fun u σ => u σ * r σ, fun u v => ?_⟩, fun a u => ?_⟩, fun ψ => .toLp 2 fun σ => ψ σ / r σ, fun u => ?_,
      fun u => ?_⟩, fun u v => sum_congr rfl fun σ _ => ?_⟩
    --> u v : EuclideanSpace ℝ (Layer L)
    --> ⊢ (fun σ => (u + v).ofLp σ * r σ) = (fun σ => u.ofLp σ * r σ) + fun σ => v.ofLp σ * r σ
    any_goals ext; simp [add_mul, mul_assoc, r0]
    --> u v : EuclideanSpace ℝ (Layer L);  σ : Layer L;  x✝ : σ ∈ univ
    --> ⊢ inner ℝ (u.ofLp σ) (v.ofLp σ) = { toFun := fun u σ => u.ofLp σ * r σ, map_add' := ⋯, map_smul' := ⋯, invFun := fun ψ => WithLp.toLp 2 fun σ => ψ σ / r σ, left_inv := ⋯, right_inv := ⋯ } u σ * { toFun := fun u σ => u.ofLp σ * r σ, map_add' := ⋯, map_smul' := ⋯, invFun := fun ψ => WithLp.toLp 2 fun σ => ψ σ / r σ, left_inv := ⋯, right_inv := ⋯ } v σ / layerW tt σ
    have := r0 σ
    --> this : r σ ≠ 0
    simp [r2]; /-> ⊢ v.ofLp σ * u.ofLp σ = u.ofLp σ * r σ * (v.ofLp σ * r σ) / (r σ * r σ) -/ field_simp
  let S : Submodule ℝ (EuclideanSpace ℝ (Layer L)) :=
    { carrier := {u | Sector p (e u)}
      add_mem' := fun h h' => by simpa using sector_lin h h' 1 1
      zero_mem' := by simp [Sector]
      smul_mem' := fun a u h => by simpa using sector_lin h h a 0 }
  obtain ⟨T, hT⟩ : ∃ T : Module.End ℝ S, ∀ u, e (T u) = linT (e u) :=
    ⟨(e.symm.toLinearMap ∘ₗ linT ∘ₗ e.toLinearMap).restrict fun u hu => show Sector p (e _) by simpa using sector_T hu, by simp⟩
  have hS : T.IsSymmetric := fun u v => by
    --> u v : ↥S  ⊢ inner ℝ (T u) v = inner ℝ u (T v)
    simp only [Submodule.coe_inner, he, hT, linT_apply, mul_sum, sum_mul, sum_div]
    --> ⊢ ∑ x, ∑ i, layerW tt x * (layerV tt x i * e (↑u) i) * e (↑v) x / layerW tt x = ∑ x, ∑ i, e (↑u) x * (layerW tt x * (layerV tt x i * e (↑v) i)) / layerW tt x
    rw [sum_comm]
    --> ⊢ ∑ y, ∑ x, layerW tt x * (layerV tt x y * e (↑u) y) * e (↑v) x / layerW tt x = …
    refine sum_congr rfl fun σ _ => sum_congr rfl fun τ _ => ?_
    --> σ : Layer L;  x✝¹ : σ ∈ univ;  τ : Layer L;  x✝ : τ ∈ univ
    --> ⊢ layerW tt τ * (layerV tt τ σ * e (↑u) σ) * e (↑v) τ / layerW tt τ = e (↑u) σ * (layerW tt σ * (layerV tt σ τ * e (↑v) τ)) / layerW tt σ
    rw [div_eq_div_iff (W_pos _).ne' (W_pos _).ne', show layerV tt τ σ = layerV tt σ τ by simp only [layerV, mul_comm]]
    --> ⊢ layerW tt τ * (layerV tt σ τ * e (↑u) σ) * e (↑v) τ * layerW tt σ = … * layerW tt τ
    ring
  obtain ⟨b, Λ, hb⟩ := exists_eigenbasis hS (Fintype.card_fin _)
  --> b : OrthonormalBasis (Fin (Module.finrank ℝ ↥S)) ℝ ↥S;  Λ : Fin (Module.finrank ℝ ↥S) → ℝ
  --> hb : ∀ (i : Fin (Module.finrank ℝ ↥S)), T (b i) = Λ i • b i
  refine ⟨_, fun ψ i => inner ℝ (b i).1 (e.symm ψ), Λ, fun i => ⟨e (b i), by simpa using b.orthonormal.ne_zero i, (b i).2,
    by simp [← hT, hb]⟩, fun φ ψ h' h n => ?_⟩
  --> φ ψ : Layer L → ℝ;  h' : Sector p φ;  h : Sector p ψ;  n : ℕ
  --> ⊢ … = ∑ i, (fun ψ i => inner ℝ (↑(b i)) (e.symm ψ)) φ i * (fun ψ i => inner ℝ (↑(b i)) (e.symm ψ)) ψ i * Λ i ^ n
  obtain ⟨v, rfl⟩ : ∃ v : S, e v = ψ := ⟨⟨e.symm ψ, show Sector p (e _) by simpa⟩, by simp⟩
  --> ⊢ ∑ σ, φ σ * (linT ^ n) (e ↑v) σ / layerW tt σ = ∑ i, … * … (e ↑v) i * Λ i ^ n
  obtain ⟨v', rfl⟩ : ∃ v : S, e v = φ := ⟨⟨e.symm φ, show Sector p (e _) by simpa⟩, by simp⟩
  --> ⊢ ∑ σ, e (↑v') σ * (linT ^ n) (e ↑v) σ / layerW tt σ = ∑ i, … (e ↑v') i * … * Λ i ^ n
  obtain ⟨u, h1, h2⟩ : ∃ u : S, (linT ^ n : Module.End ℝ _) (e v) = e u ∧ ∀ i, inner ℝ (b i) u = Λ i ^ n * inner ℝ (b i) v := by
    induction n with
    --> ⊢ ∃ u, (linT ^ 0) (e ↑v) = e ↑u ∧ ∀ (i : Fin (Module.finrank ℝ ↥S)), inner ℝ (b i) u = Λ i ^ 0 * inner ℝ (b i) v
    | zero => exact ⟨v, rfl, by simp⟩
    | succ n ih =>
      --> ih : ∃ u, (linT ^ n) (e ↑v) = e ↑u ∧ ∀ (i : Fin (Module.finrank ℝ ↥S)), inner ℝ (b i) u = Λ i ^ n * inner ℝ (b i) v
      --> ⊢ ∃ u, (linT ^ (n + 1)) (e ↑v) = e ↑u ∧ ∀ (i : Fin (Module.finrank ℝ ↥S)), inner ℝ (b i) u = Λ i ^ (n + 1) * inner ℝ (b i) v
      obtain ⟨u, h1, h2⟩ := ih
      --> u : ↥S;  h1 : (linT ^ n) (e ↑v) = e ↑u
      --> h2 : ∀ (i : Fin (Module.finrank ℝ ↥S)), inner ℝ (b i) u = Λ i ^ n * inner ℝ (b i) v
      refine ⟨T u, by rw [pow_succ', hT, ← h1]; rfl, fun i => ?_⟩
      --> i : Fin (Module.finrank ℝ ↥S)  ⊢ inner ℝ (b i) (T u) = Λ i ^ (n + 1) * inner ℝ (b i) v
      rw [← hS, hb, real_inner_smul_left, h2, pow_succ', mul_assoc]
  --> u : ↥S;  h1 : (linT ^ n) (e ↑v) = e ↑u
  --> h2 : ∀ (i : Fin (Module.finrank ℝ ↥S)), inner ℝ (b i) u = Λ i ^ n * inner ℝ (b i) v
  rw [h1, ← he, ← Submodule.coe_inner, ← b.sum_inner_mul_inner]
  --> ⊢ ∑ i, inner ℝ v' (b i) * inner ℝ (b i) u = …
  simp only [e.symm_apply_apply, ← Submodule.coe_inner]
  --> ⊢ ∑ i, inner ℝ v' (b i) * inner ℝ (b i) u = ∑ x, inner ℝ (b x) v' * inner ℝ (b x) v * Λ x ^ n
  exact sum_congr rfl fun i _ => by rw [h2, real_inner_comm]; /-> i : Fin (Module.finrank ℝ ↥S);  x✝ : i ∈ univ  ⊢ inner ℝ (b i) v' * (Λ i ^ n * inner ℝ (b i) v) = inner ℝ (b i) v' * inner ℝ (b i) v * Λ i ^ n -/ ring

lemma moments (h : Sector p ψ) : ∃ (k : ℕ) (w Λ : Fin k → ℝ), (∀ i, Eig L p (Λ i)) ∧
    ∀ n : ℕ, ∑ σ, ψ σ * (linT ^ n : Module.End ℝ _) ψ σ / layerW tt σ = ∑ i, w i ^ 2 * Λ i ^ n := by
  obtain ⟨k, w, Λ, hΛ, e⟩ := eigenbasis (L := L) p
  --> k : ℕ;  w : (Layer L → ℝ) → Fin k → ℝ;  Λ : Fin k → ℝ;  hΛ : ∀ (i : Fin k), Eig L p (Λ i)
  --> e : ∀ (φ ψ : Layer L → ℝ), Sector p φ → Sector p ψ → ∀ (n : ℕ), ∑ σ, φ σ * (linT ^ n) ψ σ / layerW tt σ = ∑ i, w φ i * w ψ i * Λ i ^ n
  exact ⟨k, w ψ, Λ, hΛ, by simpa only [sq] using e ψ ψ h h⟩

/-- `m n` is comparable to `Λ ^ n`. -/
def Rate (m : ℕ → ℝ) (Λ : ℝ) : Prop := ∃ c > 0, ∃ C > 0, ∀ n, c * Λ ^ n ≤ m n ∧ m n ≤ C * Λ ^ n

lemma growth (h : Sector p f) (h0 : f ≠ 0) :
    ∃ Λ, Eig L p Λ ∧ Rate (fun n => ∑ σ, f σ * (linT ^ n : Module.End ℝ _) (layerW tt * f) σ) Λ := by
  obtain ⟨k, w, Λ, hΛ, hm⟩ := moments (ψ := layerW tt * f) (sector_mulW h id)
  --> k : ℕ;  w Λ : Fin k → ℝ;  hΛ : ∀ (i : Fin k), Eig L p (Λ i)
  --> hm : ∀ (n : ℕ), ∑ σ, (layerW tt * f) σ * (linT ^ n) (layerW tt * f) σ / layerW tt σ = ∑ i, w i ^ 2 * Λ i ^ n
  have h1 := (normW_pos (ψ := layerW tt * f) (by simpa [funext_iff, (W_pos _).ne'] using h0)).trans_eq (hm 0)
  --> h1 : 0 < ∑ i, w i ^ 2 * Λ i ^ 0
  simp only [pow_zero, mul_one] at h1
  --> h1 : 0 < ∑ x, w x ^ 2
  obtain ⟨j, -, hj⟩ := exists_ne_zero_of_sum_ne_zero h1.ne'
  --> j : Fin k;  hj : w j ^ 2 ≠ 0
  obtain ⟨i, hi, hmax⟩ := exists_max_image {i | w i ≠ 0} Λ ⟨j, by simpa using hj⟩
  --> i : Fin k;  hi : i ∈ {i | w i ≠ 0};  hmax : ∀ x' ∈ {i | w i ≠ 0}, Λ x' ≤ Λ i
  simp only [mem_filter_univ] at hi hmax
  --> hi : w i ≠ 0;  hmax : ∀ (x' : Fin k), w x' ≠ 0 → Λ x' ≤ Λ i
  simp only [Pi.mul_apply, mul_assoc, mul_div_cancel_left₀ _ (W_pos _).ne'] at hm
  --> hm : ∀ (n : ℕ), ∑ x, f x * (linT ^ n) (layerW tt * f) x = ∑ i, w i ^ 2 * Λ i ^ n
  refine ⟨_, hΛ i, w i ^ 2, by positivity, _, h1, fun n => ?_⟩
  --> n : ℕ
  --> ⊢ w i ^ 2 * Λ i ^ n ≤ … n ∧ (fun n => ∑ σ, f σ * (linT ^ n) (layerW tt * f) σ) n ≤ (∑ x, w x ^ 2) * Λ i ^ n
  simp only [hm, sum_mul]
  --> ⊢ w i ^ 2 * Λ i ^ n ≤ ∑ i, w i ^ 2 * Λ i ^ n ∧ ∑ i, w i ^ 2 * Λ i ^ n ≤ ∑ i_1, w i_1 ^ 2 * Λ i ^ n
  refine ⟨single_le_sum (fun j _ => mul_nonneg (sq_nonneg (w j)) (pow_nonneg (hΛ j).nonneg n)) (mem_univ i),
    sum_le_sum fun j _ => ?_⟩
  --> hj : w j✝ ^ 2 ≠ 0;  x✝ : j ∈ univ  ⊢ w j ^ 2 * Λ j ^ n ≤ w j ^ 2 * Λ i ^ n
  by_cases hj : w j = 0
  --> hj : w j = 0
  · simp [hj]
  --> hj : ¬w j = 0
  · gcongr; /-> ⊢ 0 ≤ Λ j -/ exacts [(hΛ j).nonneg, hmax j hj]

/-- A set of sites in the plane `s`. -/
def pl (s : ℤ) (A : Finset (Tor L)) : Finset (Cyl L) := A.image (s, ·)

lemma pl_sd (s : ℤ) (A B : Finset (Tor L)) : pl s (A ∆ B) = pl s A ∆ pl s B :=
  image_symmDiff _ _ (Prod.mk_right_injective s)

@[simp] lemma pl_single (s : ℤ) (a : Tor L) : pl s {a} = {(s, a)} := image_singleton ..

@[simp] lemma pl_empty (s : ℤ) : pl (L := L) s ∅ = ∅ := rfl

lemma mem_pl {s : ℤ} {A : Finset (Tor L)} {x : Cyl L} : x ∈ pl s A ↔ x.1 = s ∧ x.2 ∈ A := by
  rw [pl, mem_image]; /-> ⊢ (∃ a ∈ A, (s, a) = x) ↔ x.1 = s ∧ x.2 ∈ A -/ grind

variable {s : ℤ} {E : Bonds L} {i d : Fin 6} {x y : Cyl L} {S : Finset (Tor L)}

def row (s : ℤ) (d : Fin 6) (S : Finset (Tor L)) : Bonds L := S.image fun a => bond (s, a) d

lemma mem_row : bond x i ∈ row s d S ↔ i = d ∧ x ∈ pl s S ∨ i.rev = d ∧ x + dir i ∈ pl s S := by
  simp only [row, pl, mem_image, bond_eq, and_or_left, exists_or, and_left_comm (a := _ ∈ S), exists_and_left]

lemma NN.row (h : NN E) : NN (row s d S ∪ E) :=
  forall_mem_union.2 ⟨forall_mem_image.2 fun _ _ => ⟨_, _, rfl⟩, h⟩

lemma Z_row_insert {a : Tor L} (ha : a ∉ S) (hE : bond (s, a) d ∉ E) (A : Finset (Cyl L)) :
    Z Jc (row s d (insert a S) ∪ E) A = Z Jc (row s d S ∪ E) A + tt * Z Jc (row s d S ∪ E) (bd (bond (s, a) d) ∆ A) := by
  rw [row, image_insert, insert_union, ← row, Z_insert, Jc_w]
  --> ⊢ bond (s, a) d ∉ row s d S ∪ E
  simp [mem_row, mem_pl, ha, hE, (by decide : ∀ d : Fin 6, d.rev ≠ d)]

lemma cyl_lev {e : Sym2 (Cyl L)} (he : e ∈ cyl L s) (hx : x ∈ e) : s ≤ x.1 := by
  rw [← (full_cyl s).eq] at he; /-> he : e ∈ above s (cyl L s) -/ exact (mem_res.1 he).2 x hx

lemma Z_vert (A : Finset (Tor L)) {B : Finset (Cyl L)} (hB : ∀ b ∈ B, s ≤ b.1) :
    Z Jc (row (s - 1) 0 S ∪ cyl L s) (pl (s - 1) A ∆ B) = (∏ a ∈ A, if a ∈ S then tt else 0) * Z Jc (cyl L s) (pl s A ∆ B) := by
  induction S using Finset.induction generalizing A B with
  | empty =>
    --> ⊢ Z Jc (row (s - 1) 0 ∅ ∪ cyl L s) (pl (s - 1) A ∆ B) = (∏ a ∈ A, if a ∈ ∅ then tt else 0) * Z Jc (cyl L s) (pl s A ∆ B)
    rw [row, image_empty, empty_union]
    --> ⊢ Z Jc (cyl L s) (pl (s - 1) A ∆ B) = (∏ a ∈ A, if a ∈ ∅ then tt else 0) * Z Jc (cyl L s) (pl s A ∆ B)
    rcases A.eq_empty_or_nonempty with rfl | ⟨a, ha⟩
    --> ⊢ Z Jc (cyl L s) (pl (s - 1) ∅ ∆ B) = (∏ a ∈ ∅, if a ∈ ∅ then tt else 0) * Z Jc (cyl L s) (pl s ∅ ∆ B)
    · simp
    --> a : Tor L;  ha : a ∈ A
    rw [prod_eq_zero ha (by simp), zero_mul]
    --> ⊢ Z Jc (cyl L s) (pl (s - 1) A ∆ B) = 0
    exact Z_isolated Jc (x := (s - 1, a)) (fun e he h => by simpa using cyl_lev he h)
      (mem_symmDiff.2 (.inl ⟨mem_pl.2 ⟨rfl, ha⟩, fun h => by simpa using hB _ h⟩))
  | insert a S ha ih =>
    --> a : Tor L;  ha : a ∉ S
    --> ih : ∀ (A : Finset (Tor L)) {B : Finset (Cyl L)}, (∀ b ∈ B, s ≤ b.1) → Z Jc (row (s - 1) 0 S ∪ cyl L s) (pl (s - 1) A ∆ B) = (∏ a ∈ A, if a ∈ S then tt else 0) * Z Jc (cyl L s) (pl s A ∆ B)
    --> ⊢ Z Jc (row (s - 1) 0 (insert a S) ∪ cyl L s) (pl (s - 1) A ∆ B) = (∏ a_1 ∈ A, if a_1 ∈ insert a S then tt else 0) * Z Jc (cyl L s) (pl s A ∆ B)
    have : bd (bond (s - 1, a) 0) ∆ (pl (s - 1) A ∆ B) = pl (s - 1) ({a} ∆ A) ∆ ({(s, a)} ∆ B) := by
      rw [pl_sd, symmDiff_symmDiff_symmDiff_comm]; /-> ⊢ bd (bond (s - 1, a) 0) ∆ (pl (s - 1) A ∆ B) = pl (s - 1) {a} ∆ {(s, a)} ∆ (pl (s - 1) A ∆ B) -/ simp [bond, dir_vals]
    rw [Z_row_insert ha (by simp [bond_mem_cyl]), this, ih _ hB, ih _ (forall_sd (by simp) hB), pl_sd, pl_single,
      symmDiff_symmDiff_symmDiff_comm, sd_self, empty_sd, ← mul_assoc, ← add_mul]
    --> ⊢ ((∏ a ∈ A, if a ∈ S then tt else 0) + tt * ∏ a ∈ {a} ∆ A, if a ∈ S then tt else 0) * Z Jc (cyl L s) (pl s A ∆ B) = …
    congr 1
    --> ⊢ … = ∏ a_1 ∈ A, if a_1 ∈ insert a S then tt else 0
    have e {A : Finset (Tor L)} (h : a ∉ A) : (∏ b ∈ A, if b ∈ insert a S then tt else 0) = ∏ b ∈ A, if b ∈ S then tt else 0 :=
      prod_congr rfl fun b hb => by simp [ne_of_mem_of_not_mem hb h]
    by_cases h : a ∈ A
    --> h : a ∈ A
    · rw [symmDiff_of_le (singleton_subset_iff.2 h), ← erase_eq, ← mul_prod_erase A _ h, ← mul_prod_erase A _ h,
        e (notMem_erase a A)]
      --> ⊢ (((if a ∈ S then tt else 0) * ∏ x ∈ A.erase a, if x ∈ S then tt else 0) + tt * ∏ a ∈ A.erase a, if a ∈ S then tt else 0) = (if a ∈ insert a S then tt else 0) * ∏ b ∈ A.erase a, if b ∈ S then tt else 0
      simp [ha]
    --> h : a ∉ A
    · rw [e h, prod_eq_zero (s := {a} ∆ A) (i := a) (by simp [mem_symmDiff, h]) (if_neg ha), mul_zero, add_zero]

/-- With `f` on the top plane, the bonds `E` induce the function `ψ` on the plane `s`. -/
def Rep (f : Layer L → ℝ) (s : ℤ) (E : Bonds L) (ψ : Layer L → ℝ) : Prop :=
  ∀ A, ∑ B, fc f B * Z Jc E (pl s A ∆ pl 0 B) = fc ψ A

lemma Rep.row (h : Rep f s E ψ) {e : Tor L} (hd : dir d = ((0 : ℤ), e)) (hE : ∀ a, bond (s, a) d ∉ E)
    (S : Finset (Tor L)) : Rep f s (row s d S ∪ E) fun σ => (∏ x ∈ S, (1 + tt * (sgn (σ x) * sgn (σ (x + e))))) * ψ σ := by
  induction S using Finset.induction with
  --> ⊢ Rep f s (A.row s d ∅ ∪ E) fun σ => (∏ x ∈ ∅, (1 + tt * (sgn (σ x) * sgn (σ (x + e))))) * ψ σ
  | empty => simpa [A.row]
  | insert a S ha ih =>
    --> a : Tor L;  ha : a ∉ S
    --> ih : Rep f s (A.row s d S ∪ E) fun σ => (∏ x ∈ S, (1 + tt * (sgn (σ x) * sgn (σ (x + e))))) * ψ σ
    --> ⊢ Rep f s (A.row s d (insert a S) ∪ E) fun σ => (∏ x ∈ insert a S, …) * ψ σ
    intro A
    --> A : Finset (Tor L)
    --> ⊢ ∑ B, fc f B * Z Jc (Ising.A.row s d (insert a S) ∪ E) (pl s A ∆ pl 0 B) = fc (fun σ => …) A
    have this B : bd (bond (s, a) d) ∆ (pl s A ∆ B) = pl s ({a} ∆ {a + e} ∆ A) ∆ B := by simp [bond, hd, pl_sd, symmDiff_assoc]
    simp only [Z_row_insert ha (hE a), this, mul_add, sum_add_distrib, mul_left_comm _ tt, ← mul_sum, ih _]
    --> ⊢ fc (fun σ => (∏ x ∈ S, …) * ψ σ) A + tt * fc (fun σ => (∏ x ∈ S, (1 + tt * (sgn (σ x) * sgn (σ (x + e))))) * ψ σ) ({a} ∆ {a + e} ∆ A) = fc (fun σ => (∏ x ∈ insert a S, (1 + tt * (sgn (σ x) * sgn (σ (x + e))))) * ψ σ) A
    simp only [fc, prod_insert ha, chi_sd, chi_single, sum_div, mul_sum, ← sum_add_distrib]
    --> ⊢ ∑ x, (chi A x * ((∏ x_1 ∈ S, (1 + tt * (sgn (x x_1) * sgn (x (x_1 + e))))) * ψ x) / 2 ^ Fintype.card (Tor L) + tt * (sgn (x a) * sgn (x (a + e)) * chi A x * ((∏ x_1 ∈ S, (1 + tt * (sgn (x x_1) * sgn (x (x_1 + e))))) * ψ x) / 2 ^ Fintype.card (Tor L))) = ∑ i, chi A i * (((1 + tt * (sgn (i a) * sgn (i (a + e)))) * ∏ x ∈ S, (1 + tt * (sgn (i x) * sgn (i (x + e))))) * ψ i) / 2 ^ Fintype.card (Tor L)
    exact sum_congr rfl fun σ _ => by ring

lemma Rep.plane (h : Rep f s E ψ) (hE : ∀ a d, dz d = 0 → bond (s, a) d ∉ E) :
    Rep f s (A.row s 1 univ ∪ (A.row s 2 univ ∪ E)) (layerW tt * ψ) := by
  convert (h.row dir_vals.2.2.1 (fun a => hE a _ rfl) univ).row dir_vals.2.1
    (fun a => by simp +decide [mem_row, hE a 1 rfl]) univ using 2
  --> x✝ : Layer L
  --> ⊢ (layerW tt * ψ) x✝ = (∏ x, (1 + tt * (sgn (x✝ x) * sgn (x✝ (x + ex))))) * ((∏ x, (1 + tt * (sgn (x✝ x) * sgn (x✝ (x + ey))))) * ψ x✝)
  simp only [Pi.mul_apply, layerW, prod_mul_distrib, mul_assoc]

theorem Z_transfer (f : Layer L → ℝ) (n : ℕ) :
    Rep f (-n) (cyl L (-n)) ((linT ^ n : Module.End ℝ _) (layerW tt * f)) := by
  induction n with
  | zero =>
    --> ⊢ Rep f (-↑0) (cyl L (-↑0)) ((linT ^ 0) (layerW tt * f))
    have : Rep f 0 ∅ f := fun A => by simp only [← pl_sd]; /-> A : Finset (Tor L)  ⊢ ∑ x, fc f x * Z Jc ∅ (pl 0 (A ∆ x)) = fc f A -/ simp [Z_empty, pl]
    rw [(NN_cyl _).ext (E' := row 0 1 univ ∪ (row 0 2 univ ∪ ∅)) (.row (.row (by simp [NN]))) fun x d => ?_]
    --> ⊢ Rep f (-↑0) (row 0 1 univ ∪ (row 0 2 univ ∪ ∅)) ((linT ^ 0) (layerW tt * f))
    · exact this.plane (by simp)
    --> x : Cyl L;  d : Fin 6  ⊢ bond x d ∈ cyl L (-↑0) ↔ bond x d ∈ row 0 1 univ ∪ (row 0 2 univ ∪ ∅)
    · fin_cases d <;> simp +decide [mem_row, bond_mem_cyl, mem_pl] <;> omega
  | succ n ih =>
    --> ih : Rep f (-↑n) (cyl L (-↑n)) ((linT ^ n) (layerW tt * f))
    --> ⊢ Rep f (-↑(n + 1)) (cyl L (-↑(n + 1))) ((linT ^ (n + 1)) (layerW tt * f))
    rw [show -((n + 1 : ℕ) : ℤ) = -n - 1 by omega, pow_succ', (NN_cyl _).ext (E' := row (-n - 1) 1 univ ∪
      (row (-n - 1) 2 univ ∪ (row (-n - 1) 0 univ ∪ cyl L (-n)))) (NN_cyl _).row.row.row fun x d => ?_]
    --> ⊢ Rep f (-↑n - 1) (row (-↑n - 1) 1 univ ∪ (row (-↑n - 1) 2 univ ∪ (row (-↑n - 1) 0 univ ∪ cyl L (-↑n)))) ((linT * linT ^ n) (layerW tt * f))
    · refine Rep.plane (fun A => ?_) fun a d => ?_
      --> A : Finset (Tor L)
      --> ⊢ ∑ B, fc f B * Z Jc … (pl (-↑n - 1) A ∆ pl 0 B) = fc (fun i => ∑ τ, layerV tt i τ * (linT ^ n) (layerW tt * f) τ) A
      · rw [fc_V, ← ih, mul_sum]
        --> ⊢ … = ∑ i, tt ^ #A * (fc f i * Z Jc (cyl L (-↑n)) (pl (-↑n) A ∆ pl 0 i))
        refine sum_congr rfl fun B _ => ?_
        --> B : Finset (Tor L);  x✝ : B ∈ univ
        --> ⊢ … = tt ^ #A * (fc f B * Z Jc (cyl L (-↑n)) (pl (-↑n) A ∆ pl 0 B))
        rw [Z_vert A fun b hb => by simp [(mem_pl.1 hb).1], mul_left_comm]
        --> ⊢ (∏ a ∈ A, if a ∈ univ then tt else 0) * … = tt ^ #A * (fc f B * Z Jc (cyl L (-↑n)) (pl (-↑n) A ∆ pl 0 B))
        simp
      --> a : Tor L;  d : Fin 6  ⊢ dz d = 0 → bond (-↑n - 1, a) d ∉ row (-↑n - 1) 0 univ ∪ cyl L (-↑n)
      · fin_cases d <;> simp +decide [mem_row, bond_mem_cyl]
    --> x : Cyl L;  d : Fin 6
    --> ⊢ bond x d ∈ cyl L (-↑n - 1) ↔ bond x d ∈ row (-↑n - 1) 1 univ ∪ (row (-↑n - 1) 2 univ ∪ (row (-↑n - 1) 0 univ ∪ cyl L (-↑n)))
    · fin_cases d <;> simp +decide [mem_row, bond_mem_cyl, mem_pl] <;> omega

/-- The correlation of `x` with the whole top plane. -/
def mag (x : Cyl L) (E : Bonds L) : ℝ := ∑ a : Tor L, G Jc E ({x} ∆ {(0, a)})

lemma Rate.div {m m' : ℕ → ℝ} {Λ Λ' : ℝ} (h : Rate m Λ) (h' : Rate m' Λ') (h0 : 0 ≤ Λ) (h1 : 0 < Λ') :
    Rate (fun n => m n / m' n) (Λ / Λ') := by
  obtain ⟨c, c0, C, C0, h⟩ := h
  --> c : ℝ;  c0 : c > 0;  C : ℝ;  C0 : C > 0;  h : ∀ (n : ℕ), c * Λ ^ n ≤ m n ∧ m n ≤ C * Λ ^ n
  obtain ⟨d, d0, D, D0, h'⟩ := h'
  --> d : ℝ;  d0 : d > 0;  D : ℝ;  D0 : D > 0;  h' : ∀ (n : ℕ), d * Λ' ^ n ≤ m' n ∧ m' n ≤ D * Λ' ^ n
  refine ⟨c / D, by positivity, C / d, by positivity, fun n => ?_⟩
  --> n : ℕ
  --> ⊢ c / D * (Λ / Λ') ^ n ≤ (fun n => m n / m' n) n ∧ (fun n => m n / m' n) n ≤ C / d * (Λ / Λ') ^ n
  simp only [div_pow, div_mul_div_comm]
  --> ⊢ c * Λ ^ n / (D * Λ' ^ n) ≤ m n / m' n ∧ m n / m' n ≤ C * Λ ^ n / (d * Λ' ^ n)
  exact ⟨div_le_div₀ (le_trans (by positivity) (h n).1) (h n).1 (lt_of_lt_of_le (by positivity) (h' n).1) (h' n).2,
    div_le_div₀ (by positivity) (h n).2 (by positivity) (h' n).1⟩

lemma Rate.scale {m m' : ℕ → ℝ} {Λ : ℝ} (h : Rate m Λ) (h0 : 0 ≤ Λ) (k : ℝ) (k0 : 0 < k) (e : ∀ n, m n / k = m' n) :
    Rate m' Λ := by
  simpa [e] using h.div (m' := fun _ => k) ⟨k, k0, k, k0, by simp⟩ h0 one_pos

theorem exists_rates : ∃ Λ0 Λ1, 0 < Λ0 ∧ Eig L 1 Λ0 ∧ Eig L (-1) Λ1 ∧ Rate (fun n => Z Jc (cyl L (-n)) ∅) Λ0 ∧
    Rate (fun n => mag (-n, 0) (cyl L (-n))) (Λ1 / Λ0) := by
  have L0 := NeZero.pos L.area
  --> L0 : 0 < L.area
  let M (σ : Layer L) : ℝ := ∑ a, chi {a} σ
  have hM : Sector (-1) M := by
    simp only [M, chi_single]
    --> ⊢ Sector (-1) fun σ => ∑ x, sgn (σ x)
    exact ⟨fun a σ => Fintype.sum_equiv (.addRight a) _ _ fun _ => rfl, by simp [sgn_not]⟩
  obtain ⟨Λ0, e0, r0⟩ := growth (L := L) (p := 1) (f := chi ∅) (by simp [Sector, chi]) (by simp [funext_iff, chi])
  --> Λ0 : ℝ;  e0 : Eig L 1 Λ0;  r0 : Rate (fun n => ∑ σ, chi ∅ σ * (linT ^ n) (layerW tt * chi ∅) σ) Λ0
  obtain ⟨Λ1, e1, r1⟩ := growth hM fun h => by simpa [M, chi, sgn, L0.ne'] using congr_fun h fun _ => false
  --> Λ1 : ℝ;  e1 : Eig L (-1) Λ1;  r1 : Rate (fun n => ∑ σ, M σ * (linT ^ n) (layerW tt * M) σ) Λ1
  replace r0 : Rate (fun n => Z Jc (cyl L (-n)) ∅) Λ0 := r0.scale e0.nonneg (2 ^ Fintype.card (Tor L)) (by positivity)
    fun n => (Z_transfer (chi ∅) n ∅).symm.trans (by simp [fc_chi])
  have p0 : 0 < Λ0 := e0.nonneg.lt_of_ne fun h => by
    --> h : 0 = Λ0  ⊢ False
    obtain ⟨c, -, C, -, r⟩ := r0
    --> c C : ℝ
    --> r : ∀ (n : ℕ), c * Λ0 ^ n ≤ (fun n => Z Jc (cyl L (-↑n)) ∅) n ∧ (fun n => Z Jc (cyl L (-↑n)) ∅) n ≤ C * Λ0 ^ n
    simpa [← h] using (Z_pos ..).trans_le (r 1).2
  refine ⟨Λ0, Λ1, p0, e0, e1, r0, ?_⟩
  --> ⊢ Rate (fun n => mag (-↑n, 0) (cyl L (-↑n))) (Λ1 / Λ0)
  simp only [mag, G, ← sum_div]
  --> ⊢ Rate (fun n => (∑ i, Z Jc (cyl L (-↑n)) ({(-↑n, 0)} ∆ {(0, i)})) / Z Jc (cyl L (-↑n)) ∅) (Λ1 / Λ0)
  refine (r1.scale e1.nonneg (2 ^ Fintype.card (Tor L) * Fintype.card (Tor L)) (by positivity) fun n => ?_).div r0 e1.nonneg p0
  --> n : ℕ
  --> ⊢ (∑ σ, M σ * (linT ^ n) (layerW tt * M) σ) / (2 ^ Fintype.card (Tor L) * ↑(Fintype.card (Tor L))) = ∑ i, …
  have h1 (ψ : Layer L → ℝ) : (∑ σ, M σ * ψ σ) / 2 ^ Fintype.card (Tor L) = ∑ a, fc ψ {a} := by
    simp only [M, fc, sum_mul, ← sum_div]; /-> ⊢ (∑ x, ∑ i, chi {i} x * ψ x) / 2 ^ Fintype.card (Tor L) = (∑ i, ∑ σ, chi {i} σ * ψ σ) / 2 ^ Fintype.card (Tor L) -/ rw [sum_comm]
  have h2 (B) : fc M B = ∑ a, if {a} = B then 1 else 0 := by
    simp only [← fc_chi, ← h1]; /-> ⊢ fc M B = (∑ σ, M σ * chi B σ) / 2 ^ Fintype.card (Tor L) -/ simp only [fc, mul_comm]
  have h3 (a) := fc_shift (sector_pow (ψ := layerW tt * M) (sector_mulW hM id) n) a {0}
  --> h3 : ∀ (a : Tor L), fc ((linT ^ n) (layerW tt * M)) (image (fun x => x + a) {0}) = fc ((linT ^ n) (layerW tt * M)) {0}
  simp only [image_singleton, zero_add] at h3
  --> h3 : ∀ (a : Tor L), fc ((linT ^ n) (layerW tt * M)) {a} = fc ((linT ^ n) (layerW tt * M)) {0}
  rw [← div_div, h1, sum_congr rfl fun a _ => h3 a, ← Z_transfer, sum_const, nsmul_eq_mul, card_univ,
    mul_div_cancel_left₀ _ (by positivity)]
  --> ⊢ ∑ B, fc M B * Z Jc (cyl L (-↑n)) (pl (-↑n) {0} ∆ pl 0 B) = ∑ i, Z Jc (cyl L (-↑n)) ({(-↑n, 0)} ∆ {(0, i)})
  simp only [h2, sum_mul]
  --> ⊢ ∑ x, ∑ i, (if {i} = x then 1 else 0) * Z Jc (cyl L (-↑n)) (pl (-↑n) {0} ∆ pl 0 x) = …
  rw [sum_comm]
  --> ⊢ ∑ y, ∑ x, (if {y} = x then 1 else 0) * … = …
  simp

end
end Ising.A
end

section -- A.Compare
/-! The plane-to-plane correlations of two cylinders of circumference at least `L` decay at nearly the same rate. -/

namespace Ising.A
open Finset
open scoped symmDiff
noncomputable section

def pot1 (j : ℤ) : ℝ := 26.75 * 0.3183 ^ j.toNat - 12.32 * nu j

lemma pot1_sup (j : ℤ) : 0 ≤ pot1 j ∧ 0.1489 * pot1 j ≤ pot1 (j - 1) ∧ 0.1489 * pot1 j ≤ pot1 (j + 1) ∧
    2.242 * nu j + 0.1489 * (4 * nu j + nu (j - 1) + nu (j + 1)) ≤
      (1 + 5 * 0.1489 ^ 2) * pot1 j - 0.1489 * (4 * pot1 j + pot1 (j - 1) + pot1 (j + 1)) := by
  simp only [pot1, nu]
  rcases lt_trichotomy j 0 with h | rfl | h
  --> h : j < 0  ⊢ (long)
  · rw [show j.toNat = 0 by omega, show (j - 1).toNat = 0 by omega, show (j + 1).toNat = 0 by omega]; norm_num
  · rw [show (0 - 1 : ℤ).toNat = 0 from rfl]; norm_num
  --> h : 0 < j  ⊢ (long)
  · rw [show j.toNat = (j - 1).toNat + 1 by omega, show (j + 1).toNat = (j - 1).toNat + 2 by omega]
    generalize (j - 1).toNat = n
    --> n : ℕ  ⊢ (long)
    have h1 : (0 : ℝ) ≤ 0.190096 ^ n := by positivity
    have h2 : (0.190096 : ℝ) ^ n ≤ 0.3183 ^ n := by gcongr; /-> ⊢ 0.190096 ≤ 0.3183 -/ norm_num
    simp only [pow_add]
    refine ⟨?_, ?_, ?_, ?_⟩ <;> linarith

def pot (L : ℕ) (p : Pt ℤ × Fin 4) (v : Pt ℤ) : ℝ := pot1 (L - ck p.2 (v - p.1))

lemma pot_sup (L : ℕ) (p : Pt ℤ × Fin 4) (v : Pt ℤ) : (∀ d, 0 ≤ nbw 0.1489 (pot L p) v d) ∧
    2.242 * nu (L - ck p.2 (v - p.1)) + 0.1489 * ∑ d, nu (L - ck p.2 (v + dir d - p.1)) ≤ lap 0.1489 (pot L p) v := by
  obtain ⟨b, k⟩ := p
  --> b : Pt ℤ;  k : Fin 4
  --> ⊢ (∀ (d : Fin 6), 0 ≤ nbw 0.1489 (pot L (b, k)) v d) ∧ 2.242 * nu (↑L - ck (b, k).2 (v - (b, k).1)) + 0.1489 * ∑ d, nu (↑L - ck (b, k).2 (v + dir d - (b, k).1)) ≤ lap 0.1489 (pot L (b, k)) v
  simp only [nbw, lap, pot, ck_step, ← sub_sub]
  --> ⊢ (∀ (d : Fin 6), 0 ≤ pot1 (↑L - ck k (v - b) - ck k (dir d)) - 0.1489 * pot1 (↑L - ck k (v - b))) ∧ 2.242 * nu (↑L - ck k (v - b)) + 0.1489 * ∑ x, nu (↑L - ck k (v - b) - ck k (dir x)) ≤ (1 + 5 * 0.1489 ^ 2) * pot1 (↑L - ck k (v - b)) - 0.1489 * ∑ d, pot1 (↑L - ck k (v - b) - ck k (dir d))
  generalize L - ck k (v - b) = j
  --> j : ℤ
  --> ⊢ (∀ (d : Fin 6), 0 ≤ pot1 (j - ck k (dir d)) - 0.1489 * pot1 j) ∧ 2.242 * nu j + 0.1489 * ∑ x, nu (j - ck k (dir x)) ≤ (1 + 5 * 0.1489 ^ 2) * pot1 j - 0.1489 * ∑ d, pot1 (j - ck k (dir d))
  obtain ⟨h0, h1, h2, h3⟩ := pot1_sup j
  --> h0 : 0 ≤ pot1 j;  h1 : 0.1489 * pot1 j ≤ pot1 (j - 1);  h2 : 0.1489 * pot1 j ≤ pot1 (j + 1)
  --> h3 : 2.242 * nu j + 0.1489 * (4 * nu j + nu (j - 1) + nu (j + 1)) ≤ (1 + 5 * 0.1489 ^ 2) * pot1 j - 0.1489 * (4 * pot1 j + pot1 (j - 1) + pot1 (j + 1))
  have (f : ℤ → ℝ) : ∑ d, f (j - ck k (dir d)) = 4 * f j + f (j - 1) + f (j + 1) := by
    fin_cases k <;> simp [ck_dir, Fin.sum_univ_six] <;> ring
  refine ⟨fun d => ?_, by rwa [this, this]⟩
  --> d : Fin 6  ⊢ 0 ≤ pot1 (j - ck k (dir d)) - 0.1489 * pot1 j
  rw [ck_dir]
  --> ⊢ 0 ≤ pot1 (j - if ↑d = ↑k + 1 then 1 else if ↑d + ↑k = 4 then -1 else 0) - 0.1489 * pot1 j
  split_ifs <;> simp only [sub_zero, sub_neg_eq_add, sub_nonneg] <;> linarith only [h0, h1, h2]

/-- `K B` pays for all future meetings with translates of the visited sites `B`. -/
lemma exists_pot (L : ℕ) {H : ℤ → ℝ} (H0 : ∀ z, 0 ≤ H z) (H1 : Monotone H) (H2 : ∀ z, 0.190096 * H (z + 1) ≤ H z) :
    ∃ K : Finset (Pt ℤ) → Pt ℤ → Fin 6 → ℝ, (∀ B x d, 0 ≤ K B x d) ∧ (∀ x d, K ∅ x d = 0) ∧ ∀ B x i y, y = x + dir i →
      ∑ d, (tau i.rev d * K (insert y B) y d + slack L (insert y B) y d * H (y + dir d).1) ≤ K B x i + 153.7 * 0.3183 ^ L * H y.1 := by
  have H3 (z b : ℤ) : nu (z - b) * H z ≤ H b := by
    rcases le_total z b with h | h
    --> h : z ≤ b
    · simpa [nu, Int.toNat_eq_zero.2 (sub_nonpos.2 h)] using H1 h
    --> h : b ≤ z
    induction z, h using Int.leInduction with
    --> ⊢ nu (b - b) * H b ≤ H b
    | base => simp [nu]
    | succ z h ih =>
      --> ih : nu (z - b) * H z ≤ H b  ⊢ nu (z + 1 - b) * H (z + 1) ≤ H b
      rw [nu, show (z + 1 - b).toNat = (z - b).toNat + 1 by omega, pow_succ, mul_assoc]
      --> ⊢ 0.190096 ^ (z - b).toNat * (0.190096 * H (z + 1)) ≤ H b
      exact (mul_le_mul_of_nonneg_left (H2 z) (nu_pos _).le).trans ih
  have H4 (p v) : near L p v * H v.1 ≤ nu (L - ck p.2 (v - p.1)) * H p.1.1 :=
    (mul_assoc ..).trans_le (mul_le_mul_of_nonneg_left (H3 ..) (nu_pos _).le)
  refine ⟨fun B x d => ∑ p ∈ B ×ˢ univ, H p.1.1 * nbw 0.1489 (pot L p) x d,
    fun B x d => sum_nonneg fun p _ => mul_nonneg (H0 _) ((pot_sup L p x).1 d), by simp, fun B x i y hy => ?_⟩
  --> B : Finset (Pt ℤ);  x : Pt ℤ;  i : Fin 6;  y : Pt ℤ;  hy : y = x + dir i
  --> ⊢ ∑ d, (tau i.rev d * (fun B x d => ∑ p ∈ B ×ˢ univ, H p.1.1 * nbw 0.1489 (pot L p) x d) (insert y B) y d + …) ≤ (fun B x d => ∑ p ∈ B ×ˢ univ, H p.1.1 * nbw 0.1489 (pot L p) x d) B x i + 153.7 * 0.3183 ^ L * H y.1
  have H5 : 0.1489 * 1.467 * ∑ d, H (y + dir d).1 ≤ 2.242 * H y.1 := by
    simp only [add_dir_fst, Fin.sum_univ_six, dz_vals, add_zero]
    --> ⊢ 0.1489 * 1.467 * (H (y.1 + 1) + H y.1 + H y.1 + H y.1 + H y.1 + H (y.1 + -1)) ≤ 2.242 * H y.1
    linarith [H2 y.1, H1 (by omega : y.1 + -1 ≤ y.1), H0 y.1]
  let f (p : Pt ℤ × Fin 4) := H p.1.1 * (∑ d, tau i.rev d * nbw 0.1489 (pot L p) y d + lap 0.1489 (pot L p) y)
  have f1 (p) : f p = H p.1.1 * nbw 0.1489 (pot L p) x i := by simp only [f, hy, tau, sum_nbw_nb, sub_add_cancel]
  have m0 : (0 : ℝ) ≤ 0.3183 ^ L := by positivity
  have m1 := mul_nonneg m0 (H0 y.1)
  --> m1 : 0 ≤ 0.3183 ^ L * H y.1
  have f2 (k) : f (y, k) ≤ H y.1 * (26.16 * 0.3183 ^ L) := by
    refine mul_le_mul_of_nonneg_left ?_ (H0 _)
    --> ⊢ ∑ d, tau i.rev d * nbw 0.1489 (pot L (y, k)) y d + lap 0.1489 (pot L (y, k)) y ≤ 26.16 * 0.3183 ^ L
    have h1 := (sum_le_sum fun d _ => mul_le_mul_of_nonneg_right (b := tau i.rev d) (by unfold tau; /-> d : Fin 6;  x✝ : d ∈ univ  ⊢ (if d = i.rev then 0 else 0.1489) ≤ 0.1489 -/ split_ifs <;> norm_num)
      ((pot_sup L (y, k) y).1 d)).trans_eq (sum_nbw ..)
    --> h1 : ∑ i_1, tau i.rev i_1 * nbw 0.1489 (pot L (y, k)) y i_1 ≤ (1 - 0.1489 ^ 2) * pot L (y, k) y - lap 0.1489 (pot L (y, k)) y
    rw [pot, show ck k (y - y) = 0 by fin_cases k <;> simp [ck], sub_zero, pot1, Int.toNat_natCast] at h1
    --> h1 : … ≤ (1 - 0.1489 ^ 2) * (26.75 * 0.3183 ^ L - 12.32 * nu ↑L) - lap 0.1489 (pot L (y, k)) y
    linarith [nu_pos L]
  have f3 : ∑ p ∈ insert y B ×ˢ univ, f p ≤ ∑ p ∈ B ×ˢ univ, f p + H y.1 * (104.64 * 0.3183 ^ L) := by
    by_cases h : y ∈ B
    --> h : y ∈ B
    · rw [insert_eq_of_mem h]; /-> ⊢ ∑ p ∈ B ×ˢ univ, f p ≤ ∑ p ∈ B ×ˢ univ, f p + H y.1 * (104.64 * 0.3183 ^ L) -/ linarith
    --> h : y ∉ B
    · rw [sum_product, sum_insert h, ← sum_product, Fin.sum_univ_four]; /-> ⊢ f (y, 0) + f (y, 1) + f (y, 2) + f (y, 3) + ∑ x ∈ B ×ˢ univ, f x ≤ … -/ linarith [f2 0, f2 1, f2 2, f2 3]
  have f4 (p) (_ : p ∈ insert y B ×ˢ univ) : ∑ d, (tau i.rev d * (H p.1.1 * nbw 0.1489 (pot L p) y d) +
      0.1489 * H (y + dir d).1 * (1.467 * near L p y + near L p (y + dir d))) ≤ f p := by
    have h1 := mul_le_mul_of_nonneg_left (pot_sup L p y).2 (H0 p.1.1)
    --> h1 : H p.1.1 * (2.242 * nu (↑L - ck p.2 (y - p.1)) + 0.1489 * ∑ d, nu (↑L - ck p.2 (y + dir d - p.1))) ≤ H p.1.1 * lap 0.1489 (pot L p) y
    have h2 := mul_le_mul_of_nonneg_left (a := near L p y) H5 (mul_pos (nu_pos _) (nu_pos _)).le
    --> h2 : near L p y * (0.1489 * 1.467 * ∑ d, H (y + dir d).1) ≤ near L p y * (2.242 * H y.1)
    have h3 := sum_le_sum (s := univ) fun d _ => H4 p (y + dir d)
    --> h3 : ∑ i, near L p (y + dir i) * H (y + dir i).1 ≤ ∑ i, nu (↑L - ck p.2 (y + dir i - p.1)) * H p.1.1
    simp only [f, Fin.sum_univ_six] at h1 h2 h3 ⊢
    --> h1 : H p.1.1 * (2.242 * nu (↑L - ck p.2 (y - p.1)) + 0.1489 * (nu (↑L - ck p.2 (y + dir 0 - p.1)) + nu (↑L - ck p.2 (y + dir 1 - p.1)) + nu (↑L - ck p.2 (y + dir 2 - p.1)) + nu (↑L - ck p.2 (y + dir 3 - p.1)) + nu (↑L - ck p.2 (y + dir 4 - p.1)) + nu (↑L - ck p.2 (y + dir 5 - p.1)))) ≤ H p.1.1 * lap 0.1489 (pot L p) y
    --> h2 : near L p y * (0.1489 * 1.467 * (H (y + dir 0).1 + H (y + dir 1).1 + H (y + dir 2).1 + H (y + dir 3).1 + H (y + dir 4).1 + H (y + dir 5).1)) ≤ near L p y * (2.242 * H y.1)
    --> ⊢ (long)
    linear_combination h1 + h2 + 0.1489 * h3 + 2.242 * H4 p y
  have := (sum_le_sum f4).trans f3
  --> this : ∑ i_1 ∈ insert y B ×ˢ univ, ∑ d, (tau i.rev d * (H i_1.1.1 * nbw 0.1489 (pot L i_1) y d) + 0.1489 * H (y + dir d).1 * (1.467 * near L i_1 y + near L i_1 (y + dir d))) ≤ ∑ p ∈ B ×ˢ univ, f p + H y.1 * (104.64 * 0.3183 ^ L)
  rw [sum_comm] at this
  --> this : ∑ y_1, ∑ x ∈ insert y B ×ˢ univ, (tau i.rev y_1 * (H x.1.1 * nbw 0.1489 (pot L x) y y_1) + 0.1489 * H (y + dir y_1).1 * (1.467 * near L x y + near L x (y + dir y_1))) ≤ …
  simp only [f1, sum_add_distrib, ← mul_sum] at this
  --> this : ∑ x, tau i.rev x * ∑ i ∈ insert y B ×ˢ univ, H i.1.1 * nbw 0.1489 (pot L i) y x + ∑ x, 0.1489 * H (y + dir x).1 * (1.467 * ∑ i ∈ insert y B ×ˢ univ, near L i y + ∑ x_1 ∈ insert y B ×ˢ univ, near L x_1 (y + dir x)) ≤ ∑ x_1 ∈ B ×ˢ univ, H x_1.1.1 * nbw 0.1489 (pot L x_1) x i + H y.1 * (104.64 * 0.3183 ^ L)
  simp only [slack, err, Fin.sum_univ_six] at this H5 ⊢
  --> H5 : 0.1489 * 1.467 * (H (y + dir 0).1 + H (y + dir 1).1 + H (y + dir 2).1 + H (y + dir 3).1 + H (y + dir 4).1 + H (y + dir 5).1) ≤ 2.242 * H y.1
  --> ⊢ (long)
  linarith only [this, m1, mul_le_mul_of_nonneg_left H5 m0]

/-- `P` pays one unit for each visit below the plane `s`. -/
lemma exists_visits (s : ℤ) : ∃ P : Pt ℤ → Fin 6 → ℝ, (∀ x d, x.1 < s → 0 ≤ P x d) ∧ (∀ x, x.1 + 2 = s → P x 0 ≤ 2.674) ∧
    ∀ x i, ∑ d, tau i.rev d * P (x + dir i) d + 1 ≤ P x i := by
  let g (x : Pt ℤ) : ℝ := 0.318 ^ (s - x.1)
  have hg (x d) : g (x + dir d) = g x * 0.318 ^ (-dz d) := by
    simp only [g]; rw [← zpow_add₀ (by norm_num), add_dir_fst]; congr 1; /-> ⊢ s - (x.1 + dz d) = s - x.1 + -dz d -/ ring
  refine ⟨nbw 0.1489 fun x => 4.6 - 4.1 * g x, fun x d hx => ?_, fun x hx => by norm_num [nbw, g, ← hx], fun x i => ?_⟩
  --> x : Pt ℤ;  d : Fin 6;  hx : x.1 < s  ⊢ 0 ≤ nbw 0.1489 (fun x => 4.6 - 4.1 * g x) x d
  · have : g x ≤ 0.318 := (zpow_le_zpow_right_of_le_one₀ (by norm_num) (by norm_num) (by omega)).trans_eq (zpow_one _)
    rcases dz_cases d with ⟨-, h⟩ | ⟨-, h⟩ | ⟨-, -, h⟩ <;> norm_num [nbw, hg, h] <;> linarith
  --> x : Pt ℤ;  i : Fin 6
  --> ⊢ ∑ d, tau i.rev d * nbw 0.1489 (fun x => 4.6 - 4.1 * g x) (x + dir i) d + 1 ≤ nbw 0.1489 (fun x => 4.6 - 4.1 * g x) x i
  · simp only [tau, sum_nbw_nb]
    --> ⊢ … - lap 0.1489 (fun x => 4.6 - 4.1 * g x) (x + dir i) + 1 ≤ nbw 0.1489 (fun x => 4.6 - 4.1 * g x) x i
    generalize x + dir i = y, nbw _ _ x i = a
    --> y : Pt ℤ;  a : ℝ  ⊢ a - lap 0.1489 (fun x => 4.6 - 4.1 * g x) y + 1 ≤ a
    norm_num [lap, hg, Fin.sum_univ_six]
    --> ⊢ a - (22217121 / 20000000 * (23 / 5 - 41 / 10 * g y) - 1489 / 10000 * (138 / 5 - (41 / 10 * (g y * (500 / 159)) + 41 / 10 * g y + 41 / 10 * g y + 41 / 10 * g y + 41 / 10 * g y + 41 / 10 * (g y * (159 / 500))))) + 1 ≤ a
    linarith [(by positivity : 0 ≤ g y)]

section
variable {L : Shape} {s u : ℤ} {x : Cyl L} {E E' : Bonds L}

/-- The correlation across the cylinder `s ≤ z ≤ 0`. -/
def across (L : Shape) (s : ℤ) : ℝ := mag (s, 0) (cyl L s)

lemma mag_nonneg (x : Cyl L) (E : Bonds L) : 0 ≤ mag x E := sum_nonneg fun _ _ => G_nonneg ..

lemma across_nonneg (L : Shape) (s : ℤ) : 0 ≤ across L s := mag_nonneg ..

lemma mag_le (x : Cyl L) (E : Bonds L) : mag x E ≤ L.area := (sum_le_sum fun _ _ => G_le_one ..).trans (by simp)

lemma mag_mono (h : E ⊆ E') (x : Cyl L) : mag x E ≤ mag x E' := sum_le_sum fun _ _ => G_mono _ h _

lemma harm_mag : Harm (L := L) mag := fun x E hx hE => by
  --> ⊢ mag x E = ∑ d, wt Jc E x d * mag (x + dir d) (cut E x (↑d + 1))
  simp only [mag, mul_sum]
  --> ⊢ ∑ a, G Jc E ({x} ∆ {(0, a)}) = ∑ d, ∑ i, wt Jc E x d * G Jc (cut E x (↑d + 1)) ({x + dir d} ∆ {(0, i)})
  rw [sum_comm]
  --> ⊢ ∑ a, G Jc E ({x} ∆ {(0, a)}) = ∑ y, ∑ x_1, wt Jc E x x_1 * G Jc (cut E x (↑x_1 + 1)) ({x + dir x_1} ∆ {(0, y)})
  exact sum_congr rfl fun a _ => G_step Jc hE (by simp [Prod.ext_iff, hx.ne])

lemma invar_mag : Invar (L := L) mag := fun a x E => .symm <| Fintype.sum_equiv (.addRight a) _ _ fun b => by
  --> ⊢ G Jc E ({x} ∆ {(0, b)}) = G Jc (image (Sym2.map fun x => x + (0, a)) E) ({x + (0, a)} ∆ {(0, (Equiv.addRight a) b)})
  rw [← G_map (add_left_injective (0, a)), image_symmDiff _ _ (add_left_injective _), image_singleton, image_singleton]
  --> ⊢ G Jc … ({x + (0, a)} ∆ {(0, b) + (0, a)}) = G Jc (image (Sym2.map fun x => x + (0, a)) E) …
  rfl

lemma mag_cyl (x : Cyl L) : mag x (cyl L x.1) = across L x.1 := by
  have (a b : Tor L) : mag (x.1, a) (cyl L x.1) ≤ mag (x.1, b) (cyl L x.1) := by
    simpa using (mag_mono ((full_cyl x.1).shift (a - b)).sub _).trans_eq (invar_mag _ (x.1, b) _)
  exact (this x.2 0).antisymm (this 0 x.2)

lemma across_le (hE : Full s E) (hx : x.1 = s) : across L s ≤ mag x E := by
  subst hx; /-> hE : Full x.1 E  ⊢ across L x.1 ≤ mag x E -/ exact mag_cyl x ▸ mag_mono hE.sub x

lemma harnack (hs : s ≤ 0) (hE : Full s E) (hx : x.1 = s) : mag x E ≤ 1.121 * across L s := by
  obtain ⟨M, hM⟩ := Real.exists_isLUB (s := {r | ∃ (x : Cyl L) (E : _), x.1 = s ∧ Full s E ∧ r = mag x E})
    ⟨_, x, E, hx, hE, rfl⟩ ⟨L.area, by rintro _ ⟨x, E, -, -, rfl⟩; /-> hE : Full s E✝;  hx : x✝.1 = s  ⊢ mag x E ≤ ↑L.area -/ apply mag_le⟩
  --> M : ℝ;  hM : IsLUB {r | ∃ x E, x.1 = s ∧ Full s E ∧ r = mag x E} M
  have h1 := hM.1 ⟨x, E, hx, hE, rfl⟩
  --> h1 : mag x E ≤ M
  have M0 := (mag_nonneg ..).trans h1
  --> M0 : 0 ≤ M
  suffices M ≤ across L s + 0.1075 * M by linarith
  refine hM.2 ?_
  --> ⊢ across L s + 0.1075 * M ∈ upperBounds {r | ∃ x E, x.1 = s ∧ Full s E ∧ r = mag x E}
  rintro _ ⟨x, E, hx, hE, rfl⟩
  --> hE✝ : Full s E✝;  hx✝ : x✝.1 = s;  h1 : mag x✝ E✝ ≤ M  ⊢ mag x E ≤ across L s + 0.1075 * M
  have H : Sub Jc id (fun x : Cyl L => s ≤ x.1) (· ⊆ E) fun x E => mag x E - mag x (above s E) := by
    refine ⟨by simp, fun _ _ _ _ h => (cut_sub _ _ _).trans h, fun x E' hx h => ?_⟩
    --> hx✝¹ : x✝¹.1 = s;  h1 : mag x✝¹ E✝ ≤ M;  E' : Finset (Sym2 (Cyl L));  hx : s ≤ x.1;  h : E' ⊆ E
    --> ⊢ mag x E' - mag x (above s E') ≤ ∑ d, wt Jc E' (id x) d * (mag (x + dir d) (cut E' (id x) (↑d + 1)) - mag (x + dir d) (above s (cut E' (id x) (↑d + 1))))
    simp only [mag, ← sum_sub_distrib, mul_sum]
    --> ⊢ ∑ x_1, (G Jc E' ({x} ∆ {(0, x_1)}) - G Jc (above s E') ({x} ∆ {(0, x_1)})) ≤ ∑ x_1, ∑ i, wt Jc E' (id x) x_1 * (G Jc (cut E' (id x) (↑x_1 + 1)) ({x + dir x_1} ∆ {(0, i)}) - G Jc (above s (cut E' (id x) (↑x_1 + 1))) ({x + dir x_1} ∆ {(0, i)}))
    rw [sum_comm]
    --> ⊢ … ≤ ∑ y, ∑ x_1, wt Jc E' (id x) x_1 * (G Jc (cut E' (id x) (↑x_1 + 1)) ({x + dir x_1} ∆ {(0, y)}) - G Jc … ({x + dir x_1} ∆ {(0, y)}))
    exact sum_le_sum fun a _ => (sub_dG_two Jc (π := id) (S := fun v : Cyl L => s ≤ v.1) (y := (0, a)) (by simp) hs
      fun _ => id).step x E' hx (hE.nn.mono h)
  have := (down_le H (M := 1.03 * M * 0.3183) (by positivity) (fun v E' hv h _ => (sub_le_self _ (mag_nonneg ..)).trans
    ((mag_mono h v).trans ((up_le (harm_mag.sub hs) M0 (fun x E a b _ => hM.1 ⟨x, E, a, b, rfl⟩) (by omega) hE).1.trans
    (by simp [hv])))) hx.ge subset_rfl).2.1
  --> this : mag x E - mag x (above s E) ≤ 1.03 * (1.03 * M * 0.3183) * 0.3183 ^ (x.1 + 1 - s)
  rw [hE.eq, ← hx, mag_cyl, hx, add_sub_cancel_left, zpow_one] at this
  --> this : mag x E - across L s ≤ 1.03 * (1.03 * M * 0.3183) * 0.3183
  linarith

lemma across_decay (hs : s ≤ 0) (hu : u < s) : across L u ≤ 1.03 * (1.121 * across L s) * 0.3183 ^ (s - u) :=
  (up_le (harm_mag.sub hs) (mul_nonneg (by norm_num) (across_nonneg ..)) (fun _ _ a b _ => harnack hs b a) hu
    ((full_cyl u).mono hu.le)).1

lemma le_wt (hE : NN E) {d : Fin 6} (hd : bond x d ∈ E) : 0.126 ≤ wt Jc E x d := by
  have := keep_sub Jc Jc (E := ∅) (E' := E) (x := x) (x' := x) (δ := fun _ => 0.1489 * 0.17) (by norm_num)
    (fun k => le_add_of_nonneg_of_le (loop_nonneg ..) (mul_le_mul ((act_le ..).trans (Jc_le _)) (G_off
      ((hE.cut _ _).mono (erase_subset _ _)) (by simpa using dir_ne_zero (L := L) k)) (G_nonneg ..) (by norm_num))) (d + 1) d.2
  --> this : keep Jc ∅ x (↑d + 1) ≤ keep Jc E x (↑d + 1) + ∑ k, if ↑k < ↑d + 1 then 0.1489 * 0.17 else 0
  have h1 : ∑ k : Fin 6, (if k.val < d + 1 then 0.1489 * 0.17 else 0 : ℝ) ≤ 0.152 :=
    (sum_le_card_nsmul _ _ (0.1489 * 0.17) fun k _ => by split_ifs <;> norm_num).trans (by norm_num)
  rw [keep, subset_empty.1 (cut_sub ∅ x _), div_self (Z_pos ..).ne'] at this
  --> this : 1 ≤ keep Jc E x (↑d + 1) + ∑ k, if ↑k < ↑d + 1 then 0.1489 * 0.17 else 0
  rw [wt, act, if_pos (mem_cut.2 ⟨hd, fun k hk h => by simp [bond_inj h] at hk⟩), Jc_w]
  --> ⊢ 0.126 ≤ tt * keep Jc E x (↑d + 1)
  linarith [mul_le_mul_of_nonneg_right tt_bounds.1 (keep_pos Jc E x (d + 1)).le]

lemma across_step (hs : s < 0) : 0.2 * across L (s + 1) ≤ across L s := by
  have a0 := across_nonneg L (s + 1)
  --> a0 : 0 ≤ across L (s + 1)
  have hF := ((full_cyl (L := L) s).mono (lt_add_one s).le).cut (x := (s, 0)) (lt_add_one s)
  --> hF : ∀ (n : ℕ), Full (s + 1) (cut (cyl L s) (s, 0) n)
  refine le_trans ?_ ((sum_le_sum (f := fun d => across L (s + 1) * 0.126 * if dz d = 1 then 1 else if dz d = 0 then 0.1488 else 0)
    fun d _ => ?_).trans (harm_mag (s, 0) _ hs (NN_cyl s)).ge)
  --> ⊢ 0.2 * across L (s + 1) ≤ ∑ i, across L (s + 1) * 0.126 * if dz i = 1 then 1 else if dz i = 0 then 0.1488 else 0
  · rw [← mul_sum]; norm_num [Fin.sum_univ_six]; /-> ⊢ 1 / 5 * across L (s + 1) ≤ across L (s + 1) * (63 / 500) * (997 / 625) -/ linarith
  --> d : Fin 6;  x✝ : d ∈ univ
  --> ⊢ (across L (s + 1) * 0.126 * if dz d = 1 then 1 else if dz d = 0 then 0.1488 else 0) ≤ wt Jc (cyl L s) (s, 0) d * mag ((s, 0) + dir d) (cut (cyl L s) (s, 0) (↑d + 1))
  have key {c : ℝ} (hd : 0 ≤ dz d) (h : c * across L (s + 1) ≤ mag ((s, 0) + dir d) (cut (cyl L s) (s, 0) (d + 1))) :=
    mul_le_mul_of_nonneg (le_wt (L := L) (NN_cyl s) (x := (s, 0)) (d := d) (by have := dz_cases d; simp [bond_mem_cyl]; omega)) h
      (by norm_num) (mag_nonneg ..)
  --> key : ∀ {c : ℝ}, 0 ≤ dz d → c * across L (s + 1) ≤ mag ((s, 0) + dir d) (cut (cyl L s) (s, 0) (↑d + 1)) → 0.126 * (c * across L (s + 1)) ≤ wt Jc (cyl L s) (s, 0) d * mag ((s, 0) + dir d) (cut (cyl L s) (s, 0) (↑d + 1))
  rcases dz_cases d with ⟨-, h⟩ | ⟨-, h⟩ | ⟨-, -, h⟩
  --> h : dz d = 1
  · exact le_trans (by simp [h, mul_comm]) (key (c := 1) (by omega) ((one_mul _).trans_le (across_le (hF _) (by simp [h]))))
  --> h : dz d = -1
  · simpa [h] using mul_nonneg (wt_nonneg ..) (mag_nonneg ..)
  --> h : dz d = 0
  refine le_trans (by simp [h]; linarith) (key (c := 0.1488) (by omega) ?_)
  --> ⊢ 0.1488 * across L (s + 1) ≤ mag ((s, 0) + dir d) (cut (cyl L s) (s, 0) (↑d + 1))
  refine (mul_le_mul (tt_bounds.1.trans (le_G_bond Jc (x := (s, 0) + dir d) (y := (s, 0) + dir d + dir 0) ?_))
    (across_le (x := (s, 0) + dir d + dir 0) (hF (d + 1)) (by simp [h])) a0 (G_nonneg ..)).trans
    ((mul_sum ..).trans_le (sum_le_sum fun a _ => G_trans ..))
  --> ⊢ s((s, 0) + dir d, (s, 0) + dir d + dir 0) ∈ cut (cyl L s) (s, 0) (↑d + 1)
  rw [mem_cut_of, ← bond, bond_mem_cyl]
  --> ⊢ (s ≤ ((s, 0) + dir d).1 ∧ ((s, 0) + dir d).1 ≤ 0) ∧ s ≤ ((s, 0) + dir d).1 + dz 0 ∧ ((s, 0) + dir d).1 + dz 0 ≤ 0
  · simp [h]; /-> ⊢ s ≤ 0 ∧ s < 0 -/ omega
  --> ⊢ (s, 0) ∉ s((s, 0) + dir d, (s, 0) + dir d + dir 0)
  · rw [Sym2.mem_iff, not_or]
    --> ⊢ ¬(s, 0) = (s, 0) + dir d ∧ ¬(s, 0) = (s, 0) + dir d + dir 0
    exact ⟨by simpa using dir_ne_zero (L := L) d, by simp [Prod.ext_iff, h]⟩

lemma exists_height : ∃ H : ℤ → ℝ, (∀ z, 0 ≤ H z) ∧ Monotone H ∧ (∀ z, 0.190096 * H (z + 1) ≤ H z) ∧
    ∀ z ≤ 0, H z = 1.121 * across L z := by
  have (z : ℤ) : across L (min z 0) ≤ across L (min (z + 1) 0) ∧ 0.190096 * across L (min (z + 1) 0) ≤ across L (min z 0) := by
    rcases lt_or_ge z 0 with h | h
    --> h : z < 0
    · have := across_decay (L := L) h (lt_add_one z)
      --> this : across L z ≤ 1.03 * (1.121 * across L (z + 1)) * 0.3183 ^ (z + 1 - z)
      rw [add_sub_cancel_left, zpow_one] at this
      --> this : across L z ≤ 1.03 * (1.121 * across L (z + 1)) * 0.3183
      rw [min_eq_left h.le, min_eq_left h]
      --> ⊢ across L z ≤ across L (z + 1) ∧ 0.190096 * across L (z + 1) ≤ across L z
      constructor <;> linarith [across_nonneg L (z + 1), across_step (L := L) h]
    --> h : 0 ≤ z
    · rw [min_eq_right h, min_eq_right (by omega)]
      --> ⊢ across L 0 ≤ across L 0 ∧ 0.190096 * across L 0 ≤ across L 0
      constructor <;> linarith [across_nonneg L 0]
  exact ⟨fun z => 1.121 * across L (min z 0), fun z => mul_nonneg (by norm_num) (across_nonneg ..),
    monotone_int_of_le_succ fun z => by linarith [this z], fun z => by linarith [this z], fun z h => by simp [h]⟩

end

variable {L : ℕ} {L1 L2 : Shape}

theorem compare (L0 : 7 ≤ L) (h1 : L ≤ L1.side) (h2 : L ≤ L2.side) (T : ℕ) :
    across L1 (-T) ≤ L1.area * (1 + 461 * 0.3183 ^ L) ^ T * across L2 (-T) := by
  obtain ⟨H, H0, H1, H2, eH⟩ := exists_height (L := L2)
  --> H : ℤ → ℝ;  H0 : ∀ (z : ℤ), 0 ≤ H z;  H1 : Monotone H;  H2 : ∀ (z : ℤ), 0.190096 * H (z + 1) ≤ H z
  --> eH : ∀ z ≤ 0, H z = 1.121 * across L2 z
  obtain ⟨K, K0, K1, hK⟩ := exists_pot L H0 H1 H2
  --> K : Finset (Pt ℤ) → Pt ℤ → Fin 6 → ℝ;  K0 : ∀ (B : Finset (Pt ℤ)) (x : Pt ℤ) (d : Fin 6), 0 ≤ K B x d
  --> K1 : ∀ (x : Pt ℤ) (d : Fin 6), K ∅ x d = 0
  --> hK : ∀ (B : Finset (Pt ℤ)) (x : Pt ℤ) (i : Fin 6) (y : Pt ℤ), y = x + dir i → ∑ d, (tau i.rev d * K (insert y B) y d + slack L (insert y B) y d * H (y + dir d).1) ≤ K B x i + 153.7 * 0.3183 ^ L * H y.1
  suffices ∀ (n : ℕ) (E : Bonds L1) (E' : Bonds L2) B (x : Pt ℤ), (x + dir 0).1 = -n → NN E → bond (pr L1 x) 0 ∉ E → Agree L B E E' →
      Full (-n) E' → E' ⊆ cyl L2 (-T) →
      mag (pr L1 (x + dir 0)) E ≤ L1.area * (1 + 461 * 0.3183 ^ L) ^ n * (mag (pr L2 (x + dir 0)) E' + K B x 0) by
    --> this : ∀ (n : ℕ) (E : Bonds L1) (E' : Bonds L2) (B : Finset (Pt ℤ)) (x : Pt ℤ), (x + dir 0).1 = -↑n → NN E → bond (pr L1 x) 0 ∉ E → Agree L B E E' → Full (-↑n) E' → E' ⊆ cyl L2 (-↑T) → mag (pr L1 (x + dir 0)) E ≤ ↑L1.area * (1 + 461 * 0.3183 ^ L) ^ n * (mag (pr L2 (x + dir 0)) E' + K B x 0)
    simpa [K1, pr, dir_vals, across, Prod.mk_zero_zero] using this T (cyl L1 (-T)) _ ∅ (-T - 1, 0) (by simp) (NN_cyl _)
      (by simp [bond_mem_cyl, pr]) (fun v d _ _ => by simp [bond_mem_cyl, pr]) (full_cyl _) subset_rfl
  intro n
  --> n : ℕ  ⊢ ∀ (E : Bonds L1) (E' : Bonds L2) (B : Finset (Pt ℤ)) (x : Pt ℤ), …
  induction n with
  | zero =>
    --> ⊢ ∀ (E : Bonds L1) (E' : Bonds L2) (B : Finset (Pt ℤ)) (x : Pt ℤ), (x + dir 0).1 = -↑0 → NN E → bond (pr L1 x) 0 ∉ E → Agree L B E E' → Full (-↑0) E' → E' ⊆ cyl L2 (-↑T) → mag (pr L1 (x + dir 0)) E ≤ ↑L1.area * (1 + 461 * 0.3183 ^ L) ^ 0 * …
    intro E E' B x hx _ _ _ hF _
    --> E : Bonds L1;  E' : Bonds L2;  B : Finset (Pt ℤ);  x : Pt ℤ;  hx : (x + dir 0).1 = -↑0;  a✝³ : NN E
    --> a✝² : bond (pr L1 x) 0 ∉ E;  a✝¹ : Agree L B E E';  hF : Full (-↑0) E';  a✝ : E' ⊆ cyl L2 (-↑T)
    rw [pow_zero, mul_one]
    --> ⊢ mag (pr L1 (x + dir 0)) E ≤ ↑L1.area * (mag (pr L2 (x + dir 0)) E' + K B x 0)
    refine (mag_le ..).trans (le_mul_of_one_le_right (by positivity) (le_add_of_le_of_nonneg ?_ (K0 ..)))
    --> ⊢ 1 ≤ mag (pr L2 (x + dir 0)) E'
    exact le_trans (by simp) ((single_le_sum (fun _ _ => G_nonneg ..) (mem_univ 0)).trans (across_le hF hx))
  | succ n IH => ?_
  --> IH : ∀ (E : Bonds L1) (E' : Bonds L2) (B : Finset (Pt ℤ)) (x : Pt ℤ), (x + dir 0).1 = -↑n → NN E → bond (pr L1 x) 0 ∉ E → Agree L B E E' → Full (-↑n) E' → E' ⊆ cyl L2 (-↑T) → mag (pr L1 (x + dir 0)) E ≤ ↑L1.area * (1 + 461 * 0.3183 ^ L) ^ n * (mag (pr L2 (x + dir 0)) E' + K B x 0)
  --> ⊢ ∀ (E : Bonds L1) (E' : Bonds L2) (B : Finset (Pt ℤ)) (x : Pt ℤ), (x + dir 0).1 = -↑(n + 1) → NN E → bond (pr L1 x) 0 ∉ E → Agree L B E E' → Full (-↑(n + 1)) E' → E' ⊆ cyl L2 (-↑T) → mag (pr L1 (x + dir 0)) E ≤ ↑L1.area * (1 + 461 * 0.3183 ^ L) ^ (n + 1) * …
  rw [pow_succ _ n, ← mul_assoc, show -((n + 1 : ℕ) : ℤ) = -n - 1 by omega]
  --> ⊢ ∀ (E : Bonds L1) (E' : Bonds L2) (B : Finset (Pt ℤ)) (x : Pt ℤ), (x + dir 0).1 = -↑n - 1 → NN E → bond (pr L1 x) 0 ∉ E → Agree L B E E' → Full (-↑n - 1) E' → E' ⊆ cyl L2 (-↑T) → mag (pr L1 (x + dir 0)) E ≤ ↑L1.area * (1 + 461 * 0.3183 ^ L) ^ n * (1 + 461 * 0.3183 ^ L) * …
  have α0 : (0 : ℝ) ≤ L1.area * (1 + 461 * 0.3183 ^ L) ^ n := by positivity
  have hs : -(n : ℤ) ≤ 0 := by omega
  generalize (L1.area * (1 + 461 * 0.3183 ^ L) ^ n : ℝ) = α, -(n : ℤ) = s at *
  --> α : ℝ;  s : ℤ
  --> IH : ∀ (E : Bonds L1) (E' : Bonds L2) (B : Finset (Pt ℤ)) (x : Pt ℤ), (x + dir 0).1 = s → NN E → bond (pr L1 x) 0 ∉ E → Agree L B E E' → Full s E' → E' ⊆ cyl L2 (-↑T) → mag (pr L1 (x + dir 0)) E ≤ α * …
  --> α0 : 0 ≤ α;  hs : s ≤ 0
  --> ⊢ ∀ (E : Bonds L1) (E' : Bonds L2) (B : Finset (Pt ℤ)) (x : Pt ℤ), (x + dir 0).1 = s - 1 → NN E → bond (pr L1 x) 0 ∉ E → Agree L B E E' → Full (s - 1) E' → E' ⊆ cyl L2 (-↑T) → mag (pr L1 (x + dir 0)) E ≤ α * (1 + 461 * 0.3183 ^ L) * …
  obtain ⟨P, P0, P1, hP⟩ := exists_visits s
  --> P : Pt ℤ → Fin 6 → ℝ;  P0 : ∀ (x : Pt ℤ) (d : Fin 6), x.1 < s → 0 ≤ P x d
  --> P1 : ∀ (x : Pt ℤ), x.1 + 2 = s → P x 0 ≤ 2.674
  --> hP : ∀ (x : Pt ℤ) (i : Fin 6), ∑ d, tau i.rev d * P (x + dir i) d + 1 ≤ P x i
  have m0 : (0 : ℝ) ≤ 0.3183 ^ L := by positivity
  obtain ⟨c, hc⟩ : ∃ c, c = 153.7 * 0.3183 ^ L * H (s - 1) := ⟨_, rfl⟩
  have c0 : 0 ≤ c := hc ▸ mul_nonneg (by positivity) (H0 _)
  suffices ∀ (E : Bonds L1) (E' : Bonds L2) B x i, x.1 < s → NN E → bond (pr L1 x) i ∉ E → Agree L B E E' → Full s E' →
      E' ⊆ cyl L2 (-T) → mag (pr L1 (x + dir i)) E ≤ α * (mag (pr L2 (x + dir i)) E' + K B x i + c * P x i) by
    --> this : ∀ (E : Bonds L1) (E' : Bonds L2) (B : Finset (Pt ℤ)) (x : Pt ℤ) (i : Fin 6), x.1 < s → NN E → bond (pr L1 x) i ∉ E → Agree L B E E' → Full s E' → E' ⊆ cyl L2 (-↑T) → mag (pr L1 (x + dir i)) E ≤ α * (mag (pr L2 (x + dir i)) E' + K B x i + c * P x i)
    intro E E' B x hx hE hi hA hF hT
    --> E : Bonds L1;  E' : Bonds L2;  B : Finset (Pt ℤ);  x : Pt ℤ;  hx : (x + dir 0).1 = s - 1;  hE : NN E
    --> hi : bond (pr L1 x) 0 ∉ E;  hA : Agree L B E E';  hF : Full (s - 1) E';  hT : E' ⊆ cyl L2 (-↑T)
    have a1 := mul_le_mul_of_nonneg_left (across_le (x := pr L2 (x + dir 0)) hF hx) m0
    --> a1 : 0.3183 ^ L * across L2 (s - 1) ≤ 0.3183 ^ L * mag (pr L2 (x + dir 0)) E'
    simp only [add_dir_fst, dz_vals] at hx
    --> hx : x.1 + 1 = s - 1
    rw [mul_assoc]
    --> ⊢ mag (pr L1 (x + dir 0)) E ≤ α * ((1 + 461 * 0.3183 ^ L) * (mag (pr L2 (x + dir 0)) E' + K B x 0))
    refine (this E E' B x 0 (by omega) hE hi hA (hF.mono (by omega)) hT).trans (mul_le_mul_of_nonneg_left ?_ α0)
    --> ⊢ mag (pr L2 (x + dir 0)) E' + K B x 0 + c * P x 0 ≤ (1 + 461 * 0.3183 ^ L) * …
    rw [eH _ (by omega)] at hc
    --> hc : c = 153.7 * 0.3183 ^ L * (1.121 * across L2 (s - 1))
    linarith only [hc, a1, mul_le_mul_of_nonneg_left (P1 x (by omega)) c0, mul_nonneg m0 (K0 B x 0),
      mul_nonneg m0 (across_nonneg L2 (s - 1))]
  intro E
  --> E : Bonds L1  ⊢ ∀ (E' : Bonds L2) (B : Finset (Pt ℤ)) (x : Pt ℤ) (i : Fin 6), …
  induction E using Finset.strongInduction with | H E ih => ?_
  --> E : Finset (Sym2 (Cyl L1))
  --> ih : ∀ t ⊂ E, ∀ (E' : Bonds L2) (B : Finset (Pt ℤ)) (x : Pt ℤ) (i : Fin 6), x.1 < s → NN t → bond (pr L1 x) i ∉ t → Agree L B t E' → Full s E' → E' ⊆ cyl L2 (-↑T) → mag (pr L1 (x + dir i)) t ≤ α * (mag (pr L2 (x + dir i)) E' + K B x i + c * P x i)
  intro E' B x i hx hE hi hA hF hT
  --> E' : Bonds L2;  B : Finset (Pt ℤ);  x : Pt ℤ;  i : Fin 6;  hx : x.1 < s;  hE : NN E
  --> hi : bond (pr L1 x) i ∉ E;  hA : Agree L B E E';  hF : Full s E';  hT : E' ⊆ cyl L2 (-↑T)
  rcases le_or_gt s (x + dir i).1 with hy | hy
  --> hy : s ≤ (x + dir i).1
  · obtain ⟨rfl, e⟩ : i = 0 ∧ (x + dir i).1 = s := by have := dz_cases i; have := add_dir_fst x i; /-> this✝ : i = 0 ∧ dz i = 1 ∨ i = 5 ∧ dz i = -1 ∨ i ≠ 0 ∧ i ≠ 5 ∧ dz i = 0;  this : (x + dir i).1 = x.1 + dz i -/ omega
    --> ⊢ mag (pr L1 (x + dir 0)) E ≤ α * (mag (pr L2 (x + dir 0)) E' + K B x 0 + c * P x 0)
    exact (IH E E' B x e hE hi hA hF hT).trans
      (mul_le_mul_of_nonneg_left (le_add_of_nonneg_right (mul_nonneg c0 (P0 x 0 hx))) α0)
  --> hy : (x + dir i).1 < s
  have k1 := hK B x i _ rfl
  --> k1 : ∑ d, (tau i.rev d * K (insert (x + dir i) B) (x + dir i) d + slack L (insert (x + dir i) B) (x + dir i) d * H (x + dir i + dir d).1) ≤ K B x i + 153.7 * 0.3183 ^ L * H (x + dir i).1
  have k2 := mul_le_mul_of_nonneg_left (hP x i) c0
  --> k2 : c * (∑ d, tau i.rev d * P (x + dir i) d + 1) ≤ c * P x i
  rw [← bond_rev, ← pr_step] at hi
  --> hi : bond (pr L1 (x + dir i)) i.rev ∉ E
  generalize x + dir i = y at *
  --> y : Pt ℤ;  hi : bond (pr L1 y) i.rev ∉ E;  hy : y.1 < s
  --> k1 : ∑ d, (tau i.rev d * K (insert y B) y d + slack L (insert y B) y d * H (y + dir d).1) ≤ K B x i + 153.7 * 0.3183 ^ L * H y.1
  --> k2 : c * (∑ d, tau i.rev d * P y d + 1) ≤ c * P x i
  --> ⊢ mag (pr L1 y) E ≤ α * (mag (pr L2 y) E' + K B x i + c * P x i)
  have k3 := (mul_le_mul_of_nonneg_left (H1 (by omega : y.1 ≤ s - 1)) (by positivity)).trans hc.ge
  --> k3 : 153.7 * 0.3183 ^ L * H y.1 ≤ c
  have hG {v} (h : Good L (insert y B) v) : Good L B v := fun p hp => h p (product_subset_product_left (subset_insert _ _) hp)
  replace hA : Agree L (insert y B) E E' := fun v d a b => hA v d (hG a) (hG b)
  rw [harm_mag _ E (hy.trans_le hs) hE, harm_mag _ E' (hy.trans_le hs) hF.nn]
  --> ⊢ ∑ d, wt Jc E (pr L1 y) d * mag (pr L1 y + dir d) (cut E (pr L1 y) (↑d + 1)) ≤ α * (∑ d, wt Jc E' (pr L2 y) d * mag (pr L2 y + dir d) (cut E' (pr L2 y) (↑d + 1)) + K B x i + c * P x i)
  simp only [← pr_step]
  --> ⊢ ∑ x, wt Jc E (pr L1 y) x * mag (pr L1 (y + dir x)) (cut E (pr L1 y) (↑x + 1)) ≤ α * (∑ x, wt Jc E' (pr L2 y) x * mag (pr L2 (y + dir x)) (cut E' (pr L2 y) (↑x + 1)) + K B x i + c * P x i)
  refine (sum_le_sum fun d _ => wt_mul_le Jc fun hd => ih _ (cut_ssub hd) _ _ y d hy (hE.cut _ _) (bond_notMem_cut _ _ _)
    (hA.cut L0 h1 h2 (mem_insert_self ..) _) (hF.cut hy _) ((cut_sub _ _ _).trans hT)).trans ?_
  --> ⊢ ∑ i, wt Jc E (pr L1 y) i * (α * (mag (pr L2 (y + dir i)) (cut E' (pr L2 y) (↑i + 1)) + K (insert y B) y i + c * P y i)) ≤ …
  simp only [mul_left_comm _ α, ← mul_sum]
  --> ⊢ α * ∑ i, wt Jc E (pr L1 y) i * … ≤ …
  refine mul_le_mul_of_nonneg_left ?_ α0
  --> ⊢ … ≤ … + c * P x i
  have hm (d : Fin 6) : mag (pr L2 (y + dir d)) (cut E' (pr L2 y) (d + 1)) ≤ H (y + dir d).1 := by
    have : (y + dir d).1 ≤ 0 := by have := dz_cases d; rw [add_dir_fst]; /-> this : d = 0 ∧ dz d = 1 ∨ d = 5 ∧ dz d = -1 ∨ d ≠ 0 ∧ d ≠ 5 ∧ dz d = 0  ⊢ y.1 + dz d ≤ 0 -/ omega
    rw [eH _ this]
    --> ⊢ mag (pr L2 (y + dir d)) (cut E' (pr L2 y) (↑d + 1)) ≤ 1.121 * across L2 (y + dir d).1
    exact (mag_mono ((cut_sub _ _ _).trans (hT.trans (cyl_anti (min_le_left _ (y + dir d).1)))) _).trans
      (harnack this ((full_cyl _).mono (min_le_right _ _)) rfl)
  have := sum_le_sum (s := univ) fun d _ => add_le_add (add_le_add (mul_le_mul_of_nonneg_right
    (wt_agree L0 h1 h2 hF.nn hA (mem_insert_self ..) d) (mag_nonneg (pr L2 (y + dir d)) (cut E' (pr L2 y) (d + 1))))
    (mul_le_mul_of_nonneg_left (hm d) (slack_nonneg L (insert y B) y d)))
    (mul_le_mul_of_nonneg_right (wt_le_tau hi d) (add_nonneg (K0 (insert y B) y d) (mul_nonneg c0 (P0 y d hy))))
  simp only [Fin.sum_univ_six] at this k1 k2 ⊢
  --> k2 : c * (tau i.rev 0 * P y 0 + tau i.rev 1 * P y 1 + tau i.rev 2 * P y 2 + tau i.rev 3 * P y 3 + tau i.rev 4 * P y 4 + tau i.rev 5 * P y 5 + 1) ≤ c * P x i
  --> ⊢ (long)
  linear_combination this + k1 + k2 + k3

end
end Ising.A
end

section -- A.Free
/-! The Green function of the non-backtracking walk on a set of bonds, and how it grows with each bond. -/

namespace Ising.A
open Finset
open scoped symmDiff
noncomputable section

variable {L : Shape} {S S' : Set (Sym2 (Cyl L))} {E E' : Bonds L} {u v : Cyl L → ℝ} {x a : Cyl L} {d : Fin 6} {s z : ℤ} {m : Tor L → ℝ}

lemma NN.cases (hE : NN E) (a : Cyl L) : (∀ d, bond a d ∉ E) ∨ ∃ d E', NN E' ∧ bond a d ∉ E' ∧ insert (bond a d) E' = E :=
  (forall_or_exists_not _).imp_right fun ⟨d, h⟩ => ⟨d, _, hE.mono (erase_subset ..), notMem_erase _ _, insert_erase (not_not.1 h)⟩

lemma NN.grow {P : Bonds L → Prop} (hE : NN E) (h : E' ⊆ E) (base : P E')
    (step : ∀ F a d, NN F → bond a d ∉ F → E' ⊆ F → insert (bond a d) F ⊆ E → P F → P (insert (bond a d) F)) : P E := by
  refine union_eq_left.2 h ▸ Finset.induction_on' (motive := fun F => P (F ∪ E')) E (by rwa [empty_union]) fun e F he hF _ ih => ?_
  --> e : Sym2 (Cyl L);  F : Finset (Sym2 (Cyl L));  he : e ∈ E;  hF : F ⊆ E;  x✝ : e ∉ F;  ih : P (F ∪ E')
  --> ⊢ P (insert e F ∪ E')
  obtain ⟨a, d, rfl⟩ := hE e he
  --> a : Cyl L;  d : Fin 6;  he : bond a d ∈ E;  x✝ : bond a d ∉ F  ⊢ P (insert (bond a d) F ∪ E')
  rw [insert_union]
  --> ⊢ P (insert (bond a d) (F ∪ E'))
  by_cases c : bond a d ∈ F ∪ E'
  --> c : bond a d ∈ F ∪ E'
  · rwa [insert_eq_of_mem c]
  --> c : bond a d ∉ F ∪ E'
  exact step _ a d (hE.mono (union_subset hF h)) c subset_union_right (insert_subset he (union_subset hF h)) ih

def G2 (E : Bonds L) (a b : Cyl L) : ℝ := G Jc E ({a} ∆ {b})

lemma G2_comm (E : Bonds L) (a b : Cyl L) : G2 E a b = G2 E b a := by rw [G2, G2, symmDiff_comm]

lemma G2_self (E : Bonds L) (a : Cyl L) : G2 E a a = 1 := by rw [G2, sd_self, G_empty]

lemma G2_nonneg {b : Cyl L} : 0 ≤ G2 E a b := G_nonneg ..

lemma G2_lone (hE : NN E) (h : ∀ d, bond a d ∉ E) (ne : a ≠ x) : G2 E a x = 0 :=
  (G_step Jc hE (notMem_singleton.2 ne)).trans (sum_eq_zero fun d _ => mul_eq_zero_of_left (wt_eq_zero _ (h d)) _)

lemma lebowitz (hE : NN E) (x a b c : Cyl L) :
    G Jc E ({x} ∆ ({a} ∆ ({b} ∆ {c}))) ≤ G2 E x a * G2 E b c + G2 E x b * G2 E a c + G2 E x c * G2 E a b := by
  induction E using Finset.strongInduction generalizing x with | H E ih => ?_
  --> E : Finset (Sym2 (Cyl L))
  --> ih : ∀ t ⊂ E, NN t → ∀ (x : Cyl L), G Jc t ({x} ∆ ({a} ∆ ({b} ∆ {c}))) ≤ G2 t x a * G2 t b c + G2 t x b * G2 t a c + G2 t x c * G2 t a b
  have p (a b c) : 0 ≤ G2 E x a * G2 E b c := mul_nonneg G2_nonneg G2_nonneg
  have q (a b) : G Jc E ({x} ∆ ({x} ∆ ({a} ∆ {b}))) = G2 E x x * G2 E a b := by rw [symmDiff_symmDiff_cancel_left, G2_self, one_mul, G2]
  by_cases! h : x = a ∨ x = b ∨ x = c
  --> h : x = a ∨ x = b ∨ x = c
  · rcases h with rfl | rfl | rfl
    --> ih : ∀ t ⊂ E, NN t → ∀ (x_1 : Cyl L), G Jc t ({x_1} ∆ ({x} ∆ ({b} ∆ {c}))) ≤ G2 t x_1 x * G2 t b c + G2 t x_1 b * G2 t x c + G2 t x_1 c * G2 t x b
    --> ⊢ G Jc E ({x} ∆ ({x} ∆ ({b} ∆ {c}))) ≤ G2 E x x * G2 E b c + G2 E x b * G2 E x c + G2 E x c * G2 E x b
    · linarith only [q b c, p b x c, p c x b]
    --> ih : ∀ t ⊂ E, NN t → ∀ (x_1 : Cyl L), G Jc t ({x_1} ∆ ({a} ∆ ({x} ∆ {c}))) ≤ G2 t x_1 a * G2 t x c + G2 t x_1 x * G2 t a c + G2 t x_1 c * G2 t a x
    --> ⊢ G Jc E ({x} ∆ ({a} ∆ ({x} ∆ {c}))) ≤ G2 E x a * G2 E x c + G2 E x x * G2 E a c + G2 E x c * G2 E a x
    · rw [symmDiff_left_comm ({a} : Finset _)]; /-> ⊢ G Jc E ({x} ∆ ({x} ∆ ({a} ∆ {c}))) ≤ G2 E x a * G2 E x c + G2 E x x * G2 E a c + G2 E x c * G2 E a x -/ linarith only [q a c, p a x c, p c a x]
    --> ih : ∀ t ⊂ E, NN t → ∀ (x_1 : Cyl L), G Jc t ({x_1} ∆ ({a} ∆ ({b} ∆ {x}))) ≤ G2 t x_1 a * G2 t b x + G2 t x_1 b * G2 t a x + G2 t x_1 x * G2 t a b
    --> ⊢ G Jc E ({x} ∆ ({a} ∆ ({b} ∆ {x}))) ≤ G2 E x a * G2 E b x + G2 E x b * G2 E a x + G2 E x x * G2 E a b
    · rw [symmDiff_comm ({b} : Finset _), symmDiff_left_comm ({a} : Finset _)]; /-> ⊢ G Jc E ({x} ∆ ({x} ∆ ({a} ∆ {b}))) ≤ G2 E x a * G2 E b x + G2 E x b * G2 E a x + G2 E x x * G2 E a b -/ linarith only [q a b, p a b x, p b a x]
  --> h : x ≠ a ∧ x ≠ b ∧ x ≠ c
  have e {a} (h : x ≠ a) : G2 E x a = _ := G_step Jc hE (notMem_singleton.2 h)
  --> e : ∀ {a : Cyl L}, x ≠ a → G2 E x a = ∑ d, wt Jc E x d * G Jc (cut E x (↑d + 1)) ({x + dir d} ∆ {a})
  rw [G_step Jc hE (by simp [mem_symmDiff, h]), e h.1, e h.2.1, e h.2.2]
  --> ⊢ ∑ d, wt Jc E x d * G Jc (cut E x (↑d + 1)) ({x + dir d} ∆ ({a} ∆ ({b} ∆ {c}))) ≤ (∑ d, wt Jc E x d * G Jc (cut E x (↑d + 1)) ({x + dir d} ∆ {a})) * G2 E b c + (∑ d, wt Jc E x d * G Jc (cut E x (↑d + 1)) ({x + dir d} ∆ {b})) * G2 E a c + (∑ d, wt Jc E x d * G Jc (cut E x (↑d + 1)) ({x + dir d} ∆ {c})) * G2 E a b
  simp only [sum_mul, ← sum_add_distrib, mul_assoc, ← mul_add]
  --> ⊢ … ≤ ∑ x_1, wt Jc E x x_1 * (G Jc (cut E x (↑x_1 + 1)) ({x + dir x_1} ∆ {a}) * G2 E b c + G Jc (cut E x (↑x_1 + 1)) ({x + dir x_1} ∆ {b}) * G2 E a c + G Jc (cut E x (↑x_1 + 1)) ({x + dir x_1} ∆ {c}) * G2 E a b)
  have m (n y z a b) : G2 (cut E x n) y z * G2 (cut E x n) a b ≤ _ := mul_le_mul_of_nonneg_left (G_mono _ (cut_sub _ _ _) _) G2_nonneg
  --> m : ∀ (n : ℕ) (y z a b : Cyl L), G2 (cut E x n) y z * G2 (cut E x n) a b ≤ G2 (cut E x n) y z * G Jc E ({a} ∆ {b})
  exact sum_le_sum fun d _ => wt_mul_le _ fun hd => (ih _ (cut_ssub hd) (hE.cut _ _) _).trans (add_le_add_three (m ..) (m ..) (m ..))

lemma G_insert (h : s(a, x) ∉ E) (A : Finset (Cyl L)) :
    (1 + tt * G2 E a x) * G Jc (insert s(a, x) E) A = G Jc E A + tt * G Jc E ({x} ∆ ({a} ∆ A)) := by
  have := G_erase Jc (insert s(a, x) E) s(a, x) A
  --> this : (1 + loop Jc (insert s(a, x) E) s(a, x)) * G Jc (insert s(a, x) E) A = G Jc ((insert s(a, x) E).erase s(a, x)) A + act Jc (insert s(a, x) E) s(a, x) * G Jc ((insert s(a, x) E).erase s(a, x)) (bd s(a, x) ∆ A)
  rwa [loop, act, if_pos (mem_insert_self ..), erase_insert h, bd_mk, symmDiff_assoc, symmDiff_left_comm] at this

lemma G2_insert (hE : NN E) (h : s(a, x) ∉ E) (b c : Cyl L) :
    |G2 (insert s(a, x) E) b c - G2 E b c| ≤ tt * G2 E a b * G2 E x c + tt * G2 E x b * G2 E a c := by
  have h0 := sub_nonneg.2 (G_mono Jc (subset_insert s(a, x) E) ({b} ∆ {c}))
  --> h0 : 0 ≤ G Jc (insert s(a, x) E) ({b} ∆ {c}) - G Jc E ({b} ∆ {c})
  have h1 := mul_le_mul_of_nonneg_left (lebowitz hE x a b c) tt_pos.le
  --> h1 : tt * G Jc E ({x} ∆ ({a} ∆ ({b} ∆ {c}))) ≤ tt * (G2 E x a * G2 E b c + G2 E x b * G2 E a c + G2 E x c * G2 E a b)
  have h2 := G_insert h ({b} ∆ {c})
  --> h2 : (1 + tt * G2 E a x) * G Jc (insert s(a, x) E) ({b} ∆ {c}) = G Jc E ({b} ∆ {c}) + tt * G Jc E ({x} ∆ ({a} ∆ ({b} ∆ {c})))
  change 0 ≤ G2 _ b c - G2 E b c at h0
  --> h0 : 0 ≤ G2 (insert s(a, x) E) b c - G2 E b c
  change _ * G2 _ b c = G2 E b c + _ at h2
  --> h2 : (1 + tt * G2 E a x) * G2 (insert s(a, x) E) b c = G2 E b c + tt * G Jc E ({x} ∆ ({a} ∆ ({b} ∆ {c})))
  rw [G2_comm E x a] at h1
  --> h1 : … ≤ tt * (G2 E a x * G2 E b c + G2 E x b * G2 E a c + G2 E x c * G2 E a b)
  linarith only [abs_of_nonneg h0, h1, h2, mul_nonneg (mul_nonneg tt_pos.le (G2_nonneg : 0 ≤ G2 E a x)) h0]

def kap : ℝ := 0.1489 / 0.97782879

open Classical in
def flux (S : Set (Sym2 (Cyl L))) (x : Cyl L) (d : Fin 6) : (Cyl L → ℝ) →ₗ[ℝ] ℝ :=
  (if bond x d ∈ S then kap else 0) • (.proj (x + dir d) - (0.1489 : ℝ) • .proj x)

/-- The Bethe Hessian. -/
def hes (S : Set (Sym2 (Cyl L))) (x : Cyl L) : (Cyl L → ℝ) →ₗ[ℝ] ℝ := .proj x - ∑ d, flux S x d

lemma flux_in (h : bond x d ∈ S) : flux S x d u = kap * (u (x + dir d) - 0.1489 * u x) := by rw [flux, if_pos h]; /-> ⊢ (kap • (LinearMap.proj (x + dir d) - 0.1489 • LinearMap.proj x)) u = kap * (u (x + dir d) - 0.1489 * u x) -/ rfl

lemma flux_out (h : bond x d ∉ S) : flux S x d u = 0 := by rw [flux, if_neg h]; /-> ⊢ (0 • (LinearMap.proj (x + dir d) - 0.1489 • LinearMap.proj x)) u = 0 -/ exact zero_mul _

lemma hes_eq : hes S x u = u x - ∑ d, flux S x d u := congrArg (u x - ·) (LinearMap.sum_apply ..)

attribute [irreducible] flux hes

lemma hes_lone (h : ∀ d, bond x d ∉ S) : hes S x u = u x := by rw [hes_eq, sum_eq_zero fun d _ => flux_out (h d), sub_zero]

lemma flux_rev (h : bond x d ∈ S) (u : Cyl L → ℝ) : flux S x d u = 0.1489 * (u (x + dir d) - flux S (x + dir d) d.rev u) ∧
    flux S (x + dir d) d.rev u = 0.1489 * (u x - flux S x d u) := by
  rw [flux_in h, flux_in ((bond_rev x d).symm ▸ h), dir_rev, add_neg_cancel_right, kap]
  --> ⊢ 0.1489 / 0.97782879 * (u (x + dir d) - 0.1489 * u x) = 0.1489 * (u (x + dir d) - 0.1489 / 0.97782879 * (u x - 0.1489 * u (x + dir d))) ∧ 0.1489 / 0.97782879 * (u x - 0.1489 * u (x + dir d)) = 0.1489 * (u x - 0.1489 / 0.97782879 * (u (x + dir d) - 0.1489 * u x))
  constructor <;> ring

lemma flux_nonneg {C : ℝ} (hC : ∀ x d, bond x d ∈ S → |u x| ≤ C) (h : ∀ x d, bond x d ∈ S → 0 ≤ hes S x u) (x d) :
    0 ≤ flux S x d u := by
  obtain ⟨m, hm⟩ := Real.exists_isGLB (Set.range_nonempty fun p : _ × _ => min (flux S p.1 p.2 u) 0) ⟨-|C|, Set.forall_mem_range.2 fun ⟨x, d⟩ => by
    --> x✝ : Cyl L × Fin 6  ⊢ -|C| ≤ min ((flux S (x, d).1 (x, d).2) u) 0
    refine le_min ?_ (neg_nonpos.2 (abs_nonneg C))
    --> ⊢ -|C| ≤ (flux S (x, d).1 (x, d).2) u
    by_cases e : bond x d ∈ S
    --> e : bond x d ∈ S
    · rw [flux_in e, kap]
      --> ⊢ -|C| ≤ 0.1489 / 0.97782879 * (u (x + dir d) - 0.1489 * u x)
      linarith only [abs_le.1 (hC x d e), abs_le.1 (hC _ _ ((bond_rev x d).symm ▸ e)), le_abs_self C]
    --> e : bond x d ∉ S
    · simp [flux_out e]⟩
  --> m : ℝ;  hm : IsGLB (Set.range fun p => min ((flux S p.1 p.2) u) 0) m
  have le (x d) := le_min_iff.1 (hm.1 ⟨(x, d), rfl⟩)
  --> le : ∀ (x : Cyl L) (d : Fin 6), m ≤ (flux S (x, d).1 (x, d).2) u ∧ m ≤ 0
  suffices 0.7445 * m ≤ m by linarith only [this, (le x d).1]
  refine hm.2 (Set.forall_mem_range.2 fun ⟨x, d⟩ => ?_)
  --> x✝ : Cyl L × Fin 6  ⊢ 0.7445 * m ≤ min ((flux S (x, d).1 (x, d).2) u) 0
  have m0 : 0.7445 * m ≤ 0 := by linarith only [(le x d).2]
  by_cases e : bond x d ∈ S
  --> e : bond x d ∈ S
  · have h1 := single_le_sum (fun k _ => sub_nonneg.2 (le (x + dir d) k).1) (mem_univ d.rev)
    --> h1 : (flux S (x + dir d, d.rev).1 (x + dir d, d.rev).2) u - m ≤ ∑ x_1, ((flux S (x + dir d, x_1).1 (x + dir d, x_1).2) u - m)
    simp only [sum_sub_distrib, sum_const, card_fin, nsmul_eq_mul, Nat.cast_ofNat] at h1
    --> h1 : (flux S (x + dir d) d.rev) u - m ≤ ∑ x_1, (flux S (x + dir d) x_1) u - 6 * m
    exact le_min (by linarith only [h1, (h _ _ ((bond_rev x d).symm ▸ e)).trans_eq hes_eq, (flux_rev e u).1]) m0
  --> e : bond x d ∉ S
  · rwa [flux_out e, min_self]

lemma hes_anti (h : S ⊆ S') (h0 : ∀ d, 0 ≤ flux S' x d u) : (∀ d, flux S x d u ≤ flux S' x d u) ∧ hes S' x u ≤ hes S x u := by
  have this (d) : flux S x d u ≤ flux S' x d u := by
    by_cases e : bond x d ∈ S
    --> e : bond x d ∈ S
    exacts [((flux_in e).trans (flux_in (h e)).symm).le, (flux_out e).trans_le (h0 d)]
  exact ⟨this, by grw [hes_eq, hes_eq, this]⟩

lemma exists_ends (E : Bonds L) : ∃ K : Finset (Cyl L), ∀ x d, bond x d ∈ E → x ∈ K :=
  ⟨E.biUnion Sym2.toFinset, fun _ _ h => mem_biUnion.2 ⟨_, h, Sym2.mem_toFinset.2 (Sym2.mem_mk_left ..)⟩⟩

lemma hes_cmp (h : ∀ x d, bond x d ∈ E → hes E x u ≤ hes E x v) (x : Cyl L) :
    (∀ d, flux E x d u ≤ flux E x d v) ∧ u x - hes E x u ≤ v x - hes E x v := by
  obtain ⟨K, hK⟩ := exists_ends E
  --> K : Finset (Cyl L);  hK : ∀ (x : Cyl L) (d : Fin 6), bond x d ∈ E → x ∈ K
  have := flux_nonneg (S := E) (fun x d e => single_le_sum (fun x _ => abs_nonneg ((v - u) x)) (hK x d e))
  --> this : (∀ (x : Cyl L) (d : Fin 6), bond x d ∈ ↑E → 0 ≤ (hes (↑E) x) fun x => (v - u) x) → ∀ (x : Cyl L) (d : Fin 6), 0 ≤ (flux (↑E) x d) fun x => (v - u) x
  simp only [LinearMap.map_sub, sub_nonneg] at this
  --> this : (∀ (x : Cyl L) (d : Fin 6), bond x d ∈ ↑E → (hes (↑E) x) u ≤ (hes (↑E) x) v) → ∀ (x : Cyl L) (d : Fin 6), (flux (↑E) x d) u ≤ (flux (↑E) x d) v
  exact ⟨this h x, by grw [hes_eq, hes_eq, sub_sub_cancel, sub_sub_cancel, this h x]⟩

lemma le_of_hes (h : ∀ x, hes E x u ≤ hes E x v) (x : Cyl L) : u x ≤ v x := by
  linarith only [h x, (hes_cmp (fun x _ _ => h x) x).2]

lemma eq_of_hes (h : ∀ x, hes E x u = hes E x v) : u = v :=
  le_antisymm (le_of_hes fun x => (h x).le) (le_of_hes fun x => (h x).ge)

lemma exists_gf (E : Bonds L) (y : Cyl L) : ∃ u, ∀ x, hes E x u = if x = y then 1 else 0 := by
  obtain ⟨K, hK⟩ := exists_ends (insert (bond y 0) E)
  --> K : Finset (Cyl L);  hK : ∀ (x : Cyl L) (d : Fin 6), bond x d ∈ insert (bond y 0) E → x ∈ K
  let e := Function.ExtendByZero.linearMap ℝ (Subtype.val : K → _)
  have out (u) {x} (h : x ∉ K) : hes E x (e u) = 0 :=
    (hes_lone fun d c => h (hK x d (mem_insert_of_mem c))).trans (Function.extend_val_apply' h)
  obtain ⟨u, hu⟩ := LinearMap.surjective_of_injective (f := .pi fun x : K => hes (SetLike.coe E) x.1 ∘ₗ e) (fun u v h =>
    Function.extend_injective Subtype.val_injective (0 : Cyl L → ℝ) (eq_of_hes (E := E) fun x =>
      if c : x ∈ K then congrFun h ⟨x, c⟩ else (out u c).trans (out v c).symm)) fun x => if x = y then 1 else 0
  --> u : ↥K → ℝ;  hu : (LinearMap.pi fun x => hes ↑E ↑x ∘ₗ e) u = fun x => if ↑x = y then 1 else 0
  exact ⟨e u, fun x => if c : x ∈ K then congrFun hu ⟨x, c⟩ else
    (out u c).trans (if_neg (ne_of_mem_of_not_mem (hK y 0 (mem_insert_self ..)) c).symm).symm⟩

def gf (E : Bonds L) (y : Cyl L) : Cyl L → ℝ := (exists_gf E y).choose

lemma hes_gf : hes E x (gf E a) = if x = a then 1 else 0 := (exists_gf E a).choose_spec x

attribute [irreducible] gf

lemma gf_pos (E : Bonds L) (y x : Cyl L) : (∀ d, 0 ≤ flux E x d (gf E y)) ∧ (if x = y then 1 else 0) ≤ gf E y x := by
  simpa only [hes_gf, LinearMap.map_zero, Pi.zero_apply, sub_self, sub_nonneg] using
    hes_cmp (E := E) (u := 0) (v := gf E y) (fun x _ _ => by rw [hes_gf, LinearMap.map_zero]; positivity) x

lemma gf_nonneg : 0 ≤ gf E a x := (ite_nonneg zero_le_one le_rfl).trans (gf_pos E a x).2

lemma one_le_gf (E : Bonds L) (x : Cyl L) : 1 ≤ gf E x x := (if_pos rfl).ge.trans (gf_pos E x x).2

lemma gf_mono (h : E ⊆ E') : gf E a x ≤ gf E' a x :=
  le_of_hes (fun x => (hes_gf.trans hes_gf.symm).trans_le (hes_anti (coe_subset.2 h) (gf_pos E' a x).1).2) x

lemma gf_update (h : bond a d ∉ E) (y : Cyl L) : letI g := gf (insert (bond a d) E) y
    ∃ p ≥ (0 : ℝ), ∃ q ≥ (0 : ℝ), (p = 0.1489 * (g (a + dir d) - q) ∧ q = 0.1489 * (g a - p)) ∧
      ∀ x, g x = gf E y x + p * gf E a x + q * gf E (a + dir d) x := by
  refine ⟨_, (gf_pos _ y a).1 d, _, (gf_pos _ y _).1 _, flux_rev (mem_coe.2 (mem_insert_self _ E)) _, ?_⟩
  --> ⊢ ∀ (x : Cyl L), gf (insert (bond a d) E) y x = gf E y x + (flux (↑(insert (bond a d) E)) a d) (gf (insert (bond a d) E) y) * gf E a x + (flux (↑(insert (bond a d) E)) (a + dir d) d.rev) (gf (insert (bond a d) E) y) * gf E (a + dir d) x
  have hg (x) : hes _ x (gf (insert (bond a d) E) y) = _ := hes_gf
  --> hg : ∀ (x : Cyl L), (hes (↑(insert (bond a d) E)) x) (gf (insert (bond a d) E) y) = if x = y then 1 else 0
  have hS (e) : e ∈ SetLike.coe (insert (bond a d) E) ↔ _ := mem_insert
  --> hS : ∀ (e : Sym2 (Cyl L)), e ∈ ↑(insert (bond a d) E) ↔ e = bond a d ∨ e ∈ E
  generalize gf (insert _ E) y = g, SetLike.coe (insert _ E) = S at *
  --> g : Cyl L → ℝ;  S : Set (Sym2 (Cyl L));  hg : ∀ (x : Cyl L), (hes S x) g = if x = y then 1 else 0
  --> hS : ∀ (e : Sym2 (Cyl L)), e ∈ S ↔ e = bond a d ∨ e ∈ E
  --> ⊢ ∀ (x : Cyl L), g x = gf E y x + (flux S a d) g * gf E a x + (flux S (a + dir d) d.rev) g * gf E (a + dir d) x
  refine congrFun (eq_of_hes (E := E) (v := gf E y + flux S a d g • gf E a + flux S (a + dir d) d.rev g • gf E (a + dir d)) fun x => ?_)
  --> x : Cyl L
  --> ⊢ (hes (↑E) x) g = (hes (↑E) x) (gf E y + (flux S a d) g • gf E a + (flux S (a + dir d) d.rev) g • gf E (a + dir d))
  have this (k) : flux S x k g = flux E x k g + (if d = k ∧ x = a then flux S a d g else 0) +
      if d.rev = k ∧ x = a + dir d then flux S (a + dir d) d.rev g else 0 := by
    have ne := (by decide : ∀ d : Fin 6, d.rev ≠ d) d
    --> ne : d.rev ≠ d
    by_cases e : bond x k = bond a d
    --> e : bond x k = bond a d
    · rw [flux_out (show bond x k ∉ SetLike.coe E from e ▸ h)]
      --> ⊢ (flux S x k) g = (0 + …) + …
      rcases bond_eq.1 e with ⟨rfl, rfl⟩ | ⟨rfl, rfl⟩ <;> simp only [ne, ne.symm, false_and, and_self, if_true, if_false, add_zero, zero_add]
    --> e : ¬bond x k = bond a d
    rw [if_neg fun c => e (bond_eq.2 (.inl c)), if_neg fun c => e (bond_eq.2 (.inr c)), add_zero, add_zero]
    --> ⊢ (flux S x k) g = (flux (↑E) x k) g
    by_cases c : bond x k ∈ E
    --> c : bond x k ∈ E
    exacts [(flux_in ((hS _).2 (.inr c))).trans (flux_in c).symm, (flux_out fun h => ((hS _).1 h).elim e c).trans (flux_out c).symm]
  simp only [LinearMap.map_add, LinearMap.map_smul, hes_gf, ← hg, smul_eq_mul, mul_boole]
  --> ⊢ (hes (↑E) x) g = ((hes S x) g + if x = a then (flux S a d) g else 0) + if x = a + dir d then (flux S (a + dir d) d.rev) g else 0
  simp only [hes_eq, this, sum_add_distrib, ite_and, Fintype.sum_ite_eq]
  --> ⊢ g x - ∑ d, (flux (↑E) x d) g = (g x - ((∑ d, (flux (↑E) x d) g + if x = a then (flux S a d) g else 0) + …) + if x = a then (flux S a d) g else 0) + if x = a + dir d then (flux S (a + dir d) d.rev) g else 0
  ring

lemma gf_insert (h : bond a d ∉ E) (y x : Cyl L) :
    gf E y x + tt * gf E a x * gf E y (a + dir d) + tt * gf E (a + dir d) x * gf E y a ≤ gf (insert (bond a d) E) y x := by
  obtain ⟨p, p0, q, q0, ⟨hp, hq⟩, e⟩ := gf_update h y
  --> p : ℝ;  p0 : p ≥ 0;  q : ℝ;  q0 : q ≥ 0
  --> e : ∀ (x : Cyl L), gf (insert (bond a d) E) y x = gf E y x + p * gf E a x + q * gf E (a + dir d) x
  --> hp : p = 0.1489 * (gf (insert (bond a d) E) y (a + dir d) - q)
  --> hq : q = 0.1489 * (gf (insert (bond a d) E) y a - p)
  have {p q : ℝ} (p0 : 0 ≤ p) (q0 : 0 ≤ q) (a b) (hp : p = 0.1489 * (gf E y b + p * gf E a b + q * gf E b b - q)) :
      tt * gf E a x * gf E y b ≤ p * gf E a x := (mul_right_comm ..).trans_le (mul_le_mul_of_nonneg_right (by
    --> h : bond a✝ d ∉ E;  p0✝ : p✝ ≥ 0;  q0✝ : q✝ ≥ 0
    --> e : ∀ (x : Cyl L), gf (insert (bond a✝ d) E) y x = gf E y x + p✝ * gf E a✝ x + q✝ * gf E (a✝ + dir d) x
    --> hp✝ : p✝ = 0.1489 * (gf (insert (bond a✝ d) E) y (a✝ + dir d) - q✝)
    --> hq : q✝ = 0.1489 * (gf (insert (bond a✝ d) E) y a✝ - p✝);  p0 : 0 ≤ p;  q0 : 0 ≤ q;  b : Cyl L
    --> hp : p = 0.1489 * (gf E y b + p * gf E a b + q * gf E b b - q)  ⊢ tt * gf E y b ≤ p
    linarith only [hp, mul_nonneg p0 (gf_nonneg : 0 ≤ gf E a b), le_mul_of_one_le_right q0 (one_le_gf E b),
      mul_le_mul_of_nonneg_right tt_bounds.2 (gf_nonneg : 0 ≤ gf E y b)]) gf_nonneg)
  rw [e] at hp hq ⊢
  --> hp : p = 0.1489 * (gf E y (a + dir d) + p * gf E a (a + dir d) + q * gf E (a + dir d) (a + dir d) - q)
  --> hq : q = 0.1489 * (gf E y a + p * gf E a a + q * gf E (a + dir d) a - p)
  --> ⊢ … ≤ gf E y x + p * gf E a x + q * gf E (a + dir d) x
  exact add_le_add_three le_rfl (this p0 q0 _ _ hp) (this q0 p0 _ _ (by rwa [add_right_comm]))

lemma gf_empty : gf ∅ a x = if x = a then 1 else 0 := (hes_lone fun _ => notMem_empty _).symm.trans hes_gf

lemma gf_comm (hE : NN E) : ∀ x y, gf E x y = gf E y x := by
  refine hE.grow (P := fun E => ∀ x y, gf E x y = gf E y x) (empty_subset _)
    (fun x y => by simp only [gf_empty, eq_comm]) fun E a d _ h _ _ ih x y => ?_
  --> hE : NN E✝;  E : Finset (Sym2 (Cyl L));  a : Cyl L;  d : Fin 6;  h : bond a d ∉ E;  x✝¹ : ∅ ⊆ E
  --> x✝ : insert (bond a d) E ⊆ E✝;  ih : ∀ (x y : Cyl L), gf E x y = gf E y x;  x y : Cyl L
  --> ⊢ gf (insert (bond a d) E) x y = gf (insert (bond a d) E) y x
  obtain ⟨p, -, q, -, ⟨hp, hq⟩, e⟩ := gf_update h x
  --> p q : ℝ
  --> e : ∀ (x_1 : Cyl L), gf (insert (bond a d) E) x x_1 = gf E x x_1 + p * gf E a x_1 + q * gf E (a + dir d) x_1
  --> hp : p = 0.1489 * (gf (insert (bond a d) E) x (a + dir d) - q)
  --> hq : q = 0.1489 * (gf (insert (bond a d) E) x a - p)
  obtain ⟨p', -, q', -, ⟨hp', hq'⟩, e'⟩ := gf_update h y
  --> p' q' : ℝ
  --> e' : ∀ (x : Cyl L), gf (insert (bond a d) E) y x = gf E y x + p' * gf E a x + q' * gf E (a + dir d) x
  --> hp' : p' = 0.1489 * (gf (insert (bond a d) E) y (a + dir d) - q')
  --> hq' : q' = 0.1489 * (gf (insert (bond a d) E) y a - p')
  simp only [e, e', ih x a, ih y a, ih x (a + dir d), ih y (a + dir d), ih (a + dir d) a] at hp hq hp' hq' ⊢
  --> hp : p = 0.1489 * (gf E (a + dir d) x + p * gf E a (a + dir d) + q * gf E (a + dir d) (a + dir d) - q)
  --> hq : q = 0.1489 * (gf E a x + p * gf E a a + q * gf E a (a + dir d) - p)
  --> hp' : p' = 0.1489 * (gf E (a + dir d) y + p' * gf E a (a + dir d) + q' * gf E (a + dir d) (a + dir d) - q')
  --> hq' : q' = 0.1489 * (gf E a y + p' * gf E a a + q' * gf E a (a + dir d) - p')
  --> ⊢ gf E x y + p * gf E a y + q * gf E (a + dir d) y = gf E y x + p' * gf E a x + q' * gf E (a + dir d) x
  linear_combination ih x y + (p' * hq + q' * hp - p * hq' - q * hp') / 0.1489

lemma G2_le_gf (hE : NN E) : ∀ x y, G2 E x y ≤ gf E x y := by
  refine hE.grow (P := fun E => ∀ x y, G2 E x y ≤ gf E x y) (empty_subset _) (fun x y => ?_) fun E a d hE h _ _ ih x y => ?_
  --> x y : Cyl L  ⊢ G2 ∅ x y ≤ gf ∅ x y
  · rcases eq_or_ne x y with rfl | e
    --> ⊢ G2 ∅ x x ≤ gf ∅ x x
    exacts [(G2_self ..).trans_le (one_le_gf ..), (G2_lone (hE.mono (empty_subset _)) (fun _ => notMem_empty _) e).trans_le gf_nonneg]
  --> hE✝ : NN E✝;  E : Finset (Sym2 (Cyl L));  a : Cyl L;  d : Fin 6;  h : bond a d ∉ E;  x✝¹ : ∅ ⊆ E
  --> x✝ : insert (bond a d) E ⊆ E✝;  ih : ∀ (x y : Cyl L), G2 E x y ≤ gf E x y;  x y : Cyl L
  --> ⊢ G2 (insert (bond a d) E) x y ≤ gf (insert (bond a d) E) x y
  have m (a b) := mul_le_mul_of_nonneg_left (mul_le_mul (G2_comm E x a ▸ ih x a) (ih b y) G2_nonneg gf_nonneg) tt_pos.le
  --> m : ∀ (a b : Cyl L), tt * (G2 E a x * G2 E b y) ≤ tt * (gf E x a * gf E b y)
  have : G2 (insert (bond a d) E) x y - _ ≤ _ := le_of_abs_le (G2_insert hE h x y)
  --> this : G2 (insert (bond a d) E) x y - G2 E x y ≤ tt * G2 E a x * G2 E (a + dir d) y + tt * G2 E (a + dir d) x * G2 E a y
  linarith only [this, gf_insert h x y, ih x y, m a (a + dir d), m (a + dir d) a]

/-- The field of the charges `m` on level `z`. -/
def fld (E : Bonds L) (z : ℤ) (m : Tor L → ℝ) (x : Cyl L) : ℝ := ∑ v, m v * gf E (z, v) x

lemma map_comb {ι : Type} [Fintype ι] (φ : (Cyl L → ℝ) →ₗ[ℝ] ℝ) (c : ι → ℝ) (u : ι → Cyl L → ℝ) :
    φ (fun x => ∑ i, c i * u i x) = ∑ i, c i * φ (u i) :=
  (congrArg φ (sum_fn _ fun i => c i • u i).symm).trans ((map_sum ..).trans (sum_congr rfl fun _ _ => φ.map_smul ..))

lemma hes_fld : hes E x (fld E z m) = if x.1 = z then m x.2 else 0 :=
  (map_comb ..).trans (by simp [hes_gf, Prod.ext_iff, ite_and])

lemma fld_nonneg (m0 : 0 ≤ m) : 0 ≤ fld E z m x := sum_nonneg fun v _ => mul_nonneg (m0 v) gf_nonneg

lemma fld_mono (m0 : 0 ≤ m) (h : E ⊆ E') : fld E z m x ≤ fld E' z m x :=
  sum_le_sum fun v _ => mul_le_mul_of_nonneg_left (gf_mono h) (m0 v)

lemma fld_insert (m0 : 0 ≤ m) (h : bond a d ∉ E) (x : Cyl L) :
    fld E z m x + tt * gf E a x * fld E z m (a + dir d) + tt * gf E (a + dir d) x * fld E z m a ≤ fld (insert (bond a d) E) z m x := by
  simp only [fld, mul_sum, ← sum_add_distrib]
  --> ⊢ ∑ x_1, (m x_1 * gf E (z, x_1) x + tt * gf E a x * (m x_1 * gf E (z, x_1) (a + dir d)) + tt * gf E (a + dir d) x * (m x_1 * gf E (z, x_1) a)) ≤ ∑ v, m v * gf (insert (bond a d) E) (z, v) x
  exact sum_le_sum fun v _ => le_of_eq_of_le (by ring) (mul_le_mul_of_nonneg_left (gf_insert h ..) (m0 v))

/-- The Simon-Lieb inequality. -/
lemma gf_cross (ha : z ≤ a.1) (hx : x.1 < z) : gf E a x ≤ fld E (z - 1) (fun v => kap * gf E a (z, v)) x := by
  have k0 (x) : 0 ≤ kap * gf E a x := mul_nonneg (by norm_num [kap]) gf_nonneg
  let u (x) := if x.1 < z then gf E a x else 0
  refine (if_pos hx).ge.trans (le_of_hes (E := E) (u := u) (fun x => ?_) x)
  --> hx : x✝.1 < z  ⊢ (hes (↑E) x) u ≤ (hes (↑E) x) (fld E (z - 1) fun v => kap * gf E a (z, v))
  rw [hes_fld, hes_eq]
  --> ⊢ u x - ∑ d, (flux (↑E) x d) u ≤ if x.1 = z - 1 then kap * gf E a (z, x.2) else 0
  by_cases h : x.1 < z
  --> h : x.1 < z
  · rw [show u x = _ from if_pos h, sub_eq_zero.1 (hes_eq.symm.trans (hes_gf.trans (if_neg (by rintro rfl; omega : x ≠ a)))),
      ← sum_sub_distrib]
    --> ⊢ ∑ x_1, ((flux (↑E) x x_1) (gf E a) - (flux (↑E) x x_1) u) ≤ if x.1 = z - 1 then kap * gf E a (z, x.2) else 0
    refine (sum_le_sum fun d _ => ?_).trans (Fintype.sum_ite_eq' 0 fun _ => _).le
    --> hx : x✝¹.1 < z;  d : Fin 6;  x✝ : d ∈ univ
    --> ⊢ (flux (↑E) x d) (gf E a) - (flux (↑E) x d) u ≤ if d = 0 then … else 0
    by_cases e : bond x d ∈ SetLike.coe E
    --> e : bond x d ∈ ↑E
    · simp only [flux_in e, u, if_pos h, add_dir_fst]
      --> ⊢ kap * (gf E a (x + dir d) - 0.1489 * gf E a x) - kap * ((if x.1 + dz d < z then gf E a (x + dir d) else 0) - 0.1489 * gf E a x) ≤ …
      by_cases c : x.1 + dz d < z
      --> c : x.1 + dz d < z
      · rw [if_pos c, sub_self]; /-> ⊢ 0 ≤ if d = 0 then if x.1 = z - 1 then kap * gf E a (z, x.2) else 0 else 0 -/ exact ite_nonneg (ite_nonneg (k0 _) le_rfl) le_rfl
      --> c : ¬x.1 + dz d < z
      obtain ⟨rfl, rfl⟩ : d = 0 ∧ z = x.1 + 1 := by have := dz_cases d; omega
      --> ⊢ kap * (gf E a (x + dir 0) - 0.1489 * gf E a x) - kap * ((if x.1 + dz 0 < x.1 + 1 then gf E a (x + dir 0) else 0) - 0.1489 * gf E a x) ≤ if 0 = 0 then if x.1 = x.1 + 1 - 1 then kap * gf E a (x.1 + 1, x.2) else 0 else 0
      rw [if_neg c, if_pos rfl, if_pos (by omega), show x + dir 0 = (x.1 + 1, x.2) from Prod.ext rfl (add_zero _)]
      --> ⊢ kap * (gf E a (x.1 + 1, x.2) - 0.1489 * gf E a x) - kap * (0 - 0.1489 * gf E a x) ≤ kap * gf E a (x.1 + 1, x.2)
      linarith only
    --> e : bond x d ∉ ↑E
    · rw [flux_out e, flux_out e, sub_self]; exact ite_nonneg (ite_nonneg (k0 _) le_rfl) le_rfl
  --> h : ¬x.1 < z
  refine (sub_nonpos.2 ((if_neg h).trans_le (sum_nonneg fun d _ => ?_))).trans (ite_nonneg (k0 _) le_rfl)
  --> hx : x✝¹.1 < z;  d : Fin 6;  x✝ : d ∈ univ  ⊢ 0 ≤ (flux (↑E) x d) u
  by_cases e : bond x d ∈ SetLike.coe E
  --> e : bond x d ∈ ↑E
  · simpa only [flux_in e, u, if_neg h, mul_zero, sub_zero, mul_ite] using ite_nonneg (k0 _) le_rfl
  --> e : bond x d ∉ ↑E
  · exact (flux_out e).ge

lemma le_fld (hE : Full s E) (hs : s ≤ 0) (hx : x.1 = s) : 1.89 ≤ fld E s 1 x := by
  let u (x : Cyl L) : ℝ := if x.1 = s then 1.89 else 0
  refine (if_pos hx).ge.trans (le_of_hes (E := E) (u := u) (fun x => ?_) x)
  --> hx : x✝.1 = s  ⊢ (hes (↑E) x) u ≤ (hes (↑E) x) (fld E s 1)
  have this (d) : (if x.1 = s then if dz d = 0 then 0.244 else -0.043 else 0) ≤ flux E x d u := by
    by_cases e : bond x d ∈ SetLike.coe E
    --> e : bond x d ∈ ↑E
    · simp only [flux_in e, u, add_dir_fst, kap]
      --> ⊢ … ≤ 0.1489 / 0.97782879 * ((if x.1 + dz d = s then 1.89 else 0) - 0.1489 * if x.1 = s then 1.89 else 0)
      split_ifs <;> first | norm_num1; done | omega
    --> e : bond x d ∉ ↑E
    · rw [flux_out e]
      --> ⊢ (if x.1 = s then if dz d = 0 then 0.244 else -43e-3 else 0) ≤ 0
      split_ifs
      --> h✝ : dz d = 0  ⊢ 0.244 ≤ 0
      exacts [(e ((hE.mem x d (by omega) (by omega)).2 (by omega))).elim, by norm_num, le_rfl]
  grw [hes_fld, hes_eq, ← this, Fin.sum_univ_six]
  --> ⊢ u x - ((((((if x.1 = s then if dz 0 = 0 then 0.244 else -43e-3 else 0) + if x.1 = s then if dz 1 = 0 then 0.244 else -43e-3 else 0) + if x.1 = s then if dz 2 = 0 then 0.244 else -43e-3 else 0) + if x.1 = s then if dz 3 = 0 then 0.244 else -43e-3 else 0) + if x.1 = s then if dz 4 = 0 then 0.244 else -43e-3 else 0) + if x.1 = s then if dz 5 = 0 then 0.244 else -43e-3 else 0) ≤ if x.1 = s then 1 x.2 else 0
  by_cases h : x.1 = s <;> norm_num [u, h]

end
end Ising.A
end

section -- A.Wave
/-! Plane waves bound the Green function, and the part of it that is reflected from below a level. -/

namespace Ising.A
open Finset Real
noncomputable section

variable {L : Shape} {S S' : Set (Sym2 (Cyl L))} {E : Bonds L} {u : Cyl L → ℝ} {x : Cyl L} {s z : ℤ} {l : ℝ} {c m : Tor L → ℝ}

/-- The transverse mode `c` decays by `l` per level. -/
structure Mode (l : ℝ) (c : Tor L → ℝ) : Prop where
  pos : 0 < l
  le : l ≤ 0.3183
  abs : ∀ v, |c v| ≤ 1
  eq : ∀ v, c (v + ex) + c (v + -ex) + (c (v + ey) + c (v + -ey)) = (1.11085605 / 0.1489 - l - l⁻¹) * c v

def wave (l : ℝ) (c : Tor L → ℝ) (z : ℤ) (x : Cyl L) : ℝ := l ^ (x.1 - z).natAbs * c x.2

def amp (l : ℝ) : ℝ := 0.97782879 / 0.1489 / (1 / l - l)

def bounce (l : ℝ) : ℝ := amp l * (l - 0.1489) / (1 / l - 0.1489)

lemma Mode.bounds (h : Mode l c) : 0 < 1 / l - l ∧ 0 < 1 / l - 0.1489 ∧ 0 < amp l ∧ amp l ≤ 2.326 ∧ |bounce l| ≤ 0.1317 := by
  have ⟨l0, l1, _, _⟩ := h
  --> l0 : 0 < l;  l1 : l ≤ 0.3183;  abs✝ : ∀ (v : Tor L), |c v| ≤ 1
  --> eq✝ : ∀ (v : Tor L), c (v + ex) + c (v + -ex) + (c (v + ey) + c (v + -ey)) = (1.11085605 / 0.1489 - l - l⁻¹) * c v
  have i := one_div_le_one_div_of_le l0 l1
  --> i : 1 / 0.3183 ≤ 1 / l
  have a : 0 < 1 / l - l := (sub_le_sub i l1).trans_lt' (by norm_num)
  have b : 0 < 1 / l - 0.1489 := (sub_le_sub_right i _).trans_lt' (by norm_num)
  have p : 0 < amp l := div_pos (by norm_num) a
  have q : amp l ≤ 2.326 := (div_le_iff₀ a).2 (by linarith only [i, l1])
  refine ⟨a, b, p, q, ?_⟩
  --> ⊢ |bounce l| ≤ 0.1317
  rw [bounce, abs_div, abs_mul, abs_of_pos p, abs_of_pos b, div_le_iff₀ b]
  --> ⊢ amp l * |l - 0.1489| ≤ 0.1317 * (1 / l - 0.1489)
  exact (mul_le_mul q ((abs_le (b := 0.1694)).2 ⟨by linarith only [l0], by linarith only [l1]⟩) (abs_nonneg _) (p.le.trans q)).trans (by linarith only [i])

lemma Mode.wave_le (h : Mode l c) (a : ℝ) : |a * wave l c z x| ≤ |a| * l ^ (x.1 - z).natAbs := by
  have := h.pos
  --> this : 0 < l
  rw [wave, abs_mul, abs_mul, abs_of_pos (pow_pos this _), ← mul_assoc]
  --> ⊢ |a| * l ^ (x.1 - z).natAbs * |c x.2| ≤ |a| * l ^ (x.1 - z).natAbs
  exact mul_le_of_le_one_right (by positivity) (h.abs _)

lemma Mode.hes_wave (h : Mode l c) : hes .univ x (wave l c z) = if x.1 = z then kap * (1 / l - l) * c x.2 else 0 := by
  have := mul_inv_cancel₀ h.pos.ne'
  --> this : l * l⁻¹ = 1
  simp only [hes_eq, flux_in (Set.mem_univ _), Fin.sum_univ_six, wave, dir_vals, Prod.fst_add, Prod.snd_add, add_zero, kap,
    add_sub_right_comm _ _ z, ← sub_eq_zero (b := z)]
  generalize x.1 - z = y
  --> y : ℤ  ⊢ (long)
  split_ifs with e
  --> e : y = 0  ⊢ (long)
  · simp only [e, zero_add, Int.natAbs_neg, Int.natAbs_one, Int.natAbs_zero]
    linear_combination -(0.1489 / 0.97782879 : ℝ) * h.eq x.2
  --> e : ¬y = 0  ⊢ (long)
  obtain ⟨n, hn⟩ := Nat.exists_eq_add_one_of_ne_zero (Int.natAbs_ne_zero.2 e)
  --> n : ℕ;  hn : y.natAbs = n + 1  ⊢ (long)
  have e : l ^ (y + 1).natAbs + l ^ (y + -1).natAbs = l ^ (n + 2) + l ^ n := by
    rcases lt_or_gt_of_ne e with e | e
    --> e : y < 0
    exacts [(add_comm ..).trans (by congr 2 <;> omega), by congr 2 <;> omega]
  rw [hn]
  linear_combination (0.1489 / 0.97782879 : ℝ) * (c x.2 * (l ^ n * this - e) - l ^ (n + 1) * h.eq x.2)

lemma flux_wave (h : x.1 ≤ z) : flux .univ x 5 (wave l c z) = kap * (l - 0.1489) * wave l c z x := by
  simp only [flux_in (Set.mem_univ _), wave, dir_vals, Prod.fst_add, Prod.snd_add, add_zero,
    show (x.1 + -1 - z).natAbs = (x.1 - z).natAbs + 1 by omega]
  --> ⊢ kap * (l ^ ((x.1 - z).natAbs + 1) * c x.2 - 0.1489 * (l ^ (x.1 - z).natAbs * c x.2)) = kap * (l - 0.1489) * (l ^ (x.1 - z).natAbs * c x.2)
  ring

lemma hes_above (hx : s ≤ x.1) (h : ∀ d, bond x d ∈ S' ↔ bond x d ∈ S ∧ s ≤ x.1 ∧ s ≤ x.1 + dz d) :
    hes S' x u = hes S x u + if x.1 = s then flux S x 5 u else 0 := by
  rw [hes_eq, hes_eq, sub_add, ← Fintype.sum_ite_eq' 5 fun d => ite _ (flux S x d u) 0, ← sum_sub_distrib]
  --> ⊢ u x - ∑ d, (flux S' x d) u = u x - ∑ x_1, ((flux S x x_1) u - if x_1 = 5 then if x.1 = s then (flux S x x_1) u else 0 else 0)
  refine congrArg _ (sum_congr rfl fun d _ => ?_)
  --> d : Fin 6;  x✝ : d ∈ univ
  --> ⊢ (flux S' x d) u = (flux S x d) u - if d = 5 then if x.1 = s then (flux S x d) u else 0 else 0
  have : d = 5 ∧ x.1 = s ↔ ¬s ≤ x.1 + dz d := by have := dz_cases d; omega
  rw [← ite_and]
  --> ⊢ (flux S' x d) u = (flux S x d) u - if d = 5 ∧ x.1 = s then (flux S x d) u else 0
  split_ifs with e
  --> e : d = 5 ∧ x.1 = s  ⊢ (flux S' x d) u = (flux S x d) u - (flux S x d) u
  · rw [sub_self, flux_out fun c => this.1 e ((h d).1 c).2.2]
  --> e : ¬(d = 5 ∧ x.1 = s)  ⊢ (flux S' x d) u = (flux S x d) u - 0
  by_cases c : bond x d ∈ S
  --> c : bond x d ∈ S
  · rw [sub_zero, flux_in c, flux_in ((h d).2 ⟨c, hx, this.not_left.1 e⟩)]
  --> c : bond x d ∉ S
  · rw [sub_zero, flux_out c, flux_out fun e => c ((h d).1 e).1]

lemma fld_modes {ι : Type} [Fintype ι] {l : ι → ℝ} {c : ι → Tor L → ℝ} (h : ∀ k, Mode (l k) (c k)) (hm : ∀ v, ∑ k, c k v = m v)
    (m0 : 0 ≤ m) (E : Bonds L) (z : ℤ) (x : Cyl L) : fld E z m x ≤ ∑ k, amp (l k) * l k ^ (x.1 - z).natAbs ∧ ∀ s ≤ z, s ≤ x.1 →
      fld E z m x - fld (above s E) z m x ≤ ∑ k, |bounce (l k)| * l k ^ ((s - z).natAbs + (x.1 - s).natAbs) := by
  have pos (S) (w : ι → ℝ) (z) := flux_nonneg (S := S) (u := fun x => ∑ k, w k * wave (l k) (c k) z x) fun _ _ _ =>
    (abs_sum_le_sum_abs ..).trans (sum_le_sum fun k _ => ((h k).wave_le _).trans
      (mul_le_of_le_one_right (abs_nonneg (w k)) (pow_le_one₀ (h k).pos.le ((h k).le.trans (by norm_num)))))
  --> pos : ∀ (S : Set (Sym2 (Cyl L))) (w : ι → ℝ) (z : ℤ), (∀ (x : Cyl L) (d : Fin 6), bond x d ∈ S → 0 ≤ (hes S x) fun x => ∑ k, w k * wave (l k) (c k) z x) → ∀ (x : Cyl L) (d : Fin 6), 0 ≤ (flux S x d) fun x => ∑ k, w k * wave (l k) (c k) z x
  let U (x) := ∑ k, amp (l k) * wave (l k) (c k) z x
  have hU (x) : hes .univ x U = if x.1 = z then m x.2 else 0 := by
    simp only [U, map_comb, (h _).hes_wave, mul_ite_zero, sum_ite_irrel, sum_const_zero, ← hm, amp, kap]
    --> ⊢ (if x.1 = z then ∑ x_1, 0.97782879 / 0.1489 / (1 / l x_1 - l x_1) * (0.1489 / 0.97782879 * (1 / l x_1 - l x_1) * c x_1 x.2) else 0) = if x.1 = z then ∑ k, c k x.2 else 0
    exact if_congr .rfl (sum_congr rfl fun k _ => by linear_combination c k x.2 * div_self (h k).bounds.1.ne') rfl
  have U0 : ∀ x d, 0 ≤ flux .univ x d U := pos _ _ _ fun x _ _ => (ite_nonneg (m0 _) le_rfl).trans (hU x).ge
  have anti (x) := hes_anti (Set.subset_univ E) (U0 x)
  --> anti : ∀ (x : Cyl L), (∀ (d : Fin 6), (flux (↑E) x d) U ≤ (flux Set.univ x d) U) ∧ (hes Set.univ x) U ≤ (hes (↑E) x) U
  have le (x) : hes E x (fld E z m) ≤ _ := (hes_fld.trans (hU x).symm).trans_le (anti x).2
  --> le : ∀ (x : Cyl L), (hes (↑E) x) (fld E z m) ≤ (hes (↑E) x) U
  refine ⟨(le_of_hes le x).trans (sum_le_sum fun k _ => (le_of_abs_le ((h k).wave_le _)).trans_eq
    (by rw [abs_of_pos (h k).bounds.2.2.1])), fun s hs hx => ?_⟩
  --> s : ℤ;  hs : s ≤ z;  hx : s ≤ x.1
  let D (x) := ∑ k, bounce (l k) * l k ^ (s - z).natAbs * wave (l k) (c k) s x
  have hD (x) (hx : s ≤ x.1) : hes {e | ∀ v ∈ e, s ≤ v.1} x D = if x.1 = s then flux .univ x 5 U else 0 := by
    rw [hes_above (S := .univ) hx fun d => by exact forall_mem_bond.trans (by simp)]
    --> ⊢ ((hes Set.univ x) D + if x.1 = s then (flux Set.univ x 5) D else 0) = …
    simp only [D, U, map_comb, (h _).hes_wave, mul_ite_zero, sum_ite_irrel, sum_const_zero, ← ite_add_zero, ← sum_add_distrib]
    --> ⊢ (if x.1 = s then ∑ x_1, (bounce (l x_1) * l x_1 ^ (s - z).natAbs * (kap * (1 / l x_1 - l x_1) * c x_1 x.2) + bounce (l x_1) * l x_1 ^ (s - z).natAbs * (flux Set.univ x 5) (wave (l x_1) (c x_1) s)) else 0) = if x.1 = s then ∑ i, amp (l i) * (flux Set.univ x 5) (wave (l i) (c i) z) else 0
    refine ite_congr rfl (fun e => sum_congr rfl fun k _ => ?_) fun _ => rfl
    --> hx✝ : s ≤ x✝¹.1;  e : x.1 = s;  k : ι;  x✝ : k ∈ univ
    --> ⊢ bounce (l k) * l k ^ (s - z).natAbs * (kap * (1 / l k - l k) * c k x.2) + bounce (l k) * l k ^ (s - z).natAbs * (flux Set.univ x 5) (wave (l k) (c k) s) = amp (l k) * (flux Set.univ x 5) (wave (l k) (c k) z)
    rw [flux_wave e.le, flux_wave (e.trans_le hs), wave, wave, e, sub_self, Int.natAbs_zero]
    --> ⊢ … + bounce (l k) * l k ^ (s - z).natAbs * (kap * (l k - 0.1489) * (l k ^ 0 * c k x.2)) = amp (l k) * (kap * (l k - 0.1489) * (l k ^ (s - z).natAbs * c k x.2))
    have : bounce _ * _ = _ := div_mul_cancel₀ _ (h k).bounds.2.1.ne'
    --> this : bounce (l k) * (1 / l k - 0.1489) = amp (l k) * (l k - 0.1489)
    linear_combination kap * l k ^ (s - z).natAbs * c k x.2 * this
  have D0 : ∀ x d, 0 ≤ flux {e | ∀ v ∈ e, s ≤ v.1} x d D :=
    pos _ _ _ fun x _ e => (ite_nonneg (U0 ..) le_rfl).trans (hD x (e x (Sym2.mem_mk_left ..))).ge
  have key (x) (hx : s ≤ x.1) : hes (above s E) x (fld E z m) ≤ hes (above s E) x (fld (above s E) z m + D) := by
    grw [LinearMap.map_add, ← (hes_anti (S := above s E) (fun _ e => by exact (mem_res.1 e).2) (D0 x)).2, hD x hx,
      hes_above (S := E) hx fun _ => by exact bond_mem_above, hes_fld, hes_fld]
    --> ⊢ ((if x.1 = z then m x.2 else 0) + if x.1 = s then (flux (↑E) x 5) (fld E z m) else 0) ≤ (if x.1 = z then m x.2 else 0) + if x.1 = s then (flux Set.univ x 5) U else 0
    refine add_le_add le_rfl ?_
    --> ⊢ (if x.1 = s then (flux (↑E) x 5) (fld E z m) else 0) ≤ if x.1 = s then (flux Set.univ x 5) U else 0
    split_ifs
    --> h✝ : x.1 = s  ⊢ (flux (↑E) x 5) (fld E z m) ≤ (flux Set.univ x 5) U
    exacts [((hes_cmp (fun x _ _ => le x) x).1 5).trans ((anti x).1 5), le_rfl]
  have : D x ≤ _ := sum_le_sum fun k _ => le_of_abs_le ((h k).wave_le _)
  --> this : D x ≤ ∑ i, |bounce (l i) * l i ^ (s - z).natAbs| * l i ^ (x.1 - s).natAbs
  simp only [abs_mul, abs_pow, abs_of_pos (h _).pos, mul_assoc, ← pow_add] at this
  --> this : D x ≤ ∑ x_1, |bounce (l x_1)| * l x_1 ^ ((s - z).natAbs + (x.1 - s).natAbs)
  linarith only [this, key x hx, Pi.add_apply (fld (above s E) z m) D x, (hes_cmp (fun x _ e => key x (bond_mem_above.1 e).2.1) x).2]

/-- The decay per level when the cosines of the transverse momenta add up to `a`. -/
def hop (a : ℝ) : ℝ := 1.11085605 / 0.2978 - a - √((1.11085605 / 0.2978 - a) ^ 2 - 1)

def hopAt (L : Shape) (k : ℕ) : ℝ := hop (cos (π * k / L.half) + cos (π * k / L.side))

lemma mode_hop {a b : ℝ} (h : ∀ v, |c v| ≤ 1) (ha : ∀ v, c (v + ex) + c (v + -ex) = 2 * cos a * c v)
    (hb : ∀ v, c (v + ey) + c (v + -ey) = 2 * cos b * c v) : Mode (hop (cos a + cos b)) c := by
  obtain ⟨y, hy⟩ : ∃ y, 1.11085605 / 0.2978 - (cos a + cos b) = y := ⟨_, rfl⟩
  have y1 : 1.7302 ≤ y := by linarith only [hy, cos_le_one a, cos_le_one b]
  have e := sq_sqrt (sub_nonneg.2 (one_le_pow₀ (n := 2) (y1.trans' (by norm_num))))
  --> e : √(y ^ 2 - 1) ^ 2 = y ^ 2 - 1
  rw [hop, hy]
  --> ⊢ Mode (y - √(y ^ 2 - 1)) c
  refine ⟨sub_pos.2 ((sqrt_lt' (y1.trans_lt' (by norm_num))).2 (sub_one_lt _)),
    sub_le_comm.1 (le_sqrt_of_sq_le (by linarith only [y1])), h, fun v => ?_⟩
  --> v : Tor L
  --> ⊢ c (v + ex) + c (v + -ex) + (c (v + ey) + c (v + -ey)) = (1.11085605 / 0.1489 - (y - √(y ^ 2 - 1)) - (y - √(y ^ 2 - 1))⁻¹) * c v
  rw [ha, hb, inv_eq_of_mul_eq_one_right (b := y + √(y ^ 2 - 1)) (by linear_combination -e)]
  --> ⊢ 2 * cos a * c v + 2 * cos b * c v = (1.11085605 / 0.1489 - (y - √(y ^ 2 - 1)) - (y + √(y ^ 2 - 1))) * c v
  linear_combination -2 * c v * hy

lemma mode_char (k : Tor L) : Mode (hopAt L k.val) fun v => (ZMod.stdAddChar (k * v)).re := by
  have (p q : ℕ) [NeZero p] [NeZero q] (h : L.area = 2 * q * p) (v : Tor L) : (ZMod.stdAddChar (k * (v + (p : Tor L)))).re
      + (ZMod.stdAddChar (k * (v + -(p : Tor L)))).re = 2 * cos (π * k.val / q) * (ZMod.stdAddChar (k * v)).re := by
    have e : ZMod.stdAddChar (k * (p : Tor L)) = Complex.exp ((π * k.val / q : ℝ) * .I) :=
      .trans (by simp) ((ZMod.stdAddChar_coe (N := L.area) (k.val * p)).trans (congrArg _ (by
        --> ⊢ 2 * ↑π * Complex.I * ↑(↑(ZMod.val k) * ↑p) / ↑L.area = ↑(π * ↑(ZMod.val k) / ↑q) * Complex.I
        generalize k.val = n; push_cast [h]; /-> n : ℕ  ⊢ 2 * ↑π * Complex.I * (↑n * ↑p) / (2 * ↑q * ↑p) = ↑π * ↑n / ↑q * Complex.I -/ field [NeZero.ne (p : ℂ)])))
    simp only [← Complex.exp_ofReal_mul_I_re, ← e, mul_add, mul_neg, AddChar.map_add_eq_mul, AddChar.map_neg_eq_conj, Complex.mul_re,
      Complex.conj_re, Complex.conj_im]
    --> ⊢ (ZMod.stdAddChar (k * v)).re * (ZMod.stdAddChar (k * ↑p)).re - (ZMod.stdAddChar (k * v)).im * (ZMod.stdAddChar (k * ↑p)).im + ((ZMod.stdAddChar (k * v)).re * (ZMod.stdAddChar (k * ↑p)).re - -((ZMod.stdAddChar (k * v)).im * (ZMod.stdAddChar (k * ↑p)).im)) = 2 * (ZMod.stdAddChar (k * ↑p)).re * (ZMod.stdAddChar (k * v)).re
    ring
  exact mode_hop (fun v => (Complex.abs_re_le_norm _).trans (AddChar.norm_apply ..).le) (this _ _ rfl) (this _ _ (mul_right_comm ..))

lemma fld_one (E : Bonds L) (z : ℤ) (x : Cyl L) :
    fld E z 1 x ≤ 2.326 * 0.3183 ^ (x.1 - z).natAbs ∧ (x.1 = z → fld E z 1 x - fld (above z E) z 1 x ≤ 0.1317) := by
  have h := mode_char (L := L) 0
  --> h : Mode (hopAt L (ZMod.val 0)) fun v => (ZMod.stdAddChar (0 * v)).re
  have := fld_modes (m := 1) (fun _ : Unit => h) (by simp) zero_le_one E z x
  --> this : fld E z 1 x ≤ ∑ k, amp (hopAt L (ZMod.val 0)) * hopAt L (ZMod.val 0) ^ (x.1 - z).natAbs ∧ ∀ s ≤ z, s ≤ x.1 → fld E z 1 x - fld (above s E) z 1 x ≤ ∑ k, |bounce (hopAt L (ZMod.val 0))| * hopAt L (ZMod.val 0) ^ ((s - z).natAbs + (x.1 - s).natAbs)
  simp only [Fintype.sum_unique] at this
  --> this : fld E z 1 x ≤ … ∧ ∀ s ≤ z, s ≤ x.1 → fld E z 1 x - fld (above s E) z 1 x ≤ …
  refine ⟨this.1.trans (mul_le_mul h.bounds.2.2.2.1 (pow_le_pow_left₀ h.pos.le h.le _) (pow_pos h.pos _).le (by norm_num)), fun e => ?_⟩
  --> e : x.1 = z  ⊢ fld E z 1 x - fld (above z E) z 1 x ≤ 0.1317
  exact (this.2 z le_rfl e.ge).trans (by simpa [e] using h.bounds.2.2.2.2)

/-- The mean over the transverse momenta. -/
def zone (L : Shape) (f : ℝ → ℝ) : ℝ := (∑ k ∈ range L.area, f (hopAt L k)) / L.area

lemma zone_eq (f : ℝ → ℝ) : zone L f = (∑ k : Tor L, f (hopAt L k.val)) / L.area := by
  refine congrArg (· / _) (sum_nbij ZMod.val (fun k _ => mem_range.2 k.val_lt) (ZMod.val_injective _).injOn ?_ fun _ _ => rfl).symm
  --> ⊢ Set.SurjOn ZMod.val ↑univ ↑(range L.area)
  exact fun k h => ⟨k, mem_univ _, ZMod.val_cast_of_lt (mem_range.1 h)⟩

lemma zone_le {f g h : ℝ → ℝ} {a b c d : ℝ} (H : ∀ l m, Mode (L := L) l m → a * f l + b * g l ≤ c + d * h l) :
    a * zone L f + b * zone L g ≤ c + d * zone L h := by
  have := sum_le_sum fun k (_ : k ∈ univ) => H _ _ (mode_char k)
  --> this : ∑ i, (a * f (hopAt L (ZMod.val i)) + b * g (hopAt L (ZMod.val i))) ≤ ∑ i, (c + d * h (hopAt L (ZMod.val i)))
  simp only [zone_eq, sum_add_distrib, ← mul_sum, sum_const, card_univ, ZMod.card, nsmul_eq_mul] at this ⊢
  --> this : a * ∑ i, f (hopAt L (ZMod.val i)) + b * ∑ i, g (hopAt L (ZMod.val i)) ≤ ↑L.area * c + d * ∑ i, h (hopAt L (ZMod.val i))
  --> ⊢ a * ((∑ k, f (hopAt L (ZMod.val k))) / ↑L.area) + b * ((∑ k, g (hopAt L (ZMod.val k))) / ↑L.area) ≤ c + d * ((∑ k, h (hopAt L (ZMod.val k))) / ↑L.area)
  linear_combination this / (L.area : ℝ) + c * div_self (NeZero.ne (L.area : ℝ))

lemma fld_single (v : Tor L) (a : ℝ) : fld E z (Pi.single v a) = fun x => a * gf E (z, v) x := funext fun _ => single_dotProduct _ a v

lemma gf_le (E : Bonds L) (z : ℤ) (u v : Tor L) : gf E (z, u) (z, v) ≤ zone L amp ∧
    ∀ s ≤ z, gf E (z, u) (z, v) - gf (above s E) (z, u) (z, v) ≤ zone L fun l => |bounce l| * (l ^ (s - z).natAbs) ^ 2 := by
  have N0 : (0 : ℝ) < L.area := Nat.cast_pos.2 (NeZero.pos _)
  have := fld_modes (m := Pi.single u L.area) (l := fun k : Tor L => hopAt L k.val) (c := fun k v => (ZMod.stdAddChar (k * (-u + v))).re)
    (fun k => have h := mode_char k; ⟨h.pos, h.le, fun _ => h.abs _, fun v => by simpa only [add_assoc] using h.eq (-u + v)⟩)
    (fun v => by
      --> ⊢ ∑ k, (ZMod.stdAddChar (k * (-u + v))).re = Pi.single u (↑L.area) v
      rw [← Complex.re_sum, AddChar.sum_mulShift _ (ZMod.isPrimitive_stdAddChar _), Complex.natCast_re]
      --> ⊢ ↑(if -u + v = 0 then Fintype.card (ZMod L.area) else 0) = Pi.single u (↑L.area) v
      simp [Pi.single_apply, neg_add_eq_zero, eq_comm (a := u)]) (Pi.single_nonneg.2 N0.le) E z (z, v)
  --> this : fld E z (Pi.single u ↑L.area) (z, v) ≤ ∑ k, amp (hopAt L (ZMod.val k)) * hopAt L (ZMod.val k) ^ ((z, v).1 - z).natAbs ∧ ∀ s ≤ z, s ≤ (z, v).1 → fld E z (Pi.single u ↑L.area) (z, v) - fld (above s E) z (Pi.single u ↑L.area) (z, v) ≤ ∑ k, |bounce (hopAt L (ZMod.val k))| * hopAt L (ZMod.val k) ^ ((s - z).natAbs + ((z, v).1 - s).natAbs)
  simpa only [zone_eq, le_div_iff₀' N0, fld_single, sub_self, Int.natAbs_zero, pow_zero, mul_one, mul_sub, forall_self_imp,
    ← neg_sub _ z, Int.natAbs_neg, pow_add, sq] using this

end
end Ising.A
end

section -- A.Tree
/-! Tree diagrams bound the connected correlation of three spins with a function of the top plane. -/

namespace Ising.A
open Finset
open scoped symmDiff
noncomputable section

abbrev Three (L : Shape) := Cyl L → Cyl L → Cyl L → ℝ

variable {L : Shape} {f : Layer L → ℝ} {E E0 : Bonds L} {s z : ℤ} {x a b c : Cyl L} {d : Fin 6} {R γ : ℝ} {U V : Three L}
  {T : Bonds L → Three L} {m : Tor L → ℝ}

/-- `⟨σ_A f⟩`, with `f` on the top plane. -/
def phi (f : Layer L → ℝ) (E : Bonds L) (A : Finset (Cyl L)) : ℝ := ∑ B, fc f B * G Jc E (A ∆ pl 0 B)

def nrm (f : Layer L → ℝ) : ℝ := ∑ B, |fc f B|

lemma phi_erase (f : Layer L → ℝ) (E : Bonds L) (e : Sym2 (Cyl L)) (A : Finset (Cyl L)) :
    (1 + loop Jc E e) * phi f E A = phi f (E.erase e) A + act Jc E e * phi f (E.erase e) (bd e ∆ A) := by
  simp only [phi, mul_sum, ← sum_add_distrib, symmDiff_assoc]
  --> ⊢ ∑ i, (1 + loop Jc E e) * (fc f i * G Jc E (A ∆ pl 0 i)) = ∑ x, (fc f x * G Jc (erase E e) (A ∆ pl 0 x) + act Jc E e * (fc f x * G Jc (erase E e) (bd e ∆ (A ∆ pl 0 x))))
  exact sum_congr rfl fun B _ => by linear_combination fc f B * G_erase Jc E e (A ∆ pl 0 B)

lemma norm_G (E : Bonds L) (A) : ‖G Jc E A‖ ≤ 1 := (abs_of_nonneg (G_nonneg ..)).trans_le (G_le_one ..)

lemma norm_phi (f : Layer L → ℝ) (E A) : ‖phi f E A‖ ≤ nrm f :=
  norm_sum_le_of_le _ fun _ _ => (norm_mul_le_of_le le_rfl (norm_G ..)).trans_eq (mul_one _)

lemma phi_insert (f) (h : s(a, x) ∉ E) (A) :
    (1 + tt * G2 E a x) * phi f (insert s(a, x) E) A = phi f E A + tt * phi f E ({x} ∆ ({a} ∆ A)) := by
  have := phi_erase f (insert s(a, x) E) s(a, x) A
  --> this : (1 + loop Jc (insert s(a, x) E) s(a, x)) * phi f (insert s(a, x) E) A = phi f (erase (insert s(a, x) E) s(a, x)) A + act Jc (insert s(a, x) E) s(a, x) * phi f (erase (insert s(a, x) E) s(a, x)) (bd s(a, x) ∆ A)
  rwa [loop, act, if_pos (mem_insert_self ..), erase_insert h, bd_mk, symmDiff_assoc, symmDiff_left_comm] at this

lemma harm_phi (f : Layer L → ℝ) : Harm fun x E => phi f E {x} := fun x E hx hE => by
  --> ⊢ (fun x E => phi f E {x}) x E = ∑ d, wt Jc E x d * (fun x E => phi f E {x}) (x + dir d) (cut E x (↑d + 1))
  simp only [phi, mul_sum]
  --> ⊢ ∑ B, fc f B * G Jc E ({x} ∆ pl 0 B) = ∑ d, ∑ i, wt Jc E x d * (fc f i * G Jc (cut E x (↑d + 1)) ({x + dir d} ∆ pl 0 i))
  rw [sum_comm]
  --> ⊢ ∑ B, fc f B * G Jc E ({x} ∆ pl 0 B) = ∑ y, ∑ x_1, wt Jc E x x_1 * (fc f y * G Jc (cut E x (↑x_1 + 1)) ({x + dir x_1} ∆ pl 0 y))
  refine sum_congr rfl fun B _ => ?_
  --> B : Finset (Tor L);  x✝ : B ∈ univ
  --> ⊢ fc f B * G Jc E ({x} ∆ pl 0 B) = ∑ x_1, wt Jc E x x_1 * (fc f B * G Jc (cut E x (↑x_1 + 1)) ({x + dir x_1} ∆ pl 0 B))
  simp only [G_step Jc hE (B := pl 0 B) fun h => hx.ne (mem_pl.1 h).1, mul_sum, mul_left_comm]

lemma phi_lone (hE : NN E) (h : ∀ d, bond a d ∉ E) (ha : a.1 < 0) {A} (hA : a ∈ A) : phi f E A = 0 := sum_eq_zero fun B _ => by
  --> ⊢ fc f B * G Jc E (A ∆ pl 0 B) = 0
  rw [G, Z_isolated Jc (fun e he c => (hE.at he c).elim fun d e => h d (e ▸ he))
    (mem_symmDiff.2 (.inl ⟨hA, fun h => ha.ne (mem_pl.1 h).1⟩)), zero_div, mul_zero]

def wick (f : Layer L → ℝ) (E : Bonds L) : Three L := fun a b c =>
  phi f E ({a} ∆ ({b} ∆ {c})) - G2 E a b * phi f E {c} - G2 E a c * phi f E {b} - G2 E b c * phi f E {a}

lemma wick_rot (a b c) : wick f E a b c = wick f E b c a := by
  rw [wick, wick, symmDiff_comm, symmDiff_assoc, G2_comm E a b, G2_comm E a c]; /-> ⊢ phi f E ({b} ∆ ({c} ∆ {a})) - G2 E b a * phi f E {c} - G2 E c a * phi f E {b} - G2 E b c * phi f E {a} = phi f E ({b} ∆ ({c} ∆ {a})) - G2 E b c * phi f E {a} - G2 E b a * phi f E {c} - G2 E c a * phi f E {b} -/ ring

lemma wick_self : ‖wick f E a a c‖ = 2 * G2 E a c * ‖phi f E {a}‖ := by
  rw [← Real.norm_of_nonneg (mul_nonneg zero_le_two G2_nonneg), ← norm_mul, ← norm_neg, wick, symmDiff_symmDiff_cancel_left, G2_self]
  --> ⊢ ‖-(phi f E {c} - 1 * phi f E {c} - G2 E a c * phi f E {a} - G2 E a c * phi f E {a})‖ = ‖2 * G2 E a c * phi f E {a}‖
  exact congrArg _ (by ring)

lemma wick_lone (hE : NN E) (h : ∀ d, bond a d ∉ E) (ha : a.1 < 0) : ‖wick f E a b c‖ = 0 := by
  have p := phi_lone (f := f) hE h ha (mem_singleton_self a)
  --> p : phi f E {a} = 0
  have this (c) : ‖wick f E a a c‖ = 0 := by rw [wick_self, p, norm_zero, mul_zero]
  by_cases! e : a = b ∨ a = c
  --> e : a = b ∨ a = c
  · rcases e with rfl | rfl
    --> ⊢ ‖wick f E a a c‖ = 0
    exacts [this c, wick_rot a a b ▸ this b]
  --> e : a ≠ b ∧ a ≠ c
  rw [wick, p, G2_lone hE h e.1, G2_lone hE h e.2, phi_lone hE h ha] <;> simp [mem_symmDiff, e]

lemma le_loop {u v : ℝ} (h : (1 + tt * G2 E a x) * u = v) : ‖u‖ ≤ ‖v‖ := h ▸ (le_mul_of_one_le_left (abs_nonneg u)
  ((le_add_of_nonneg_right (mul_nonneg tt_pos.le G2_nonneg)).trans (le_abs_self _))).trans (abs_mul ..).ge

lemma norm_axpy (h : 0 ≤ R) (u v : ℝ) : ‖u + R * v‖ ≤ ‖u‖ + R * ‖v‖ := norm_add_le_of_le le_rfl (norm_smul_of_nonneg h v).le

lemma phi_change (f) (h : s(a, x) ∉ E) (c) : ‖(1 + tt * G2 E a x) * (phi f (insert s(a, x) E) {c} - phi f E {c})‖ ≤
    tt * (‖wick f E a x c‖ + G2 E a c * ‖phi f E {x}‖ + G2 E x c * ‖phi f E {a}‖) := by
  have := tt_pos.le
  --> this : 0 ≤ tt
  grw [← norm_axpy G2_nonneg, ← norm_axpy G2_nonneg, ← norm_smul_of_nonneg this, wick, symmDiff_left_comm, smul_eq_mul]
  --> ⊢ … ≤ ‖tt * (phi f E ({x} ∆ ({a} ∆ {c})) - G2 E a x * phi f E {c} - G2 E a c * phi f E {x} - G2 E x c * phi f E {a} + G2 E a c * phi f E {x} + G2 E x c * phi f E {a})‖
  exact (congrArg _ (by linear_combination phi_insert f h {c})).le

/-- What becomes of a bound on `wick` when the bond from `a` to `x` is added. -/
def grown (E : Bonds L) (U : Three L) (a x b c : Cyl L) : ℝ :=
  let k (b c) := (G2 E a b + tt * G2 E x b) * U a x c + G2 E x b * U a a c + tt * G2 E a b * U x x c
  U a b c + tt * (U x b c + k b c + k c b + tt * G2 E x b * G2 E x c * U a a a)

lemma wick_insert (hE : NN E) (h : s(a, x) ∉ E) : ‖wick f (insert s(a, x) E) a b c‖ ≤
    grown E (‖wick f E · · ·‖) a x b c + 2 * ‖phi f E {x}‖ * tt * (1 * G2 E a b * G2 E a c) := by
  have n := norm_axpy tt_pos.le
  --> n : ∀ (u v : ℝ), ‖u + tt * v‖ ≤ ‖u‖ + tt * ‖v‖
  have g (b) : (1 + tt * G2 E a x) * G2 (insert s(a, x) E) a b = G2 E a b + tt * G2 E x b :=
    (G_insert h _).trans (by rw [symmDiff_symmDiff_cancel_left]; /-> ⊢ G Jc E ({a} ∆ {b}) + tt * G Jc E ({x} ∆ {b}) = G2 E a b + tt * G2 E x b -/ rfl)
  have k (b c) := norm_mul_le_of_le ((le_loop (g b)).trans (n ..)) (phi_change f h c)
  --> k : ∀ (b c : Cyl L), ‖G2 (insert s(a, x) E) a b * ((1 + tt * G2 E a x) * (phi f (insert s(a, x) E) {c} - phi f E {c}))‖ ≤ (‖G2 E a b‖ + tt * ‖G2 E x b‖) * (tt * (‖wick f E a x c‖ + G2 E a c * ‖phi f E {x}‖ + G2 E x c * ‖phi f E {a}‖))
  refine (le_loop (E := E) (a := a) (x := x) ?_).trans ((norm_sub_le_of_le (n (wick f E a b c) (wick f E x b c)) (norm_add_le_of_le
    (norm_add_le_of_le (k b c) (k c b)) (norm_mul_le_of_le (α := ℝ) (G2_insert hE h b c) (n (phi f E {a}) (phi f E {x}))))).trans_eq ?_)
  --> ⊢ (1 + tt * G2 E a x) * wick f (insert s(a, x) E) a b c = wick f E a b c + tt * wick f E x b c - (G2 (insert s(a, x) E) a b * ((1 + tt * G2 E a x) * (phi f (insert s(a, x) E) {c} - phi f E {c})) + G2 (insert s(a, x) E) a c * ((1 + tt * G2 E a x) * (phi f (insert s(a, x) E) {b} - phi f E {b})) + (G2 (insert s(a, x) E) b c - G2 E b c) * (phi f E {a} + tt * phi f E {x}))
  · have p := phi_insert f h {a}
    --> p : (1 + tt * G2 E a x) * phi f (insert s(a, x) E) {a} = phi f E {a} + tt * phi f E ({x} ∆ ({a} ∆ {a}))
    have q := phi_insert f h ({a} ∆ ({b} ∆ {c}))
    --> q : (1 + tt * G2 E a x) * phi f (insert s(a, x) E) ({a} ∆ ({b} ∆ {c})) = phi f E ({a} ∆ ({b} ∆ {c})) + tt * phi f E ({x} ∆ ({a} ∆ ({a} ∆ ({b} ∆ {c}))))
    simp only [symmDiff_symmDiff_cancel_left, sd_self, sd_empty, wick] at p q ⊢
    --> p : (1 + tt * G2 E a x) * phi f (insert s(a, x) E) {a} = phi f E {a} + tt * phi f E {x}
    --> q : … = phi f E ({a} ∆ ({b} ∆ {c})) + tt * phi f E ({x} ∆ ({b} ∆ {c}))  ⊢ (long)
    linear_combination q - phi f E {c} * g b - phi f E {b} * g c - G2 (insert s(a, x) E) b c * p
  --> ⊢ ‖wick f E a b c‖ + tt * ‖wick f E x b c‖ + ((‖G2 E a b‖ + tt * ‖G2 E x b‖) * (tt * (‖wick f E a x c‖ + G2 E a c * ‖phi f E {x}‖ + G2 E x c * ‖phi f E {a}‖)) + (‖G2 E a c‖ + tt * ‖G2 E x c‖) * (tt * (‖wick f E a x b‖ + G2 E a b * ‖phi f E {x}‖ + G2 E x b * ‖phi f E {a}‖)) + (tt * G2 E a b * G2 E x c + tt * G2 E x b * G2 E a c) * (‖phi f E {a}‖ + tt * ‖phi f E {x}‖)) = …
  · simp only [grown, wick_self, Real.norm_of_nonneg G2_nonneg, G2_self]; ring

lemma G2_lift (E : Bonds L) : ∃ g : _ → _ → NNReal, ∀ a b, G2 E a b = g a b := ⟨fun _ _ => ⟨_, G2_nonneg⟩, fun _ _ => rfl⟩

lemma grown_mono (H : ∀ a b c, a.1 ≤ s → b.1 ≤ s → c.1 ≤ s → U a b c ≤ V a b c) (ha : a.1 ≤ s) (hx : x.1 ≤ s) (hb : b.1 ≤ s)
    (hc : c.1 ≤ s) : grown E U a x b c ≤ grown E V a x b c := by
  have := tt_pos
  --> this : 0 < tt
  obtain ⟨g, hg⟩ := G2_lift E
  --> g : Cyl L → Cyl L → NNReal;  hg : ∀ (a b : Cyl L), G2 E a b = ↑(g a b)
  simp only [grown, hg]
  gcongr <;> apply H <;> assumption

lemma grown_add : grown E (fun a b c => R * U a b c + V a b c) a x b c = R * grown E U a x b c + grown E V a x b c := by
  simp only [grown]; ring

lemma grown_sum {ι : Type} (K : Finset ι) (ρ : ι → ℝ) (U : ι → Three L) :
    grown E (fun a b c => ∑ i ∈ K, ρ i * U i a b c + V a b c) a x b c = ∑ i ∈ K, ρ i * grown E (U i) a x b c + grown E V a x b c := by
  induction K using Finset.cons_induction <;> simp only [sum_empty, zero_add, sum_cons, add_assoc, grown_add, *]

lemma mul_three_le {a b c p q r : ℝ} (ha : a ≤ p) (hb : b ≤ q) (hc : c ≤ r) (a0 : 0 ≤ a) (b0 : 0 ≤ b) (c0 : 0 ≤ c) : a * b * c ≤ p * q * r :=
  mul_le_mul_of_nonneg (mul_le_mul ha hb b0 (a0.trans ha)) hc (mul_nonneg a0 b0) (c0.trans hc)

def tripod (u : Cyl L → ℝ) : Three L := fun a b c => u a * u b * u c

lemma tripod_nonneg {u : Cyl L → ℝ} (h : ∀ {x}, 0 ≤ u x) : 0 ≤ tripod u a b c := mul_nonneg (mul_nonneg h h) h

lemma grown_tripod (m0 : 0 ≤ m) (hE : NN E) (h : bond a d ∉ E) (z b c) :
    grown E (tripod (fld E z m)) a (a + dir d) b c ≤ tripod (fld (insert (bond a d) E) z m) a b c := by
  have := tt_pos.le
  --> this : 0 ≤ tt
  obtain ⟨g, hg⟩ := G2_lift E
  --> g : Cyl L → Cyl L → NNReal;  hg : ∀ (a b : Cyl L), G2 E a b = ↑(g a b)
  obtain ⟨u, hu⟩ : ∃ u : _ → NNReal, ∀ x, fld E z m x = u x := ⟨fun _ => ⟨_, fld_nonneg m0⟩, fun _ => rfl⟩
  --> u : Cyl L → NNReal;  hu : ∀ (x : Cyl L), fld E z m x = ↑(u x)
  have p (a b x) := mul_le_mul_of_nonneg_right (mul_le_mul_of_nonneg_left (G2_le_gf hE a b) this) (fld_nonneg m0 : 0 ≤ fld E z m x)
  --> p : ∀ (a b x : Cyl L), tt * G2 E a b * fld E z m x ≤ tt * gf E a b * fld E z m x
  have k (b) := (add_le_add_three le_rfl (p ..) (p ..)).trans (fld_insert m0 h b)
  --> k : ∀ (b : Cyl L), fld E z m b + tt * G2 E a b * fld E z m (a + dir d) + tt * G2 E (a + dir d) b * fld E z m a ≤ fld (insert (bond a d) E) z m b
  have ka := k a
  --> ka : fld E z m a + tt * G2 E a a * fld E z m (a + dir d) + tt * G2 E (a + dir d) a * fld E z m a ≤ fld (insert (bond a d) E) z m a
  rw [G2_self] at ka
  --> ka : fld E z m a + tt * 1 * fld E z m (a + dir d) + … ≤ fld (insert (bond a d) E) z m a
  simp only [grown, tripod, hg, hu] at k ka ⊢
  --> k : ∀ (b : Cyl L), ↑(u b) + tt * ↑(g a b) * ↑(u (a + dir d)) + tt * ↑(g (a + dir d) b) * ↑(u a) ≤ fld (insert (bond a d) E) z m b
  --> ka : ↑(u a) + tt * 1 * ↑(u (a + dir d)) + tt * ↑(g (a + dir d) a) * ↑(u a) ≤ fld (insert (bond a d) E) z m a
  --> ⊢ (long)
  refine le_trans (sub_nonneg.1 ?_) (mul_three_le ((le_add_of_nonneg_right ?_).trans ka) (k b) (k c) ?_ ?_ ?_)
  ring_nf
  all_goals positivity

def selfEn (E : Bonds L) (z : ℤ) (m : Tor L → ℝ) : ℝ := ∑ v, m v * fld E z m (z, v)

lemma selfEn_insert (m0 : 0 ≤ m) (hE : NN E) (h : bond a d ∉ E) (z) :
    selfEn E z m + tt * fld E z m (a + dir d) * fld E z m a + tt * fld E z m a * fld E z m (a + dir d) ≤ selfEn (insert (bond a d) E) z m := by
  refine le_of_eq_of_le ?_ (sum_le_sum fun v _ => mul_le_mul_of_nonneg_left (fld_insert m0 h _) (m0 v))
  --> ⊢ … = ∑ i, m i * (fld E z m (z, i) + tt * gf E a (z, i) * fld E z m (a + dir d) + tt * gf E (a + dir d) (z, i) * fld E z m a)
  have this (a r) : ∑ v, m v * (tt * gf E a (z, v) * r) = tt * r * fld E z m a :=
    .trans (sum_congr rfl fun v _ => by rw [gf_comm hE]; ring) (mul_sum ..).symm
  simp only [mul_add, sum_add_distrib, this, selfEn]

/-- `T` grows fast enough, and the bonds of `E0` below `x` collect at most `γ` of it. -/
structure Trees (E0 : Bonds L) (x : Cyl L) (T : Bonds L → Three L) (γ : ℝ) : Prop where
  nonneg : ∀ E a b c, 0 ≤ T E a b c
  rot : ∀ E a b c, T E a b c = T E b c a
  step : ∀ {E a d} b c, NN E → bond a d ∉ E → grown E (T E) a (a + dir d) b c ≤ T (insert (bond a d) E) a b c
  cost : ∃ P : Bonds L → ℝ, P E0 - P (above x.1 E0) ≤ γ ∧
    ∀ {E a d}, E ⊆ E0 → NN E → bond a d ∉ E → P E + tt * T E a (a + dir d) x ≤ P (insert (bond a d) E)

lemma Trees.zero : Trees E0 x 0 0 := ⟨fun _ _ _ _ => le_rfl, fun _ _ _ _ => rfl, fun _ _ _ _ => by simp [grown], 0, by simp⟩

lemma Trees.mono (H : Trees E0 x T γ) (h : γ ≤ R) : Trees E0 x T R := ⟨H.1, H.2, H.3, H.4.imp fun _ => .imp_left h.trans'⟩

lemma Trees.add (H : Trees E0 x T γ) {D : ℝ} (R0 : 0 ≤ R) (m0 : 0 ≤ m) (hD : selfEn E0 z m - selfEn (above x.1 E0) z m ≤ D) :
    Trees E0 x (fun E a b c => R * tripod (fld E z m) a b c + T E a b c) (R * D / 2 * fld E0 z m x + γ) := by
  obtain ⟨P, hP, inc⟩ := H.cost
  --> P : Bonds L → ℝ;  hP : P E0 - P (above x.1 E0) ≤ γ
  --> inc : ∀ {E : Bonds L} {a : Cyl L} {d : Fin 6}, E ⊆ E0 → NN E → bond a d ∉ E → P E + tt * T E a (a + dir d) x ≤ P (insert (bond a d) E)
  have n {E x} : 0 ≤ fld E z m x := fld_nonneg m0
  have := @n E0 x
  --> this : 0 ≤ fld E0 z m x
  refine ⟨fun _ _ _ _ => add_nonneg (mul_nonneg R0 (tripod_nonneg n)) (H.nonneg ..), fun _ _ _ _ => congrArg₂ (R * · + ·) (mul_rotate ..) (H.rot ..),
    fun b c hE h => grown_add.trans_le (add_le_add (mul_le_mul_of_nonneg_left (grown_tripod m0 hE h ..) R0) (H.step b c hE h)),
    fun E => R / 2 * fld E0 z m x * selfEn E z m + P E, by linear_combination hP + R / 2 * fld E0 z m x * hD, fun {E a d} h0 hE h => ?_⟩
  --> E : Bonds L;  a : Cyl L;  d : Fin 6;  h0 : E ⊆ E0;  hE : NN E;  h : bond a d ∉ E
  --> ⊢ (fun E => R / 2 * fld E0 z m x * selfEn E z m + P E) E + tt * (R * tripod (fld E z m) a (a + dir d) x + T E a (a + dir d) x) ≤ (fun E => R / 2 * fld E0 z m x * selfEn E z m + P E) (insert (bond a d) E)
  have k := mul_le_mul_of_nonneg_left (fld_mono (z := z) (x := x) m0 h0) (mul_nonneg (mul_nonneg tt_pos.le (@n E a)) (@n E (a + dir d)))
  --> k : tt * fld E z m a * fld E z m (a + dir d) * fld E z m x ≤ tt * fld E z m a * fld E z m (a + dir d) * fld E0 z m x
  unfold tripod
  --> ⊢ … + tt * (R * (fld E z m a * fld E z m (a + dir d) * fld E z m x) + T E a (a + dir d) x) ≤ …
  linear_combination inc h0 hE h + R * k + R / 2 * fld E0 z m x * selfEn_insert m0 hE h z

def Capped (f : Layer L → ℝ) (s : ℤ) (R : ℝ) : Prop := ∀ x E, x.1 = s → Full s E → ‖phi f E {x}‖ ≤ R

lemma Capped.nonneg (H : Capped f s R) : 0 ≤ R := (norm_nonneg _).trans (H (s, 0) _ rfl (full_cyl s))

lemma sub_phi (hs : s ≤ 0) : Sub Jc id (fun x => x.1 < s) (Full s) fun x E => ‖phi f E {x}‖ :=
  ⟨fun _ _ => rfl, fun _ _ n hx hE => hE.cut hx n, fun x E hx hE => (congrArg norm (harm_phi f x E (hx.trans_le hs) hE.nn)).trans_le
    (norm_sum_le_of_le _ fun _ _ => (norm_smul_of_nonneg (wt_nonneg ..) _).le)⟩

lemma Full.of_insert (hE : Full s (insert (bond a d) E)) (h : a.1 < s) : Full s E ∧ (a + dir d).1 ≤ s := by
  refine ⟨⟨hE.nn.mono (subset_insert ..), fun x k p q => .trans ⟨mem_insert_of_mem, (mem_of_mem_insert_of_ne · fun e => ?_)⟩ (hE.mem x k p q)⟩, ?_⟩
  --> x : Cyl L;  k : Fin 6;  p : s ≤ x.1;  q : s ≤ x.1 + dz k;  x✝ : bond x k ∈ insert (bond a d) E
  --> e : bond x k = bond a d  ⊢ False
  · exact h.not_ge ((forall_mem_bond (S := (s ≤ ·.1))).2 ⟨p, add_dir_fst x k ▸ q⟩ a (e ▸ Sym2.mem_mk_left ..))
  --> ⊢ (a + dir d).1 ≤ s
  · have := dz_cases d; rw [add_dir_fst]; /-> this : d = 0 ∧ dz d = 1 ∨ d = 5 ∧ dz d = -1 ∨ d ≠ 0 ∧ d ≠ 5 ∧ dz d = 0  ⊢ a.1 + dz d ≤ s -/ omega

lemma Capped.below (H : Capped f s R) (hs : s ≤ 0) (hE : Full s E) (ha : a.1 ≤ s) : ‖phi f E {a}‖ ≤ R / 1.89 * fld E s 1 a := by
  have R0 := H.nonneg
  --> R0 : 0 ≤ R
  induction E using Finset.strongInduction generalizing a with | H E ih => ?_
  --> E : Finset (Sym2 (Cyl L))
  --> ih : ∀ t ⊂ E, ∀ {a : Cyl L}, Full s t → a.1 ≤ s → ‖phi f t {a}‖ ≤ R / 1.89 * fld t s 1 a
  rcases ha.eq_or_lt with h | h
  --> h : a.1 = s
  · linear_combination H a E h hE + R / 1.89 * le_fld hE hs h
  --> h : a.1 < s
  obtain e | ⟨d, E, -, hd, rfl⟩ := hE.nn.cases a
  --> e : ∀ (d : Fin 6), bond a d ∉ E
  · rw [phi_lone hE.nn e (h.trans_le hs) (mem_singleton_self a), norm_zero]
    --> ⊢ 0 ≤ R / 1.89 * fld E s 1 a
    exact mul_nonneg (by positivity) (fld_nonneg zero_le_one)
  --> d : Fin 6;  hd : bond a d ∉ E
  --> ih : ∀ t ⊂ insert (bond a d) E, ∀ {a : Cyl L}, Full s t → a.1 ≤ s → ‖phi f t {a}‖ ≤ R / 1.89 * fld t s 1 a
  --> hE : Full s (insert (bond a d) E)
  --> ⊢ ‖phi f (insert (bond a d) E) {a}‖ ≤ R / 1.89 * fld (insert (bond a d) E) s 1 a
  obtain ⟨hF, hx⟩ := hE.of_insert h
  --> hF : Full s E;  hx : (a + dir d).1 ≤ s
  have t0 := tt_pos
  --> t0 : 0 < tt
  have n (x) : 0 ≤ fld E s 1 x := fld_nonneg zero_le_one
  refine (le_loop (phi_insert f hd _)).trans ((norm_axpy t0.le ..).trans ?_)
  --> ⊢ ‖phi f E {a}‖ + tt * ‖phi f E ({a + dir d} ∆ ({a} ∆ {a}))‖ ≤ R / 1.89 * fld (insert (bond a d) E) s 1 a
  rw [sd_self, sd_empty]
  --> ⊢ ‖phi f E {a}‖ + tt * ‖phi f E {a + dir d}‖ ≤ R / 1.89 * fld (insert (bond a d) E) s 1 a
  linear_combination ih E (ssubset_insert hd) hF ha + tt * ih E (ssubset_insert hd) hF hx + R / 1.89 * (fld_insert (z := s) zero_le_one hd a
    + tt * (le_mul_of_one_le_left (n (a + dir d)) (one_le_gf E a) + mul_nonneg (gf_nonneg : 0 ≤ gf E (a + dir d) a) (n a)))

def Majors (f : Layer L → ℝ) (E0 : Bonds L) (s : ℤ) (r : ℤ → ℤ → Prop) (T : Bonds L → Three L) : Prop :=
  ∀ E ⊆ E0, Full s E → ∀ a b c, r a.1 s → r b.1 s → r c.1 s → ‖wick f E a b c‖ ≤ T E a b c

/-- Each site below level `s` is the vertex of a new tree. -/
lemma Trees.phase (H : Trees E0 x T γ) (hT : Majors f E0 s Eq T) (hs : s ≤ 0) (hR : Capped f s R) {ι : Type} (K : Finset ι) (y : ι → Cyl L)
    (hK : ∀ a d, bond a d ∈ E0 → a.1 < s → ∃ i ∈ K, y i = a) : Majors f E0 s LE.le fun E a b c =>
      ∑ i ∈ K, 2.053 * (R * 0.3183 ^ (s - (y i).1)) * tripod (gf E (y i)) a b c + T E a b c := by
  have R0 (i) : 0 ≤ R * 0.3183 ^ (s - (y i).1) := mul_nonneg hR.nonneg (by positivity)
  have w0 (p : ι × Fin 6) := mul_nonneg zero_le_two (mul_nonneg (R0 p.1) (om_pos p.2).2.le)
  --> w0 : ∀ (p : ι × Fin 6), 0 ≤ 2 * (R * 0.3183 ^ (s - (y p.1).1) * om (-dz p.2))
  let ρ (E : Bonds L) (p : ι × Fin 6) := 2 * (R * 0.3183 ^ (s - (y p.1).1) * om (-dz p.2)) * act Jc E (bond (y p.1) p.2)
  have ρ0 (E p) : 0 ≤ ρ E p := mul_nonneg (w0 p) (act_nonneg ..)
  have n {E : Bonds L} {y a b c} : 0 ≤ tripod (gf E y) a b c := tripod_nonneg gf_nonneg
  have n' (E a b c) := sum_nonneg (s := K ×ˢ univ) fun p _ => mul_nonneg (ρ0 E p) (@n E (y p.1) a b c)
  --> n' : ∀ (E : Bonds L) (a b c : Cyl L), 0 ≤ ∑ i ∈ K ×ˢ univ, ρ E i * tripod (gf E (y i.1)) a b c
  let U (E a b c) := ∑ p ∈ K ×ˢ univ, ρ E p * tripod (gf E (y p.1)) a b c + T E a b c
  refine fun E h0 hE a b c ha hb hc => le_trans (b := U E a b c) ?_ (add_le_add ((sum_product ..).trans_le (sum_le_sum fun i _ =>
    (sum_mul ..).ge.trans (mul_le_mul_of_nonneg_right (a := tripod (gf E (y i)) a b c) ?_ n))) le_rfl)
  swap
  --> E : Bonds L;  h0 : E ⊆ E0;  hE : Full s E;  a b c : Cyl L;  ha : a.1 ≤ s;  hb : b.1 ≤ s;  hc : c.1 ≤ s
  --> i : ι;  x✝ : i ∈ K  ⊢ ∑ i_1, ρ E (i, i_1) ≤ 2.053 * (R * 0.3183 ^ (s - (y i).1))
  · refine (sum_le_sum fun d _ => mul_le_mul_of_nonneg_left ((act_le ..).trans (Jc_le _)) (w0 _)).trans ?_
    --> ⊢ ∑ i_1, 2 * (R * 0.3183 ^ (s - (y (i, i_1).1).1) * om (-dz (i, i_1).2)) * 0.1489 ≤ …
    have : ∑ d, om (-dz d) ≤ 6.8934 := by norm_num [Fin.sum_univ_six, om]
    simp only [← sum_mul, ← mul_sum]
    --> ⊢ 2 * (R * 0.3183 ^ (s - (y i).1) * ∑ i, om (-dz i)) * 0.1489 ≤ 2.053 * (R * 0.3183 ^ (s - (y i).1))
    linarith only [R0 i, mul_le_mul_of_nonneg_left this (R0 i)]
  --> E : Bonds L;  h0 : E ⊆ E0;  hE : Full s E;  a b c : Cyl L;  ha : a.1 ≤ s;  hb : b.1 ≤ s;  hc : c.1 ≤ s
  --> ⊢ ‖wick f E a b c‖ ≤ U E a b c
  induction E using Finset.strongInduction generalizing a b c with | H E ih => ?_
  --> E : Finset (Sym2 (Cyl L))
  --> ih : ∀ t ⊂ E, t ⊆ E0 → Full s t → ∀ (a b c : Cyl L), a.1 ≤ s → b.1 ≤ s → c.1 ≤ s → ‖wick f t a b c‖ ≤ U t a b c
  suffices key : ∀ a b c, a.1 < s → b.1 ≤ s → c.1 ≤ s → ‖wick f E a b c‖ ≤ U E a b c by
    --> key : ∀ (a b c : Cyl L), a.1 < s → b.1 ≤ s → c.1 ≤ s → ‖wick f E a b c‖ ≤ U E a b c
    have rot {a b c} (h : ‖wick f E b c a‖ ≤ U E b c a) : ‖wick f E a b c‖ ≤ U E a b c := by
      simpa only [U, wick_rot a, H.rot E a, tripod, mul_rotate (gf E _ a)] using h
    exact ha.lt_or_eq.elim (key a b c · hb hc) fun p => hb.lt_or_eq.elim (fun h => rot (key b c a h hc ha)) fun q =>
      hc.lt_or_eq.elim (fun h => rot (rot (key c a b h ha hb))) fun r => le_add_of_nonneg_of_le (n' ..) (hT E h0 hE a b c p q r)
  intro a b c h hb hc
  --> ha : a✝.1 ≤ s;  hb✝ : b✝.1 ≤ s;  hc✝ : c✝.1 ≤ s;  h : a.1 < s
  obtain e | ⟨d, E, nn, hd, rfl⟩ := hE.nn.cases a
  --> e : ∀ (d : Fin 6), bond a d ∉ E
  · exact (wick_lone hE.nn e (h.trans_le hs)).trans_le (add_nonneg (n' ..) (H.nonneg ..))
  --> d : Fin 6;  nn : NN E;  hd : bond a d ∉ E;  ih : ∀ t ⊂ insert (bond a d) E, …
  --> h0 : insert (bond a d) E ⊆ E0;  hE : Full s (insert (bond a d) E)
  --> ⊢ ‖wick f (insert (bond a d) E) a b c‖ ≤ U (insert (bond a d) E) a b c
  obtain ⟨hF, hx⟩ := hE.of_insert h
  --> hF : Full s E;  hx : (a + dir d).1 ≤ s
  rw [insert_subset_iff] at h0
  --> h0 : bond a d ∈ E0 ∧ E ⊆ E0
  obtain ⟨i, hi, e⟩ := hK a d h0.1 h
  --> i : ι;  hi : i ∈ K;  e : y i = a
  have h1 := (grown_mono (E := E) (ih E (ssubset_insert hd) h0.2 hF) h.le hx hb hc).trans_eq (grown_sum ..)
  --> h1 : grown E (fun a b c => ‖wick f E a b c‖) a (a + dir d) b c ≤ ∑ i ∈ K ×ˢ univ, ρ E i * grown E (tripod (gf E (y i.1))) a (a + dir d) b c + grown E (T E) a (a + dir d) b c
  refine ((wick_insert nn hd).trans (add_le_add (h1.trans (add_le_add (sum_le_sum fun p _ => mul_le_mul_of_nonneg_left
    (?_ : _ ≤ tripod (gf (insert (bond a d) E) (y p.1)) a b c) (ρ0 ..)) (H.step b c nn hd))) le_rfl)).trans
    ((add_right_comm ..).trans_le (add_le_add (le_sub_iff_add_le'.1 ?_) le_rfl))
  --> p : ι × Fin 6;  x✝ : p ∈ K ×ˢ univ
  --> ⊢ grown E (tripod (gf E (y p.1))) a (a + dir d) b c ≤ tripod (gf (insert (bond a d) E) (y p.1)) a b c
  · simpa only [fld_single, one_mul] using grown_tripod ((Pi.single_nonneg (i := (y p.1).2)).2 zero_le_one) nn hd (y p.1).1 b c
  --> ⊢ 2 * ‖phi f E {a + dir d}‖ * tt * (1 * G2 E a b * G2 E a c) ≤ ∑ p ∈ K ×ˢ univ, ρ (insert (bond a d) E) p * tripod (gf (insert (bond a d) E) (y p.1)) a b c - ∑ i ∈ K ×ˢ univ, ρ E i * tripod (gf (insert (bond a d) E) (y i.1)) a b c
  simp only [← sum_sub_distrib, ← sub_mul, ρ, ← mul_sub]
  --> ⊢ … ≤ ∑ x ∈ K ×ˢ univ, 2 * (R * 0.3183 ^ (s - (y x.1).1) * om (-dz x.2)) * (act Jc (insert (bond a d) E) (bond (y x.1) x.2) - act Jc E (bond (y x.1) x.2)) * tripod (gf (insert (bond a d) E) (y x.1)) a b c
  refine le_trans ?_ (single_le_sum (fun p _ => mul_nonneg (mul_nonneg (w0 p) (sub_nonneg.2 (act_mono _ mem_insert_of_mem))) n)
    (mk_mem_product hi (mem_univ d)))
  --> ⊢ … ≤ 2 * (R * 0.3183 ^ (s - (y (i, d).1).1) * om (-dz (i, d).2)) * (act Jc (insert (bond a d) E) (bond (y (i, d).1) (i, d).2) - act Jc E (bond (y (i, d).1) (i, d).2)) * tripod (gf (insert (bond a d) E) (y (i, d).1)) a b c
  simp only [e, act, mem_insert_self, hd, if_true, if_false, sub_zero, tripod, Jc_w]
  --> ⊢ … ≤ 2 * (R * 0.3183 ^ (s - a.1) * om (-dz d)) * tt * (gf (insert (bond a d) E) a a * gf (insert (bond a d) E) a b * gf (insert (bond a d) E) a c)
  have g (b) := (G2_le_gf nn a b).trans (gf_mono (subset_insert (bond a d) E))
  --> g : ∀ (b : Cyl L), G2 E a b ≤ gf (insert (bond a d) E) a b
  have := tt_pos
  --> this : 0 < tt
  exact mul_le_mul_of_nonneg (by grw [(up_le (sub_phi hs) hR.nonneg (fun x E a b _ => hR x E a b) h hF).2 d hd])
    (mul_three_le (one_le_gf ..) (g b) (g c) zero_le_one G2_nonneg G2_nonneg) (by positivity) n

end
end Ising.A
end

section -- A.Odd
/-! An invariant function whose correlation with one deep spin vanishes decays like three free particles. -/

namespace Ising.A
open Finset
open scoped symmDiff
noncomputable section

variable {L : Shape} {f : Layer L → ℝ} {E E' E0 : Bonds L} {s z : ℤ} {x : Cyl L} {R K b γ γ' : ℝ} {n : ℕ}

def Level (f : Layer L → ℝ) (E0 x s r γ) := ∃ T, Trees E0 x T γ ∧ Majors f E0 s r T

/-- Add the trees whose vertex is `j + 1` levels below `s`, and spread each vertex over level `z j`. -/
lemma Level.phase (H : Level f E0 x s Eq γ) (hs : s ≤ 0) (hR : Capped f s R) (z : ℕ → ℤ) (m : ℕ → Tor L → Tor L → ℝ) {M : ℕ → ℝ} {D S s' r}
    (m0 : ∀ j u, 0 ≤ m j u) (hM : ∀ j v, ∑ u, m j u v ≤ M j) (D0 : 0 ≤ D)
    (hS : HasSum (fun j => 0.3183 ^ (j + 1) * 0.3183 ^ (x.1 - z j).natAbs * M j ^ 3) S) (hs' : s' ≤ s) (hr : ∀ {y}, (r : ℤ → ℤ → Prop) y s' → y ≤ s)
    (le : ∀ j : ℕ, ∀ E ⊆ E0, ∀ u {a}, r a.1 s' → gf E (s - 1 - j, u) a ≤ fld E (z j) (m j u) a)
    (hD : ∀ j u, selfEn E0 (z j) (m j u) - selfEn (above x.1 E0) (z j) (m j u) ≤ M j * (M j * D))
    (hγ : 2.387639 * R * D * S + γ ≤ γ') : Level f E0 x s' r γ' := by
  obtain ⟨T, H, hT⟩ := H
  --> T : Bonds L → Three L;  H : Trees E0 x T γ;  hT : Majors f E0 s Eq T
  obtain ⟨K, hK⟩ := exists_ends E0
  --> K : Finset (Cyl L);  hK : ∀ (x : Cyl L) (d : Fin 6), bond x d ∈ E0 → x ∈ K
  have R0 := hR.nonneg
  --> R0 : 0 ≤ R
  let ρ (j : ℕ) := 2.053 * (R * 0.3183 ^ (s - (s - 1 - j)))
  have ρ0 (j) : 0 ≤ ρ j := by positivity
  have this (K : Finset (ℕ × Tor L)) : Trees E0 x (fun E a b c => ∑ i ∈ K, ρ i.1 * tripod (fld E (z i.1) (m i.1 i.2)) a b c + T E a b c)
      (∑ i ∈ K, ρ i.1 * (M i.1 * (M i.1 * D)) / 2 * fld E0 (z i.1) (m i.1 i.2) x + γ) := by
    induction K using Finset.cons_induction <;> simp only [sum_empty, zero_add, sum_cons, add_assoc]
    --> K : Finset (Cyl L);  hK : ∀ (x : Cyl L) (d : Fin 6), bond x d ∈ E0 → x ∈ K
    --> ⊢ Trees E0 x (fun E a b c => T E a b c) γ
    exacts [H, .add ‹_› (ρ0 _) (m0 _ _) (hD ..)]
  let J := K.image fun a => (s - 1 - a.1).toNat
  have up := H.phase hT hs hR (J ×ˢ univ) (fun i => (s - 1 - i.1, i.2)) fun a d h _ =>
    ⟨(_, a.2), mk_mem_product (mem_image_of_mem _ (hK a d h)) (mem_univ _), Prod.ext (by dsimp only; omega) rfl⟩
  --> up : Majors f E0 s LE.le fun E a b c => ∑ i ∈ J ×ˢ univ, 2.053 * (R * 0.3183 ^ (s - (s - 1 - ↑i.1, i.2).1)) * tripod (gf E (s - 1 - ↑i.1, i.2)) a b c + T E a b c
  refine ⟨_, (this (J ×ˢ univ)).mono ((add_le_add ?_ le_rfl).trans hγ), fun E h0 hE a b c ha hb hc =>
    (up E h0 (hE.mono hs') a b c (hr ha) (hr hb) (hr hc)).trans (add_le_add (sum_le_sum fun i _ => mul_le_mul_of_nonneg_left
      (mul_three_le (le _ E h0 _ ha) (le _ E h0 _ hb) (le _ E h0 _ hc) gf_nonneg gf_nonneg gf_nonneg) (ρ0 _)) le_rfl)⟩
  --> ⊢ ∑ i ∈ J ×ˢ univ, ρ i.1 * (M i.1 * (M i.1 * D)) / 2 * fld E0 (z i.1) (m i.1 i.2) x ≤ 2.387639 * R * D * S
  have M0 (j) := (sum_nonneg fun u _ => m0 j u 0).trans (hM j 0)
  --> M0 : ∀ (j : ℕ), 0 ≤ M j
  refine (sum_product ..).trans_le ((sum_le_sum fun j _ => ?_).trans (sum_le_hasSum J (fun j _ => by positivity [M0 j]) (hS.mul_left _)))
  --> j : ℕ;  x✝ : j ∈ J
  --> ⊢ ∑ y, ρ (j, y).1 * (M (j, y).1 * (M (j, y).1 * D)) / 2 * fld E0 (z (j, y).1) (m (j, y).1 (j, y).2) x ≤ 2.387639 * R * D * (0.3183 ^ (j + 1) * 0.3183 ^ (x.1 - z j).natAbs * M j ^ 3)
  have h1 : ∑ u, fld E0 (z j) (m j u) x ≤ M j * fld E0 (z j) 1 x := sum_comm.trans_le ((sum_le_sum fun v _ =>
    (sum_mul ..).ge.trans (mul_le_mul (hM j v) (one_mul _).ge gf_nonneg (M0 j))).trans (mul_sum ..).ge)
  refine (mul_sum univ _ (ρ j * (M j * (M j * D)) / 2)).ge.trans ((mul_le_mul_of_nonneg_left
    (h1.trans (mul_le_mul_of_nonneg_left (fld_one ..).1 (M0 j))) (by positivity [M0 j])).trans_eq ?_)
  --> ⊢ ρ j * (M j * (M j * D)) / 2 * (M j * (2.326 * 0.3183 ^ (x.1 - z j).natAbs)) = …
  simp only [ρ, show s - (s - 1 - j) = (j + 1 : ℕ) by omega, zpow_natCast]
  --> ⊢ 2.053 * (R * 0.3183 ^ (j + 1)) * (M j * (M j * D)) / 2 * … = …
  ring

def heft : ℕ → ℝ | 0 => 1 | j + 1 => kap * (2.326 * 0.3183 ^ j)

lemma balayage (hE : NN E0) (z : ℤ) : ∀ j : ℕ, ∃ m : Tor L → Tor L → ℝ, 0 ≤ m ∧ (∀ u, ∑ v, m u v ≤ heft j ∧ ∑ v, m v u ≤ heft j) ∧
    ∀ E ⊆ E0, ∀ u a, a.1 = z → gf E (z - j, u) a ≤ fld E z (m u) a
  | 0 => ⟨(Pi.single · 1), fun _ => by simp, by simp [heft], by simp [fld_single]⟩
  | j + 1 => by
    --> ⊢ ∃ m, 0 ≤ m ∧ (∀ (u : Tor L), ∑ v, m u v ≤ heft (j + 1) ∧ ∑ v, m v u ≤ heft (j + 1)) ∧ ∀ E ⊆ E0, ∀ (u : Tor L) (a : Cyl L), a.1 = z → gf E (z - ↑(j + 1), u) a ≤ fld E z (m u) a
    have k0 : 0 ≤ kap := by norm_num [kap]
    have this (u) (z z' : ℤ) (h : (z' - z).natAbs = j) : ∑ v, kap * gf E0 (z, v) (z', u) ≤ heft (j + 1) := by
      simpa only [fld, Pi.one_apply, one_mul, mul_sum, h, heft] using mul_le_mul_of_nonneg_left (fld_one E0 z (z', u)).1 k0
    refine ⟨fun u v => kap * gf E0 (z - 1, v) (z - (j + 1 : ℕ), u), fun _ _ => mul_nonneg k0 gf_nonneg,
      fun u => ⟨this _ _ _ (by omega), by simp only [gf_comm hE (z - 1, u)]; exact this _ _ _ (by omega)⟩, fun E h u a ha =>
      (gf_comm (hE.mono h) ..).trans_le ((gf_cross ha.ge (by dsimp only; omega)).trans (sum_le_sum fun v _ => ?_))⟩
    --> E : Bonds L;  h : E ⊆ E0;  u : Tor L;  a : Cyl L;  ha : a.1 = z;  v : Tor L;  x✝ : v ∈ univ
    --> ⊢ (fun v => kap * gf E a (z, v)) v * gf E (z - 1, v) (z - ↑(j + 1), u) ≤ (fun u v => kap * gf E0 (z - 1, v) (z - ↑(j + 1), u)) u v * gf E (z, v) a
    rw [mul_right_comm, gf_comm (hE.mono h) a]
    --> ⊢ kap * gf E (z - 1, v) (z - ↑(j + 1), u) * gf E (z, v) a ≤ …
    exact mul_le_mul_of_nonneg_right (mul_le_mul_of_nonneg_left (gf_mono h) k0) gf_nonneg

def echo (L : Shape) (n : ℕ) : ℝ := zone L fun l => |bounce l| * (l ^ n) ^ 2

lemma echo_nonneg (L n) : 0 ≤ echo L n := by unfold echo zone; /-> ⊢ 0 ≤ (∑ k ∈ range L.area, (fun l => |bounce l| * (l ^ n) ^ 2) (hopAt L k)) / ↑L.area -/ positivity

lemma selfEn_le {m : Tor L → ℝ} (m0 : 0 ≤ m) (h : s + n = z) (hm : ∑ v, m v ≤ R) :
    selfEn E z m - selfEn (above s E) z m ≤ R * (R * echo L n) := by
  have {u w : _ → ℝ} {D} (D0 : 0 ≤ D) (h : ∀ v, u v - w v ≤ D) : ∑ v, m v * u v - ∑ v, m v * w v ≤ R * D := by
    grw [← hm, ← sum_sub_distrib, sum_mul]
    --> ⊢ ∑ x, (m x * u x - m x * w x) ≤ ∑ i, m i * D
    exact sum_le_sum fun v _ => (mul_sub ..).ge.trans (mul_le_mul_of_nonneg_left (h v) (m0 v))
  obtain rfl : n = (s - z).natAbs := by omega
  --> ⊢ selfEn E z m - selfEn (above s E) z m ≤ R * (R * echo L (s - z).natAbs)
  exact this (mul_nonneg ((Fintype.sum_nonneg m0).trans hm) (echo_nonneg ..)) fun v => this (echo_nonneg ..) fun u => (gf_le E z u v).2 s (by omega)

lemma Level.step (H : Level f E0 x s Eq γ) (hs : s ≤ 0) (hR : Capped f s R) (hE : NN E0) (hx : x.1 + n = s - 1)
    (h : 0.771 * R * 0.3183 ^ n * echo L n + γ ≤ γ') : Level f E0 x (s - 1) Eq γ' := by
  choose m m0 hm le using balayage hE (s - 1)
  --> m : ℕ → Tor L → Tor L → ℝ;  m0 : ∀ (j : ℕ), 0 ≤ m j
  --> hm : ∀ (j : ℕ) (u : Tor L), ∑ v, m j u v ≤ heft j ∧ ∑ v, m j v u ≤ heft j
  --> le : ∀ (j : ℕ), ∀ E ⊆ E0, ∀ (u : Tor L) (a : Cyl L), a.1 = s - 1 → gf E (s - 1 - ↑j, u) a ≤ fld E (s - 1) (m j u) a
  have e : (x.1 - (s - 1)).natAbs = n := by omega
  refine H.phase hs hR _ m m0 (fun j v => (hm j v).2) (echo_nonneg L n) (.zero_add (((hasSum_geometric_of_lt_one (r := 0.3183 ^ 4) (by norm_num)
    (by norm_num)).mul_left (0.3183 ^ (n + 2) * (kap * 2.326) ^ 3)).congr_fun fun j => ?_)) (by omega) (by omega) le
    (fun j u => selfEn_le (m0 j u) hx (hm j u).1) ?_
  --> j : ℕ
  --> ⊢ 0.3183 ^ (j + 1 + 1) * 0.3183 ^ (x.1 - (s - 1)).natAbs * heft (j + 1) ^ 3 = 0.3183 ^ (n + 2) * (kap * 2.326) ^ 3 * (0.3183 ^ 4) ^ j
  · rw [e, heft, pow_right_comm]; /-> ⊢ 0.3183 ^ (j + 1 + 1) * 0.3183 ^ n * (kap * (2.326 * 0.3183 ^ j)) ^ 3 = … * (0.3183 ^ j) ^ 4 -/ ring
  --> ⊢ 2.387639 * R * echo L n * (0.3183 ^ (0 + 1) * 0.3183 ^ (x.1 - (s - 1)).natAbs * heft 0 ^ 3 + 0.3183 ^ (n + 2) * (kap * 2.326) ^ 3 * (1 - 0.3183 ^ 4)⁻¹) + γ ≤ γ'
  · rw [e, heft, kap, pow_add _ n]
    --> ⊢ 2.387639 * R * echo L n * (0.3183 ^ (0 + 1) * 0.3183 ^ n * 1 ^ 3 + 0.3183 ^ n * 0.3183 ^ 2 * (0.1489 / 0.97782879 * 2.326) ^ 3 * (1 - 0.3183 ^ 4)⁻¹) + γ ≤ γ'
    linarith only [h, show 0 ≤ R * echo L n * 0.3183 ^ n by positivity [hR.nonneg, echo_nonneg L n]]

lemma level_top (hx : x.1 + n = 0) (h : L.area ^ 2 * nrm f * 0.3183 ^ n * echo L n ≤ γ) : Level f E0 x 0 Eq γ := by
  have n0 := (norm_nonneg _).trans (norm_phi f ∅ ∅)
  --> n0 : 0 ≤ nrm f
  have := echo_nonneg L n
  --> this : 0 ≤ echo L n
  refine ⟨_, (Trees.zero.add (R := 0.6 * nrm f) (by positivity) zero_le_one (selfEn_le (R := L.area) zero_le_one hx (by simp))).mono ?_,
    fun E _ hE a b c ha hb hc => ?_⟩
  --> ⊢ 0.6 * nrm f * (↑L.area * (↑L.area * echo L n)) / 2 * fld E0 0 1 x + 0 ≤ γ
  · grw [(fld_one ..).1, show (x.1 - 0).natAbs = n by omega]
    --> ⊢ 0.6 * nrm f * (↑L.area * (↑L.area * echo L n)) / 2 * (2.326 * 0.3183 ^ n) + 0 ≤ γ
    linarith only [h, h.trans' (by positivity : (0 : ℝ) ≤ _)]
  --> E : Bonds L;  x✝ : E ⊆ E0;  hE : Full 0 E;  a b c : Cyl L;  ha : a.1 = 0;  hb : b.1 = 0;  hc : c.1 = 0
  --> ⊢ ‖wick f E a b c‖ ≤ 0.6 * nrm f * tripod (fld E 0 1) a b c + 0 E a b c
  have k (a b c) : ‖G2 E a b * _‖ ≤ _ := norm_mul_le_of_le (norm_G ..) (norm_phi f E {c})
  --> k : ∀ (a b c : Cyl L), ‖G2 E a b * phi f E {c}‖ ≤ 1 * nrm f
  have p : (0 : ℝ) ≤ 1.89 := by norm_num
  refine (norm_sub_le_of_le (norm_sub_le_of_le (norm_sub_le_of_le (norm_phi ..) (k ..)) (k ..)) (k ..)).trans ?_
  --> ⊢ nrm f + 1 * nrm f + 1 * nrm f + 1 * nrm f ≤ 0.6 * nrm f * tripod (fld E 0 1) a b c + 0 E a b c
  simp only [tripod, Pi.zero_apply]
  --> ⊢ nrm f + 1 * nrm f + 1 * nrm f + 1 * nrm f ≤ 0.6 * nrm f * (fld E 0 1 a * fld E 0 1 b * fld E 0 1 c) + 0
  linarith only [n0, mul_le_mul_of_nonneg_left (mul_three_le (le_fld hE le_rfl ha) (le_fld hE le_rfl hb) (le_fld hE le_rfl hc) p p p) n0]

lemma Level.last (H : Level f E0 x x.1 Eq γ) (hs : x.1 ≤ 0) (hR : Capped f x.1 R) (h : 0.27 * R * (zone L amp - 1) + γ ≤ γ') :
    Level f E0 x x.1 LE.le γ' := by
  have D0 := sub_nonneg.2 ((one_le_gf ..).trans (gf_le E0 0 0 0).1)
  --> D0 : 0 ≤ zone L amp - 1
  refine H.phase hs hR (x.1 - 1 - ·) (fun _ u => Pi.single u 1) (M := fun _ => 1) (fun _ _ => Pi.single_nonneg.2 zero_le_one) (by simp) D0
    (((hasSum_geometric_of_lt_one (r := 0.3183 ^ 2) (by norm_num) (by norm_num)).mul_left (0.3183 ^ 2)).congr_fun fun j => ?_)
    le_rfl id (by simp [fld_single]) (fun j u => ?_) (by linarith only [h, mul_nonneg hR.nonneg D0])
  --> j : ℕ
  --> ⊢ 0.3183 ^ (j + 1) * 0.3183 ^ (x.1 - (x.1 - 1 - ↑j)).natAbs * 1 ^ 3 = 0.3183 ^ 2 * (0.3183 ^ 2) ^ j
  · rw [show (x.1 - (x.1 - 1 - j)).natAbs = j + 1 by omega, pow_right_comm]; /-> ⊢ 0.3183 ^ (j + 1) * 0.3183 ^ (j + 1) * 1 ^ 3 = 0.3183 ^ 2 * (0.3183 ^ j) ^ 2 -/ ring
  --> j : ℕ;  u : Tor L
  --> ⊢ selfEn E0 (x.1 - 1 - ↑j) (Pi.single u 1) - selfEn (above x.1 E0) (x.1 - 1 - ↑j) (Pi.single u 1) ≤ 1 * (1 * (zone L amp - 1))
  · have this (E z) : selfEn E z (Pi.single u 1) = _ := single_dotProduct _ 1 u
    --> this : ∀ (E : Bonds L) (z : ℤ), selfEn E z (Pi.single u 1) = 1 * fld E z (Pi.single u 1) (z, u)
    simpa only [this, fld_single, one_mul] using sub_le_sub (gf_le E0 _ u u).1 (one_le_gf ..)

lemma Level.osc (H : Level f E0 x x.1 LE.le γ) (hs : x.1 ≤ 0) (hR : Capped f x.1 R) (hE0 : Full x.1 E0) (hE : Full x.1 E) (hE' : Full x.1 E')
    (h : E ⊆ E0) (h' : E' ⊆ E0) : phi f E {x} - phi f E' {x} ≤ γ + 0.07 * R := by
  obtain ⟨T, ⟨-, -, -, P, hP, inc⟩, hT⟩ := H
  --> T : Bonds L → Three L;  hT : Majors f E0 x.1 LE.le T;  P : Bonds L → ℝ
  --> hP : P E0 - P (above x.1 E0) ≤ γ
  --> inc : ∀ {E : Bonds L} {a : Cyl L} {d : Fin 6}, E ⊆ E0 → NN E → bond a d ∉ E → P E + tt * T E a (a + dir d) x ≤ P (insert (bond a d) E)
  have R0 := hR.nonneg
  --> R0 : 0 ≤ R
  let Q (E) := P E + R / 1.89 * fld E x.1 1 x
  suffices key : ∀ {E E'}, Full x.1 E' → E' ⊆ E → E ⊆ E0 → ‖phi f E {x} - phi f E' {x}‖ ≤ Q E - Q E' by
    --> key : ∀ {E E' : Bonds L}, Full x.1 E' → E' ⊆ E → E ⊆ E0 → ‖phi f E {x} - phi f E' {x}‖ ≤ Q E - Q E'
    have : Q E0 - Q (above x.1 E0) ≤ γ + 0.07 * R := by
      simp only [Q, div_eq_mul_inv]
      --> ⊢ P E0 + R * 1.89⁻¹ * fld E0 x.1 1 x - (P (above x.1 E0) + R * 1.89⁻¹ * fld (above x.1 E0) x.1 1 x) ≤ γ + 7e-2 * R
      linarith only [hP, R0, mul_le_mul_of_nonneg_left ((fld_one E0 _ x).2 rfl) R0]
    rw [hE0.eq] at this
    --> this : Q E0 - Q (cyl L x.1) ≤ γ + 7e-2 * R
    linarith only [this, le_of_abs_le (key (full_cyl _) hE.sub h), neg_le_of_abs_le (key (full_cyl _) hE'.sub h'),
      neg_le_of_abs_le (key hE h subset_rfl), le_of_abs_le (key hE' h' subset_rfl)]
  refine fun {E E'} hE' h h0 => (hE0.nn.mono h0).grow (P := fun E => ‖phi f E {x} - _‖ ≤ Q E - _) h (by simp) fun F a d nn hd h1 h2 ih => ?_
  --> hE : Full x.1 E✝;  hE'✝ : Full x.1 E'✝;  h✝ : E✝ ⊆ E0;  h' : E'✝ ⊆ E0;  h : E' ⊆ E;  h0 : E ⊆ E0
  --> F : Finset (Sym2 (Cyl L));  a : Cyl L;  d : Fin 6;  nn : NN F;  hd : bond a d ∉ F;  h1 : E' ⊆ F
  --> h2 : insert (bond a d) F ⊆ E;  ih : ‖phi f F {x} - phi f E' {x}‖ ≤ Q F - Q E'
  --> ⊢ ‖phi f (insert (bond a d) F) {x} - phi f E' {x}‖ ≤ Q (insert (bond a d) F) - Q E'
  obtain ⟨h2, h3⟩ := insert_subset_iff.1 (h2.trans h0)
  --> h2 : bond a d ∈ E0;  h3 : F ⊆ E0
  have hF : Full x.1 F := ⟨nn, fun y d p q => ⟨fun h => (hE0.mem y d p q).1 (h3 h), fun h => h1 ((hE'.mem y d p q).2 h)⟩⟩
  have ⟨p, q⟩ : a.1 ≤ x.1 ∧ (a + dir d).1 ≤ x.1 := by
    have : ¬(x.1 ≤ a.1 ∧ x.1 ≤ a.1 + dz d) := fun h => hd ((hF.mem a d h.1 h.2).2 ((hE0.mem a d h.1 h.2).1 h2))
    have := dz_cases d
    --> this : d = 0 ∧ dz d = 1 ∨ d = 5 ∧ dz d = -1 ∨ d ≠ 0 ∧ d ≠ 5 ∧ dz d = 0
    rw [add_dir_fst]; /-> ⊢ a.1 ≤ x.1 ∧ a.1 + dz d ≤ x.1 -/ omega
  have m (a) {b} (h) := mul_le_mul (G2_le_gf nn a x) (hR.below (a := b) hs hF h) (norm_nonneg _) gf_nonneg
  --> m : ∀ (a : Cyl L) {b : Cyl L}, b.1 ≤ x.1 → G2 F a x * ‖phi f F {b}‖ ≤ gf F a x * (R / 1.89 * fld F x.1 1 b)
  have := tt_pos
  --> this : 0 < tt
  refine (norm_sub_le_norm_sub_add_norm_sub ..).trans ((add_le_add ((le_loop rfl).trans (phi_change f hd x)) ih).trans ?_)
  --> ⊢ tt * (‖wick f F a (a + dir d) x‖ + G2 F a x * ‖phi f F {a + dir d}‖ + G2 F (a + dir d) x * ‖phi f F {a}‖) + (Q F - Q E') ≤ Q (insert (bond a d) F) - Q E'
  simp only [Q]
  --> ⊢ … + (P F + R / 1.89 * fld F x.1 1 x - (P E' + R / 1.89 * fld E' x.1 1 x)) ≤ P (insert (bond a d) F) + R / 1.89 * fld (insert (bond a d) F) x.1 1 x - (P E' + R / 1.89 * fld E' x.1 1 x)
  linear_combination inc h3 nn hd + R / 1.89 * fld_insert (z := x.1) zero_le_one hd x + tt * (hT F h3 hF _ _ x p q le_rfl + m a q + m (a + dir d) p)

/-- The sunset diagram is below 1 at `b`. The numerics check this. -/
def Gapped (L : Shape) (b : ℝ) : Prop :=
  0.0323 ≤ b ∧ b ≤ 0.1 ∧ 0.27 * zone L amp + 0.771 * zone L (fun l => |bounce l| / (b - 0.3183 * l ^ 2)) ≤ 1.199

lemma Gapped.level (hb : Gapped L b) (hK : ∀ k ≤ n, Capped f (-k) (K * b ^ k)) (hx : x.1 = -n) (hE : NN E0) :
    Level f E0 x x.1 LE.le ((L.area ^ 2 * nrm f + 0.929 * K) * b ^ n) := by
  suffices ∀ k h, k + h = n → Level f E0 x (-k) Eq (L.area ^ 2 * nrm f * b ^ n +
      0.771 * (K * b ^ k) * zone L fun l => (0.3183 * l * l) ^ h * (|bounce l| / (b - 0.3183 * l ^ 2))) by
    --> this : ∀ (k h : ℕ), k + h = n → Level f E0 x (-↑k) Eq (↑L.area ^ 2 * nrm f * b ^ n + 0.771 * (K * b ^ k) * zone L fun l => (0.3183 * l * l) ^ h * (|bounce l| / (b - 0.3183 * l ^ 2)))
    refine (hx ▸ this n 0 rfl).last (by omega) (hx ▸ hK n le_rfl) ?_
    --> ⊢ 0.27 * (K * b ^ n) * (zone L amp - 1) + (↑L.area ^ 2 * nrm f * b ^ n + 0.771 * (K * b ^ n) * zone L fun l => (0.3183 * l * l) ^ 0 * (|bounce l| / (b - 0.3183 * l ^ 2))) ≤ (↑L.area ^ 2 * nrm f + 0.929 * K) * b ^ n
    simp only [pow_zero, one_mul]
    --> ⊢ … + (↑L.area ^ 2 * nrm f * b ^ n + 0.771 * (K * b ^ n) * zone L fun l => |bounce l| / (b - 0.3183 * l ^ 2)) ≤ …
    linear_combination mul_le_mul_of_nonneg_left hb.2.2 (hK n le_rfl).nonneg
  have lt {l m} (h : Mode (L := L) l m) : 0 < b - 0.3183 * l ^ 2 := by linarith only [hb.1, pow_le_pow_left₀ h.pos.le h.le 2]
  intro k
  --> k : ℕ
  --> ⊢ ∀ (h : ℕ), k + h = n → Level f E0 x (-↑k) Eq (↑L.area ^ 2 * nrm f * b ^ n + 0.771 * (K * b ^ k) * zone L fun l => (0.3183 * l * l) ^ h * (|bounce l| / (b - 0.3183 * l ^ 2)))
  induction k with
  | zero =>
    --> ⊢ ∀ (h : ℕ), 0 + h = n → Level f E0 x (-↑0) Eq (↑L.area ^ 2 * nrm f * b ^ n + 0.771 * (K * b ^ 0) * …)
    refine fun h e => level_top (n := n) (by omega) ((le_add_of_nonneg_right (zero_mul (zone L id)).ge).trans (zone_le fun l m hl => ?_))
    --> h : ℕ;  e : 0 + h = n;  l : ℝ;  m : Tor L → ℝ;  hl : Mode l m
    --> ⊢ ↑L.area ^ 2 * nrm f * 0.3183 ^ n * (|bounce l| * (l ^ n) ^ 2) + 0 * id l ≤ ↑L.area ^ 2 * nrm f * b ^ n + 0.771 * (K * b ^ 0) * ((0.3183 * l * l) ^ h * (|bounce l| / (b - 0.3183 * l ^ 2)))
    have p := hl.pos
    --> p : 0 < l
    have q := lt hl
    --> q : 0 < b - 0.3183 * l ^ 2
    refine le_add_of_le_of_nonneg ?_ (mul_nonneg (mul_nonneg (by norm_num) (hK 0 n.zero_le).nonneg) (by positivity))
    --> ⊢ ↑L.area ^ 2 * nrm f * 0.3183 ^ n * (|bounce l| * (l ^ n) ^ 2) + 0 * id l ≤ ↑L.area ^ 2 * nrm f * b ^ n
    have := (norm_nonneg _).trans (norm_phi f ∅ ∅)
    --> this : 0 ≤ nrm f
    linear_combination L.area ^ 2 * nrm f * mul_le_mul (hl.bounds.2.2.2.2.trans (by norm_num))
      (pow_le_pow_left₀ (by positivity) (sub_pos.1 q).le n) (by positivity) zero_le_one
  | succ k ih =>
    --> ih : ∀ (h : ℕ), k + h = n → Level f E0 x (-↑k) Eq (↑L.area ^ 2 * nrm f * b ^ n + 0.771 * (K * b ^ k) * zone L fun l => (0.3183 * l * l) ^ h * (|bounce l| / (b - 0.3183 * l ^ 2)))
    --> ⊢ ∀ (h : ℕ), k + 1 + h = n → Level f E0 x (-↑(k + 1)) Eq (↑L.area ^ 2 * nrm f * b ^ n + 0.771 * (K * b ^ (k + 1)) * …)
    intro h e
    --> h : ℕ;  e : k + 1 + h = n
    rw [Nat.cast_succ, neg_add']
    --> ⊢ Level f E0 x (-↑k - 1) Eq …
    refine (ih (h + 1) (by omega)).step (n := h) (by omega) (hK k (by omega)) hE (by omega)
      ((add_left_comm ..).trans_le (add_le_add le_rfl ((zone_le fun l m hl => ?_).trans_eq (zero_add _))))
    --> l : ℝ;  m : Tor L → ℝ;  hl : Mode l m
    --> ⊢ 0.771 * (K * b ^ k) * 0.3183 ^ h * (|bounce l| * (l ^ h) ^ 2) + 0.771 * (K * b ^ k) * ((0.3183 * l * l) ^ (h + 1) * (|bounce l| / (b - 0.3183 * l ^ 2))) ≤ 0 + 0.771 * (K * b ^ (k + 1)) * ((0.3183 * l * l) ^ h * (|bounce l| / (b - 0.3183 * l ^ 2)))
    linear_combination -0.771 * K * b ^ k * (0.3183 * l * l) ^ h * |bounce l| * div_self (lt hl).ne'

lemma Gapped.improve (hb : Gapped L b) (hI : Invar fun x E => phi f E {x}) (h0 : phi f (cyl L s) {(s, 0)} = 0) (hs : s ≤ -n)
    (hK : ∀ k ≤ n, Capped f (-k) (K * b ^ k)) : Capped f (-n) ((L.area ^ 2 * nrm f + 0.999 * K) * b ^ n) := by
  intro x E hx hE
  --> x : Cyl L;  E : Bonds L;  hx : x.1 = -↑n;  hE : Full (-↑n) E
  --> ⊢ ‖phi f E {x}‖ ≤ (↑L.area ^ 2 * nrm f + 0.999 * K) * b ^ n
  have osc {E E'} (h : Full (-n) E) (h' : Full (-n) E') :=
    have u : Full (-n) (E ∪ E') := ⟨forall_mem_union.2 ⟨h.nn, h'.nn⟩, fun x d p q => by rw [mem_union, h.mem x d p q, h'.mem x d p q, or_self]⟩
    (hb.level hK hx u.nn).osc (by omega) (hx ▸ hK n le_rfl) (hx ▸ u) (hx ▸ h) (hx ▸ h') subset_union_left subset_union_right
  --> osc : ∀ {E E' : Bonds L}, Full (-↑n) E → Full (-↑n) E' → phi f E {x} - phi f E' {x} ≤ (↑L.area ^ 2 * nrm f + 0.929 * K) * b ^ n + 7e-2 * (K * b ^ n)
  obtain ⟨_, _, s1, h1⟩ := (harm_phi f).sign (st_cyl _ _) h0.ge hs (by omega)
  --> s1 : St (-↑n) w✝¹ w✝;  h1 : 0 ≤ phi f w✝ {w✝¹}
  obtain ⟨_, _, s2, h2⟩ := (harm_phi f).neg.sign (st_cyl _ _) (neg_eq_zero.2 h0).ge hs (by omega)
  --> s1 : St (-↑n) w✝³ w✝²;  h1 : 0 ≤ phi f w✝² {w✝³};  s2 : St (-↑n) w✝¹ w✝;  h2 : 0 ≤ -phi f w✝ {w✝¹}
  obtain ⟨_, s1, e1⟩ := s1.shift hI hx
  --> s1✝ : St (-↑n) w✝⁴ w✝³;  h1 : 0 ≤ phi f w✝³ {w✝⁴};  s2 : St (-↑n) w✝² w✝¹;  h2 : 0 ≤ -phi f w✝¹ {w✝²}
  --> s1 : St (-↑n) x w✝;  e1 : phi f w✝ {x} = phi f w✝³ {w✝⁴}
  obtain ⟨_, s2, e2⟩ := s2.shift hI hx
  --> s1✝ : St (-↑n) w✝⁵ w✝⁴;  h1 : 0 ≤ phi f w✝⁴ {w✝⁵};  h2 : 0 ≤ -phi f w✝² {w✝³};  s1 : St (-↑n) x w✝¹
  --> e1 : phi f w✝¹ {x} = phi f w✝⁴ {w✝⁵};  s2 : St (-↑n) x w✝;  e2 : phi f w✝ {x} = phi f w✝² {w✝³}
  exact abs_le.2 ⟨by linarith only [osc s1.full hE, h1, e1], by linarith only [osc hE s2.full, h2, e2]⟩

theorem Gapped.decay (hb : Gapped L b) (hI : Invar fun x E => phi f E {x}) (h0 : phi f (cyl L s) {(s, 0)} = 0) (hs : s ≤ -n) :
    Capped f (-n) (2000 * (L.area ^ 2 * nrm f) * b ^ n) := by
  have b0 : 0 < b := hb.1.trans_lt' (by norm_num)
  have n0 := (norm_nonneg _).trans (norm_phi f ∅ ∅)
  --> n0 : 0 ≤ nrm f
  have n1 : nrm f ≤ L.area ^ 2 * nrm f := le_mul_of_one_le_left n0 (one_le_pow₀ (Nat.one_le_cast.2 (NeZero.pos L.area)))
  obtain ⟨j, hj⟩ := exists_nat_ge (1 / b ^ n)
  --> j : ℕ;  hj : 1 / b ^ n ≤ ↑j
  have this (k) (hk : k ≤ n) : Capped f (-k) ((j + 2000) * (L.area ^ 2 * nrm f) * b ^ k) := fun x E _ _ => (norm_phi ..).trans
    (le_of_eq_of_le (by field) (mul_three_le (le_add_of_le_of_nonneg hj (by norm_num)) n1
      (pow_le_pow_of_le_one b0.le (hb.2.1.trans (by norm_num)) hk) (by positivity) n0 (by positivity)))
  clear hj
  induction j with
  --> this : ∀ k ≤ n, Capped f (-↑k) ((↑0 + 2000) * (↑L.area ^ 2 * nrm f) * b ^ k)
  | zero => simpa using this n le_rfl
  | succ j ih =>
    --> ih : (∀ k ≤ n, Capped f (-↑k) ((↑j + 2000) * (↑L.area ^ 2 * nrm f) * b ^ k)) → Capped f (-↑n) (2000 * (↑L.area ^ 2 * nrm f) * b ^ n)
    --> this : ∀ k ≤ n, Capped f (-↑k) ((↑(j + 1) + 2000) * (↑L.area ^ 2 * nrm f) * b ^ k)
    refine ih fun k hk x E hx hE => (hb.improve hI h0 (by omega) (fun i h => this i (h.trans hk)) x E hx hE).trans
      (mul_le_mul_of_nonneg_right ?_ (by positivity))
    --> k : ℕ;  hk : k ≤ n;  x : Cyl L;  E : Bonds L;  hx : x.1 = -↑k;  hE : Full (-↑k) E
    --> ⊢ ↑L.area ^ 2 * nrm f + 0.999 * ((↑(j + 1) + 2000) * (↑L.area ^ 2 * nrm f)) ≤ (↑j + 2000) * (↑L.area ^ 2 * nrm f)
    rw [Nat.cast_succ]
    --> ⊢ ↑L.area ^ 2 * nrm f + 0.999 * ((↑j + 1 + 2000) * (↑L.area ^ 2 * nrm f)) ≤ (↑j + 2000) * (↑L.area ^ 2 * nrm f)
    linarith only [n0.trans n1, mul_nonneg j.cast_nonneg (n0.trans n1)]

end
end Ising.A
end

section -- A.Spectrum
/-! In each sector, only one eigenvalue is large. -/

namespace Ising.A
open Finset Filter Topology
open scoped symmDiff
noncomputable section

variable {L : Shape} {p : ℝ} {f : Layer L → ℝ} {E E' : Bonds L} {s u : ℤ}

lemma phi_top (hu : u ≤ 0) {A : Finset (Cyl L)} (hA : ∀ b ∈ A, b.1 = 0) (hE : NN E) (hE' : NN E')
    (h : above u E = above u E') : |phi f E A - phi f E' A| ≤ nrm f * (L.area * 0.3183 ^ (-u)) ^ 2 := by
  rw [phi, phi, nrm, sum_mul, ← sum_sub_distrib]
  --> ⊢ |∑ x, (fc f x * G Jc E (A ∆ pl 0 x) - fc f x * G Jc E' (A ∆ pl 0 x))| ≤ ∑ i, |fc f i| * (↑L.area * 0.3183 ^ (-u)) ^ 2
  refine (abs_sum_le_sum_abs ..).trans (sum_le_sum fun B _ => ?_)
  --> B : Finset (Tor L);  x✝ : B ∈ univ
  --> ⊢ |fc f B * G Jc E (A ∆ pl 0 B) - fc f B * G Jc E' (A ∆ pl 0 B)| ≤ |fc f B| * (↑L.area * 0.3183 ^ (-u)) ^ 2
  rw [← mul_sub, abs_mul]
  --> ⊢ |fc f B| * |G Jc E (A ∆ pl 0 B) - G Jc E' (A ∆ pl 0 B)| ≤ |fc f B| * (↑L.area * 0.3183 ^ (-u)) ^ 2
  exact mul_le_mul_of_nonneg_left (G_top hu (forall_sd hA fun b hb => (mem_pl.1 hb).1) hE hE' h) (abs_nonneg _)

/-- Inserting `σ_D` below the full levels is a combination of bond removals. -/
def Span (D : Finset (Tor L)) : Prop := ∃ C : ℝ, ∀ s f δ A,
  (∀ E, Full s E → |phi f E A| ≤ δ) → ∀ E, Full s E → |phi f E (pl (s - 1) D ∆ A)| ≤ C * δ

lemma Span.empty : Span (L := L) ∅ := ⟨1, fun s f δ A h => by simpa [empty_sd]⟩

lemma Span.sd {D D' : Finset (Tor L)} : Span D → Span D' → Span (D ∆ D')
  | ⟨C, h⟩, ⟨C', h'⟩ => ⟨C * C', fun s f δ A H => by
    --> ⊢ ∀ (E : Bonds L), Full s E → |phi f E (pl (s - 1) (D ∆ D') ∆ A)| ≤ C * C' * δ
    simpa only [pl_sd, symmDiff_assoc, mul_assoc] using h s f _ _ (h' s f δ A H)⟩

lemma Span.step (a : Tor L) {v : Tor L} {d : Fin 6} (hd : dir d = ((0 : ℤ), v)) : Span ({a} ∆ {a + v}) := by
  refine ⟨31, fun s f δ A H E hE => ?_⟩
  --> s : ℤ;  f : Layer L → ℝ;  δ : ℝ;  A : Finset (Cyl L);  H : ∀ (E : Bonds L), Full s E → |phi f E A| ≤ δ
  --> E : Bonds L;  hE : Full s E  ⊢ |phi f E (pl (s - 1) ({a} ∆ {a + v}) ∆ A)| ≤ 31 * δ
  set e := bond (s - 1, a) d with he
  rw [show pl (s - 1) ({a} ∆ {a + v}) = bd e by simp [he, bond, hd, pl_sd]]
  --> ⊢ |phi f E (bd e ∆ A)| ≤ 31 * δ
  have ne (x : Cyl L) (i) (h1 : s ≤ x.1) (h2 : s ≤ x.1 + dz i) : bond x i ≠ e := fun h => by
    --> x : Cyl L;  i : Fin 6;  h1 : s ≤ x.1;  h2 : s ≤ x.1 + dz i;  h : bond x i = e  ⊢ False
    simpa using (forall_mem_bond (S := fun v : Cyl L => s ≤ v.1) (d := i)).2 ⟨h1, by simpa⟩ (s - 1, a) (h ▸ Sym2.mem_mk_left ..)
  have h1 := H (E.erase e) ⟨hE.nn.mono (erase_subset _ _), fun x i a b => by simp [ne x i a b, hE.mem x i a b]⟩
  --> h1 : |phi f (erase E e) A| ≤ δ
  have h2 := H (insert e E) ⟨(forall_mem_insert ..).2 ⟨⟨_, _, rfl⟩, hE.nn⟩, fun x i a b => by simp [ne x i a b, hE.mem x i a b]⟩
  --> h2 : |phi f (insert e E) A| ≤ δ
  have a1 (E : Bonds L) : act Jc E e ≤ 1 := (act_le ..).trans (Jc.le_one e)
  have l0 (E : Bonds L) : 0 ≤ 1 + loop Jc E e := add_nonneg zero_le_one (loop_nonneg ..)
  have h3 := (congr_arg abs (sub_eq_of_eq_add' (phi_erase f (insert e E) e A))).ge.trans (abs_sub _ _)
  --> h3 : |act Jc (insert e E) e * phi f (erase (insert e E) e) (bd e ∆ A)| ≤ |(1 + loop Jc (insert e E) e) * phi f (insert e E) A| + |phi f (erase (insert e E) e) A|
  have h4 := (congr_arg abs (phi_erase f E e (bd e ∆ A))).trans_le (abs_add_le _ _)
  --> h4 : |(1 + loop Jc E e) * phi f E (bd e ∆ A)| ≤ |phi f (erase E e) (bd e ∆ A)| + |act Jc E e * phi f (erase E e) (bd e ∆ (bd e ∆ A))|
  rw [erase_insert_eq_erase, act, if_pos (mem_insert_self ..), abs_mul, abs_mul, abs_of_nonneg (l0 _), Jc_w,
    abs_of_pos tt_pos] at h3
  --> h3 : tt * |phi f (erase E e) (bd e ∆ A)| ≤ (1 + loop Jc (insert e E) e) * |phi f (insert e E) A| + |phi f (erase E e) A|
  rw [symmDiff_symmDiff_cancel_left, abs_mul, abs_mul, abs_of_nonneg (l0 _), abs_of_nonneg (act_nonneg ..)] at h4
  --> h4 : (1 + loop Jc E e) * |phi f E (bd e ∆ A)| ≤ |phi f (erase E e) (bd e ∆ A)| + act Jc E e * |phi f (erase E e) A|
  have h5 := abs_nonneg (phi f (E.erase e) (bd e ∆ A))
  --> h5 : 0 ≤ |phi f (erase E e) (bd e ∆ A)|
  linarith only [h1, h2, h3, h4, h5, mul_le_mul_of_nonneg_right tt_bounds.1 h5,
    mul_le_of_le_one_left (abs_nonneg (phi f (E.erase e) A)) (a1 E),
    mul_le_of_le_one_left (a := loop Jc (insert e E) e) (abs_nonneg (phi f (insert e E) A))
      (mul_le_one₀ (a1 _) (G_nonneg ..) (G_le_one ..)),
    mul_nonneg (loop_nonneg Jc E e) (abs_nonneg (phi f E (bd e ∆ A)))]

lemma Span.pair (a : Tor L) : Span ({0} ∆ {a}) := by
  have {v : Tor L} {d} (hd : dir d = ((0 : ℤ), v)) (n : ℕ) {a} (h : Span ({0} ∆ {a})) : Span ({0} ∆ {a + n • v}) := by
    induction n with
    --> ⊢ Span ({0} ∆ {a + 0 • v})
    | zero => simpa
    | succ n ih =>
      --> ih : Span ({0} ∆ {a + n • v})  ⊢ Span ({0} ∆ {a + (n + 1) • v})
      simpa only [succ_nsmul, add_assoc, symmDiff_assoc, symmDiff_symmDiff_cancel_left] using ih.sd (.step (a + n • v) hd)
  obtain ⟨b, c, e⟩ := L.bezout
  --> b c : ℤ;  e : ∀ (R : Type) [inst : CommRing R], ↑b * ↑L.half + ↑c * ↑L.side = 1
  replace e : (b * ey + c * ex : Tor L) = 1 := e _
  simpa only [zero_add, nsmul_eq_mul, ZMod.natCast_zmod_val, mul_assoc, ← mul_add, e, mul_one] using
    this dir_vals.2.1 (a * c).val (this dir_vals.2.2.1 (a * b).val (a := 0) (by simp [Span.empty]))

lemma Span.all (A : Finset (Tor L)) : (-1 : ℝ) ^ #A = 1 ∧ Span A ∨ (-1 : ℝ) ^ #A = -1 ∧ Span (A ∆ {0}) := by
  induction A using Finset.induction with
  --> ⊢ (-1) ^ #∅ = 1 ∧ Span ∅ ∨ (-1) ^ #∅ = -1 ∧ Span (∅ ∆ {0})
  | empty => exact .inl ⟨by simp, .empty⟩
  | insert a A ha ih =>
    --> a : Tor L;  ha : a ∉ A;  ih : (-1) ^ #A = 1 ∧ Span A ∨ (-1) ^ #A = -1 ∧ Span (A ∆ {0})
    --> ⊢ (-1) ^ #(insert a A) = 1 ∧ Span (insert a A) ∨ (-1) ^ #(insert a A) = -1 ∧ Span (insert a A ∆ {0})
    rw [card_insert_of_notMem ha, pow_succ, insert_eq, ← symmDiff_eq_union (by simpa), symmDiff_comm {a} A]
    --> ⊢ (-1) ^ #A * -1 = 1 ∧ Span (A ∆ {a}) ∨ (-1) ^ #A * -1 = -1 ∧ Span (A ∆ {a} ∆ {0})
    rcases ih with ⟨h, ih⟩ | ⟨h, ih⟩
    --> h : (-1) ^ #A = 1;  ih : Span A
    · exact .inr ⟨by simp [h], by rw [symmDiff_right_comm, symmDiff_assoc]; /-> ⊢ Span (A ∆ ({0} ∆ {a})) -/ exact ih.sd (.pair a)⟩
    --> h : (-1) ^ #A = -1;  ih : Span (A ∆ {0})
    · exact .inl ⟨by simp [h], by simpa [symmDiff_assoc] using ih.sd (.pair a)⟩

/-- If one Fourier coefficient vanishes after `n + 1` layers, it stays of order `b ^ n` when the last layer changes. -/
def Decay (p b : ℝ) (A : Finset (Tor L)) : Prop := ∃ C : ℝ, ∀ (n : ℕ) f, Sector p f →
  phi f (cyl L (-n - 1)) (pl (-n - 1) A) = 0 → ∀ E, Full (-n) E → |phi f E (pl (-n - 1) A)| ≤ C * (b ^ n * nrm f)

lemma decay_even : Decay (L := L) 1 (0.3183 ^ 2) ∅ := ⟨L.area ^ 2, fun n f _ h0 E hE => by
  --> ⊢ |phi f E (pl (-↑n - 1) ∅)| ≤ ↑L.area ^ 2 * ((0.3183 ^ 2) ^ n * nrm f)
  have := phi_top (f := f) (A := ∅) (by simp) (by simp) hE.nn (NN_cyl _) (hE.eq.trans ((full_cyl (-n - 1)).mono (by simp)).eq.symm)
  --> this : |phi f E ∅ - phi f (cyl L (-↑n - 1)) ∅| ≤ nrm f * (↑L.area * 0.3183 ^ (- -↑n)) ^ 2
  rw [pl_empty] at h0 ⊢
  --> h0 : phi f (cyl L (-↑n - 1)) ∅ = 0  ⊢ |phi f E ∅| ≤ ↑L.area ^ 2 * ((0.3183 ^ 2) ^ n * nrm f)
  rw [h0, sub_zero, neg_neg, zpow_natCast] at this
  --> this : |phi f E ∅| ≤ nrm f * (↑L.area * 0.3183 ^ n) ^ 2
  exact this.trans_eq (by rw [pow_right_comm]; /-> ⊢ nrm f * (↑L.area * 0.3183 ^ n) ^ 2 = ↑L.area ^ 2 * ((0.3183 ^ n) ^ 2 * nrm f) -/ ring)⟩

lemma decay_odd {b : ℝ} (hb : Gapped L b) : Decay (L := L) (-1) b {0} := ⟨655.698 * L.area ^ 2, fun n f hf h0 E hE => by
  --> ⊢ |phi f E (pl (-↑n - 1) {0})| ≤ 655.698 * ↑L.area ^ 2 * (b ^ n * nrm f)
  rw [pl_single] at h0 ⊢
  --> h0 : phi f (cyl L (-↑n - 1)) {(-↑n - 1, 0)} = 0
  --> ⊢ |phi f E {(-↑n - 1, 0)}| ≤ 655.698 * ↑L.area ^ 2 * (b ^ n * nrm f)
  have H := hb.decay (n := n) (fun a x E => ?_) h0 (by omega)
  --> H : Capped f (-↑n) (2000 * (↑L.area ^ 2 * nrm f) * b ^ n)
  · refine (up_le (sub_phi (by omega)) H.nonneg (fun x E a b _ => H x E a b) (sub_one_lt _) hE).1.trans_eq ?_
    --> ⊢ 1.03 * (2000 * (↑L.area ^ 2 * nrm f) * b ^ n) * 0.3183 ^ (-↑n - (-↑n - 1, 0).1) = …
    rw [sub_sub_cancel, zpow_one]; /-> ⊢ 1.03 * (2000 * (↑L.area ^ 2 * nrm f) * b ^ n) * 0.3183 = 655.698 * ↑L.area ^ 2 * (b ^ n * nrm f) -/ ring
  --> hE : Full (-↑n) E✝;  a : Tor L;  x : Cyl L
  --> ⊢ (fun x E => phi f E {x}) (x + (0, a)) (image (Sym2.map fun x => x + (0, a)) E) = (fun x E => phi f E {x}) x E
  · refine (Fintype.sum_bijective _ (image_injective (add_left_injective a)).bijective_of_finite _ _ fun B => ?_).symm
    --> B : Finset (Tor L)
    --> ⊢ fc f B * G Jc E ({x} ∆ pl 0 B) = fc f (image (fun x => x + a) B) * G Jc … ({x + (0, a)} ∆ pl 0 (image (fun x => x + a) B))
    rw [fc_shift hf, ← G_map (add_left_injective (0, a)), image_symmDiff _ _ (add_left_injective _), image_singleton]
    --> ⊢ fc f B * G Jc … ({x + (0, a)} ∆ image (fun x => x + (0, a)) (pl 0 B)) = fc f B * G Jc (image (Sym2.map fun x => x + (0, a)) E) …
    simp only [pl, image_image, Function.comp_def, Prod.mk_add_mk, add_zero]⟩

theorem Decay.unique {b Λ μ ν : ℝ} {A0 : Finset (Tor L)} (H : Decay p b A0)
    (hp : p = 1 ∧ A0 = ∅ ∨ p = -1 ∧ A0 = {0}) (b0 : 0 ≤ b) (Λ0 : 0 < Λ) (hZ : Rate (fun n => Z Jc (cyl L (-n)) ∅) Λ)
    (eμ : Eig L p μ) (eν : Eig L p ν) (hν : b * Λ < ν) : μ = ν ∨ μ ≤ b * Λ := by
  refine or_iff_not_imp_right.2 fun hμ => ?_
  --> hμ : ¬μ ≤ b * Λ  ⊢ μ = ν
  rw [not_le] at hμ
  --> hμ : b * Λ < μ
  have μ0 : 0 < μ := lt_of_le_of_lt (by positivity) hμ
  have ν0 : 0 < ν := lt_of_le_of_lt (by positivity) hν
  obtain ⟨ψ, ψ0, sψ, eψ⟩ := eμ
  --> ψ : Layer L → ℝ;  ψ0 : ψ ≠ 0;  sψ : Sector p ψ;  eψ : linT ψ = μ • ψ
  obtain ⟨φ, φ0, sφ, eφ⟩ := eν
  --> φ : Layer L → ℝ;  φ0 : φ ≠ 0;  sφ : Sector p φ;  eφ : linT φ = ν • φ
  obtain ⟨C, H⟩ := H
  --> C : ℝ
  --> H : ∀ (n : ℕ) (f : Layer L → ℝ), Sector p f → phi f (cyl L (-↑n - 1)) (pl (-↑n - 1) A0) = 0 → ∀ (E : Bonds L), Full (-↑n) E → |phi f E (pl (-↑n - 1) A0)| ≤ C * (b ^ n * nrm f)
  obtain ⟨_, -, K, K0, hZ⟩ := hZ
  --> K : ℝ;  K0 : K > 0
  --> hZ : ∀ (n : ℕ), w✝ * Λ ^ n ≤ (fun n => Z Jc (cyl L (-↑n)) ∅) n ∧ (fun n => Z Jc (cyl L (-↑n)) ∅) n ≤ K * Λ ^ n
  obtain ⟨α, β, hn, h0⟩ : ∃ α β : ℝ, (α ≠ 0 ∨ β ≠ 0) ∧ fc (α • ψ + β • φ) A0 = 0 := by
    simp only [fc_lin]
    --> ⊢ ∃ α β, (α ≠ 0 ∨ β ≠ 0) ∧ α * fc ψ A0 + β * fc φ A0 = 0
    by_cases h : fc φ A0 = 0
    --> h : fc φ A0 = 0
    exacts [⟨0, 1, by simp [h]⟩, ⟨_, -fc ψ A0, .inl h, by ring⟩]
  suffices h1 : α • ψ + β • φ = 0 by
    --> h1 : α • ψ + β • φ = 0
    have h2 := congr_arg linT h1
    --> h2 : linT (α • ψ + β • φ) = linT 0
    simp only [map_add, map_smul, eψ, eφ, map_zero] at h2
    --> h2 : α • μ • ψ + β • ν • φ = 0
    have h3 : (α * (μ - ν)) • ψ = 0 := by linear_combination (norm := module) h2 - ν • h1
    have h4 : (β * (μ - ν)) • φ = 0 := by linear_combination (norm := module) μ • h1 - h2
    by_contra e
    --> e : ¬μ = ν  ⊢ False
    have {a : ℝ} {ψ : Layer L → ℝ} (h : (a * (μ - ν)) • ψ = 0) (ha : a ≠ 0) : ψ = 0 :=
      funext fun σ => (mul_eq_zero.1 (congr_fun h σ)).resolve_left (mul_ne_zero ha (sub_ne_zero.2 e))
    exact hn.elim (ψ0 ∘ this h3) (φ0 ∘ this h4)
  refine fc_inj fun A => ?_
  --> A : Finset (Tor L)  ⊢ fc (α • ψ + β • φ) A = 0
  obtain h | ⟨D, hD⟩ : (-1) ^ #A * p = -1 ∨ Span (A ∆ A0) := by
    rcases hp with h | h <;> rcases Span.all A with h' | h' <;> simp [h, h', sd_empty]
  · have := fc_flip (sector_lin sψ sφ α β) A
    --> this : fc (α • ψ + β • φ) A = (-1) ^ #A * p * fc (α • ψ + β • φ) A
    rw [h] at this; /-> this : fc (α • ψ + β • φ) A = -1 * fc (α • ψ + β • φ) A -/ linarith only [this]
  let w (ψ : Layer L → ℝ) (σ) := (layerW tt σ)⁻¹ * ψ σ
  have lim {μ} (h : b * Λ < μ) (μ0 : 0 < μ) (α ψ) := (tendsto_pow_atTop_nhds_zero_of_lt_one (by positivity)
    ((div_lt_one μ0).2 h)).mul_const (|D * C| * K * Λ * |α| * nrm (w ψ) / μ)
  --> lim : ∀ {μ : ℝ}, b * Λ < μ → 0 < μ → ∀ (α : ℝ) (ψ : Layer L → ℝ), Tendsto (fun x => (b * Λ / μ) ^ x * (|D * C| * K * Λ * |α| * nrm (w ψ) / μ)) atTop (𝓝 (0 * (|D * C| * K * Λ * |α| * nrm (w ψ) / μ)))
  refine abs_nonpos_iff.1 ((ge_of_tendsto' ((lim hμ μ0 α ψ).add (lim hν ν0 β φ)) fun n => ?_).trans (by simp))
  --> n : ℕ
  --> ⊢ |fc (α • ψ + β • φ) A| ≤ (b * Λ / μ) ^ n * (|D * C| * K * Λ * |α| * nrm (w ψ) / μ) + (b * Λ / ν) ^ n * (|D * C| * K * Λ * |β| * nrm (w φ) / ν)
  obtain ⟨f, hf⟩ : ∃ f, f = (α / μ ^ (n + 1)) • w ψ + (β / ν ^ (n + 1)) • w φ := ⟨_, rfl⟩
  have e (A) : fc (α • ψ + β • φ) A = phi f (cyl L (-n - 1)) (pl (-n - 1) A) * Z Jc (cyl L (-(n + 1 : ℕ))) ∅ := by
    have h1 : layerW tt * f = (α / μ ^ (n + 1)) • ψ + (β / ν ^ (n + 1)) • φ := by
      ext σ; have := W_pos σ; simp [hf, w]; /-> σ : Layer L;  this : 0 < layerW tt σ  ⊢ layerW tt σ * (α / μ ^ (n + 1) * ((layerW tt σ)⁻¹ * ψ σ) + β / ν ^ (n + 1) * ((layerW tt σ)⁻¹ * φ σ)) = α / μ ^ (n + 1) * ψ σ + β / ν ^ (n + 1) * φ σ -/ field_simp
    have h2 {ψ : Layer L → ℝ} {μ : ℝ} (h0 : ψ ≠ 0) (h : linT ψ = μ • ψ) :=
      Module.End.HasEigenvector.pow_apply ⟨Module.End.mem_eigenspace_iff.2 h, h0⟩ (n + 1)
    --> h2 : ∀ {ψ : Layer L → ℝ} {μ : ℝ}, ψ ≠ 0 → linT ψ = μ • ψ → (linT ^ (n + 1)) ψ = μ ^ (n + 1) • ψ
    have := Z_transfer f (n + 1) A
    --> this : ∑ B, fc f B * Z Jc (cyl L (-↑(n + 1))) (pl (-↑(n + 1)) A ∆ pl 0 B) = fc ((linT ^ (n + 1)) (layerW tt * f)) A
    rw [h1, map_add, map_smul, map_smul, h2 ψ0 eψ, h2 φ0 eφ, smul_smul, smul_smul, div_mul_cancel₀ _ (by positivity),
      div_mul_cancel₀ _ (by positivity)] at this
    --> this : ∑ B, fc f B * Z Jc (cyl L (-↑(n + 1))) (pl (-↑(n + 1)) A ∆ pl 0 B) = fc (α • ψ + β • φ) A
    rw [← this, show -(n : ℤ) - 1 = -(n + 1 : ℕ) by omega]
    --> ⊢ ∑ B, fc f B * Z Jc (cyl L (-↑(n + 1))) (pl (-↑(n + 1)) A ∆ pl 0 B) = phi f (cyl L (-↑(n + 1))) (pl (-↑(n + 1)) A) * Z Jc (cyl L (-↑(n + 1))) ∅
    simp only [phi, sum_mul, mul_assoc, ← Z_eq]
  have h1 := hD _ f _ _ (H n f (hf ▸ sector_lin (sector_mulW sψ (·⁻¹)) (sector_mulW sφ (·⁻¹)) _ _)
    ((mul_eq_zero.1 ((e A0).symm.trans h0)).resolve_right (Z_pos ..).ne')) _ ((full_cyl (-n - 1)).mono (by simp))
  --> h1 : |phi f (cyl L (-↑n - 1)) (pl (-↑n - 1) (A ∆ A0) ∆ pl (-↑n - 1) A0)| ≤ D * (C * (b ^ n * nrm f))
  rw [← pl_sd, symmDiff_symmDiff_cancel_right, ← mul_assoc] at h1
  --> h1 : |phi f (cyl L (-↑n - 1)) (pl (-↑n - 1) A)| ≤ D * C * (b ^ n * nrm f)
  have h2 : nrm f ≤ |α| / μ ^ (n + 1) * nrm (w ψ) + |β| / ν ^ (n + 1) * nrm (w φ) := by
    simp only [nrm, hf, fc_lin, mul_sum, ← sum_add_distrib]
    --> ⊢ ∑ x, |α / μ ^ (n + 1) * fc (w ψ) x + β / ν ^ (n + 1) * fc (w φ) x| ≤ ∑ x, (|α| / μ ^ (n + 1) * |fc (w ψ) x| + |β| / ν ^ (n + 1) * |fc (w φ) x|)
    exact sum_le_sum fun B _ => (abs_add_le _ _).trans_eq (by simp only [abs_mul, abs_div, abs_pow, abs_of_pos, μ0, ν0])
  have h3 : 0 ≤ nrm f := (norm_nonneg _).trans (norm_phi f ∅ ∅)
  rw [e, abs_mul, abs_of_pos (Z_pos ..)]
  --> ⊢ |phi f (cyl L (-↑n - 1)) (pl (-↑n - 1) A)| * Z Jc (cyl L (-↑(n + 1))) ∅ ≤ …
  refine (mul_le_mul_of_nonneg (h1.trans (mul_le_mul (le_abs_self _) (mul_le_mul_of_nonneg_left h2 (by positivity))
    (by positivity) (abs_nonneg _))) (hZ _).2 (abs_nonneg _) (by positivity)).trans_eq (by ring)

end
end Ising.A
end

section -- A.Main
/-! From the cylinders to `value`, and the theorem of Part A. -/

namespace Ising.A
open Finset Filter Topology
open scoped symmDiff
noncomputable section

def boxE (n : ℕ) : Finset (Sym2 Problem.Site) :=
  {p ∈ Problem.box n ×ˢ (univ : Finset (Fin 3)) | p.1 + Pi.single p.2 1 ∈ Problem.box n}.image fun p => s(p.1, p.1 + Pi.single p.2 1)

lemma mem_boxE {n : ℕ} {e : Sym2 Problem.Site} : e ∈ boxE n ↔
    ∃ x i, (x ∈ Problem.box n ∧ x + Pi.single i 1 ∈ Problem.box n) ∧ s(x, x + Pi.single i 1) = e := by
  simp [boxE]

lemma mem_pbox {n : ℕ} {x : Problem.Site} : x ∈ Problem.box n ↔ (x 0).natAbs ≤ n ∧ (x 1).natAbs ≤ n ∧ (x 2).natAbs ≤ n := by
  simp [Problem.box, Fin.forall_fin_succ]; /-> ⊢ (-↑n ≤ x 0 ∧ x 0 ≤ ↑n) ∧ (-↑n ≤ x 1 ∧ x 1 ≤ ↑n) ∧ -↑n ≤ x 2 ∧ x 2 ≤ ↑n ↔ … -/ omega

lemma boxCorrelation_eq {n : ℕ} {x : Problem.Site} (hx : x ∈ Problem.box n) :
    Problem.boxCorrelation n x = G Jc (boxE n) ({0} ∆ {x}) := by
  have h0 : 0 ∈ Problem.box n := by simp [mem_pbox]
  have hs (S x) (h : x ∈ Problem.box n) : Problem.spin n S x * Problem.spin n S x = 1 := by
    rw [Problem.spin, if_pos h]; /-> ⊢ ((if x ∈ S then -1 else 1) * if x ∈ S then -1 else 1) = 1 -/ split_ifs <;> simp
  have h2 (S) {x} (h : x ∈ Problem.box n) (y) : ∏ v ∈ {x} ∆ {y}, Problem.spin n S v = Problem.spin n S x * Problem.spin n S y := by
    rw [prod_sd (by simp [hs S x h]), prod_singleton, prod_singleton]
  have hZ {A} := Z_spin Jc (E := boxE n) (A := A) (Problem.box n).powerset (Problem.spin n) _ _ hs
    (fun A hA => (sum_congr rfl fun S _ => prod_congr rfl fun x hx => if_pos (hA x hx)).trans (sum_pchi hA))
    (fun e he => by obtain ⟨x, i, h, rfl⟩ := mem_boxE.1 he; /-> hx : x✝ ∈ Problem.box n;  A : Finset Problem.Site;  i : Fin 3;  h : x ∈ Problem.box n ∧ x + Pi.single i 1 ∈ Problem.box n;  he : s(x, x + Pi.single i 1) ∈ boxE n  ⊢ ∀ x_1 ∈ s(x, x + Pi.single i 1), x_1 ∈ Problem.box n -/ simpa using h)
  --> hZ : ∀ {A : Finset Problem.Site}, (∀ x ∈ A, x ∈ Problem.box n) → ∑ o ∈ (Problem.box n).powerset, (∏ x ∈ A, Problem.spin n o x) * ∏ e ∈ boxE n, (1 + Jc.w e * ∏ x ∈ bd e, Problem.spin n o x) = 2 ^ #(Problem.box n) * Z Jc (boxE n) A
  obtain ⟨k, hk⟩ : ∃ k : ℕ, ∀ S, Problem.weight n S =
      (∏ e ∈ boxE n, (1 + Jc.w e * ∏ x ∈ bd e, Problem.spin n S x)) * Real.cosh (3 / 20) ^ k := by
    refine ⟨#{p ∈ Problem.box n ×ˢ (univ : Finset (Fin 3)) | p.1 + Pi.single p.2 1 ∈ Problem.box n}, fun S => ?_⟩
    --> S : Finset Problem.Site
    --> ⊢ Problem.weight n S = … * Real.cosh (3 / 20) ^ #({p ∈ Problem.box n ×ˢ univ | p.1 + Pi.single p.2 1 ∈ Problem.box n})
    rw [boxE, prod_image, ← prod_const, ← prod_mul_distrib, prod_filter, prod_product]
    --> ⊢ Problem.weight n S = ∏ x ∈ Problem.box n, ∏ y, if (x, y).1 + Pi.single (x, y).2 1 ∈ Problem.box n then (1 + Jc.w s((x, y).1, (x, y).1 + Pi.single (x, y).2 1) * ∏ x ∈ bd s((x, y).1, (x, y).1 + Pi.single (x, y).2 1), Problem.spin n S x) * Real.cosh (3 / 20) else 1
    · simp only [Problem.weight, mul_sum, Real.exp_sum]
      --> ⊢ ∏ x ∈ Problem.box n, ∏ x_1, Real.exp (3 / 20 * (Problem.spin n S x * Problem.spin n S (x + Pi.single x_1 1))) = ∏ x ∈ Problem.box n, ∏ x_1, if x + Pi.single x_1 1 ∈ Problem.box n then (1 + Jc.w s(x, x + Pi.single x_1 1) * ∏ x ∈ bd s(x, x + Pi.single x_1 1), Problem.spin n S x) * Real.cosh (3 / 20) else 1
      refine prod_congr rfl fun x hx => prod_congr rfl fun i _ => ?_
      --> hx✝ : x✝¹ ∈ Problem.box n;  i : Fin 3;  x✝ : i ∈ univ
      --> ⊢ Real.exp (3 / 20 * (Problem.spin n S x * Problem.spin n S (x + Pi.single i 1))) = if x + Pi.single i 1 ∈ Problem.box n then (1 + Jc.w s(x, x + Pi.single i 1) * ∏ x ∈ bd s(x, x + Pi.single i 1), Problem.spin n S x) * Real.cosh (3 / 20) else 1
      split_ifs with h
      --> h : x + Pi.single i 1 ∈ Problem.box n
      --> ⊢ Real.exp (3 / 20 * (Problem.spin n S x * Problem.spin n S (x + Pi.single i 1))) = (1 + Jc.w s(x, x + Pi.single i 1) * ∏ x ∈ bd s(x, x + Pi.single i 1), Problem.spin n S x) * Real.cosh (3 / 20)
      · rw [bd_mk, h2 S hx, Jc_w, tt, Real.tanh_eq_sinh_div_cosh, ← Real.cosh_add_sinh]
        --> ⊢ Real.cosh … + Real.sinh (3 / 20 * (Problem.spin n S x * Problem.spin n S (x + Pi.single i 1))) = (1 + Real.sinh (3 / 20) / Real.cosh (3 / 20) * (Problem.spin n S x * Problem.spin n S (x + Pi.single i 1))) * Real.cosh (3 / 20)
        rcases mul_self_eq_one_iff.1 (hs S x hx) with a | a <;> rcases mul_self_eq_one_iff.1 (hs S _ h) with b | b <;>
          simp [a, b, add_mul, (Real.cosh_pos _).ne']
      --> h : x + Pi.single i 1 ∉ Problem.box n
      --> ⊢ Real.exp (3 / 20 * (Problem.spin n S x * Problem.spin n S (x + Pi.single i 1))) = 1
      · simp [Problem.spin, h]
    --> ⊢ Set.InjOn (fun p => s(p.1, p.1 + Pi.single p.2 1)) ↑…
    · rintro ⟨x, i⟩ - ⟨y, j⟩ - h
      --> hx : x✝ ∈ Problem.box n;  i : Fin 3;  y : Problem.Site;  j : Fin 3
      --> h : (fun p => s(p.1, p.1 + Pi.single p.2 1)) (x, i) = (fun p => s(p.1, p.1 + Pi.single p.2 1)) (y, j)
      --> ⊢ (x, i) = (y, j)
      dsimp only at h
      --> h : s(x, x + Pi.single i 1) = s(y, y + Pi.single j 1)
      rcases Sym2.eq_iff.1 h with ⟨rfl, h⟩ | ⟨rfl, h⟩ <;> have := congr_fun h i <;> simp [Pi.single_apply] at this
      --> h✝ : s(x, x + Pi.single i 1) = s(x, x + Pi.single j 1);  h : x + Pi.single i 1 = x + Pi.single j 1
      --> this : i = j  ⊢ (x, i) = (x, j)
      exacts [by rw [this], by split_ifs at this <;> omega]
  have e1 := hZ (A := {0} ∆ {x}) (forall_sd (by simpa) (by simpa))
  --> e1 : ∑ o ∈ (Problem.box n).powerset, (∏ x ∈ {0} ∆ {x}, Problem.spin n o x) * ∏ e ∈ boxE n, (1 + Jc.w e * ∏ x ∈ bd e, Problem.spin n o x) = 2 ^ #(Problem.box n) * Z Jc (boxE n) ({0} ∆ {x})
  have e2 := hZ (A := ∅) (by simp)
  --> e2 : ∑ o ∈ (Problem.box n).powerset, (∏ x ∈ ∅, Problem.spin n o x) * ∏ e ∈ boxE n, (1 + Jc.w e * ∏ x ∈ bd e, Problem.spin n o x) = 2 ^ #(Problem.box n) * Z Jc (boxE n) ∅
  simp only [h2 _ h0, prod_empty, one_mul] at e1 e2
  --> e1 : ∑ x_1 ∈ (Problem.box n).powerset, Problem.spin n x_1 0 * Problem.spin n x_1 x * ∏ e ∈ boxE n, (1 + Jc.w e * ∏ x ∈ bd e, Problem.spin n x_1 x) = …
  --> e2 : ∑ o ∈ (Problem.box n).powerset, … = …
  simp only [Problem.boxCorrelation, hk, ← mul_assoc, ← sum_mul, e1, e2]
  --> ⊢ 2 ^ #(Problem.box n) * Z Jc (boxE n) ({0} ∆ {x}) * Real.cosh (3 / 20) ^ k / (2 ^ #(Problem.box n) * Z Jc (boxE n) ∅ * Real.cosh (3 / 20) ^ k) = G Jc (boxE n) ({0} ∆ {x})
  rw [mul_div_mul_right _ _ (by positivity), mul_div_mul_left _ _ (by positivity), G]

lemma boxCorrelation_le {n : ℕ} {x : Problem.Site} {b : ℝ} (b0 : 0 ≤ b)
    (h : x ∈ Problem.box n → G Jc (boxE n) ({0} ∆ {x}) ≤ b) : Problem.boxCorrelation n x ≤ b := by
  by_cases hx : x ∈ Problem.box n
  --> hx : x ∈ Problem.box n
  · exact boxCorrelation_eq hx ▸ h hx
  --> hx : x ∉ Problem.box n
  · simpa [Problem.boxCorrelation, Problem.spin, hx]

lemma le_correlation {F : Finset (Sym2 (Pt ℤ))} (hF : NN F) (r : ℕ) :
    G Jc F ({(-(r : ℤ), 0)} ∆ {(0, 0)}) ≤ Problem.correlation r := by
  let φ (v : Pt ℤ) : Problem.Site := ![v.1 + r, v.2.1, v.2.2]
  have ev (x : Problem.Site) : ∀ᶠ n in atTop, x ∈ Problem.box n := by
    simp only [mem_pbox, eventually_and, eventually_ge_atTop, and_self]
  obtain ⟨n, hr, hn⟩ := ((ev (Pi.single 0 r)).and ((eventually_all_finset F (p := fun e n => e.map φ ∈ boxE n)).2 fun e he => by
    --> e : Sym2 (Pt ℤ);  he : e ∈ F  ⊢ ∀ᶠ (x : ℕ) in atTop, Sym2.map φ e ∈ boxE x
    obtain ⟨x, i, h⟩ : ∃ x i, s(x, x + Pi.single i 1) = e.map φ := by
      obtain ⟨x, d, rfl⟩ := hF e he
      --> x : Pt ℤ;  d : Fin 6;  he : bond x d ∈ F
      --> ⊢ ∃ x_1 i, s(x_1, x_1 + Pi.single i 1) = Sym2.map φ (bond x d)
      have this x (d : Fin 6) (h : d.val < 3) : ∃ y i, s(y, y + Pi.single i 1) = (bond x d).map φ := by
        refine ⟨φ x, ⟨d, h⟩, Sym2.congr_right.2 ?_⟩
        --> ⊢ φ x + Pi.single ⟨↑d, h⟩ 1 = φ (x + dir d)
        fin_cases d <;> simp [φ, dir_vals, add_right_comm, Matrix.vecHead, Matrix.vecTail] at h ⊢
      by_cases h : d.val < 3
      --> h : ↑d < 3
      exacts [this x d h, bond_rev x d ▸ this _ _ (by simp; /-> h : ¬↑d < 3  ⊢ 5 - ↑d < 3 -/ omega)]
    exact ((ev _).and (ev _)).mono fun n hn => mem_boxE.2 ⟨x, i, hn, h⟩)).exists
  --> n : ℕ;  hr : Pi.single 0 ↑r ∈ Problem.box n;  hn : ∀ i ∈ F, Sym2.map φ i ∈ boxE n
  refine le_ciSup_of_le ⟨1, Set.forall_mem_range.2 fun n => boxCorrelation_le zero_le_one fun _ => G_le_one ..⟩ n ?_
  --> ⊢ G Jc F ({(-↑r, 0)} ∆ {(0, 0)}) ≤ Problem.boxCorrelation n (Pi.single 0 ↑r)
  rw [boxCorrelation_eq hr]
  --> ⊢ G Jc F ({(-↑r, 0)} ∆ {(0, 0)}) ≤ G Jc (boxE n) ({0} ∆ {Pi.single 0 ↑r})
  refine (G_two_le φ (fun _ => True) (fun x y _ _ h => by simpa [φ, Prod.ext_iff] using h)
    (fun e he => ⟨by simp, hn e he⟩) trivial trivial).trans_eq ?_
  --> ⊢ G Jc (boxE n) ({φ (-↑r, 0)} ∆ {φ (0, 0)}) = G Jc (boxE n) ({0} ∆ {Pi.single 0 ↑r})
  congr 3
  --> ⊢ φ (-↑r, 0) = 0
  exacts [by simp [φ], by simp [funext_iff, Fin.forall_fin_succ, φ]]

variable {L : Shape}

lemma axis_le {E : Bonds L} (hE : NN E) (r : ℕ) :
    G Jc E ({(-(r : ℤ), 0)} ∆ {(0, 0)}) ≤ Problem.correlation r + 29 * 0.3183 ^ L.side := by
  have hL := L.large.2.1
  --> hL : 7 ≤ L.side
  obtain ⟨F, hF, -, h⟩ := unroll (x := (-r, 0)) (y := (0, 0)) hL le_rfl hE (by simp [col_iff]; /-> ⊢ 0 < ↑L.side / 2 ∧ 0 < (↑L.side + 1) / 2 -/ omega)
  --> F : Finset (Sym2 (Pt ℤ));  hF : NN F
  --> h : G Jc E ({pr L (-↑r, 0)} ∆ {pr L (0, 0)}) ≤ G Jc F ({(-↑r, 0)} ∆ {(0, 0)}) + 1.1489 ^ 2 * ((∑ k, seam L.side (-↑r, 0) k (0, 0)) * ∑ k, seam L.side (-↑r, 0) k (-↑r, 0))
  simp only [pr, Prod.fst_zero, Prod.snd_zero, Int.cast_zero, zero_mul, add_zero] at h
  --> h : G Jc E ({(-↑r, 0)} ∆ {(0, 0)}) ≤ …
  refine h.trans (add_le_add (le_correlation hF r) ?_)
  --> ⊢ 1.1489 ^ 2 * ((∑ k, seam L.side (-↑r, 0) k (0, 0)) * ∑ k, seam L.side (-↑r, 0) k (-↑r, 0)) ≤ 29 * 0.3183 ^ L.side
  linarith [seam_sq L.side (x := (-r, 0)) (y := (0, 0)) rfl, (by positivity : (0 : ℝ) ≤ 0.3183 ^ L.side)]

lemma chain {E : Bonds L} {c : ℝ} (c0 : 0 ≤ c) (r k : ℕ) {a b : ℤ} (e : b = a + k * r)
    (h : ∀ z, a ≤ z → z + r ≤ b → c ≤ G Jc E ({(z, 0)} ∆ {(z + r, 0)})) : c ^ k ≤ G Jc E ({(a, 0)} ∆ {(b, 0)}) := by
  induction k generalizing a with
  --> e : b = a + ↑0 * ↑r  ⊢ c ^ 0 ≤ G Jc E ({(a, 0)} ∆ {(b, 0)})
  | zero => simp [e]
  | succ k ih =>
    --> ih : ∀ {a : ℤ}, b = a + ↑k * ↑r → (∀ (z : ℤ), a ≤ z → z + ↑r ≤ b → c ≤ G Jc E ({(z, 0)} ∆ {(z + ↑r, 0)})) → c ^ k ≤ G Jc E ({(a, 0)} ∆ {(b, 0)})
    --> e : b = a + ↑(k + 1) * ↑r  ⊢ c ^ (k + 1) ≤ G Jc E ({(a, 0)} ∆ {(b, 0)})
    push_cast at e
    --> e : b = a + (↑k + 1) * ↑r
    rw [pow_succ']
    --> ⊢ c * c ^ k ≤ G Jc E ({(a, 0)} ∆ {(b, 0)})
    exact (mul_le_mul_of_nonneg (h a le_rfl (by linarith [(by positivity : (0 : ℤ) ≤ k * r)]))
      (ih (by linarith) fun z _ => h z (by omega)) c0 (G_nonneg ..)).trans (G_trans ..)

lemma chain_tt (k : ℕ) {s a b : ℤ} (e : b = a + k ∧ s ≤ a ∧ b ≤ 0) : tt ^ k ≤ G Jc (cyl L s) ({(a, 0)} ∆ {(b, 0)}) :=
  chain tt_pos.le 1 k (by omega) fun z h1 h2 => le_G_bond Jc <| by
    --> ⊢ s((z, 0), (z + ↑1, 0)) ∈ cyl L s
    simpa [bond, dir_vals, Prod.mk_zero_zero] using (bond_mem_cyl (L := L) (s := s) (x := (z, 0)) (d := 0)).2 (by simp; /-> ⊢ (s ≤ z ∧ z ≤ 0) ∧ s ≤ z + 1 ∧ z < 0 -/ omega)

lemma le_across (s : ℤ) : G Jc (cyl L s) ({(s, 0)} ∆ {(0, 0)}) ≤ across L s :=
  single_le_sum (f := fun a => G Jc (cyl L s) ({(s, 0)} ∆ {(0, a)})) (fun _ _ => G_nonneg ..) (mem_univ 0)

def big (n : ℕ) : Shape := ⟨n + 7 + 1, n + 7, by simp, by omega⟩

lemma correlation_pos (r : ℕ) : 0 < Problem.correlation r := by
  obtain ⟨n, hn⟩ := exists_pow_lt_of_lt_one (pow_pos tt_pos r) (by norm_num : (0.3183 : ℝ) < 1)
  --> n : ℕ;  hn : 0.3183 ^ n < tt ^ r
  have := (chain_tt r (by omega)).trans (axis_le (L := big n) (NN_cyl (-r)) r)
  --> this : tt ^ r ≤ Problem.correlation r + 29 * 0.3183 ^ (big n).side
  rw [big, pow_add] at this
  --> this : tt ^ r ≤ Problem.correlation r + 29 * (0.3183 ^ n * 0.3183 ^ 7)
  linarith [pow_pos tt_pos r]

lemma correlation_le_one (r : ℕ) : Problem.correlation r ≤ 1 :=
  ciSup_le fun _ => boxCorrelation_le zero_le_one fun _ => G_le_one ..

lemma exp_value_le {q : ℝ} (q0 : 0 < q) : Real.exp (-value) ≤ q ↔ ∀ r, Problem.correlation r ≤ q ^ r := by
  rw [← Real.le_log_iff_exp_le q0, neg_le, value, le_ciInf_iff ⟨0, Set.forall_mem_range.2 fun r =>
    div_nonneg (neg_nonneg.2 (Real.log_nonpos (correlation_pos _).le (correlation_le_one _))) (by positivity)⟩, iff_comm,
    ← Nat.and_forall_add_one, pow_zero, and_iff_right (correlation_le_one 0)]
  --> ⊢ (∀ (n : ℕ), Problem.correlation (n + 1) ≤ q ^ (n + 1)) ↔ ∀ (i : ℕ), -Real.log q ≤ -Real.log (Problem.correlation (i + 1)) / (↑i + 1)
  refine forall_congr' fun r => ?_
  --> r : ℕ
  --> ⊢ Problem.correlation (r + 1) ≤ q ^ (r + 1) ↔ -Real.log q ≤ -Real.log (Problem.correlation (r + 1)) / (↑r + 1)
  rw [← Real.log_le_log_iff (correlation_pos _) (by positivity), Real.log_pow, le_div_iff₀' (by positivity)]
  --> ⊢ … ≤ ↑(r + 1) * Real.log q ↔ (↑r + 1) * -Real.log q ≤ -Real.log (Problem.correlation (r + 1))
  simp

lemma rate_le {a b c : ℝ} (C : ℝ) (c0 : 0 < c) (b0 : 0 < b) (h : ∀ n : ℕ, 1 ≤ n → c * a ^ n ≤ n ^ 2 * (C * b ^ n)) : a ≤ b := by
  by_contra! hab
  --> hab : b < a  ⊢ False
  have a0 := b0.trans hab
  --> a0 : 0 < a
  refine c0.not_ge ((ge_of_tendsto ((tendsto_pow_const_mul_const_pow_of_lt_one 2 (by positivity)
    ((div_lt_one a0).2 hab)).const_mul C) ((eventually_ge_atTop 1).mono fun n hn => ?_)).trans (by simp))
  --> n : ℕ;  hn : 1 ≤ n  ⊢ c ≤ C * (↑n ^ 2 * (b / a) ^ n)
  exact ((le_div_iff₀ (by positivity)).2 (h n hn)).trans_eq (by ring)

lemma rate_le' {a b c : ℝ} (C : ℝ) (c0 : 0 < c) (b0 : 0 < b) (h : ∀ n : ℕ, 1 ≤ n → c * a ^ n ≤ C * b ^ n) : a ≤ b :=
  rate_le |C| c0 b0 fun n hn => (h n hn).trans (le_trans (by gcongr; /-> ⊢ C ≤ |C| -/ apply le_abs_self)
    (le_mul_of_one_le_left (by positivity) (one_le_pow₀ (mod_cast hn))))

lemma box_le {n r : ℕ} (hL : 2 * n < L.side) {q C : ℝ} (q0 : 0 < q) (h : ∀ T : ℕ, across L (-T) ≤ C * q ^ T) :
    Problem.boxCorrelation n (Pi.single 0 r) ≤ q ^ r := by
  have t0 := tt_pos
  --> t0 : 0 < tt
  refine boxCorrelation_le (by positivity) fun hr =>
    rate_le' (c := tt ^ n * tt ^ n) (C * q ^ (n + n)) (by positivity) (by positivity) fun k _ => ?_
  --> hr : Pi.single 0 ↑r ∈ Problem.box n;  k : ℕ;  x✝ : 1 ≤ k
  --> ⊢ tt ^ n * tt ^ n * G Jc (boxE n) ({0} ∆ {Pi.single 0 ↑r}) ^ k ≤ C * q ^ (n + n) * (q ^ r) ^ k
  refine le_trans ?_ (((le_across _).trans (h (n + k * r + n))).trans_eq (by ring))
  --> ⊢ … ≤ G Jc (cyl L (-↑(n + k * r + n))) ({(-↑(n + k * r + n), 0)} ∆ {(0, 0)})
  have k0 : (0 : ℤ) ≤ k * r := by positivity
  push_cast
  --> ⊢ … ≤ G Jc (cyl L (-(↑n + ↑k * ↑r + ↑n))) ({(-(↑n + ↑k * ↑r + ↑n), 0)} ∆ {(0, 0)})
  rw [mul_right_comm]
  --> ⊢ tt ^ n * … * tt ^ n ≤ …
  refine (mul_le_mul ?_ (chain_tt n (a := -n) (by omega)) (by positivity) (G_nonneg ..)).trans (G_trans ..)
  --> ⊢ … ≤ G Jc (cyl L (-(↑n + ↑k * ↑r + ↑n))) ({(-(↑n + ↑k * ↑r + ↑n), 0)} ∆ {(-↑n, 0)})
  refine (mul_le_mul_of_nonneg (chain_tt n (b := -n - k * r) (by omega)) (chain (G_nonneg ..) r k (by ring) fun z h1 h2 => ?_)
    (by positivity) (G_nonneg ..)).trans (G_trans ..)
  --> z : ℤ;  h1 : -↑n - ↑k * ↑r ≤ z;  h2 : z + ↑r ≤ -↑n
  --> ⊢ G Jc (boxE n) ({0} ∆ {Pi.single 0 ↑r}) ≤ G Jc (cyl L (-(↑n + ↑k * ↑r + ↑n))) ({(z, 0)} ∆ {(z + ↑r, 0)})
  refine (G_two_le (E' := cyl L (-(n + k * r + n))) (fun x => pr L (z + x 0, x 1, x 2)) (· ∈ Problem.box n)
    (fun x y hx hy e => ?_) (fun e he => ?_) (by simp [mem_pbox]) hr).trans (by simp [pr])
  --> x y : Problem.Site;  hx : x ∈ Problem.box n;  hy : y ∈ Problem.box n
  --> e : pr L (z + x 0, x 1, x 2) = pr L (z + y 0, y 1, y 2)  ⊢ x = y
  · obtain ⟨e0, e⟩ := pr_eq e
    --> e0 : (z + x 0, x 1, x 2).1 = (z + y 0, y 1, y 2).1
    --> e : (z + x 0, x 1, x 2).2.2 = (z + y 0, y 1, y 2).2.2 ∧ ((z + x 0, x 1, x 2).2.1 = (z + y 0, y 1, y 2).2.1 ∨ ↑L.side ≤ (z + x 0, x 1, x 2).2.1 - (z + y 0, y 1, y 2).2.1 ∨ ↑L.side ≤ (z + y 0, y 1, y 2).2.1 - (z + x 0, x 1, x 2).2.1) ∨ ↑L.side ≤ (z + x 0, x 1, x 2).2.2 - (z + y 0, y 1, y 2).2.2 ∨ ↑L.side ≤ (z + y 0, y 1, y 2).2.2 - (z + x 0, x 1, x 2).2.2
    have k {a b : ℤ} (ha : a.natAbs ≤ n) (hb : b.natAbs ≤ n) : ¬L.side ≤ a - b := by clear e; /-> e : pr L (z + x 0, x 1, x 2) = pr L (z + y 0, y 1, y 2) -/ omega
    rw [mem_pbox] at hx hy
    --> hx : (x 0).natAbs ≤ n ∧ (x 1).natAbs ≤ n ∧ (x 2).natAbs ≤ n
    --> hy : (y 0).natAbs ≤ n ∧ (y 1).natAbs ≤ n ∧ (y 2).natAbs ≤ n
    simp only [k hx.2.1 hy.2.1, k hy.2.1 hx.2.1, k hx.2.2 hy.2.2, k hy.2.2 hx.2.2, or_false] at e
    --> e : x 2 = y 2 ∧ x 1 = y 1
    exact funext fun | 0 => add_left_cancel e0 | 1 => e.2 | 2 => e.1
  --> e : Sym2 Problem.Site;  he : e ∈ boxE n
  --> ⊢ (∀ x ∈ e, x ∈ Problem.box n) ∧ Sym2.map (fun x => pr L (z + x 0, x 1, x 2)) e ∈ cyl L (-(↑n + ↑k * ↑r + ↑n))
  · obtain ⟨x, i, h, rfl⟩ := mem_boxE.1 he
    --> x : Problem.Site;  i : Fin 3;  h : x ∈ Problem.box n ∧ x + Pi.single i 1 ∈ Problem.box n
    --> he : s(x, x + Pi.single i 1) ∈ boxE n
    --> ⊢ (∀ x_1 ∈ s(x, x + Pi.single i 1), x_1 ∈ Problem.box n) ∧ Sym2.map (fun x => pr L (z + x 0, x 1, x 2)) s(x, x + Pi.single i 1) ∈ cyl L (-(↑n + ↑k * ↑r + ↑n))
    refine ⟨by simpa using h, ?_⟩
    --> ⊢ Sym2.map (fun x => pr L (z + x 0, x 1, x 2)) s(x, x + Pi.single i 1) ∈ cyl L (-(↑n + ↑k * ↑r + ↑n))
    convert (bond_mem_cyl (x := pr L (z + x 0, x 1, x 2)) (d := i.castAdd 3)).2 ?_ using 1
    --> ⊢ … = bond (pr L (z + x 0, x 1, x 2)) (Fin.castAdd 3 i)
    · rw [bond, ← pr_step, (by decide : ∀ i : Fin 3, letI u : Problem.Site := Pi.single i 1; (dir (i.castAdd 3) : Pt ℤ) = (u 0, u 1, u 2)) i]
      --> ⊢ … = s(pr L (z + x 0, x 1, x 2), pr L ((z + x 0, x 1, x 2) + (Pi.single i 1 0, Pi.single i 1 1, Pi.single i 1 2)))
      simp only [Sym2.map_mk, Pi.add_apply, Prod.mk_add_mk, add_assoc]
    --> ⊢ (-(↑n + ↑k * ↑r + ↑n) ≤ (pr L (z + x 0, x 1, x 2)).1 ∧ (pr L (z + x 0, x 1, x 2)).1 ≤ 0) ∧ -(↑n + ↑k * ↑r + ↑n) ≤ (pr L (z + x 0, x 1, x 2)).1 + dz (Fin.castAdd 3 i) ∧ (pr L (z + x 0, x 1, x 2)).1 + dz (Fin.castAdd 3 i) ≤ 0
    · have a := (mem_pbox.1 h.1).1
      --> a : (x 0).natAbs ≤ n
      have b := (mem_pbox.1 h.2).1
      --> b : ((x + Pi.single i 1) 0).natAbs ≤ n
      rw [Pi.add_apply, (by decide : ∀ i : Fin 3, (Pi.single i 1 : Problem.Site) 0 = dz (i.castAdd 3))] at b
      --> b : (x 0 + dz (Fin.castAdd 3 i)).natAbs ≤ n
      dsimp only [pr]; /-> ⊢ (-(↑n + ↑k * ↑r + ↑n) ≤ z + x 0 ∧ z + x 0 ≤ 0) ∧ -(↑n + ↑k * ↑r + ↑n) ≤ z + x 0 + dz (Fin.castAdd 3 i) ∧ z + x 0 + dz (Fin.castAdd 3 i) ≤ 0 -/ omega

lemma reflect (T : ℕ) (a : Tor L) :
    G Jc (cyl L (-T)) ({(-(T : ℤ), 0)} ∆ {(0, a)}) ^ 2 ≤ G Jc (cyl L (-(T * 2))) ({(-((T * 2 : ℕ) : ℤ), 0)} ∆ {(0, 0)}) := by
  have this (σ : ℤ) (hσ : σ = 1 ∨ σ = -1) : G Jc (cyl L (-T)) ({(-(T : ℤ), 0)} ∆ {(0, a)}) ≤
      G Jc (cyl L (-(T * 2))) ({(σ * -T - T, 0)} ∆ {(σ * 0 - T, a)}) := by
    refine G_two_le (fun v : Cyl L => (σ * v.1 - T, v.2)) (fun _ => True) (fun x y _ _ h => ?_)
      (fun e he => ⟨by simp, ?_⟩) trivial trivial
    --> x y : Cyl L;  x✝¹ x✝ : True;  h : (σ * x.1 - ↑T, x.2) = (σ * y.1 - ↑T, y.2)  ⊢ x = y
    · rcases hσ with rfl | rfl <;> simpa [Prod.ext_iff] using h
    --> e : Sym2 (Cyl L);  he : e ∈ cyl L (-↑T)
    --> ⊢ Sym2.map (fun v => (σ * v.1 - ↑T, v.2)) e ∈ cyl L (-(↑T * 2))
    obtain ⟨x, d, rfl⟩ := NN_cyl _ e he
    --> x : Cyl L;  d : Fin 6;  he : bond x d ∈ cyl L (-↑T)
    --> ⊢ Sym2.map (fun v => (σ * v.1 - ↑T, v.2)) (bond x d) ∈ cyl L (-(↑T * 2))
    obtain ⟨i, h1, h2⟩ : ∃ i, dz i = σ * dz d ∧ (dir i : Pt ℤ).2 = (dir d : Pt ℤ).2 := by
      clear he; revert d; /-> ⊢ ∀ (d : Fin 6), ∃ i, dz i = σ * dz d ∧ (dir i).2 = (dir d).2 -/ rcases hσ with rfl | rfl <;> decide
    rw [bond_mem_cyl] at he
    --> he : (-↑T ≤ x.1 ∧ x.1 ≤ 0) ∧ -↑T ≤ x.1 + dz d ∧ x.1 + dz d ≤ 0
    convert (bond_mem_cyl (x := (σ * x.1 - T, x.2)) (d := i)).2 ?_ using 1
    --> ⊢ Sym2.map (fun v => (σ * v.1 - ↑T, v.2)) (bond x d) = bond (σ * x.1 - ↑T, x.2) i
    · refine Sym2.congr_right.2 (Prod.ext (by simp [h1]; ring) ?_)
      --> ⊢ ((fun v => (σ * v.1 - ↑T, v.2)) (x + dir d)).2 = ((σ * x.1 - ↑T, x.2) + dir i).2
      simp only [← pr_dir, pr, Prod.snd_add, h2]
    --> ⊢ (-(↑T * 2) ≤ (σ * x.1 - ↑T, x.2).1 ∧ (σ * x.1 - ↑T, x.2).1 ≤ 0) ∧ -(↑T * 2) ≤ (σ * x.1 - ↑T, x.2).1 + dz i ∧ (σ * x.1 - ↑T, x.2).1 + dz i ≤ 0
    · rcases hσ with rfl | rfl <;> dsimp only <;> omega
  refine ((sq _).trans_le (mul_le_mul (this 1 (.inl rfl)) (this (-1) (.inr rfl)) (G_nonneg ..) (G_nonneg ..))).trans
    ((G_mul_le ..).trans_eq ?_)
  --> ⊢ G Jc (cyl L (-(↑T * 2))) ({(1 * -↑T - ↑T, 0)} ∆ {(1 * 0 - ↑T, a)} ∆ ({(-1 * -↑T - ↑T, 0)} ∆ {(-1 * 0 - ↑T, a)})) = …
  rw [symmDiff_symmDiff_symmDiff_comm, mul_zero, mul_zero, sd_self, sd_empty]
  --> ⊢ G Jc (cyl L (-(↑T * 2))) ({(1 * -↑T - ↑T, 0)} ∆ {(-1 * -↑T - ↑T, 0)}) = …
  congr 4 <;> omega

lemma across_le_value {T : ℕ} (h : 0.3183 ^ L.side ≤ Real.exp (-value) ^ (T * 2)) :
    across L (-T) ≤ L.area * (6 * Real.exp (-value) ^ T) := by
  refine (sum_le_card_nsmul _ _ (6 * Real.exp (-value) ^ T) fun a _ => ?_).trans (by simp)
  --> a : Tor L;  x✝ : a ∈ univ  ⊢ G Jc (cyl L (-↑T)) ({(-↑T, 0)} ∆ {(0, a)}) ≤ 6 * Real.exp (-value) ^ T
  refine le_of_sq_le_sq (((reflect T a).trans (axis_le (NN_cyl _) _)).trans ?_) (by positivity)
  --> ⊢ Problem.correlation (T * 2) + 29 * 0.3183 ^ L.side ≤ (6 * Real.exp (-value) ^ T) ^ 2
  rw [mul_pow, ← pow_mul]
  --> ⊢ Problem.correlation (T * 2) + 29 * 0.3183 ^ L.side ≤ 6 ^ 2 * Real.exp (-value) ^ (T * 2)
  linarith [(exp_value_le (Real.exp_pos _)).1 le_rfl (T * 2), correlation_pos (T * 2)]

theorem rate_value {q : ℝ} (q0 : 0 ≤ q) (h : Rate (fun n => across L (-n)) q) :
    tt ≤ q ∧ q ≤ 0.3183 ∧ |q - Real.exp (-value)| ≤ 147 * 0.3183 ^ L.side := by
  obtain ⟨c, c0, C, C0, h⟩ := h
  --> c : ℝ;  c0 : c > 0;  C : ℝ;  C0 : C > 0
  --> h : ∀ (n : ℕ), c * q ^ n ≤ (fun n => across L (-↑n)) n ∧ (fun n => across L (-↑n)) n ≤ C * q ^ n
  have low (n : ℕ) := ((chain_tt n (by omega)).trans (le_across _)).trans (h n).2
  --> low : ∀ (n : ℕ), tt ^ n ≤ C * q ^ n
  replace q0 : 0 < q := pos_of_mul_pos_right (by simpa using (pow_pos tt_pos 1).trans_le (low 1)) C0.le
  have q1 : q ≤ 0.3183 := rate_le' (1.03 * (1.121 * across L 0)) c0 (by norm_num) fun n hn =>
    (h n).1.trans ((across_decay le_rfl (by omega)).trans (by simp))
  refine ⟨rate_le' C one_pos q0 fun n _ => by simpa using low n, q1, ?_⟩
  --> ⊢ |q - Real.exp (-value)| ≤ 147 * 0.3183 ^ L.side
  have m0 : (0 : ℝ) ≤ 0.3183 ^ L.side := by positivity
  have h1 : Real.exp (-value) ≤ (1 + 461 * 0.3183 ^ L.side) * q := by
    refine (exp_value_le (by positivity)).2 fun r => ciSup_le fun n =>
      box_le (L := big (L.side + 2 * n)) (C := (big (L.side + 2 * n)).area * C) (by simp only [big]; omega) (by positivity) fun T => ?_
    --> r n T : ℕ
    --> ⊢ across (big (L.side + 2 * n)) (-↑T) ≤ ↑(big (L.side + 2 * n)).area * C * ((1 + 461 * 0.3183 ^ L.side) * q) ^ T
    refine (compare L.large.2.1 (by simp only [big]; omega) le_rfl T).trans ((mul_le_mul_of_nonneg_left (h T).2 (by positivity)).trans_eq ?_)
    --> ⊢ ↑(big (L.side + 2 * n)).area * (1 + 461 * 0.3183 ^ L.side) ^ T * (C * q ^ T) = …
    rw [mul_pow, mul_mul_mul_comm]
  have h2 : q ≤ (1 + 461 * 0.3183 ^ L.side) * Real.exp (-value) := by
    obtain ⟨m, hm⟩ := exists_pow_lt_of_lt_one (Real.exp_pos (-value)) (by norm_num : (0.3183 : ℝ) < 1)
    --> m : ℕ;  hm : 0.3183 ^ m < Real.exp (-value)
    refine rate_le (L.area * (2 * (L.side + m * 2 + 8) ^ 2) * 6) c0 (by positivity) fun T hT => (h T).1.trans ?_
    --> T : ℕ;  hT : 1 ≤ T
    --> ⊢ (fun n => across L (-↑n)) T ≤ ↑T ^ 2 * (↑L.area * (2 * (↑L.side + ↑m * 2 + 8) ^ 2) * 6 * ((1 + 461 * 0.3183 ^ L.side) * Real.exp (-value)) ^ T)
    obtain ⟨L', h1, h2, h3⟩ : ∃ L' : Shape, L.side ≤ L'.side ∧ m * (T * 2) ≤ L'.side ∧
        L'.area ≤ 2 * ((L.side + m * 2 + 8) * T) * ((L.side + m * 2 + 8) * T) := by
      refine ⟨big (L.side + m * (T * 2)), ?_, ?_, Nat.mul_le_mul (Nat.mul_le_mul_left _ ?_) ?_⟩ <;> simp only [big] <;>
        first | omega | linarith only [hT, Nat.le_mul_of_pos_right L.side hT]
    beta_reduce
    --> ⊢ across L (-↑T) ≤ …
    grw [compare L.large.2.1 le_rfl h1 T, across_le_value, h3]
    --> ⊢ ↑L.area * (1 + 461 * 0.3183 ^ L.side) ^ T * (↑(2 * ((L.side + m * 2 + 8) * T) * ((L.side + m * 2 + 8) * T)) * (6 * Real.exp (-value) ^ T)) ≤ …
    · generalize (1 + 461 * 0.3183 ^ L.side : ℝ) = η; push_cast; /-> η : ℝ  ⊢ ↑L.area * η ^ T * (2 * ((↑L.side + ↑m * 2 + 8) * ↑T) * ((↑L.side + ↑m * 2 + 8) * ↑T) * (6 * Real.exp (-value) ^ T)) ≤ ↑T ^ 2 * (… * (η * Real.exp (-value)) ^ T) -/ exact le_of_eq (by ring)
    --> ⊢ 0.3183 ^ L'.side ≤ Real.exp (-value) ^ (T * 2)
    · refine (pow_le_pow_of_le_one (by norm_num) (by norm_num) h2).trans ?_
      --> ⊢ 0.3183 ^ (m * (T * 2)) ≤ Real.exp (-value) ^ (T * 2)
      rw [pow_mul _ m]; /-> ⊢ (0.3183 ^ m) ^ (T * 2) ≤ Real.exp (-value) ^ (T * 2) -/ gcongr
  have h3 := mul_le_mul_of_nonneg_left q1 m0
  --> h3 : 0.3183 ^ L.side * q ≤ 0.3183 ^ L.side * 0.3183
  rcases le_total q (Real.exp (-value)) with h4 | h4 <;> have := mul_le_mul_of_nonneg_left h4 m0 <;>
    exact abs_le.2 ⟨by linarith, by linarith⟩

lemma Eig.le_rate {p μ Λ : ℝ} (e : Eig L p μ) (Λ0 : 0 < Λ) (hZ : Rate (fun n => Z Jc (cyl L (-n)) ∅) Λ) : μ ≤ Λ := by
  obtain ⟨ψ, ψ0, -, e⟩ := e
  --> ψ : Layer L → ℝ;  ψ0 : ψ ≠ 0;  e : linT ψ = μ • ψ
  obtain ⟨_, -, K, -, hZ⟩ := hZ
  --> K : ℝ
  --> hZ : ∀ (n : ℕ), w✝ * Λ ^ n ≤ (fun n => Z Jc (cyl L (-↑n)) ∅) n ∧ (fun n => Z Jc (cyl L (-↑n)) ∅) n ≤ K * Λ ^ n
  obtain ⟨A, hA⟩ := not_forall.1 (mt fc_inj ψ0)
  --> A : Finset (Tor L);  hA : ¬fc ψ A = 0
  obtain ⟨f, hf⟩ : ∃ f, layerW tt * f = ψ := ⟨_, funext fun σ => mul_div_cancel₀ _ (W_pos σ).ne'⟩
  refine rate_le' (nrm f * K) (norm_pos_iff.2 hA) Λ0 fun n _ => ?_
  --> n : ℕ;  x✝ : 1 ≤ n  ⊢ ‖fc ψ A‖ * μ ^ n ≤ nrm f * K * Λ ^ n
  have h := norm_sum_le_of_le univ fun B _ => norm_mul_le_of_le (le_refl ‖fc f B‖) ((Real.norm_of_nonneg (Z_nonneg ..)).trans_le
    (((div_le_one (Z_pos ..)).1 (G_le_one Jc _ (pl (-n) A ∆ pl 0 B))).trans (hZ n).2))
  --> h : ‖∑ b, fc f b * Z Jc (cyl L (-↑n)) (pl (-↑n) A ∆ pl 0 b)‖ ≤ ∑ b, ‖fc f b‖ * (K * Λ ^ n)
  rw [Z_transfer, hf, Module.End.HasEigenvector.pow_apply ⟨Module.End.mem_eigenspace_iff.2 e, ψ0⟩, ← add_zero (_ • ψ), ← zero_smul ℝ ψ,
    fc_lin, zero_mul, add_zero, ← sum_mul, norm_mul, ← mul_assoc, mul_comm] at h
  --> h : ‖fc ψ A‖ * ‖μ ^ n‖ ≤ (∑ i, ‖fc f i‖) * K * Λ ^ n
  exact (mul_le_mul_of_nonneg_left (le_abs_self _) (norm_nonneg _)).trans h

/-- **Part A.** -/
theorem layerSpec (L : Shape) {b1 : ℝ} (hb : b1 = 1 ∨ Gapped L b1) : LayerSpec L 0.00228 0.10132 b1 (147 * 0.3183 ^ L.side) := by
  obtain ⟨Λ0, Λ1, p0, e0, e1, r0, r1⟩ := exists_rates (L := L)
  --> Λ0 Λ1 : ℝ;  p0 : 0 < Λ0;  e0 : Eig L 1 Λ0;  e1 : Eig L (-1) Λ1
  --> r0 : Rate (fun n => Z Jc (cyl L (-↑n)) ∅) Λ0
  --> r1 : Rate (fun n => mag (-↑n, 0) (cyl L (-↑n))) (Λ1 / Λ0)
  obtain ⟨h1, h2, h3⟩ := rate_value (div_nonneg e1.nonneg p0.le) r1
  --> h1 : tt ≤ Λ1 / Λ0;  h2 : Λ1 / Λ0 ≤ 0.3183;  h3 : |Λ1 / Λ0 - Real.exp (-value)| ≤ 147 * 0.3183 ^ L.side
  replace h1 := (le_div_iff₀ p0).1 (tt_bounds.1.trans h1)
  --> h1 : 0.1488 * Λ0 ≤ Λ1
  rw [div_le_iff₀ p0] at h2
  --> h2 : Λ1 ≤ 0.3183 * Λ0
  refine ⟨Λ0, Λ1, by linarith, by linarith, ?_, h3, fun ψ μ a b c => ?_, fun ψ μ a b c => ?_⟩
  --> ⊢ Λ0 ≤ Real.exp (228e-5 * ↑L.area)
  · obtain ⟨c, c0, _, -, h⟩ := r0
    --> c : ℝ;  c0 : c > 0
    --> h : ∀ (n : ℕ), c * Λ0 ^ n ≤ (fun n => Z Jc (cyl L (-↑n)) ∅) n ∧ (fun n => Z Jc (cyl L (-↑n)) ∅) n ≤ w✝ * Λ0 ^ n
    refine rate_le' (Real.exp (0.00228 * L.area)) c0 (by positivity) fun n _ => (h n).1.trans ?_
    --> n : ℕ;  x✝ : 1 ≤ n
    --> ⊢ (fun n => Z Jc (cyl L (-↑n)) ∅) n ≤ Real.exp (228e-5 * ↑L.area) * Real.exp (228e-5 * ↑L.area) ^ n
    rw [← pow_succ', ← Real.exp_nat_mul, ← Real.log_le_iff_le_exp (Z_pos ..)]
    --> ⊢ Real.log (Z Jc (cyl L (-↑n)) ∅) ≤ ↑(n + 1) * (228e-5 * ↑L.area)
    have := (Nat.cast_le (α := ℝ)).2 (card_cyl (L := L) n)
    --> this : ↑(#(cyl L (-↑n))) ≤ ↑((n + 1) * L.area * 3)
    push_cast at this ⊢
    --> this : ↑(#(cyl L (-↑n))) ≤ (↑n + 1) * ↑L.area * 3
    --> ⊢ Real.log (Z Jc (cyl L (-↑n)) ∅) ≤ (↑n + 1) * (228e-5 * ↑L.area)
    linarith [log_Z_le (L := L) (NN_cyl (-n))]
  --> ψ : Layer L → ℝ;  μ : ℝ;  a : ψ ≠ 0;  b : Sector 1 ψ;  c : layerT ψ = μ • ψ
  --> ⊢ μ = Λ0 ∨ μ ≤ 0.10132 * Λ0
  · exact (decay_even.unique (by simp) (by norm_num) p0 r0 ⟨ψ, a, b, c⟩ e0 (by linarith)).imp_right fun h => by linarith
  --> ψ : Layer L → ℝ;  μ : ℝ;  a : ψ ≠ 0;  b : Sector (-1) ψ;  c : layerT ψ = μ • ψ
  --> ⊢ μ = Λ1 ∨ μ ≤ b1 * Λ0
  rcases hb with rfl | hb
  --> ⊢ μ = Λ1 ∨ μ ≤ 1 * Λ0
  · exact .inr ((Eig.le_rate ⟨ψ, a, b, c⟩ p0 r0).trans (one_mul _).ge)
  --> hb : Gapped L b1
  · exact (decay_odd hb).unique (by simp) (hb.1.trans' (by norm_num)) p0 r0 ⟨ψ, a, b, c⟩ e1 (by grw [hb.2.1]; /-> ⊢ 0.1 * Λ0 < Λ1 -/ linarith only [h1, p0])

end
end Ising.A
end

section -- Ctm.Spectral
/-! Temple's inequality for real symmetric matrices, in logarithmic form. -/

namespace Ising.Ctm
open Finset Real Matrix
noncomputable section

variable {ι : Type} [Fintype ι] [DecidableEq ι] {M : Matrix ι ι ℝ} {v : ι → ℝ} {g g' b : ℝ} {p : ℕ}

def ev (M : Matrix ι ι ℝ) : ι → ℝ := if h : M.IsSymm then (exists_diagonal h).choose else 0

def top (M : Matrix ι ι ℝ) : ℝ := ⨆ i, ev M i

def mom (M : Matrix ι ι ℝ) (v : ι → ℝ) (k : ℕ) : ℝ := v ⬝ᵥ M ^ k *ᵥ v

/-- The log of the Rayleigh quotient. -/
def ray (M : Matrix ι ι ℝ) (v : ι → ℝ) : ℝ := log (mom M v 1) - log (mom M v 0)

/-- About the squared relative residual. -/
def ell (M : Matrix ι ι ℝ) (v : ι → ℝ) : ℝ := log (mom M v 2) - log (mom M v 1) - ray M v

def Gapped (M : Matrix ι ι ℝ) (g : ℝ) : Prop := ∃ i, ev M i = top M ∧ ∀ j ≠ i, |ev M j| ≤ g

structure Trial (M : Matrix ι ι ℝ) (v : ι → ℝ) : Prop where
  symm : M.IsSymm
  pos1 : 0 < mom M v 1

lemma ev_le_top (i : ι) : ev M i ≤ top M := le_ciSup (Set.finite_range _).bddAbove i

lemma ev_nonneg (h : M.PosSemidef) (i : ι) : 0 ≤ ev M i := by
  rw [ev, dif_pos (c := M.IsSymm) h.1]; /-> ⊢ 0 ≤ ⋯.choose i -/ exact (exists_diagonal (M := M) h.1).choose_spec.1 h i

lemma exists_diag (h : M.IsSymm) : ∃ U : Matrix ι ι ℝ, Uᵀ * U = 1 ∧ ∀ k : ℕ, M ^ k = U * diagonal (ev M ^ k) * Uᵀ := by
  obtain ⟨U, o, p, e⟩ := (exists_diagonal h).choose_spec.2
  --> U : Matrix ι ι ℝ;  o : Uᵀ * U = 1;  p : U * Uᵀ = 1;  e : Uᵀ * M * U = diagonal ⋯.choose
  refine ⟨U, o, fun k => ?_⟩
  --> k : ℕ
  have s : SemiconjBy U (Uᵀ * M * U) M := by rw [SemiconjBy, ← mul_assoc, ← mul_assoc, p, one_mul]
  rw [ev, dif_pos h, ← diagonal_pow, ← e, s.pow_right k, mul_assoc, p, mul_one]

lemma trace_pow (h : M.IsSymm) (k : ℕ) : (M ^ k).trace = ∑ i, ev M i ^ k := by
  obtain ⟨U, hU, e⟩ := exists_diag h
  --> U : Matrix ι ι ℝ;  hU : Uᵀ * U = 1;  e : ∀ (k : ℕ), M ^ k = U * diagonal (ev M ^ k) * Uᵀ
  simp [e, trace_mul_cycle U, hU]

lemma exists_coord (h : M.IsSymm) : ∃ U : Matrix ι ι ℝ, Uᵀ * U = 1 ∧ ∀ v k, mom M v k = ∑ i, ev M i ^ k * (v ᵥ* U) i ^ 2 := by
  obtain ⟨U, hU, e⟩ := exists_diag h
  --> U : Matrix ι ι ℝ;  hU : Uᵀ * U = 1;  e : ∀ (k : ℕ), M ^ k = U * diagonal (ev M ^ k) * Uᵀ
  refine ⟨U, hU, fun v k => ?_⟩
  --> v : ι → ℝ;  k : ℕ
  rw [mom, e, ← mulVec_mulVec, ← mulVec_mulVec, dotProduct_mulVec, mulVec_transpose]
  --> ⊢ v ᵥ* U ⬝ᵥ diagonal (ev M ^ k) *ᵥ v ᵥ* U = ∑ i, ev M i ^ k * (v ᵥ* U) i ^ 2
  simp [dotProduct, mulVec_diagonal, sq, mul_left_comm]

lemma mom_poly (h : M.IsSymm) (v : ι → ℝ) (a b c : ℝ) (H : ∀ i, 0 ≤ a + b * ev M i + c * ev M i ^ 2) :
    0 ≤ a * mom M v 0 + b * mom M v 1 + c * mom M v 2 := by
  obtain ⟨U, -, e⟩ := exists_coord h
  --> U : Matrix ι ι ℝ;  e : ∀ (v : ι → ℝ) (k : ℕ), mom M v k = ∑ i, ev M i ^ k * (v ᵥ* U) i ^ 2
  simp only [e, mul_sum, ← sum_add_distrib]
  --> ⊢ 0 ≤ ∑ x, (a * (ev M x ^ 0 * (v ᵥ* U) x ^ 2) + b * (ev M x ^ 1 * (v ᵥ* U) x ^ 2) + c * (ev M x ^ 2 * (v ᵥ* U) x ^ 2))
  exact sum_nonneg fun i _ => by linarith [mul_nonneg (H i) (sq_nonneg ((v ᵥ* U) i))]

lemma mom_zero : mom M v 0 = v ⬝ᵥ v := by simp [mom]

lemma mom_one : mom M v 1 = v ⬝ᵥ M *ᵥ v := by simp [mom]

lemma mom_two (h : M.IsSymm) : mom M v 2 = M *ᵥ v ⬝ᵥ M *ᵥ v := by
  rw [mom, sq, ← mulVec_mulVec, dotProduct_mulVec, ← mulVec_transpose, h]

lemma trace_sub (h : M.IsSymm) {i : ι} (hi : ev M i = top M) (k : ℕ) :
    (M ^ k).trace - top M ^ k = ∑ j ∈ univ.erase i, ev M j ^ k := by
  simp [trace_pow h, hi]

lemma Gapped.mono (h : Gapped M g) (hg : g ≤ g') : Gapped M g' := h.imp fun _ => .imp_right fun h j e => (h j e).trans hg

lemma Gapped.trace_le (G : Gapped M g) (h : M.IsSymm) (hp : Even p) (k : ℕ) :
    (M ^ (p + k)).trace - top M ^ (p + k) ≤ ((M ^ p).trace - top M ^ p) * g ^ k := by
  obtain ⟨i, hi, G⟩ := G
  --> i : ι;  hi : ev M i = top M;  G : ∀ (j : ι), j ≠ i → |ev M j| ≤ g
  rw [trace_sub h hi, trace_sub h hi, sum_mul]
  --> ⊢ ∑ j ∈ univ.erase i, ev M j ^ (p + k) ≤ ∑ i ∈ univ.erase i, ev M i ^ p * g ^ k
  refine sum_le_sum fun j hj => ?_
  --> j : ι;  hj : j ∈ univ.erase i  ⊢ ev M j ^ (p + k) ≤ ev M j ^ p * g ^ k
  have := hp.pow_nonneg (ev M j)
  --> this : 0 ≤ ev M j ^ p
  grw [pow_add, le_abs_self (_ ^ k), abs_pow, G j (ne_of_mem_erase hj)]

lemma gapped_of_form (h : M.IsSymm) {e : ℝ} (he : 0 ≤ e) (o : ι) (H : ∀ v, |mom M v 1 - e * v o ^ 2| ≤ g * mom M v 0) :
    0 ≤ g ∧ Gapped M g := by
  have : Nonempty ι := ⟨o⟩
  obtain ⟨i, hi⟩ : ∃ i, ev M i = top M := exists_eq_ciSup_of_finite
  refine ⟨by simpa [mom_zero] using (abs_nonneg _).trans (H (Pi.single o 1)), i, hi, fun j ne => ?_⟩
  --> j : ι;  ne : j ≠ i  ⊢ |ev M j| ≤ g
  obtain ⟨U, hU, hM⟩ := exists_coord h
  --> U : Matrix ι ι ℝ;  hU : Uᵀ * U = 1
  --> hM : ∀ (v : ι → ℝ) (k : ℕ), mom M v k = ∑ i, ev M i ^ k * (v ᵥ* U) i ^ 2
  replace H (a b : ℝ) : |ev M i * a ^ 2 + ev M j * b ^ 2 - e * (a * U o i + b * U o j) ^ 2| ≤ g * (a ^ 2 + b ^ 2) := by
    specialize H ((Pi.single i a + Pi.single j b) ᵥ* Uᵀ)
    --> H : |mom M ((Pi.single i a + Pi.single j b) ᵥ* Uᵀ) 1 - e * ((Pi.single i a + Pi.single j b) ᵥ* Uᵀ) o ^ 2| ≤ g * mom M ((Pi.single i a + Pi.single j b) ᵥ* Uᵀ) 0
    simp only [hM, vecMul_vecMul, hU, vecMul_one] at H
    --> H : |∑ x, ev M x ^ 1 * (Pi.single i a + Pi.single j b) x ^ 2 - …| ≤ g * ∑ x, ev M x ^ 0 * (Pi.single i a + Pi.single j b) x ^ 2
    rw [Fintype.sum_eq_add i j ne.symm (by simp +contextual), Fintype.sum_eq_add i j ne.symm (by simp +contextual)] at H
    --> H : |ev M i ^ 1 * (Pi.single i a + Pi.single j b) i ^ 2 + ev M j ^ 1 * (Pi.single i a + Pi.single j b) j ^ 2 - …| ≤ g * (ev M i ^ 0 * (Pi.single i a + Pi.single j b) i ^ 2 + ev M j ^ 0 * (Pi.single i a + Pi.single j b) j ^ 2)
    simpa [ne, add_vecMul] using H
  refine abs_le.2 ⟨by linarith [(abs_le.1 (H 0 1)).1, mul_nonneg he (sq_nonneg (U o j))], ?_⟩
  --> ⊢ ev M j ≤ g
  obtain ⟨a, b, h1, h2⟩ : ∃ a b : ℝ, 0 < a ^ 2 + b ^ 2 ∧ a * U o i + b * U o j = 0 := by
    by_cases z : U o i = 0
    --> z : U o i = 0
    exacts [⟨1, 0, by simp [z]⟩, ⟨-U o j, U o i, by positivity, by ring⟩]
  replace H := (abs_le.1 (H a b)).2
  --> H : ev M i * a ^ 2 + ev M j * b ^ 2 - e * (a * U o i + b * U o j) ^ 2 ≤ g * (a ^ 2 + b ^ 2)
  grw [h2, hi, ← ev_le_top j] at H
  --> H : ev M j * a ^ 2 + ev M j * b ^ 2 - e * 0 ^ 2 ≤ g * (a ^ 2 + b ^ 2)
  exact le_of_mul_le_mul_left (by linarith) h1

lemma log_mix {x y z a b : ℝ} (hx : 0 < x) (hy : 0 < y) (hz : 0 < z) (ha : 0 ≤ a) (hb : 0 ≤ b)
    (h : a * x + b * y ≤ (a + b) * z) : a * (log x - log z) + b * (log y - log z) ≤ 0 := by
  grw [← log_div hx.ne' hz.ne', ← log_div hy.ne' hz.ne', log_le_sub_one_of_pos (div_pos hx hz),
    log_le_sub_one_of_pos (div_pos hy hz)]
  --> ⊢ a * (x / z - 1) + b * (y / z - 1) ≤ 0
  field_simp
  --> ⊢ a * (x - z) + b * (y - z) ≤ z * 0
  linarith

namespace Trial
variable (t : Trial M v)
include t

lemma pos0 : 0 < mom M v 0 := by
  have := t.pos1
  --> this : 0 < mom M v 1
  rw [mom_zero]
  --> ⊢ 0 < v ⬝ᵥ v
  exact dotProduct_star_self_pos_iff.2 fun h => by simp [h, mom] at this

lemma sq_le : mom M v 1 ^ 2 ≤ mom M v 0 * mom M v 2 := by
  have := mom_poly t.symm v (mom M v 1 ^ 2) (-2 * mom M v 0 * mom M v 1) (mom M v 0 ^ 2)
    fun i => by linarith [sq_nonneg (mom M v 1 - mom M v 0 * ev M i)]
  --> this : 0 ≤ mom M v 1 ^ 2 * mom M v 0 + -2 * mom M v 0 * mom M v 1 * mom M v 1 + mom M v 0 ^ 2 * mom M v 2
  exact le_of_mul_le_mul_left (by linarith) t.pos0

lemma pos2 : 0 < mom M v 2 := pos_of_mul_pos_right ((pow_pos t.pos1 2).trans_le t.sq_le) t.pos0.le

lemma le_top : mom M v 1 / mom M v 0 ≤ top M := by
  rw [div_le_iff₀ t.pos0]
  --> ⊢ mom M v 1 ≤ top M * mom M v 0
  linarith [mom_poly t.symm v (top M) (-1) 0 fun i => by linarith [ev_le_top (M := M) i]]

lemma top_pos : 0 < top M := (div_pos t.pos1 t.pos0).trans_le t.le_top

lemma exists_top : ∃ i, ev M i = top M := by
  cases isEmpty_or_nonempty ι
  --> h✝ : IsEmpty ι
  exacts [by simpa [mom] using t.pos1, exists_eq_ciSup_of_finite]

lemma exp_ray : exp (ray M v) = mom M v 1 / mom M v 0 := by rw [ray, exp_sub, exp_log t.pos1, exp_log t.pos0]

lemma ray_le : ray M v ≤ log (top M) := by grw [le_log_iff_exp_le t.top_pos, t.exp_ray, t.le_top]

lemma ell_eq : ell M v = log (mom M v 0 * mom M v 2 / mom M v 1 ^ 2) := by
  simp [ell, ray, log_div, log_mul, t.pos0.ne', t.pos1.ne', t.pos2.ne']
  --> ⊢ log (mom M v 2) - log (mom M v 1) - (log (mom M v 1) - log (mom M v 0)) = log (mom M v 0) + log (mom M v 2) - 2 * log (mom M v 1)
  ring

lemma ell_nonneg : 0 ≤ ell M v := t.ell_eq ▸ log_nonneg ((one_le_div (pow_pos t.pos1 2)).2 t.sq_le)

lemma ell_le (h : mom M v 0 * mom M v 2 ≤ (b + 1) * mom M v 1 ^ 2) : ell M v ≤ b := by
  have := t.pos1
  --> this : 0 < mom M v 1
  grw [t.ell_eq, log_le_sub_one_of_pos (by positivity [t.pos0, t.pos2]), sub_le_iff_le_add, div_le_iff₀ (by positivity), h]

lemma ell_le_of_sin {k s : ℝ} (h : k ^ 2 * mom M v 2 - 2 * k * mom M v 1 + mom M v 0 ≤ s * mom M v 0) (b0 : 0 ≤ b)
    (hb : s ≤ b * (1 - s)) : ell M v ≤ b := by
  have h1 : (1 - s) * (mom M v 0 * mom M v 2) ≤ mom M v 1 ^ 2 := by
    linarith [mul_le_mul_of_nonneg_left h t.pos2.le, sq_nonneg (k * mom M v 2 - mom M v 1)]
  refine t.ell_le ?_
  --> ⊢ mom M v 0 * mom M v 2 ≤ (b + 1) * mom M v 1 ^ 2
  grw [← h1]
  --> ⊢ mom M v 0 * mom M v 2 ≤ (b + 1) * ((1 - s) * (mom M v 0 * mom M v 2))
  linarith [mul_le_mul_of_nonneg_left hb (mul_pos t.pos0 t.pos2).le]

lemma le_trace (hp : Even p) : top M ^ p ≤ (M ^ p).trace := by
  obtain ⟨i, hi⟩ := t.exists_top
  --> i : ι;  hi : ev M i = top M
  rw [← sub_nonneg, trace_sub t.symm hi]
  --> ⊢ 0 ≤ ∑ j ∈ univ.erase i, ev M j ^ p
  exact sum_nonneg fun _ _ => hp.pow_nonneg _

lemma trace_pos (hp : Even p) : 0 < (M ^ p).trace := (pow_pos t.top_pos p).trans_le (t.le_trace hp)

lemma le_log_trace (hp : Even p) : p * log (top M) ≤ log (M ^ p).trace := by
  rw [← log_pow]; /-> ⊢ log (top M ^ p) ≤ log (M ^ p).trace -/ exact log_le_log (pow_pos t.top_pos p) (t.le_trace hp)

theorem temple (G : Gapped M (b * exp (ray M v))) (b0 : 0 ≤ b) (b1 : b < 1) : log (top M) ≤ ray M v + ell M v / (1 - b) := by
  obtain ⟨i, hi, G⟩ := G
  --> i : ι;  hi : ev M i = top M;  G : ∀ (j : ι), j ≠ i → |ev M j| ≤ b * rexp (ray M v)
  have h := mom_poly t.symm v (top M * (b * exp (ray M v))) (-top M - b * exp (ray M v)) 1 fun j => by
    --> j : ι  ⊢ 0 ≤ top M * (b * rexp (ray M v)) + (-top M - b * rexp (ray M v)) * ev M j + 1 * ev M j ^ 2
    by_cases e : j = i
    --> e : j = i
    · rw [e, hi]; /-> ⊢ 0 ≤ top M * (b * rexp (ray M v)) + (-top M - b * rexp (ray M v)) * top M + 1 * top M ^ 2 -/ linarith
    --> e : ¬j = i
    · linarith [mul_le_mul_of_nonneg_left (abs_le.1 (G j e)).2 (sub_nonneg.2 (ev_le_top (M := M) j))]
  --> h : 0 ≤ top M * (b * rexp (ray M v)) * mom M v 0 + (-top M - b * rexp (ray M v)) * mom M v 1 + 1 * mom M v 2
  have h0 := t.pos0
  --> h0 : 0 < mom M v 0
  have h1 := t.pos1
  --> h1 : 0 < mom M v 1
  have := log_mix t.top_pos (exp_pos (ray M v)) (div_pos t.pos2 h1) (sub_pos.2 b1).le b0 (by
    --> ⊢ (1 - b) * top M + b * rexp (ray M v) ≤ (1 - b + b) * (mom M v 2 / mom M v 1)
    rw [t.exp_ray] at h ⊢
    --> h : 0 ≤ top M * (b * (mom M v 1 / mom M v 0)) * mom M v 0 + (-top M - b * (mom M v 1 / mom M v 0)) * mom M v 1 + 1 * mom M v 2
    --> ⊢ (1 - b) * top M + b * (mom M v 1 / mom M v 0) ≤ (1 - b + b) * (mom M v 2 / mom M v 1)
    field_simp at h ⊢
    --> h : 0 * mom M v 0 ≤ mom M v 1 * (top M * b * mom M v 0 + (-(top M * mom M v 0) - b * mom M v 1)) + mom M v 0 * mom M v 2
    --> ⊢ mom M v 1 * (top M * mom M v 0 * (1 - b) + b * mom M v 1) ≤ mom M v 0 * mom M v 2 * (1 - b + b)
    linarith)
  --> this : (1 - b) * (log (top M) - log (mom M v 2 / mom M v 1)) + b * (log (rexp (ray M v)) - log (mom M v 2 / mom M v 1)) ≤ 0
  rw [log_exp, log_div t.pos2.ne' h1.ne'] at this
  --> this : (1 - b) * (log (top M) - (log (mom M v 2) - log (mom M v 1))) + b * (ray M v - (log (mom M v 2) - log (mom M v 1))) ≤ 0
  rw [← sub_le_iff_le_add', le_div_iff₀ (sub_pos.2 b1), ell]
  --> ⊢ (log (top M) - ray M v) * (1 - b) ≤ log (mom M v 2) - log (mom M v 1) - ray M v
  linarith

theorem ell_le_top (G : ∀ j, 0 ≤ ev M j + b * exp (ray M v)) (b0 : 0 ≤ b) : ray M v + ell M v / (1 + b) ≤ log (top M) := by
  have h := mom_poly t.symm v (top M * (b * exp (ray M v))) (top M - b * exp (ray M v)) (-1) fun j => by
    --> j : ι  ⊢ 0 ≤ top M * (b * rexp (ray M v)) + (top M - b * rexp (ray M v)) * ev M j + -1 * ev M j ^ 2
    linarith [mul_nonneg (G j) (sub_nonneg.2 (ev_le_top (M := M) j))]
  --> h : 0 ≤ top M * (b * rexp (ray M v)) * mom M v 0 + (top M - b * rexp (ray M v)) * mom M v 1 + -1 * mom M v 2
  have h0 := t.pos0
  --> h0 : 0 < mom M v 0
  have h1 := t.pos1
  --> h1 : 0 < mom M v 1
  have := log_mix (div_pos t.pos2 h1) (exp_pos (ray M v)) t.top_pos zero_le_one b0 (by
    --> ⊢ 1 * (mom M v 2 / mom M v 1) + b * rexp (ray M v) ≤ (1 + b) * top M
    rw [t.exp_ray] at h ⊢
    --> h : 0 ≤ top M * (b * (mom M v 1 / mom M v 0)) * mom M v 0 + (top M - b * (mom M v 1 / mom M v 0)) * mom M v 1 + -1 * mom M v 2
    --> ⊢ 1 * (mom M v 2 / mom M v 1) + b * (mom M v 1 / mom M v 0) ≤ (1 + b) * top M
    field_simp at h ⊢
    --> h : 0 * mom M v 0 ≤ mom M v 1 * (top M * b * mom M v 0 + (top M * mom M v 0 - b * mom M v 1)) + -(mom M v 0 * mom M v 2)
    --> ⊢ mom M v 0 * mom M v 2 + b * mom M v 1 ^ 2 ≤ top M * mom M v 1 * mom M v 0 * (1 + b)
    linarith)
  --> this : 1 * (log (mom M v 2 / mom M v 1) - log (top M)) + b * (log (rexp (ray M v)) - log (top M)) ≤ 0
  rw [log_exp, log_div t.pos2.ne' h1.ne'] at this
  --> this : 1 * (log (mom M v 2) - log (mom M v 1) - log (top M)) + b * (ray M v - log (top M)) ≤ 0
  rw [← le_sub_iff_add_le', div_le_iff₀ (by positivity), ell]
  --> ⊢ log (mom M v 2) - log (mom M v 1) - ray M v ≤ (log (top M) - ray M v) * (1 + b)
  linarith

lemma log_trace_le (G : Gapped M (b * exp (ray M v))) (b0 : 0 ≤ b) (hp : Even p) {J : ℝ} (J0 : 0 ≤ J)
    (h : (M ^ p).trace - top M ^ p ≤ J * exp (ray M v) ^ p) {k : ℕ} (hk : Even k) :
    log (M ^ (p + k)).trace ≤ (p + k : ℕ) * log (top M) + J * b ^ k := by
  have := t.top_pos
  --> this : 0 < top M
  have h1 := G.trace_le t.symm hp k
  --> h1 : (M ^ (p + k)).trace - top M ^ (p + k) ≤ ((M ^ p).trace - top M ^ p) * (b * rexp (ray M v)) ^ k
  have h2 := t.exp_ray.trans_le t.le_top
  --> h2 : rexp (ray M v) ≤ top M
  grw [h, h2, h2] at h1
  --> h1 : (M ^ (p + k)).trace - top M ^ (p + k) ≤ J * top M ^ p * (b * top M) ^ k
  grw [log_le_iff_le_exp (t.trace_pos (hp.add hk)), exp_add, ← log_pow, exp_log (by positivity), ← add_one_le_exp]
  --> ⊢ (M ^ (p + k)).trace ≤ top M ^ (p + k) * (J * b ^ k + 1)
  linear_combination h1

/-- A small trace gives a gap. -/
theorem of_trace (hp : Even p) (p0 : p ≠ 0) (b0 : 0 ≤ b) (h : log (M ^ p).trace ≤ p * ray M v + log (1 + b ^ p)) :
    Gapped M (b * exp (ray M v)) ∧ ∀ k, log (M ^ (p + 2 * k)).trace ≤ (p + 2 * k : ℕ) * log (top M) + b ^ (p + 2 * k) := by
  rw [log_le_iff_le_exp (t.trace_pos hp), exp_add, exp_log (by positivity), exp_nat_mul] at h
  --> h : (M ^ p).trace ≤ rexp (ray M v) ^ p * (1 + b ^ p)
  replace h : (M ^ p).trace - top M ^ p ≤ b ^ p * exp (ray M v) ^ p := by
    grw [← t.exp_ray.trans_le t.le_top]; /-> ⊢ (M ^ p).trace - rexp (ray M v) ^ p ≤ b ^ p * rexp (ray M v) ^ p -/ linarith
  obtain ⟨i, hi⟩ := t.exists_top
  --> i : ι;  hi : ev M i = top M
  have G : Gapped M (b * exp (ray M v)) := ⟨i, hi, fun j e => le_of_pow_le_pow_left₀ p0 (by positivity) (by
    --> j : ι;  e : j ≠ i  ⊢ |ev M j| ^ p ≤ (b * rexp (ray M v)) ^ p
    grw [hp.pow_abs, mul_pow, ← h, trace_sub t.symm hi]
    --> ⊢ ev M j ^ p ≤ ∑ j ∈ univ.erase i, ev M j ^ p
    exact single_le_sum (fun j _ => hp.pow_nonneg (ev M j)) (by simpa))⟩
  exact ⟨G, fun k => pow_add b .. ▸ t.log_trace_le G b0 hp (by positivity) h (even_two_mul k)⟩

end Trial
end
end Ising.Ctm
end

section -- Spec.Torus
/-! A spin model on the square lattice with any finite set of site states (for us, the spins of a column of a slab). -/

namespace Ising
noncomputable section

variable {S : Type} [Fintype S]

/-- The partition function on the `p × q` torus, with site weight `w` and bond weight `V`. -/
def torusZ (w : S → ℝ) (V : S → S → ℝ) (p q : ℕ) [NeZero p] [NeZero q] : ℝ :=
  ∑ σ : ZMod p × ZMod q → S, ∏ x, w (σ x) * (V (σ x) (σ (x + (1, 0))) * V (σ x) (σ (x + (0, 1))))

/-- The free energy per site. For positive semidefinite `V` this infimum is also the limit. -/
def freeEnergy (w : S → ℝ) (V : S → S → ℝ) : ℝ :=
  ⨅ k : ℕ × ℕ, Real.log (torusZ w V (k.1 + 1) (k.2 + 1)) / ((k.1 + 1 : ℝ) * (k.2 + 1))

/-- All that the CTM argument knows a priori: lines that wind round the torus are rare. -/
def Mixing (w : S → ℝ) (V : S → S → ℝ) (K ρ : ℝ) : Prop :=
  ∀ (p q : ℕ) [NeZero p] [NeZero q],
    torusZ w V p q ^ 2 ≤ Real.exp (K * p * ρ ^ q) * torusZ w V p (2 * q)

end
end Ising
end

section -- Ctm.Ring
/-! Matrix product states on a ring, and the row transfer matrix. -/

namespace Ising.Ctm
open Finset Real Matrix
open scoped Kronecker
noncomputable section

variable {S I χ χ' : Type} [Fintype S] [Fintype I] [Fintype χ] [Fintype χ']
  [DecidableEq S] [DecidableEq I] [DecidableEq χ] [DecidableEq χ'] {p q : ℕ} [NeZero p] [NeZero q]

def cyc (G : ZMod p → Matrix χ χ ℝ) : ℝ := ∑ α : ZMod p → χ, ∏ x, G x (α x) (α (x + 1))

lemma cyc_const (M : Matrix χ χ ℝ) : cyc (fun _ : ZMod p => M) = (M ^ p).trace := …  -- left out, as it's proved elsewhere

lemma sum_cyc (G : ZMod p → I → Matrix χ χ ℝ) : (cyc fun x => ∑ i, G x i) = ∑ σ : ZMod p → I, cyc fun x => G x (σ x) := by
  simp only [cyc, Matrix.sum_apply, Fintype.prod_sum]
  --> ⊢ ∑ x, ∑ x_1, ∏ i, G i (x_1 i) (x i) (x (i + 1)) = ∑ σ, ∑ x, ∏ x_1, G x_1 (σ x_1) (x x_1) (x (x_1 + 1))
  exact sum_comm

lemma smul_cyc (c : ZMod p → ℝ) (G : ZMod p → Matrix χ χ ℝ) : (cyc fun x => c x • G x) = (∏ x, c x) * cyc G := by
  simp [cyc, mul_sum, prod_mul_distrib]

lemma kron_cyc (G : ZMod p → Matrix χ χ ℝ) (H : ZMod p → Matrix χ' χ' ℝ) : (cyc fun x => G x ⊗ₖ H x) = cyc G * cyc H := by
  simp only [cyc, sum_mul_sum, ← Fintype.sum_prod_type', ← prod_mul_distrib]
  --> ⊢ ∑ x, ∏ x_1, kroneckerMap (fun x1 x2 => x1 * x2) (G x_1) (H x_1) (x x_1) (x (x_1 + 1)) = ∑ x, ∏ x_1, G x_1 (x.1 x_1) (x.1 (x_1 + 1)) * H x_1 (x.2 x_1) (x.2 (x_1 + 1))
  exact Fintype.sum_equiv (Equiv.arrowProdEquivProdArrow ..) _ _ fun _ => rfl

def mps (p : ℕ) [NeZero p] (E : I → Matrix χ χ ℝ) (τ : ZMod p → I) : ℝ := cyc fun x => E (τ x)

def pair (E : I → Matrix χ χ ℝ) (E' : I → Matrix χ' χ' ℝ) : Matrix (χ × χ') (χ × χ') ℝ := ∑ i, E i ⊗ₖ E' i

def stack (G : I → Matrix χ χ' ℝ) : Matrix (I × χ) χ' ℝ := of fun x => G x.1 x.2

variable {E : I → Matrix χ χ ℝ} {E' : I → Matrix χ' χ' ℝ}

lemma mps_dot : mps p E ⬝ᵥ mps p E' = (pair E E' ^ p).trace := by
  rw [← cyc_const, pair, sum_cyc]
  --> ⊢ mps p E ⬝ᵥ mps p E' = ∑ σ, cyc fun x => kroneckerMap (fun x1 x2 => x1 * x2) (E (σ x)) (E' (σ x))
  simp only [kron_cyc]; /-> ⊢ mps p E ⬝ᵥ mps p E' = ∑ x, (cyc fun x_1 => E (x x_1)) * cyc fun x_1 => E' (x x_1) -/ rfl

lemma pair_symm (h : ∀ i, (E i)ᵀ = E i) (h' : ∀ i, (E' i)ᵀ = E' i) : (pair E E').IsSymm := by
  simp only [Matrix.IsSymm, pair, transpose_sum, ← kroneckerMap_transpose, h, h']

lemma pair_vec (h : ∀ i, (E i)ᵀ = E i) (X : Matrix χ' χ ℝ) : pair E E' *ᵥ X.vec = (∑ i, E' i * X * E i).vec := by
  simp only [pair, sum_mulVec, kronecker_mulVec_vec, h, vec_sum]

lemma stack_dot (G H : I → Matrix χ χ' ℝ) : (stack G)ᵀ * stack H = ∑ i, (G i)ᵀ * H i := by
  ext; /-> i✝ j✝ : χ'  ⊢ ((stack G)ᵀ * stack H) i✝ j✝ = (∑ i, (G i)ᵀ * H i) i✝ j✝ -/ simp [stack, mul_apply, Matrix.sum_apply, Fintype.sum_prod_type]

structure Model (S I : Type) [Fintype I] where
  (w : S → ℝ) (R : S → I → ℝ) (s0 : S)
  w_pos (s : S) : 0 < w s
  V_pos (s s' : S) : 0 < R s ⬝ᵥ R s'

namespace Model
variable (m : Model S I)

def V (s s' : S) : ℝ := m.R s ⬝ᵥ m.R s'

def f : ℝ := freeEnergy m.w m.V

def W (p : ℕ) [NeZero p] (σ : ZMod p → S) : ℝ := ∏ x, m.w (σ x) * m.V (σ x) (σ (x + 1))

def legs (p : ℕ) [NeZero p] : Matrix (ZMod p → S) (ZMod p → I) ℝ := of fun σ τ => ∏ x, m.R (σ x) (τ x)

def T (p : ℕ) [NeZero p] : Matrix (ZMod p → I) (ZMod p → I) ℝ := (m.legs p)ᵀ * diagonal (m.W p) * m.legs p

lemma T_psd : (m.T p).PosSemidef :=
  (PosSemidef.diagonal fun _ => prod_nonneg fun _ _ => (mul_pos (m.w_pos _) (m.V_pos ..)).le).conjTranspose_mul_mul_same _

lemma T_symm : (m.T p).IsSymm := m.T_psd.1

lemma Z_eq : torusZ m.w m.V p q = (m.T p ^ q).trace := by
  trans cyc fun _ : ZMod q => diagonal (m.W p) * (m.legs p * (m.legs p)ᵀ)
  --> ⊢ torusZ m.w m.V p q = cyc fun x => diagonal (m.W p) * (m.legs p * (m.legs p)ᵀ)
  · refine Fintype.sum_equiv ⟨fun σ r i => σ (i, r), fun σ x => σ x.2 x.1, fun _ => rfl, fun _ => rfl⟩ _ _ fun σ => ?_
    --> σ : ZMod p × ZMod q → S
    --> ⊢ ∏ x, m.w (σ x) * (m.V (σ x) (σ (x + (1, 0))) * m.V (σ x) (σ (x + (0, 1)))) = ∏ x, (fun x => …) x ({ toFun := fun σ r i => σ (i, r), invFun := fun σ x => σ x.2 x.1, left_inv := ⋯, right_inv := ⋯ } σ x) ({ toFun := fun σ r i => σ (i, r), invFun := fun σ x => σ x.2 x.1, left_inv := ⋯, right_inv := ⋯ } σ (x + 1))
    have (σ τ : ZMod p → S) : (m.legs p * (m.legs p)ᵀ) σ τ = ∏ x, m.V (σ x) (τ x) := by
      simp [legs, mul_apply, V, dotProduct, Fintype.prod_sum, prod_mul_distrib]
    simp [this, W, Fintype.prod_prod_type_right, prod_mul_distrib, mul_assoc]
  --> ⊢ (cyc fun x => diagonal (m.W p) * (m.legs p * (m.legs p)ᵀ)) = (m.T p ^ q).trace
  rw [cyc_const, T, Matrix.mul_assoc, ← Matrix.mul_assoc (diagonal _)]
  --> ⊢ ((diagonal (m.W p) * m.legs p * (m.legs p)ᵀ) ^ q).trace = (((m.legs p)ᵀ * (diagonal (m.W p) * m.legs p)) ^ q).trace
  generalize (m.legs p)ᵀ = A, diagonal (m.W p) * m.legs p = B
  --> A : Matrix (ZMod p → I) (ZMod p → S) ℝ;  B : Matrix (ZMod p → S) (ZMod p → I) ℝ
  --> ⊢ ((B * A) ^ q).trace = ((A * B) ^ q).trace
  have e (n : ℕ) : (A * B) ^ (n + 1) = A * ((B * A) ^ n * B) := by
    induction n with
    --> ⊢ (A * B) ^ (0 + 1) = A * ((B * A) ^ 0 * B)
    | zero => simp
    --> ih : (A * B) ^ (n + 1) = A * ((B * A) ^ n * B)  ⊢ (A * B) ^ (n + 1 + 1) = A * ((B * A) ^ (n + 1) * B)
    | succ n ih => rw [pow_succ, ih, pow_succ]; /-> ⊢ A * ((B * A) ^ n * B) * (A * B) = A * ((B * A) ^ n * (B * A) * B) -/ simp only [Matrix.mul_assoc]
  obtain ⟨n, rfl⟩ := Nat.exists_eq_add_one_of_ne_zero (NeZero.ne q)
  --> n : ℕ  ⊢ ((B * A) ^ (n + 1)).trace = ((A * B) ^ (n + 1)).trace
  rw [e, trace_mul_comm A, pow_succ, Matrix.mul_assoc]

def F (E : I → Matrix χ χ ℝ) (s : S) : Matrix χ χ ℝ := ∑ i, m.R s i • E i

def P (χ : Type) [DecidableEq χ] (s : S) : Matrix (I × χ) χ ℝ := stack fun i => m.R s i • 1

def site (G : S → Matrix χ χ ℝ) : Matrix (I × χ) (I × χ) ℝ := ∑ s, m.w s • (m.P χ s * G s * (m.P χ s)ᵀ)

/-- The tensor of `T` times the state. -/
def grow (E : I → Matrix χ χ ℝ) (k : I) : Matrix (I × χ) (I × χ) ℝ := m.site fun s => m.R s k • m.F E s

lemma P_conj (G : Matrix χ χ ℝ) (s : S) : m.P χ s * G * (m.P χ s)ᵀ = vecMulVec (m.R s) (m.R s) ⊗ₖ G := by
  ext; simp [P, stack, mul_apply, one_apply, vecMulVec]; /-> i✝ j✝ : I × χ  ⊢ m.R s i✝.1 * G i✝.2 j✝.2 * m.R s j✝.1 = m.R s i✝.1 * m.R s j✝.1 * G i✝.2 j✝.2 -/ ring

lemma F_symm (h : ∀ i, (E i)ᵀ = E i) (s : S) : (m.F E s)ᵀ = m.F E s := by simp [F, transpose_sum, h]

lemma grow_symm (h : ∀ i, (E i)ᵀ = E i) (k : I) : (m.grow E k)ᵀ = m.grow E k := by
  simp [grow, site, transpose_sum, m.F_symm h, Matrix.mul_assoc]

lemma T_mps : m.T p *ᵥ mps p E = mps p (m.grow E) := by
  have h1 : m.legs p *ᵥ mps p E = mps p (m.F E) := by
    ext σ; simp only [mps, F, sum_cyc, smul_cyc]; /-> σ : ZMod p → S  ⊢ (m.legs p *ᵥ mps p E) σ = ∑ x, (∏ x_1, m.R (σ x_1) (x x_1)) * cyc fun x_1 => E (x x_1) -/ rfl
  have h2 (σ : ZMod p → S) : (cyc fun x => vecMulVec (m.R (σ x)) (m.R (σ x))) = ∏ x, m.V (σ x) (σ (x + 1)) := by
    simp only [cyc, V, dotProduct, Fintype.prod_sum, vecMulVec_apply, prod_mul_distrib]
    --> ⊢ ∑ α, (∏ x, m.R (σ x) (α x)) * ∏ x, m.R (σ x) (α (x + 1)) = ∑ x, (∏ x_1, m.R (σ x_1) (x x_1)) * ∏ x_1, m.R (σ (x_1 + 1)) (x x_1)
    exact Fintype.sum_bijective _ (AddGroup.addRight_bijective 1).comp_right _ _ fun τ =>
      (mul_comm ..).trans (congrArg _ (Equiv.prod_comp (.addRight 1) _).symm)
  ext τ
  --> τ : ZMod p → I  ⊢ (m.T p *ᵥ mps p E) τ = mps p (m.grow E) τ
  rw [T, ← mulVec_mulVec, ← mulVec_mulVec, h1, mulVec, dotProduct]
  --> ⊢ ∑ i, (m.legs p)ᵀ τ i * (diagonal (m.W p) *ᵥ mps p (m.F E)) i = mps p (m.grow E) τ
  simp only [mulVec_diagonal, mps, grow, site, P_conj, sum_cyc, smul_cyc, kron_cyc, h2, W, prod_mul_distrib, legs,
    transpose_apply, of_apply]
  --> ⊢ ∑ i, (∏ x, m.R (i x) (τ x)) * (((∏ x, m.w (i x)) * ∏ x, m.V (i x) (i (x + 1))) * cyc fun x => m.F E (i x)) = ∑ x, (∏ x_1, m.w (x x_1)) * ((∏ x_1, m.V (x x_1) (x (x_1 + 1))) * ((∏ x_1, m.R (x x_1) (τ x_1)) * cyc fun x_1 => m.F E (x x_1)))
  exact sum_congr rfl fun _ _ => by ring

lemma T_mom : mom (m.T p) (mps p E) 0 = (pair E E ^ p).trace ∧ mom (m.T p) (mps p E) 1 = (pair E (m.grow E) ^ p).trace ∧
    mom (m.T p) (mps p E) 2 = (pair (m.grow E) (m.grow E) ^ p).trace := by
  simp only [mom_zero, mom_one, mom_two m.T_symm, T_mps, mps_dot, and_self]

end Model
end
end Ising.Ctm
end

section -- Ctm.Corner
/-! The corner matrix gives trial vectors for the transfer matrices of `⟨Ψ|T^k|Ψ⟩`. -/

namespace Ising.Ctm
open Finset Real Matrix
noncomputable section

variable {S I χ χ' : Type} [Fintype S] [Fintype I] [Fintype χ] [Fintype χ']
  [DecidableEq S] [DecidableEq I] [DecidableEq χ] [DecidableEq χ']

/-- The squared Frobenius norm. -/
def fro (A : Matrix χ χ' ℝ) : ℝ := A.vec ⬝ᵥ A.vec

lemma fro_eq (A : Matrix χ χ' ℝ) : fro A = ∑ x, ∑ y, A x y ^ 2 := by
  simp [fro, dotProduct, Fintype.sum_prod_type_right, sq]

lemma fro_nonneg (A : Matrix χ χ' ℝ) : 0 ≤ fro A := by rw [fro_eq]; /-> ⊢ 0 ≤ ∑ x, ∑ y, A x y ^ 2 -/ positivity

lemma fro_transpose (A : Matrix χ χ' ℝ) : fro Aᵀ = fro A := by rw [fro_eq, fro_eq]; /-> ⊢ ∑ x, ∑ y, Aᵀ x y ^ 2 = ∑ x, ∑ y, A x y ^ 2 -/ exact sum_comm

lemma fro_trace (A : Matrix χ χ' ℝ) : fro A = (Aᵀ * A).trace := vec_dotProduct_vec ..

lemma psd_symm {A : Matrix χ χ ℝ} (h : A.PosSemidef) : Aᵀ = A := h.1

structure Corner (S I χ : Type) [Fintype I] extends m : Model S I where
  (E : I → Matrix χ χ ℝ) (C : Matrix χ χ ℝ)
  symm (i : I) : (E i)ᵀ = E i
  psd : C.PosSemidef

namespace Corner
variable (c : Corner S I χ)

def Y : Matrix (I × χ) χ ℝ := stack fun i => c.C * c.E i

def Q : Matrix (I × χ) (I × χ) ℝ := c.site fun s => c.F c.E s * c.C * c.F c.E s

def M0 := pair c.E c.E
def M1 := pair c.E (c.grow c.E)
def M2 := pair (c.grow c.E) (c.grow c.E)
def v0 := (c.C * c.C).vec
def v1 := (c.Y * c.C).vec
def v2 := (c.Y * c.Yᵀ).vec

lemma symm0 : c.M0.IsSymm := pair_symm c.symm c.symm
lemma symm1 : c.M1.IsSymm := pair_symm c.symm (c.grow_symm c.symm)
lemma symm2 : c.M2.IsSymm := pair_symm (c.grow_symm c.symm) (c.grow_symm c.symm)

lemma Q_psd : c.Q.PosSemidef := posSemidef_sum _ fun s _ => .smul (.mul_mul_conjTranspose_same
  (by simpa [c.F_symm c.symm] using c.psd.mul_mul_conjTranspose_same (c.F c.E s)) _) (c.w_pos s).le

lemma P_Y (s : S) : (c.P χ s)ᵀ * c.Y = c.C * c.F c.E s := by simp [Model.P, Y, stack_dot, Model.F, mul_sum]

lemma P_P (s s' : S) : (c.P χ s)ᵀ * c.P χ s' = c.V s s' • 1 := by
  simp [Model.P, stack_dot, Model.V, dotProduct, sum_smul, smul_smul, mul_comm]

def H (s : S) : Matrix (I × χ) χ ℝ := c.w s • (c.P χ s * (c.F c.E s * c.C * c.F c.E s))

lemma Q_eq : c.Q = ∑ s, c.H s * (c.P χ s)ᵀ := by simp [Q, H, Model.site]

lemma grow_Y (k : I) : c.grow c.E k * c.Y = ∑ s, c.R s k • c.H s := by
  simp [Model.grow, Model.site, Matrix.sum_mul, Matrix.mul_assoc, P_Y, H, smul_comm (c.w _)]

lemma M0_v0 : c.M0 *ᵥ c.v0 = (c.Yᵀ * c.Y).vec := by
  simp [M0, v0, pair_vec c.symm, Y, stack_dot, c.symm, psd_symm c.psd, mul_assoc]

lemma M1_v1 : c.M1 *ᵥ c.v1 = (c.Q * c.Y).vec := by
  simp only [M1, v1, pair_vec c.symm, ← Matrix.mul_assoc, grow_Y]
  --> ⊢ (∑ x, (∑ s, c.R s x • c.H s) * c.C * c.E x).vec = (c.Q * c.Y).vec
  simp only [Q_eq, Matrix.sum_mul, Matrix.mul_assoc, P_Y, Model.F, Matrix.mul_sum, Matrix.smul_mul, Matrix.mul_smul]
  --> ⊢ (∑ x, ∑ x_1, c.R x_1 x • (c.H x_1 * (c.C * c.E x))).vec = (∑ x, ∑ x_1, c.R x x_1 • (c.H x * (c.C * c.E x_1))).vec
  rw [sum_comm]

lemma M2_v2 : c.M2 *ᵥ c.v2 = (c.Q * c.Q).vec := by
  rw [M2, v2, pair_vec (c.grow_symm c.symm), vec_inj]
  --> ⊢ ∑ i, c.grow c.E i * (c.Y * c.Yᵀ) * c.grow c.E i = c.Q * c.Q
  trans ∑ k, c.grow c.E k * c.Y * (c.grow c.E k * c.Y)ᵀ
  --> ⊢ ∑ i, c.grow c.E i * (c.Y * c.Yᵀ) * c.grow c.E i = ∑ k, c.grow c.E k * c.Y * (c.grow c.E k * c.Y)ᵀ
  · simp [Matrix.mul_assoc, c.grow_symm c.symm]
  --> ⊢ ∑ k, c.grow c.E k * c.Y * (c.grow c.E k * c.Y)ᵀ = c.Q * c.Q
  nth_rw 2 [← psd_symm c.Q_psd]
  --> ⊢ ∑ k, c.grow c.E k * c.Y * (c.grow c.E k * c.Y)ᵀ = c.Q * c.Qᵀ
  simp only [grow_Y, Q_eq, transpose_sum, Matrix.sum_mul, Matrix.mul_sum, sum_comm (γ := I)]
  --> ⊢ ∑ x, ∑ y, ∑ x_1, c.R y x_1 • c.H y * (c.R x x_1 • c.H x)ᵀ = ∑ x, ∑ a, c.H a * (c.P χ a)ᵀ * (c.H x * (c.P χ x)ᵀ)ᵀ
  congr! 2 with s _ s'
  --> s : S;  a✝¹ : s ∈ univ;  s' : S;  a✝ : s' ∈ univ
  --> ⊢ ∑ x, c.R s' x • c.H s' * (c.R s x • c.H s)ᵀ = c.H s' * (c.P χ s')ᵀ * (c.H s * (c.P χ s)ᵀ)ᵀ
  rw [transpose_mul, transpose_transpose, Matrix.mul_assoc, ← Matrix.mul_assoc _ (c.P χ _), P_P]
  --> ⊢ ∑ x, c.R s' x • c.H s' * (c.R s x • c.H s)ᵀ = c.H s' * (c.V s' s • 1 * (c.H s)ᵀ)
  simp [Model.V, dotProduct, smul_smul, ← sum_smul, mul_comm]

lemma Z01 : mom c.M0 c.v0 1 = mom c.M1 c.v1 0 := by
  rw [mom_zero, mom_one, M0_v0]
  --> ⊢ c.v0 ⬝ᵥ (c.Yᵀ * c.Y).vec = c.v1 ⬝ᵥ c.v1
  simp only [v0, v1, vec_dotProduct_vec, transpose_mul, psd_symm c.psd, Matrix.mul_assoc]
  --> ⊢ (c.C * (c.C * (c.Yᵀ * c.Y))).trace = (c.C * (c.Yᵀ * (c.Y * c.C))).trace
  rw [trace_mul_comm]
  --> ⊢ (c.C * (c.Yᵀ * c.Y) * c.C).trace = (c.C * (c.Yᵀ * (c.Y * c.C))).trace
  simp only [Matrix.mul_assoc]

lemma Z02 : mom c.M0 c.v0 2 = mom c.M2 c.v2 0 := by
  simp only [mom_zero, mom_two c.symm0, M0_v0, v2, vec_dotProduct_vec, transpose_mul, transpose_transpose, Matrix.mul_assoc]
  --> ⊢ (c.Yᵀ * (c.Y * (c.Yᵀ * c.Y))).trace = (c.Y * (c.Yᵀ * (c.Y * c.Yᵀ))).trace
  rw [trace_mul_comm]
  --> ⊢ (c.Y * (c.Yᵀ * c.Y) * c.Yᵀ).trace = (c.Y * (c.Yᵀ * (c.Y * c.Yᵀ))).trace
  simp only [Matrix.mul_assoc]

lemma Z12 : mom c.M1 c.v1 2 = mom c.M2 c.v2 1 := by
  rw [mom_one, mom_two c.symm1, M1_v1, M2_v2]
  --> ⊢ (c.Q * c.Y).vec ⬝ᵥ (c.Q * c.Y).vec = c.v2 ⬝ᵥ (c.Q * c.Q).vec
  simp only [v2, vec_dotProduct_vec, transpose_mul, transpose_transpose, psd_symm c.Q_psd, Matrix.mul_assoc, trace_mul_comm c.Y]

lemma Z11 : mom c.M1 c.v1 1 =
    ∑ s, c.w s * (c.C * (c.F c.E s * c.C * c.F c.E s)).vec ⬝ᵥ (c.F c.E s * c.C * c.F c.E s * c.C).vec := by
  have e (s) : c.Yᵀ * c.P χ s = c.F c.E s * c.C := by simpa [psd_symm c.psd, c.F_symm c.symm] using congrArg transpose (c.P_Y s)
  rw [mom_one, M1_v1]
  --> ⊢ c.v1 ⬝ᵥ (c.Q * c.Y).vec = …
  simp only [v1, vec_dotProduct_vec, Q_eq, H, Matrix.sum_mul, Matrix.mul_sum, trace_sum, Matrix.smul_mul, Matrix.mul_smul,
    trace_smul, smul_eq_mul, transpose_mul, psd_symm c.psd, c.F_symm c.symm, Matrix.mul_assoc, P_Y]
  --> ⊢ ∑ x, c.w x * (c.C * (c.Yᵀ * (c.P χ x * (c.F c.E x * (c.C * (c.F c.E x * (c.C * c.F c.E x))))))).trace = ∑ x, c.w x * (c.F c.E x * (c.C * (c.F c.E x * (c.C * (c.F c.E x * (c.C * (c.F c.E x * c.C))))))).trace
  simp only [← Matrix.mul_assoc c.Yᵀ, e, trace_mul_comm c.C, mul_assoc]

def Φ : ℝ := ray c.M1 c.v1 - ray c.M0 c.v0

lemma ray2 : ray c.M2 c.v2 = ray c.M0 c.v0 + 2 * c.Φ + ell c.M1 c.v1 - ell c.M0 c.v0 := by
  simp only [Φ, ell, ray, Z01, Z02, Z12]; /-> ⊢ log (mom c.M2 c.v2 1) - log (mom c.M2 c.v2 0) = log (mom c.M1 c.v1 0) - log (mom c.M0 c.v0 0) + 2 * (log (mom c.M1 c.v1 1) - log (mom c.M1 c.v1 0) - (log (mom c.M1 c.v1 0) - log (mom c.M0 c.v0 0))) + (log (mom c.M2 c.v2 1) - log (mom c.M1 c.v1 1) - (log (mom c.M1 c.v1 1) - log (mom c.M1 c.v1 0))) - (log (mom c.M2 c.v2 0) - log (mom c.M1 c.v1 0) - (log (mom c.M1 c.v1 0) - log (mom c.M0 c.v0 0))) -/ ring

lemma trace_M0 : (c.M0 ^ 2).trace ≤ (∑ i, fro (c.E i)) ^ 2 := by
  simp only [sq, M0, pair, sum_mul_sum, trace_sum, ← mul_kronecker_mul, trace_kronecker]
  --> ⊢ ∑ x, ∑ x_1, (c.E x * c.E x_1).trace * (c.E x * c.E x_1).trace ≤ ∑ i, ∑ j, fro (c.E i) * fro (c.E j)
  gcongr 2 with i _ j
  --> i : I;  a✝¹ : i ∈ univ;  j : I;  a✝ : j ∈ univ
  --> ⊢ (c.E i * c.E j).trace * (c.E i * c.E j).trace ≤ fro (c.E i) * fro (c.E j)
  have := sum_mul_sq_le_sq_mul_sq univ (c.E i).vec (c.E j).vec
  --> this : (∑ i_1, (c.E i).vec i_1 * (c.E j).vec i_1) ^ 2 ≤ (∑ i_1, (c.E i).vec i_1 ^ 2) * ∑ i, (c.E j).vec i ^ 2
  simp only [sq] at this
  --> this : … * ∑ i_1, (c.E i).vec i_1 * (c.E j).vec i_1 ≤ (∑ x, (c.E i).vec x * (c.E i).vec x) * ∑ x, (c.E j).vec x * (c.E j).vec x
  rwa [← dotProduct, vec_dotProduct_vec, c.symm] at this

structure Scale (θ : ℝ) : Prop where
  pos : 0 < θ
  le : θ * mom c.M0 c.v0 0 ≤ mom c.M0 c.v0 1
  Z11 : 0 < mom c.M1 c.v1 1

namespace Scale
variable {c} {θ : ℝ} (h : c.Scale θ)
include h

lemma t1 : Trial c.M1 c.v1 := ⟨c.symm1, h.Z11⟩
lemma t0 : Trial c.M0 c.v0 := ⟨c.symm0, c.Z01 ▸ h.t1.pos0⟩
lemma t2 : Trial c.M2 c.v2 := ⟨c.symm2, c.Z12 ▸ h.t1.pos2⟩

lemma le_ray : θ ≤ exp (ray c.M0 c.v0) := by grw [h.t0.exp_ray, le_div_iff₀ h.t0.pos0, h.le]

end Scale
end Corner
end
end Ising.Ctm
end

section -- Ctm.Statement
/-! A corner transfer matrix certificate. The theorems about it are in `Ctm.Main`. -/

namespace Ising.Ctm
open Finset Real
noncomputable section

/-- `q` site states `s`, `D` bond indices `i` and `χ` boundary indices `α`, for `w s`, `R s i`, `c α` and `E i α β`. -/
structure Cert where
  (q D χ : ℕ) (w : ℕ → ℝ) (R : ℕ → ℕ → ℝ) (c : ℕ → ℝ) (E : ℕ → ℕ → ℕ → ℝ)

/-- The blocks `a × b` of the matrices `E i`, for `i ∈ J`, stacked on top of each other, have operator norm at most `n`. -/
def Op (E : ℕ → ℕ → ℕ → ℝ) (J a b : Finset ℕ) (n : ℝ) : Prop :=
  0 ≤ n ∧ ∀ x : ℕ → ℝ, ∑ i ∈ J, ∑ α ∈ a, (∑ β ∈ b, E i α β * x β) ^ 2 ≤ n ^ 2 * ∑ β ∈ b, x β ^ 2

/-- Norms of the four blocks of `E i`, for `i ∈ J`. -/
structure Blocks (E : ℕ → ℕ → ℕ → ℝ) (χ : ℕ) (J : Finset ℕ) (e b f g : ℝ) : Prop where
  corner : Op E J {0} {0} e
  row : Op E J {0} (Ico 1 χ) b
  col : Op E J (Ico 1 χ) {0} f
  rest : Op E J (Ico 1 χ) (Ico 1 χ) g

namespace Cert
variable (C : Cert)

def V (s s' : ℕ) : ℝ := ∑ i ∈ range C.D, C.R s i * C.R s' i

def f : ℝ := freeEnergy (fun s : Fin C.q => C.w s) fun s s' => C.V s s'

/-- The pairs `(i, α)`. -/
def rows : Finset (ℕ × ℕ) := range C.D ×ˢ range C.χ

def F (s α β : ℕ) : ℝ := ∑ i ∈ range C.D, C.R s i * C.E i α β

def Y (x : ℕ × ℕ) (β : ℕ) : ℝ := C.c x.2 * C.E x.1 x.2 β

def Q (x y : ℕ × ℕ) : ℝ :=
  ∑ s ∈ range C.q, C.w s * (C.R s x.1 * C.R s y.1 * ∑ β ∈ range C.χ, C.F s x.2 β * C.c β * C.F s β y.2)

def Z00 : ℝ := ∑ α ∈ range C.χ, C.c α ^ 4

def Z01 : ℝ := ∑ x ∈ C.rows, ∑ β ∈ range C.χ, (C.Y x β * C.c β) ^ 2

def Z11 : ℝ := ∑ s ∈ range C.q, C.w s * ∑ α ∈ range C.χ, ∑ γ ∈ range C.χ,
  C.c α * C.c γ * (∑ β ∈ range C.χ, C.F s α β * C.c β * C.F s β γ) ^ 2

def Φ : ℝ := log (C.Z11 * C.Z00 / C.Z01 ^ 2)

def space (k : ℕ) : Finset (ℕ × ℕ) := range (if k = 0 then 1 else C.D) ×ˢ range C.χ

def block : ℕ → ℕ → ℕ × ℕ → ℕ × ℕ → ℝ
  | 0, 0, x, y => if x.2 = y.2 then C.c x.2 else 0
  | 0, _ + 1, x, y => C.Y y x.2
  | _ + 1, 0, x, y => C.Y x y.2
  | _ + 1, _ + 1, x, y => C.Q x y

/-- For `z ≈ Z11`. -/
def scale (z : ℝ) (k : ℕ) : ℝ := C.Z00 / C.Z01 * (C.Z01 ^ 2 / (z * C.Z00)) ^ k

/-- The residuals `YᵀY - C²`, `QY - YC` and `Q² - YYᵀ`, from `space i` to `space o`. -/
def res (z : ℝ) (o i : ℕ) (x y : ℕ × ℕ) : ℝ :=
  C.scale z (o + i) * ∑ u ∈ C.space 1, C.block o 1 x u * C.block 1 i u y - ∑ u ∈ C.space 0, C.block o 0 x u * C.block 0 i u y

def ω (k : ℕ) : ℝ := (C.Z00 / C.Z01) ^ k / C.Z00

def A (s i : ℕ) : ℝ := √√(C.w s) * C.R s i

def K (s s' : ℕ) : ℝ := ∑ i ∈ range C.D, C.A s i * C.A s' i

def G (s α β : ℕ) : ℝ := ∑ i ∈ range C.D, C.A s i * C.E i α β

/-- `N'` and `N2'` bound what `N` and `N2` do, after a row is added. -/
structure Sizes (N N2 N' N2' : ℝ) : Prop where
  total : ∑ i ∈ range C.D, ∑ α ∈ range C.χ, ∑ β ∈ range C.χ, C.E i α β ^ 2 ≤ N
  squares : ∑ j ∈ range C.D, ∑ γ ∈ range C.χ, ∑ i ∈ range C.D, ∑ α ∈ range C.χ, (∑ β ∈ range C.χ, C.E i α β * C.E j γ β) ^ 2 ≤ N2
  grown : ∑ β ∈ range C.χ, ∑ α ∈ range C.χ, ∑ s ∈ range C.q, ∑ s' ∈ range C.q, C.K s s' ^ 3 * (C.G s α β * C.G s' α β) ≤ N'
  op : ∃ L, ∃ u : ℕ → ℝ, (∀ s < C.q, 0 < u s ∧ ∑ s' ∈ range C.q, C.K s s' ^ 2 * u s' ≤ L * u s) ∧
    L ^ 3 * ∑ γ ∈ range C.χ, ∑ α ∈ range C.χ, ∑ s ∈ range C.q, (∑ β ∈ range C.χ, C.G s α β * C.G s γ β) ^ 2 ≤ N2'

/-- `∑ E i ⊗ E i` is within `g` of a multiple of the projection on `(0, 0)`. See `Cert.gap`. -/
def Gap (g : ℝ) : Prop := ∃ e, 0 ≤ e ∧ ∀ X : ℕ → ℕ → ℝ,
  |∑ i ∈ range C.D, ∑ α ∈ range C.χ, ∑ δ ∈ range C.χ,
    (∑ γ ∈ range C.χ, C.E i α γ * X γ δ) * (∑ β ∈ range C.χ, C.E i δ β * X α β) - e * X 0 0 ^ 2|
      ≤ g * ∑ α ∈ range C.χ, ∑ β ∈ range C.χ, X α β ^ 2

/-- `θ` only sets the scale, so a few digits are enough. -/
structure Ok (θ g : ℝ) : Prop where
  w_pos : ∀ s < C.q, 0 < C.w s
  V_pos : ∀ s < C.q, ∀ s' < C.q, 0 < C.V s s'
  c_nonneg : ∀ α < C.χ, 0 ≤ C.c α
  symm : ∀ i < C.D, ∀ α < C.χ, ∀ β < C.χ, C.E i α β = C.E i β α
  θ_pos : 0 < θ
  θ_le : θ * C.Z00 ≤ C.Z01
  Z11_pos : 0 < C.Z11
  gap : C.Gap (g * θ)
  g_lt : g < 1

end Cert

/-! The functions of ctm.inc. -/

def wind (K ρ : ℝ) (p : ℕ) : ℝ := K * ρ ^ p * (1 + ρ ^ p) / 2

def rate (θ e0 b0 g0 e1 b1 f1 g1 j : ℝ) : ℝ :=
  let m01 := (e0 * b0 + e1 * b1) / θ
  let m02 := (b0 * b0 + b1 * f1) / θ
  let m11 := (max e0 1 * j + b0 * b0 + e1 * g1) / θ + 0.0001
  let x := m11 + 2 * m01 ^ 2 / m11
  let y := b0 * g0 / θ + m01 * m02 / m11
  let z := (g0 * g0 + g1 * g1 + 2.5 * b1 * b1) / θ + m02 ^ 2 / m11
  (x + z + √((x - z) ^ 2 + 8 * y ^ 2)) / 2

def squares (N e0 b0 g0 e1 b1 f1 g1 : ℝ) : ℝ :=
  let x := e0 ^ 2 + b0 ^ 2 + (e1 ^ 2 + f1 ^ 2)
  let y := b0 ^ 2 + g0 ^ 2 + (b1 ^ 2 + g1 ^ 2)
  let m := e0 * b0 + b0 * g0 + e1 * b1 + f1 * g1
  |x - y| * x + 2 * m ^ 2 + y * N

def junk (g N v0 : ℝ) (p : ℕ) : ℝ := p * (v0 / (1 - g)) + N ^ 2 * g ^ (p - 2)

/-- Improves `f ≤ Φ + η`, and returns the horizontal gap, the vertical gap, or the finite-size error. -/
def loop (K ρ g N v η : ℝ) (n k : ℕ) : ℝ :=
  let p : ℕ := 2 * ∑ i ∈ range 36, (if N ^ 2 * g ^ (2 * i) + K * ρ ^ (2 * i + 2) > (12 + i * i * i / 5 : ℕ) * (η + v) then 1 else 0) + 2
  let h := max g (exp (log (exp (2 * (p * η + wind K ρ p) + junk g N v p + p * v) - 1 + 0.1 ^ 36) / p))
  let y := -0.8 * log ρ
  let q : ℕ := p + 2 * ∑ i ∈ range 64, if h ^ (p + 2 * i) > v * v ∧ (p + 2 * i + 2 : ℕ) * (η + v / (1 - g)) < y then 1 else 0
  let b := ρ * exp (q * η + wind K ρ q + junk g N v q)
  let j := (h ^ q + N ^ 2 * g ^ (q - 2) + wind K ρ q) / q
  if n > 0 ∧ h < 1 ∧ b < 1 then loop K ρ g N v (min η ((3 * v / (1 - h) + j) / (1 - b))) (n - 1) k else if k = 0 then h else if k = 1 then b else j
termination_by n
decreasing_by omega

def slope (h κ u : ℝ) : ℝ := max (u * (h + κ) / (1 - h)) (-u * (h + κ) / (1 + h + κ))

def curve (h κ u : ℝ) : ℝ := max (u * (1 + 1 / κ) / (1 - h)) (-u / κ)

def extra (h κ η v a u n1 n2 Δ : ℝ) : ℝ :=
  1.01 * (|u| * (n1 + 9 * (v / (1 - h) ^ 2) ^ 2) + curve h κ u * n2) + (|a| + slope h κ u) * ((1 + 1 / η) * (1.2 * Δ + 60 * v ^ 2))

/-- In the bound on `σ f`, the coefficient of residual `k` (`t = 0`) and of its Temple correction (`t = 1`). -/
def coef (σ b : ℝ) (k t : ℕ) : ℝ := σ * (if k = 0 then b - 1 + t else if k = 1 then -b - t else 1) / (1 - b)

/-- With `m = 2` tests, residual 1 has this coefficient and is bounded by the others. With `m = 1`, only residual 0 is used. -/
def lost (σ b h : ℝ) (m : ℕ) : ℝ := if m = 2 then max (coef σ b 1 0 + slope h 0 (coef σ b 1 1)) 0 else 0

def share (σ b h : ℝ) (m k t : ℕ) : ℝ := if 1 < m then coef σ b k t + (if t = 1 then 0 else if k = 0 then 5.2 else 1.3) * lost σ b h m else 1

end
end Ising.Ctm
end

section -- Probe.Norms
/-! Frobenius and operator norm of the outputs of `s` probes. -/

namespace Ising.Probe
open Real Finset

variable {ρ γ : Type} {s : ℕ} {rows : Finset ρ} {y y' : ℕ → ρ → ℝ} {t p t' p' : ℝ} {W : ℕ → ℕ → ℝ}

def OpBound (s : ℕ) (rows : Finset ρ) (y : ℕ → ρ → ℝ) (p : ℝ) : Prop :=
  0 ≤ p ∧ ∀ x : ℕ → ℝ, √(∑ r ∈ rows, (∑ j ∈ range s, x j * y j r) ^ 2) ≤ p * √(∑ j ∈ range s, x j ^ 2)

/-- The matrix `y j r`, for `j < s` and `r ∈ rows`, has Frobenius norm at most `t` and operator norm at most `p`. -/
def OutBound (s : ℕ) (rows : Finset ρ) (y : ℕ → ρ → ℝ) (t p : ℝ) : Prop :=
  √(∑ j ∈ range s, ∑ r ∈ rows, y j r ^ 2) ≤ t ∧ OpBound s rows y p

lemma sqrt_sum_add_sq_le (S : Finset ρ) (f g : ρ → ℝ) :
    √(∑ r ∈ S, (f r + g r) ^ 2) ≤ √(∑ r ∈ S, f r ^ 2) + √(∑ r ∈ S, g r ^ 2) := by
  rw [sqrt_le_left (by positivity), add_sq, sq_sqrt (by positivity), sq_sqrt (by positivity)]
  --> ⊢ ∑ r ∈ S, (f r + g r) ^ 2 ≤ ∑ r ∈ S, f r ^ 2 + 2 * √(∑ r ∈ S, f r ^ 2) * √(∑ r ∈ S, g r ^ 2) + ∑ r ∈ S, g r ^ 2
  simp only [add_sq, sum_add_distrib, mul_assoc, ← mul_sum]
  --> ⊢ ∑ x ∈ S, f x ^ 2 + 2 * ∑ i ∈ S, f i * g i + ∑ x ∈ S, g x ^ 2 ≤ ∑ r ∈ S, f r ^ 2 + 2 * (√(∑ r ∈ S, f r ^ 2) * √(∑ r ∈ S, g r ^ 2)) + ∑ r ∈ S, g r ^ 2
  grw [sum_mul_le_sqrt_mul_sqrt]

theorem OutBound.of_frob (h : √(∑ j ∈ range s, ∑ r ∈ rows, y j r ^ 2) ≤ t) : OutBound s rows y t t := by
  refine ⟨h, (sqrt_nonneg _).trans h, fun x => ?_⟩
  --> x : ℕ → ℝ  ⊢ √(∑ r ∈ rows, (∑ j ∈ range s, x j * y j r) ^ 2) ≤ t * √(∑ j ∈ range s, x j ^ 2)
  grw [← h, mul_comm, ← sqrt_mul (by positivity), sum_comm, mul_sum]
  --> ⊢ … ≤ √(∑ i ∈ rows, (∑ j ∈ range s, x j ^ 2) * ∑ x ∈ range s, y x i ^ 2)
  gcongr with r
  --> r : ρ;  a✝ : r ∈ rows
  --> ⊢ (∑ j ∈ range s, x j * y j r) ^ 2 ≤ (∑ j ∈ range s, x j ^ 2) * ∑ x ∈ range s, y x r ^ 2
  exact sum_mul_sq_le_sq_mul_sq ..

theorem OutBound.mono (h : OutBound s rows y t p) (ht : t ≤ t') (hp : p ≤ p') : OutBound s rows y t' p' :=
  ⟨h.1.trans ht, h.2.1.trans hp, fun x => by grw [h.2.2 x, hp]⟩

theorem OutBound.congr (h : OutBound s rows y t p) (e : ∀ j < s, ∀ r ∈ rows, y' j r = y j r) : OutBound s rows y' t p := by
  simpa +contextual only [OutBound, OpBound, fun j hj => e j (mem_range.1 hj)] using h

theorem OutBound.add (h : OutBound s rows y t p) (h' : OutBound s rows y' t' p') :
    OutBound s rows (fun j r => y j r + y' j r) (t + t') (p + p') := by
  refine ⟨?_, add_nonneg h.2.1 h'.2.1, fun x => ?_⟩
  --> ⊢ √(∑ j ∈ range s, ∑ r ∈ rows, (fun j r => y j r + y' j r) j r ^ 2) ≤ t + t'
  · grw [← h.1, ← h'.1]
    --> ⊢ … ≤ √(∑ j ∈ range s, ∑ r ∈ rows, y j r ^ 2) + √(∑ j ∈ range s, ∑ r ∈ rows, y' j r ^ 2)
    simp only [← sum_product']
    --> ⊢ √(∑ x ∈ range s ×ˢ rows, (y x.1 x.2 + y' x.1 x.2) ^ 2) ≤ √(∑ x ∈ range s ×ˢ rows, y x.1 x.2 ^ 2) + √(∑ x ∈ range s ×ˢ rows, y' x.1 x.2 ^ 2)
    exact sqrt_sum_add_sq_le ..
  --> x : ℕ → ℝ
  --> ⊢ √(∑ r ∈ rows, (∑ j ∈ range s, x j * (fun j r => y j r + y' j r) j r) ^ 2) ≤ (p + p') * √(∑ j ∈ range s, x j ^ 2)
  · simp only [mul_add, sum_add_distrib]
    --> ⊢ √(∑ x_1 ∈ rows, (∑ x_2 ∈ range s, x x_2 * y x_2 x_1 + ∑ x_2 ∈ range s, x x_2 * y' x_2 x_1) ^ 2) ≤ …
    grw [sqrt_sum_add_sq_le, h.2.2, h'.2.2, add_mul]

theorem OutBound.smul (h : OutBound s rows y t p) (c : ℝ) :
    OutBound s rows (fun j r => c * y j r) (|c| * t) (|c| * p) := by
  simp only [OutBound, OpBound, mul_left_comm _ c, ← mul_sum, mul_pow, sqrt_mul (sq_nonneg c), sqrt_sq_eq_abs]
  --> ⊢ |c| * √(∑ i ∈ range s, ∑ i_1 ∈ rows, y i i_1 ^ 2) ≤ |c| * t ∧ 0 ≤ |c| * p ∧ ∀ (x : ℕ → ℝ), |c| * √(∑ i ∈ rows, (∑ i_1 ∈ range s, x i_1 * y i_1 i) ^ 2) ≤ |c| * p * √(∑ j ∈ range s, x j ^ 2)
  exact ⟨by grw [h.1], mul_nonneg (abs_nonneg c) h.2.1, fun x => by grw [h.2.2, mul_assoc]⟩

/-- From computed outputs `y`, in units of `c`, to exact outputs `y'`. -/
theorem OutBound.of_near (h : OutBound s rows y t p) {c e : ℝ} (hc : 0 ≤ c)
    (he : √(∑ j ∈ range s, ∑ r ∈ rows, (y' j r - c * y j r) ^ 2) ≤ e) : OutBound s rows y' (c * t + e) (c * p + e) := by
  simpa only [abs_of_nonneg hc, add_sub_cancel] using (h.smul c).add (.of_frob he)

theorem OpBound.of_gram (h : OpBound s (range s) W p) (hW : ∀ i < s, ∀ j < s, W i j = ∑ r ∈ rows, y i r * y j r) :
    OpBound s rows y √p := by
  refine ⟨sqrt_nonneg p, fun x => ?_⟩
  --> x : ℕ → ℝ  ⊢ √(∑ r ∈ rows, (∑ j ∈ range s, x j * y j r) ^ 2) ≤ √p * √(∑ j ∈ range s, x j ^ 2)
  have e : ∑ r ∈ rows, (∑ j ∈ range s, x j * y j r) ^ 2 = ∑ i ∈ range s, (∑ j ∈ range s, x j * W j i) * x i := by
    simp only [sq, mul_sum, sum_mul, sum_comm (s := rows)]
    --> ⊢ ∑ x_1 ∈ range s, ∑ y_1 ∈ range s, ∑ x_2 ∈ rows, x y_1 * y y_1 x_2 * (x x_1 * y x_1 x_2) = ∑ x_1 ∈ range s, ∑ i ∈ range s, x i * W i x_1 * x x_1
    congr! 2 with i hi j hj
    --> i : ℕ;  hi : i ∈ range s;  j : ℕ;  hj : j ∈ range s
    --> ⊢ ∑ x_1 ∈ rows, x j * y j x_1 * (x i * y i x_1) = x j * W j i * x i
    rw [hW j (mem_range.1 hj) i (mem_range.1 hi), mul_sum, sum_mul]
    --> ⊢ ∑ x_1 ∈ rows, x j * y j x_1 * (x i * y i x_1) = ∑ i_1 ∈ rows, x j * (y j i_1 * y i i_1) * x i
    congr! 1; /-> x✝ : ρ;  a✝ : x✝ ∈ rows  ⊢ x j * y j x✝ * (x i * y i x✝) = x j * (y j x✝ * y i x✝) * x i -/ ring
  grw [e, sum_mul_le_sqrt_mul_sqrt, h.2, mul_assoc, mul_self_sqrt (by positivity), sqrt_mul h.1]

def Bounded (rows : Finset ρ) (cols : Finset γ) (y : ρ → γ → ℝ) (τ : ℝ) : Prop :=
  0 ≤ τ ∧ ∀ x : γ → ℝ, ∑ r ∈ rows, (∑ n ∈ cols, y r n * x n) ^ 2 ≤ τ * ∑ n ∈ cols, x n ^ 2

lemma Bounded.transpose {cols : Finset γ} {y} (h : Bounded rows cols y t) : Bounded cols rows (fun n r => y r n) t := by
  refine ⟨h.1, fun x => ?_⟩
  --> x : ρ → ℝ  ⊢ ∑ r ∈ cols, (∑ n ∈ rows, (fun n r => y r n) r n * x n) ^ 2 ≤ t * ∑ n ∈ rows, x n ^ 2
  have l := sum_mul_sq_le_sq_mul_sq rows (fun r => ∑ n ∈ cols, y r n * ∑ r ∈ rows, y r n * x r) x
  --> l : (∑ i ∈ rows, (∑ n ∈ cols, y i n * ∑ r ∈ rows, y r n * x r) * x i) ^ 2 ≤ (∑ i ∈ rows, (∑ n ∈ cols, y i n * ∑ r ∈ rows, y r n * x r) ^ 2) * ∑ i ∈ rows, x i ^ 2
  grw [h.2] at l
  --> l : … ≤ (t * ∑ n ∈ cols, (∑ r ∈ rows, y r n * x r) ^ 2) * ∑ i ∈ rows, x i ^ 2
  simp only [sum_mul _ _ (x _), sum_comm (s := rows), mul_right_comm _ _ (x _)] at l
  --> l : (∑ y_1 ∈ cols, ∑ x_1 ∈ rows, y x_1 y_1 * x x_1 * ∑ r ∈ rows, y r y_1 * x r) ^ 2 ≤ …
  simp only [← sum_mul, ← sq] at l
  --> l : (∑ x_1 ∈ cols, (∑ i ∈ rows, y i x_1 * x i) ^ 2) ^ 2 ≤ …
  nlinarith [show 0 ≤ t * ∑ r ∈ rows, x r ^ 2 by positivity [h.1]]

lemma OpBound.bounded (h : OpBound s rows y p) : Bounded rows (range s) (fun r j => y j r) (p ^ 2) :=
  ⟨sq_nonneg p, fun x => by simpa (disch := positivity) only [mul_pow, sq_sqrt, mul_comm] using (sqrt_le_iff.1 (h.2 x)).2⟩

lemma sqrt_sum_sum_le {cols : Finset γ} {f g h : ρ → γ → ℝ} (e : ∀ r n, |h r n| ≤ |f r n| + |g r n|) :
    √(∑ r ∈ rows, ∑ n ∈ cols, h r n ^ 2) ≤ √(∑ r ∈ rows, ∑ n ∈ cols, f r n ^ 2) + √(∑ r ∈ rows, ∑ n ∈ cols, g r n ^ 2) := by
  simp only [← sum_product', ← sq_abs (f ..), ← sq_abs (g ..), ← sq_abs (h ..)]
  --> ⊢ √(∑ x ∈ rows ×ˢ cols, |h x.1 x.2| ^ 2) ≤ √(∑ x ∈ rows ×ˢ cols, |f x.1 x.2| ^ 2) + √(∑ x ∈ rows ×ˢ cols, |g x.1 x.2| ^ 2)
  grw [e, sqrt_sum_add_sq_le]

lemma Bounded.frob (rows : Finset ρ) (cols : Finset γ) (y) : Bounded rows cols y (∑ r ∈ rows, ∑ n ∈ cols, y r n ^ 2) :=
  ⟨by positivity, fun x => by rw [sum_mul]; /-> ⊢ ∑ r ∈ rows, (∑ n ∈ cols, y r n * x n) ^ 2 ≤ ∑ i ∈ rows, (∑ n ∈ cols, y i n ^ 2) * ∑ n ∈ cols, x n ^ 2 -/ exact sum_le_sum fun _ _ => sum_mul_sq_le_sq_mul_sq ..⟩

/-- `M` is at Frobenius distance `√D` from a matrix of operator norm at most `√τ`. -/
def Near (rows : Finset ρ) (cols : Finset γ) (M : ρ → γ → ℝ) (τ D : ℝ) : Prop :=
  ∃ y, Bounded rows cols y τ ∧ ∑ r ∈ rows, ∑ n ∈ cols, (M r n - y r n) ^ 2 = D

lemma near_map {ρ' γ' : Type} {f : ρ ↪ ρ'} {g : γ ↪ γ'} {cols M} :
    Near (rows.map f) (cols.map g) M t p ↔ Near rows cols (fun r n => M (f r) (g n)) t p := by
  have G := g.injective.surjective_comp_right (γ := ℝ)
  --> G : Function.Surjective fun g_1 => g_1 ∘ ⇑g
  simp [Near, Bounded, (f.injective.surjective_comp_right.comp G.comp_left).exists, G.forall]

def gram (s : ℕ) (W : ℕ → ℕ → ℝ) (i j : ℕ) : ℝ := ∑ l ∈ range s, W i l * W j l

/-- `(Tr W ^ 8) ^ (1 / 16)`. -/
noncomputable def gramOp (s : ℕ) (W : ℕ → ℕ → ℝ) : ℝ := √(√(√(√(∑ i ∈ range s, ∑ j ∈ range s, gram s (gram s W) i j ^ 2))))

theorem OutBound.of_gram (hW : ∀ i < s, ∀ j < s, W i j = ∑ r ∈ rows, y i r * y j r) :
    OutBound s rows y √(∑ j ∈ range s, W j j) (gramOp s W) :=
  ⟨by gcongr with j hj; /-> j : ℕ;  hj : j ∈ range s  ⊢ ∑ r ∈ rows, y j r ^ 2 ≤ W j j -/ simp [hW j (mem_range.1 hj) j (mem_range.1 hj), sq],
    (((OutBound.of_frob (y := gram s (gram s W)) le_rfl).2.of_gram fun _ _ _ _ => rfl).of_gram fun _ _ _ _ => rfl).of_gram hW⟩

end Ising.Probe
end

section -- Ctm.Flat
/-! A residual of small operator norm hardly sees the transfer matrix, so it raises the top eigenvalue by just its squared norm. -/

namespace Ising.Ctm
open Finset Real Matrix Probe
set_option maxHeartbeats 200000

variable {S I χ χ' : Type} [Fintype S] [Fintype I] [Fintype χ] [Fintype χ'] [DecidableEq S] [DecidableEq I] [DecidableEq χ] [DecidableEq χ']
  {h κ η δ a u x q n τ k ω D Δ N N2 N' N2' : ℝ}

lemma slope_curve (h0 : 0 ≤ h) (h1 : 0 < 1 - h) (k0 : 0 < κ) (u) {l} (hl : |l| ≤ h) (w z : ℝ) :
    u * ((w + z) ^ 2 / (1 - l) - z ^ 2) ≤ curve h κ u * w ^ 2 + slope h κ u * z ^ 2 := by
  rw [abs_le] at hl
  --> hl : -h ≤ l ∧ l ≤ h
  rcases le_total 0 u with p | p
  --> p : 0 ≤ u
  · grw [hl.2, curve, slope, ← le_max_left, ← le_max_left]
    --> ⊢ u * ((w + z) ^ 2 / (1 - h) - z ^ 2) ≤ u * (1 + 1 / κ) / (1 - h) * w ^ 2 + u * (h + κ) / (1 - h) * z ^ 2
    linear_combination (norm := (apply le_of_eq; field)) (by positivity : 0 ≤ u / (1 - h) / κ * (w - κ * z) ^ 2)
  --> p : u ≤ 0
  have : 0 < 1 - l := by linarith
  have p := neg_nonneg.2 p
  --> p : 0 ≤ -u
  grw [← neg_mul_neg, ← hl.1, curve, slope, ← le_max_right, ← le_max_right, sub_neg_eq_add]
  --> ⊢ -u * -((w + z) ^ 2 / (1 + h) - z ^ 2) ≤ -u / κ * w ^ 2 + -u * (h + κ) / (1 + h + κ) * z ^ 2
  linear_combination (norm := (apply le_of_eq; field)) (by positivity : 0 ≤ -u / (1 + h) / (1 + h + κ) / κ * ((1 + h + κ) * w + κ * z) ^ 2)

lemma slope_nonneg (h0 : 0 ≤ h) (h1 : 0 < 1 - h) (k0 : 0 < κ) (u) : 0 ≤ slope h κ u ∧ 0 ≤ curve h κ u := by
  unfold slope curve
  --> ⊢ 0 ≤ max (u * (h + κ) / (1 - h)) (-u * (h + κ) / (1 + h + κ)) ∧ 0 ≤ max (u * (1 + 1 / κ) / (1 - h)) (-u / κ)
  rcases (le_total 0 u).imp_right neg_nonneg.2 with p | p <;> constructor <;> positivity

lemma log_near (h : 0 ≤ x) : x - x ^ 2 ≤ log (1 + x) ∧ log (1 + x) ≤ x :=
  ⟨(le_log_one_add_of_nonneg h).trans' ((le_div_iff₀ (by positivity)).2 (by linarith [pow_nonneg h 3, sq_nonneg x])),
    (log_le_sub_one_of_pos (by positivity)).trans (by simp)⟩

lemma flat_sum {l v y : χ → ℝ} {i} (G : ∀ j ≠ i, |l j| ≤ h) (top : 1 ≤ l i) (h0 : 0 ≤ h) (h1 : 0 < 1 - h) (k0 : 0 < κ) (k1 : κ ≤ 1)
    (m0 : ∑ j, v j ^ 2 = 1) (m1 : ∑ j, l j * v j ^ 2 = 1) (m2 : ∑ j, l j ^ 2 * v j ^ 2 = 1 + x) (x0 : 0 ≤ x) (hq : x ≤ q * (1 - h) ^ 2) (q1 : q ≤ 1 / 2) :
    u * (log (l i) - log (1 + x)) ≤ u * ∑ j, l j * y j ^ 2 + curve h κ u * ∑ j, l j ^ 2 * y j ^ 2 + slope h κ u * ∑ j, ((l j - 1) * v j - y j) ^ 2 + |u| * (8 * q ^ 2) := by
  have one (f : χ → ℝ) (H : ∀ j, |l j| ≤ h → 0 ≤ f j) : f i ≤ ∑ j, f j := by
    simpa using sum_le_sum_of_subset_of_nonneg (subset_univ {i}) fun j _ e => H j (G j (notMem_singleton.1 e))
  have poly (a b c) (H : ∀ t, 1 - h ≤ 1 - t → 0 ≤ a + b * t + c * t ^ 2) := one (fun j => a * v j ^ 2 + b * (l j * v j ^ 2) + c * (l j ^ 2 * v j ^ 2))
    fun j e => by linear_combination v j ^ 2 * H _ (sub_le_sub_left (le_of_abs_le e) 1)
  --> poly : ∀ (a b c : ℝ), (∀ (t : ℝ), 1 - h ≤ 1 - t → 0 ≤ a + b * t + c * t ^ 2) → a * v i ^ 2 + b * (l i * v i ^ 2) + c * (l i ^ 2 * v i ^ 2) ≤ ∑ j, (a * v j ^ 2 + b * (l j * v j ^ 2) + c * (l j ^ 2 * v j ^ 2))
  have key := one (fun j => u * (l j * y j ^ 2 + l j ^ 2 * v j ^ 2 - l j * v j ^ 2) + curve h κ u * (l j ^ 2 * y j ^ 2) + slope h κ u * ((l j - 1) * v j - y j) ^ 2) fun j e => by
    --> j : χ;  e : |l j| ≤ h
    --> ⊢ 0 ≤ u * (l j * y j ^ 2 + l j ^ 2 * v j ^ 2 - l j * v j ^ 2) + curve h κ u * (l j ^ 2 * y j ^ 2) + slope h κ u * ((l j - 1) * v j - y j) ^ 2
    have : 1 - l j ≠ 0 := by linarith only [le_of_abs_le e, h1]
    linear_combination (norm := (apply le_of_eq; field)) slope_curve h0 h1 k0 u e (l j * y j) ((l j - 1) * v j - y j)
  --> key : u * (l i * y i ^ 2 + l i ^ 2 * v i ^ 2 - l i * v i ^ 2) + curve h κ u * (l i ^ 2 * y i ^ 2) + slope h κ u * ((l i - 1) * v i - y i) ^ 2 ≤ ∑ j, (u * (l j * y j ^ 2 + l j ^ 2 * v j ^ 2 - l j * v j ^ 2) + curve h κ u * (l j ^ 2 * y j ^ 2) + slope h κ u * ((l j - 1) * v j - y j) ^ 2)
  simp only [sum_add_distrib, sum_sub_distrib, ← mul_sum, m0, m1, m2] at poly key
  --> poly : ∀ (a b c : ℝ), … → … ≤ a * 1 + b * 1 + c * (1 + x)
  --> key : … ≤ u * (∑ x, l x * y x ^ 2 + (1 + x) - 1) + curve h κ u * ∑ i, l i ^ 2 * y i ^ 2 + slope h κ u * ∑ i, ((l i - 1) * v i - y i) ^ 2
  obtain ⟨T, T0, e⟩ := exists_nonneg_add_of_le top
  --> T : ℝ;  T0 : 0 ≤ T;  e : 1 + T = l i
  rw [← e] at poly key ⊢
  --> key : u * ((1 + T) * y i ^ 2 + (1 + T) ^ 2 * v i ^ 2 - (1 + T) * v i ^ 2) + curve h κ u * ((1 + T) ^ 2 * y i ^ 2) + slope h κ u * ((1 + T - 1) * v i - y i) ^ 2 ≤ …
  --> poly : ∀ (a b c : ℝ), … → a * v i ^ 2 + b * ((1 + T) * v i ^ 2) + c * ((1 + T) ^ 2 * v i ^ 2) ≤ a * 1 + b * 1 + c * (1 + x)
  --> ⊢ u * (log (1 + T) - log (1 + x)) ≤ …
  have p0 := sq_nonneg (v i)
  --> p0 : 0 ≤ v i ^ 2
  generalize v i ^ 2 = p at *
  --> p : ℝ;  key : u * ((1 + T) * y i ^ 2 + (1 + T) ^ 2 * p - (1 + T) * p) + … + … ≤ …
  --> poly : ∀ (a b c : ℝ), … → a * p + b * ((1 + T) * p) + c * ((1 + T) ^ 2 * p) ≤ a * 1 + b * 1 + c * (1 + x)
  --> p0 : 0 ≤ p
  have h2 : (1 - h) ^ 2 ≤ 1 - h := pow_le_of_le_one h1.le (by simpa) two_ne_zero
  have p1 : p ≤ 1 := by simpa using poly 1 0 0
  have z := mul_nonneg p0 (sq_nonneg T)
  --> z : 0 ≤ p * T ^ 2
  have p2 : 1 - p ≤ q := le_of_mul_le_mul_right (by
    --> ⊢ (1 - p) * (1 - h) ^ 2 ≤ q * (1 - h) ^ 2
    linarith only [z, hq, poly (1 - (1 - h) ^ 2) (-2) 1 fun t e => by linarith only [pow_le_pow_left₀ h1.le e 2]]) (pow_pos h1 2)
  have p3 : p * T ≤ q := le_of_mul_le_mul_right (by
    --> ⊢ p * T * (1 - h) ^ 2 ≤ q * (1 - h) ^ 2
    linarith only [z, hq, poly (1 - (1 - h) ^ 2) ((1 - h) ^ 2 - 2) 1 fun t e => by linarith only [mul_le_mul_of_nonneg_left (h2.trans e) (h1.le.trans e)]]) (pow_pos h1 2)
  replace p2 := mul_le_mul_of_nonneg_left p2 T0
  --> p2 : T * (1 - p) ≤ T * q
  have T1 : T ≤ 2 * q := by linarith only [p2, p3, mul_le_mul_of_nonneg_left q1 T0]
  have q0 : 0 ≤ q := by linarith only [T0, T1]
  have x1 := pow_le_pow_left₀ x0 (hq.trans (mul_le_of_le_one_right q0 (h2.trans (by simpa)))) 2
  --> x1 : x ^ 2 ≤ q ^ 2
  have : |log (1 + T) - log (1 + x) - p * T * (1 + T) + x| ≤ 8 * q ^ 2 := by
    refine abs_le.2 ⟨?_, ?_⟩ <;> linarith only [log_near T0, log_near x0, x1, p2, z, sq_nonneg q, pow_le_pow_left₀ T0 T1 2,
      mul_le_mul_of_nonneg_left T1 q0, mul_le_mul_of_nonneg_left p1 (add_nonneg T0 (sq_nonneg T))]
  obtain ⟨s0, c0⟩ := slope_nonneg h0 h1 k0 u
  --> s0 : 0 ≤ slope h κ u;  c0 : 0 ≤ curve h κ u
  have c1 : 0 ≤ curve h κ u + u := neg_le_iff_add_nonneg.1 (((div_le_iff₀ k0).1 (le_max_right ..)).trans (mul_le_of_le_one_right c0 k1))
  grw [← this, ← abs_mul, ← le_abs_self]
  --> ⊢ u * (log (1 + T) - log (1 + x)) ≤ … + u * (log (1 + T) - log (1 + x) - p * T * (1 + T) + x)
  linarith only [key, mul_nonneg s0 (sq_nonneg (T * v i - y i)), (by positivity : 0 ≤ (curve h κ u + u + curve h κ u * T) * (1 + T) * y i ^ 2)]

lemma sum_sq_near (h : 0 < η) {f g : χ → ℝ} (d : χ → ℝ) (e : ∀ j, (f j - g j) ^ 2 = d j ^ 2 := by intro; ring) :
    |∑ j, f j ^ 2 - ∑ j, g j ^ 2| ≤ η * ∑ j, g j ^ 2 + (1 + 1 / η) * ∑ j, d j ^ 2 := by
  simp only [mul_sum, ← sum_add_distrib, ← sum_sub_distrib, ← e]
  --> ⊢ |∑ x, (f x ^ 2 - g x ^ 2)| ≤ ∑ x, (η * g x ^ 2 + (1 + 1 / η) * (f x - g x) ^ 2)
  refine (abs_sum_le_sum_abs ..).trans (sum_le_sum fun j _ => abs_le.2 ?_)
  --> j : χ;  x✝ : j ∈ univ
  --> ⊢ -(η * g j ^ 2 + (1 + 1 / η) * (f j - g j) ^ 2) ≤ f j ^ 2 - g j ^ 2 ∧ f j ^ 2 - g j ^ 2 ≤ η * g j ^ 2 + (1 + 1 / η) * (f j - g j) ^ 2
  have l (a b : ℝ) : 2 * (a * b) ≤ η * a ^ 2 + b ^ 2 / η := two_mul_le_add_of_sq_le_mul (by positivity) (by positivity) (le_of_eq (by field))
  exact ⟨by linear_combination l (g j) (g j - f j) + 2 * sq_nonneg (f j - g j), by linear_combination l (g j) (f j - g j)⟩

lemma exp_near (h : |x| ≤ δ) (d : δ ≤ 0.003) : |exp x - 1| ≤ 1.003 * δ := by
  have d0 := (abs_nonneg _).trans h
  --> d0 : 0 ≤ δ
  grw [← sub_add_cancel (exp x - 1) x, abs_add_le, abs_exp_sub_one_sub_id_le (by linarith), ← sq_abs, h]
  --> ⊢ δ ^ 2 + δ ≤ 1.003 * δ
  linear_combination δ * d

namespace Trial
variable {M : Matrix χ χ ℝ} {v : χ → ℝ} (t : Trial M v)
include t

lemma cap (n1 : 1 ≤ ω * mom M v 0) (d : δ ≤ 0.001) (c : ω * mom M (k • M *ᵥ v - v) 0 ≤ 0.99 * δ) : ell M v ≤ δ := by
  have p : 0 ≤ mom M (k • M *ᵥ v - v) 0 := mom_zero (M := M) ▸ dotProduct_star_self_nonneg _
  have d0 : 0 ≤ δ := by linarith only [c, mul_nonneg (nonneg_of_mul_nonneg_left (zero_le_one.trans n1) t.pos0) p]
  refine t.ell_le_of_sin (k := k) (le_trans ?_ (mul_le_mul_of_nonneg_right c t.pos0.le)) d0 (by nlinarith only [d, d0])
  --> ⊢ k ^ 2 * mom M v 2 - 2 * k * mom M v 1 + mom M v 0 ≤ ω * mom M (k • M *ᵥ v - v) 0 * mom M v 0
  grw [mul_right_comm ω, ← n1]
  --> ⊢ k ^ 2 * mom M v 2 - 2 * k * mom M v 1 + mom M v 0 ≤ 1 * mom M (k • M *ᵥ v - v) 0
  simp [mom_zero, mom_one, mom_two t.symm, dotProduct_comm _ v]; /-> ⊢ k ^ 2 * M *ᵥ v ⬝ᵥ M *ᵥ v - 2 * k * v ⬝ᵥ M *ᵥ v + v ⬝ᵥ v ≤ k * (k * M *ᵥ v ⬝ᵥ M *ᵥ v - v ⬝ᵥ M *ᵥ v) - (k * v ⬝ᵥ M *ᵥ v - v ⬝ᵥ v) -/ linarith only

theorem flat (G : Gapped M (h * exp (ray M v))) (h0 : 0 ≤ h) (h1 : h ≤ 0.95) (k0 : 0 < κ) (k1 : κ ≤ 1) (η0 : 0 < η) (d : δ ≤ 0.001) (hl : ell M v ≤ δ)
    (hn : ω * mom M v 0 = exp n) (n0 : 0 ≤ n) (n1 : n ≤ δ) (hk : k * exp (ray M v) = exp x) (hx : |x| ≤ 3 * δ) {R y : χ → ℝ}
    (y1 : ω * k * |mom M y 1| ≤ N) (y2 : ω * k ^ 2 * |mom M y 2| ≤ N2) (hR : ω * mom M (R - (k • M *ᵥ v - v)) 0 ≤ Δ) :
    a * ell M v + u * (log (top M) - ray M v - ell M v) ≤
      (a + |a| * (η + δ)) * (ω * mom M R 0) + slope h κ u * (1 + η) * (ω * mom M (R - y) 0) + extra h κ η δ a u N N2 Δ := by
  obtain ⟨U, hU, e⟩ := exists_diag t.symm
  --> U : Matrix χ χ ℝ;  hU : Uᵀ * U = 1;  e : ∀ (k : ℕ), M ^ k = U * diagonal (ev M ^ k) * Uᵀ
  have p0 := t.pos0
  --> p0 : 0 < mom M v 0
  have p1 := t.pos1
  --> p1 : 0 < mom M v 1
  obtain ⟨c, l, el, lin, m⟩ : ∃ (c : (χ → ℝ) →ₗ[ℝ] χ → ℝ) (l : χ → ℝ), (∀ j, l j = ev M j / exp (ray M v)) ∧ (∀ j, c (M *ᵥ v) j = exp (ray M v) * (l j * c v j)) ∧
      ∀ y k, ∑ j, l j ^ k * c y j ^ 2 = mom M y k / exp (ray M v) ^ k / mom M v 0 := by
    refine ⟨(√(mom M v 0))⁻¹ • Uᵀ.mulVecLin, _, fun _ => rfl, fun j => ?_, fun y k => ?_⟩
    --> j : χ
    --> ⊢ ((√(mom M v 0))⁻¹ • Uᵀ.mulVecLin) (M *ᵥ v) j = rexp (ray M v) * (ev M j / rexp (ray M v) * ((√(mom M v 0))⁻¹ • Uᵀ.mulVecLin) v j)
    · have := congr((Uᵀ * $(e 1)) *ᵥ v)
      --> this : (Uᵀ * M ^ 1) *ᵥ v = (Uᵀ * (U * diagonal (ev M ^ 1) * Uᵀ)) *ᵥ v
      simp only [← mul_assoc, hU, one_mul, pow_one] at this
      --> this : (Uᵀ * M) *ᵥ v = (diagonal (ev M) * Uᵀ) *ᵥ v
      simp only [← mulVec_mulVec] at this
      --> this : Uᵀ *ᵥ M *ᵥ v = diagonal (ev M) *ᵥ Uᵀ *ᵥ v
      simp [-mulVec_mulVec, -mulVecLin_transpose, this, mulVec_diagonal]; /-> ⊢ (√(mom M v 0))⁻¹ * (ev M j * (Uᵀ *ᵥ v) j) = rexp (ray M v) * (ev M j / rexp (ray M v) * ((√(mom M v 0))⁻¹ * (Uᵀ *ᵥ v) j)) -/ field
    --> hk : k✝ * rexp (ray M v) = rexp x;  y1 : ω * k✝ * |mom M y✝ 1| ≤ N
    --> y2 : ω * k✝ ^ 2 * |mom M y✝ 2| ≤ N2;  hR : ω * mom M (R - (k✝ • M *ᵥ v - v)) 0 ≤ Δ;  k : ℕ
    --> ⊢ ∑ j, (ev M j / rexp (ray M v)) ^ k * ((√(mom M v 0))⁻¹ • Uᵀ.mulVecLin) y j ^ 2 = …
    rw [mom.eq_1 M y, e, ← mulVec_mulVec, ← mulVec_mulVec, dotProduct_mulVec, mulVec_transpose]
    --> ⊢ … = y ᵥ* U ⬝ᵥ diagonal (ev M ^ k) *ᵥ y ᵥ* U / rexp (ray M v) ^ k / mom M v 0
    simp [dotProduct, mulVec_diagonal, sum_div, mul_pow, p0.le]
    --> ⊢ ∑ x, (ev M x / rexp (ray M v)) ^ k * ((mom M v 0)⁻¹ * (y ᵥ* U) x ^ 2) = ∑ i, (y ᵥ* U) i * (ev M i ^ k * (y ᵥ* U) i) / rexp (ray M v) ^ k / mom M v 0
    congr! 1; /-> x✝ : χ;  a✝ : x✝ ∈ univ  ⊢ (ev M x✝ / rexp (ray M v)) ^ k * ((mom M v 0)⁻¹ * (y ᵥ* U) x✝ ^ 2) = (y ᵥ* U) x✝ * (ev M x✝ ^ k * (y ᵥ* U) x✝) / rexp (ray M v) ^ k / mom M v 0 -/ ring
  obtain rfl := eq_div_of_mul_eq p0.ne' hn
  --> hn : rexp n / mom M v 0 * mom M v 0 = rexp n;  y1 : rexp n / mom M v 0 * k * |mom M y 1| ≤ N
  --> y2 : rexp n / mom M v 0 * k ^ 2 * |mom M y 2| ≤ N2
  --> hR : rexp n / mom M v 0 * mom M (R - (k • M *ᵥ v - v)) 0 ≤ Δ
  --> ⊢ … ≤ (a + |a| * (η + δ)) * (rexp n / mom M v 0 * mom M R 0) + slope h κ u * (1 + η) * (rexp n / mom M v 0 * mom M (R - y) 0) + extra h κ η δ a u N N2 Δ
  obtain rfl := eq_div_of_mul_eq (exp_ne_zero _) hk
  --> hk : rexp x / rexp (ray M v) * rexp (ray M v) = rexp x
  --> y1 : rexp n / mom M v 0 * (rexp x / rexp (ray M v)) * |mom M y 1| ≤ N
  --> y2 : rexp n / mom M v 0 * (rexp x / rexp (ray M v)) ^ 2 * |mom M y 2| ≤ N2
  --> hR : rexp n / mom M v 0 * mom M (R - ((rexp x / rexp (ray M v)) • M *ᵥ v - v)) 0 ≤ Δ
  have m0 (y) := m y 0
  --> m0 : ∀ (y : χ → ℝ), ∑ j, l j ^ 0 * c y j ^ 2 = mom M y 0 / rexp (ray M v) ^ 0 / mom M v 0
  have m1 (y) := m y 1
  --> m1 : ∀ (y : χ → ℝ), ∑ j, l j ^ 1 * c y j ^ 2 = mom M y 1 / rexp (ray M v) ^ 1 / mom M v 0
  simp only [pow_zero, pow_one, one_mul, div_one] at m0 m1
  --> m0 : ∀ (y : χ → ℝ), ∑ x, c y x ^ 2 = mom M y 0 / mom M v 0
  --> m1 : ∀ (y : χ → ℝ), ∑ x, l x * c y x ^ 2 = mom M y 1 / rexp (ray M v) / mom M v 0
  obtain ⟨X, X0, eX⟩ := exists_nonneg_add_of_le (one_le_exp t.ell_nonneg)
  --> X : ℝ;  X0 : 0 ≤ X;  eX : 1 + X = rexp (ell M v)
  have d0 := n0.trans n1
  --> d0 : 0 ≤ δ
  have X1 : X ≤ 1.003 * δ := by simpa [← eX] using le_of_abs_le (exp_near ((abs_of_nonneg t.ell_nonneg).trans_le hl) (by linarith only [d]))
  have v0 := (m0 v).trans (div_self p0.ne')
  --> v0 : ∑ x, c v x ^ 2 = 1
  have v1 : _ = (1 : ℝ) := (m1 v).trans (by rw [t.exp_ray]; /-> ⊢ mom M v 1 / (mom M v 1 / mom M v 0) / mom M v 0 = 1 -/ field)
  --> v1 : ∑ x, l x * c v x ^ 2 = 1
  have v2 : _ = 1 + X := (m v 2).trans (by rw [eX, t.exp_ray, t.ell_eq, exp_log (by positivity [t.pos2])]; /-> ⊢ mom M v 2 / (mom M v 1 / mom M v 0) ^ 2 / mom M v 0 = mom M v 0 * mom M v 2 / mom M v 1 ^ 2 -/ field)
  --> v2 : ∑ j, l j ^ 2 * c v j ^ 2 = 1 + X
  have h2 : 0 < 1 - h := by linarith only [h1]
  obtain ⟨i, hi, G⟩ := G
  --> i : χ;  hi : ev M i = top M;  G : ∀ (j : χ), j ≠ i → |ev M j| ≤ h * rexp (ray M v)
  have key := flat_sum (u := u) (y := c y) (i := i) (fun j e => by grw [el, abs_div, G j e]; simp) (by grw [el, hi, t.exp_ray, ← t.le_top]; /-> ⊢ 1 ≤ mom M v 1 / mom M v 0 / (mom M v 1 / mom M v 0) -/ simp [p0.ne', p1.ne'])
    h0 h2 k0 k1 v0 v1 v2 X0 (X1.trans (div_mul_cancel₀ _ (by positivity)).ge) (by grw [d, h1]; /-> ⊢ 1.003 * 1e-3 / (1 - 0.95) ^ 2 ≤ 1 / 2 -/ norm_num)
  --> key : u * (log (l i) - log (1 + X)) ≤ u * ∑ j, l j * c y j ^ 2 + curve h κ u * ∑ j, l j ^ 2 * c y j ^ 2 + slope h κ u * ∑ j, ((l j - 1) * c v j - c y j) ^ 2 + |u| * (8 * (1.003 * δ / (1 - h) ^ 2) ^ 2)
  rw [el, hi, log_div t.top_pos.ne' (exp_ne_zero _), eX, log_exp, log_exp] at key
  --> key : u * (log (top M) - ray M v - ell M v) ≤ …
  have ex := exp_near hx (by linarith only [d])
  --> ex : |rexp x - 1| ≤ 1.003 * (3 * δ)
  have w : 1 ≤ 1.004 * exp x := by linarith only [(abs_le.1 ex).1, d]
  have Y (j) (hj : j ≤ 2) : ∑ i, l i ^ j * c y i ^ 2 ≤ 1.01 * (exp n / mom M v 0 * (exp x / exp (ray M v)) ^ j * |mom M y j|) := by
    grw [m, ← n0, le_abs_self (mom M y j), ← (pow_le_pow_right₀ (a := 1.004) (by norm_num) hj).trans (by norm_num : _ ≤ (1.01 : ℝ)), exp_zero]
    --> ⊢ |mom M y j| / rexp (ray M v) ^ j / mom M v 0 ≤ 1.004 ^ j * (1 / mom M v 0 * (rexp x / rexp (ray M v)) ^ j * |mom M y j|)
    exact (le_mul_of_one_le_left (by positivity) (one_le_pow₀ (n := j) w)).trans_eq (by ring)
  obtain ⟨s0, c0⟩ := slope_nonneg h0 h2 k0 u
  --> s0 : 0 ≤ slope h κ u;  c0 : 0 ≤ curve h κ u
  have Y1 : |∑ j, l j * c y j ^ 2| ≤ 1.01 * N := by
    grw [m1, ← y1, ← n0, abs_div, abs_div, abs_exp, abs_of_pos p0, exp_zero]
    --> ⊢ |mom M y 1| / rexp (ray M v) / mom M v 0 ≤ 1.01 * (1 / mom M v 0 * (rexp x / rexp (ray M v)) * |mom M y 1|)
    exact (le_mul_of_one_le_left (a := 1.01 * exp x) (by positivity) (by linarith only [w])).trans_eq (by ring)
  grw [le_abs_self (u * ∑ _, _), abs_mul, Y1, Y 2 le_rfl, y2] at key
  --> key : … ≤ |u| * (1.01 * N) + curve h κ u * (1.01 * N2) + … + …
  simp only [div_mul_comm (exp n), ← m0, map_sub, map_smul, Pi.sub_apply, Pi.smul_apply, lin, smul_eq_mul, ← mul_assoc _ (exp (ray M v)), hk] at hR ⊢
  --> hR : (∑ x_1, (c R x_1 - (rexp x * (l x_1 * c v x_1) - c v x_1)) ^ 2) * rexp n ≤ Δ
  --> ⊢ … ≤ (a + |a| * (η + δ)) * ((∑ x, c R x ^ 2) * rexp n) + slope h κ u * (1 + η) * ((∑ x, (c R x - c y x) ^ 2) * rexp n) + extra h κ η δ a u N N2 Δ
  have sq (a b : ℝ) : ∑ j, ((a * l j - b) * c v j) ^ 2 = a ^ 2 * (1 + X) - 2 * a * b * 1 + b ^ 2 * 1 := by
    rw [← v2]; nth_rw 1 [← v1, ← v0]
    --> ⊢ ∑ j, ((a * l j - b) * c v j) ^ 2 = a ^ 2 * ∑ j, l j ^ 2 * c v j ^ 2 - 2 * a * b * ∑ x, l x * c v x ^ 2 + b ^ 2 * ∑ x, c v x ^ 2
    simp only [mul_sum, ← sum_sub_distrib, ← sum_add_distrib]
    --> ⊢ ∑ j, ((a * l j - b) * c v j) ^ 2 = ∑ x, (a ^ 2 * (l x ^ 2 * c v x ^ 2) - 2 * a * b * (l x * c v x ^ 2) + b ^ 2 * c v x ^ 2)
    congr! 1; /-> a✝ : x✝ ∈ univ  ⊢ ((a * l x✝ - b) * c v x✝) ^ 2 = a ^ 2 * (l x✝ ^ 2 * c v x✝ ^ 2) - 2 * a * b * (l x✝ * c v x✝ ^ 2) + b ^ 2 * c v x✝ ^ 2 -/ ring
  have e1 := le_of_abs_le (sum_sq_near (η := 1 / 5) (f := fun j => (l j - 1) * c v j - c R j) (g := fun j => exp x * (l j * c v j) - c v j - c R j) (by simp) fun j => ((exp x - 1) * l j - 0) * c v j)
  --> e1 : ∑ j, ((l j - 1) * c v j - c R j) ^ 2 - ∑ j, (rexp x * (l j * c v j) - c v j - c R j) ^ 2 ≤ 1 / 5 * ∑ j, (rexp x * (l j * c v j) - c v j - c R j) ^ 2 + (1 + 1 / (1 / 5)) * ∑ j, (((rexp x - 1) * l j - 0) * c v j) ^ 2
  have e2 := sum_sq_near (f := fun j => (1 * l j - 1) * c v j) (g := c R) η0 fun j => (l j - 1) * c v j - c R j
  --> e2 : |∑ j, ((1 * l j - 1) * c v j) ^ 2 - ∑ j, c R j ^ 2| ≤ η * ∑ j, c R j ^ 2 + (1 + 1 / η) * ∑ j, ((l j - 1) * c v j - c R j) ^ 2
  have e3 := le_of_abs_le (sum_sq_near (f := fun j => (l j - 1) * c v j - c y j) (g := fun j => c R j - c y j) η0 fun j => (l j - 1) * c v j - c R j)
  --> e3 : ∑ j, ((l j - 1) * c v j - c y j) ^ 2 - ∑ j, (c R j - c y j) ^ 2 ≤ η * ∑ j, (c R j - c y j) ^ 2 + (1 + 1 / η) * ∑ j, ((l j - 1) * c v j - c R j) ^ 2
  grw [← n0, exp_zero] at hR
  --> hR : (∑ x_1, (c R x_1 - (rexp x * (l x_1 * c v x_1) - c v x_1)) ^ 2) * 1 ≤ Δ
  grw [sq, ← sq_abs (exp x - 1), ex, X1.trans (by linarith only [d] : _ ≤ (0.01 : ℝ))] at e1
  --> e1 : … ≤ … + (1 + 1 / (1 / 5)) * ((1.003 * (3 * δ)) ^ 2 * (1 + 1e-2) - 2 * (rexp x - 1) * 0 * 1 + 0 ^ 2 * 1)
  simp only [sub_sq_comm _ (_ - _ : ℝ)] at hR
  --> hR : (∑ x_1, (rexp x * (l x_1 * c v x_1) - c v x_1 - c R x_1) ^ 2) * 1 ≤ Δ
  replace e1 : ∑ j, ((l j - 1) * c v j - c R j) ^ 2 ≤ 1.2 * Δ + 60 * δ ^ 2 - X ^ 2 := by linarith only [e1, hR, pow_le_pow_left₀ X0 X1 2, sq_nonneg δ]
  grw [e1] at e2 e3
  --> e2 : … ≤ η * ∑ j, c R j ^ 2 + (1 + 1 / η) * (1.2 * Δ + 60 * δ ^ 2 - X ^ 2)
  --> e3 : … ≤ η * ∑ j, (c R j - c y j) ^ 2 + (1 + 1 / η) * (1.2 * Δ + 60 * δ ^ 2 - X ^ 2)
  have V0 : 0 ≤ ∑ j, c R j ^ 2 := by positivity
  generalize ∑ j, c R j ^ 2 = V at e2 V0 ⊢
  --> V : ℝ
  --> e2 : |∑ j, ((1 * l j - 1) * c v j) ^ 2 - V| ≤ η * V + (1 + 1 / η) * (1.2 * Δ + 60 * δ ^ 2 - X ^ 2)
  --> V0 : 0 ≤ V  ⊢ … ≤ (a + |a| * (η + δ)) * (V * rexp n) + … + extra h κ η δ a u N N2 Δ
  have X2 : 0 ≤ 1 / η * X ^ 2 := by positivity
  replace e2 : |ell M v - V * exp n| ≤ (η + δ) * (V * exp n) + (1 + 1 / η) * (1.2 * Δ + 60 * δ ^ 2) := by
    have l := log_near X0
    --> el : ∀ (j : χ), l✝ j = ev M j / rexp (ray M v)
    --> lin : ∀ (j : χ), c (M *ᵥ v) j = rexp (ray M v) * (l✝ j * c v j)
    --> m : ∀ (y : χ → ℝ) (k : ℕ), ∑ j, l✝ j ^ k * c y j ^ 2 = mom M y k / rexp (ray M v) ^ k / mom M v 0
    --> m1 : ∀ (y : χ → ℝ), ∑ x, l✝ x * c y x ^ 2 = mom M y 1 / rexp (ray M v) / mom M v 0
    --> v1 : ∑ x, l✝ x * c v x ^ 2 = 1;  v2 : ∑ j, l✝ j ^ 2 * c v j ^ 2 = 1 + X
    --> key : … ≤ … + slope h κ u * ∑ j, ((l✝ j - 1) * c v j - c y j) ^ 2 + …
    --> Y : ∀ j ≤ 2, ∑ i, l✝ i ^ j * c y i ^ 2 ≤ 1.01 * (rexp n / mom M v 0 * (rexp x / rexp (ray M v)) ^ j * |mom M y j|)
    --> Y1 : |∑ j, l✝ j * c y j ^ 2| ≤ 1.01 * N
    --> sq : ∀ (a b : ℝ), ∑ j, ((a * l✝ j - b) * c v j) ^ 2 = a ^ 2 * (1 + X) - 2 * a * b * 1 + b ^ 2 * 1
    --> e3 : ∑ j, ((l✝ j - 1) * c v j - c y j) ^ 2 - ∑ j, (c R j - c y j) ^ 2 ≤ …
    --> hR : (∑ x_1, (rexp x * (l✝ x_1 * c v x_1) - c v x_1 - c R x_1) ^ 2) * 1 ≤ Δ
    --> e1 : ∑ j, ((l✝ j - 1) * c v j - c R j) ^ 2 ≤ 1.2 * Δ + 60 * δ ^ 2 - X ^ 2
    --> e2 : |∑ j, ((1 * l✝ j - 1) * c v j) ^ 2 - V| ≤ η * V + (1 + 1 / η) * (1.2 * Δ + 60 * δ ^ 2 - X ^ 2)
    --> l : X - X ^ 2 ≤ log (1 + X) ∧ log (1 + X) ≤ X
    have a := le_mul_of_one_le_right V0 (one_le_exp n0)
    --> a : V ≤ V * rexp n
    have b : (1 - δ) * (V * exp n) ≤ V := by grw [one_sub_le_exp_neg, mul_left_comm, ← exp_add, n1]; /-> ⊢ V * rexp (-δ + δ) ≤ V -/ simp
    rw [eX, log_exp] at l
    --> l : X - X ^ 2 ≤ ell M v ∧ ell M v ≤ X
    simp only [sq, abs_le] at e2 ⊢
    --> e2 : -(η * V + …) ≤ 1 ^ 2 * (1 + X) - 2 * 1 * 1 * 1 + 1 ^ 2 * 1 - V ∧ 1 ^ 2 * (1 + X) - 2 * 1 * 1 * 1 + 1 ^ 2 * 1 - V ≤ η * V + (1 + 1 / η) * (1.2 * Δ + 60 * δ ^ 2 - X ^ 2)
    --> ⊢ -((η + δ) * (V * rexp n) + …) ≤ ell M v - V * rexp n ∧ ell M v - V * rexp n ≤ (η + δ) * (V * rexp n) + (1 + 1 / η) * (1.2 * Δ + 60 * δ ^ 2)
    constructor <;> linarith only [e2, l, a, b, X2, sq_nonneg X, mul_le_mul_of_nonneg_left a η0.le]
  replace e2 := le_of_abs_le ((abs_mul a _).trans_le (mul_le_mul_of_nonneg_left e2 (abs_nonneg a)))
  --> e2 : a * (ell M v - V * rexp n) ≤ |a| * ((η + δ) * (V * rexp n) + (1 + 1 / η) * (1.2 * Δ + 60 * δ ^ 2))
  nth_grw 2 [← one_le_exp n0]
  --> ⊢ … ≤ (a + |a| * (η + δ)) * (V * rexp n) + slope h κ u * (1 + η) * ((∑ x, (c R x - c y x) ^ 2) * 1) + extra h κ η δ a u N N2 Δ
  have z : 0 ≤ slope h κ u * (1 + 1 / η) * X ^ 2 + 1.041928 * |u| * (δ / (1 - h) ^ 2) ^ 2 := by positivity
  unfold extra
  --> ⊢ … ≤ … + (1.01 * (|u| * (N + 9 * (δ / (1 - h) ^ 2) ^ 2) + curve h κ u * N2) + (|a| + slope h κ u) * ((1 + 1 / η) * (1.2 * Δ + 60 * δ ^ 2)))
  linear_combination key + e2 + slope h κ u * e3 + z

end Trial

variable {y : Matrix χ' χ ℝ} {E : I → Matrix χ χ ℝ} {E' : I → Matrix χ' χ' ℝ}

lemma dot_le (X Y : Matrix χ χ' ℝ) : |(Xᵀ * Y).trace| ≤ √(fro X) * √(fro Y) := by
  rw [← sqrt_mul (fro_nonneg _), ← vec_dotProduct_vec]
  --> ⊢ |X.vec ⬝ᵥ Y.vec| ≤ √(fro X * fro Y)
  exact abs_le_sqrt (by simpa only [sq] using! sum_mul_sq_le_sq_mul_sq univ X.vec Y.vec)

lemma fro_mul_le (h : Bounded univ univ y τ) (X : Matrix χ S ℝ) : fro (y * X) ≤ τ * fro X := by
  rw [← fro_transpose, ← fro_transpose X, fro_eq, fro_eq, mul_sum]
  --> ⊢ ∑ x, ∑ y_1, (y * X)ᵀ x y_1 ^ 2 ≤ ∑ i, τ * ∑ y, Xᵀ i y ^ 2
  exact sum_le_sum fun _ _ => h.2 _

lemma fro_le_mul (h : Bounded univ univ y τ) (X : Matrix χ' S ℝ) : fro (yᵀ * X) ≤ τ * fro X := fro_mul_le h.transpose X

lemma pair_le (h : Bounded univ univ y τ) (a : √(∑ i, fro (E i)) ≤ N) (b : √(∑ i, fro (E' i)) ≤ N') : |mom (pair E E') y.vec 1| ≤ τ * (N * N') := by
  have := h.1
  --> this : 0 ≤ τ
  have := (sqrt_nonneg _).trans a
  --> this : 0 ≤ N
  have := (sqrt_nonneg _).trans b
  --> this : 0 ≤ N'
  grw [mom_one, pair, sum_mulVec, dotProduct_sum, abs_sum_le_sum_abs, ← a, ← b, ← sum_sqrt_mul_sqrt_le _ (by simp [fro_nonneg]) (by simp [fro_nonneg]), mul_sum]
  --> ⊢ ∑ i, |y.vec ⬝ᵥ kroneckerMap (fun x1 x2 => x1 * x2) (E i) (E' i) *ᵥ y.vec| ≤ ∑ i, τ * (√(fro (E i)) * √(fro (E' i)))
  gcongr with i
  --> i : I;  a✝ : i ∈ univ
  --> ⊢ |y.vec ⬝ᵥ kroneckerMap (fun x1 x2 => x1 * x2) (E i) (E' i) *ᵥ y.vec| ≤ τ * (√(fro (E i)) * √(fro (E' i)))
  have l := dot_le (y * E i) (yᵀ * (E' i)ᵀ)ᵀ
  --> l : |((y * E i)ᵀ * (yᵀ * (E' i)ᵀ)ᵀ).trace| ≤ √(fro (y * E i)) * √(fro (yᵀ * (E' i)ᵀ)ᵀ)
  grw [fro_transpose, fro_le_mul h, fro_mul_le h] at l
  --> l : |((y * E i)ᵀ * (yᵀ * (E' i)ᵀ)ᵀ).trace| ≤ √(τ * fro (E i)) * √(τ * fro (E' i)ᵀ)
  simpa [fro_transpose, kronecker_mulVec_vec, vec_dotProduct_vec, Matrix.mul_assoc, trace_mul_comm (E i)ᵀ, h.1, mul_mul_mul_comm √τ] using l

def Size (E : I → Matrix χ χ ℝ) (N N2 : ℝ) : Prop := √(∑ i, fro (E i)) ≤ N ∧ √(∑ i : I × I, fro (E i.1 * E i.2)) ≤ N2

lemma Size.mom_two (h : Bounded univ univ y τ) (a : Size E N N2) (b : Size E' N' N2') : |mom (pair E E') y.vec 2| ≤ τ * (N2 * N2') := by
  simpa only [mom, pair, sq, pow_one, sum_mul_sum, Fintype.sum_prod_type, mul_kronecker_mul] using pair_le h a.2 b.2

open scoped Kronecker in
theorem Size.grow (symm : ∀ i, (E i)ᵀ = E i) (A : S → I → ℝ) (F : S → Matrix χ χ ℝ) (hF : ∀ s, ∑ i, A s i • E i = F s)
    (h1 : ∑ x, ∑ s, ∑ t, (A s ⬝ᵥ A t) ^ 3 * ((F s).vec x * (F t).vec x) ≤ N) (h2 : τ ^ 3 * fro (of fun s => (F s * (F s)ᵀ).vec) ≤ N2)
    (hL : Bounded univ univ (of fun (i : I × I) s => A s i.1 * A s i.2) τ) :
    Size (fun k => ∑ s, A s k • vecMulVec (A s) (A s) ⊗ₖ ∑ i, A s i • E i) √N √N2 := by
  have e (s) : (F s)ᵀ = F s := by simp [← hF, transpose_sum, symm]
  simp only [hF, e] at h2 ⊢
  --> h2 : τ ^ 3 * fro (of fun s => (F s * F s).vec) ≤ N2
  --> ⊢ Size (fun k => ∑ x, A x k • kroneckerMap (fun x1 x2 => x1 * x2) (vecMulVec (A x) (A x)) (F x)) √N √N2
  set B := of fun (i : I × I) s => A s i.1 * A s i.2
  have K (s t) : (Bᵀ * B) s t = (A s ⬝ᵥ A t) ^ 2 := by
    simp [B, Matrix.mul_apply, dotProduct, sq, sum_mul_sum, Fintype.sum_prod_type, mul_mul_mul_comm _ (A s _)]
  have gram {J : Type} [Fintype J] [DecidableEq J] (W : Matrix S J ℝ) : fro (B * W) = ∑ s, ∑ t, (A s ⬝ᵥ A t) ^ 2 * (W * Wᵀ) t s := by
    rw [fro_trace, transpose_mul, Matrix.mul_assoc, trace_mul_comm, ← Matrix.mul_assoc, Matrix.mul_assoc]
    --> ⊢ (Bᵀ * B * (W * Wᵀ)).trace = ∑ s, ∑ t, (A s ⬝ᵥ A t) ^ 2 * (W * Wᵀ) t s
    simp only [← K]; /-> ⊢ (Bᵀ * B * (W * Wᵀ)).trace = ∑ x, ∑ x_1, (Bᵀ * B) x x_1 * (W * Wᵀ) x_1 x -/ rfl
  refine ⟨sqrt_le_sqrt (le_of_eq_of_le ?_ h1), sqrt_le_sqrt ?_⟩
  --> ⊢ ∑ i, fro (… i) = ∑ x, ∑ s, ∑ t, (A s ⬝ᵥ A t) ^ 3 * ((F s).vec x * (F t).vec x)
  · trans ∑ x, ∑ i : I × I × I, (∑ s, A s i.1 * (A s i.2.1 * A s i.2.2 * (F s).vec x)) ^ 2
    --> ⊢ … = ∑ x, ∑ i, (∑ s, A s i.1 * (A s i.2.1 * A s i.2.2 * (F s).vec x)) ^ 2
    · simp only [fro, dotProduct, ← Fintype.sum_prod_type', sq]
      --> ⊢ ∑ x, (∑ x_1, A x_1 x.1 • kroneckerMap (fun x1 x2 => x1 * x2) (vecMulVec (A x_1) (A x_1)) (F x_1)).vec x.2 * (∑ x_1, A x_1 x.1 • kroneckerMap (fun x1 x2 => x1 * x2) (vecMulVec (A x_1) (A x_1)) (F x_1)).vec x.2 = ∑ x, (∑ s, A s x.2.1 * (A s x.2.2.1 * A s x.2.2.2 * (F s).vec x.1)) * ∑ s, A s x.2.1 * (A s x.2.2.1 * A s x.2.2.2 * (F s).vec x.1)
      exact Fintype.sum_equiv ⟨fun (k, (j, b), i, a) => ((b, a), k, i, j), fun ((b, a), k, i, j) => (k, (j, b), i, a), fun _ => rfl, fun _ => rfl⟩ _ _ fun _ =>
        congrArg (fun x : ℝ => x * x) (Matrix.sum_apply ..)
    --> ⊢ ∑ x, ∑ i, (∑ s, A s i.1 * (A s i.2.1 * A s i.2.2 * (F s).vec x)) ^ 2 = …
    simp only [sq, sum_mul_sum, sum_comm (γ := I × I × I)]
    --> ⊢ ∑ x, ∑ x_1, ∑ y, ∑ x_2, A x_1 x_2.1 * (A x_1 x_2.2.1 * A x_1 x_2.2.2 * (F x_1).vec x) * (A y x_2.1 * (A y x_2.2.1 * A y x_2.2.2 * (F y).vec x)) = …
    simp only [pow_three, dotProduct, Fintype.sum_prod_type, sum_mul]
    --> ⊢ ∑ x, ∑ y, ∑ x_1, ∑ x_2, ∑ x_3, ∑ x_4, ∑ x_5, A x_1 x_3 * (A x_1 x_4 * A x_1 x_5 * (F x_1).vec (x, y)) * (A x_2 x_3 * (A x_2 x_4 * A x_2 x_5 * (F x_2).vec (x, y))) = ∑ x, ∑ y, ∑ x_1, ∑ x_2, ∑ i, (A x_1 i * A x_2 i * ∑ i, A x_1 i * A x_2 i * ∑ i, A x_1 i * A x_2 i) * ((F x_1).vec (x, y) * (F x_2).vec (x, y))
    simp only [mul_sum, sum_mul]
    --> ⊢ … = ∑ x, ∑ x_1, ∑ x_2, ∑ x_3, ∑ x_4, ∑ x_5, ∑ i, A x_2 x_4 * A x_3 x_4 * (A x_2 x_5 * A x_3 x_5 * (A x_2 i * A x_3 i)) * ((F x_2).vec (x, x_1) * (F x_3).vec (x, x_1))
    congr! 7; ring
  --> ⊢ ∑ i, fro (… i.1 * (fun k => ∑ x, A x k • kroneckerMap (fun x1 x2 => x1 * x2) (vecMulVec (A x) (A x)) (F x)) i.2) ≤ N2
  have := hL.1
  --> this : 0 ≤ τ
  grw [← h2, pow_succ, mul_assoc, ← fro_mul_le hL, gram]
  --> ⊢ … ≤ τ ^ 2 * ∑ s, ∑ t, (A s ⬝ᵥ A t) ^ 2 * ((of fun s => (F s * F s).vec) * (of fun s => (F s * F s).vec)ᵀ) t s
  calc _ = ∑ x, fro (B * (B * of fun s t => A s ⬝ᵥ A t * (F s * F t).vec x)ᵀ) := by
        simp only [fro, dotProduct.eq_1 (vec _), ← Fintype.sum_prod_type']
        refine Fintype.sum_equiv ⟨fun ((k, l), (j, b), i, a) => ((b, a), (k, i), l, j), fun ((b, a), (k, i), l, j) => ((k, l), (j, b), i, a), fun _ => rfl, fun _ => rfl⟩
          _ _ fun _ => congrArg (fun x : ℝ => x * x) ?_
        --> x✝ : (I × I) × (I × χ) × I × χ  ⊢ (long)
        simp only [sum_mul_sum, smul_mul_smul, ← mul_kronecker_mul, vecMulVec_mul_vecMulVec]
        rw [sum_comm]
        obtain ⟨P, e⟩ : ∃ P : S → S → _, ∀ s t, F s * F t = P s t := ⟨_, fun _ _ => rfl⟩
        --> P : S → S → Matrix χ χ ℝ;  e : ∀ (s t : S), F s * F t = P s t  ⊢ (long)
        simp only [e]
        simp [B, vec, Matrix.mul_apply, Matrix.sum_apply, mul_sum, vecMulVec]
        --> ⊢ ∑ c, ∑ c_1, A c_1 x✝.1.1 * A c x✝.1.2 * (A c_1 x✝.2.2.1 * (A c_1 ⬝ᵥ A c * A c x✝.2.1.1) * P c_1 c x✝.2.2.2 x✝.2.1.2) = ∑ j, ∑ i, A j x✝.1.2 * A j x✝.2.1.1 * (A i ⬝ᵥ A j * P i j x✝.2.2.2 x✝.2.1.2 * (A i x✝.1.1 * A i x✝.2.2.1))
        congr! 2; /-> x✝¹ : S;  a✝¹ : x✝¹ ∈ univ;  x✝ : S;  a✝ : x✝ ∈ univ  ⊢ A x✝ x✝².1.1 * A x✝¹ x✝².1.2 * (A x✝ x✝².2.2.1 * (A x✝ ⬝ᵥ A x✝¹ * A x✝¹ x✝².2.1.1) * P x✝ x✝¹ x✝².2.2.2 x✝².2.1.2) = A x✝¹ x✝².1.2 * A x✝¹ x✝².2.1.1 * (A x✝ ⬝ᵥ A x✝¹ * P x✝ x✝¹ x✝².2.2.2 x✝².2.1.2 * (A x✝ x✝².1.1 * A x✝ x✝².2.2.1)) -/ ring
    _ ≤ _ := by
        grw [fro_mul_le hL]
        --> ⊢ ∑ x, τ * fro … ≤ …
        simp only [fro_transpose]
        --> ⊢ ∑ x, τ * fro … ≤ …
        grw [fro_mul_le hL]
        --> ⊢ ∑ x, τ * (τ * fro (of …)) ≤ …
        simp only [← mul_assoc, ← sq, ← mul_sum, fro_eq, of_apply, mul_pow, sum_comm (γ := χ × χ)]
        --> ⊢ τ ^ 2 * ∑ x, ∑ x_1, (A x ⬝ᵥ A x_1) ^ 2 * ∑ i, (F x * F x_1).vec i ^ 2 ≤ τ ^ 2 * ∑ x, ∑ x_1, (A x ⬝ᵥ A x_1) ^ 2 * ((of fun s => (F s ^ 2).vec) * (of fun s => (F s ^ 2).vec)ᵀ) x_1 x
        refine le_of_eq ?_
        --> ⊢ τ ^ 2 * ∑ x, ∑ x_1, (A x ⬝ᵥ A x_1) ^ 2 * ∑ i, (F x * F x_1).vec i ^ 2 = τ ^ 2 * ∑ x, ∑ x_1, (A x ⬝ᵥ A x_1) ^ 2 * ((of fun s => (F s ^ 2).vec) * (of fun s => (F s ^ 2).vec)ᵀ) x_1 x
        congr! 4 with s _ t
        --> s : S;  a✝¹ : s ∈ univ;  t : S;  a✝ : t ∈ univ
        --> ⊢ ∑ i, (F s * F t).vec i ^ 2 = ((of fun s => (F s ^ 2).vec) * (of fun s => (F s ^ 2).vec)ᵀ) t s
        simp only [sq]
        --> ⊢ ∑ x, (F s * F t).vec x * (F s * F t).vec x = ((of fun s => (F s * F s).vec) * (of fun s => (F s * F s).vec)ᵀ) t s
        change (F s * F t).vec ⬝ᵥ _ = (F t * F t).vec ⬝ᵥ (F s * F s).vec
        --> ⊢ (F s * F t).vec ⬝ᵥ (F s * F t).vec = (F t * F t).vec ⬝ᵥ (F s * F s).vec
        simp only [ vec_dotProduct_vec, transpose_mul, e]
        --> ⊢ (F t * F s * (F s * F t)).trace = (F t * F t * (F s * F s)).trace
        rw [trace_mul_cycle']; /-> ⊢ (F t * (F t * F s * F s)).trace = (F t * F t * (F s * F s)).trace -/ simp only [mul_assoc]

end Ising.Ctm
end

section -- Ctm.Free
/-! The free energy and the top eigenvalues of the row transfer matrices. -/

namespace Ising.Ctm
open Finset Real Matrix

lemma le_of_slope {a b : ℝ} (c : ℝ) (h : ∀ n : ℕ, n * a ≤ n * b + c) : a ≤ b := by
  by_contra! H
  --> H : b < a  ⊢ False
  obtain ⟨n, hn⟩ := exists_lt_nsmul (sub_pos.2 H) c
  --> n : ℕ;  hn : c < n • (a - b)
  rw [nsmul_eq_mul] at hn
  --> hn : c < ↑n * (a - b)
  linarith [h n]

namespace Model
variable {S I : Type} [Fintype S] [Fintype I] [DecidableEq S] [DecidableEq I] (m : Model S I)
  (p q : ℕ) [NeZero p] [NeZero q] {x K ρ : ℝ}

lemma Z_comm : torusZ m.w m.V p q = torusZ m.w m.V q p :=
  Fintype.sum_equiv ((Equiv.prodComm ..).arrowCongr (.refl S)) _ _ fun _ =>
    Fintype.prod_equiv (.prodComm ..) _ _ fun _ => congrArg _ (mul_comm ..)

lemma const_le_Z : exp (p * q * log (m.w m.s0 * (m.V m.s0 m.s0 * m.V m.s0 m.s0))) ≤ torusZ m.w m.V p q := by
  have pos (a b c) : 0 < m.w a * (m.V a b * m.V a c) := mul_pos (m.w_pos _) (mul_pos (m.V_pos ..) (m.V_pos ..))
  refine le_of_eq_of_le ?_ (single_le_sum (fun σ _ => prod_nonneg fun _ _ => (pos ..).le) (mem_univ fun _ => m.s0))
  --> ⊢ … = ∏ i, m.w m.s0 * (m.V m.s0 m.s0 * m.V m.s0 m.s0)
  rw [← Nat.cast_mul, exp_nat_mul, exp_log (pos ..)]
  --> ⊢ (m.w m.s0 * (m.V m.s0 m.s0 * m.V m.s0 m.s0)) ^ (p * q) = ∏ i, m.w m.s0 * (m.V m.s0 m.s0 * m.V m.s0 m.s0)
  simp

lemma Z_pos : 0 < torusZ m.w m.V p q := (exp_pos _).trans_le (m.const_le_Z p q)

lemma f_le_Z : p * q * m.f ≤ log (torusZ m.w m.V p q) := by
  obtain ⟨p, rfl⟩ := Nat.exists_eq_add_one_of_ne_zero (NeZero.ne p)
  --> ⊢ ↑(p + 1) * ↑q * m.f ≤ log (torusZ m.w m.V (p + 1) q)
  obtain ⟨q, rfl⟩ := Nat.exists_eq_add_one_of_ne_zero (NeZero.ne q)
  --> ⊢ ↑(p + 1) * ↑(q + 1) * m.f ≤ log (torusZ m.w m.V (p + 1) (q + 1))
  rw [← le_div_iff₀' (by positivity), Nat.cast_succ, Nat.cast_succ]
  --> ⊢ m.f ≤ log (torusZ m.w m.V (p + 1) (q + 1)) / ((↑p + 1) * (↑q + 1))
  refine ciInf_le_of_le ⟨log (m.w m.s0 * (m.V m.s0 m.s0 * m.V m.s0 m.s0)), Set.forall_mem_range.2 fun k => ?_⟩ (p, q) le_rfl
  --> k : ℕ × ℕ
  --> ⊢ log (m.w m.s0 * (m.V m.s0 m.s0 * m.V m.s0 m.s0)) ≤ log (torusZ m.w m.V (k.1 + 1) (k.2 + 1)) / ((↑k.1 + 1) * (↑k.2 + 1))
  rw [le_div_iff₀' (by positivity), le_log_iff_exp_le (m.Z_pos ..)]
  --> ⊢ rexp ((↑k.1 + 1) * (↑k.2 + 1) * …) ≤ torusZ m.w m.V (k.1 + 1) (k.2 + 1)
  exact_mod_cast m.const_le_Z (k.1 + 1) (k.2 + 1)

lemma le_f (h : ∀ (p q : ℕ) [NeZero p] [NeZero q], p * q * x ≤ log (torusZ m.w m.V p q)) : x ≤ m.f :=
  le_ciInf fun k => (le_div_iff₀' (by positivity)).2 (mod_cast h (k.1 + 1) (k.2 + 1))

lemma exists_top : ∃ i, ev (m.T p) i = top (m.T p) := by
  cases isEmpty_or_nonempty I
  --> h✝ : IsEmpty I
  exacts [by simpa using m.V_pos m.s0 m.s0, exists_eq_ciSup_of_finite]

lemma Z_add_le (k : ℕ) : torusZ m.w m.V p (q + k) ≤ torusZ m.w m.V p q * top (m.T p) ^ k := by
  simp only [Z_eq, trace_pow m.T_symm, sum_mul]
  --> ⊢ ∑ i, ev (m.T p) i ^ (q + k) ≤ ∑ i, ev (m.T p) i ^ q * top (m.T p) ^ k
  refine sum_le_sum fun i _ => ?_
  --> i : ZMod p → I;  x✝ : i ∈ univ  ⊢ ev (m.T p) i ^ (q + k) ≤ ev (m.T p) i ^ q * top (m.T p) ^ k
  have := ev_nonneg m.T_psd i
  --> this : 0 ≤ ev (m.T p) i
  grw [pow_add, ← ev_le_top i]

lemma top_pos : 0 < top (m.T p) :=
  pow_one (top (m.T p)) ▸ pos_of_mul_pos_right ((m.Z_pos ..).trans_le (m.Z_add_le p 1 1)) (m.Z_pos ..).le

/-- The log of the top eigenvalue. -/
noncomputable def Λ : ℝ := log (top (m.T p))

lemma log_Z_le (r : ℕ) [NeZero r] (h : q ≤ r) : log (torusZ m.w m.V p r) ≤ log (torusZ m.w m.V p q) + (r - q) * m.Λ p := by
  obtain ⟨k, rfl⟩ := exists_add_of_le h
  --> k : ℕ;  h : q ≤ q + k
  --> ⊢ log (torusZ m.w m.V p (q + k)) ≤ log (torusZ m.w m.V p q) + (↑(q + k) - ↑q) * m.Λ p
  simpa [Λ, log_mul, (m.Z_pos p q).ne', (m.top_pos p).ne'] using log_le_log (m.Z_pos ..) (m.Z_add_le p q k)

lemma Λ_le_Z : q * m.Λ p ≤ log (torusZ m.w m.V p q) := by
  obtain ⟨i, hi⟩ := m.exists_top p
  --> i : ZMod p → I;  hi : ev (m.T p) i = top (m.T p)
  rw [Λ, ← log_pow, log_le_log_iff (pow_pos (m.top_pos p) q) (m.Z_pos ..), Z_eq, ← sub_nonneg, trace_sub m.T_symm hi]
  --> ⊢ 0 ≤ ∑ j ∈ univ.erase i, ev (m.T p) j ^ q
  exact sum_nonneg fun j _ => pow_nonneg (ev_nonneg m.T_psd j) q

lemma f_le_Λ : p * m.f ≤ m.Λ p := le_of_slope (log (torusZ m.w m.V p 1) - p * m.f) fun n => by
  --> ⊢ ↑n * (↑p * m.f) ≤ ↑n * m.Λ p + (log (torusZ m.w m.V p 1) - ↑p * m.f)
  have := (m.f_le_Z p (n + 1)).trans (m.log_Z_le p 1 _ (by omega))
  --> this : ↑p * ↑(n + 1) * m.f ≤ log (torusZ m.w m.V p 1) + (↑(n + 1) - ↑1) * m.Λ p
  push_cast at this
  --> this : ↑p * (↑n + 1) * m.f ≤ log (torusZ m.w m.V p 1) + (↑n + 1 - 1) * m.Λ p
  linarith

lemma le_f_of_Λ (c : ℝ) (h : ∀ n : ℕ, (2 * n + 2 : ℕ) * x ≤ m.Λ (2 * n + 2) + c) : x ≤ m.f := m.le_f fun p q _ _ => by
  --> ⊢ ↑p * ↑q * x ≤ log (torusZ m.w m.V p q)
  suffices p * x ≤ m.Λ p by grw [← m.Λ_le_Z, ← this]; /-> this : ↑p * x ≤ m.Λ p  ⊢ ↑p * ↑q * x ≤ ↑q * (↑p * x) -/ linarith
  refine le_of_slope (log (torusZ m.w m.V p 2) / 2 + p * (c / 2 - x)) fun n => ?_
  --> n : ℕ  ⊢ ↑n * (↑p * x) ≤ ↑n * m.Λ p + (log (torusZ m.w m.V p 2) / 2 + ↑p * (c / 2 - x))
  have h1 := (m.Λ_le_Z (2 * n + 2) p).trans (m.Z_comm p (2 * n + 2) ▸ m.log_Z_le p 2 (2 * n + 2) (by omega))
  --> h1 : ↑p * m.Λ (2 * n + 2) ≤ log (torusZ m.w m.V p 2) + (↑(2 * n + 2) - ↑2) * m.Λ p
  have h2 := mul_le_mul_of_nonneg_left (h n) p.cast_nonneg
  --> h2 : ↑p * (↑(2 * n + 2) * x) ≤ ↑p * (m.Λ (2 * n + 2) + c)
  push_cast at h1 h2
  --> h1 : ↑p * m.Λ (2 * n + 2) ≤ log (torusZ m.w m.V p 2) + (2 * ↑n + 2 - 2) * m.Λ p
  --> h2 : ↑p * ((2 * ↑n + 2) * x) ≤ ↑p * (m.Λ (2 * n + 2) + c)
  linarith

structure Mix (K ρ : ℝ) : Prop where
  mix : Mixing m.w m.V K ρ
  K0 : 0 < K
  ρ0 : 0 < ρ
  ρ1 : ρ < 1

namespace Mix
variable {m} (h : m.Mix K ρ)
include h

lemma double : 2 * log (torusZ m.w m.V p q) ≤ K * p * ρ ^ q + log (torusZ m.w m.V p (2 * q)) := by
  simpa [log_mul, (m.Z_pos p (2 * q)).ne'] using log_le_log (pow_pos (m.Z_pos ..) 2) (h.mix p q)

lemma Z_le : log (torusZ m.w m.V p q) ≤ q * m.Λ p + p * (K * ρ ^ q * (1 + ρ ^ q) / 2) := by
  have h1 := h.double p (2 * q)
  --> h1 : 2 * log (torusZ m.w m.V p (2 * q)) ≤ K * ↑p * ρ ^ (2 * q) + log (torusZ m.w m.V p (2 * (2 * q)))
  have h2 := m.log_Z_le p (2 * q) (2 * (2 * q)) (by omega)
  --> h2 : log (torusZ m.w m.V p (2 * (2 * q))) ≤ log (torusZ m.w m.V p (2 * q)) + (↑(2 * (2 * q)) - ↑(2 * q)) * m.Λ p
  push_cast [pow_mul'] at h1 h2
  --> h1 : 2 * log (torusZ m.w m.V p (2 * q)) ≤ K * ↑p * (ρ ^ q) ^ 2 + log (torusZ m.w m.V p (2 * (2 * q)))
  --> h2 : log (torusZ m.w m.V p (2 * (2 * q))) ≤ log (torusZ m.w m.V p (2 * q)) + (2 * (2 * ↑q) - 2 * ↑q) * m.Λ p
  linarith [h.double p q]

lemma Λ_le : m.Λ p ≤ p * m.f + K * ρ ^ p * (1 + ρ ^ p) / 2 := by
  have p0 : (0 : ℝ) < p := mod_cast NeZero.pos p
  rw [← sub_le_iff_le_add, ← div_le_iff₀' p0]
  --> ⊢ (m.Λ p - K * ρ ^ p * (1 + ρ ^ p) / 2) / ↑p ≤ m.f
  refine m.le_f fun q r _ _ => ?_
  --> q r : ℕ;  x✝¹ : NeZero q;  x✝ : NeZero r
  --> ⊢ ↑q * ↑r * ((m.Λ p - K * ρ ^ p * (1 + ρ ^ p) / 2) / ↑p) ≤ log (torusZ m.w m.V q r)
  have := (m.Λ_le_Z p q).trans (m.Z_comm q p ▸ h.Z_le q p)
  --> this : ↑q * m.Λ p ≤ ↑p * m.Λ q + ↑q * (K * ρ ^ p * (1 + ρ ^ p) / 2)
  grw [← m.Λ_le_Z, mul_div, div_le_iff₀ p0]
  --> ⊢ ↑q * ↑r * (m.Λ p - K * ρ ^ p * (1 + ρ ^ p) / 2) ≤ ↑r * m.Λ q * ↑p
  linarith [mul_le_mul_of_nonneg_left this r.cast_nonneg]

lemma gapped : Gapped (m.T p) (ρ * top (m.T p)) := by
  obtain ⟨i, hi⟩ := m.exists_top p
  --> i : ZMod p → I;  hi : ev (m.T p) i = top (m.T p)
  refine ⟨i, hi, fun j e => ?_⟩
  --> j : ZMod p → I;  e : j ≠ i  ⊢ |ev (m.T p) j| ≤ ρ * top (m.T p)
  have ⟨_, K0, ρ0, ρ1⟩ := h
  --> mix✝ : Mixing m.w m.V K ρ;  K0 : 0 < K;  ρ0 : 0 < ρ;  ρ1 : ρ < 1
  have t0 := m.top_pos p
  --> t0 : 0 < top (m.T p)
  obtain ⟨y, y0, hy⟩ : ∃ y, 0 ≤ y ∧ y * top (m.T p) = ev (m.T p) j :=
    ⟨_, div_nonneg (ev_nonneg m.T_psd j) t0.le, div_mul_cancel₀ _ t0.ne'⟩
  have y1 : y ≤ 1 := (mul_le_iff_le_one_left t0).1 (hy ▸ ev_le_top j)
  suffices y ≤ ρ by grw [abs_of_nonneg (ev_nonneg m.T_psd j), ← hy, this]
  by_contra! H
  --> H : ρ < y  ⊢ False
  obtain ⟨n, hn, n0⟩ := (((tendsto_pow_atTop_atTop_of_one_lt ((one_lt_div ρ0).2 H)).eventually_gt_atTop (2 * K * p)).and
    (Filter.eventually_ne_atTop 0)).exists
  --> n : ℕ;  hn : 2 * K * ↑p < (y / ρ) ^ n;  n0 : n ≠ 0
  have : NeZero n := ⟨n0⟩
  have h1 : top (m.T p) ^ n * (1 + y ^ n) ≤ torusZ m.w m.V p n := by
    grw [mul_one_add, ← le_sub_iff_add_le', Z_eq, trace_sub m.T_symm hi, ← mul_pow, mul_comm, hy]
    --> ⊢ ev (m.T p) j ^ n ≤ ∑ j ∈ univ.erase i, ev (m.T p) j ^ n
    exact single_le_sum (fun j _ => pow_nonneg (ev_nonneg m.T_psd j) n) (by simpa)
  replace h1 := (log_le_log (by positivity) h1).trans (h.Z_le p n)
  --> h1 : log (top (m.T p) ^ n * (1 + y ^ n)) ≤ ↑n * m.Λ p + ↑p * (K * ρ ^ n * (1 + ρ ^ n) / 2)
  have h2 : 2 * y ^ n / (1 + 2) ≤ log (1 + y ^ n) := by
    grw [← le_log_one_add_of_nonneg (by positivity)]; gcongr; /-> ⊢ y ^ n ≤ 1 -/ exact pow_le_one₀ y0 y1
  grw [log_mul (by positivity) (by positivity), log_pow, Λ, add_le_add_right (pow_le_one₀ ρ0.le ρ1.le) 1] at h1
  --> h1 : ↑n * log (top (m.T p)) + log (1 + y ^ n) ≤ ↑n * log (top (m.T p)) + ↑p * (K * ρ ^ n * (1 + 1) / 2)
  rw [div_pow, lt_div_iff₀ (by positivity)] at hn
  --> hn : 2 * K * ↑p * ρ ^ n < y ^ n
  linarith [pow_nonneg y0 n]

end Mix
end Model
end Ising.Ctm
end

section -- Ctm.Norms
/-! Norms of blocks of `E`, and the gap of `∑ E i ⊗ E i`. -/

namespace Ising.Ctm
open Finset Real

variable {C : Cert} {θ n n' e0 b0 g0 e1 b1 f1 g1 j k : ℝ} {u : ℕ → ℝ} {E : ℕ → ℕ → ℕ → ℝ} {J a b c d : Finset ℕ}

theorem Op.of_frob (h : √(∑ i ∈ J, ∑ α ∈ a, ∑ β ∈ b, E i α β ^ 2) ≤ n) : Op E J a b n :=
  (sqrt_le_iff.1 h).imp_right fun h x => by
    --> ⊢ ∑ i ∈ J, ∑ α ∈ a, (∑ β ∈ b, E i α β * x β) ^ 2 ≤ n ^ 2 * ∑ β ∈ b, x β ^ 2
    grw [← h]
    --> ⊢ ∑ i ∈ J, ∑ α ∈ a, (∑ β ∈ b, E i α β * x β) ^ 2 ≤ (∑ i ∈ J, ∑ α ∈ a, ∑ β ∈ b, E i α β ^ 2) * ∑ β ∈ b, x β ^ 2
    simp only [sum_mul]
    --> ⊢ … ≤ ∑ x_1 ∈ J, ∑ x_2 ∈ a, ∑ i ∈ b, E x_1 x_2 i ^ 2 * ∑ β ∈ b, x β ^ 2
    exact sum_le_sum fun i _ => sum_le_sum fun α _ => (sum_mul_sq_le_sq_mul_sq b _ x).trans_eq (sum_mul ..)

lemma form_le (G : ℕ → ℕ → ℝ) (x : ℕ → ℝ) (hu : ∀ β ∈ b, 0 < u β) (hG : ∀ β ∈ b, ∀ γ ∈ b, G γ β = G β γ) :
    |∑ β ∈ b, ∑ γ ∈ b, G β γ * (x β * x γ)| ≤ ∑ β ∈ b, (∑ γ ∈ b, |G β γ| * u γ) * (x β ^ 2 / u β) := by
  grw [abs_sum_le_sum_abs, abs_sum_le_sum_abs]
  --> ⊢ ∑ i ∈ b, ∑ i_1 ∈ b, |G i i_1 * (x i * x i_1)| ≤ ∑ β ∈ b, (∑ γ ∈ b, |G β γ| * u γ) * (x β ^ 2 / u β)
  calc _ ≤ ∑ β ∈ b, ∑ γ ∈ b, (|G β γ| * u γ * (x β ^ 2 / u β) + |G γ β| * u β * (x γ ^ 2 / u γ)) / 2 := by
        gcongr with β hβ γ hγ
        --> β : ℕ;  hβ : β ∈ b;  γ : ℕ;  hγ : γ ∈ b
        --> ⊢ |G β γ * (x β * x γ)| ≤ (|G β γ| * u γ * (x β ^ 2 / u β) + |G γ β| * u β * (x γ ^ 2 / u γ)) / 2
        have := hu β hβ
        --> this : 0 < u β
        have := hu γ hγ
        --> this : 0 < u γ
        grw [hG β hβ γ hγ, abs_mul, abs_mul, ← sq_abs (x β),
          ← sq_abs (x γ)]
        --> ⊢ |G β γ| * (|x β| * |x γ|) ≤ (|G β γ| * u γ * (|x β| ^ 2 / u β) + |G β γ| * u β * (|x γ| ^ 2 / u γ)) / 2
        field_simp
        --> ⊢ |G β γ| * |x β| * |x γ| * u γ * u β * 2 ≤ |G β γ| * (|x β| ^ 2 * u γ ^ 2 + |x γ| ^ 2 * u β ^ 2)
        linarith only [(by positivity : 0 ≤ |G β γ| * (|x β| * u γ - |x γ| * u β) ^ 2)]
    _ = ∑ β ∈ b, (∑ γ ∈ b, |G β γ| * u γ) * (x β ^ 2 / u β) := by
        simp only [← sum_div, sum_add_distrib, sum_mul]
        --> ⊢ (∑ x_1 ∈ b, ∑ x_2 ∈ b, |G x_1 x_2| * u x_2 * (x x_1 ^ 2 / u x_1) + ∑ x_1 ∈ b, ∑ x_2 ∈ b, |G x_2 x_1| * u x_1 * (x x_2 ^ 2 / u x_2)) / 2 = ∑ x_1 ∈ b, ∑ i ∈ b, |G x_1 i| * u i * (x x_1 ^ 2 / u x_1)
        rw [sum_comm, add_self_div_two]

def app (E : ℕ → ℕ → ℕ → ℝ) (J a b : Finset ℕ) (x : ℕ → ℝ) : ℝ := ∑ i ∈ J, ∑ α ∈ a, (∑ β ∈ b, E i α β * x β) ^ 2

def gramRow (E : ℕ → ℕ → ℕ → ℝ) (J a b : Finset ℕ) (u : ℕ → ℝ) (β : ℕ) : ℝ := ∑ γ ∈ b, |∑ i ∈ J, ∑ α ∈ a, E i α β * E i α γ| * u γ

lemma app_le (E J a x) (hu : ∀ β ∈ b, 0 < u β) : app E J a b x ≤ ∑ β ∈ b, gramRow E J a b u β * (x β ^ 2 / u β) := by
  refine le_of_eq_of_le ?_ (le_of_abs_le (form_le _ x hu (by simp [mul_comm])))
  --> ⊢ app E J a b x = ∑ β ∈ b, ∑ γ ∈ b, (∑ i ∈ J, ∑ α ∈ a, E i α β * E i α γ) * (x β * x γ)
  simp only [app, sq, ← sum_product' J, sum_mul, mul_sum, sum_comm (s := J ×ˢ a)]
  --> ⊢ ∑ x_1 ∈ b, ∑ y ∈ b, ∑ x_2 ∈ J ×ˢ a, E x_2.1 x_2.2 y * x y * (E x_2.1 x_2.2 x_1 * x x_1) = ∑ x_1 ∈ b, ∑ x_2 ∈ b, ∑ i ∈ J ×ˢ a, E i.1 i.2 x_1 * E i.1 i.2 x_2 * (x x_1 * x x_2)
  congr! 3; /-> x✝² : ℕ;  a✝² : x✝² ∈ b;  x✝¹ : ℕ;  a✝¹ : x✝¹ ∈ b;  x✝ : ℕ × ℕ;  a✝ : x✝ ∈ J ×ˢ a  ⊢ E x✝.1 x✝.2 x✝¹ * x x✝¹ * (E x✝.1 x✝.2 x✝² * x x✝²) = E x✝.1 x✝.2 x✝² * E x✝.1 x✝.2 x✝¹ * (x x✝² * x x✝¹) -/ ring

lemma rows_le {r : ℕ → ℝ} (x : ℕ → ℝ) (hu : ∀ β ∈ b, 0 < u β ∧ r β ≤ n * u β) : ∑ β ∈ b, r β * (x β ^ 2 / u β) ≤ n * ∑ β ∈ b, x β ^ 2 := by
  rw [mul_sum]
  --> ⊢ ∑ β ∈ b, r β * (x β ^ 2 / u β) ≤ ∑ i ∈ b, n * x i ^ 2
  refine sum_le_sum fun β hβ => ?_
  --> β : ℕ;  hβ : β ∈ b  ⊢ r β * (x β ^ 2 / u β) ≤ n * x β ^ 2
  obtain ⟨h1, h2⟩ := hu β hβ
  --> h1 : 0 < u β;  h2 : r β ≤ n * u β
  grw [h2, mul_assoc, mul_div_cancel₀ _ h1.ne']

theorem Op.of_gram (u : ℕ → ℝ) (hn : 0 ≤ n)
    (hu : ∀ β ∈ b, 0 < u β ∧ ∑ γ ∈ b, |∑ i ∈ J, ∑ α ∈ a, E i α β * E i α γ| * u γ ≤ n ^ 2 * u β) : Op E J a b n :=
  ⟨hn, fun x => (app_le E J a x (hu · · |>.1)).trans (rows_le x hu)⟩

/-- Three forms that are large on different vectors. -/
def Joint (E : ℕ → ℕ → ℕ → ℝ) (J b : Finset ℕ) (j : ℝ) : Prop :=
  0 ≤ j ∧ ∀ x : ℕ → ℝ, |∑ β ∈ b, ∑ γ ∈ b, E 0 β γ * (x β * x γ)| + app E J {0} b x + 0.8 * app E J b b x ≤ j * ∑ β ∈ b, x β ^ 2

theorem Joint.of_rows (u : ℕ → ℝ) (hj : 0 ≤ j) (symm : ∀ β ∈ b, ∀ γ ∈ b, E 0 γ β = E 0 β γ)
    (hu : ∀ β ∈ b, 0 < u β ∧ ∑ γ ∈ b, |E 0 β γ| * u γ + gramRow E J {0} b u β + 0.8 * gramRow E J b b u β ≤ j * u β) : Joint E J b j := ⟨hj, fun x => by
  --> ⊢ |∑ β ∈ b, ∑ γ ∈ b, E 0 β γ * (x β * x γ)| + app E J {0} b x + 0.8 * app E J b b x ≤ j * ∑ β ∈ b, x β ^ 2
  have p (β h) := (hu β h).1
  --> p : ∀ β ∈ b, 0 < u β
  grw [form_le _ x p symm, app_le E J _ x p, app_le E J b x p, ← rows_le x hu]
  --> ⊢ ∑ β ∈ b, (∑ γ ∈ b, |E 0 β γ| * u γ) * (x β ^ 2 / u β) + ∑ β ∈ b, gramRow E J {0} b u β * (x β ^ 2 / u β) + 0.8 * ∑ β ∈ b, gramRow E J b b u β * (x β ^ 2 / u β) ≤ ∑ β ∈ b, (∑ γ ∈ b, |E 0 β γ| * u γ + gramRow E J {0} b u β + 0.8 * gramRow E J b b u β) * (x β ^ 2 / u β)
  simp only [add_mul, sum_add_distrib, mul_assoc, mul_sum, le_rfl]⟩

lemma abs_sum_mul_le {ι : Type} (s : Finset ι) (f g : ι → ℝ) : |∑ i ∈ s, f i * g i| ≤ √(∑ i ∈ s, f i ^ 2) * √(∑ i ∈ s, g i ^ 2) := by
  rw [← sqrt_mul (by positivity)]
  --> ⊢ |∑ i ∈ s, f i * g i| ≤ √((∑ i ∈ s, f i ^ 2) * ∑ i ∈ s, g i ^ 2)
  exact abs_le_sqrt (sum_mul_sq_le_sq_mul_sq ..)

noncomputable def bulk (E : ℕ → ℕ → ℕ → ℝ) (J : Finset ℕ) (α β : ℕ) : ℝ := √(∑ i ∈ J, E i α β ^ 2)

lemma gramRow_le (β) (hu : ∀ β, 0 ≤ u β) : gramRow E J a b u β ≤ ∑ α ∈ a, bulk E J α β * ∑ γ ∈ b, bulk E J α γ * u γ := by
  simp only [mul_sum, ← mul_assoc, sum_comm (s := a), ← sum_mul]
  --> ⊢ gramRow E J a b u β ≤ ∑ x ∈ b, (∑ i ∈ a, bulk E J i β * bulk E J i x) * u x
  refine sum_le_sum fun γ _ => mul_le_mul_of_nonneg_right ?_ (hu γ)
  --> γ : ℕ;  x✝ : γ ∈ b  ⊢ |∑ i ∈ J, ∑ α ∈ a, E i α β * E i α γ| ≤ ∑ i ∈ a, bulk E J i β * bulk E J i γ
  grw [sum_comm, abs_sum_le_sum_abs, abs_sum_mul_le]; /-> ⊢ ∑ i ∈ a, √(∑ i_1 ∈ J, E i_1 i β ^ 2) * √(∑ i_1 ∈ J, E i_1 i γ ^ 2) ≤ ∑ i ∈ a, bulk E J i β * bulk E J i γ -/ rfl

theorem Op.of_schur (u : ℕ → ℝ) (hn : 0 ≤ n) (p : ∀ α, 0 < u α) (symm : ∀ α ∈ a, ∀ β ∈ a, bulk E J α β = bulk E J β α)
    (hu : ∀ α ∈ a, ∑ β ∈ a, bulk E J α β * u β ≤ n * u α) : Op E J a a n := by
  refine .of_gram u hn fun β hβ => ⟨p β, (gramRow_le β (p · |>.le)).trans ?_⟩
  --> β : ℕ;  hβ : β ∈ a  ⊢ ∑ α ∈ a, bulk E J α β * ∑ γ ∈ a, bulk E J α γ * u γ ≤ n ^ 2 * u β
  grw [sq, mul_assoc, ← hu β hβ, mul_sum]
  --> ⊢ ∑ α ∈ a, bulk E J α β * ∑ γ ∈ a, bulk E J α γ * u γ ≤ ∑ i ∈ a, n * (bulk E J β i * u i)
  gcongr 1 with α hα
  --> α : ℕ;  hα : α ∈ a  ⊢ bulk E J α β * ∑ γ ∈ a, bulk E J α γ * u γ ≤ n * (bulk E J β α * u α)
  have : 0 ≤ bulk E J α β := sqrt_nonneg _
  grw [hu α hα, symm α hα β hβ, mul_left_comm]

theorem Op.append {l m r : ℕ} (h : Op E J a (Ico l m) n) (h' : Op E J a (Ico m r) n') (hl : l ≤ m) (hr : m ≤ r) :
    Op E J a (Ico l r) √(n ^ 2 + n' ^ 2) := by
  refine ⟨sqrt_nonneg _, fun x => ?_⟩
  --> x : ℕ → ℝ
  --> ⊢ ∑ i ∈ J, ∑ α ∈ a, (∑ β ∈ Ico l r, E i α β * x β) ^ 2 ≤ √(n ^ 2 + n' ^ 2) ^ 2 * ∑ β ∈ Ico l r, x β ^ 2
  replace h := h.2 x
  --> h : ∑ i ∈ J, ∑ α ∈ a, (∑ β ∈ Ico l m, E i α β * x β) ^ 2 ≤ n ^ 2 * ∑ β ∈ Ico l m, x β ^ 2
  replace h' := h'.2 x
  --> h' : ∑ i ∈ J, ∑ α ∈ a, (∑ β ∈ Ico m r, E i α β * x β) ^ 2 ≤ n' ^ 2 * ∑ β ∈ Ico m r, x β ^ 2
  rw [sq_sqrt (by positivity)]
  --> ⊢ ∑ i ∈ J, ∑ α ∈ a, (∑ β ∈ Ico l r, E i α β * x β) ^ 2 ≤ (n ^ 2 + n' ^ 2) * ∑ β ∈ Ico l r, x β ^ 2
  simp only [← sum_product' J, ← sum_Ico_consecutive _ hl hr, add_sq, sum_add_distrib, mul_assoc, ← mul_sum] at h h' ⊢
  --> h : ∑ x_1 ∈ J ×ˢ a, (∑ β ∈ Ico l m, E x_1.1 x_1.2 β * x β) ^ 2 ≤ n ^ 2 * ∑ β ∈ Ico l m, x β ^ 2
  --> h' : ∑ x_1 ∈ J ×ˢ a, (∑ β ∈ Ico m r, E x_1.1 x_1.2 β * x β) ^ 2 ≤ n' ^ 2 * ∑ β ∈ Ico m r, x β ^ 2
  --> ⊢ ∑ x_1 ∈ J ×ˢ a, (∑ β ∈ Ico l m, E x_1.1 x_1.2 β * x β) ^ 2 + 2 * ∑ x_1 ∈ J ×ˢ a, (∑ β ∈ Ico l m, E x_1.1 x_1.2 β * x β) * ∑ β ∈ Ico m r, E x_1.1 x_1.2 β * x β + ∑ x_1 ∈ J ×ˢ a, (∑ β ∈ Ico m r, E x_1.1 x_1.2 β * x β) ^ 2 ≤ (n ^ 2 + n' ^ 2) * (∑ β ∈ Ico l m, x β ^ 2 + ∑ β ∈ Ico m r, x β ^ 2)
  have := (sum_mul_sq_le_sq_mul_sq ..).trans (mul_le_mul h h' (by positivity) (by positivity))
  --> this : (∑ i ∈ J ×ˢ a, (∑ β ∈ Ico l m, E i.1 i.2 β * x β) * ∑ β ∈ Ico m r, E i.1 i.2 β * x β) ^ 2 ≤ (n ^ 2 * ∑ β ∈ Ico l m, x β ^ 2) * (n' ^ 2 * ∑ β ∈ Ico m r, x β ^ 2)
  rw [mul_mul_mul_comm, mul_comm (n ^ 2), mul_mul_mul_comm] at this
  --> this : … ≤ (n' ^ 2 * ∑ β ∈ Ico l m, x β ^ 2) * (n ^ 2 * ∑ β ∈ Ico m r, x β ^ 2)
  linarith only [h, h', two_mul_le_add_of_sq_le_mul (by positivity) (by positivity) this]

theorem Op.mono (h : Op E J a b n) (hn : n ≤ n') : Op E J a b n' :=
  ⟨h.1.trans hn, fun x => by have := h.1; /-> this : 0 ≤ n  ⊢ ∑ i ∈ J, ∑ α ∈ a, (∑ β ∈ b, E i α β * x β) ^ 2 ≤ n' ^ 2 * ∑ β ∈ b, x β ^ 2 -/ grw [h.2, hn]⟩

def blk (E : ℕ → ℕ → ℕ → ℝ) (X : ℕ → ℕ → ℝ) (J a b c d : Finset ℕ) : ℝ :=
  ∑ i ∈ J, ∑ α ∈ a, ∑ δ ∈ d, (∑ γ ∈ c, E i α γ * X γ δ) * ∑ β ∈ b, E i δ β * X α β

noncomputable def nrm (X : ℕ → ℕ → ℝ) (a b : Finset ℕ) : ℝ := √(∑ α ∈ a, ∑ β ∈ b, X α β ^ 2)

lemma Op.blk_le (X : ℕ → ℕ → ℝ) (h : Op E J a c n) (h' : Op E J d b n') : |blk E X J a b c d| ≤ n * nrm X c d * (n' * nrm X a b) := by
  refine abs_le_of_sq_le_sq ?_ (by unfold nrm; /-> ⊢ 0 ≤ n * √(∑ α ∈ c, ∑ β ∈ d, X α β ^ 2) * (n' * √(∑ α ∈ a, ∑ β ∈ b, X α β ^ 2)) -/ positivity [h.1, h'.1])
  --> ⊢ blk E X J a b c d ^ 2 ≤ (n * nrm X c d * (n' * nrm X a b)) ^ 2
  simp only [blk, ← sum_product' a d, ← sum_product' J, mul_pow, nrm]
  --> ⊢ (∑ x ∈ J ×ˢ a ×ˢ d, (∑ γ ∈ c, E x.1 x.2.1 γ * X γ x.2.2) * ∑ β ∈ b, E x.1 x.2.2 β * X x.2.1 β) ^ 2 ≤ n ^ 2 * √(∑ α ∈ c, ∑ β ∈ d, X α β ^ 2) ^ 2 * (n' ^ 2 * √(∑ α ∈ a, ∑ β ∈ b, X α β ^ 2) ^ 2)
  grw [sum_mul_sq_le_sq_mul_sq, sq_sqrt (by positivity), sq_sqrt (by positivity)]
  --> ⊢ (∑ i ∈ J ×ˢ a ×ˢ d, (∑ γ ∈ c, E i.1 i.2.1 γ * X γ i.2.2) ^ 2) * ∑ i ∈ J ×ˢ a ×ˢ d, (∑ β ∈ b, E i.1 i.2.2 β * X i.2.1 β) ^ 2 ≤ (n ^ 2 * ∑ α ∈ c, ∑ β ∈ d, X α β ^ 2) * (n' ^ 2 * ∑ α ∈ a, ∑ β ∈ b, X α β ^ 2)
  gcongr
  --> ⊢ ∑ i ∈ J ×ˢ a ×ˢ d, (∑ γ ∈ c, E i.1 i.2.1 γ * X γ i.2.2) ^ 2 ≤ n ^ 2 * ∑ α ∈ c, ∑ β ∈ d, X α β ^ 2
  · rw [sum_comm (s := c), mul_sum]
    --> ⊢ ∑ i ∈ J ×ˢ a ×ˢ d, (∑ γ ∈ c, E i.1 i.2.1 γ * X γ i.2.2) ^ 2 ≤ ∑ i ∈ d, n ^ 2 * ∑ x ∈ c, X x i ^ 2
    simpa only [sum_product, sum_comm (s := d)] using sum_le_sum fun δ (_ : δ ∈ d) => h.2 (X · δ)
  --> ⊢ ∑ i ∈ J ×ˢ a ×ˢ d, (∑ β ∈ b, E i.1 i.2.2 β * X i.2.1 β) ^ 2 ≤ n' ^ 2 * ∑ α ∈ a, ∑ β ∈ b, X α β ^ 2
  · rw [mul_sum]
    --> ⊢ ∑ i ∈ J ×ˢ a ×ˢ d, (∑ β ∈ b, E i.1 i.2.2 β * X i.2.1 β) ^ 2 ≤ ∑ i ∈ a, n' ^ 2 * ∑ β ∈ b, X i β ^ 2
    simpa only [sum_product, sum_comm (s := a)] using sum_le_sum fun α (_ : α ∈ a) => h'.2 (X α)

lemma blk_le (E X J a b c d) (h : 0 < k) : |blk E X J a b c d| ≤ (k * ∑ δ ∈ d, app E J a c (X · δ) + (∑ α ∈ a, app E J d b (X α)) / k) / 2 := by
  simp only [app, sum_comm (t := J), sum_comm (s := d) (t := a), mul_sum, sum_div, ← sum_add_distrib]
  --> ⊢ |blk E X J a b c d| ≤ ∑ x ∈ J, ∑ x_1 ∈ a, ∑ i ∈ d, (k * (∑ x_2 ∈ c, E x x_1 x_2 * X x_2 i) ^ 2 + (∑ β ∈ b, E x i β * X x_1 β) ^ 2 / k) / 2
  grw [blk, abs_sum_le_sum_abs, abs_sum_le_sum_abs, abs_sum_le_sum_abs]
  --> ⊢ ∑ i ∈ J, ∑ i_1 ∈ a, ∑ i_2 ∈ d, |(∑ γ ∈ c, E i i_1 γ * X γ i_2) * ∑ β ∈ b, E i i_2 β * X i_1 β| ≤ …
  gcongr 3
  --> i✝¹ : ℕ;  a✝² : i✝¹ ∈ J;  i✝ : ℕ;  a✝¹ : i✝ ∈ a;  i : ℕ;  a✝ : i ∈ d
  --> ⊢ |(∑ γ ∈ c, E i✝¹ i✝ γ * X γ i) * ∑ β ∈ b, E i✝¹ i β * X i✝ β| ≤ (k * (∑ x ∈ c, E i✝¹ i✝ x * X x i) ^ 2 + (∑ β ∈ b, E i✝¹ i β * X i✝ β) ^ 2 / k) / 2
  refine (le_div_iff₀' two_pos).2 (two_mul_le_add_of_sq_le_mul (by positivity) (by positivity) (le_of_eq ?_))
  --> ⊢ … ^ 2 = … * ((∑ β ∈ b, E i✝¹ i β * X i✝ β) ^ 2 / k)
  rw [sq_abs]; /-> ⊢ ((∑ γ ∈ c, E i✝¹ i✝ γ * X γ i) * ∑ β ∈ b, E i✝¹ i β * X i✝ β) ^ 2 = … -/ field

lemma sum_first {χ : ℕ} (h : 0 < χ) (f : ℕ → ℝ) : ∑ α ∈ range χ, f α = ∑ α ∈ {0}, f α + ∑ α ∈ Ico 1 χ, f α := by
  rw [sum_singleton, range_eq_Ico, sum_eq_sum_Ico_succ_bot h]

def border (E : ℕ → ℕ → ℕ → ℝ) (X : ℕ → ℕ → ℝ) (J b : Finset ℕ) : ℝ :=
  blk E X J {0} b {0} b + blk E X J b {0} b {0} + 2 * (blk E X J {0} b b {0} + blk E X J {0} b b b + blk E X J b b b {0})

lemma Blocks.le {χ : ℕ} (h : Blocks E χ J e1 b1 f1 g1) (hχ : 0 < χ) (symm : ∀ i ∈ J, ∀ α < χ, ∀ β < χ, E i α β = E i β α)
    (X : ℕ → ℕ → ℝ) : |blk E X J (range χ) (range χ) (range χ) (range χ) - (∑ i ∈ J, E i 0 0 ^ 2) * X 0 0 ^ 2 - border E X J (Ico 1 χ)| ≤
      2 * nrm X {0} {0} * b1 * (e1 * (nrm X {0} (Ico 1 χ) + nrm X (Ico 1 χ) {0}) + f1 * nrm X (Ico 1 χ) (Ico 1 χ)) + (g1 * nrm X (Ico 1 χ) (Ico 1 χ)) ^ 2 := by
  let s : Fin 2 → Finset ℕ := ![{0}, Ico 1 χ]
  have lt {a α} : α ∈ s a → α < χ := by fin_cases a <;> simp +contextual [s, hχ]
  have sw (a b c d) : blk E X J (s a) (s b) (s c) (s d) = blk E X J (s c) (s d) (s a) (s b) := sum_congr rfl fun i hi => by
    --> a b c d : Fin 2;  i : ℕ;  hi : i ∈ J
    --> ⊢ ∑ α ∈ s a, ∑ δ ∈ s d, (∑ γ ∈ s c, E i α γ * X γ δ) * ∑ β ∈ s b, E i δ β * X α β = ∑ α ∈ s c, ∑ δ ∈ s b, (∑ γ ∈ s a, E i α γ * X γ δ) * ∑ β ∈ s d, E i δ β * X α β
    simp only [sum_mul_sum, sum_comm (t := s c), sum_comm (s := s a) (t := s b), sum_comm (s := s d)]
    --> ⊢ ∑ x ∈ s c, ∑ y ∈ s b, ∑ x_1 ∈ s a, ∑ x_2 ∈ s d, E i x_1 x * X x x_2 * (E i x_2 y * X x_1 y) = ∑ x ∈ s c, ∑ x_1 ∈ s b, ∑ i_1 ∈ s a, ∑ j ∈ s d, E i x i_1 * X i_1 x_1 * (E i x_1 j * X x j)
    congr! 4 with γ hγ β hβ α hα δ hδ
    --> γ : ℕ;  hγ : γ ∈ s c;  β : ℕ;  hβ : β ∈ s b;  α : ℕ;  hα : α ∈ s a;  δ : ℕ;  hδ : δ ∈ s d
    --> ⊢ E i α γ * X γ δ * (E i δ β * X α β) = E i γ α * X α β * (E i β δ * X γ δ)
    rw [mul_comm, symm i hi α (lt hα) γ (lt hγ), symm i hi β (lt hβ) δ (lt hδ)]
    --> ⊢ E i δ β * X α β * (E i γ α * X γ δ) = E i γ α * X α β * (E i δ β * X γ δ)
    ring
  let n := ![![e1, b1], ![f1, g1]]
  have op (a b) : Op E J (s a) (s b) (n a b) := by fin_cases a <;> fin_cases b; /-> ⊢ Op E J (s ((fun i => i) ⟨0, ⋯⟩)) (s ((fun i => i) ⟨0, ⋯⟩)) (n ((fun i => i) ⟨0, ⋯⟩) ((fun i => i) ⟨0, ⋯⟩)) -/ exacts [h.1, h.2, h.3, h.4]
  have le (a b c d) := abs_le.1 ((op a c).blk_le X (op d b))
  --> le : ∀ (a b c d : Fin 2), -(n a c * nrm X (s c) (s d) * (n d b * nrm X (s a) (s b))) ≤ blk E X J (s a) (s b) (s c) (s d) ∧ blk E X J (s a) (s b) (s c) (s d) ≤ n a c * nrm X (s c) (s d) * (n d b * nrm X (s a) (s b))
  have e : blk E X J (range χ) (range χ) (range χ) (range χ) = ∑ a, ∑ b, ∑ c, ∑ d, blk E X J (s a) (s b) (s c) (s d) := by
    simp only [Fin.sum_univ_two, s, Matrix.cons_val, blk, sum_first hχ, mul_add, add_mul, sum_add_distrib]
    ring
  have e0 : (∑ i ∈ J, E i 0 0 ^ 2) * X 0 0 ^ 2 = blk E X J (s 0) (s 0) (s 0) (s 0) := by simp [s, blk, sum_mul, ← sq, mul_pow]
  simp only [e, e0, Fin.sum_univ_two, border, sw 0 0 0 1, sw 1 0 0 0, sw 1 1 0 0, sw 1 0 0 1, sw 1 1 0 1, sw 1 0 1 1, abs_le]
  have := And.intro (le 0 1 0 0) (.intro (le 0 0 1 0) (.intro (le 0 0 1 1) (le 1 1 1 1)) : _ ∧ _ ∧ _)
  simp only [s, n, Matrix.cons_val] at this ⊢
  constructor <;> linarith only [this]

lemma border_le {χ} (h0 : Blocks E χ {0} e0 b0 b0 g0) (h1 : Blocks E χ J e1 b1 f1 g1) (h : Joint E J (Ico 1 χ) j) (X) : let b := Ico 1 χ
    |border E X {0} b + border E X J b| ≤ (max e0 1 * j + b0 * b0 + e1 * g1) * (nrm X {0} b ^ 2 + nrm X b {0} ^ 2) +
      2 * b0 * g0 * (nrm X {0} b + nrm X b {0}) * nrm X b b + 2.5 * (b1 * nrm X b b) ^ 2 := by
  intro b
  --> b : Finset ℕ
  --> ⊢ |border E X {0} b + border E X J b| ≤ (max e0 1 * j + b0 * b0 + e1 * g1) * (nrm X {0} b ^ 2 + nrm X b {0} ^ 2) + 2 * b0 * g0 * (nrm X {0} b + nrm X b {0}) * nrm X b b + 2.5 * (b1 * nrm X b b) ^ 2
  have sq (a b) : nrm X a b ^ 2 = ∑ α ∈ a, ∑ β ∈ b, X α β ^ 2 := sq_sqrt (by positivity)
  have l (x) {v n} (e : v = E 0 0 0 * ∑ β ∈ b, ∑ γ ∈ b, E 0 β γ * (x β * x γ)) (f : n = ∑ β ∈ b, x β ^ 2) : |v| + (app E J {0} b x + 0.8 * app E J b b x) ≤ max e0 1 * (j * n) := by
    grw [e, f, ← h.2 x, add_assoc, mul_add, abs_mul, abs_le_of_sq_le_sq (a := E 0 0 0) (by simpa using h0.1.2 1) h0.1.1]
    --> ⊢ e0 * |∑ β ∈ b, ∑ γ ∈ b, E 0 β γ * (x β * x γ)| + … ≤ max e0 1 * |∑ β ∈ Ico 1 χ, ∑ γ ∈ Ico 1 χ, E 0 β γ * (x β * x γ)| + max e0 1 * (app E J {0} (Ico 1 χ) x + 0.8 * app E J (Ico 1 χ) (Ico 1 χ) x)
    exact add_le_add (by gcongr; simp) (le_mul_of_one_le_left (by unfold app; positivity) (by simp))
  have x := l (X 0) (v := blk E X {0} {0} b {0} b) (by simp [blk, mul_sum]; congr! 2; ring) ((sq {0} b).trans (by simp))
  --> x : |blk E X {0} {0} b {0} b| + (app E J {0} b (X 0) + 0.8 * app E J b b (X 0)) ≤ max e0 1 * (j * nrm X {0} b ^ 2)
  have y := l (X · 0) (v := blk E X {0} b {0} b {0}) (by simp [blk, mul_sum, sum_mul]; congr! 2; ring) ((sq b {0}).trans (by simp))
  --> y : |blk E X {0} b {0} b {0}| + ((app E J {0} b fun x => X x 0) + 0.8 * app E J b b fun x => X x 0) ≤ max e0 1 * (j * nrm X b {0} ^ 2)
  have z (X : ℕ → ℕ → ℝ) : ∑ α ∈ b, app E J {0} b (X α) ≤ _ := (sum_le_sum fun α _ => h1.2.2 (X α)).trans (mul_sum ..).ge
  --> z : ∀ (X : ℕ → ℕ → ℝ), ∑ α ∈ b, app E J {0} b (X α) ≤ b1 ^ 2 * ∑ i ∈ b, ∑ β ∈ Ico 1 χ, X i β ^ 2
  have z1 := z X; have z2 := z fun δ => (X · δ)
  --> z1 : ∑ α ∈ b, app E J {0} b (X α) ≤ b1 ^ 2 * ∑ i ∈ b, ∑ β ∈ Ico 1 χ, X i β ^ 2
  --> z2 : (∑ α ∈ b, app E J {0} b fun x => X x α) ≤ b1 ^ 2 * ∑ i ∈ b, ∑ β ∈ Ico 1 χ, X β i ^ 2
  rw [sum_comm] at z2
  --> z2 : (∑ α ∈ b, app E J {0} b fun x => X x α) ≤ b1 ^ 2 * ∑ y ∈ Ico 1 χ, ∑ x ∈ b, X y x ^ 2
  rw [← sq] at z1 z2
  --> z1 : ∑ α ∈ b, app E J {0} b (X α) ≤ b1 ^ 2 * nrm X b (Ico 1 χ) ^ 2
  --> z2 : (∑ α ∈ b, app E J {0} b fun x => X x α) ≤ b1 ^ 2 * nrm X (Ico 1 χ) b ^ 2
  have l1 := blk_le E X J {0} b b {0} one_pos
  --> l1 : |blk E X J {0} b b {0}| ≤ ((1 * ∑ δ ∈ {0}, app E J {0} b fun x => X x δ) + (∑ α ∈ {0}, app E J {0} b (X α)) / 1) / 2
  have l2 := blk_le E X J {0} b b b (k := 1.25) (by norm_num)
  --> l2 : |blk E X J {0} b b b| ≤ ((1.25 * ∑ δ ∈ b, app E J {0} b fun x => X x δ) + (∑ α ∈ {0}, app E J b b (X α)) / 1.25) / 2
  have l3 := blk_le E X J b b b {0} (k := 0.8) (by norm_num)
  --> l3 : |blk E X J b b b {0}| ≤ ((0.8 * ∑ δ ∈ {0}, app E J b b fun x => X x δ) + (∑ α ∈ b, app E J {0} b (X α)) / 0.8) / 2
  norm_num [div_eq_mul_inv] at l1 l2 l3
  --> l1 : |blk E X J {0} b b {0}| ≤ ((app E J {0} b fun x => X x 0) + app E J {0} b (X 0)) * (1 / 2)
  --> l2 : |blk E X J {0} b b b| ≤ ((5 / 4 * …) + app E J b b (X 0) * (4 / 5)) * (1 / 2)
  --> l3 : |blk E X J b b b {0}| ≤ ((4 / 5 * app E J b b fun x => X x 0) + (∑ α ∈ b, app E J {0} b (X α)) * (5 / 4)) * (1 / 2)
  have t (J) : |border E X J b| ≤ _ := (abs_add_three ..).trans (add_le_add le_rfl ((abs_mul ..).trans_le (mul_le_mul abs_two.le (abs_add_three ..) (abs_nonneg _) zero_le_two)))
  --> t : ∀ (J : Finset ℕ), |border E X J b| ≤ |blk E X J {0} b {0} b| + |blk E X J b {0} b {0}| + 2 * (|blk E X J {0} b b {0}| + |blk E X J {0} b b b| + |blk E X J b b b {0}|)
  grw [abs_add_le, t, t]
  --> ⊢ |blk E X {0} {0} b {0} b| + |blk E X {0} b {0} b {0}| + 2 * (|blk E X {0} {0} b b {0}| + |blk E X {0} {0} b b b| + |blk E X {0} b b b {0}|) + (|blk E X J {0} b {0} b| + |blk E X J b {0} b {0}| + 2 * (|blk E X J {0} b b {0}| + |blk E X J {0} b b b| + |blk E X J b b b {0}|)) ≤ …
  linarith! only [x, y, z1, z2, l1, l2, l3, h1.1.blk_le X h1.4, h1.4.blk_le X h1.1, h0.2.blk_le X h0.2, h0.2.blk_le X h0.4, h0.4.blk_le X h0.2, sq_nonneg (b0 * (nrm X {0} b - nrm X b {0}))]

lemma quad_le (hθ : 0 < θ) (h0 : 0 ≤ j) (h1 : 0 ≤ e1 * g1) (ξ x y z : ℝ) : 2 * ξ * ((e0 * b0 + e1 * b1) * (x + y) + (b0 * b0 + b1 * f1) * z) +
    (max e0 1 * j + b0 * b0 + e1 * g1) * (x ^ 2 + y ^ 2) + 2 * b0 * g0 * (x + y) * z + (g0 * g0 + g1 * g1 + 2.5 * b1 * b1) * z ^ 2 ≤ rate θ e0 b0 g0 e1 b1 f1 g1 j * θ * (ξ ^ 2 + x ^ 2 + (y ^ 2 + z ^ 2)) := by
  rw [mul_right_comm _ θ, ← div_le_iff₀ hθ]
  --> ⊢ (… + …) / θ ≤ rate θ e0 b0 g0 e1 b1 f1 g1 j * (ξ ^ 2 + x ^ 2 + (y ^ 2 + z ^ 2))
  unfold rate
  --> ⊢ … ≤ (have m01 := (e0 * b0 + e1 * b1) / θ; have m02 := (b0 * b0 + b1 * f1) / θ; have m11 := (max e0 1 * j + b0 * b0 + e1 * g1) / θ + 1e-4; have x := m11 + 2 * m01 ^ 2 / m11; have y := b0 * g0 / θ + m01 * m02 / m11; have z := (g0 * g0 + g1 * g1 + 2.5 * b1 * b1) / θ + m02 ^ 2 / m11; (x + z + √((x - z) ^ 2 + 8 * y ^ 2)) / 2) * (ξ ^ 2 + x ^ 2 + (y ^ 2 + z ^ 2))
  extract_lets m01 m02 m X Y Z
  --> m01 m02 m X Y Z : ℝ
  --> ⊢ … ≤ (X + Z + √((X - Z) ^ 2 + 8 * Y ^ 2)) / 2 * (ξ ^ 2 + x ^ 2 + (y ^ 2 + z ^ 2))
  have m0 : 0 < m := by positivity [mul_self_nonneg b0, mul_self_nonneg b1]
  clear_value (eX : X = _) (eY : Y = _) (eZ : Z = _) (e : m = _) (em1 : m01 = _) (em2 : m02 = _)
  --> eX : X = m + 2 * m01 ^ 2 / m;  eY : Y = b0 * g0 / θ + m01 * m02 / m
  --> eZ : Z = (g0 * g0 + g1 * g1 + 2.5 * b1 * b1) / θ + m02 ^ 2 / m
  --> e : m = (max e0 1 * j + b0 * b0 + e1 * g1) / θ + 1e-4;  em1 : m01 = (e0 * b0 + e1 * b1) / θ
  --> em2 : m02 = (b0 * b0 + b1 * f1) / θ
  have r1 := abs_le.1 (abs_le_sqrt (le_add_of_nonneg_right (by positivity) : _ ≤ (X - Z) ^ 2 + 8 * Y ^ 2))
  --> r1 : -√((X - Z) ^ 2 + 8 * Y ^ 2) ≤ X - Z ∧ X - Z ≤ √((X - Z) ^ 2 + 8 * Y ^ 2)
  have r2 := sq_sqrt (by positivity : 0 ≤ (X - Z) ^ 2 + 8 * Y ^ 2)
  --> r2 : √((X - Z) ^ 2 + 8 * Y ^ 2) ^ 2 = (X - Z) ^ 2 + 8 * Y ^ 2
  generalize √((X - Z) ^ 2 + 8 * Y ^ 2) = r at *
  --> r : ℝ;  r1 : -r ≤ X - Z ∧ X - Z ≤ r;  r2 : r ^ 2 = (X - Z) ^ 2 + 8 * Y ^ 2
  --> ⊢ … ≤ (X + Z + r) / 2 * (ξ ^ 2 + x ^ 2 + (y ^ 2 + z ^ 2))
  have p1 : 0 ≤ Z + r - X := by linarith only [r1]
  have p2 : 0 ≤ X + r - Z := by linarith only [r1]
  have : 2 * (2 * Y * (x + y) * z) ≤ (Z + r - X) * (x ^ 2 + y ^ 2) + (X + r - Z) * z ^ 2 :=
    two_mul_le_add_of_sq_le_mul (by positivity) (by positivity)
      (by linear_combination sq_nonneg (2 * Y * (x - y) * z) - (x ^ 2 + y ^ 2) * z ^ 2 * r2)
  have p3 : 2 * (ξ * (m01 * (x + y) + m02 * z)) ≤ m * ξ ^ 2 + (m01 * (x + y) + m02 * z) ^ 2 / m :=
    two_mul_le_add_of_sq_le_mul (by positivity) (by positivity) (le_of_eq (by field_simp))
  have p4 : 0 ≤ m01 ^ 2 / m * ((x - y) ^ 2 + 2 * ξ ^ 2) + (Z + r - X) / 2 * ξ ^ 2 + 0.0001 * (x ^ 2 + y ^ 2) := by positivity
  linear_combination this / 2 + p3 + p4 - (x ^ 2 + y ^ 2) * (e + eX) - 2 * ξ * ((x + y) * em1 + z * em2) - 2 * (x + y) * z * eY - z ^ 2 * eZ - ξ ^ 2 * eX

lemma Op.inner_le (x y : ℕ → ℝ) (h : Op E J a b n) (h' : Op E J a c n') :
    ∑ i ∈ J, ∑ α ∈ a, (∑ β ∈ b, E i α β * x β) * ∑ β ∈ c, E i α β * y β ≤ n * n' * (√(∑ β ∈ b, x β ^ 2) * √(∑ β ∈ c, y β ^ 2)) := by
  grw [← sum_product', sum_mul_le_sqrt_mul_sqrt (J ×ˢ a), sum_product, sum_product, h.2 x, h'.2 y]
  --> ⊢ √(n ^ 2 * ∑ β ∈ b, x β ^ 2) * √(n' ^ 2 * ∑ β ∈ c, y β ^ 2) ≤ …
  simp [h.1, h'.1, mul_mul_mul_comm]

theorem Cert.squares_le (hD : 0 < C.D) (hχ : 0 < C.χ) (h0 : Blocks C.E C.χ {0} e0 b0 b0 g0) (h1 : Blocks C.E C.χ (Ico 1 C.D) e1 b1 f1 g1)
    (h : ∑ i ∈ range C.D, ∑ α ∈ range C.χ, ∑ β ∈ range C.χ, C.E i α β ^ 2 ≤ n) : ∑ j ∈ range C.D, ∑ γ ∈ range C.χ, ∑ i ∈ range C.D, ∑ α ∈ range C.χ,
      (∑ β ∈ range C.χ, C.E i α β * C.E j γ β) ^ 2 ≤ squares n e0 b0 g0 e1 b1 f1 g1 := by
  unfold squares
  --> ⊢ … ≤ have x := e0 ^ 2 + b0 ^ 2 + (e1 ^ 2 + f1 ^ 2); have y := b0 ^ 2 + g0 ^ 2 + (b1 ^ 2 + g1 ^ 2); have m := e0 * b0 + b0 * g0 + e1 * b1 + f1 * g1; |x - y| * x + 2 * m ^ 2 + y * n
  extract_lets X Y m
  --> X Y m : ℝ  ⊢ … ≤ |X - Y| * X + 2 * m ^ 2 + Y * n
  have l {b c n1 n2 n3 n4 m1 m2 m3 m4} (x y : ℕ → ℝ) (h : _ ∧ _ ∧ _ ∧ _) (h' : _ ∧ _ ∧ _ ∧ _) : ∑ p ∈ C.rows, (∑ β ∈ b, C.E p.1 p.2 β * x β) * ∑ β ∈ c, C.E p.1 p.2 β * y β ≤
      (n1 * m1 + n2 * m2 + (n3 * m3 + n4 * m4)) * (√(∑ β ∈ b, x β ^ 2) * √(∑ β ∈ c, y β ^ 2)) :=
    (add_le_add (add_le_add (@Op.inner_le n1 m1 C.E {0} {0} b c x y h.1 h'.1) (@Op.inner_le n2 m2 C.E {0} (Ico 1 C.χ) b c x y h.2.1 h'.2.1))
      (add_le_add (@Op.inner_le n3 m3 C.E (Ico 1 C.D) {0} b c x y h.2.2.1 h'.2.2.1) (@Op.inner_le n4 m4 C.E (Ico 1 C.D) (Ico 1 C.χ) b c x y h.2.2.2 h'.2.2.2))).trans_eq'
      (by simp only [rows, sum_product, sum_first hD, sum_first hχ, sum_add_distrib]) |>.trans_eq (by ring)
  have u := And.intro h0.1 (.intro h0.3 (.intro h1.1 h1.3) : _ ∧ _ ∧ _)
  --> u : Op C.E {0} {0} {0} e0 ∧ Op C.E {0} (Ico 1 C.χ) {0} b0 ∧ Op C.E (Ico 1 C.D) {0} {0} e1 ∧ Op C.E (Ico 1 C.D) (Ico 1 C.χ) {0} f1
  have v := And.intro h0.2 (.intro h0.4 (.intro h1.2 h1.4) : _ ∧ _ ∧ _)
  --> v : Op C.E {0} {0} (Ico 1 C.χ) b0 ∧ Op C.E {0} (Ico 1 C.χ) (Ico 1 C.χ) g0 ∧ Op C.E (Ico 1 C.D) {0} (Ico 1 C.χ) b1 ∧ Op C.E (Ico 1 C.D) (Ico 1 C.χ) (Ico 1 C.χ) g1
  have l0 := l 1 1 u u
  --> l0 : ∑ p ∈ C.rows, (∑ β ∈ {0}, C.E p.1 p.2 β * 1 β) * ∑ β ∈ {0}, C.E p.1 p.2 β * 1 β ≤ (e0 * e0 + b0 * b0 + (e1 * e1 + f1 * f1)) * (√(∑ β ∈ {0}, 1 β ^ 2) * √(∑ β ∈ {0}, 1 β ^ 2))
  have l1 := l 1 (fun β => ∑ p ∈ C.rows, C.E p.1 p.2 0 * C.E p.1 p.2 β) u v
  --> l1 : ∑ p ∈ C.rows, (∑ β ∈ {0}, C.E p.1 p.2 β * 1 β) * ∑ β ∈ Ico 1 C.χ, C.E p.1 p.2 β * ∑ p ∈ C.rows, C.E p.1 p.2 0 * C.E p.1 p.2 β ≤ (e0 * b0 + b0 * g0 + (e1 * b1 + f1 * g1)) * (√(∑ β ∈ {0}, 1 β ^ 2) * √(∑ β ∈ Ico 1 C.χ, (∑ p ∈ C.rows, C.E p.1 p.2 0 * C.E p.1 p.2 β) ^ 2))
  have l2 := sum_le_sum fun p (_ : p ∈ C.rows) => l (C.E p.1 p.2) (C.E p.1 p.2) v v
  --> l2 : ∑ i ∈ C.rows, ∑ p ∈ C.rows, (∑ β ∈ Ico 1 C.χ, C.E p.1 p.2 β * C.E i.1 i.2 β) * ∑ β ∈ Ico 1 C.χ, C.E p.1 p.2 β * C.E i.1 i.2 β ≤ ∑ i ∈ C.rows, (b0 * b0 + g0 * g0 + (b1 * b1 + g1 * g1)) * (√(∑ β ∈ Ico 1 C.χ, C.E i.1 i.2 β ^ 2) * √(∑ β ∈ Ico 1 C.χ, C.E i.1 i.2 β ^ 2))
  simp only [← sum_product' (range C.D), ← rows.eq_1] at h ⊢
  --> h : ∑ x ∈ C.rows, ∑ β ∈ range C.χ, C.E x.1 x.2 β ^ 2 ≤ n
  --> ⊢ ∑ x ∈ C.rows, ∑ x_1 ∈ C.rows, (∑ β ∈ range C.χ, C.E x_1.1 x_1.2 β * C.E x.1 x.2 β) ^ 2 ≤ |X - Y| * X + 2 * m ^ 2 + Y * n
  simp (disch := positivity) only [sum_first hχ, sum_singleton, Pi.one_apply, one_pow, sqrt_one, mul_one, one_mul, ← sq, sq_sqrt, ← mul_sum, add_sq, sum_add_distrib] at l0 l1 l2 h ⊢
  --> l0 : ∑ x ∈ C.rows, C.E x.1 x.2 0 ^ 2 ≤ e0 ^ 2 + b0 ^ 2 + (e1 ^ 2 + f1 ^ 2)
  --> l1 : ∑ x ∈ C.rows, C.E x.1 x.2 0 * ∑ β ∈ Ico 1 C.χ, C.E x.1 x.2 β * … ≤ … * …
  --> l2 : ∑ x ∈ C.rows, ∑ x_1 ∈ C.rows, (∑ β ∈ Ico 1 C.χ, C.E x_1.1 x_1.2 β * C.E x.1 x.2 β) ^ 2 ≤ (b0 ^ 2 + g0 ^ 2 + (b1 ^ 2 + g1 ^ 2)) * ∑ i ∈ C.rows, ∑ β ∈ Ico 1 C.χ, C.E i.1 i.2 β ^ 2
  --> h : ∑ x ∈ C.rows, C.E x.1 x.2 0 ^ 2 + ∑ x ∈ C.rows, ∑ β ∈ Ico 1 C.χ, C.E x.1 x.2 β ^ 2 ≤ n
  --> ⊢ ∑ x ∈ C.rows, ∑ x_1 ∈ C.rows, (C.E x_1.1 x_1.2 0 * C.E x.1 x.2 0) ^ 2 + ∑ x ∈ C.rows, ∑ x_1 ∈ C.rows, 2 * (C.E x_1.1 x_1.2 0 * C.E x.1 x.2 0) * ∑ β ∈ Ico 1 C.χ, C.E x_1.1 x_1.2 β * C.E x.1 x.2 β + ∑ x ∈ C.rows, ∑ x_1 ∈ C.rows, (∑ β ∈ Ico 1 C.χ, C.E x_1.1 x_1.2 β * C.E x.1 x.2 β) ^ 2 ≤ |X - Y| * X + 2 * m ^ 2 + Y * n
  set S := ∑ β ∈ Ico 1 C.χ, (∑ p ∈ C.rows, C.E p.1 p.2 0 * C.E p.1 p.2 β) ^ 2 with e
  replace l1 : S ≤ _ := l1.trans_eq' (by simp only [e, sq, mul_sum _ _ (C.E ..), sum_mul, mul_assoc]; /-> ⊢ ∑ x ∈ C.rows, ∑ x_1 ∈ Ico 1 C.χ, ∑ i ∈ C.rows, C.E x.1 x.2 0 * (C.E x.1 x.2 x_1 * (C.E i.1 i.2 0 * C.E i.1 i.2 x_1)) = ∑ x ∈ Ico 1 C.χ, ∑ x_1 ∈ C.rows, ∑ i ∈ C.rows, C.E x_1.1 x_1.2 0 * (C.E x_1.1 x_1.2 x * (C.E i.1 i.2 0 * C.E i.1 i.2 x)) -/ exact sum_comm)
  --> l1 : S ≤ (e0 * b0 + b0 * g0 + (e1 * b1 + f1 * g1)) * √S
  trans (∑ p ∈ C.rows, C.E p.1 p.2 0 ^ 2) ^ 2 + 2 * S + Y * ∑ p ∈ C.rows, ∑ β ∈ Ico 1 C.χ, C.E p.1 p.2 β ^ 2
  --> ⊢ … ≤ (∑ p ∈ C.rows, C.E p.1 p.2 0 ^ 2) ^ 2 + 2 * S + Y * ∑ p ∈ C.rows, ∑ β ∈ Ico 1 C.χ, C.E p.1 p.2 β ^ 2
  · refine add_le_add (le_of_eq ?_) l2
    --> ⊢ ∑ x ∈ C.rows, ∑ x_1 ∈ C.rows, (C.E x_1.1 x_1.2 0 * C.E x.1 x.2 0) ^ 2 + ∑ x ∈ C.rows, ∑ x_1 ∈ C.rows, 2 * (C.E x_1.1 x_1.2 0 * C.E x.1 x.2 0) * ∑ β ∈ Ico 1 C.χ, C.E x_1.1 x_1.2 β * C.E x.1 x.2 β = (∑ p ∈ C.rows, C.E p.1 p.2 0 ^ 2) ^ 2 + 2 * S
    simp only [e, sq, sum_mul, mul_sum, sum_comm (s := Ico 1 C.χ)]
    --> ⊢ ∑ x ∈ C.rows, ∑ x_1 ∈ C.rows, C.E x_1.1 x_1.2 0 * C.E x.1 x.2 0 * (C.E x_1.1 x_1.2 0 * C.E x.1 x.2 0) + ∑ x ∈ C.rows, ∑ x_1 ∈ C.rows, ∑ i ∈ Ico 1 C.χ, … * (C.E x_1.1 x_1.2 i * C.E x.1 x.2 i) = ∑ x ∈ C.rows, ∑ i ∈ C.rows, C.E i.1 i.2 0 * C.E i.1 i.2 0 * (C.E x.1 x.2 0 * C.E x.1 x.2 0) + ∑ x ∈ C.rows, ∑ x_1 ∈ C.rows, ∑ i ∈ Ico 1 C.χ, 2 * (C.E x_1.1 x_1.2 0 * C.E x_1.1 x_1.2 i * (C.E x.1 x.2 0 * C.E x.1 x.2 i))
    congr! 3; ring; congr! 1; /-> x✝² : ℕ × ℕ;  a✝² : x✝² ∈ C.rows;  x✝¹ : ℕ × ℕ;  a✝¹ : x✝¹ ∈ C.rows;  x✝ : ℕ;  a✝ : x✝ ∈ Ico 1 C.χ  ⊢ 2 * (C.E x✝¹.1 x✝¹.2 0 * C.E x✝².1 x✝².2 0) * (C.E x✝¹.1 x✝¹.2 x✝ * C.E x✝².1 x✝².2 x✝) = 2 * (C.E x✝¹.1 x✝¹.2 0 * C.E x✝¹.1 x✝¹.2 x✝ * (C.E x✝².1 x✝².2 0 * C.E x✝².1 x✝².2 x✝)) -/ ring
  --> ⊢ (∑ p ∈ C.rows, C.E p.1 p.2 0 ^ 2) ^ 2 + 2 * S + Y * ∑ p ∈ C.rows, ∑ β ∈ Ico 1 C.χ, C.E p.1 p.2 β ^ 2 ≤ |X - Y| * X + 2 * m ^ 2 + Y * n
  replace l0 : _ ≤ X := l0
  --> l0 : ∑ x ∈ C.rows, C.E x.1 x.2 0 ^ 2 ≤ X
  nth_grw 2 [← l0]
  --> ⊢ … ≤ |X - Y| * ∑ x ∈ C.rows, C.E x.1 x.2 0 ^ 2 + 2 * m ^ 2 + Y * n
  grw [← le_abs_self]
  --> ⊢ … ≤ (X - Y) * ∑ x ∈ C.rows, C.E x.1 x.2 0 ^ 2 + 2 * m ^ 2 + Y * n
  linear_combination Y * h + (∑ p ∈ C.rows, C.E p.1 p.2 0 ^ 2) * l0 + 4 * l1 + 2 * sq_nonneg (m - √S) + 2 * sq_sqrt (x := S) (by positivity)

theorem Cert.gap (hD : 0 < C.D) (hχ : 0 < C.χ) (hθ : 0 < θ)
    (symm : ∀ i < C.D, ∀ α < C.χ, ∀ β < C.χ, C.E i α β = C.E i β α)
    (h0 : Blocks C.E C.χ {0} e0 b0 b0 g0) (h1 : Blocks C.E C.χ (Ico 1 C.D) e1 b1 f1 g1) (h : Joint C.E (Ico 1 C.D) (Ico 1 C.χ) j) :
    C.Gap (rate θ e0 b0 g0 e1 b1 f1 g1 j * θ) := by
  refine ⟨∑ i ∈ range C.D, C.E i 0 0 ^ 2, by positivity, fun X => ?_⟩
  --> X : ℕ → ℕ → ℝ
  --> ⊢ |∑ i ∈ range C.D, ∑ α ∈ range C.χ, ∑ δ ∈ range C.χ, (∑ γ ∈ range C.χ, C.E i α γ * X γ δ) * ∑ β ∈ range C.χ, C.E i δ β * X α β - (∑ i ∈ range C.D, C.E i 0 0 ^ 2) * X 0 0 ^ 2| ≤ rate θ e0 b0 g0 e1 b1 f1 g1 j * θ * ∑ α ∈ range C.χ, ∑ β ∈ range C.χ, X α β ^ 2
  refine le_of_eq_of_le (congrArg _ ?_) ((abs_add_three ..).trans ((add_le_add_three (h0.le hχ (by simpa using symm 0 hD) X)
    (h1.le hχ (fun i hi => symm i (mem_Ico.1 hi).2) X) (border_le h0 h1 h X)).trans (le_of_eq_of_le (by ring)
    ((@quad_le θ e0 b0 g0 e1 b1 f1 g1 j hθ h.1 (mul_nonneg h1.1.1 h1.4.1) (nrm X {0} {0}) (nrm X {0} (Ico 1 C.χ)) (nrm X (Ico 1 C.χ) {0}) (nrm X (Ico 1 C.χ) (Ico 1 C.χ))).trans_eq ?_))))
  --> ⊢ … = blk C.E X {0} (range C.χ) (range C.χ) (range C.χ) (range C.χ) - (∑ i ∈ {0}, C.E i 0 0 ^ 2) * X 0 0 ^ 2 - border C.E X {0} (Ico 1 C.χ) + (blk C.E X (Ico 1 C.D) (range C.χ) (range C.χ) (range C.χ) (range C.χ) - (∑ i ∈ Ico 1 C.D, C.E i 0 0 ^ 2) * X 0 0 ^ 2 - border C.E X (Ico 1 C.D) (Ico 1 C.χ)) + (border C.E X {0} (Ico 1 C.χ) + border C.E X (Ico 1 C.D) (Ico 1 C.χ))
  · rw [sum_first hD, sum_first hD, ← blk, ← blk]; /-> ⊢ … + … - (∑ α ∈ {0}, C.E α 0 0 ^ 2 + ∑ α ∈ Ico 1 C.D, C.E α 0 0 ^ 2) * X 0 0 ^ 2 = blk C.E X {0} (range C.χ) (range C.χ) (range C.χ) (range C.χ) - (∑ i ∈ {0}, C.E i 0 0 ^ 2) * X 0 0 ^ 2 - border C.E X {0} (Ico 1 C.χ) + (blk C.E X (Ico 1 C.D) (range C.χ) (range C.χ) (range C.χ) (range C.χ) - … - …) + … -/ ring
  --> ⊢ rate θ e0 b0 g0 e1 b1 f1 g1 j * θ * (nrm X {0} {0} ^ 2 + nrm X {0} (Ico 1 C.χ) ^ 2 + (nrm X (Ico 1 C.χ) {0} ^ 2 + nrm X (Ico 1 C.χ) (Ico 1 C.χ) ^ 2)) = …
  · simp (disch := positivity) only [nrm, sq_sqrt, sum_first hχ, sum_add_distrib]

end Ising.Ctm
end

section -- Ctm.Step
/-! Temple's inequality on a ring, and the bootstrap between the free energy and the gaps. -/

namespace Ising.Ctm
open Finset Real Matrix
set_option maxHeartbeats 200000

variable {S I χ : Type} [Fintype S] [Fintype I] [Fintype χ] [DecidableEq S] [DecidableEq I] [DecidableEq χ]
  {c : Corner S I χ} {θ g N K ρ b : ℝ} {p : ℕ} [NeZero p]

namespace Corner
namespace Scale
variable (H : c.Scale θ) (hp : Even p)
include H hp

lemma tT : Trial (c.T p) (mps p c.E) := ⟨c.T_symm, (H.t1.trace_pos hp).trans_eq c.T_mom.2.1.symm⟩

lemma a1_le : log (c.M1 ^ p).trace - log (c.M0 ^ p).trace ≤ c.Λ p := by
  simpa only [ray, c.T_mom, M0, M1, Model.Λ] using (H.tT hp).ray_le

lemma a2_le : log (c.M2 ^ p).trace - log (c.M1 ^ p).trace ≤ c.Λ p := by
  simpa [ell, c.T_mom, M2, M1, Model.Λ] using (H.tT hp).ell_le_top (by simpa using ev_nonneg c.T_psd) le_rfl

lemma ring (mix : c.Mix K ρ) (hb : ρ * exp (c.Λ p - (log (c.M1 ^ p).trace - log (c.M0 ^ p).trace)) ≤ b) (b1 : b < 1) :
    (1 - b) * c.Λ p ≤ log (c.M2 ^ p).trace - (1 + b) * log (c.M1 ^ p).trace + b * log (c.M0 ^ p).trace := by
  have := (H.tT hp).temple ((mix.gapped p).mono (by
    --> ⊢ ρ * top (c.T p) ≤ b * rexp (ray (c.T p) (mps p c.E))
    grw [← hb]
    --> ⊢ ρ * top (c.T p) ≤ ρ * rexp (c.Λ p - (log (c.M1 ^ p).trace - log (c.M0 ^ p).trace)) * rexp (ray (c.T p) (mps p c.E))
    simp [mul_assoc, ← exp_add, ray, c.T_mom, M0, M1, Model.Λ, exp_log (c.top_pos p)])) (hb.trans' (by positivity [mix.ρ0])) b1
  --> this : log (top (c.T p)) ≤ ray (c.T p) (mps p c.E) + ell (c.T p) (mps p c.E) / (1 - b)
  rw [← sub_le_iff_le_add', le_div_iff₀ (sub_pos.2 b1)] at this
  --> this : (log (top (c.T p)) - ray (c.T p) (mps p c.E)) * (1 - b) ≤ ell (c.T p) (mps p c.E)
  simp only [ell, ray, c.T_mom, M0, M1, M2, Model.Λ] at this ⊢
  --> this : (log (top (c.T p)) - (log (pair c.E (c.grow c.E) ^ p).trace - log (pair c.E c.E ^ p).trace)) * (1 - b) ≤ log (pair (c.grow c.E) (c.grow c.E) ^ p).trace - log (pair c.E (c.grow c.E) ^ p).trace - (log (pair c.E (c.grow c.E) ^ p).trace - log (pair c.E c.E ^ p).trace)
  --> ⊢ (1 - b) * log (top (c.T p)) ≤ log (pair (c.grow c.E) (c.grow c.E) ^ p).trace - (1 + b) * log (pair c.E (c.grow c.E) ^ p).trace + b * log (pair c.E c.E ^ p).trace
  linarith

end Scale

structure Good (c : Corner S I χ) (θ g N : ℝ) : Prop extends c.Scale θ where
  (g0 : 0 ≤ g) (g1 : g < 1)
  gap : Gapped c.M0 (g * θ)
  size : ∑ i, fro (c.E i) ≤ N * θ

structure Gaps (c : Corner S I χ) (h b j : ℝ) : Prop where
  (h0 : 0 ≤ h) (b0 : 0 ≤ b) (j0 : 0 ≤ j)
  (G0 : Gapped c.M0 (h * exp (ray c.M0 c.v0))) (G1 : Gapped c.M1 (h * exp (ray c.M1 c.v1))) (G2 : Gapped c.M2 (h * exp (ray c.M2 c.v2)))
  lower : log (top c.M2) - log (top c.M1) - c.f ≤ j
  upper : (1 - b) * c.f - log (top c.M2) + (1 + b) * log (top c.M1) - b * log (top c.M0) ≤ j

namespace Good
variable (H : c.Good θ g N)
include H

lemma a0_le (hp : Even p) : log (c.M0 ^ p).trace ≤ p * log (top c.M0) + N ^ 2 * g ^ (p - 2) := by
  have G := H.gap.mono (mul_le_mul_of_nonneg_left H.le_ray H.g0)
  --> G : Gapped c.M0 (g * rexp (ray c.M0 c.v0))
  obtain ⟨k, rfl⟩ := exists_add_of_le (Nat.le_of_dvd (NeZero.pos p) hp.two_dvd)
  --> k : ℕ;  hp : Even (2 + k)
  --> ⊢ log (c.M0 ^ (2 + k)).trace ≤ ↑(2 + k) * log (top c.M0) + N ^ 2 * g ^ (2 + k - 2)
  grw [H.t0.log_trace_le G H.g0 even_two (sq_nonneg N) _ (by simpa [parity_simps] using hp)]
  --> ⊢ ↑(2 + k) * log (top c.M0) + N ^ 2 * g ^ k ≤ ↑(2 + k) * log (top c.M0) + N ^ 2 * g ^ (2 + k - 2)
  · simp
  --> ⊢ (c.M0 ^ 2).trace - top c.M0 ^ 2 ≤ N ^ 2 * rexp (ray c.M0 c.v0) ^ 2
  have := H.pos
  --> this : 0 < θ
  have := sum_nonneg fun i (_ : i ∈ univ) => fro_nonneg (c.E i)
  --> this : 0 ≤ ∑ i, fro (c.E i)
  grw [c.trace_M0, H.size, ← H.le_ray, ← sq_nonneg (top c.M0), sub_zero, mul_pow]

theorem step (mix : c.Mix K ρ) (hp : Even p) {q l : ℕ} (hq : q = p + 2 * l) {η v0 h : ℝ} (η0 : 0 ≤ η) (hη : c.f ≤ c.Φ + η)
    (hv : ell c.M0 c.v0 ≤ v0) (gh : g ≤ h) (b1 : b < 1)
    (hh : 2 * (p * η + wind K ρ p) + junk g N v0 p + p * v0 ≤ log (1 + h ^ p))
    (hb : ρ * exp (q * η + wind K ρ q + junk g N v0 q) ≤ b) :
    c.Gaps h b ((h ^ q + N ^ 2 * g ^ (q - 2) + wind K ρ q) / q) := by
  have h0 := H.g0.trans gh
  --> h0 : 0 ≤ h
  have G := H.gap.mono (mul_le_mul_of_nonneg_left H.le_ray H.g0)
  --> G : Gapped c.M0 (g * rexp (ray c.M0 c.v0))
  have ⟨_, K0, ρ0, _⟩ := mix
  --> mix✝ : Mixing c.w c.V K ρ;  K0 : 0 < K;  ρ0 : 0 < ρ;  ρ1✝ : ρ < 1
  have g1 := sub_pos.2 H.g1
  --> g1 : 0 < 1 - g
  have : NeZero q := hq ▸ inferInstance
  have eq : Even q := hq ▸ hp.add (even_two_mul l)
  have U (p : ℕ) [NeZero p] : c.Λ p ≤ p * (c.Φ + η) + wind K ρ p := by grw [mix.Λ_le p, hη, wind]
  have A {p : ℕ} [NeZero p] (hp : Even p) : log (c.M0 ^ p).trace ≤ p * ray c.M0 c.v0 + junk g N v0 p := by
    grw [H.a0_le hp, H.t0.temple G H.g0 H.g1, hv, junk, mul_add, add_assoc]
  have r1 : ray c.M1 c.v1 = ray c.M0 c.v0 + c.Φ := by simp [Φ]
  have l0 := H.t0.ell_nonneg.trans hv
  --> l0 : 0 ≤ v0
  obtain ⟨G1, J1⟩ := H.t1.of_trace hp (NeZero.ne p) h0 (by
    --> ⊢ log (c.M1 ^ p).trace ≤ ↑p * ray c.M1 c.v1 + log (1 + h ^ p)
    rw [r1]
    --> ⊢ log (c.M1 ^ p).trace ≤ ↑p * (ray c.M0 c.v0 + c.Φ) + log (1 + h ^ p)
    linarith only [hh, U p, A hp, H.a1_le hp, (by unfold wind; positivity : 0 ≤ p * η + wind K ρ p + p * v0)])
  --> G1 : Gapped c.M1 (h * rexp (ray c.M1 c.v1))
  --> J1 : ∀ (k : ℕ), log (c.M1 ^ (p + 2 * k)).trace ≤ ↑(p + 2 * k) * log (top c.M1) + h ^ (p + 2 * k)
  obtain ⟨G2, J⟩ := H.t2.of_trace hp (NeZero.ne p) h0 (by
    --> ⊢ log (c.M2 ^ p).trace ≤ ↑p * ray c.M2 c.v2 + log (1 + h ^ p)
    grw [ray2, hv, ← H.t1.ell_nonneg]
    --> ⊢ log (c.M2 ^ p).trace ≤ ↑p * (ray c.M0 c.v0 + 2 * c.Φ + 0 - v0) + log (1 + h ^ p)
    linarith only [hh, U p, A hp, H.a1_le hp, H.a2_le hp])
  --> G2 : Gapped c.M2 (h * rexp (ray c.M2 c.v2))
  --> J : ∀ (k : ℕ), log (c.M2 ^ (p + 2 * k)).trace ≤ ↑(p + 2 * k) * log (top c.M2) + h ^ (p + 2 * k)
  have key := H.ring eq mix (hb.trans' (by
    --> ⊢ ρ * rexp (c.Λ q - (log (c.M1 ^ q).trace - log (c.M0 ^ q).trace)) ≤ ρ * rexp (↑q * η + wind K ρ q + junk g N v0 q)
    grw [← H.t1.le_log_trace eq, ← H.t1.ray_le, r1, U q, A eq]
    --> ⊢ ρ * rexp (↑q * (c.Φ + η) + wind K ρ q - (↑q * (ray c.M0 c.v0 + c.Φ) - (↑q * ray c.M0 c.v0 + junk g N v0 q))) ≤ …
    gcongr _ * exp ?_
    --> ⊢ ↑q * (c.Φ + η) + wind K ρ q - … ≤ ↑q * η + wind K ρ q + junk g N v0 q
    linarith only)) b1
  --> key : (1 - b) * c.Λ q ≤ log (c.M2 ^ q).trace - (1 + b) * log (c.M1 ^ q).trace + b * log (c.M0 ^ q).trace
  have b0 : 0 ≤ b := hb.trans' (by positivity)
  replace b1 := sub_pos.2 b1
  --> b1 : 0 < 1 - b
  have q0 : (0 : ℝ) < q := mod_cast NeZero.pos q
  specialize J l; specialize J1 l
  --> J1 : log (c.M1 ^ (p + 2 * l)).trace ≤ ↑(p + 2 * l) * log (top c.M1) + h ^ (p + 2 * l)
  --> J : log (c.M2 ^ (p + 2 * l)).trace ≤ ↑(p + 2 * l) * log (top c.M2) + h ^ (p + 2 * l)
  rw [← hq] at J J1
  --> J1 : log (c.M1 ^ q).trace ≤ ↑q * log (top c.M1) + h ^ q
  --> J : log (c.M2 ^ q).trace ≤ ↑q * log (top c.M2) + h ^ q
  have low := (H.a2_le eq).trans (mix.Λ_le q)
  --> low : log (c.M2 ^ q).trace - log (c.M1 ^ q).trace ≤ ↑q * c.f + K * ρ ^ q * (1 + ρ ^ q) / 2
  grw [J1, ← H.t2.le_log_trace eq, ← wind] at low
  --> low : ↑q * log (top c.M2) - (↑q * log (top c.M1) + h ^ q) ≤ ↑q * c.f + wind K ρ q
  grw [← c.f_le_Λ, J, ← H.t1.le_log_trace eq, H.a0_le eq] at key
  --> key : (1 - b) * (↑q * c.f) ≤ ↑q * log (top c.M2) + h ^ q - (1 + b) * (↑q * log (top c.M1)) + b * (↑q * log (top c.M0) + N ^ 2 * g ^ (q - 2))
  have w : 0 ≤ wind K ρ q := by unfold wind; /-> ⊢ 0 ≤ K * ρ ^ q * (1 + ρ ^ q) / 2 -/ positivity
  have n : 0 ≤ N ^ 2 * g ^ (q - 2) := by positivity [H.g0]
  exact ⟨h0, b0, by positivity, G.mono (by gcongr), G1, G2, (le_div_iff₀ q0).2 (by linear_combination low + n),
    (le_div_iff₀ q0).2 (by linear_combination key + w + (1 - b) * n)⟩

theorem gaps (mix : c.Mix K ρ) {v η : ℝ} (h0 : ell c.M0 c.v0 ≤ v) (h1 : ell c.M1 c.v1 ≤ v) (h2 : ell c.M2 c.v2 ≤ v) (η0 : 0 ≤ η) (hη : c.f ≤ c.Φ + η)
    {n G} (e : loop K ρ g N v η n = G) (ok : G 0 < 1 ∧ G 1 < 1) : c.Gaps (G 0) (G 1) (G 2) := by
  have ⟨_, K0, ρ0, _⟩ := mix
  --> mix✝ : Mixing c.w c.V K ρ;  K0 : 0 < K;  ρ0 : 0 < ρ;  ρ1✝ : ρ < 1
  have l0 := H.t0.ell_nonneg
  --> l0 : 0 ≤ ell c.M0 c.v0
  have v0 := l0.trans h0
  --> v0 : 0 ≤ v
  induction n using Nat.strong_induction_on generalizing η with | _ n ih
  --> ih : ∀ m < n, ∀ {η : ℝ}, 0 ≤ η → c.f ≤ c.Φ + η → loop K ρ g N v η m = G → c.Gaps (G 0) (G 1) (G 2)
  rw [funext (loop.eq_def K ρ g N v η n)] at e
  extract_lets p h y q b j at e
  --> p : ℕ;  h y : ℝ;  q : ℕ;  b j : ℝ
  --> e : (fun x => if n > 0 ∧ h < 1 ∧ b < 1 then loop K ρ g N v (min η ((3 * v / (1 - h) + j) / (1 - b))) (n - 1) x else if x = 0 then h else if x = 1 then b else j) = G
  have ep : Even p := (even_two_mul _).add even_two
  have p0 : NeZero p := ⟨Nat.succ_ne_zero _⟩
  obtain ⟨l, eq⟩ : ∃ l, q = p + 2 * l := ⟨_, rfl⟩
  clear_value q p
  have key (b1) : c.Gaps h b j := H.step mix ep eq η0 hη h0 (le_max_left ..) b1 (by
    --> b1 : b < 1  ⊢ 2 * (↑p * η + wind K ρ p) + junk g N v p + ↑p * v ≤ log (1 + h ^ p)
    have : 1 ≤ exp (2 * (p * η + wind K ρ p) + junk g N v p + p * v) := one_le_exp (by unfold wind junk; /-> ⊢ 0 ≤ 2 * (↑p * η + K * ρ ^ p * (1 + ρ ^ p) / 2) + (↑p * (v / (1 - g)) + N ^ 2 * g ^ (p - 2)) + ↑p * v -/ positivity [H.g0, sub_pos.2 H.g1])
    unfold h
    --> ⊢ … ≤ log (1 + max g (rexp (log (rexp (2 * (↑p * η + wind K ρ p) + junk g N v p + ↑p * v) - 1 + 0.1 ^ 36) / ↑p)) ^ p)
    grw [le_log_iff_exp_le (by positivity), ← le_max_right, ← exp_nat_mul, mul_div_cancel₀ _ (NeZero.ne _), exp_log] <;> linarith only [this]) le_rfl
  clear_value j b h
  by_cases go : n > 0 ∧ h < 1 ∧ b < 1
  swap; simp only [if_neg go] at e; subst e; exact key ok.2
  --> go : n > 0 ∧ h < 1 ∧ b < 1
  simp only [if_pos go] at e
  --> e : (fun x => loop K ρ g N v (min η ((3 * v / (1 - h) + j) / (1 - b))) (n - 1) x) = G
  obtain ⟨z, b0, j0, G0, -, G2, -, up⟩ := key go.2.2
  --> z : 0 ≤ h;  b0 : 0 ≤ b;  j0 : 0 ≤ j;  G0 : Gapped c.M0 (h * rexp (ray c.M0 c.v0))
  --> G2 : Gapped c.M2 (h * rexp (ray c.M2 c.v2))
  --> up : (1 - b) * c.f - log (top c.M2) + (1 + b) * log (top c.M1) - b * log (top c.M0) ≤ j
  have := sub_pos.2 go.2.1
  --> this : 0 < 1 - h
  have b1 := sub_pos.2 go.2.2
  --> b1 : 0 < 1 - b
  refine ih _ (Nat.sub_lt go.1 one_pos) (by positivity) ?_ e
  --> ⊢ c.f ≤ c.Φ + min η ((3 * v / (1 - h) + j) / (1 - b))
  grw [H.t2.temple G2 z go.2.1, H.t0.temple G0 z go.2.1, ← H.t1.ray_le, h0, h2, ray2, Φ] at up
  --> up : (1 - b) * c.f - (ray c.M0 c.v0 + 2 * (ray c.M1 c.v1 - ray c.M0 c.v0) + ell c.M1 c.v1 - ell c.M0 c.v0 + v / (1 - h)) + (1 + b) * ray c.M1 c.v1 - b * (ray c.M0 c.v0 + v / (1 - h)) ≤ j
  rw [add_min, le_min_iff, and_iff_right hη, ← sub_le_iff_le_add', le_div_iff₀ b1, Φ]
  --> ⊢ (c.f - (ray c.M1 c.v1 - ray c.M0 c.v0)) * (1 - b) ≤ 3 * v / (1 - h) + j
  linear_combination up + h1 + l0 + v / (1 - h) * b1.le + le_div_self v0 this (sub_le_self 1 z)

end Good
end Corner
end Ising.Ctm
end

section -- Ctm.Skip
/-! What takes the place of a residual that isn't measured. -/

namespace Ising.Ctm
open Finset Real Matrix
set_option maxHeartbeats 200000

variable {S I χ χ' : Type} [Fintype S] [Fintype I] [Fintype χ] [Fintype χ'] [DecidableEq S] [DecidableEq I] [DecidableEq χ] [DecidableEq χ'] {θ g N b δ ω n k x : ℝ}

lemma fro_smul (k : ℝ) (A : Matrix χ χ' ℝ) : fro (k • A) = k ^ 2 * fro A := by simp [fro_eq, mul_pow, mul_sum]

lemma fro_add (A B : Matrix χ χ' ℝ) : fro (A + B) = fro A + 2 * B.vec ⬝ᵥ A.vec + fro B := by
  simp [fro, vec_add, dotProduct_comm A.vec]; /-> ⊢ A.vec ⬝ᵥ A.vec + B.vec ⬝ᵥ A.vec + (B.vec ⬝ᵥ A.vec + B.vec ⬝ᵥ B.vec) = A.vec ⬝ᵥ A.vec + 2 * B.vec ⬝ᵥ A.vec + B.vec ⬝ᵥ B.vec -/ ring

lemma fro_sub (A B : Matrix χ χ' ℝ) : fro (A - B) = fro A - 2 * B.vec ⬝ᵥ A.vec + fro B := by
  simp [fro, vec_sub, dotProduct_comm A.vec]; /-> ⊢ A.vec ⬝ᵥ A.vec - B.vec ⬝ᵥ A.vec - (B.vec ⬝ᵥ A.vec - B.vec ⬝ᵥ B.vec) = A.vec ⬝ᵥ A.vec - 2 * B.vec ⬝ᵥ A.vec + B.vec ⬝ᵥ B.vec -/ ring

lemma eq_zero_of_fro {A : Matrix χ χ' ℝ} (h : fro A ≤ 0) : A = 0 := by simpa [fro] using h.antisymm (fro_nonneg A)

lemma exists_sqrt {A : Matrix χ χ ℝ} (h : A.PosSemidef) : ∃ P : Matrix χ χ ℝ, P.PosSemidef ∧ P * P = A := by
  obtain ⟨a, p, U, o, o', e⟩ := exists_diagonal (M := A) h.1
  --> a : χ → ℝ;  p : A.PosSemidef → ∀ (i : χ), 0 ≤ a i;  U : Matrix χ χ ℝ;  o : Uᵀ * U = 1
  --> o' : U * Uᵀ = 1;  e : Uᵀ * A * U = diagonal a
  refine ⟨U * diagonal (fun i => √(a i)) * Uᵀ, (PosSemidef.diagonal fun _ => sqrt_nonneg _).mul_mul_conjTranspose_same U, ?_⟩
  --> ⊢ (U * diagonal fun i => √(a i)) * Uᵀ * ((U * diagonal fun i => √(a i)) * Uᵀ) = A
  simp only [mul_assoc, ← mul_assoc Uᵀ U, o, one_mul, ← mul_assoc (diagonal _), diagonal_mul_diagonal, mul_self_sqrt (p h _)]
  --> ⊢ U * ((diagonal fun i => a i) * Uᵀ) = A
  simp only [← e, mul_assoc, ← mul_assoc U Uᵀ, o', one_mul, mul_one]

lemma sylvester {A : Matrix χ χ ℝ} {B : Matrix χ' χ' ℝ} (hA : A.PosSemidef) (hB : B.PosSemidef) (X : Matrix χ χ' ℝ) :
    fro (A * X) + fro (X * B) ≤ fro (A * X + X * B) := by
  obtain ⟨P, hP, rfl⟩ := exists_sqrt hA
  --> P : Matrix χ χ ℝ;  hP : P.PosSemidef;  hA : (P * P).PosSemidef
  --> ⊢ fro (P * P * X) + fro (X * B) ≤ fro (P * P * X + X * B)
  have : 0 ≤ (P * X * B * (P * X)ᵀ).trace := (hB.mul_mul_conjTranspose_same _).trace_nonneg
  rw [Matrix.mul_assoc, trace_mul_comm] at this
  --> this : 0 ≤ (B * (P * X)ᵀ * (P * X)).trace
  simpa [fro_add, vec_dotProduct_vec, psd_symm hP, psd_symm hB, Matrix.mul_assoc] using this

lemma intertwine {A : Matrix χ χ ℝ} {B : Matrix χ' χ' ℝ} (hA : A.PosSemidef) (hB : B.PosSemidef) (Y : Matrix χ χ' ℝ) :
    fro (A * Y - Y * B) ≤ 1.25 * fro (A * A - Y * Yᵀ) + 5 * fro (Yᵀ * Y - B * B) := by
  obtain ⟨P, hP, e⟩ := exists_sqrt (A := Y * Yᵀ) (posSemidef_self_mul_conjTranspose Y)
  --> P : Matrix χ χ ℝ;  hP : P.PosSemidef;  e : P * P = Y * Yᵀ
  obtain ⟨R, hR, e'⟩ := exists_sqrt (A := Yᵀ * Y) (posSemidef_conjTranspose_mul_self Y)
  --> R : Matrix χ' χ' ℝ;  hR : R.PosSemidef;  e' : R * R = Yᵀ * Y
  have PR : P * Y = Y * R := by
    obtain ⟨K, hK⟩ : ∃ K, P * Y - Y * R = K := ⟨_, rfl⟩
    have h : fro (P * K) + fro (K * R) ≤ 0 := (sylvester hP hR K).trans (by
      --> ⊢ fro (P * K + K * R) ≤ 0
      rw [← hK, Matrix.mul_sub, ← Matrix.mul_assoc, e]
      --> ⊢ fro (Y * Yᵀ * Y - P * (Y * R) + (P * Y - Y * R) * R) ≤ 0
      simp [Matrix.sub_mul, Matrix.mul_assoc, e', fro])
    have h1 := eq_zero_of_fro (le_of_add_le_of_nonneg_left h (fro_nonneg _))
    --> h1 : P * K = 0
    have h2 := eq_zero_of_fro (le_of_add_le_of_nonneg_right h (fro_nonneg _))
    --> h2 : K * R = 0
    refine sub_eq_zero.1 (eq_zero_of_fro ?_)
    --> ⊢ fro (P * Y - Y * R) ≤ 0
    rw [fro_trace]
    --> ⊢ ((P * Y - Y * R)ᵀ * (P * Y - Y * R)).trace ≤ 0
    nth_rw 2 [hK]
    --> ⊢ ((P * Y - Y * R)ᵀ * K).trace ≤ 0
    simp [Matrix.sub_mul, trace_mul_comm R, psd_symm hP, psd_symm hR, Matrix.mul_assoc, h1, h2]
  have h1 := sylvester hA hP (A - P)
  --> h1 : fro (A * (A - P)) + fro ((A - P) * P) ≤ fro (A * (A - P) + (A - P) * P)
  have h2 := sylvester hR hB (R - B)
  --> h2 : fro (R * (R - B)) + fro ((R - B) * B) ≤ fro (R * (R - B) + (R - B) * B)
  rw [show A * (A - P) + (A - P) * P = A * A - P * P by noncomm_ring, e] at h1
  --> h1 : fro (A * (A - P)) + fro ((A - P) * P) ≤ fro (A * A - Y * Yᵀ)
  rw [show R * (R - B) + (R - B) * B = R * R - B * B by noncomm_ring, e'] at h2
  --> h2 : fro (R * (R - B)) + fro ((R - B) * B) ≤ fro (Yᵀ * Y - B * B)
  rw [show A * Y - Y * B = (A - P) * Y + Y * (R - B) by simp [Matrix.sub_mul, Matrix.mul_sub, PR]]
  --> ⊢ fro ((A - P) * Y + Y * (R - B)) ≤ 1.25 * fro (A * A - Y * Yᵀ) + 5 * fro (Yᵀ * Y - B * B)
  generalize A - P = D, R - B = D' at *
  --> D : Matrix χ χ ℝ;  D' : Matrix χ' χ' ℝ;  h1 : fro (A * D) + fro (D * P) ≤ fro (A * A - Y * Yᵀ)
  --> h2 : fro (R * D') + fro (D' * B) ≤ fro (Yᵀ * Y - B * B)
  --> ⊢ fro (D * Y + Y * D') ≤ 1.25 * fro (A * A - Y * Yᵀ) + 5 * fro (Yᵀ * Y - B * B)
  have e1 : fro (D * P)ᵀ = fro (D * Y)ᵀ := by
    simp only [fro_trace, transpose_mul, transpose_transpose, ← Matrix.mul_assoc]
    --> ⊢ (D * P * Pᵀ * Dᵀ).trace = (D * Y * Yᵀ * Dᵀ).trace
    simp only [Matrix.mul_assoc D, psd_symm hP, e]
  have e2 : fro (R * D') = fro (Y * D') := by
    simp only [fro_trace, transpose_mul, ← Matrix.mul_assoc]
    --> ⊢ (D'ᵀ * Rᵀ * R * D').trace = (D'ᵀ * Yᵀ * Y * D').trace
    simp only [Matrix.mul_assoc D'ᵀ, psd_symm hR, e']
  simp only [fro_transpose] at e1
  --> e1 : fro (D * P) = fro (D * Y)
  have := fro_nonneg (D * Y - (4 : ℝ) • (Y * D'))
  --> this : 0 ≤ fro (D * Y - 4 • (Y * D'))
  rw [fro_sub, fro_smul, vec_smul, smul_dotProduct, smul_eq_mul] at this
  --> this : 0 ≤ fro (D * Y) - 2 * (4 * (Y * D').vec ⬝ᵥ (D * Y).vec) + 4 ^ 2 * fro (Y * D')
  linarith [fro_nonneg (A * D), fro_nonneg (D' * B), fro_add (D * Y) (Y * D')]

namespace Trial
variable {M : Matrix χ χ ℝ} {v : χ → ℝ} (t : Trial M v)
include t

lemma le_slope (G : Gapped M (b * exp (ray M v))) (b0 : 0 ≤ b) (b1 : b < 1) (u) : u * (log (top M) - ray M v - ell M v) ≤ slope b 0 u * ell M v := by
  have := t.ell_nonneg; have := sub_pos.2 b1
  --> this✝ : 0 ≤ ell M v;  this : 0 < 1 - b
  unfold slope
  --> ⊢ u * (log (top M) - ray M v - ell M v) ≤ max (u * (b + 0) / (1 - b)) (-u * (b + 0) / (1 + b + 0)) * ell M v
  rcases le_total 0 u with h | h
  --> h : 0 ≤ u
  · grw [← le_max_left, t.temple G b0 b1]; /-> ⊢ u * (ray M v + ell M v / (1 - b) - ray M v - ell M v) ≤ u * (b + 0) / (1 - b) * ell M v -/ exact le_of_eq (by field)
  --> h : u ≤ 0
  obtain ⟨i, e, G⟩ := G
  --> i : χ;  e : ev M i = top M;  G : ∀ (j : χ), j ≠ i → |ev M j| ≤ b * rexp (ray M v)
  have l := t.ell_le_top (b := b) (fun j => by
    --> j : χ  ⊢ 0 ≤ ev M j + b * rexp (ray M v)
    by_cases k : j = i
    --> k : j = i
    · rw [k, e]; /-> ⊢ 0 ≤ top M + b * rexp (ray M v) -/ positivity [t.top_pos]
    --> k : ¬j = i
    linarith only [abs_le.1 (G j k)]) b0
  --> l : ray M v + ell M v / (1 + b) ≤ log (top M)
  grw [← le_max_right]
  --> ⊢ u * (log (top M) - ray M v - ell M v) ≤ -u * (b + 0) / (1 + b + 0) * ell M v
  linear_combination (norm := exact le_of_eq (by field)) mul_le_mul_of_nonpos_left l h

lemma le_ell (d : δ ≤ 0.001) (hl : ell M v ≤ δ) (hn : ω * mom M v 0 = exp n) (n1 : n ≤ δ) (hk : k * exp (ray M v) = exp x) (hx : |x| ≤ 3 * δ) :
    ω * mom M (k • M *ᵥ v - v) 0 ≤ 1.02 * ell M v + 10 * δ ^ 2 := by
  have l0 := t.ell_nonneg
  --> l0 : 0 ≤ ell M v
  have l {y} (h : |y| ≤ 3 * δ) : |exp y - 1| ≤ 1.003 * |y| := by
    have := (abs_sub_abs_le_abs_sub ..).trans (abs_exp_sub_one_sub_id_le (x := y) (by linarith only [h, d]))
    --> this : |rexp y - 1| - |y| ≤ y ^ 2
    nlinarith only [this, h, d, abs_nonneg y, sq_abs y]
  have e {y} (h : y ≤ 3 * δ) : exp y ≤ 1.004 := by grw [h, d, exp_bound_div_one_sub_of_interval] <;> norm_num
  trans exp n * (exp x ^ 2 * (exp (ell M v) - 1) + |exp x - 1| ^ 2)
  --> ⊢ ω * mom M (k • M *ᵥ v - v) 0 ≤ rexp n * (rexp x ^ 2 * (rexp (ell M v) - 1) + |rexp x - 1| ^ 2)
  · rw [sq_abs, ← hn, ← hk, ell, exp_sub, exp_sub, t.exp_ray, exp_log t.pos1, exp_log t.pos2, show mom M (_ - _) 0 = k ^ 2 * mom M v 2 - 2 * k * mom M v 1 + mom M v 0 by
      simp [mom_zero, mom_one, mom_two t.symm, dotProduct_comm _ v]; /-> ⊢ k * (k * M *ᵥ v ⬝ᵥ M *ᵥ v - v ⬝ᵥ M *ᵥ v) - (k * v ⬝ᵥ M *ᵥ v - v ⬝ᵥ v) = k ^ 2 * M *ᵥ v ⬝ᵥ M *ᵥ v - 2 * k * v ⬝ᵥ M *ᵥ v + v ⬝ᵥ v -/ ring]
    --> ⊢ ω * (k ^ 2 * mom M v 2 - 2 * k * mom M v 1 + mom M v 0) ≤ ω * mom M v 0 * ((k * (mom M v 1 / mom M v 0)) ^ 2 * (mom M v 2 / mom M v 1 / (mom M v 1 / mom M v 0) - 1) + (k * (mom M v 1 / mom M v 0) - 1) ^ 2)
    exact le_of_eq (by field [t.pos0.ne', t.pos1.ne'])
  --> ⊢ rexp n * (rexp x ^ 2 * (rexp (ell M v) - 1) + |rexp x - 1| ^ 2) ≤ 1.02 * ell M v + 10 * δ ^ 2
  grw [le_of_abs_le (l (y := ell M v) (by linarith only [abs_of_nonneg l0, l0, hl])), abs_of_nonneg l0, l hx, hx, e (y := n) (by linarith only [n1, l0, hl]), e (le_of_abs_le hx)]
  --> ⊢ 1.004 * (1.004 ^ 2 * (1.003 * ell M v) + (1.003 * (3 * δ)) ^ 2) ≤ 1.02 * ell M v + 10 * δ ^ 2
  linarith only [sq_nonneg δ, l0]

end Trial

theorem Corner.Good.lower {c : Corner S I χ} (H : c.Good θ g N) : ray c.M1 c.v1 - log (top c.M0) ≤ c.f := c.le_f_of_Λ (N ^ 2) fun n => by
  --> ⊢ ↑(2 * n + 2) * (ray c.M1 c.v1 - log (top c.M0)) ≤ c.Λ (2 * n + 2) + N ^ 2
  have hp : Even (2 * n + 2) := by simp [parity_simps]
  grw [← H.a1_le hp, H.a0_le hp, ← H.t1.le_log_trace hp, ← H.t1.ray_le, pow_le_one₀ H.g0 H.g1.le]
  --> ⊢ … ≤ ↑(2 * n + 2) * ray c.M1 c.v1 - (↑(2 * n + 2) * log (top c.M0) + N ^ 2 * 1) + N ^ 2
  linarith

end Ising.Ctm
end

section -- Ctm.Main
/-! Bounds on the free energy from a certificate. `Cert.gap` and the lemmas about `Op` are in `Ctm.Norms`. -/

namespace Ising.Ctm
open Finset Real Matrix Probe
set_option maxHeartbeats 200000
noncomputable section

variable {C : Cert} {θ g K ρ N N2 N' N2' δ η z : ℝ} {q D k : ℕ} {w : ℕ → ℝ} {R : ℕ → ℕ → ℝ}

section
variable (hq : 0 < q) (hw : ∀ s < q, 0 < w s) (hV : ∀ s < q, ∀ s' < q, 0 < ∑ i ∈ range D, R s i * R s' i)

def model : Model (Fin q) (Fin D) :=
  ⟨(w ·), (R · ·), ⟨0, hq⟩, fun s => hw s s.2, fun s s' => (hV s s.2 s' s'.2).trans_eq (sum_range _)⟩

lemma model_V : (fun s s' : Fin q => ∑ i ∈ range D, R s i * R s' i) = (model hq hw hV).V := funext₂ fun _ _ => sum_range _

include hq hw hV in
theorem torus_bounds (L : ℕ) [NeZero L] :
    let w (s : Fin q) := w s
    let V (s s' : Fin q) := ∑ i ∈ range D, R s i * R s' i
    exp (L ^ 2 * freeEnergy w V) ≤ torusZ w V L L ∧ (Mixing w V K ρ → 0 < K → 0 < ρ → ρ < 1 →
      torusZ w V L L ≤ exp (L ^ 2 * freeEnergy w V + 2 * L * wind K ρ L)) := by
  rw [model_V hq hw hV, sq]
  --> ⊢ let w_1 := fun s => w ↑s; let V := (model hq hw hV).V; rexp (↑L * ↑L * freeEnergy w_1 V) ≤ torusZ w_1 V L L ∧ (Mixing w_1 V K ρ → 0 < K → 0 < ρ → ρ < 1 → torusZ w_1 V L L ≤ rexp (↑L * ↑L * freeEnergy w_1 V + 2 * ↑L * wind K ρ L))
  let m := model hq hw hV
  refine ⟨(le_log_iff_exp_le (m.Z_pos L L)).1 (m.f_le_Z L L), fun a b c d => (log_le_iff_le_exp (m.Z_pos L L)).1 ?_⟩
  --> a : Mixing (fun s => w ↑s) (model hq hw hV).V K ρ;  b : 0 < K;  c : 0 < ρ;  d : ρ < 1
  --> ⊢ log (torusZ m.w m.V L L) ≤ ↑L * ↑L * freeEnergy (fun s => w ↑s) (model hq hw hV).V + 2 * ↑L * wind K ρ L
  have mix : m.Mix K ρ := ⟨a, b, c, d⟩
  change _ ≤ L * L * m.f + _
  --> ⊢ log (torusZ m.w m.V L L) ≤ ↑L * ↑L * m.f + 2 * ↑L * wind K ρ L
  grw [mix.Z_le L L, mix.Λ_le L, wind]
  --> ⊢ ↑L * (↑L * m.f + K * ρ ^ L * (1 + ρ ^ L) / 2) + ↑L * (K * ρ ^ L * (1 + ρ ^ L) / 2) ≤ ↑L * ↑L * m.f + 2 * ↑L * (K * ρ ^ L * (1 + ρ ^ L) / 2)
  linarith only

end

namespace Cert

lemma pos (h : 0 < C.Z11) : 0 < C.q ∧ 0 < C.D ∧ 0 < C.χ := by
  refine ⟨?_, ?_, ?_⟩ <;> exact Nat.pos_of_ne_zero fun e => by simp [Z11, F, e] at h

def weighed (C : Cert) (k : ℕ) (M : ℕ × ℕ → ℕ × ℕ → ℝ) : ℝ := C.ω k * ∑ x ∈ C.space ((k + 1) / 2), ∑ y ∈ C.space (k / 2), M x y ^ 2

/-- `X` is bounded in terms of any matrix close to residual `k`. -/
def Bound (C : Cert) (z : ℝ) (k : ℕ) (h δ a u n1 n2 X : ℝ) : Prop := ∀ {M κ η τ D Δ}, 0 < κ → κ ≤ 1 → 0 < η →
  Near (C.space ((k + 1) / 2)) (C.space (k / 2)) M τ D → C.weighed k (M - C.res z ((k + 1) / 2) (k / 2)) ≤ Δ →
  X ≤ (a + |a| * (η + δ)) * C.weighed k M + slope h κ u * (1 + η) * (C.ω k * D) + extra h κ η δ a u (C.ω k * C.scale z k * (τ * n1)) (C.ω k * C.scale z k ^ 2 * (τ * n2)) Δ

section
variable {I χ χ' : Type} [Fintype I] [Fintype χ] [Fintype χ'] [DecidableEq I] [DecidableEq χ] [DecidableEq χ']

structure Shows (C : Cert) (z : ℝ) (k : ℕ) (M : Matrix (χ × χ') (χ × χ') ℝ) (v : χ × χ' → ℝ) (n x : ℝ) : Prop extends Trial M v where
  norm : C.ω k * mom M v 0 = exp n
  n0 : 0 ≤ n
  scale : C.scale z k * exp (ray M v) = exp x
  res : ∃ f g, C.space ((k + 1) / 2) = univ.map f ∧ C.space (k / 2) = univ.map g ∧ ∀ x y, C.res z ((k + 1) / 2) (k / 2) (f x) (g y) = (C.scale z k • M *ᵥ v - v) (y, x)

variable {E : I → Matrix χ χ ℝ} {E' : I → Matrix χ' χ' ℝ} {v : χ × χ' → ℝ} {n x : ℝ}

lemma Shows.weighed_eq {M} (s : C.Shows z k M v n x) : C.weighed k (C.res z ((k + 1) / 2) (k / 2)) = C.ω k * mom M (C.scale z k • M *ᵥ v - v) 0 := by
  obtain ⟨f, g, e⟩ := s.res
  --> f : χ' ↪ ℕ × ℕ;  g : χ ↪ ℕ × ℕ
  --> e : C.space ((k + 1) / 2) = Finset.map f univ ∧ C.space (k / 2) = Finset.map g univ ∧ ∀ (x : χ') (y : χ), C.res z ((k + 1) / 2) (k / 2) (f x) (g y) = (C.scale z k • M *ᵥ v - v) (y, x)
  simp only [weighed, e, sum_map, mom_zero, dotProduct, Fintype.sum_prod_type_right, sq]

lemma Shows.ell_le {M} (s : C.Shows z k M v n x) : δ ≤ 0.001 → C.ω k * mom M (C.scale z k • M *ᵥ v - v) 0 ≤ 0.99 * δ → ell M v ≤ δ :=
  s.cap (s.norm ▸ one_le_exp s.n0)

lemma Shows.bound {h n1 n2} (s : C.Shows z k (pair E E') v n x) (G : Gapped (pair E E') (h * exp (ray (pair E E') v))) (h0 : 0 ≤ h) (h1 : h ≤ 0.95) (d : δ ≤ 0.001)
    (hl : ell (pair E E') v ≤ δ) (hn : n ≤ δ) (hx : |x| ≤ 3 * δ) (A : Size E N N2) (B : Size E' N' N2') (e1 : N * N' = n1 ∧ N2 * N2' = n2) (a u) :
    C.Bound z k h δ a u n1 n2 (a * ell (pair E E') v + u * (log (top (pair E E')) - ray (pair E E') v - ell (pair E E') v)) := by
  obtain ⟨f, g, e⟩ := s.res
  --> f : χ' ↪ ℕ × ℕ;  g : χ ↪ ℕ × ℕ
  --> e : C.space ((k + 1) / 2) = Finset.map f univ ∧ C.space (k / 2) = Finset.map g univ ∧ ∀ (x : χ') (y : χ), C.res z ((k + 1) / 2) (k / 2) (f x) (g y) = (C.scale z k • pair E E' *ᵥ v - v) (y, x)
  have m (M) : C.weighed k M = C.ω k * mom (pair E E') (fun i => M (f i.2) (g i.1)) 0 := by
    simp only [weighed, e, sum_map, mom_zero, dotProduct, Fintype.sum_prod_type_right, sq]
  have := pos_of_mul_pos_left (s.norm ▸ exp_pos n) s.pos0.le
  --> this : 0 < C.ω k
  simp only [Bound, m, Pi.sub_apply (G := fun _ : ℕ × ℕ => _), e, near_map]
  rintro M κ η τ _ Δ k0 k1 η0 ⟨y, hy, rfl⟩ l
  --> M : ℕ × ℕ → ℕ × ℕ → ℝ;  κ η τ Δ : ℝ;  k0 : 0 < κ;  k1 : κ ≤ 1;  η0 : 0 < η;  y : χ' → χ → ℝ
  --> hy : Bounded univ univ y τ
  --> l : C.ω k * mom (pair E E') (fun i => M (f i.2) (g i.1) - (C.scale z k • pair E E' *ᵥ v - v) (i.1, i.2)) 0 ≤ Δ
  --> ⊢ a * ell (pair E E') v + … ≤ (a + |a| * (η + δ)) * (C.ω k * mom (pair E E') (fun i => M (f i.2) (g i.1)) 0) + slope h κ u * (1 + η) * (C.ω k * ∑ r, ∑ n, ((fun r n => M (f r) (g n)) r n - y r n) ^ 2) + extra h κ η δ a u (C.ω k * C.scale z k * (τ * n1)) (C.ω k * C.scale z k ^ 2 * (τ * n2)) Δ
  refine (s.flat (y := vec y) G h0 h1 k0 k1 η0 d hl s.norm s.n0 hn s.scale hx (mul_le_mul_of_nonneg_left (pair_le hy A.1 B.1)
    (mul_pos this (pos_of_mul_pos_left (s.scale ▸ exp_pos x) (exp_nonneg _))).le) (mul_le_mul_of_nonneg_left (A.mom_two hy B) (by positivity)) l).trans_eq ?_
  --> ⊢ … + slope h κ u * (1 + η) * (C.ω k * mom (pair E E') ((fun i => M (f i.2) (g i.1)) - vec y) 0) + extra h κ η δ a u (C.ω k * C.scale z k * (τ * (N * N'))) (C.ω k * C.scale z k ^ 2 * (τ * (N2 * N2'))) Δ = (a + |a| * (η + δ)) * (C.ω k * mom (pair E E') (fun i => M (f i.2) (g i.1)) 0) + … + …
  simp only [e1, mom_zero, dotProduct, Fintype.sum_prod_type_right, sq]; rfl

end

lemma space_zero : C.space 0 = univ.map ((@Fin.valEmbedding C.χ).trans (.sectR 0 ℕ)) := by
  simp [space, ← Finset.map_map, Nat.Iio_eq_range]; /-> ⊢ Finset.map { toFun := Prod.mk 0, inj' := ⋯ } (range C.χ) = Finset.map (Function.Embedding.sectR 0 ℕ) (range C.χ) -/ rfl

lemma space_one : C.space 1 = univ.map ((@Fin.valEmbedding C.D).prodMap (@Fin.valEmbedding C.χ)) := by
  rw [← univ_product_univ, prodMap_map_product]; /-> ⊢ C.space 1 = Finset.map Fin.valEmbedding univ ×ˢ Finset.map Fin.valEmbedding univ -/ simp [space, Nat.Iio_eq_range]

namespace Ok
variable (h : C.Ok θ g)

def corner : Corner (Fin C.q) (Fin C.D) (Fin C.χ) :=
  ⟨model (pos h.Z11_pos).1 h.w_pos h.V_pos, fun i => of (C.E i · ·), diagonal (C.c ·),
    fun i => ext fun α β => h.symm i i.2 β β.2 α α.2, .diagonal fun α => h.c_nonneg α α.2⟩

lemma V_eq : (fun s s' : Fin C.q => C.V s s') = h.corner.V := model_V (pos h.Z11_pos).1 h.w_pos h.V_pos

lemma f_eq : C.f = h.corner.f := by rw [f, h.V_eq, Model.f]; /-> ⊢ freeEnergy (fun s => C.w ↑s) h.corner.V = freeEnergy h.corner.w h.corner.V -/ rfl

lemma vals : h.corner.C = diagonal (C.c ·.1) ∧ (∀ i α β, h.corner.E i α β = C.E i α β) ∧ (∀ s, h.corner.w s = C.w s) ∧
    ∀ s i, h.corner.R s i = C.R s i := ⟨rfl, fun _ _ _ => rfl, fun _ => rfl, fun _ _ => rfl⟩

lemma F_eq (s α β) : h.corner.F h.corner.E s α β = C.F s α β := by simp [Model.F, F, sum_range, Matrix.sum_apply, vals]

lemma Y_eq (x β) : h.corner.Y x β = C.Y (x.1, x.2) β := by simp [Corner.Y, stack, Y, vals]

lemma FCF_eq (s α γ) : (h.corner.F h.corner.E s * h.corner.C * h.corner.F h.corner.E s) α γ
    = ∑ β ∈ range C.χ, C.F s α β * C.c β * C.F s β γ := by
  rw [Matrix.mul_apply]; /-> ⊢ ∑ j, (h.corner.F h.corner.E s * h.corner.C) α j * h.corner.F h.corner.E s j γ = … -/ simp [vals, F_eq, sum_range]

lemma Q_eq (x y) : h.corner.Q x y = C.Q (x.1, x.2) (y.1, y.2) := by
  simp [Corner.Q, Model.site, Model.P_conj, Matrix.sum_apply, FCF_eq, Q, sum_range, vecMulVec, h.vals.2]

lemma Z00_eq : C.Z00 = mom h.corner.M0 h.corner.v0 0 := by
  simp [mom_zero, Corner.v0, vec_dotProduct_vec, vals, Z00, sum_range, pow_succ, mul_assoc]

lemma Z01_eq : C.Z01 = mom h.corner.M0 h.corner.v0 1 := by
  rw [Corner.Z01, mom_zero, Corner.v1, ← fro]
  --> ⊢ C.Z01 = fro (h.corner.Y * h.corner.C)
  simp [fro_eq, vals, Y_eq, Z01, rows, sum_product, sum_range, Fintype.sum_prod_type]

lemma Z11_eq : C.Z11 = mom h.corner.M1 h.corner.v1 1 := by
  simp only [Corner.Z11, Z11, sum_range, dotProduct, Fintype.sum_prod_type_right, vec]
  --> ⊢ ∑ i, C.w ↑i * ∑ i_1, ∑ i_2, C.c ↑i_1 * C.c ↑i_2 * (∑ i_3, C.F ↑i ↑i_1 ↑i_3 * C.c ↑i_3 * C.F ↑i ↑i_3 ↑i_2) ^ 2 = ∑ x, h.corner.w x * ∑ x_1, ∑ x_2, (h.corner.C * (h.corner.F h.corner.E x * h.corner.C * h.corner.F h.corner.E x)) x_1 x_2 * (h.corner.F h.corner.E x * h.corner.C * h.corner.F h.corner.E x * h.corner.C) x_1 x_2
  congr! 4 with s _ α _ γ
  --> s : Fin C.q;  a✝² : s ∈ univ;  α : Fin C.χ;  a✝¹ : α ∈ univ;  γ : Fin C.χ;  a✝ : γ ∈ univ
  --> ⊢ C.c ↑α * C.c ↑γ * (∑ i, C.F ↑s ↑α ↑i * C.c ↑i * C.F ↑s ↑i ↑γ) ^ 2 = (h.corner.C * (h.corner.F h.corner.E s * h.corner.C * h.corner.F h.corner.E s)) α γ * (h.corner.F h.corner.E s * h.corner.C * h.corner.F h.corner.E s * h.corner.C) α γ
  have := h.FCF_eq s α γ
  --> this : (h.corner.F h.corner.E s * h.corner.C * h.corner.F h.corner.E s) α γ = ∑ β ∈ range C.χ, C.F (↑s) (↑α) β * C.c β * C.F (↑s) β ↑γ
  generalize h.corner.F h.corner.E s * h.corner.C * _ = G at *
  --> G : Matrix (Fin C.χ) (Fin C.χ) ℝ
  --> this : G α γ = ∑ β ∈ range C.χ, C.F (↑s) (↑α) β * C.c β * C.F (↑s) β ↑γ
  --> ⊢ … = (h.corner.C * G) α γ * (G * h.corner.C) α γ
  simp [vals, this, sum_range]; /-> ⊢ … = (C.c ↑α * ∑ i, C.F ↑s ↑α ↑i * C.c ↑i * C.F ↑s ↑i ↑γ) * ((∑ i, C.F ↑s ↑α ↑i * C.c ↑i * C.F ↑s ↑i ↑γ) * C.c ↑γ) -/ ring

lemma scale : h.corner.Scale θ := ⟨h.θ_pos, h.Z00_eq ▸ h.Z01_eq ▸ h.θ_le, h.Z11_eq ▸ h.Z11_pos⟩

lemma Φ_eq : C.Φ = h.corner.Φ := by
  have t := h.scale.t0
  --> t : Trial h.corner.M0 h.corner.v0
  simp [Φ, h.Z00_eq, h.Z01_eq, h.Z11_eq, Corner.Φ, ray, ← Corner.Z01, log_div, log_mul, t.pos0.ne', t.pos1.ne', h.scale.Z11.ne']
  --> ⊢ log (mom h.corner.M1 h.corner.v1 1) + log (mom h.corner.M0 h.corner.v0 0) - 2 * log (mom h.corner.M0 h.corner.v0 1) = log (mom h.corner.M1 h.corner.v1 1) - log (mom h.corner.M0 h.corner.v0 1) - (log (mom h.corner.M0 h.corner.v0 1) - log (mom h.corner.M0 h.corner.v0 0))
  ring

lemma good (hN : ∑ i ∈ range C.D, ∑ α ∈ range C.χ, ∑ β ∈ range C.χ, C.E i α β ^ 2 ≤ N * θ) : h.corner.Good θ g N := by
  obtain ⟨e, e0, G⟩ := h.gap
  --> e : ℝ;  e0 : 0 ≤ e
  --> G : ∀ (X : ℕ → ℕ → ℝ), |∑ i ∈ range C.D, ∑ α ∈ range C.χ, ∑ δ ∈ range C.χ, (∑ γ ∈ range C.χ, C.E i α γ * X γ δ) * ∑ β ∈ range C.χ, C.E i δ β * X α β - e * X 0 0 ^ 2| ≤ g * θ * ∑ α ∈ range C.χ, ∑ β ∈ range C.χ, X α β ^ 2
  have := NeZero.of_pos (pos h.Z11_pos).2.2
  --> this : NeZero C.χ
  obtain ⟨g0, G⟩ := gapped_of_form (g := g * θ) h.corner.symm0 e0 (0, 0) fun v => by
    --> v : Fin C.χ × Fin C.χ → ℝ  ⊢ |mom h.corner.M0 v 1 - e * v (0, 0) ^ 2| ≤ g * θ * mom h.corner.M0 v 0
    refine le_of_eq_of_le (congrArg _ (congrArg₂ _ ?_ rfl)) ((G fun α β => v (.ofNat _ α, .ofNat _ β)).trans_eq ?_)
    --> ⊢ mom h.corner.M0 v 1 = ∑ i ∈ range C.D, ∑ α ∈ range C.χ, ∑ δ ∈ range C.χ, (∑ γ ∈ range C.χ, C.E i α γ * v (Fin.ofNat C.χ γ, Fin.ofNat C.χ δ)) * ∑ β ∈ range C.χ, C.E i δ β * v (Fin.ofNat C.χ α, Fin.ofNat C.χ β)
    · simp only [mom_one, Corner.M0, pair, dotProduct, mulVec, Matrix.sum_apply, kroneckerMap_apply, vals, sum_range,
        Fin.ofNat_val_eq_self, sum_mul, mul_sum, Fintype.sum_prod_type, sum_comm (t := (univ : Finset (Fin C.D)))]
      --> ⊢ ∑ x, ∑ x_1, ∑ x_2, ∑ x_3, ∑ x_4, v (x_1, x_2) * (C.E ↑x ↑x_1 ↑x_3 * C.E ↑x ↑x_2 ↑x_4 * v (x_3, x_4)) = ∑ i, ∑ x, ∑ x_1, ∑ x_2, ∑ x_3, C.E ↑i ↑x ↑x_3 * v (x_3, x_1) * (C.E ↑i ↑x_1 ↑x_2 * v (x, x_2))
      congr! 2 with i _ α
      --> i : Fin C.D;  a✝¹ : i ∈ univ;  α : Fin C.χ;  a✝ : α ∈ univ
      --> ⊢ ∑ x, ∑ x_1, ∑ x_2, v (α, x) * (C.E ↑i ↑α ↑x_1 * C.E ↑i ↑x ↑x_2 * v (x_1, x_2)) = ∑ x, ∑ x_1, ∑ x_2, C.E ↑i ↑α ↑x_2 * v (x_2, x) * (C.E ↑i ↑x ↑x_1 * v (α, x_1))
      rw [sum_comm_cycle]
      --> ⊢ ∑ z, ∑ x, ∑ y, v (α, x) * (C.E ↑i ↑α ↑y * C.E ↑i ↑x ↑z * v (y, z)) = …
      congr! 3 with δ _ β _ γ
      --> δ : Fin C.χ;  a✝² : δ ∈ univ;  β : Fin C.χ;  a✝¹ : β ∈ univ;  γ : Fin C.χ;  a✝ : γ ∈ univ
      --> ⊢ v (α, β) * (C.E ↑i ↑α ↑γ * C.E ↑i ↑β ↑δ * v (γ, δ)) = C.E ↑i ↑α ↑γ * v (γ, δ) * (C.E ↑i ↑δ ↑β * v (α, β))
      rw [h.symm i i.2 β β.2 δ δ.2]; /-> ⊢ v (α, β) * (C.E ↑i ↑α ↑γ * C.E ↑i ↑δ ↑β * v (γ, δ)) = C.E ↑i ↑α ↑γ * v (γ, δ) * (C.E ↑i ↑δ ↑β * v (α, β)) -/ ring
    --> ⊢ g * θ * ∑ α ∈ range C.χ, ∑ β ∈ range C.χ, v (Fin.ofNat C.χ α, Fin.ofNat C.χ β) ^ 2 = g * θ * mom h.corner.M0 v 0
    · simp [mom_zero, dotProduct, sum_range, Fintype.sum_prod_type, sq]
  --> g0 : 0 ≤ g * θ;  G : Gapped h.corner.M0 (g * θ)
  exact ⟨h.scale, nonneg_of_mul_nonneg_left g0 h.θ_pos, h.g_lt, G, by simpa only [fro_eq, vals, sum_range] using hN⟩

lemma sizes (S : C.Sizes N N2 N' N2') : Size h.corner.E √N √N2 ∧ Size (h.corner.grow h.corner.E) √N' √N2' := by
  obtain ⟨a, b, c, L, u, d, e⟩ := S
  --> a : ∑ i ∈ range C.D, ∑ α ∈ range C.χ, ∑ β ∈ range C.χ, C.E i α β ^ 2 ≤ N
  --> b : ∑ j ∈ range C.D, ∑ γ ∈ range C.χ, ∑ i ∈ range C.D, ∑ α ∈ range C.χ, (∑ β ∈ range C.χ, C.E i α β * C.E j γ β) ^ 2 ≤ N2
  --> c : ∑ β ∈ range C.χ, ∑ α ∈ range C.χ, ∑ s ∈ range C.q, ∑ s' ∈ range C.q, C.K s s' ^ 3 * (C.G s α β * C.G s' α β) ≤ N'
  --> L : ℝ;  u : ℕ → ℝ;  d : ∀ s < C.q, 0 < u s ∧ ∑ s' ∈ range C.q, C.K s s' ^ 2 * u s' ≤ L * u s
  --> e : L ^ 3 * ∑ γ ∈ range C.χ, ∑ α ∈ range C.χ, ∑ s ∈ range C.q, (∑ β ∈ range C.χ, C.G s α β * C.G s γ β) ^ 2 ≤ N2'
  have s : Size h.corner.E √N √N2 := by
    refine ⟨sqrt_le_sqrt (by simpa only [fro_eq, vals, sum_range] using a), sqrt_le_sqrt (b.trans_eq' ?_)⟩
    --> ⊢ ∑ j ∈ range C.D, ∑ γ ∈ range C.χ, ∑ i ∈ range C.D, ∑ α ∈ range C.χ, (∑ β ∈ range C.χ, C.E i α β * C.E j γ β) ^ 2 = ∑ i, fro (h.corner.E i.1 * h.corner.E i.2)
    simp only [fro_eq, sum_range, Fintype.sum_prod_type_right, Matrix.mul_apply, vals]
    --> ⊢ ∑ i, ∑ i_1, ∑ i_2, ∑ i_3, (∑ i_4, C.E ↑i_2 ↑i_3 ↑i_4 * C.E ↑i ↑i_1 ↑i_4) ^ 2 = ∑ x, ∑ x_1, ∑ x_2, ∑ x_3, (∑ x_4, C.E ↑x_1 ↑x_2 ↑x_4 * C.E ↑x ↑x_4 ↑x_3) ^ 2
    congr! 1 with j
    --> j : Fin C.D;  a✝ : j ∈ univ
    --> ⊢ ∑ i, ∑ i_1, ∑ i_2, (∑ i_3, C.E ↑i_1 ↑i_2 ↑i_3 * C.E ↑j ↑i ↑i_3) ^ 2 = ∑ x, ∑ x_1, ∑ x_2, (∑ x_3, C.E ↑x ↑x_1 ↑x_3 * C.E ↑j ↑x_3 ↑x_2) ^ 2
    rw [← sum_comm_cycle]
    --> ⊢ ∑ x, ∑ y, ∑ z, (∑ i, C.E ↑x ↑y ↑i * C.E ↑j ↑z ↑i) ^ 2 = …
    congr! 6 with i _ α _ γ _ β
    --> i : Fin C.D;  a✝³ : i ∈ univ;  α : Fin C.χ;  a✝² : α ∈ univ;  γ : Fin C.χ;  a✝¹ : γ ∈ univ
    --> β : Fin C.χ;  a✝ : β ∈ univ  ⊢ C.E ↑j ↑γ ↑β = C.E ↑j ↑β ↑γ
    exact h.symm j j.2 γ γ.2 β β.2
  have L0 := nonneg_of_mul_nonneg_left ((d 0 (pos h.Z11_pos).1).2.trans' (sum_nonneg fun s hs => mul_nonneg (sq_nonneg _) (d s (mem_range.1 hs)).1.le)) (d 0 (pos h.Z11_pos).1).1
  --> L0 : 0 ≤ L
  have o : Op (fun i j s => C.A s i * C.A s j) (range C.D) (range C.D) (range C.q) √L := .of_gram u (sqrt_nonneg L) fun s hs => by
    --> s : ℕ;  hs : s ∈ range C.q
    --> ⊢ 0 < u s ∧ ∑ γ ∈ range C.q, |∑ i ∈ range C.D, ∑ α ∈ range C.D, C.A s i * C.A s α * (C.A γ i * C.A γ α)| * u γ ≤ √L ^ 2 * u s
    simpa only [mul_mul_mul_comm (C.A s _) (C.A s _), ← sum_mul_sum, ← sq, abs_sq, sq_sqrt L0] using! d s (mem_range.1 hs)
  refine ⟨s, ?_⟩
  --> ⊢ Size (h.corner.grow h.corner.E) √N' √N2'
  refine Eq.subst (motive := (Size · _ _)) (funext fun k => sum_congr rfl fun s _ => .symm ?_) <|
    Size.grow (τ := L) h.corner.symm (fun (s : Fin C.q) i => C.A s i) (fun s => of (C.G s · ·)) (fun _ => by ext; /-> x✝ : Fin C.q;  i✝ j✝ : Fin C.χ  ⊢ (∑ i, C.A ↑x✝ ↑i • h.corner.E i) i✝ j✝ = of (fun x1 x2 => C.G ↑x✝ ↑x1 ↑x2) i✝ j✝ -/ simp [Matrix.sum_apply, vals, G, sum_range])
    (by simpa only [Cert.K, sum_range, Fintype.sum_prod_type] using! c) (by simpa only [fro, dotProduct, sum_range, Fintype.sum_prod_type, sq] using! e)
    ⟨L0, Fin.val_injective.surjective_comp_right.forall.2 fun x => by simpa [sum_range, Fintype.sum_prod_type, L0] using o.2 x⟩
  --> k : Fin C.D;  s : Fin C.q;  x✝ : s ∈ univ
  --> ⊢ h.corner.w s • (h.corner.P (Fin C.χ) s * (fun s => h.corner.R s k • h.corner.F h.corner.E s) s * (h.corner.P (Fin C.χ) s)ᵀ) = C.A ↑s ↑k • kroneckerMap (fun x1 x2 => x1 * x2) (vecMulVec (fun i => C.A ↑s ↑i) fun i => C.A ↑s ↑i) (∑ i, C.A ↑s ↑i • h.corner.E i)
  have w : C.w s = √√(C.w s) ^ 4 := by simp [pow_mul _ 2 2, (h.w_pos s s.2).le]
  ext
  --> i✝ j✝ : Fin C.D × Fin C.χ  ⊢ (h.corner.w s • …) i✝ j✝ = (C.A ↑s ↑k • …) i✝ j✝
  simp [-Matrix.mul_smul, Model.P_conj, Model.F, Matrix.sum_apply, vecMulVec, vals, A, mul_assoc √_, ← mul_sum]
  --> ⊢ C.w ↑s * (C.R ↑s ↑i✝.1 * C.R ↑s ↑j✝.1 * (C.R ↑s ↑k * ∑ x, C.R ↑s ↑x * C.E ↑x ↑i✝.2 ↑j✝.2)) = √√(C.w ↑s) * (C.R ↑s ↑k * (√√(C.w ↑s) * (C.R ↑s ↑i✝.1 * (√√(C.w ↑s) * C.R ↑s ↑j✝.1) * (√√(C.w ↑s) * ∑ i, C.R ↑s ↑i * C.E ↑i ↑i✝.2 ↑j✝.2))))
  nth_rw 1 [w]; /-> ⊢ √√(C.w ↑s) ^ 4 * … = … -/ ring

lemma shows (hz : 0 < z) : let c := h.corner; C.Shows z 0 c.M0 c.v0 0 0 ∧ C.Shows z 1 c.M1 c.v1 0 (log C.Z11 - log z) ∧
    C.Shows z 2 c.M2 c.v2 (ell c.M0 c.v0) (2 * (log C.Z11 - log z) + ell c.M1 c.v1 - ell c.M0 c.v0) := by
  have t := h.scale
  --> t : h.corner.Scale θ
  have w (k) : C.ω k = exp (-(k * ray h.corner.M0 h.corner.v0) - log C.Z00) := by
    simp [ω, exp_sub, exp_neg, exp_nat_mul, t.t0.exp_ray, h.Z00_eq, h.Z01_eq, exp_log t.t0.pos0, div_pow]
  have s (k) : C.scale z k = exp (k * (log C.Z11 - log z - C.Φ) - ray h.corner.M0 h.corner.v0) := by
    have := t.t0.pos0; have := t.t0.pos1; have := h.Z11_pos
    --> this✝¹ : 0 < mom h.corner.M0 h.corner.v0 0;  this✝ : 0 < mom h.corner.M0 h.corner.v0 1
    --> this : 0 < C.Z11
    simp (disch := positivity) only [Cert.scale, Φ, exp_sub, exp_nat_mul, t.t0.exp_ray, h.Z00_eq, h.Z01_eq, exp_log]
    --> ⊢ mom h.corner.M0 h.corner.v0 0 / mom h.corner.M0 h.corner.v0 1 * (mom h.corner.M0 h.corner.v0 1 ^ 2 / (z * mom h.corner.M0 h.corner.v0 0)) ^ k = (C.Z11 / z / (C.Z11 * mom h.corner.M0 h.corner.v0 0 / mom h.corner.M0 h.corner.v0 1 ^ 2)) ^ k / (mom h.corner.M0 h.corner.v0 1 / mom h.corner.M0 h.corner.v0 0)
    field_simp
  refine ⟨⟨t.t0, ?_, le_rfl, ?a, _, _, space_zero, space_zero, ?d⟩, ⟨t.t1, ?_, le_rfl, ?b, _, _, space_one, space_zero, ?e⟩, t.t2, ?_, t.t0.ell_nonneg, ?c, _, _, space_one, space_one, ?f⟩
  case a | b | c => simp only [s, ← exp_add, exp_eq_exp, Corner.ray2, h.Φ_eq, Corner.Φ]; ring
  case d | e | f =>
    simp only [Corner.M0_v0, Corner.M1_v1, Corner.M2_v2]
    simp +contextual [res, space, block, Corner.v0, Corner.v1, Corner.v2, vec, Matrix.mul_apply, Y_eq, Q_eq, sum_product, sum_range, Fintype.sum_prod_type, vals, diagonal_apply, Fin.val_inj]
  --> ⊢ C.ω 0 * mom h.corner.M0 h.corner.v0 0 = rexp 0
  all_goals
    rw [w, ← exp_log (x := mom ..) (by simp only [t.t0.pos0, t.t1.pos0, t.t2.pos0]), ← exp_add]
    simp only [exp_eq_exp, ell, ray, h.Z00_eq, Corner.Z01, Corner.Z02]; ring

lemma middle_le (hz : 0 < z) : let c := h.corner; C.ω 1 * mom c.M1 (C.scale z 1 • c.M1 *ᵥ c.v1 - c.v1) 0 ≤
    1.25 * (C.ω 2 * mom c.M2 (C.scale z 2 • c.M2 *ᵥ c.v2 - c.v2) 0) + 5 * (C.ω 0 * mom c.M0 (C.scale z 0 • c.M0 *ᵥ c.v0 - c.v0) 0) := by
  have z0 := h.Z00_eq ▸ h.scale.t0.pos0; have z1 := h.Z01_eq ▸ h.scale.t0.pos1
  --> z0 : 0 < C.Z00;  z1 : 0 < C.Z01
  obtain ⟨x, e⟩ : ∃ x, x ^ 2 = C.Z00 / C.Z01 := ⟨_, sq_sqrt (by positivity)⟩
  have key := intertwine (h.corner.Q_psd.smul (a := x ^ 2 * (C.Z01 ^ 2 / (z * C.Z00))) (by positivity)) h.corner.psd (x • h.corner.Y)
  --> key : fro ((x ^ 2 * (C.Z01 ^ 2 / (z * C.Z00))) • h.corner.Q * x • h.corner.Y - x • h.corner.Y * h.corner.C) ≤ 1.25 * fro ((x ^ 2 * (C.Z01 ^ 2 / (z * C.Z00))) • h.corner.Q * (x ^ 2 * (C.Z01 ^ 2 / (z * C.Z00))) • h.corner.Q - x • h.corner.Y * (x • h.corner.Y)ᵀ) + 5 * fro ((x • h.corner.Y)ᵀ * x • h.corner.Y - h.corner.C * h.corner.C)
  simp only [Corner.M0_v0, Corner.M1_v1, Corner.M2_v2]
  --> ⊢ C.ω 1 * mom h.corner.M1 (C.scale z 1 • (h.corner.Q * h.corner.Y).vec - h.corner.v1) 0 ≤ 1.25 * (C.ω 2 * mom h.corner.M2 (C.scale z 2 • (h.corner.Q * h.corner.Q).vec - h.corner.v2) 0) + 5 * (C.ω 0 * mom h.corner.M0 (C.scale z 0 • (h.corner.Yᵀ * h.corner.Y).vec - h.corner.v0) 0)
  simp only [Corner.v0, Corner.v1, Corner.v2, mom_zero, ← vec_smul, ← vec_sub, ← fro.eq_1, ω, Cert.scale, ← e]
  --> ⊢ (x ^ 2) ^ 1 / C.Z00 * fro ((x ^ 2 * (C.Z01 ^ 2 / (z * C.Z00)) ^ 1) • (h.corner.Q * h.corner.Y) - h.corner.Y * h.corner.C) ≤ 1.25 * ((x ^ 2) ^ 2 / C.Z00 * fro ((x ^ 2 * (C.Z01 ^ 2 / (z * C.Z00)) ^ 2) • (h.corner.Q * h.corner.Q) - h.corner.Y * h.corner.Yᵀ)) + 5 * ((x ^ 2) ^ 0 / C.Z00 * fro ((x ^ 2 * (C.Z01 ^ 2 / (z * C.Z00)) ^ 0) • (h.corner.Yᵀ * h.corner.Y) - h.corner.C * h.corner.C))
  simp only [transpose_smul, Matrix.smul_mul, Matrix.mul_smul, fro_sub, fro_smul, vec_smul, dotProduct_smul, smul_dotProduct, smul_eq_mul] at key ⊢
  linear_combination key / C.Z00

include h in
/-- Residual `k` is measured if `2 * k % 3 < m`. -/
theorem bound (S : C.Sizes N N2 N' N2') (mix : Mixing (fun s : Fin C.q => C.w s) (fun s s' => C.V s s') K ρ) (hK : 0 < K) (ρ0 : 0 < ρ) (ρ1 : ρ < 1)
    (hz : 0 < z) (hZ : |log C.Z11 - log z| ≤ δ) (d : δ ≤ 0.001) {m}
    (cap : ∀ k < 3, 2 * k % 3 < m → C.weighed k (C.res z ((k + 1) / 2) (k / 2)) ≤ (if m = 2 then 0.158 else 0.99) * δ)
    (η0 : 0 ≤ η) (hη : C.f ≤ C.Φ + η) {n G} (e : (fun k => if 1 < m then loop K ρ g (N / θ) δ η n k else if k = 0 then g else 0) = G)
    (h1 : G 0 ≤ 0.95) (b1 : G 1 < 1) {up : ℕ} (hu : up < 2) (hm : up < m) : let a := share (2 * up - 1) (up * G 1) (G 0) m
    0 ≤ G 0 ∧ ∃ X : ℕ → ℝ, (∀ k < 3, if 2 * k % 3 < m then C.Bound z k (G 0) δ (a k 0) (a k 1) (√N ^ (2 - k) * √N' ^ k) (√N2 ^ (2 - k) * √N2' ^ k) (X k) else
      X k ≤ 70 * lost (2 * up - 1) (up * G 1) (G 0) m * δ ^ 2) ∧ (2 * up - 1) * (C.f - C.Φ) ≤ ∑ k ∈ range 3, X k + G 2 / (1 - up * G 1) := by
  obtain ⟨s0, s1, s2⟩ := h.shows hz
  --> s0 : C.Shows z 0 h.corner.M0 h.corner.v0 0 0
  --> s1 : C.Shows z 1 h.corner.M1 h.corner.v1 0 (log C.Z11 - log z)
  --> s2 : C.Shows z 2 h.corner.M2 h.corner.v2 (ell h.corner.M0 h.corner.v0) (2 * (log C.Z11 - log z) + ell h.corner.M1 h.corner.v1 - ell h.corner.M0 h.corner.v0)
  obtain ⟨A, B⟩ := h.sizes S
  --> A : Size h.corner.E √N √N2;  B : Size (h.corner.grow h.corner.E) √N' √N2'
  have good := h.good (S.1.trans (div_mul_cancel₀ N h.θ_pos.ne').ge)
  --> good : h.corner.Good θ g (N / θ)
  have d0 := (abs_nonneg _).trans hZ
  --> d0 : 0 ≤ δ
  have c (k hk l) : _ ≤ 0.99 * δ := (cap k hk l).trans (by split <;> linarith only [d0])
  --> c : ∀ k < 3, 2 * k % 3 < m → C.weighed k (C.res z ((k + 1) / 2) (k / 2)) ≤ 0.99 * δ
  have c0 := s0.ell_le d (s0.weighed_eq ▸ c 0 (by simp) hm.bot_lt)
  --> c0 : ell h.corner.M0 h.corner.v0 ≤ δ
  have x0 : |0| ≤ 3 * δ := by simpa
  have B0 G0 h0 := s0.bound (n1 := √N ^ 2 * √N' ^ 0) (n2 := √N2 ^ 2 * √N2' ^ 0) G0 h0 h1 d c0 d0 x0 A A ⟨by ring, by ring⟩
  --> B0 : Gapped (pair h.corner.E h.corner.E) (G 0 * rexp (ray (pair h.corner.E h.corner.E) h.corner.v0)) → 0 ≤ G 0 → ∀ (a u : ℝ), C.Bound z 0 (G 0) δ a u (√N ^ 2 * √N' ^ 0) (√N2 ^ 2 * √N2' ^ 0) (a * ell (pair h.corner.E h.corner.E) h.corner.v0 + u * (log (top (pair h.corner.E h.corner.E)) - ray (pair h.corner.E h.corner.E) h.corner.v0 - ell (pair h.corner.E h.corner.E) h.corner.v0))
  rw [h.Φ_eq, h.f_eq] at hη ⊢
  --> hη : h.corner.f ≤ h.corner.Φ + η
  --> ⊢ let a := …; 0 ≤ G 0 ∧ ∃ X, … ∧ (2 * ↑up - 1) * (h.corner.f - h.corner.Φ) ≤ …
  intro a
  --> a : ℕ → ℕ → ℝ
  --> ⊢ 0 ≤ G 0 ∧ ∃ X, (∀ k < 3, if 2 * k % 3 < m then C.Bound z k (G 0) δ (a k 0) (a k 1) (√N ^ (2 - k) * √N' ^ k) (√N2 ^ (2 - k) * √N2' ^ k) (X k) else X k ≤ 70 * lost (2 * ↑up - 1) (↑up * G 1) (G 0) m * δ ^ 2) ∧ (2 * ↑up - 1) * (h.corner.f - h.corner.Φ) ≤ ∑ k ∈ range 3, X k + G 2 / (1 - ↑up * G 1)
  simp only [Nat.forall_lt_succ_right, sum_range_succ, sum_range_zero, Nat.reduceMul, Nat.reduceMod, Nat.zero_lt_of_lt hm, if_true]
  obtain ⟨rfl, rfl⟩ | m1 : m = 1 ∧ up = 0 ∨ 1 < m := by clear * - hm; omega
  · subst e
    --> h1 : (fun k => if 1 < 1 then loop K ρ g (N / θ) δ η n k else if k = 0 then g else 0) 0 ≤ 0.95
    --> b1 : (fun k => if 1 < 1 then loop K ρ g (N / θ) δ η n k else if k = 0 then g else 0) 1 < 1
    --> B0 : Gapped (pair h.corner.E h.corner.E) ((fun k => if 1 < 1 then loop K ρ g (N / θ) δ η n k else if k = 0 then g else 0) 0 * …) → 0 ≤ (fun k => if 1 < 1 then loop K ρ g (N / θ) δ η n k else if k = 0 then g else 0) 0 → ∀ (a u : ℝ), C.Bound z 0 ((fun k => if 1 < 1 then loop K ρ g (N / θ) δ η n k else if k = 0 then g else 0) 0) δ a u (√N ^ 2 * √N' ^ 0) (√N2 ^ 2 * √N2' ^ 0) …
    --> ⊢ (long)
    refine ⟨good.g0, fun k => if k = 0 then _ else 0, ⟨⟨⟨nofun, B0 (good.gap.mono (mul_le_mul_of_nonneg_left good.le_ray good.g0)) good.g0 1 1⟩, ?_⟩, ?_⟩, ?_⟩ <;> simp [lost, Corner.Φ, ← Corner.M0.eq_1]
    --> ⊢ ray h.corner.M1 h.corner.v1 ≤ log (top h.corner.M0) - ray h.corner.M0 h.corner.v0 + h.corner.f + ray h.corner.M0 h.corner.v0
    linarith only [good.lower]
  have c2 := s2.ell_le d (s2.weighed_eq ▸ c 2 (by simp) m1)
  --> c2 : ell h.corner.M2 h.corner.v2 ≤ δ  ⊢ (long)
  have mid := h.middle_le hz
  --> mid : have c := h.corner; C.ω 1 * mom c.M1 (C.scale z 1 • c.M1 *ᵥ c.v1 - c.v1) 0 ≤ 1.25 * (C.ω 2 * mom c.M2 (C.scale z 2 • c.M2 *ᵥ c.v2 - c.v2) 0) + 5 * (C.ω 0 * mom c.M0 (C.scale z 0 • c.M0 *ᵥ c.v0 - c.v0) 0)
  --> ⊢ (long)
  dsimp only at mid
  --> mid : C.ω 1 * mom h.corner.M1 (C.scale z 1 • h.corner.M1 *ᵥ h.corner.v1 - h.corner.v1) 0 ≤ 1.25 * (C.ω 2 * mom h.corner.M2 (C.scale z 2 • h.corner.M2 *ᵥ h.corner.v2 - h.corner.v2) 0) + 5 * (C.ω 0 * mom h.corner.M0 (C.scale z 0 • h.corner.M0 *ᵥ h.corner.v0 - h.corner.v0) 0)
  --> ⊢ (long)
  have w1 : C.weighed 1 (C.res z ((1 + 1) / 2) (1 / 2)) ≤ 0.99 * δ := by
    obtain rfl | l := (Nat.succ_le_of_lt m1).eq_or_lt
    swap; /-> l : Nat.succ 1 < m -/ exact c 1 (by simp) l
    --> cap : ∀ k < 3, 2 * k % 3 < Nat.succ 1 → … ≤ (if Nat.succ 1 = 2 then 0.158 else 0.99) * δ
    --> e : (fun k => if 1 < Nat.succ 1 then loop K ρ g (N / θ) δ η n k else if k = 0 then g else 0) = G
    --> hm : up < Nat.succ 1
    --> c : ∀ k < 3, 2 * k % 3 < Nat.succ 1 → C.weighed k (C.res z ((k + 1) / 2) (k / 2)) ≤ 0.99 * δ
    --> m1 : 1 < Nat.succ 1
    have a := s0.weighed_eq ▸ cap 0 (by simp) two_pos; have b := s2.weighed_eq ▸ cap 2 (by simp) m1
    --> a : C.ω 0 * mom h.corner.M0 (C.scale z 0 • h.corner.M0 *ᵥ h.corner.v0 - h.corner.v0) 0 ≤ (if Nat.succ 1 = 2 then 0.158 else 0.99) * δ
    --> b : C.ω 2 * mom h.corner.M2 (C.scale z 2 • h.corner.M2 *ᵥ h.corner.v2 - h.corner.v2) 0 ≤ (if Nat.succ 1 = 2 then 0.158 else 0.99) * δ
    rw [if_pos rfl] at a b
    --> a : C.ω 0 * mom h.corner.M0 (C.scale z 0 • h.corner.M0 *ᵥ h.corner.v0 - h.corner.v0) 0 ≤ 0.158 * δ
    --> b : C.ω 2 * mom h.corner.M2 (C.scale z 2 • h.corner.M2 *ᵥ h.corner.v2 - h.corner.v2) 0 ≤ 0.158 * δ
    rw [s1.weighed_eq]; /-> ⊢ C.ω 1 * mom h.corner.M1 (C.scale z 1 • h.corner.M1 *ᵥ h.corner.v1 - h.corner.v1) 0 ≤ 0.99 * δ -/ linarith only [mid, a, b, d0]
  rw [s1.weighed_eq] at w1
  --> w1 : C.ω 1 * mom h.corner.M1 (C.scale z 1 • h.corner.M1 *ᵥ h.corner.v1 - h.corner.v1) 0 ≤ 0.99 * δ
  --> ⊢ (long)
  have c1 := s1.ell_le d w1
  --> c1 : ell h.corner.M1 h.corner.v1 ≤ δ  ⊢ (long)
  obtain ⟨h0, -, -, G0, G1, G2, lower, upper⟩ := good.gaps ⟨h.V_eq ▸ mix, hK, ρ0, ρ1⟩ c0 c1 c2 η0 hη (by simpa only [if_pos m1] using e) ⟨h1.trans_lt (by norm_num), b1⟩
  --> h0 : 0 ≤ G 0;  G0 : Gapped h.corner.M0 (G 0 * rexp (ray h.corner.M0 h.corner.v0))
  --> G1 : Gapped h.corner.M1 (G 0 * rexp (ray h.corner.M1 h.corner.v1))
  --> G2 : Gapped h.corner.M2 (G 0 * rexp (ray h.corner.M2 h.corner.v2))
  --> lower : log (top h.corner.M2) - log (top h.corner.M1) - h.corner.f ≤ G 2
  --> upper : (1 - G 1) * h.corner.f - log (top h.corner.M2) + (1 + G 1) * log (top h.corner.M1) - G 1 * log (top h.corner.M0) ≤ G 2
  --> ⊢ (long)
  have x2 : |2 * (log C.Z11 - log z) + ell h.corner.M1 h.corner.v1 - ell h.corner.M0 h.corner.v0| ≤ 3 * δ :=
    abs_le.2 (by constructor <;> linarith only [abs_le.1 hZ, c0, c1, s0.ell_nonneg, s1.ell_nonneg])
  let x := ell h.corner.M1 h.corner.v1
  refine ⟨h0, fun k => if k = 0 then _ else if k = 2 then _ else coef (2 * up - 1) (up * G 1) 1 0 * x + coef (2 * up - 1) (up * G 1) 1 1 * (log (top h.corner.M1) - ray h.corner.M1 h.corner.v1 - x)
      - lost (2 * up - 1) (up * G 1) (G 0) m * (5.2 * ell h.corner.M0 h.corner.v0 + 1.3 * ell h.corner.M2 h.corner.v2),
    ⟨⟨⟨nofun, B0 G0 h0 (a 0 0) (a 0 1)⟩, ?_⟩, (if_pos m1).mpr (s2.bound G2 h0 h1 d c2 c0 x2 B B ⟨by ring, by ring⟩ (a 2 0) (a 2 1))⟩, ?_⟩
  · simp only [Nat.reduceEqDiff, if_false]
    split <;> rename_i l
    --> l : 2 < m
    --> ⊢ C.Bound z 1 (G 0) δ (a 1 0) (a 1 1) (√N ^ (2 - 1) * √N' ^ 1) (√N2 ^ (2 - 1) * √N2' ^ 1) (coef (2 * ↑up - 1) (↑up * G 1) 1 0 * x + coef (2 * ↑up - 1) (↑up * G 1) 1 1 * (log (top h.corner.M1) - ray h.corner.M1 h.corner.v1 - x) - … * (5.2 * ell h.corner.M0 h.corner.v0 + 1.3 * ell h.corner.M2 h.corner.v2))
    · simp only [a, share, lost, l.ne', m1, if_true, if_false, mul_zero, zero_mul, add_zero, sub_zero]
      --> ⊢ C.Bound z 1 (G 0) δ (coef (2 * ↑up - 1) (↑up * G 1) 1 0) (coef (2 * ↑up - 1) (↑up * G 1) 1 1) (√N ^ (2 - 1) * √N' ^ 1) (√N2 ^ (2 - 1) * √N2' ^ 1) (… + …)
      exact s1.bound G1 h0 h1 d c1 d0 (by linarith only [hZ, d0]) A B ⟨by ring, by ring⟩ _ _
    --> l : ¬2 < m
    --> ⊢ coef (2 * ↑up - 1) (↑up * G 1) 1 0 * x + coef (2 * ↑up - 1) (↑up * G 1) 1 1 * (log (top h.corner.M1) - ray h.corner.M1 h.corner.v1 - x) - … * (5.2 * ell h.corner.M0 h.corner.v0 + 1.3 * ell h.corner.M2 h.corner.v2) ≤ 70 * lost (2 * ↑up - 1) (↑up * G 1) (G 0) m * δ ^ 2
    generalize hw : C.ω 1 * _ = w at mid w1
    --> w : ℝ;  hw : C.ω 1 * mom h.corner.M1 (C.scale z 1 • h.corner.M1 *ᵥ h.corner.v1 - h.corner.v1) 0 = w
    --> mid : w ≤ 1.25 * (C.ω 2 * mom h.corner.M2 (C.scale z 2 • h.corner.M2 *ᵥ h.corner.v2 - h.corner.v2) 0) + 5 * (C.ω 0 * mom h.corner.M0 (C.scale z 0 • h.corner.M0 *ᵥ h.corner.v0 - h.corner.v0) 0)
    --> w1 : w ≤ 0.99 * δ
    have k := s1.ell_le (δ := w * 100 / 99) (by linarith only [w1, d]) (by linarith only [hw])
    --> k : ell h.corner.M1 h.corner.v1 ≤ w * 100 / 99
    rw [lost, if_pos (by clear * - l m1; /-> ⊢ m = 2 -/ omega)]
    --> ⊢ … - max (coef (2 * ↑up - 1) (↑up * G 1) 1 0 + slope (G 0) 0 (coef (2 * ↑up - 1) (↑up * G 1) 1 1)) 0 * … ≤ 70 * max (coef (2 * ↑up - 1) (↑up * G 1) 1 0 + slope (G 0) 0 (coef (2 * ↑up - 1) (↑up * G 1) 1 1)) 0 * δ ^ 2
    generalize coef _ _ 1 0 = a, coef _ _ 1 1 = u
    --> a u : ℝ  ⊢ a * x + u * … - max (a + slope (G 0) 0 u) 0 * … ≤ 70 * max (a + slope (G 0) 0 u) 0 * δ ^ 2
    have x1 : 0 ≤ x := s1.ell_nonneg
    have l : x ≤ 5.2 * ell h.corner.M0 h.corner.v0 + 1.3 * ell h.corner.M2 h.corner.v2 + 70 * δ ^ 2 := by
      linarith! only [k, mid, s0.le_ell d c0 s0.norm d0 s0.scale x0, s2.le_ell d c2 s2.norm c0 s2.scale x2, s0.ell_nonneg, s2.ell_nonneg, sq_nonneg δ]
    linear_combination s1.le_slope G1 h0 (by linarith only [h1]) u + x * le_max_left (a + slope (G 0) 0 u) 0 + max (a + slope (G 0) 0 u) 0 * l
  replace b1 := sub_pos.2 b1
  --> b1 : 0 < 1 - G 1  ⊢ (long)
  simp only [a, x, share, m1, coef, Nat.reduceEqDiff, if_true, if_false, ← Corner.M0.eq_1, ← Corner.M2.eq_1, Corner.ray2, Corner.Φ]
  interval_cases up <;> push_cast
  --> hu : 0 < 2;  hm : 0 < m  ⊢ (long)
  · linear_combination lower
  --> hu : 1 < 2;  hm : 1 < m  ⊢ (long)
  linear_combination (norm := (apply le_of_eq; field)) upper / (1 - G 1)

end Ok
end Cert
end
end Ising.Ctm
end

section -- Ctm.Prior
/-! `ctmPrior` bounds the free energy. `PriorNum.py` is prior.inc with stubs for the runs. -/

namespace Ising.Ctm
open Finset Real Matrix Numerics
set_option maxHeartbeats 200000

lemma Model.collatz {S I : Type} [Fintype S] [Fintype I] [DecidableEq S] [DecidableEq I] (m : Model S I) (p : ℕ) [NeZero p] {y : ℝ}
    (ψ : (ZMod p → S) → ℝ) (pos : ∀ σ, 0 < ψ σ)
    (h : ∀ τ, ∑ σ, (∏ x, m.V (τ x) (σ x)) * (m.W p σ * ψ σ) ≤ exp (p * y) * ψ τ) : m.f ≤ y := by
  let M : Matrix (ZMod p → S) (ZMod p → S) ℝ := of fun σ τ => m.W p σ * ∏ x, m.V (τ x) (σ x)
  have M0 (σ τ) : 0 ≤ M σ τ :=
    (mul_pos (prod_pos fun _ _ => mul_pos (m.w_pos _) (m.V_pos ..)) (prod_pos fun _ _ => m.V_pos ..)).le
  have key (n : ℕ) (τ) : ∑ σ, ψ σ * (M ^ n) σ τ ≤ exp (p * y) ^ n * ψ τ := by
    induction n generalizing τ with
    --> ⊢ ∑ σ, ψ σ * (M ^ 0) σ τ ≤ rexp (↑p * y) ^ 0 * ψ τ
    | zero => simp [one_apply]
    | succ n ih =>
      --> ih : ∀ (τ : ZMod p → S), ∑ σ, ψ σ * (M ^ n) σ τ ≤ rexp (↑p * y) ^ n * ψ τ
      --> ⊢ ∑ σ, ψ σ * (M ^ (n + 1)) σ τ ≤ rexp (↑p * y) ^ (n + 1) * ψ τ
      grw [pow_succ, pow_succ, mul_assoc, ← h]
      --> ⊢ ∑ σ, ψ σ * (M ^ n * M) σ τ ≤ rexp (↑p * y) ^ n * ∑ σ, (∏ x, m.V (τ x) (σ x)) * (m.W p σ * ψ σ)
      simp only [mul_apply, mul_sum, ← mul_assoc]
      --> ⊢ ∑ x, ∑ x_1, ψ x * (M ^ n) x x_1 * M x_1 τ ≤ ∑ x, (rexp (↑p * y) ^ n * ∏ x_1, m.V (τ x_1) (x x_1)) * m.W p x * ψ x
      rw [sum_comm]
      --> ⊢ ∑ y, ∑ x, ψ x * (M ^ n) x y * M y τ ≤ ∑ x, (rexp (↑p * y) ^ n * ∏ x_1, m.V (τ x_1) (x x_1)) * m.W p x * ψ x
      refine sum_le_sum fun σ _ => ?_
      --> σ : ZMod p → S;  x✝ : σ ∈ univ
      --> ⊢ ∑ x, ψ x * (M ^ n) x σ * M σ τ ≤ (rexp (↑p * y) ^ n * ∏ x, m.V (τ x) (σ x)) * m.W p σ * ψ σ
      grw [← sum_mul, mul_le_mul_of_nonneg_right (ih σ) (M0 σ τ)]
      --> ⊢ rexp (↑p * y) ^ n * ψ σ * M σ τ ≤ (rexp (↑p * y) ^ n * ∏ x, m.V (τ x) (σ x)) * m.W p σ * ψ σ
      simp only [M, of_apply]; /-> ⊢ rexp (↑p * y) ^ n * ψ σ * (m.W p σ * ∏ x, m.V (τ x) (σ x)) ≤ … -/ linarith only
  refine le_of_mul_le_mul_left (le_of_slope (log (Fintype.card (ZMod p → S)) + p * (y - m.f)) fun n => ?_)
    (Nat.cast_pos.2 (NeZero.pos p))
  --> n : ℕ  ⊢ ↑n * (↑p * m.f) ≤ ↑n * (↑p * y) + (log ↑(Fintype.card (ZMod p → S)) + ↑p * (y - m.f))
  have e : torusZ m.w m.V p (n + 1) = cyc fun _ : ZMod (n + 1) => M :=
    Fintype.sum_equiv ⟨fun σ r i => σ (i, r), fun σ x => σ x.2 x.1, fun _ => rfl, fun _ => rfl⟩ _ _ fun σ => by
      --> σ : ZMod p × ZMod (n + 1) → S
      --> ⊢ ∏ x, m.w (σ x) * (m.V (σ x) (σ (x + (1, 0))) * m.V (σ x) (σ (x + (0, 1)))) = ∏ x, (fun x => M) x ({ toFun := fun σ r i => σ (i, r), invFun := fun σ x => σ x.2 x.1, left_inv := ⋯, right_inv := ⋯ } σ x) ({ toFun := fun σ r i => σ (i, r), invFun := fun σ x => σ x.2 x.1, left_inv := ⋯, right_inv := ⋯ } σ (x + 1))
      simp [M, W, Fintype.prod_prod_type_right, prod_mul_distrib, mul_assoc, V, dotProduct_comm]
  --> e : torusZ m.w m.V p (n + 1) = cyc fun x => M
  replace e := (e.trans (cyc_const M)).trans_le (sum_le_card_nsmul _ _ (exp (p * y) ^ (n + 1)) fun τ _ =>
    le_of_mul_le_mul_left ((single_le_sum (fun σ _ => mul_nonneg (pos σ).le (pow_apply_nonneg M0 _ σ τ)) (mem_univ τ)).trans
      ((key _ τ).trans_eq (mul_comm ..))) (pos τ))
  --> e : torusZ m.w m.V p (n + 1) ≤ #univ • rexp (↑p * y) ^ (n + 1)
  have := m.f_le_Z p (n + 1)
  --> this : ↑p * ↑(n + 1) * m.f ≤ log (torusZ m.w m.V p (n + 1))
  have _ := Nonempty.intro m.s0
  --> x✝ : Nonempty S
  grw [log_le_log (m.Z_pos ..) e, nsmul_eq_mul, card_univ, log_mul (by positivity) (by positivity), log_pow, log_exp] at this
  --> this : ↑p * ↑(n + 1) * m.f ≤ log ↑(Fintype.card (ZMod p → S)) + ↑(n + 1) * (↑p * y)
  push_cast at this
  --> this : ↑p * (↑n + 1) * m.f ≤ log ↑(Fintype.card (ZMod p → S)) + (↑n + 1) * (↑p * y)
  linarith

lemma legs_le {q n : ℕ} {V : Fin q → Fin q → ℝ} (V0 : ∀ a s, 0 ≤ V a s) (T : ℕ → ℕ → ℝ)
    (h : ∀ k ≤ n, ∀ a x, ∑ s, V a s * T k (x + q ^ n * s) ≤ T (k + 1) (a + q * x)) (k j y : ℕ) (e : k + j = n + 1)
    (τ : Fin k → Fin q) :
    ∑ σ : Fin k → Fin q, (∏ i, V (τ i) (σ i)) * T 0 (y + q ^ j * finFunctionFinEquiv σ) ≤ T k (finFunctionFinEquiv τ + q ^ k * y) := by
  induction k generalizing j y with
  --> e : 0 + j = n + 1;  τ : Fin 0 → Fin q  ⊢ … ≤ T 0 (↑(finFunctionFinEquiv τ) + q ^ 0 * y)
  | zero => simp
  | succ k ih =>
    --> ih : ∀ (j y : ℕ), k + j = n + 1 → ∀ (τ : Fin k → Fin q), ∑ σ, (∏ i, V (τ i) (σ i)) * T 0 (y + q ^ j * ↑(finFunctionFinEquiv σ)) ≤ T k (↑(finFunctionFinEquiv τ) + q ^ k * y)
    --> e : k + 1 + j = n + 1;  τ : Fin (k + 1) → Fin q
    --> ⊢ … ≤ T (k + 1) (↑(finFunctionFinEquiv τ) + q ^ (k + 1) * y)
    obtain rfl : k + j = n := by omega
    have enc (σ : Fin (k + 1) → Fin q) : (finFunctionFinEquiv σ).1 = σ 0 + q * finFunctionFinEquiv (σ ·.succ) := by
      simp [Fin.sum_univ_succ, mul_sum, pow_succ', mul_left_comm]
    grw [enc, show q ^ (k + 1) * y = q * (q ^ k * y) by ring, add_assoc, ← mul_add, ← h k (by omega),
      ← (Fin.consEquiv _).sum_comp, Fintype.sum_prod_type]
    --> ⊢ ∑ x, ∑ y_1, (∏ i, V (τ i) ((Fin.consEquiv fun i => Fin q) (x, y_1) i)) * T 0 (y + q ^ j * ↑(finFunctionFinEquiv ((Fin.consEquiv fun i => Fin q) (x, y_1)))) ≤ ∑ s, V (τ 0) s * T k (↑(finFunctionFinEquiv fun x => τ x.succ) + q ^ k * y + q ^ (k + j) * ↑s)
    refine sum_le_sum fun s _ => ?_
    --> s : Fin q;  x✝ : s ∈ univ
    --> ⊢ ∑ y_1, (∏ i, V (τ i) ((Fin.consEquiv fun i => Fin q) (s, y_1) i)) * T 0 (y + q ^ j * ↑(finFunctionFinEquiv ((Fin.consEquiv fun i => Fin q) (s, y_1)))) ≤ …
    have := V0 (τ 0) s
    --> this : 0 ≤ V (τ 0) s
    grw [pow_add q k j, mul_assoc, add_assoc, ← mul_add, ← ih (j + 1) _ rfl, mul_sum]
    --> ⊢ … ≤ ∑ i, V (τ 0) s * ((∏ i_1, V (τ i_1.succ) (i i_1)) * T 0 (y + q ^ j * ↑s + q ^ (j + 1) * ↑(finFunctionFinEquiv i)))
    simp only [enc, Fin.prod_univ_succ, Fin.consEquiv_apply, Fin.cons_zero, Fin.cons_succ, pow_succ q j, mul_add, mul_assoc,
      add_assoc, le_rfl]

lemma div_le_round (a b : ℕ) : (a : ℝ) / b ≤ (1 + a / b : ℕ) := by
  simpa [add_comm, Nat.floor_div_eq_div] using (Nat.lt_floor_add_one ((a : ℝ) / b)).le

lemma priorOk_sound {r q n k : ℕ} (m : Model (Fin q) (Fin (runD r))) (hw : ∀ s : Fin q, runW r s = m.w s)
    (hV : ∀ s x : Fin q, ∑ i ∈ range (runD r), runR r s i * runR r x i = m.V s x) (h : priorOk r q n k = 1) :
    m.f ≤ priorValue r := by
  unfold priorOk at h
  extract_lets one size high R bond V U rate at h
  --> one size high : ℕ;  R bond : ℕ → ℕ → ℝ;  V U : ℕ → ℕ → ℕ;  rate : ℝ
  --> h : (if one ^ (n + 1) = 2 ^ 60 ∧ (∀ s < q, ∀ x < q, bond s x ≤ ↑(V s x) ∧ runW r s * bond s x ≤ ↑(U s x)) ∧ ∀ x < size, ↑(priorOk.T q n one high V U (k * (n + 2) + 1 + (n + 1)) x) ≤ rate * ↑(priorOk.T q n one high V U (k * (n + 2)) x) then 1 else 0) = 1
  obtain ⟨h1, h2, h3⟩ := of_not_not (mt (if_neg · |>.symm.trans h) zero_ne_one)
  --> h1 : one ^ (n + 1) = 2 ^ 60
  --> h2 : ∀ s < q, ∀ x < q, bond s x ≤ ↑(V s x) ∧ runW r s * bond s x ≤ ↑(U s x)
  --> h3 : ∀ x < size, ↑(priorOk.T q n one high V U (k * (n + 2) + 1 + (n + 1)) x) ≤ rate * ↑(priorOk.T q n one high V U (k * (n + 2)) x)
  replace h2 (s x : Fin q) := h2 s s.2 x x.2
  --> h2 : ∀ (s x : Fin q), bond ↑s ↑x ≤ ↑(V ↑s ↑x) ∧ runW r ↑s * bond ↑s ↑x ≤ ↑(U ↑s ↑x)
  simp only [bond, R, hw, hV] at h2
  --> h2 : ∀ (s x : Fin q), ↑one * m.V s x ≤ ↑(V ↑s ↑x) ∧ m.w s * (↑one * m.V s x) ≤ ↑(U ↑s ↑x)
  have one0 : 0 < one := by positivity
  clear_value V U one
  have V0 (a s) : 0 ≤ m.V a s := (m.V_pos a s).le
  refine m.collatz (n + 1) _ (fun σ => Nat.cast_pos.2 ?_) fun τ => le_trans ?_ (h3 _ (finFunctionFinEquiv τ).2)
  --> σ : ZMod (n + 1) → Fin q  ⊢ 0 < priorOk.T q n one high V U (k * (n + 2)) ↑(finFunctionFinEquiv σ)
  · rw [priorOk.T]; split <;> positivity
  --> τ : ZMod (n + 1) → Fin q
  --> ⊢ ∑ σ, (∏ x, m.V (τ x) (σ x)) * (m.W (n + 1) σ * ↑(priorOk.T q n one high V U (k * (n + 2)) ↑(finFunctionFinEquiv σ))) ≤ ↑(priorOk.T q n one high V U (k * (n + 2) + 1 + (n + 1)) ↑(finFunctionFinEquiv τ))
  refine le_trans (sum_le_sum fun (σ : Fin (n + 1) → Fin q) _ => mul_le_mul_of_nonneg_left ?_ (prod_nonneg fun _ _ => V0 ..))
    (legs_le (n := n) V0 (fun t x => priorOk.T q n one high V U (k * (n + 2) + 1 + t) x) (fun t ht a x => ?_) _ 0 0 rfl τ)
  --> σ : Fin (n + 1) → Fin q;  x✝ : σ ∈ univ
  --> ⊢ m.W (n + 1) σ * … ≤ ↑(priorOk.T q n one high V U (k * (n + 2) + 1 + 0) (0 + q ^ 0 * ↑(finFunctionFinEquiv σ)))
  all_goals conv_rhs => rw [priorOk.T]
  · have dig (i : Fin (n + 1)) : (finFunctionFinEquiv σ).1 / q ^ i.1 % q = σ i := congr($(finFunctionFinEquiv.left_inv σ) i)
    grw [if_neg (by omega), if_pos (by simp), ← div_le_round, Nat.cast_mul, ← div_le_round, ← div_le_round, Nat.cast_prod, prod_range,
      ← prod_le_prod (f := fun i : Fin (n + 1) => one * (m.w (σ i) * m.V (σ i) (σ (i + 1))))
        (fun i _ => by positivity [m.w_pos (σ i), V0 (σ i) (σ (i + 1))]) fun i _ => by
        --> i : Fin (n + 1);  x✝ : i ∈ univ
        --> ⊢ ↑one * (m.w (σ i) * m.V (σ i) (σ (i + 1))) ≤ ↑(U (… / q ^ ↑i % q) ((0 + q ^ 0 * ↑(finFunctionFinEquiv σ)) / q ^ ((↑i + 1) % (n + 1)) % q))
        simpa only [pow_zero, one_mul, zero_add, ← dig, Fin.val_add, Fin.val_one', Nat.add_mod_mod, mul_left_comm] using
          (h2 (σ i) (σ (i + 1))).2]
    --> ⊢ … ≤ (∏ i, ↑one * (m.w (σ i) * m.V (σ i) (σ (i + 1)))) / ↑1048576 * (↑(priorOk.T q n one high V U (k * (n + 2) + 1 + 0 - 1) …) / ↑1048576) / ↑1048576
    rw [prod_mul_distrib, Fin.prod_const, ← Nat.cast_pow, h1, pow_zero, one_mul, zero_add]
    --> ⊢ … ≤ (↑(2 ^ 60) * ∏ x, m.w (σ x) * m.V (σ x) (σ (x + 1))) / ↑1048576 * (↑(priorOk.T q n one high V U (k * (n + 2) + 1 + 0 - 1) ↑(finFunctionFinEquiv σ)) / ↑1048576) / ↑1048576
    change _ ≤ _ * m.W (n + 1) σ / _ * _ / _
    --> ⊢ … ≤ ↑(2 ^ 60) * m.W (n + 1) σ / ↑1048576 * … / ↑1048576
    push_cast; /-> ⊢ … ≤ 1152921504606846976 * m.W (n + 1) σ / 1048576 * (↑(priorOk.T q n one high V U (k * (n + 2)) ↑(finFunctionFinEquiv σ)) / 1048576) / 1048576 -/ linarith only
  --> t : ℕ;  ht : t ≤ n;  a : Fin q;  x : ℕ  ⊢ (long)
  · grw [if_neg (by omega), if_neg (by rw [Nat.add_succ_sub_one, add_assoc, Nat.mul_add_mod_of_lt] <;> omega), ← div_le_round,
      Nat.cast_sum, sum_range, sum_div]
    --> ⊢ ∑ s, m.V a s * ↑(priorOk.T q n one high V U (k * (n + 2) + 1 + t) (x + q ^ n * ↑s)) ≤ ∑ i, ↑(V ((↑a + q * x) % q) ↑i * priorOk.T q n one high V U (k * (n + 2) + 1 + (t + 1) - 1) ((↑a + q * x) / q + high * ↑i)) / ↑one
    refine sum_le_sum fun s _ => ?_
    --> s : Fin q;  x✝ : s ∈ univ
    --> ⊢ … ≤ ↑(V ((↑a + q * x) % q) ↑s * priorOk.T q n one high V U (k * (n + 2) + 1 + (t + 1) - 1) ((↑a + q * x) / q + high * ↑s)) / ↑one
    grw [Nat.add_mul_mod_self_left, Nat.mod_eq_of_lt a.2, Nat.add_mul_div_left _ _ a.pos, Nat.div_eq_of_lt a.2, zero_add,
      Nat.cast_mul, ← (h2 a s).1, mul_assoc, mul_div_cancel_left₀ _ (by positivity)]
    --> ⊢ … ≤ m.V a s * ↑(priorOk.T q n one high V U (k * (n + 2) + 1 + (t + 1) - 1) (x + high * ↑s))
    rfl

theorem prior_sound {r : ℕ} (hq : 0 < runQ r) (hw : ∀ s < runQ r, 0 < runW r s)
    (hV : ∀ s < runQ r, ∀ s' < runQ r, 0 < ∑ i ∈ range (runD r), runR r s i * runR r s' i) :
    freeEnergy (fun s : Fin (runQ r) => runW r s) (fun s s' => ∑ i ∈ range (runD r), runR r s i * runR r s' i) ≤ ctmPrior r := by
  have e := model_V hq hw hV
  --> e : (fun s s' => ∑ i ∈ range (runD r), runR r (↑s) i * runR r (↑s') i) = (model hq hw hV).V
  rw [e, ctmPrior]
  --> ⊢ freeEnergy (fun s => runW r ↑s) (model hq hw hV).V ≤ if priorOk r (runQ r) (priorRing r - 1) (priorRounds r - 1) = 1 then priorValue r else log (∑ s ∈ range (runQ r), runW r s * (∑ i ∈ range (runD r), runR r s i * runR r s i) ^ 2)
  split_ifs with h
  --> h : priorOk r (runQ r) (priorRing r - 1) (priorRounds r - 1) = 1
  --> ⊢ freeEnergy (fun s => runW r ↑s) (model hq hw hV).V ≤ priorValue r
  · exact priorOk_sound (model hq hw hV) (fun _ => rfl) (congrFun₂ e) h
  --> h : ¬priorOk r (runQ r) (priorRing r - 1) (priorRounds r - 1) = 1
  --> ⊢ freeEnergy (fun s => runW r ↑s) (model hq hw hV).V ≤ log (∑ s ∈ range (runQ r), runW r s * (∑ i ∈ range (runD r), runR r s i * runR r s i) ^ 2)
  refine le_trans (le_of_eq (by rw [Nat.cast_one, one_mul, one_mul]; rfl)) (((model hq hw hV).f_le_Z 1 1).trans_eq (congrArg _ ?_))
  --> ⊢ torusZ (model hq hw hV).w (model hq hw hV).V 1 1 = ∑ s ∈ range (runQ r), …
  rw [sum_range, ← e]
  --> ⊢ torusZ (model hq hw hV).w (fun s s' => ∑ i ∈ range (runD r), runR r (↑s) i * runR r (↑s') i) 1 1 = ∑ i, runW r ↑i * (∑ i_1 ∈ range (runD r), runR r (↑i) i_1 * runR r (↑i) i_1) ^ 2
  exact Fintype.sum_equiv ⟨fun σ => σ 0, fun s _ => s, fun σ => funext fun _ => congrArg σ (Subsingleton.elim ..), fun _ => rfl⟩ _ _
    fun σ => by simp [Subsingleton.eq_zero (α := ZMod 1 × ZMod 1), model, sq]

end Ising.Ctm
end

section -- Mix.Core
/-! Weitz's self-avoiding walk bound on the influence of a boundary condition, for any local interactions.
Each step of the walk is Birkhoff's contraction inequality. -/

namespace Ising.Mix
open Finset Real
noncomputable section

/-- `tanh J`, made larger for large `J`. -/
def th (J : ℝ) : ℝ := max (1 - 2 / (exp (2 * J) + 1)) (0.96 * J)

lemma th_nonneg {J : ℝ} (h : 0 ≤ J) : 0 ≤ th J := le_max_of_le_right (by positivity)

section lse
variable {Ω : Type} [Fintype Ω] [Nonempty Ω]

def lse (f : Ω → ℝ) : ℝ := log (∑ ω, exp (f ω))

lemma sum_exp_pos (f : Ω → ℝ) : 0 < ∑ ω, exp (f ω) := sum_pos (fun _ _ => exp_pos _) univ_nonempty

lemma exp_lse (f : Ω → ℝ) : exp (lse f) = ∑ ω, exp (f ω) := exp_log (sum_exp_pos f)

lemma lse_add (f : Ω → ℝ) (c : ℝ) : lse (fun ω => f ω + c) = lse f + c :=
  exp_injective (by simp only [exp_add, exp_lse, sum_mul])

lemma lse_le {f g : Ω → ℝ} {c : ℝ} (h : ∀ ω, f ω ≤ g ω + c) : lse f ≤ lse g + c := by
  rw [← lse_add]
  --> ⊢ lse f ≤ lse fun ω => g ω + c
  exact log_le_log (sum_exp_pos _) (sum_le_sum fun ω _ => exp_le_exp.2 (h ω))

lemma two_point {a p0 p1 q0 q1 : ℝ} (ha : 1 ≤ a) (hp : 0 ≤ p1) (hq : 0 ≤ q0) (h1 : p1 ≤ a * q1) (h0 : q0 ≤ a * p0) :
    (a + 1) * (p1 * q0 - p0 * q1) ≤ (a - 1) * ((p0 + p1) * (q0 + q1)) := by
  refine le_of_mul_le_mul_left ?_ (one_pos.trans_le ha)
  --> ⊢ a * ((a + 1) * (p1 * q0 - p0 * q1)) ≤ a * ((a - 1) * ((p0 + p1) * (q0 + q1)))
  have ha := sub_nonneg.2 ha
  --> ha : 0 ≤ a - 1
  linarith [mul_le_mul h1 h0 hq (hp.trans h1), mul_le_mul_of_nonneg_left h1 (mul_nonneg ha hp),
    mul_le_mul_of_nonneg_left h0 (mul_nonneg ha hq), mul_nonneg ha (sq_nonneg (q0 - p1))]

lemma mean_sub_mean (g : Ω → ℝ) {φ r : Ω → ℝ} {J d : ℝ} (hφ : ∀ ω, |φ ω| ≤ 2 * J) (hr : ∀ ω ω', r ω - r ω' ≤ d) :
    (∑ ω, exp (g ω + φ ω) * r ω) / ∑ ω, exp (g ω + φ ω) - (∑ ω, exp (g ω) * r ω) / ∑ ω, exp (g ω) ≤ th J * d := by
  obtain ⟨o, ho⟩ := Finite.exists_min r
  --> o : Ω;  ho : ∀ (x : Ω), r o ≤ r x
  have hP := sum_exp_pos fun ω => g ω + φ ω
  --> hP : 0 < ∑ ω, rexp (g ω + φ ω)
  have hQ := sum_exp_pos g
  --> hQ : 0 < ∑ ω, rexp (g ω)
  have d0 : 0 ≤ d := by simpa using hr o o
  rcases d0.eq_or_lt with rfl | hd
  --> hr : ∀ (ω ω' : Ω), r ω - r ω' ≤ 0;  d0 : 0 ≤ 0
  --> ⊢ (∑ ω, rexp (g ω + φ ω) * r ω) / ∑ ω, rexp (g ω + φ ω) - (∑ ω, rexp (g ω) * r ω) / ∑ ω, rexp (g ω) ≤ th J * 0
  · rw [show r = fun _ => r o from funext fun ω => by linarith [ho ω, hr ω o]]
    --> ⊢ (∑ ω, rexp (g ω + φ ω) * (fun x => r o) ω) / ∑ ω, rexp (g ω + φ ω) - (∑ ω, rexp (g ω) * (fun x => r o) ω) / ∑ ω, rexp (g ω) ≤ th J * 0
    simp [← sum_mul, hP.ne', hQ.ne']
  --> hd : 0 < d
  have r1 (ω) : 0 ≤ r ω - r o := sub_nonneg.2 (ho ω)
  have r0 (ω) : 0 ≤ r o + d - r ω := by linarith [hr ω o]
  have key := two_point (a := exp (2 * J)) (p0 := ∑ ω, exp (g ω + φ ω) * (r o + d - r ω))
    (q1 := ∑ ω, exp (g ω) * (r ω - r o)) (one_le_exp ((abs_nonneg _).trans (hφ o)))
    (sum_nonneg (s := univ) fun ω _ => mul_nonneg (exp_nonneg (g ω + φ ω)) (r1 ω))
    (sum_nonneg (s := univ) fun ω _ => mul_nonneg (exp_nonneg (g ω)) (r0 ω))
    (by simp only [mul_sum, ← mul_assoc, ← exp_add]
        --> ⊢ ∑ i, rexp (g i + φ i) * (r i - r o) ≤ ∑ x, rexp (2 * J + g x) * (r x - r o)
        gcongr ∑ _, exp ?_ * _ with ω
        --> ω : Ω;  a✝ : ω ∈ univ  ⊢ 0 ≤ r ω - r o
        exacts [r1 ω, by linarith [abs_le.1 (hφ ω)]])
    (by simp only [mul_sum, ← mul_assoc, ← exp_add]
        --> ⊢ ∑ i, rexp (g i) * (r o + d - r i) ≤ ∑ x, rexp (2 * J + (g x + φ x)) * (r o + d - r x)
        gcongr ∑ _, exp ?_ * _ with ω
        --> ω : Ω;  a✝ : ω ∈ univ  ⊢ 0 ≤ r o + d - r ω
        exacts [r0 ω, by linarith [abs_le.1 (hφ ω)]])
  --> key : (rexp (2 * J) + 1) * ((∑ i, rexp (g i + φ i) * (r i - r o)) * ∑ i, rexp (g i) * (r o + d - r i) - (∑ ω, rexp (g ω + φ ω) * (r o + d - r ω)) * ∑ ω, rexp (g ω) * (r ω - r o)) ≤ (rexp (2 * J) - 1) * ((∑ ω, rexp (g ω + φ ω) * (r o + d - r ω) + ∑ i, rexp (g i + φ i) * (r i - r o)) * (∑ i, rexp (g i) * (r o + d - r i) + ∑ ω, rexp (g ω) * (r ω - r o)))
  simp only [mul_sub, sum_sub_distrib, ← sum_mul] at key
  refine le_trans ?_ (mul_le_mul_of_nonneg_right (le_max_left _ _) d0)
  --> ⊢ … ≤ (1 - 2 / (rexp (2 * J) + 1)) * d
  rw [one_sub_div (by positivity), div_sub_div _ _ hP.ne' hQ.ne', div_mul_eq_mul_div,
    div_le_div_iff₀ (by positivity) (by positivity)]
  --> ⊢ ((∑ ω, rexp (g ω + φ ω) * r ω) * ∑ ω, rexp (g ω) - (∑ ω, rexp (g ω + φ ω)) * ∑ ω, rexp (g ω) * r ω) * (rexp (2 * J) + 1) ≤ (rexp (2 * J) + 1 - 2) * d * ((∑ ω, rexp (g ω + φ ω)) * ∑ ω, rexp (g ω))
  exact le_of_mul_le_mul_left (by linarith) hd

theorem birkhoff {f g φ : Ω → ℝ} {J d : ℝ} (hφ : ∀ ω, |φ ω| ≤ 2 * J) (hr : ∀ ω ω', f ω - g ω - (f ω' - g ω') ≤ d) :
    lse (fun ω => f ω + φ ω) - lse f - (lse (fun ω => g ω + φ ω) - lse g) ≤ th J * d := by
  have D0 (s : ℝ) (ω) := (hasDerivAt_mul_const (x := s) (f ω - g ω)).const_add (g ω)
  --> D0 : ∀ (s : ℝ) (ω : Ω), HasDerivAt (fun x => g ω + x * (f ω - g ω)) (f ω - g ω) s
  have D (s : ℝ) := ((HasDerivAt.fun_sum fun ω _ => ((D0 s ω).add_const (φ ω)).exp).ln (sum_exp_pos _)).fun_sub
    ((HasDerivAt.fun_sum fun ω _ => (D0 s ω).exp).ln (sum_exp_pos _))
  --> D : ∀ (s : ℝ), HasDerivAt (fun i => log (∑ i_1, rexp (g i_1 + i * (f i_1 - g i_1) + φ i_1)) - log (∑ i_1, rexp (g i_1 + i * (f i_1 - g i_1)))) ((∑ i, rexp (g i + s * (f i - g i) + φ i) * (f i - g i)) / ∑ i, rexp (g i + s * (f i - g i) + φ i) - (∑ i, rexp (g i + s * (f i - g i)) * (f i - g i)) / ∑ i, rexp (g i + s * (f i - g i))) s
  simpa [lse] using image_sub_le_mul_sub_of_deriv_le (fun s => (D s).differentiableAt)
    (fun s => (D s).deriv.trans_le (mean_sub_mean _ hφ hr)) zero_le_one

end lse

variable {X Q ι : Type} [Fintype X] [DecidableEq X] [Fintype Q] [Nonempty Q] [Fintype ι]

/-- A bounded interaction of the spins in `A`. -/
structure Local (h : (X → Q) → ℝ) (A : Finset X) (J : ℝ) : Prop where
  dep : ∀ σ τ, (∀ x ∈ A, σ x = τ x) → h σ = h τ
  le : ∀ σ, |h σ| ≤ J
  nonneg : 0 ≤ J

/-- The spins in `D` are frozen, and each interaction `a` sees its own values `ξ a` there. -/
def pinned (h : ι → (X → Q) → ℝ) (D : Finset X) (ξ : ι → X → Q) : ℝ :=
  lse fun σ : X → Q => ∑ a, h a (D.piecewise (ξ a) σ)

lemma pinned_split (h : ι → (X → Q) → ℝ) (D B : Finset X) (ξ : ι → X → Q) :
    lse (fun η : X → Q => pinned h (D ∪ B) fun a => D.piecewise (ξ a) η) = lse (fun _ : X → Q => 0) + pinned h D ξ := by
  rw [← lse_add]
  --> ⊢ (lse fun η => pinned h (D ∪ B) fun a => D.piecewise (ξ a) η) = lse fun ω => 0 + pinned h D ξ
  refine exp_injective ?_
  --> ⊢ rexp (lse fun η => pinned h (D ∪ B) fun a => D.piecewise (ξ a) η) = rexp (lse fun ω => 0 + pinned h D ξ)
  simp only [zero_add, pinned, exp_lse, ← Fintype.sum_prod_type']
  --> ⊢ ∑ x, rexp (∑ x_1, h x_1 ((D ∪ B).piecewise (D.piecewise (ξ x_1) x.1) x.2)) = ∑ x, rexp (∑ a, h a (D.piecewise (ξ a) x.2))
  refine Fintype.sum_bijective (fun z => (B.piecewise z.2 z.1, B.piecewise z.1 z.2))
    (Function.Involutive.bijective fun z => ?_) _ _ fun z => congrArg _ (sum_congr rfl fun a _ => congrArg _ ?_)
  --> z : (X → Q) × (X → Q)
  --> ⊢ (B.piecewise (B.piecewise z.2 z.1, B.piecewise z.1 z.2).2 (B.piecewise z.2 z.1, B.piecewise z.1 z.2).1, B.piecewise (B.piecewise z.2 z.1, B.piecewise z.1 z.2).1 (B.piecewise z.2 z.1, B.piecewise z.1 z.2).2) = z
  · ext x <;> by_cases hx : x ∈ B <;> simp [hx]
  --> z : (X → Q) × (X → Q);  a : ι;  x✝ : a ∈ univ
  --> ⊢ (D ∪ B).piecewise (D.piecewise (ξ a) z.1) z.2 = D.piecewise (ξ a) (B.piecewise z.2 z.1, B.piecewise z.1 z.2).2
  · ext x
    --> x : X  ⊢ (D ∪ B).piecewise (D.piecewise (ξ a) z.1) z.2 x = D.piecewise (ξ a) … x
    by_cases hx : x ∈ D <;> simp [piecewise, hx]

variable {h h' : ι → (X → Q) → ℝ} {A : ι → Finset X} {J : ι → ℝ} {D : Finset X} {ξ ξ' : ι → X → Q} {a : ι}

omit [Nonempty Q] in
lemma pinned_congr (H : ∀ a, Local (h a) (A a) (J a)) (e : ∀ a, ∀ x ∈ A a, x ∈ D → ξ a x = ξ' a x) :
    pinned h D ξ = pinned h D ξ' :=
  congrArg lse (funext fun _ => sum_congr rfl fun a _ => (H a).dep _ _ fun x hx =>
    ite_congr rfl (e a x hx) fun _ => rfl)

lemma sum_one_diff {f g : ι → ℝ} (e : ∀ b, b ≠ a → f b = g b) : ∑ b, f b = ∑ b, g b + (f a - g a) := by
  rw [← sub_eq_iff_eq_add', ← sum_sub_distrib]
  --> ⊢ ∑ x, (f x - g x) = f a - g a
  exact Fintype.sum_eq_single a fun b hb => sub_eq_zero.2 (e b hb)

lemma pinned_le (H : Local (h a) (A a) (J a)) (e : ∀ b, b ≠ a → ξ b = ξ' b) :
    pinned h D ξ ≤ pinned h D ξ' + 2 * J a := lse_le fun σ => by
  --> ⊢ ∑ a, h a (D.piecewise (ξ a) σ) ≤ ∑ a, h a (D.piecewise (ξ' a) σ) + 2 * J a
  rw [sum_one_diff (a := a) (g := fun b => h b (D.piecewise (ξ' b) σ)) fun b hb => by rw [e b hb]]
  --> ⊢ ∑ b, h b (D.piecewise (ξ' b) σ) + (h a (D.piecewise (ξ a) σ) - h a (D.piecewise (ξ' a) σ)) ≤ …
  linarith [abs_le.1 (H.le (D.piecewise (ξ a) σ)), abs_le.1 (H.le (D.piecewise (ξ' a) σ))]

lemma pinned_dead (H : Local (h a) (A a) (J a)) (hD : A a ⊆ D) (e : ∀ b, b ≠ a → ξ b = ξ' b) :
    pinned h D ξ = pinned h D ξ' + (h a (ξ a) - h a (ξ' a)) := by
  refine (congrArg lse (funext fun σ => ?_)).trans (lse_add _ _)
  --> σ : X → Q
  --> ⊢ ∑ a, h a (D.piecewise (ξ a) σ) = ∑ a, h a (D.piecewise (ξ' a) σ) + (h a (ξ a) - h a (ξ' a))
  have (τ : X → Q) : h a (D.piecewise τ σ) = h a τ := H.dep _ _ fun x hx => if_pos (hD hx)
  rw [sum_one_diff (a := a) (g := fun b => h b (D.piecewise (ξ' b) σ)) fun b hb => by rw [e b hb], this, this]

/-- `m D a` bounds the effect of changing the frozen values in `a` on the log of the ratio of two partition functions. -/
theorem weitz (H : ∀ a, Local (h a) (A a) (J a)) (H' : ∀ a, Local (h' a) (A a) (J a)) (P : Finset X)
    (m : Finset X → ι → ℝ) (hs : ∀ D a, h a = h' a ∨ 4 * J a ≤ m D a)
    (hm : ∀ D a, P ⊆ D → th (J a) * ∑ b with ∃ y ∈ A a \ D, y ∈ A b, m (D ∪ A a) b ≤ m D a)
    (hP : P ⊆ D) (E : Finset ι) (e : ∀ a ∉ E, ∀ x ∈ A a, x ∈ D → ξ a x = ξ' a x) :
    pinned h D ξ - pinned h' D ξ - (pinned h D ξ' - pinned h' D ξ') ≤ ∑ a ∈ E, m D a := by
  classical
  induction D using WellFoundedGT.induction generalizing E ξ ξ' with | _ D IH => ?_
  --> IH : ∀ (y : Finset X), D ⊂ y → ∀ {ξ ξ' : ι → X → Q}, P ⊆ y → ∀ (E : Finset ι), (∀ a ∉ E, ∀ x ∈ A a, x ∈ y → ξ a x = ξ' a x) → pinned h y ξ - pinned h' y ξ - (pinned h y ξ' - pinned h' y ξ') ≤ ∑ a ∈ E, m y a
  have one (a) (ξ ξ' : ι → X → Q) (e : ∀ b, b ≠ a → ξ b = ξ' b) :
      pinned h D ξ - pinned h' D ξ - (pinned h D ξ' - pinned h' D ξ') ≤ m D a := by
    rcases (hs D a).symm with ha | ha
    --> ha : 4 * J a ≤ m D a
    · linarith [pinned_le (D := D) (H a) e, pinned_le (D := D) (H' a) fun b hb => (e b hb).symm]
    --> ha : h a = h' a
    have e' (η b) (hb : b ≠ a) : D.piecewise (ξ b) η = D.piecewise (ξ' b) η := by rw [e b hb]
    have := birkhoff (f := fun η => pinned h (D ∪ A a) fun b => D.piecewise (ξ' b) η)
      (g := fun η => pinned h' (D ∪ A a) fun b => D.piecewise (ξ' b) η)
      (φ := fun η => h a (D.piecewise (ξ a) η) - h a (D.piecewise (ξ' a) η)) (J := J a)
      (d := ∑ b with ∃ y ∈ A a \ D, y ∈ A b, m (D ∪ A a) b)
      (fun η => (abs_sub _ _).trans ((add_le_add ((H a).le _) ((H a).le _)).trans (two_mul _).ge)) fun η η' => by
        --> η η' : X → Q
        --> ⊢ ((pinned h (D ∪ A a) fun b => D.piecewise (ξ' b) η) - pinned h' (D ∪ A a) fun b => D.piecewise (ξ' b) η) - ((pinned h (D ∪ A a) fun b => D.piecewise (ξ' b) η') - pinned h' (D ∪ A a) fun b => D.piecewise (ξ' b) η') ≤ ∑ b with ∃ y ∈ A a \ D, y ∈ A b, m (D ∪ A a) b
        by_cases hD : A a ⊆ D
        --> hD : A a ⊆ D
        · have e (b x) (_ : x ∈ A b) (hx : x ∈ D) : D.piecewise (ξ' b) η x = D.piecewise (ξ' b) η' x := by simp [hx]
          simp [union_eq_left.2 hD, sdiff_eq_empty_iff_subset.2 hD, pinned_congr H e, pinned_congr H' e]
        --> hD : ¬A a ⊆ D
        refine IH _ (left_lt_sup.2 hD) (hP.trans subset_union_left) _ fun b hb x hx hx' => ?_
        --> b : ι;  hb : b ∉ {b | ∃ y ∈ A a \ D, y ∈ A b};  x : X;  hx : x ∈ A b;  hx' : x ∈ D ⊔ A a
        --> ⊢ D.piecewise (ξ' b) η x = D.piecewise (ξ' b) η' x
        have : x ∈ D := by
          by_contra c
          --> c : x ∉ D  ⊢ False
          exact hb (mem_filter.2 ⟨mem_univ _, x, mem_sdiff.2 ⟨(mem_union.1 hx').resolve_left c, c⟩, hx⟩)
        simp [this]
    have e1 (η) := pinned_dead (D := D ∪ A a) (H a) subset_union_right (e' η)
    --> e1 : ∀ (η : X → Q), (pinned h (D ∪ A a) fun b => D.piecewise (ξ b) η) = (pinned h (D ∪ A a) fun b => D.piecewise (ξ' b) η) + (h a (D.piecewise (ξ a) η) - h a (D.piecewise (ξ' a) η))
    have e2 (η) := pinned_dead (D := D ∪ A a) (H' a) subset_union_right (e' η)
    --> e2 : ∀ (η : X → Q), (pinned h' (D ∪ A a) fun b => D.piecewise (ξ b) η) = (pinned h' (D ∪ A a) fun b => D.piecewise (ξ' b) η) + (h' a (D.piecewise (ξ a) η) - h' a (D.piecewise (ξ' a) η))
    rw [← ha] at e2
    --> e2 : ∀ (η : X → Q), … = … + (h a (D.piecewise (ξ a) η) - h a (D.piecewise (ξ' a) η))
    simp only [← e1, ← e2, pinned_split] at this
    --> this : (lse fun x => 0) + pinned h D ξ - ((lse fun x => 0) + pinned h D ξ') - ((lse fun x => 0) + pinned h' D ξ - ((lse fun x => 0) + pinned h' D ξ')) ≤ th (J a) * ∑ b with ∃ y ∈ A a \ D, y ∈ A b, m (D ∪ A a) b
    linarith [hm D a hP]
  induction E using Finset.induction generalizing ξ with
  --> e : ∀ a ∉ ∅, ∀ x ∈ A a, x ∈ D → ξ a x = ξ' a x
  --> ⊢ pinned h D ξ - pinned h' D ξ - (pinned h D ξ' - pinned h' D ξ') ≤ ∑ a ∈ ∅, m D a
  | empty => simp [pinned_congr H fun a => e a (by simp), pinned_congr H' fun a => e a (by simp)]
  | insert a E ha ih =>
    --> a : ι;  ha : a ∉ E
    --> ih : ∀ {ξ : ι → X → Q}, (∀ a ∉ E, ∀ x ∈ A a, x ∈ D → ξ a x = ξ' a x) → pinned h D ξ - pinned h' D ξ - (pinned h D ξ' - pinned h' D ξ') ≤ ∑ a ∈ E, m D a
    --> e : ∀ a_1 ∉ insert a E, ∀ x ∈ A a_1, x ∈ D → ξ a_1 x = ξ' a_1 x
    --> ⊢ pinned h D ξ - pinned h' D ξ - (pinned h D ξ' - pinned h' D ξ') ≤ ∑ a ∈ insert a E, m D a
    have := ih (ξ := Function.update ξ a (ξ' a)) fun b hb => by
      --> b : ι;  hb : b ∉ E  ⊢ ∀ x ∈ A b, x ∈ D → Function.update ξ a (ξ' a) b x = ξ' b x
      by_cases c : b = a
      --> c : b = a
      · simp [c]
      --> c : ¬b = a
      · simpa [c] using e b (by simp [c, hb])
    --> this : pinned h D (Function.update ξ a (ξ' a)) - pinned h' D (Function.update ξ a (ξ' a)) - (pinned h D ξ' - pinned h' D ξ') ≤ ∑ a ∈ E, m D a
    rw [sum_insert ha]
    --> ⊢ pinned h D ξ - pinned h' D ξ - (pinned h D ξ' - pinned h' D ξ') ≤ m D a + ∑ x ∈ E, m D x
    linarith [one a ξ (Function.update ξ a (ξ' a)) fun b hb => by simp [hb]]

end
end Ising.Mix
end

section -- Mix.Weak
/-! Hamiltonians with bounded couplings, and the cross ratio of their partition functions. -/

namespace Ising.Mix
open Finset Real
noncomputable section

variable {X Y Q Δ : Type} {H H' : (X → Q) → ℝ} {C C' : (X → ℝ) → (X → ℝ) → ℝ}

def Apart (f g : X → ℝ) : Prop := ∀ x, 0 ≤ f x ∧ 0 ≤ g x ∧ f x * g x = 0

/-- `H` is a sum of local terms, and the bilinear form `C` bounds the couplings between different spins. -/
def Weak (H : (X → Q) → ℝ) (C : (X → ℝ) → (X → ℝ) → ℝ) : Prop :=
  ∃ (ι : Type) (_ : Fintype ι) (h : ι → (X → Q) → ℝ) (A : ι → Finset X) (J : ι → ℝ),
    (∀ a, Local (h a) (A a) (J a)) ∧ (∀ σ, H σ = ∑ a, h a σ) ∧
    ∀ f g, Apart f g → ∑ a, th (J a) * ((∑ x ∈ A a, f x) * ∑ x ∈ A a, g x) ≤ C f g

lemma Local.weak {A : Finset X} {J : ℝ} (h : Local H A J) : Weak H fun f g => th J * ((∑ x ∈ A, f x) * ∑ x ∈ A, g x) :=
  ⟨Unit, inferInstance, _, _, _, fun _ => h, by simp, by simp⟩

lemma Weak.mono (w : Weak H C) (e : ∀ σ, H' σ = H σ) (le : ∀ f g, Apart f g → C f g ≤ C' f g) : Weak H' C' := by
  obtain ⟨ι, i, h, A, J, l, s, c⟩ := w
  --> ι : Type;  i : Fintype ι;  h : ι → (X → Q) → ℝ;  A : ι → Finset X;  J : ι → ℝ
  --> l : ∀ (a : ι), Local (h a) (A a) (J a);  s : ∀ (σ : X → Q), H σ = ∑ a, h a σ
  --> c : ∀ (f g : X → ℝ), Apart f g → ∑ a, th (J a) * ((∑ x ∈ A a, f x) * ∑ x ∈ A a, g x) ≤ C f g
  exact ⟨ι, i, h, A, J, l, fun σ => (e σ).trans (s σ), fun f g a => (c f g a).trans (le f g a)⟩

lemma Weak.sum {β : Type} {s : Finset β} {H : β → (X → Q) → ℝ} {C : β → (X → ℝ) → (X → ℝ) → ℝ}
    (w : ∀ b ∈ s, Weak (H b) (C b)) : Weak (fun σ => ∑ b ∈ s, H b σ) fun f g => ∑ b ∈ s, C b f g := by
  choose ι i h A J l e c using fun b : s => w b b.2
  --> ι : ↥s → Type;  i : (b : ↥s) → Fintype (ι b);  h : (b : ↥s) → ι b → (X → Q) → ℝ
  --> A : (b : ↥s) → ι b → Finset X;  J : (b : ↥s) → ι b → ℝ
  --> l : ∀ (b : ↥s) (a : ι b), Local (h b a) (A b a) (J b a)
  --> e : ∀ (b : ↥s) (σ : X → Q), H (↑b) σ = ∑ a, h b a σ
  --> c : ∀ (b : ↥s) (f g : X → ℝ), Apart f g → ∑ a, th (J b a) * ((∑ x ∈ A b a, f x) * ∑ x ∈ A b a, g x) ≤ C (↑b) f g
  refine ⟨Σ b, ι b, inferInstance, _, _, _, fun a => l a.1 a.2, fun σ => ?_, fun f g a => ?_⟩ <;>
    simp only [Fintype.sum_sigma, ← sum_coe_sort s]
  --> σ : X → Q  ⊢ ∑ i, H (↑i) σ = ∑ x, ∑ x_1, h x x_1 σ
  exacts [sum_congr rfl fun b _ => e b σ, sum_le_sum fun b _ => c b f g a]

lemma Weak.add (w : Weak H C) (w' : Weak H' C') : Weak (fun σ => H σ + H' σ) fun f g => C f g + C' f g := by
  simpa using Weak.sum (s := univ) (H := ![H, H']) (C := ![C, C']) (by simp [w, w'])

lemma Weak.comp (w : Weak H C) (j : X → Y) :
    Weak (fun σ : Y → Q => H fun x => σ (j x)) fun f g => C (fun x => f (j x)) fun x => g (j x) := by
  classical
  obtain ⟨ι, i, h, A, J, l, s, c⟩ := w
  --> ι : Type;  i : Fintype ι;  h : ι → (X → Q) → ℝ;  A : ι → Finset X;  J : ι → ℝ
  --> l : ∀ (a : ι), Local (h a) (A a) (J a);  s : ∀ (σ : X → Q), H σ = ∑ a, h a σ
  --> c : ∀ (f g : X → ℝ), Apart f g → ∑ a, th (J a) * ((∑ x ∈ A a, f x) * ∑ x ∈ A a, g x) ≤ C f g
  refine ⟨ι, i, fun a σ => h a fun x => σ (j x), fun a => (A a).image j, J,
    fun a => ⟨fun σ τ e => (l a).dep _ _ fun x hx => e _ (mem_image_of_mem j hx), fun σ => (l a).le _, (l a).nonneg⟩,
    fun σ => s _, fun f g p => le_trans (sum_le_sum fun a _ => ?_) (c _ _ fun x => p (j x))⟩
  --> f g : Y → ℝ;  p : Apart f g;  a : ι;  x✝ : a ∈ univ
  --> ⊢ th (J a) * ((∑ x ∈ (fun a => image j (A a)) a, f x) * ∑ x ∈ (fun a => image j (A a)) a, g x) ≤ th (J a) * ((∑ x ∈ A a, f (j x)) * ∑ x ∈ A a, g (j x))
  exact mul_le_mul_of_nonneg_left (mul_le_mul (sum_image_le_of_nonneg fun x _ => (p x).1)
    (sum_image_le_of_nonneg fun x _ => (p x).2.1) (sum_nonneg fun x _ => (p x).2.1) (sum_nonneg fun x _ => (p _).1))
    (th_nonneg (l a).nonneg)

variable [Fintype X] [DecidableEq X] [Fintype Q] [Nonempty Q] [Fintype Δ]

/-- The log of the partition function with the values `α` on `P` and `γ` on `G`. -/
def between (H : (X → Q) → ℝ) (P G : Finset X) (α γ : X → Q) : ℝ :=
  lse fun σ : X → Q => H (G.piecewise γ (P.piecewise α σ))

/-- `I D x` bounds the influence of the spin `x` on `G` when the spins in `D` are frozen. -/
lemma Weak.influence (w : Weak H C) {P G : Finset X} (hPG : ∀ x ∈ P, x ∉ G) (I : Finset X → X → ℝ)
    (I0 : ∀ D x, 0 ≤ I D x) (hD : ∀ D, ∀ x ∈ D, x ∉ G → I D x = 0) (hG : ∀ D, ∀ x ∈ G, 4.17 ≤ I D x)
    (hI : ∀ D D' y, P ⊆ D → D ⊆ D' → y ∉ D → y ∈ D' → y ∉ G → C (Pi.single y 1) (I D') ≤ I D y) (α α' γ γ' : X → Q) :
    between H P G α γ - between H P G α γ' - (between H P G α' γ - between H P G α' γ')
      ≤ ∑ y ∈ P, C (Pi.single y 1) (I P) := by
  obtain ⟨ι, i, h, A, J, l, s, c⟩ := w
  --> ι : Type;  i : Fintype ι;  h : ι → (X → Q) → ℝ;  A : ι → Finset X;  J : ι → ℝ
  --> l : ∀ (a : ι), Local (h a) (A a) (J a);  s : ∀ (σ : X → Q), H σ = ∑ a, h a σ
  --> c : ∀ (f g : X → ℝ), Apart f g → ∑ a, th (J a) * ((∑ x ∈ A a, f x) * ∑ x ∈ A a, g x) ≤ C f g
  have l' (γ : X → Q) (a) : Local (fun σ => h a (G.piecewise γ σ)) (A a \ G) (J a) :=
    ⟨fun σ τ e => (l a).dep _ _ fun x hx => ite_congr rfl (fun _ => rfl) fun c => e x (mem_sdiff.2 ⟨hx, c⟩),
      fun _ => (l a).le _, (l a).nonneg⟩
  let m (D a) := th (J a) * ∑ x ∈ A a, I D x
  have m0 (D a) : 0 ≤ m D a := mul_nonneg (th_nonneg (l a).nonneg) (sum_nonneg fun x _ => I0 D x)
  have key (B D : Finset X) (hB : ∀ y ∈ B, I D y = 0) :
      ∑ b with ∃ y ∈ B, y ∈ A b \ G, m D b ≤ ∑ y ∈ B, C (Pi.single y 1) (I D) := by
    trans ∑ y ∈ B, ∑ b, if y ∈ A b then m D b else 0
    --> ⊢ ∑ b with ∃ y ∈ B, y ∈ A b \ G, m D b ≤ ∑ y ∈ B, ∑ b, if y ∈ A b then m D b else 0
    · rw [sum_comm, sum_filter]
      --> ⊢ (∑ a, if ∃ y ∈ B, y ∈ A a \ G then m D a else 0) ≤ ∑ y, ∑ x ∈ B, if x ∈ A y then m D y else 0
      refine sum_le_sum fun b _ => ?_
      --> b : ι;  x✝ : b ∈ univ
      --> ⊢ (if ∃ y ∈ B, y ∈ A b \ G then m D b else 0) ≤ ∑ x ∈ B, if x ∈ A b then m D b else 0
      have h0 (y) (_ : y ∈ B) : 0 ≤ if y ∈ A b then m D b else 0 := ite_nonneg (m0 D b) le_rfl
      split_ifs with hb
      --> hb : ∃ y ∈ B, y ∈ A b \ G  ⊢ m D b ≤ ∑ x ∈ B, if x ∈ A b then m D b else 0
      · obtain ⟨y, hy, hb⟩ := hb
        --> y : X;  hy : y ∈ B;  hb : y ∈ A b \ G
        exact (if_pos (mem_sdiff.1 hb).1).ge.trans (single_le_sum h0 hy)
      --> hb : ¬∃ y ∈ B, y ∈ A b \ G  ⊢ 0 ≤ ∑ x ∈ B, if x ∈ A b then m D b else 0
      · exact sum_nonneg h0
    --> ⊢ (∑ y ∈ B, ∑ b, if y ∈ A b then m D b else 0) ≤ ∑ y ∈ B, C (Pi.single y 1) (I D)
    refine sum_le_sum fun y hy => le_trans (by simp [m]) (c _ _ fun x => ?_)
    --> y : X;  hy : y ∈ B;  x : X  ⊢ 0 ≤ Pi.single y 1 x ∧ 0 ≤ I D x ∧ Pi.single y 1 x * I D x = 0
    by_cases e : x = y <;> simp [e, I0, hB y hy]
  simp only [between, s]
  --> ⊢ ((lse fun σ => ∑ a, h a (G.piecewise γ (P.piecewise α σ))) - lse fun σ => ∑ a, h a (G.piecewise γ' (P.piecewise α σ))) - ((lse fun σ => ∑ a, h a (G.piecewise γ (P.piecewise α' σ))) - lse fun σ => ∑ a, h a (G.piecewise γ' (P.piecewise α' σ))) ≤ ∑ y ∈ P, C (Pi.single y 1) (I P)
  refine (weitz (l' γ) (l' γ') P m (fun D a => ?_) (fun D a hP => ?_) subset_rfl _
    (ξ := fun _ => α) (ξ' := fun _ => α') fun a ha x hx hP => ?_).trans (key P P fun y hy => hD _ y hy (hPG y hy))
  --> D : Finset X;  a : ι
  --> ⊢ ((fun σ => h a (G.piecewise γ σ)) = fun σ => h a (G.piecewise γ' σ)) ∨ 4 * J a ≤ m D a
  · by_cases e : ∃ x ∈ A a, x ∈ G
    --> e : ∃ x ∈ A a, x ∈ G
    · obtain ⟨x, hx, g⟩ := e
      --> x : X;  hx : x ∈ A a;  g : x ∈ G
      refine .inr (le_trans ?_ (mul_le_mul (le_max_right _ _) ((hG D x g).trans (single_le_sum (fun x _ => I0 D x) hx))
        (by norm_num) (th_nonneg (l a).nonneg)))
      --> ⊢ 4 * J a ≤ 0.96 * J a * 4.17
      linarith [(l a).nonneg]
    --> e : ¬∃ x ∈ A a, x ∈ G
    push Not at e
    --> e : ∀ x ∈ A a, x ∉ G
    exact .inl (funext fun σ => (l a).dep _ _ fun x hx => by simp [e x hx])
  --> D : Finset X;  a : ι;  hP : P ⊆ D
  --> ⊢ th (J a) * ∑ b with ∃ y ∈ (A a \ G) \ D, y ∈ A b \ G, m (D ∪ A a \ G) b ≤ m D a
  · have sub : (A a \ G) \ D ⊆ A a := sdiff_subset.trans sdiff_subset
    refine mul_le_mul_of_nonneg_left ((key _ _ fun y hy => ?_).trans ((sum_le_sum fun y hy => ?_).trans
      (sum_le_sum_of_subset_of_nonneg sub fun x _ _ => I0 D x))) (th_nonneg (l a).nonneg) <;> rw [mem_sdiff] at hy
    --> y : X;  hy : y ∈ A a \ G ∧ y ∉ D  ⊢ I (D ∪ A a \ G) y = 0
    · exact hD _ y (mem_union_right _ hy.1) (mem_sdiff.1 hy.1).2
    --> y : X;  hy : y ∈ A a \ G ∧ y ∉ D  ⊢ C (Pi.single y 1) (I (D ∪ A a \ G)) ≤ I D y
    · exact hI _ _ y hP subset_union_left hy.2 (mem_union_right _ hy.1) (mem_sdiff.1 hy.1).2
  --> a : ι;  ha : a ∉ {b | ∃ y ∈ P, y ∈ A b \ G};  x : X;  hx : x ∈ A a \ G;  hP : x ∈ P  ⊢ α x = α' x
  · exact (ha (mem_filter.2 ⟨mem_univ _, x, hP, hx⟩)).elim

/-- `U` is a supersolution for the non-backtracking walk with weights `c`. The step `δ` from `y` contributes `F y δ`. -/
structure Flow (nb : Y → Δ → Y) (c F : Y → Δ → ℝ) (U : Y → ℝ) : Prop where
  c0 : ∀ y δ, 0 ≤ c y δ
  F0 : ∀ y δ, 0 ≤ F y δ
  sum_le : ∀ y, ∑ δ, F y δ ≤ U y
  back : ∀ y δ, ∃ δ', nb (nb y δ) δ' = y ∧ c y δ * (U (nb y δ) - F (nb y δ) δ') ≤ F y δ

variable {nb : Y → Δ → Y} {c F : Y → Δ → ℝ} {U : Y → ℝ}

theorem Weak.cross (w : Weak H C) (f : Flow nb c F U) {j : X → Y} (hj : j.Injective) (P G : Y → Prop)
    [DecidablePred P] [DecidablePred G] (hPG : ∀ y, P y → ¬G y)
    (hC : ∀ x (g : Y → ℝ), (∀ y, 0 ≤ g y) → C (Pi.single x 1) (fun x => g (j x)) ≤ ∑ δ, c (j x) δ * g (nb (j x) δ))
    (hG : ∀ x, G (j x) → 4.17 + ∑ δ, (if G (nb (j x) δ) then 0 else F (j x) δ) ≤ U (j x)) (α α' γ γ' : X → Q) :
    letI Z := between H {x | P (j x)} {x | G (j x)}
    Z α γ - Z α γ' - (Z α' γ - Z α' γ') ≤ ∑ x with P (j x), ∑ δ, if P (nb (j x) δ) then 0 else F (j x) δ := by
  classical
  let d (D : Finset X) (y) := P y ∨ ¬G y ∧ y ∈ D.image j
  let I (D y) := if d D y then 0 else U y - ∑ δ, if d D (nb y δ) then F y δ else 0
  have live (D y) (h : ¬d D y) : ∑ δ, (if d D (nb y δ) then 0 else F y δ) ≤ I D y := by
    simp only [I, if_neg h, le_sub_iff_add_le, ← sum_add_distrib]
    --> ⊢ ∑ x, ((if d D (nb y x) then 0 else F y x) + if d D (nb y x) then F y x else 0) ≤ U y
    exact le_trans (sum_le_sum fun δ _ => by split_ifs <;> simp) (f.sum_le y)
  have I0 (D y) : 0 ≤ I D y := by
    by_cases h : d D y
    --> h : d D y
    exacts [(if_pos h).ge, (sum_nonneg fun δ _ => ite_nonneg le_rfl (f.F0 y δ)).trans (live D y h)]
  have dead (D x) (h : d D (j x)) (p : Y → Prop) [DecidablePred p] (hp : ∀ y, p y → d D y) :
      C (Pi.single x 1) (fun x => I D (j x)) ≤ ∑ δ, if p (nb (j x) δ) then 0 else F (j x) δ := by
    refine (hC x _ (I0 D)).trans (sum_le_sum fun δ _ => ?_)
    --> δ : Δ;  x✝ : δ ∈ univ  ⊢ c (j x) δ * I D (nb (j x) δ) ≤ if p (nb (j x) δ) then 0 else F (j x) δ
    by_cases e : d D (nb (j x) δ)
    --> e : d D (nb (j x) δ)
    · simpa only [I, if_pos e, mul_zero] using ite_nonneg le_rfl (f.F0 _ δ)
    --> e : ¬d D (nb (j x) δ)
    obtain ⟨δ', h1, h2⟩ := f.back (j x) δ
    --> δ' : Δ;  h1 : nb (nb (j x) δ) δ' = j x
    --> h2 : c (j x) δ * (U (nb (j x) δ) - F (nb (j x) δ) δ') ≤ F (j x) δ
    simp only [I, if_neg e, if_neg (mt (hp _) e)]
    --> ⊢ c (j x) δ * (U (nb (j x) δ) - ∑ δ_1, if d D (nb (nb (j x) δ) δ_1) then F (nb (j x) δ) δ_1 else 0) ≤ F (j x) δ
    refine (mul_le_mul_of_nonneg_left (sub_le_sub_left (le_trans ?_
      (single_le_sum (fun _ _ => ite_nonneg (f.F0 _ _) le_rfl) (mem_univ δ'))) _) (f.c0 _ _)).trans h2
    --> ⊢ F (nb (j x) δ) δ' ≤ if d D (nb (nb (j x) δ) δ') then F (nb (j x) δ) δ' else 0
    rw [h1, if_pos h]
  refine (w.influence (fun x => by simpa using hPG _) (fun D x => I D (j x)) (fun D x => I0 D _)
    (fun D x hx g => if_pos (.inr ⟨by simpa using g, mem_image_of_mem j hx⟩)) (fun D x g => ?_)
    (fun D D' x hP hD h1 h2 g => ?_) α α' γ γ').trans
    (sum_le_sum fun x hx => dead _ x (.inl (mem_filter.1 hx).2) P fun _ => .inl)
  --> D : Finset X;  x : X;  g : x ∈ {x | G (j x)}  ⊢ 4.17 ≤ I D (j x)
  · have dG (y) (g : G y) : ¬d D y := fun h => h.elim (hPG y) And.left g
    replace g := (mem_filter.1 g).2
    --> g : G (j x)
    simp only [I, if_neg (dG _ g), le_sub_iff_add_le]
    --> ⊢ (4.17 + ∑ δ, if d D (nb (j x) δ) then F (j x) δ else 0) ≤ U (j x)
    refine le_trans (add_le_add le_rfl (sum_le_sum fun δ _ => ?_)) (hG x g)
    --> δ : Δ;  x✝ : δ ∈ univ
    --> ⊢ (if d D (nb (j x) δ) then F (j x) δ else 0) ≤ if G (nb (j x) δ) then 0 else F (j x) δ
    split_ifs with h1 h2
    --> h1 : d D (nb (j x) δ);  h2 : G (nb (j x) δ)  ⊢ F (j x) δ ≤ 0
    exacts [(dG _ h2 h1).elim, le_rfl, le_rfl, f.F0 _ _]
  --> D D' : Finset X;  x : X;  hP : {x | P (j x)} ⊆ D;  hD : D ⊆ D';  h1 : x ∉ D;  h2 : x ∈ D'
  --> g : x ∉ {x | G (j x)}  ⊢ (C (Pi.single x 1) fun x => I D' (j x)) ≤ I D (j x)
  · refine (dead D' x (.inr ⟨by simpa using g, mem_image_of_mem j h2⟩) (d D)
      fun y => .imp_right (.imp_right fun h => image_subset_image hD h)).trans (live D _ ?_)
    --> ⊢ ¬d D (j x)
    exact fun h => h1 (h.elim (fun h => hP (by simpa)) fun h => hj.mem_finset_image.1 h.2)

end
end Ising.Mix
end

section -- Mix.Diag
/-! `(Tr B)² / Tr B²`, when `B α γ * B γ α` is the joint law of two distant rows. Matching the rows one spin at a time
shows that it differs from 1 by the correlations of corresponding spins, up to second order. -/

namespace Ising.Mix
open Finset Real Function
noncomputable section

variable {X Y I : Type} {p : X → Y → ℝ} {E W : ℝ}

def Flat (p : X → Y → ℝ) (E : ℝ) : Prop := ∀ a a' b b', p a b * p a' b' ≤ exp E * (p a b' * p a' b)

lemma Flat.sum (h : Flat p E) : Flat (fun (B : Finset Y) a => ∑ b ∈ B, p a b) E := fun B B' a a' => by
  --> ⊢ (fun B a => ∑ b ∈ B, p a b) B a * (fun B a => ∑ b ∈ B, p a b) B' a' ≤ rexp E * ((fun B a => ∑ b ∈ B, p a b) B a' * (fun B a => ∑ b ∈ B, p a b) B' a)
  simp only [sum_mul_sum, mul_sum _ _ (exp E)]
  --> ⊢ ∑ i ∈ B, ∑ j ∈ B', p a i * p a' j ≤ ∑ x ∈ B, ∑ i ∈ B', rexp E * (p a' x * p a i)
  exact sum_le_sum fun b _ => sum_le_sum fun b' _ => (h a a' b b').trans_eq (congrArg _ (mul_comm ..))

lemma Flat.log (h : Flat p E) {a a' b b'} (h1 : 0 < p a b) (h2 : 0 < p a' b') (h3 : 0 < p a b') (h4 : 0 < p a' b) :
    |log (p a b) + log (p a' b') - (log (p a b') + log (p a' b))| ≤ E := by
  simp only [abs_sub_le_iff, sub_le_iff_le_add, ← exp_le_exp (y := E + _), exp_add, exp_log, h1, h2, h3, h4]
  --> ⊢ p a b * p a' b' ≤ rexp E * (p a b' * p a' b) ∧ p a b' * p a' b ≤ rexp E * (p a b * p a' b')
  exact ⟨h .., h ..⟩

lemma split_step {a b x y z c : ℝ} (a0 : 0 < a) (b0 : 0 < b) (E1 : E ≤ 1) (hx : |x| ≤ E) (hy : |y| ≤ E) (hz : |z| ≤ E)
    (hc : |x + y - (z + z)| ≤ c) {r : ℝ} (hr : r * ((a + b) * (a + b)) = exp x * (a * a) + exp y * (b * b) + 2 * (exp z * (a * b))) :
    |exp x * a + exp y * b - r * (a + b)| ≤ (a + b) * (c / 4 + E ^ 2) := by
  have e {x : ℝ} (h : |x| ≤ E) := abs_le.1 ((abs_exp_sub_one_sub_id_le (h.trans E1)).trans (sq_le_sq.2 (h.trans (le_abs_self _))))
  --> e : ∀ {x : ℝ}, |x| ≤ E → -E ^ 2 ≤ rexp x - 1 - x ∧ rexp x - 1 - x ≤ E ^ 2
  have h : |exp x + exp y - 2 * exp z| ≤ c + 4 * E ^ 2 := by
    rw [abs_le] at hc ⊢
    --> hc : -c ≤ x + y - (z + z) ∧ x + y - (z + z) ≤ c
    --> ⊢ -(c + 4 * E ^ 2) ≤ rexp x + rexp y - 2 * rexp z ∧ rexp x + rexp y - 2 * rexp z ≤ c + 4 * E ^ 2
    constructor <;> linarith only [e hx, e hy, e hz, hc]
  replace h := mul_le_mul_of_nonneg_left h (mul_pos a0 b0).le |>.trans
    (mul_le_mul_of_nonneg_right (by linarith only [sq_nonneg (a - b)] : a * b ≤ (a + b) ^ 2 / 4) ((abs_nonneg _).trans h))
  --> h : a * b * |rexp x + rexp y - 2 * rexp z| ≤ (a + b) ^ 2 / 4 * (c + 4 * E ^ 2)
  rw [← abs_of_pos (mul_pos a0 b0), ← abs_mul, abs_le] at h
  --> h : -((a + b) ^ 2 / 4 * (c + 4 * E ^ 2)) ≤ a * b * (rexp x + rexp y - 2 * rexp z) ∧ a * b * (rexp x + rexp y - 2 * rexp z) ≤ (a + b) ^ 2 / 4 * (c + 4 * E ^ 2)
  refine abs_le.2 ⟨?_, ?_⟩ <;> exact le_of_mul_le_mul_left (by linarith only [h, hr]) (add_pos a0 b0)

variable [Fintype X] [DecidableEq X] [Fintype I] [DecidableEq I]

def face (F : Finset I) (η : I → Fin 2) : Finset (I → Fin 2) := Fintype.piFinset fun i => if i ∈ F then univ else {η i}

lemma mem_face {F : Finset I} {η σ : I → Fin 2} : σ ∈ face F η ↔ ∀ i ∉ F, σ i = η i :=
  Fintype.mem_piFinset.trans (forall_congr' fun i => by by_cases h : i ∈ F <;> simp [h])

lemma sum_face (F : Finset I) : ∃ c > (0 : ℝ), ∀ η (f : (I → Fin 2) → ℝ), ∑ σ, f (F.piecewise σ η) = c * ∑ σ ∈ face F η, f σ := by
  refine ⟨∏ i, if i ∈ F then 1 else 2, by positivity, fun η f => ?_⟩
  --> η : I → Fin 2;  f : (I → Fin 2) → ℝ
  --> ⊢ ∑ σ, f (F.piecewise σ η) = (∏ i, if i ∈ F then 1 else 2) * ∑ σ ∈ face F η, f σ
  rw [← sum_fiberwise_of_maps_to' (t := face F η) (g := (F.piecewise · η)) fun σ _ => mem_face.2 fun i h => if_neg h, mul_sum]
  --> ⊢ ∑ j ∈ face F η, ∑ i with F.piecewise i η = j, f j = ∑ i ∈ face F η, (∏ i, if i ∈ F then 1 else 2) * f i
  refine sum_congr rfl fun τ h => ?_
  --> τ : I → Fin 2;  h : τ ∈ face F η
  --> ⊢ ∑ i with F.piecewise i η = τ, f τ = (∏ i, if i ∈ F then 1 else 2) * f τ
  rw [sum_const, nsmul_eq_mul, show filter _ _ = face Fᶜ τ by
    simp only [Finset.ext_iff, mem_face, mem_filter_univ, funext_iff, piecewise, mem_compl] at h ⊢; /-> h : ∀ i ∉ F, τ i = η i  ⊢ ∀ (a : I → Fin 2), (∀ (x : I), (if x ∈ F then a x else η x) = τ x) ↔ ∀ (i : I), ¬i ∉ F → a i = τ i -/ grind]
  --> ⊢ ↑(#(face Fᶜ τ)) * f τ = (∏ i, if i ∈ F then 1 else 2) * f τ
  simp [face, apply_ite card]

lemma face_insert {F : Finset I} {i : I} (h : i ∉ F) (η : I → Fin 2) (f : (I → Fin 2) → ℝ) :
    ∑ σ ∈ face (insert i F) η, f σ = ∑ σ ∈ face F (update η i 0), f σ + ∑ σ ∈ face F (update η i 1), f σ := by
  have this (a) : {σ ∈ face (insert i F) η | σ i = a} = face F (update η i a) := by
    ext σ; simp only [mem_filter, mem_face, forall_update_iff η fun x y => x ∉ F → σ x = y]; /-> σ : I → Fin 2  ⊢ (∀ i_1 ∉ insert i F, σ i_1 = η i_1) ∧ σ i = a ↔ (i ∉ F → σ i = a) ∧ ∀ (x : I), x ≠ i → x ∉ F → σ x = η x -/ simp [h, and_comm]
  rw [← sum_fiberwise _ (· i), Fin.sum_univ_two, this, this]

theorem diagonal_near {p : (I → Fin 2) → (I → Fin 2) → ℝ} {d : (I → Fin 2) → ℝ} {c : I → ℝ} {m : Finset _ → Finset _ → ℝ}
    (hm : ∀ A B, m A B = ∑ α ∈ A, ∑ γ ∈ B, p α γ) (p0 : ∀ α γ, 0 < p α γ) (ps : ∀ α γ, p α γ = p γ α)
    (hd : ∀ α, 0 < d α ∧ p α α = d α * d α) (hE : Flat m E)
    (hc : ∀ F η, ∀ i ∉ F, Flat (fun a b => m (face F (update η i a)) (face F (update η i b))) (c i))
    (hW : ∑ i, (c i / 4 + E ^ 2) + E ^ 2 ≤ W) (W1 : W ≤ 0.01) : |2 * log (∑ α, d α) - log (m univ univ)| ≤ 1.01 * W := by
  have m0 {A B : Finset _} (a : A.Nonempty) (b : B.Nonempty) : 0 < m A B := hm .. ▸ sum_pos (fun _ _ => sum_pos (fun _ _ => p0 ..) b) a
  have ms (A B) : m A B = m B A := by rw [hm, sum_comm]; /-> ⊢ ∑ y ∈ B, ∑ x ∈ A, p x y = m B A -/ simp only [hm, ps]
  have n (F : Finset I) (η) : (face F η).Nonempty := ⟨η, mem_face.2 fun _ _ => rfl⟩
  have u := univ_nonempty (α := I → Fin 2)
  --> u : univ.Nonempty
  replace hc (F η i h) := (hc F η i h).log (a := 0) (a' := 1) (b := 0) (b' := 1) (m0 (n ..) (n ..)) (m0 (n ..) (n ..))
    (m0 (n ..) (n ..)) (m0 (n ..) (n ..))
  --> hc : ∀ (F : Finset I) (η : I → Fin 2), ∀ i ∉ F, |log (m (face F (update η i 0)) (face F (update η i 0))) + log (m (face F (update η i 1)) (face F (update η i 1))) - (log (m (face F (update η i 0)) (face F (update η i 1))) + log (m (face F (update η i 1)) (face F (update η i 0))))| ≤ c i
  have E1 : E ≤ 1 := by
    have := sum_nonneg fun i (_ : i ∈ univ) =>
      add_nonneg (div_nonneg ((abs_nonneg _).trans (hc ∅ 0 i (notMem_empty i))) zero_le_four) (sq_nonneg E)
    --> this : 0 ≤ ∑ i, (c i / 4 + E ^ 2)
    linarith only [this, hW, W1, sq_nonneg (E - 1)]
  let ν (A) := m A univ / m univ univ
  let x (A B) := log (m A B) + log (m univ univ) - (log (m A univ) + log (m univ B))
  have Z := m0 u u
  --> Z : 0 < m univ univ
  have hx {A B : Finset _} (a : A.Nonempty) (b : B.Nonempty) : |x A B| ≤ E ∧ exp (x A B) * (ν A * ν B) = m A B / m univ univ := by
    refine ⟨hE.log (m0 a b) Z (m0 a u) (m0 u b), ?_⟩
    --> ⊢ rexp (x A B) * (ν A * ν B) = m A B / m univ univ
    simp only [x, ν, exp_sub, exp_add, exp_log, m0, a, b, u, ms univ B]
    --> ⊢ m A B * m univ univ / (m A univ * m B univ) * (m A univ / m univ univ * (m B univ / m univ univ)) = m A B / m univ univ
    field_simp [(m0 a u).ne', (m0 b u).ne']
  have key (F η) : letI A := face F η
      |2 * ((∑ α ∈ A, d α) / exp (log (m univ univ) / 2)) - ν A - exp (x A A) * ν A| ≤ ν A * (∑ i ∈ F, (c i / 4 + E ^ 2) + E ^ 2) := by
    induction F using Finset.induction generalizing η with
    | empty =>
      --> ⊢ |2 * ((∑ α ∈ face ∅ η, d α) / rexp (log (m univ univ) / 2)) - ν (face ∅ η) - rexp (x (face ∅ η) (face ∅ η)) * ν (face ∅ η)| ≤ ν (face ∅ η) * (∑ i ∈ ∅, (c i / 4 + E ^ 2) + E ^ 2)
      have a := singleton_nonempty η
      --> a : {η}.Nonempty
      have h := (hx a a).1
      --> h : |x {η} {η}| ≤ E
      have v : 0 < ν {η} := div_pos (m0 a u) Z
      have e : d η / exp (log (m univ univ) / 2) = exp (x {η} {η} / 2) * ν {η} := by
        rw [← exp_log (hd η).1, ← exp_log v, ← exp_sub, ← exp_add, log_div (m0 a u).ne' Z.ne']
        --> ⊢ rexp (log (d η) - log (m univ univ) / 2) = rexp (x {η} {η} / 2 + (log (m {η} univ) - log (m univ univ)))
        simp only [x, ms univ {η}, hm {η} {η}, sum_singleton, (hd η).2, log_mul (hd η).1.ne' (hd η).1.ne']
        --> ⊢ … = rexp ((log (d η) + log (d η) + log (m univ univ) - (log (m {η} univ) + log (m {η} univ))) / 2 + …)
        exact congrArg _ (by ring)
      rw [show face ∅ η = {η} from Fintype.piFinset_singleton η, sum_singleton, e, sum_empty, zero_add]
      --> ⊢ |2 * (rexp (x {η} {η} / 2) * ν {η}) - ν {η} - rexp (x {η} {η}) * ν {η}| ≤ ν {η} * E ^ 2
      obtain ⟨y, hy⟩ : ∃ y, x {η} {η} = 2 * y := ⟨_, (mul_div_cancel₀ _ two_ne_zero).symm⟩
      rw [hy, abs_mul, abs_two] at h
      --> h : 2 * |y| ≤ E
      grw [← (abs_exp_sub_one_le (by linarith only [h, E1])).trans h, sq_abs, hy, mul_div_cancel_left₀ _ two_ne_zero, two_mul y, exp_add]
      --> ⊢ |2 * (rexp y * ν {η}) - ν {η} - rexp y * rexp y * ν {η}| ≤ ν {η} * (rexp y - 1) ^ 2
      refine abs_le.2 ⟨?_, ?_⟩ <;> linarith only [mul_nonneg v.le (sq_nonneg (exp y - 1))]
    | insert i F hi ih =>
      --> i : I;  hi : i ∉ F
      --> ih : ∀ (η : I → Fin 2), |2 * ((∑ α ∈ face F η, d α) / rexp (log (m univ univ) / 2)) - ν (face F η) - rexp (x (face F η) (face F η)) * ν (face F η)| ≤ ν (face F η) * (∑ i ∈ F, (c i / 4 + E ^ 2) + E ^ 2)
      --> ⊢ |2 * ((∑ α ∈ face (insert i F) η, d α) / rexp (log (m univ univ) / 2)) - ν (face (insert i F) η) - rexp (x (face (insert i F) η) (face (insert i F) η)) * ν (face (insert i F) η)| ≤ ν (face (insert i F) η) * (∑ i ∈ insert i F, (c i / 4 + E ^ 2) + E ^ 2)
      have a := n F (update η i 0)
      --> a : (face F (update η i 0)).Nonempty
      have b := n F (update η i 1)
      --> b : (face F (update η i 1)).Nonempty
      have s := ms (face F (update η i 0)) (face F (update η i 1))
      --> s : m (face F (update η i 0)) (face F (update η i 1)) = m (face F (update η i 1)) (face F (update η i 0))
      have e : ν (face (insert i F) η) = ν (face F (update η i 0)) + ν (face F (update η i 1)) := by
        simp only [ν, hm, face_insert hi, add_div]
      have := split_step (a := ν _) (b := ν _) (div_pos (m0 a u) Z) (div_pos (m0 b u) Z) E1 (hx a a).1 (hx b b).1 (hx a b).1
        (le_of_eq_of_le (congrArg _ (by simp only [x, s, ms univ]; ring)) (hc F η i hi)) (by
          rw [← e, (hx (n ..) (n ..)).2, (hx a a).2, (hx b b).2, (hx a b).2]
          --> ⊢ m (face (insert i F) η) (face (insert i F) η) / m univ univ = m (face F (update η i 0)) (face F (update η i 0)) / m univ univ + m (face F (update η i 1)) (face F (update η i 1)) / m univ univ + 2 * (m (face F (update η i 0)) (face F (update η i 1)) / m univ univ)
          simp only [hm, face_insert hi, sum_add_distrib] at s ⊢
          --> s : ∑ α ∈ face F (update η i 0), ∑ γ ∈ face F (update η i 1), p α γ = ∑ α ∈ face F (update η i 1), ∑ γ ∈ face F (update η i 0), p α γ
          --> ⊢ (long)
          rw [s]; ring) (r := exp (x (face (insert i F) η) (face (insert i F) η)))
      --> this : |rexp (x (face F (update η i 0)) (face F (update η i 0))) * ν (face F (update η i 0)) + rexp (x (face F (update η i 1)) (face F (update η i 1))) * ν (face F (update η i 1)) - rexp (x (face (insert i F) η) (face (insert i F) η)) * (ν (face F (update η i 0)) + ν (face F (update η i 1)))| ≤ (ν (face F (update η i 0)) + ν (face F (update η i 1))) * (c i / 4 + E ^ 2)
      rw [e, sum_insert hi, face_insert hi]
      --> ⊢ |2 * ((∑ σ ∈ face F (update η i 0), d σ + ∑ σ ∈ face F (update η i 1), d σ) / rexp (log (m univ univ) / 2)) - (ν (face F (update η i 0)) + ν (face F (update η i 1))) - … * (ν (face F (update η i 0)) + ν (face F (update η i 1)))| ≤ (ν (face F (update η i 0)) + ν (face F (update η i 1))) * (c i / 4 + E ^ 2 + ∑ x ∈ F, (c x / 4 + E ^ 2) + E ^ 2)
      exact (congrArg _ (by ring)).trans_le (((abs_add_three _ _ _).trans
        (add_le_add_three this (ih (update η i 0)) (ih (update η i 1)))).trans_eq (by ring))
  have t := sum_pos (fun α _ => (hd α).1) u
  --> t : 0 < ∑ i, d i
  specialize key univ 0
  --> key : |2 * ((∑ α ∈ face univ 0, d α) / rexp (log (m univ univ) / 2)) - ν (face univ 0) - rexp (x (face univ 0) (face univ 0)) * ν (face univ 0)| ≤ ν (face univ 0) * (∑ i, (c i / 4 + E ^ 2) + E ^ 2)
  simp only [face, mem_univ, if_true, Fintype.piFinset_univ, ν, x, sub_self, exp_zero, div_self Z.ne', abs_le] at key ⊢
  --> key : -(1 * (∑ i, (c i / 4 + E ^ 2) + E ^ 2)) ≤ 2 * ((∑ α, d α) / rexp (log (m univ univ) / 2)) - 1 - 1 * 1 ∧ 2 * ((∑ α, d α) / rexp (log (m univ univ) / 2)) - 1 - 1 * 1 ≤ 1 * (∑ i, (c i / 4 + E ^ 2) + E ^ 2)
  --> ⊢ -(1.01 * W) ≤ 2 * log (∑ α, d α) - log (m univ univ) ∧ 2 * log (∑ α, d α) - log (m univ univ) ≤ 1.01 * W
  rw [← exp_log t, ← exp_sub] at key
  --> key : … ≤ 2 * rexp (log (∑ i, d i) - log (m univ univ) / 2) - 1 - 1 * 1 ∧ 2 * rexp (log (∑ i, d i) - log (m univ univ) / 2) - 1 - 1 * 1 ≤ …
  generalize hy : log (∑ α, d α) - log (m univ univ) / 2 = y at key
  --> y : ℝ;  hy : log (∑ α, d α) - log (m univ univ) / 2 = y
  --> key : … ≤ 2 * rexp y - 1 - 1 * 1 ∧ 2 * rexp y - 1 - 1 * 1 ≤ …
  have h := mul_le_mul_of_nonneg_right (add_one_le_exp (-y)) (exp_nonneg y)
  --> h : (-y + 1) * rexp y ≤ rexp (-y) * rexp y
  rw [← exp_add, neg_add_cancel, exp_zero] at h
  --> h : (-y + 1) * rexp y ≤ 1
  refine ⟨le_of_mul_le_mul_left ?_ (exp_pos y), by linarith only [key, hW, hy, add_one_le_exp y]⟩
  --> ⊢ rexp y * -(1.01 * W) ≤ rexp y * (2 * log (∑ α, d α) - log (m univ univ))
  have := mul_le_mul_of_nonneg_left (by linarith only [key, hW, W1] : 0.995 ≤ exp y) (by linarith only [key, hW] : 0 ≤ W)
  --> this : W * 0.995 ≤ W * rexp y
  linarith only [this, h, key, hW, congrArg (· * exp y) hy]

variable {H : (X → Fin 2) → ℝ} {C : (X → ℝ) → (X → ℝ) → ℝ}

/-- With couplings below `C`, the log cross ratio of the spins `a` and `b` is at most `c`. -/
def Faint (C : (X → ℝ) → (X → ℝ) → ℝ) (a b : X) (c : ℝ) : Prop :=
  ∀ H : (X → Fin 2) → ℝ, Weak H C → ∀ α α' γ γ', letI Z := between H {a} {b}; Z α γ - Z α γ' - (Z α' γ - Z α' γ') ≤ c

lemma Faint.flat {a b : X} {c : ℝ} (f : Faint C a b c) (w : Weak H C) {F : Finset X} (ha : a ∉ F) (hb : b ∉ F) (ξ : X → Fin 2) :
    Flat (fun u v => ∑ σ ∈ face F (update (update ξ a u) b v), exp (H σ)) c := fun u u' v v' => by
  --> ⊢ (fun u v => ∑ σ ∈ face F (update (update ξ a u) b v), rexp (H σ)) u v * (fun u v => ∑ σ ∈ face F (update (update ξ a u) b v), rexp (H σ)) u' v' ≤ rexp c * ((fun u v => ∑ σ ∈ face F (update (update ξ a u) b v), rexp (H σ)) u v' * (fun u v => ∑ σ ∈ face F (update (update ξ a u) b v), rexp (H σ)) u' v)
  have pin (F : Finset X) : Weak (fun σ => H (F.piecewise σ ξ)) C := by
    obtain ⟨ι, i, h, A, J, l, s, c⟩ := w
    --> f : Faint C a b c✝;  ι : Type;  i : Fintype ι;  h : ι → (X → Fin 2) → ℝ;  A : ι → Finset X;  J : ι → ℝ
    --> l : ∀ (a : ι), Local (h a) (A a) (J a);  s : ∀ (σ : X → Fin 2), H σ = ∑ a, h a σ
    --> c : ∀ (f g : X → ℝ), Apart f g → ∑ a, th (J a) * ((∑ x ∈ A a, f x) * ∑ x ∈ A a, g x) ≤ C f g
    exact ⟨ι, i, fun a σ => h a (F.piecewise σ ξ), A, J, fun a => ⟨fun σ τ e => (l a).dep _ _ fun x hx =>
      ite_congr rfl (fun _ => e x hx) fun _ => rfl, fun _ => (l a).le _, (l a).nonneg⟩, fun _ => s _, c⟩
  have key := f _ (pin (insert a (insert b F))) (fun _ => u) (fun _ => u') (fun _ => v) fun _ => v'
  --> key : ((between (fun σ => H ((insert a (insert b F)).piecewise σ ξ)) {a} {b} (fun x => u) fun x => v) - between (fun σ => H ((insert a (insert b F)).piecewise σ ξ)) {a} {b} (fun x => u) fun x => v') - ((between (fun σ => H ((insert a (insert b F)).piecewise σ ξ)) {a} {b} (fun x => u') fun x => v) - between (fun σ => H ((insert a (insert b F)).piecewise σ ξ)) {a} {b} (fun x => u') fun x => v') ≤ c
  have e (σ u v) : (insert a (insert b F)).piecewise (update (update σ a u) b v) ξ = F.piecewise σ (update (update ξ a u) b v) := by
    clear * - ha hb; funext x; simp only [piecewise, update_apply, mem_insert]; /-> x : X  ⊢ (if x = a ∨ x = b ∨ x ∈ F then if x = b then v else if x = a then u else σ x else ξ x) = if x ∈ F then σ x else if x = b then v else if x = a then u else ξ x -/ grind
  obtain ⟨k, k0, hk⟩ := sum_face F
  --> k : ℝ;  k0 : k > 0
  --> hk : ∀ (η : X → Fin 2) (f : (X → Fin 2) → ℝ), ∑ σ, f (F.piecewise σ η) = k * ∑ σ ∈ face F η, f σ
  rw [sub_sub_sub_eq, sub_le_iff_le_add, ← exp_le_exp] at key
  --> key : rexp (… + …) ≤ rexp (c + ((between (fun σ => H ((insert a (insert b F)).piecewise σ ξ)) {a} {b} (fun x => u) fun x => v') + between (fun σ => H ((insert a (insert b F)).piecewise σ ξ)) {a} {b} (fun x => u') fun x => v))
  simp only [exp_add, between, exp_lse, piecewise_singleton, e, hk _ fun σ => exp (H σ)] at key
  --> key : (k * ∑ σ ∈ face F (update (update ξ a u) b v), rexp (H σ)) * (k * ∑ σ ∈ face F (update (update ξ a u') b v'), rexp (H σ)) ≤ rexp c * ((k * ∑ σ ∈ face F (update (update ξ a u) b v'), rexp (H σ)) * (k * ∑ σ ∈ face F (update (update ξ a u') b v), rexp (H σ)))
  exact le_of_mul_le_mul_left (by linarith only [key]) (mul_pos k0 k0)

theorem Weak.doubling (w : Weak H C) {j j' : I → X} (pr : X → I) (hj : ∀ i, pr (j i) = i ∧ pr (j' i) = i ∧ j i ≠ j' i)
    {B : (I → Fin 2) → (I → Fin 2) → ℝ} (B0 : ∀ α γ, 0 < B α γ) (hB : Flat B E)
    (hH : ∀ α γ, ∑ σ with σ ∘ j = α ∧ σ ∘ j' = γ, exp (H σ) = B α γ * B γ α) {c : I → ℝ} (hc : ∀ i, Faint C (j i) (j' i) (c i))
    (hW : ∑ i, (c i / 4 + (2 * E) ^ 2) + (2 * E) ^ 2 ≤ W) (W1 : W ≤ 0.01) : |2 * log (∑ α, B α α) - lse H| ≤ 1.01 * W := by
  have hm (A A' : Finset _) : ∑ α ∈ A, ∑ γ ∈ A', B α γ * B γ α = ∑ σ with σ ∘ j ∈ A ∧ σ ∘ j' ∈ A', exp (H σ) := by
    simp only [← hH, sum_filter, sum_comm (t := univ)]
    --> ⊢ (∑ y, ∑ x ∈ A, ∑ x_1 ∈ A', if y ∘ j = x ∧ y ∘ j' = x_1 then rexp (H y) else 0) = ∑ a, if a ∘ j ∈ A ∧ a ∘ j' ∈ A' then rexp (H a) else 0
    simp [ite_and]
  have hE : Flat (fun α γ => B α γ * B γ α) (2 * E) := fun a a' b b' => by
    --> a a' b b' : I → Fin 2
    --> ⊢ (fun α γ => B α γ * B γ α) a b * (fun α γ => B α γ * B γ α) a' b' ≤ rexp (2 * E) * ((fun α γ => B α γ * B γ α) a b' * (fun α γ => B α γ * B γ α) a' b)
    rw [two_mul, exp_add]
    --> ⊢ … ≤ rexp E * rexp E * …
    linarith only [mul_le_mul (hB a a' b b') (hB b b' a a') (mul_pos (B0 ..) (B0 ..)).le ((mul_pos (B0 ..) (B0 ..)).le.trans (hB ..))]
  refine le_of_eq_of_le (by simp [hm, lse]) (diagonal_near (p := fun α γ => B α γ * B γ α) (fun _ _ => rfl) (fun _ _ => mul_pos (B0 ..) (B0 ..))
    (fun _ _ => mul_comm ..) (fun α => ⟨B0 α α, rfl⟩) hE.sum.sum (fun F η i hi => ?_) hW W1)
  --> F : Finset I;  η : I → Fin 2;  i : I;  hi : i ∉ F
  --> ⊢ Flat (fun a b => ∑ α ∈ face F (update η i a), ∑ γ ∈ face F (update η i b), B α γ * B γ α) (c i)
  have inj (a b) : (j a = j b ↔ a = b) ∧ (j' a = j' b ↔ a = b) ∧ j a ≠ j' b ∧ j' a ≠ j b := by
    have := And.intro (hj a) (hj b); clear * - this; /-> this : (pr (j a) = a ∧ pr (j' a) = a ∧ j a ≠ j' a) ∧ pr (j b) = b ∧ pr (j' b) = b ∧ j b ≠ j' b -/ grind
  convert (hc i).flat w (F := (Fᶜ.image j ∪ Fᶜ.image j')ᶜ) (by simp [inj, hi]) (by simp [inj, hi]) (η ∘ pr) using 3
  --> x✝¹ x✝ : Fin 2
  --> ⊢ ∑ α ∈ face F (update η i x✝¹), ∑ γ ∈ face F (update η i x✝), B α γ * B γ α = ∑ σ ∈ face (image j Fᶜ ∪ image j' Fᶜ)ᶜ (update (update (η ∘ pr) (j i) x✝¹) (j' i) x✝), rexp (H σ)
  rw [hm]
  --> ⊢ ∑ σ with σ ∘ j ∈ face F (update η i x✝¹) ∧ σ ∘ j' ∈ face F (update η i x✝), rexp (H σ) = …
  refine sum_congr (ext fun σ => ?_) fun _ _ => rfl
  --> σ : X → Fin 2  ⊢ σ ∈ {σ | …} ↔ σ ∈ …
  simp only [mem_filter_univ, mem_face, notMem_compl, forall_mem_union, forall_mem_image]
  --> ⊢ ((∀ i_1 ∉ F, (σ ∘ j) i_1 = update η i x✝¹ i_1) ∧ ∀ i_1 ∉ F, (σ ∘ j') i_1 = update η i x✝ i_1) ↔ (∀ ⦃x : I⦄, x ∈ Fᶜ → σ (j x) = update (update (η ∘ pr) (j i) x✝¹) (j' i) x✝ (j x)) ∧ ∀ ⦃x : I⦄, x ∈ Fᶜ → σ (j' x) = update (update (η ∘ pr) (j i) x✝¹) (j' i) x✝ (j' x)
  simp [update_apply, inj, hj]

end
end Ising.Mix
end

section -- Mix.Strip
/-! `Mixing` from a non-backtracking test on the couplings between the layers. -/

namespace Ising.Mix
open Finset Real
noncomputable section

section paths
variable {R : Type} [Fintype R] {q : ℕ}

lemma sum_fin_cons (f : (Fin (q + 1) → R) → ℝ) : ∑ σ, f σ = ∑ a, ∑ σ, f (Fin.cons a σ) := by
  rw [← (Fin.consEquiv _).sum_comp, Fintype.sum_prod_type]; rfl

lemma sum_fin_snoc (f : (Fin (q + 1) → R) → ℝ) : ∑ σ, f σ = ∑ a, ∑ σ, f (Fin.snoc σ a) := by
  rw [← (Fin.snocEquiv _).sum_comp, Fintype.sum_prod_type]; /-> ⊢ ∑ x, ∑ y, f ((Fin.snocEquiv fun i => R) (x, y)) = ∑ a, ∑ σ, f (Fin.snoc σ a) -/ rfl

variable [DecidableEq R] (T : Matrix R R ℝ)

lemma pow_path (α γ : R) : (T ^ (q + 1)) α γ
    = ∑ σ : Fin q → R, ∏ r, T (Fin.cons (α := fun _ => R) α σ r) (Fin.snoc (α := fun _ => R) σ γ r) := by
  induction q generalizing α with
  --> ⊢ (T ^ (0 + 1)) α γ = ∑ σ, ∏ r, T (Fin.cons α σ r) (Fin.snoc σ γ r)
  | zero => simp [Fin.snoc]
  | succ q ih =>
    --> ih : ∀ (α : R), (T ^ (q + 1)) α γ = ∑ σ, ∏ r, T (Fin.cons α σ r) (Fin.snoc σ γ r)
    --> ⊢ (T ^ (q + 1 + 1)) α γ = ∑ σ, ∏ r, T (Fin.cons α σ r) (Fin.snoc σ γ r)
    rw [pow_succ', Matrix.mul_apply, sum_fin_cons]
    --> ⊢ ∑ j, T α j * (T ^ (q + 1)) j γ = ∑ a, ∑ σ, ∏ r, T (Fin.cons α (Fin.cons a σ) r) (Fin.snoc (Fin.cons a σ) γ r)
    simp only [ih, mul_sum, Fin.prod_univ_succ (n := q + 1), ← Fin.cons_snoc_eq_snoc_cons, Fin.cons_zero, Fin.cons_succ]

lemma pow_padded [NeZero q] (α γ : R) : ∑ σ : Fin (q + 1) → R,
    (letI τ := Function.update (Function.update σ 0 α) (Fin.last q) γ; ∏ r : Fin q, T (τ r.castSucc) (τ r.succ))
      = Fintype.card R * (Fintype.card R * (T ^ q) α γ) := by
  obtain ⟨q, rfl⟩ := Nat.exists_eq_add_one_of_ne_zero (NeZero.ne q)
  --> ⊢ ∑ σ, ∏ r, T (Function.update (Function.update σ 0 α) (Fin.last (q + 1)) γ r.castSucc) (Function.update (Function.update σ 0 α) (Fin.last (q + 1)) γ r.succ) = ↑(Fintype.card R) * (↑(Fintype.card R) * (T ^ (q + 1)) α γ)
  rw [sum_fin_cons, pow_path]
  --> ⊢ ∑ a, ∑ σ, ∏ r, T (Function.update (Function.update (Fin.cons a σ) 0 α) (Fin.last (q + 1)) γ r.castSucc) (Function.update (Function.update (Fin.cons a σ) 0 α) (Fin.last (q + 1)) γ r.succ) = ↑(Fintype.card R) * (↑(Fintype.card R) * ∑ σ, ∏ r, T (Fin.cons α σ r) (Fin.snoc σ γ r))
  simp only [Fin.update_cons_zero]
  --> ⊢ ∑ x, ∑ x, ∏ x_1, T (Function.update (Fin.cons α x) (Fin.last (q + 1)) γ x_1.castSucc) (Function.update (Fin.cons α x) (Fin.last (q + 1)) γ x_1.succ) = …
  simp only [sum_fin_snoc, Fin.cons_snoc_eq_snoc_cons, Fin.update_snoc_last, Fin.snoc_castSucc]
  --> ⊢ ∑ x, ∑ x, ∑ x, ∏ x_1, T (Fin.cons α x x_1) (Fin.snoc (Fin.cons α x) γ x_1.succ) = …
  simp [← Fin.cons_snoc_eq_snoc_cons]

end paths

variable {S κ Q : Type} [Fintype S] [Fintype κ] {w : S → ℝ} {V : S → S → ℝ}

def rowT (w : S → ℝ) (V : S → S → ℝ) (p : ℕ) [NeZero p] : Matrix (ZMod p → S) (ZMod p → S) ℝ :=
  .of fun α γ => ∏ i, w (α i) * (V (α i) (α (i + 1)) * V (α i) (γ i))

lemma torusZ_eq [DecidableEq S] (p q : ℕ) [NeZero p] [NeZero q] : torusZ w V p q = ∑ α, (rowT w V p ^ q) α α := by
  trans ∑ σ : ZMod q → ZMod p → S, ∏ r, rowT w V p (σ r) (σ (r + 1))
  --> ⊢ torusZ w V p q = ∑ σ, ∏ r, rowT w V p (σ r) (σ (r + 1))
  · refine Fintype.sum_equiv ⟨fun σ r i => σ (i, r), fun σ x => σ x.2 x.1, fun _ => rfl, fun _ => rfl⟩ _ _ fun σ => ?_
    --> σ : ZMod p × ZMod q → S
    --> ⊢ ∏ x, w (σ x) * (V (σ x) (σ (x + (1, 0))) * V (σ x) (σ (x + (0, 1)))) = ∏ r, rowT w V p ({ toFun := fun σ r i => σ (i, r), invFun := fun σ x => σ x.2 x.1, left_inv := ⋯, right_inv := ⋯ } σ r) ({ toFun := fun σ r i => σ (i, r), invFun := fun σ x => σ x.2 x.1, left_inv := ⋯, right_inv := ⋯ } σ (r + 1))
    simp [rowT, Fintype.prod_prod_type_right]
  --> ⊢ ∑ σ, ∏ r, rowT w V p (σ r) (σ (r + 1)) = ∑ α, (rowT w V p ^ q) α α
  obtain ⟨q, rfl⟩ := Nat.exists_eq_add_one_of_ne_zero (NeZero.ne q)
  --> ⊢ ∑ σ, ∏ r, rowT w V p (σ r) (σ (r + 1)) = ∑ α, (rowT w V p ^ (q + 1)) α α
  simp only [pow_path, Fin.snoc_eq_cons_rotate, finRotate_apply]
  --> ⊢ … = ∑ x, ∑ x_1, ∏ x_2, rowT w V p (Fin.cons x x_1 x_2) (Fin.cons x x_1 (x_2 + 1))
  exact sum_fin_cons _

def form (c : κ → κ → ℝ) (f g : κ → ℝ) : ℝ := ∑ k, f k * ∑ l, c k l * g l

/-- What a step from layer `k` to layer `l` adds to a supersolution that is `x` before the step and `y` after it. -/
def flow {κ : Type} (c : κ → κ → ℝ) (k l : κ) (x y : ℝ) : ℝ := c k l * (y - c l k * x) / (1 - c k l * c l k)

/-- `c0` and `c1` are the couplings within a column and between adjacent columns. -/
structure Test (c0 c1 : κ → κ → ℝ) (u : κ → ℝ) (K ρ : ℝ) : Prop where
  pos : 0 < ρ
  le_one : ρ ≤ 1
  u0 : ∀ k, 0 ≤ u k
  small : ∀ k l, c0 k l < 1 ∧ c1 k l < 1 ∧ c0 l k * u k ≤ u l ∧ c1 l k * u k ≤ ρ * u l
  super : ∀ k, ∑ l, (flow c0 k l (u k) (u l) + flow c1 k l (4 * u k) ((2 + ρ + 1 / ρ) * u l)) ≤ u k
  large : ∀ k, 4.17 + ∑ l, flow c1 k l (u k) (ρ * u l) ≤ u k
  total : ∑ k, ∑ l, flow c1 k l (u k) (u l / ρ) ≤ K

variable {cw c0 c1 : κ → κ → ℝ} {cV : Fin 2 → Fin 2 → κ → κ → ℝ} {u : κ → ℝ} {K ρ : ℝ} {p q : ℕ}

def step (y : ℤ × ZMod p × κ) (δ : Fin 5 × κ) : ℤ × ZMod p × κ :=
  (y.1 + ![-1, 0, 0, 0, 1] δ.1, y.2.1 + ![0, -1, 0, 1, 0] δ.1, δ.2)

lemma Test.isFlow (t : Test c0 c1 u K ρ) (h0 : ∀ k l, 0 ≤ c0 k l) (h1 : ∀ k l, 0 ≤ c1 k l) (p q : ℕ) :
    Flow (step (p := p)) (fun y δ => ![c1, c1, c0, c1, c1] δ.1 y.2.2 δ.2)
      (fun y δ => ρ ^ (q - y.1) * flow (![c1, c1, c0, c1, c1] δ.1) y.2.2 δ.2 (u y.2.2) (![ρ, 1, 1, 1, ρ⁻¹] δ.1 * u δ.2))
      fun y => ρ ^ (q - y.1) * u y.2.2 := by
  have hρ := t.pos
  --> hρ : 0 < ρ
  set c := ![c1, c1, c0, c1, c1]
  --> ⊢ Flow step (fun y δ => c δ.1 y.2.2 δ.2) (fun y δ => ρ ^ (↑q - y.1) * flow (c δ.1) y.2.2 δ.2 (u y.2.2) (![ρ, 1, 1, 1, ρ⁻¹] δ.1 * u δ.2)) fun y => ρ ^ (↑q - y.1) * u y.2.2
  set z := ![ρ, 1, 1, 1, ρ⁻¹]
  --> ⊢ Flow step (fun y δ => c δ.1 y.2.2 δ.2) (fun y δ => ρ ^ (↑q - y.1) * flow (c δ.1) y.2.2 δ.2 (u y.2.2) (z δ.1 * u δ.2)) fun y => ρ ^ (↑q - y.1) * u y.2.2
  have hc (d k l) : 0 ≤ c d k l ∧ c d k l < 1 ∧ c d l k * u k ≤ z d * u l := by
    obtain ⟨a, b, e, f⟩ := t.small k l
    --> a : c0 k l < 1;  b : c1 k l < 1;  e : c0 l k * u k ≤ u l;  f : c1 l k * u k ≤ ρ * u l
    have g := f.trans (mul_le_of_le_one_left (t.u0 l) t.le_one)
    --> g : c1 l k * u k ≤ u l
    have h := g.trans (le_mul_of_one_le_left (t.u0 l) ((one_le_inv₀ hρ).2 t.le_one))
    --> h : c1 l k * u k ≤ ρ⁻¹ * u l
    fin_cases d <;> simp [c, z, *]
  have hd (d k l) : 0 < 1 - c d k l * c d l k :=
    sub_pos.2 (mul_lt_one_of_nonneg_of_lt_one_left (hc ..).1 (hc ..).2.1 (hc ..).2.1.le)
  refine ⟨fun _ _ => (hc ..).1, fun _ _ => mul_nonneg (by positivity)
    (div_nonneg (mul_nonneg (hc ..).1 (sub_nonneg.2 (hc ..).2.2)) (hd ..).le), fun y => ?_, ?_⟩
  --> y : ℤ × ZMod p × κ
  --> ⊢ ∑ δ, ρ ^ (↑q - y.1) * flow (c δ.1) y.2.2 δ.2 (u y.2.2) (z δ.1 * u δ.2) ≤ ρ ^ (↑q - y.1) * u y.2.2
  · rw [← mul_sum, Fintype.sum_prod_type_right]
    --> ⊢ ρ ^ (↑q - y.1) * ∑ y_1, ∑ x, flow (c (x, y_1).1) y.2.2 (x, y_1).2 (u y.2.2) (z (x, y_1).1 * u (x, y_1).2) ≤ ρ ^ (↑q - y.1) * u y.2.2
    refine mul_le_mul_of_nonneg_left ((sum_congr rfl fun l _ => ?_).trans_le (t.super _)) (by positivity)
    --> l : κ;  x✝ : l ∈ univ
    --> ⊢ ∑ x, flow (c (x, l).1) y.2.2 (x, l).2 (u y.2.2) (z (x, l).1 * u (x, l).2) = flow c0 y.2.2 l (u y.2.2) (u l) + flow c1 y.2.2 l (4 * u y.2.2) ((2 + ρ + 1 / ρ) * u l)
    simp [Fin.sum_univ_five, c, z, flow]
    ring
  --> ⊢ ∀ (y : ℤ × ZMod p × κ) (δ : Fin 5 × κ), ∃ δ', step (step y δ) δ' = y ∧ c δ.1 y.2.2 δ.2 * (ρ ^ (↑q - (step y δ).1) * u (step y δ).2.2 - ρ ^ (↑q - (step y δ).1) * flow (c δ'.1) (step y δ).2.2 δ'.2 (u (step y δ).2.2) (z δ'.1 * u δ'.2)) ≤ …
  rintro ⟨r, i, k⟩ ⟨d, l⟩
  --> r : ℤ;  i : ZMod p;  k : κ;  d : Fin 5;  l : κ
  --> ⊢ ∃ δ', step (step (r, i, k) (d, l)) δ' = (r, i, k) ∧ c (d, l).1 (r, i, k).2.2 (d, l).2 * (ρ ^ (↑q - (step (r, i, k) (d, l)).1) * u (step (r, i, k) (d, l)).2.2 - ρ ^ (↑q - (step (r, i, k) (d, l)).1) * flow (c δ'.1) (step (r, i, k) (d, l)).2.2 δ'.2 (u (step (r, i, k) (d, l)).2.2) (z δ'.1 * u δ'.2)) ≤ ρ ^ (↑q - (r, i, k).1) * flow (c (d, l).1) (r, i, k).2.2 (d, l).2 (u (r, i, k).2.2) (z (d, l).1 * u (d, l).2)
  refine ⟨(d.rev, k), by fin_cases d <;> simp [step], le_of_eq ?_⟩
  --> ⊢ c (d, l).1 (r, i, k).2.2 (d, l).2 * (… - … * flow (c (d.rev, k).1) (step (r, i, k) (d, l)).2.2 (d.rev, k).2 (u (step (r, i, k) (d, l)).2.2) (z (d.rev, k).1 * u (d.rev, k).2)) = …
  obtain ⟨e1, e2, e3, e4⟩ : c d.rev = c d ∧ z d.rev = (z d)⁻¹ ∧ ρ ^ ![(-1 : ℤ), 0, 0, 0, 1] d = (z d)⁻¹ ∧ z d ≠ 0 := by
    fin_cases d <;> simp [c, z, hρ.ne']
  simp only [step, flow, ← sub_sub, zpow_sub₀ hρ.ne' (q - r), e1, e2, e3, mul_comm (c d l k) (c d k l)]
  --> ⊢ c d k l * (ρ ^ (↑q - r) / (z d)⁻¹ * u l - ρ ^ (↑q - r) / (z d)⁻¹ * (c d l k * ((z d)⁻¹ * u k - c d k l * u l) / (1 - c d k l * c d l k))) = ρ ^ (↑q - r) * (c d k l * (z d * u l - c d l k * u k) / (1 - c d k l * c d l k))
  have := (hd d k l).ne'
  --> this : 1 - c d k l * c d l k ≠ 0
  field_simp
  --> ⊢ c d k l * (z d * u l * (1 - c d k l * c d l k) - c d l k * (u k - c d k l * z d * u l)) = …
  ring

variable [DecidableEq κ] [NeZero p]

/-- Bounds on the couplings in `w` and in `V`, and their totals. -/
structure Totals (cw : κ → κ → ℝ) (cV : Fin 2 → Fin 2 → κ → κ → ℝ) (c0 c1 : κ → κ → ℝ) : Prop where
  w0 : ∀ k l, 0 ≤ cw k l
  V0 : ∀ o o' k l, 0 ≤ cV o o' k l
  same : ∀ k l, cw k l + 2 * (cV 0 0 k l + cV 1 1 k l) ≤ c0 k l
  up : ∀ k l, cV 0 1 k l ≤ c1 k l
  down : ∀ k l, cV 1 0 k l ≤ c1 k l

def bondForm (cV : Fin 2 → Fin 2 → κ → κ → ℝ) (f g : Fin 2 × κ → ℝ) : ℝ :=
  ∑ o, ∑ o', form (cV o o') (fun k => f (o, k)) fun k => g (o', k)

def cellForm (cw : κ → κ → ℝ) (cV : Fin 2 → Fin 2 → κ → κ → ℝ) (r : Fin q) (i : ZMod p)
    (f g : Fin (q + 1) × ZMod p × κ → ℝ) : ℝ :=
  form cw (fun k => f (r.castSucc, i, k)) (fun k => g (r.castSucc, i, k))
    + (bondForm cV (fun x => f (r.castSucc, ![i, i + 1] x.1, x.2)) (fun x => g (r.castSucc, ![i, i + 1] x.1, x.2))
      + bondForm cV (fun x => f (![r.castSucc, r.succ] x.1, i, x.2)) fun x => g (![r.castSucc, r.succ] x.1, i, x.2))

lemma Totals.strip (t : Totals cw cV c0 c1) (x : Fin (q + 1) × ZMod p × κ) (g : ℤ × ZMod p × κ → ℝ) (hg : ∀ y, 0 ≤ g y) :
    ∑ r, ∑ i, cellForm cw cV r i (Pi.single x 1) (fun x => g (x.1, x.2))
      ≤ ∑ δ : Fin 5 × κ, ![c1, c1, c0, c1, c1] δ.1 x.2.2 δ.2 * g (step (x.1, x.2) δ) := by
  obtain ⟨a, b, k⟩ := x
  --> a : Fin (q + 1);  b : ZMod p;  k : κ
  --> ⊢ (∑ r, ∑ i, cellForm cw cV r i (Pi.single (a, b, k) 1) fun x => g (↑↑x.1, x.2)) ≤ ∑ δ, ![c1, c1, c0, c1, c1] δ.1 (a, b, k).2.2 δ.2 * g (step (↑↑(a, b, k).1, (a, b, k).2) δ)
  obtain ⟨G, hG⟩ : ∃ G : (κ → κ → ℝ) → ℤ → ZMod p → ℝ, ∀ c r i, ∑ l, c k l * g (r, i, l) = G c r i := ⟨_, fun _ _ _ => rfl⟩
  have e (c r i r' i') : form c (fun l => Pi.single (M := fun _ => ℝ) (a, b, k) 1 (r, i, l)) (fun l => g (r', i', l))
      = if (r : ℤ) = a then if i = b then G c r' i' else 0 else 0 := by
    simp [form, Pi.single_apply, ite_and, hG c, Fin.val_inj]
  have key (z : ℤ) (r' i') {c : κ → κ → ℝ} (hc : ∀ k l, 0 ≤ c k l) :
      ∑ r : Fin q, (if r = z then G c r' i' else 0) ≤ G c r' i' := by
    rw [← sum_filter, sum_const, nsmul_eq_mul, ← hG]
    --> ⊢ ↑(#{a | ↑↑a = z}) * ∑ l, c k l * g (r', i', l) ≤ ∑ l, c k l * g (r', i', l)
    exact mul_le_of_le_one_left (sum_nonneg fun l _ => mul_nonneg (hc k l) (hg _))
      (Nat.cast_le_one.2 (card_le_one.2 (by simp only [mem_filter]; /-> ⊢ ∀ (a : Fin q), a ∈ univ ∧ ↑↑a = z → ∀ (b : Fin q), b ∈ univ ∧ ↑↑b = z → a = b -/ omega)))
  have mono (r i) {c c' : κ → κ → ℝ} (h : ∀ k l, c k l ≤ c' k l) : G c r i ≤ G c' r i := by
    simp only [← hG]
    --> ⊢ ∑ l, c k l * g (r, i, l) ≤ ∑ l, c' k l * g (r, i, l)
    exact sum_le_sum fun l _ => mul_le_mul_of_nonneg_right (h k l) (hg _)
  have same := mono a b t.same
  --> same : G (fun k l => cw k l + 2 * (cV 0 0 k l + cV 1 1 k l)) (↑↑a) b ≤ G c0 (↑↑a) b
  rw [← hG] at same
  --> same : ∑ l, (cw k l + 2 * (cV 0 0 k l + cV 1 1 k l)) * g (↑↑a, b, l) ≤ G c0 (↑↑a) b
  simp only [add_mul, mul_assoc, sum_add_distrib, ← mul_sum, hG] at same
  --> same : G cw (↑↑a) b + 2 * (G (cV 0 0) (↑↑a) b + G (cV 1 1) (↑↑a) b) ≤ G c0 (↑↑a) b
  simp only [cellForm, bondForm, Fin.sum_univ_two, Matrix.cons_val, sum_add_distrib]
  simp only [e, Matrix.cons_val, Fin.val_castSucc, Fin.val_succ, Nat.cast_succ, ← eq_sub_iff_add_eq, step,
    Fintype.sum_prod_type, Fin.sum_univ_five, hG, add_zero, ← sub_eq_add_neg, sum_ite_irrel, Fintype.sum_ite_eq',
    sum_const_zero]
  simp +contextual -memoize only [sub_add_cancel]
  linarith [key a a b t.w0, key a a b (t.V0 0 0), key a a (b + 1) (t.V0 0 1), key a (a + 1) b (t.V0 0 1),
    key a a (b - 1) (t.V0 1 0), key (a - 1) (a - 1) b (t.V0 1 0), key a a b (t.V0 1 1),
    key (a - 1) a b (t.V0 1 1), mono a (b + 1) t.up, mono (a + 1) b t.up, mono a (b - 1) t.down, mono (a - 1) b t.down]

variable [Fintype Q] [Nonempty Q]

/-- The cross ratios of the powers of the row transfer matrix are close to 1. -/
def CrossRatio (w : S → ℝ) (V : S → S → ℝ) (K ρ : ℝ) : Prop :=
  ∀ [DecidableEq S] (p q : ℕ) [NeZero p] [NeZero q] (α α' γ γ' : ZMod p → S),
    letI T := rowT w V p ^ q
    T α γ * T α' γ' ≤ exp (K * p * ρ ^ q) * (T α γ' * T α' γ)

theorem CrossRatio.torus (h : CrossRatio w V K ρ) (p q : ℕ) [NeZero p] [NeZero q] :
    torusZ w V p q ^ 2 ≤ exp (K * p * ρ ^ q) * torusZ w V p (2 * q) := by
  classical
  rw [torusZ_eq, torusZ_eq, two_mul, pow_add, sq, sum_mul_sum]
  --> ⊢ ∑ i, ∑ j, (rowT w V p ^ q) i i * (rowT w V p ^ q) j j ≤ rexp (K * ↑p * ρ ^ q) * ∑ α, (rowT w V p ^ q * rowT w V p ^ q) α α
  simp only [Matrix.mul_apply, mul_sum]
  --> ⊢ … ≤ ∑ x, ∑ i, rexp (K * ↑p * ρ ^ q) * ((rowT w V p ^ q) x i * (rowT w V p ^ q) i x)
  exact sum_le_sum fun α _ => sum_le_sum fun γ _ => h p q α γ α γ

theorem CrossRatio.mixing (h : CrossRatio w V K ρ) : Mixing w V K ρ := by
  intro p q _ _; intros; /-> p q : ℕ  ⊢ torusZ w V p q ^ 2 ≤ rexp (K * ↑p * ρ ^ q) * torusZ w V p (2 * q) -/ exact h.torus p q

theorem crossRatio (e : (κ → Q) ≃ S) (w0 : ∀ s, 0 < w s) (V0 : ∀ s s', 0 < V s s')
    (hw : Weak (fun σ => log (w (e σ))) (form cw))
    (hV : Weak (fun σ => log (V (e fun k => σ (0, k)) (e fun k => σ (1, k)))) (bondForm cV))
    (hc : Totals cw cV c0 c1) (t : Test c0 c1 u K ρ) : CrossRatio w V K ρ := by
  intro _ p q _ _ α α' γ γ'
  --> p q : ℕ;  α α' γ γ' : ZMod p → S
  --> ⊢ (rowT w V p ^ q) α γ * (rowT w V p ^ q) α' γ' ≤ rexp (K * ↑p * ρ ^ q) * ((rowT w V p ^ q) α γ' * (rowT w V p ^ q) α' γ)
  have hq := NeZero.pos q
  --> hq : 0 < q
  let rows : (Fin (q + 1) × ZMod p × κ → Q) ≃ (Fin (q + 1) → ZMod p → S) :=
    ⟨fun σ r i => e fun k => σ (r, i, k), fun σ x => e.symm (σ x.1 x.2.1) x.2.2, fun _ => by simp, fun _ => by simp⟩
  obtain ⟨H, W, hH⟩ : ∃ H, (Weak H fun f g => ∑ r : Fin q, ∑ i : ZMod p, cellForm cw cV r i f g) ∧
      ∀ σ, exp (H σ) = ∏ r : Fin q, rowT w V p (rows σ r.castSucc) (rows σ r.succ) :=
    ⟨_, Weak.sum fun r _ => Weak.sum fun i _ => (hw.comp fun k => (r.castSucc, i, k)).add
      ((hV.comp fun x => (r.castSucc, ![i, i + 1] x.1, x.2)).add (hV.comp fun x => (![r.castSucc, r.succ] x.1, i, x.2))),
      fun σ => by simp [exp_sum, exp_add, exp_log, w0, V0, rowT, rows]⟩
  have key := W.cross (t.isFlow (fun k l => by linarith [hc.same k l, hc.w0 k l, hc.V0 0 0 k l, hc.V0 1 1 k l])
    (fun k l => (hc.V0 ..).trans (hc.up k l)) p q) (j := fun x => (x.1, x.2))
    (fun x y h => by simpa [Prod.ext_iff, Fin.val_inj] using h) (·.1 ≤ 0) (q ≤ ·.1) (by omega) hc.strip
    (fun x hx => by
      --> x : Fin (q + 1) × ZMod p × κ;  hx : ↑q ≤ (↑↑x.1, x.2).1
      --> ⊢ (4.17 + ∑ δ, if ↑q ≤ (step (↑↑x.1, x.2) δ).1 then 0 else ρ ^ (↑q - (↑↑x.1, x.2).1) * flow (![c1, c1, c0, c1, c1] δ.1) (↑↑x.1, x.2).2.2 δ.2 (u (↑↑x.1, x.2).2.2) (![ρ, 1, 1, 1, ρ⁻¹] δ.1 * u δ.2)) ≤ ρ ^ (↑q - (↑↑x.1, x.2).1) * u (↑↑x.1, x.2).2.2
      have : x.1.val = q := by simp at hx; /-> hx : q ≤ ↑x.1 -/ omega
      simpa [Fintype.sum_prod_type, Fin.sum_univ_five, step, this] using t.large x.2.2)
    (rows.symm fun _ => α) (rows.symm fun _ => α') (rows.symm fun _ => γ) (rows.symm fun _ => γ')
  replace key := key.trans (c := K * p * ρ ^ q) (by
    --> ⊢ (∑ x with (↑↑x.1, x.2).1 ≤ 0, ∑ δ, if (step (↑↑x.1, x.2) δ).1 ≤ 0 then 0 else ρ ^ (↑q - (↑↑x.1, x.2).1) * flow (![c1, c1, c0, c1, c1] δ.1) (↑↑x.1, x.2).2.2 δ.2 (u (↑↑x.1, x.2).2.2) (![ρ, 1, 1, 1, ρ⁻¹] δ.1 * u δ.2)) ≤ K * ↑p * ρ ^ q
    refine le_of_eq_of_le ?_ (mul_le_mul_of_nonneg_right (mul_le_mul_of_nonneg_right t.total p.cast_nonneg)
      (pow_nonneg t.pos.le q))
    --> ⊢ … = (∑ k, ∑ l, flow c1 k l (u k) (u l / ρ)) * ↑p * ρ ^ q
    simp [sum_filter, Fintype.sum_prod_type, Fin.sum_univ_five, step, ← mul_sum, div_eq_inv_mul]
    --> ⊢ ↑p * (ρ ^ q * ∑ i, ∑ x, flow c1 i x (u i) (ρ⁻¹ * u x)) = (∑ x, ∑ x_1, flow c1 x x_1 (u x) (ρ⁻¹ * u x_1)) * ↑p * ρ ^ q
    ring)
  generalize hZ : between H _ _ = Z at key
  --> Z : (Fin (q + 1) × ZMod p × κ → Q) → (Fin (q + 1) × ZMod p × κ → Q) → ℝ
  --> hZ : between H {x | (↑↑x.1, x.2).1 ≤ 0} {x | ↑q ≤ (↑↑x.1, x.2).1} = Z
  --> key : Z (rows.symm fun x => α) (rows.symm fun x => γ) - Z (rows.symm fun x => α) (rows.symm fun x => γ') - (Z (rows.symm fun x => α') (rows.symm fun x => γ) - Z (rows.symm fun x => α') (rows.symm fun x => γ')) ≤ K * ↑p * ρ ^ q
  have eZ (α γ) : exp (Z (rows.symm fun _ => α) (rows.symm fun _ => γ))
      = Fintype.card (ZMod p → S) * (Fintype.card (ZMod p → S) * (rowT w V p ^ q) α γ) := by
    rw [← pow_padded, ← hZ, between, exp_lse]
    --> ⊢ ∑ ω, rexp (H ({x | ↑q ≤ (↑↑x.1, x.2).1}.piecewise (rows.symm fun x => γ) ({x | (↑↑x.1, x.2).1 ≤ 0}.piecewise (rows.symm fun x => α) ω))) = ∑ σ, ∏ r, rowT w V p (Function.update (Function.update σ 0 α) (Fin.last q) γ r.castSucc) (Function.update (Function.update σ 0 α) (Fin.last q) γ r.succ)
    refine Fintype.sum_equiv rows _ _ fun σ => (hH _).trans
      (congrArg (fun τ : Fin (q + 1) → _ => ∏ r : Fin q, rowT w V p (τ r.castSucc) (τ r.succ)) (funext₂ fun r i => ?_))
    --> σ : Fin (q + 1) × ZMod p × κ → Q;  r : Fin (q + 1);  i : ZMod p
    --> ⊢ rows ({x | ↑q ≤ (↑↑x.1, x.2).1}.piecewise (rows.symm fun x => γ) ({x | (↑↑x.1, x.2).1 ≤ 0}.piecewise (rows.symm fun x => α) σ)) r i = Function.update (Function.update (rows σ) 0 α) (Fin.last q) γ r i
    have : q ≤ r ↔ r = Fin.last q := Fin.last_le_iff
    simp [rows, piecewise, Function.update_apply, this]
    --> ⊢ (e fun k => if r = Fin.last q then e.symm (γ i) k else if r = 0 then e.symm (α i) k else σ (r, i, k)) = (if r = Fin.last q then γ else if r = 0 then α else fun i => e fun k => σ (r, i, k)) i
    split_ifs <;> simp
  --> eZ : ∀ (α γ : ZMod p → S), rexp (Z (rows.symm fun x => α) (rows.symm fun x => γ)) = ↑(Fintype.card (ZMod p → S)) * (↑(Fintype.card (ZMod p → S)) * (rowT w V p ^ q) α γ)
  rw [sub_sub_sub_eq, sub_le_iff_le_add, ← exp_le_exp] at key
  --> key : rexp (… + …) ≤ rexp (K * ↑p * ρ ^ q + (Z (rows.symm fun x => α) (rows.symm fun x => γ') + Z (rows.symm fun x => α') (rows.symm fun x => γ)))
  simp only [exp_add, eZ] at key
  --> key : ↑(Fintype.card (ZMod p → S)) * (↑(Fintype.card (ZMod p → S)) * (rowT w V p ^ q) α γ) * (↑(Fintype.card (ZMod p → S)) * (↑(Fintype.card (ZMod p → S)) * (rowT w V p ^ q) α' γ')) ≤ rexp (K * ↑p * ρ ^ q) * (↑(Fintype.card (ZMod p → S)) * (↑(Fintype.card (ZMod p → S)) * (rowT w V p ^ q) α γ') * (↑(Fintype.card (ZMod p → S)) * (↑(Fintype.card (ZMod p → S)) * (rowT w V p ^ q) α' γ)))
  have : (0 : ℝ) < Fintype.card (ZMod p → S) := Nat.cast_pos.2 (Fintype.card_pos_iff.2 ⟨α⟩)
  exact le_of_mul_le_mul_left (by linarith) (pow_pos this 4)

end
end Ising.Mix
end

section -- Mix.Green
/-! The correlation of two spins on a torus is below the non-backtracking Green function, which we expand in the number of
steps within the plane. -/

namespace Ising.Mix
open Finset Real
noncomputable section

variable {Γ κ Y Δ : Type} [Fintype κ] [DecidableEq κ] [Fintype Y] [Fintype Δ] [AddCommGroup Γ] [Plane Γ] [Fintype Γ] [DecidableEq Γ]
  {cw c0 c1 : κ → κ → ℝ} {cV : Fin 2 → Fin 2 → κ → κ → ℝ} {u : κ → ℝ} {K ρ : ℝ}

lemma Flow.of_nonneg {nb : Y → Δ → Y} {c c' F : Y → Δ → ℝ} {U : Y → ℝ} (U0 : ∀ y, 0 ≤ U y) (hc : ∀ y δ, 0 ≤ c y δ ∧ c y δ < 1)
    (hF : ∀ y δ, F y δ = c y δ * (U (nb y δ) - c' y δ * U y) / (1 - c y δ * c' y δ))
    (rev : ∀ y δ, ∃ δ', nb (nb y δ) δ' = y ∧ c (nb y δ) δ' = c' y δ ∧ c' (nb y δ) δ' = c y δ)
    (h : ∀ y, ∑ δ, F y δ ≤ U y) : Flow nb c F U := by
  choose r r1 r2 r3 using rev
  --> r : Y → Δ → Δ;  r1 : ∀ (y : Y) (δ : Δ), nb (nb y δ) (r y δ) = y
  --> r2 : ∀ (y : Y) (δ : Δ), c (nb y δ) (r y δ) = c' y δ
  --> r3 : ∀ (y : Y) (δ : Δ), c' (nb y δ) (r y δ) = c y δ
  have c1 (y δ) : c' y δ ≤ 1 := r2 y δ ▸ (hc ..).2.le
  have hd (y δ) := sub_pos.2 (mul_lt_one_of_nonneg_of_lt_one_left (hc y δ).1 (hc ..).2 (c1 y δ))
  --> hd : ∀ (y : Y) (δ : Δ), 0 < 1 - c y δ * c' y δ
  have back (y δ) : c y δ * (U (nb y δ) - F (nb y δ) (r y δ)) = F y δ := by
    rw [hF, hF, r1, r2, r3, mul_comm _ (c y δ), sub_div' (hd ..).ne']
    --> ⊢ c y δ * ((U (nb y δ) * (1 - c y δ * c' y δ) - c' y δ * (U y - c y δ * U (nb y δ))) / (1 - c y δ * c' y δ)) = c y δ * (U (nb y δ) - c' y δ * U y) / (1 - c y δ * c' y δ)
    ring
  refine ⟨fun _ _ => (hc ..).1, ?_, h, fun y δ => ⟨_, r1 y δ, (back ..).le⟩⟩
  --> ⊢ ∀ (y : Y) (δ : Δ), 0 ≤ F y δ
  by_contra! H
  --> H : ∃ y δ, F y δ < 0  ⊢ False
  obtain ⟨y, ⟨δ, hy⟩, min⟩ := Set.exists_min_image {y | ∃ δ, F y δ < 0} U (Set.toFinite _) H
  --> y : Y;  min : ∀ b ∈ {y | ∃ δ, F y δ < 0}, U y ≤ U b;  δ : Δ;  hy : F y δ < 0
  refine hy.not_ge ?_
  --> ⊢ 0 ≤ F y δ
  by_cases! e : ∃ δ', F (nb y δ) δ' < 0
  --> e : ∃ δ', F (nb y δ) δ' < 0
  · exact hF y δ ▸ div_nonneg (mul_nonneg (hc ..).1 (sub_nonneg.2 ((mul_le_of_le_one_left (U0 y) (c1 ..)).trans (min _ e)))) (hd ..).le
  --> e : ∀ (δ' : Δ), 0 ≤ F (nb y δ) δ'
  · exact back y δ ▸ mul_nonneg (hc ..).1 (sub_nonneg.2 ((single_le_sum (fun δ _ => e δ) (mem_univ _)).trans (h _)))

def around (f : Γ → ℝ) (x : Γ) : ℝ := f (x + -ex) + f (x + -ey) + (f (x + ey) + f (x + ex))

/-- The Bethe Hessian, when `x` is the value on a column and `y` the sum over the four adjacent columns. -/
def hess (c0 c1 : κ → κ → ℝ) (x y : κ → ℝ) (k : κ) : ℝ := x k - ∑ l, (flow c0 k l (x k) (x l) + flow c1 k l (4 * x k) (y l))

lemma hess_add (x y x' y' : κ → ℝ) (k : κ) :
    hess c0 c1 (fun l => x l + x' l) (fun l => y l + y' l) k = hess c0 c1 x y k + hess c0 c1 x' y' k := by
  rw [hess, hess, hess, sub_add_sub_comm, ← sum_add_distrib]
  --> ⊢ x k + x' k - ∑ l, (flow c0 k l (x k + x' k) (x l + x' l) + flow c1 k l (4 * (x k + x' k)) (y l + y' l)) = x k + x' k - ∑ x_1, (flow c0 k x_1 (x k) (x x_1) + flow c1 k x_1 (4 * x k) (y x_1) + (flow c0 k x_1 (x' k) (x' x_1) + flow c1 k x_1 (4 * x' k) (y' x_1)))
  exact congrArg _ (sum_congr rfl fun l _ => by unfold flow; /-> l : κ;  x✝ : l ∈ univ  ⊢ c0 k l * (x l + x' l - c0 l k * (x k + x' k)) / (1 - c0 k l * c0 l k) + c1 k l * (y l + y' l - c1 l k * (4 * (x k + x' k))) / (1 - c1 k l * c1 l k) = c0 k l * (x l - c0 l k * x k) / (1 - c0 k l * c0 l k) + c1 k l * (y l - c1 l k * (4 * x k)) / (1 - c1 k l * c1 l k) + (c0 k l * (x' l - c0 l k * x' k) / (1 - c0 k l * c0 l k) + c1 k l * (y' l - c1 l k * (4 * x' k)) / (1 - c1 k l * c1 l k)) -/ ring)

lemma hess_mul (a b : ℝ) (x y : κ → ℝ) (k : κ) :
    hess c0 c1 (fun l => a * x l) (fun l => b * y l) k = a * hess c0 c1 x 0 k + b * hess c0 c1 0 y k := by
  simp only [hess, mul_sub, sub_add_sub_comm, mul_sum, ← sum_add_distrib, Pi.zero_apply, mul_zero, add_zero]
  --> ⊢ a * x k - ∑ x_1, (flow c0 k x_1 (a * x k) (a * x x_1) + flow c1 k x_1 (4 * (a * x k)) (b * y x_1)) = a * x k - ∑ x_1, (a * (flow c0 k x_1 (x k) (x x_1) + flow c1 k x_1 (4 * x k) 0) + b * (flow c0 k x_1 0 0 + flow c1 k x_1 0 (y x_1)))
  exact congrArg _ (sum_congr rfl fun l _ => by unfold flow; /-> l : κ;  x✝ : l ∈ univ  ⊢ c0 k l * (a * x l - c0 l k * (a * x k)) / (1 - c0 k l * c0 l k) + c1 k l * (b * y l - c1 l k * (4 * (a * x k))) / (1 - c1 k l * c1 l k) = a * (c0 k l * (x l - c0 l k * x k) / (1 - c0 k l * c0 l k) + c1 k l * (0 - c1 l k * (4 * x k)) / (1 - c1 k l * c1 l k)) + b * (c0 k l * (0 - c0 l k * 0) / (1 - c0 k l * c0 l k) + c1 k l * (y l - c1 l k * 0) / (1 - c1 k l * c1 l k)) -/ ring)

def planeForm (cw : κ → κ → ℝ) (cV : Fin 2 → Fin 2 → κ → κ → ℝ) (f g : Γ × κ → ℝ) : ℝ :=
  ∑ x, (form cw (fun k => f (x, k)) (fun k => g (x, k))
    + (bondForm cV (fun o => f (![x, x + ex] o.1, o.2)) (fun o => g (![x, x + ex] o.1, o.2))
      + bondForm cV (fun o => f (![x, x + ey] o.1, o.2)) fun o => g (![x, x + ey] o.1, o.2)))

def move (y : Γ × κ) (δ : Fin 5 × κ) : Γ × κ := (y.1 + ![-ex, -ey, 0, ey, ex] δ.1, δ.2)

lemma Totals.plane (t : Totals cw cV c0 c1) (y : Γ × κ) (g : Γ × κ → ℝ) (hg : ∀ y, 0 ≤ g y) :
    planeForm cw cV (Pi.single y 1) g ≤ ∑ δ : Fin 5 × κ, ![c1, c1, c0, c1, c1] δ.1 y.2 δ.2 * g (move y δ) := by
  obtain ⟨a, k⟩ := y
  --> a : Γ;  k : κ
  --> ⊢ planeForm cw cV (Pi.single (a, k) 1) g ≤ ∑ δ, ![c1, c1, c0, c1, c1] δ.1 (a, k).2 δ.2 * g (move (a, k) δ)
  have e (c x g) : form c (fun l => Pi.single (M := fun _ => ℝ) (a, k) 1 (x, l)) g = if x = a then ∑ l, c k l * g l else 0 := by
    simp [form, Pi.single_apply, ite_and]
  simp only [planeForm, bondForm, Fin.sum_univ_two, Matrix.cons_val]
  simp only [e, sum_add_distrib, ← eq_add_neg_iff_add_eq, Fintype.sum_ite_eq', neg_add_cancel_right]
  --> ⊢ ∑ l, cw k l * g (a, l) + (∑ l, cV 0 0 k l * g (a, l) + ∑ l, cV 0 1 k l * g (a + ex, l) + (∑ l, cV 1 0 k l * g (a + -ex, l) + ∑ x, cV 1 1 k x * g (a, x)) + (∑ l, cV 0 0 k l * g (a, l) + ∑ l, cV 0 1 k l * g (a + ey, l) + (∑ l, cV 1 0 k l * g (a + -ey, l) + ∑ x, cV 1 1 k x * g (a, x)))) ≤ ∑ x, ![c1, c1, c0, c1, c1] x.1 k x.2 * g (move (a, k) x)
  simp only [← sum_add_distrib, Fintype.sum_prod_type_right, Fin.sum_univ_five, move, Matrix.cons_val, add_zero]
  --> ⊢ ∑ x, (cw k x * g (a, x) + (cV 0 0 k x * g (a, x) + cV 0 1 k x * g (a + ex, x) + (cV 1 0 k x * g (a + -ex, x) + cV 1 1 k x * g (a, x)) + (cV 0 0 k x * g (a, x) + cV 0 1 k x * g (a + ey, x) + (cV 1 0 k x * g (a + -ey, x) + cV 1 1 k x * g (a, x))))) ≤ ∑ x, (c1 k x * g (a + -ex, x) + c1 k x * g (a + -ey, x) + c0 k x * g (a, x) + c1 k x * g (a + ey, x) + c1 k x * g (a + ex, x))
  refine sum_le_sum fun l _ => ?_
  --> l : κ;  x✝ : l ∈ univ
  --> ⊢ cw k l * g (a, l) + (cV 0 0 k l * g (a, l) + cV 0 1 k l * g (a + ex, l) + (cV 1 0 k l * g (a + -ex, l) + cV 1 1 k l * g (a, l)) + (cV 0 0 k l * g (a, l) + cV 0 1 k l * g (a + ey, l) + (cV 1 0 k l * g (a + -ey, l) + cV 1 1 k l * g (a, l)))) ≤ c1 k l * g (a + -ex, l) + c1 k l * g (a + -ey, l) + c0 k l * g (a, l) + c1 k l * g (a + ey, l) + c1 k l * g (a + ex, l)
  linear_combination mul_le_mul_of_nonneg_right (t.same k l) (hg (a, l))
    + mul_le_mul_of_nonneg_right (t.up k l) (add_nonneg (hg (a + ex, l)) (hg (a + ey, l)))
    + mul_le_mul_of_nonneg_right (t.down k l) (add_nonneg (hg (a + -ex, l)) (hg (a + -ey, l)))

lemma Totals.bounds (c : Totals cw cV c0 c1) (t : Test c0 c1 u K ρ) (d k l) :
    0 ≤ ![c1, c1, c0, c1, c1] d k l ∧ ![c1, c1, c0, c1, c1] d k l < 1 := by
  have a := And.intro ((c.V0 ..).trans (c.up k l)) (t.small k l).2.1
  --> a : 0 ≤ c1 k l ∧ c1 k l < 1
  fin_cases d
  --> ⊢ 0 ≤ ![c1, c1, c0, c1, c1] ((fun i => i) ⟨0, ⋯⟩) k l ∧ ![c1, c1, c0, c1, c1] ((fun i => i) ⟨0, ⋯⟩) k l < 1
  exacts [a, a, ⟨(c.same k l).trans' (by linarith only [c.w0 k l, c.V0 0 0 k l, c.V0 1 1 k l]), (t.small k l).1⟩, a, a]

lemma Totals.faint (c : Totals cw cV c0 c1) (t : Test c0 c1 u K ρ) {a b : Γ × κ} (ne : a ≠ b) (U : Γ → κ → ℝ) (U0 : ∀ x k, 0 ≤ U x k)
    (hU : ∀ x k, (if (x, k) = b then 4.17 else 0) ≤ hess c0 c1 (U x) (fun l => around (U · l) x) k) :
    Faint (planeForm cw cV) a b (U a.1 a.2) := fun H w α α' γ γ' => by
  --> ⊢ between H {a} {b} α γ - between H {a} {b} α γ' - (between H {a} {b} α' γ - between H {a} {b} α' γ') ≤ U a.1 a.2
  let F (y : Γ × κ) (δ : Fin 5 × κ) := flow (![c1, c1, c0, c1, c1] δ.1) y.2 δ.2 (U y.1 y.2) (U (move y δ).1 δ.2)
  replace hU (y) : (if y = b then 4.17 else 0) + ∑ δ, F y δ ≤ U y.1 y.2 := by
    refine add_le_of_le_sub_right ((hU y.1 y.2).trans_eq (congrArg (_ - ·) ?_))
    --> ⊢ ∑ l, (flow c0 y.2 l (U y.1 y.2) (U y.1 l) + flow c1 y.2 l (4 * U y.1 y.2) ((fun l => around (fun x => U x l) y.1) l)) = ∑ δ, F y δ
    simp only [Fintype.sum_prod_type_right, Fin.sum_univ_five, F, move, Matrix.cons_val, add_zero, flow, around]
    exact sum_congr rfl fun l _ => by ring
  have f : Flow move _ F fun y => U y.1 y.2 := .of_nonneg (fun _ => U0 ..) (fun y δ => c.bounds t δ.1 y.2 δ.2) (fun _ _ => rfl)
    (fun y ⟨d, l⟩ => ⟨(d.rev, y.2), by fin_cases d <;> simp [move]⟩) fun y => (le_add_of_nonneg_left (by positivity)).trans (hU y)
  --> f : Flow move (fun y δ => ![c1, c1, c0, c1, c1] δ.1 y.2 δ.2) F fun y => U y.1 y.2
  have := w.cross f Function.injective_id (· = a) (· = b) (fun _ h => h ▸ ne) c.plane
    (fun y h => (add_le_add (if_pos h).ge (sum_le_sum fun δ _ => by split_ifs; exacts [f.F0 .., le_rfl])).trans (hU y)) α α' γ γ'
  --> this : between H {x | id x = a} {x | id x = b} α γ - between H {x | id x = a} {x | id x = b} α γ' - (between H {x | id x = a} {x | id x = b} α' γ - between H {x | id x = a} {x | id x = b} α' γ') ≤ ∑ x with id x = a, ∑ δ, if move (id x) δ = a then 0 else F (id x) δ
  simp only [id, filter_eq', mem_univ, if_true, sum_singleton] at this
  --> this : between H {a} {b} α γ - between H {a} {b} α γ' - (between H {a} {b} α' γ - between H {a} {b} α' γ') ≤ ∑ x, if move a x = a then 0 else F a x
  exact this.trans ((sum_le_sum fun δ _ => by split_ifs; exacts [f.F0 .., le_rfl]).trans (f.sum_le a))

/-- The number of walks from `x` to 0. -/
def walks (m : ℕ) (x : Γ) : ℝ := ∑ i ∈ range (m + 1), (m.choose i : ℝ) * ∑ j ∈ range (m + 1),
  (m.choose j : ℝ) * if x + i • (ex + ey) + j • (ex - ey) - m • ex = 0 then 1 else 0

lemma walks_zero (x : Γ) : walks 0 x = if x = 0 then 1 else 0 := by simp [walks]

lemma walks_succ (m : ℕ) (x : Γ) : walks (m + 1) x = around (walks m) x := by
  have e (f : ℕ → ℝ) := sum_choose_succ_mul (fun i _ => f i) m
  --> e : ∀ (f : ℕ → ℝ), ∑ i ∈ range (m + 2), ↑((m + 1).choose i) * f i = ∑ i ∈ range (m + 1), ↑(m.choose i) * f i + ∑ i ∈ range (m + 1), ↑(m.choose i) * f (i + 1)
  simp only [walks, around, e, ← sum_add_distrib, ← mul_add, succ_nsmul]
  refine sum_congr rfl fun i _ => congrArg _ (sum_congr rfl fun j _ => congrArg _ ?_)
  --> i : ℕ;  x✝¹ : i ∈ range (m + 1);  j : ℕ;  x✝ : j ∈ range (m + 1)  ⊢ (long)
  refine congrArg₂ _ (congrArg₂ _ ?_ ?_) (congrArg₂ _ ?_ ?_) <;> exact if_congr (Eq.congr_left (by abel)) rfl rfl

lemma walks_le (m : ℕ) (x : Γ) : walks m x ≤ 4 ^ m := by
  induction m generalizing x with
  --> ⊢ walks 0 x ≤ 4 ^ 0
  | zero => rw [walks_zero, pow_zero]; /-> ⊢ (if x = 0 then 1 else 0) ≤ 1 -/ exact ite_le_one le_rfl zero_le_one
  --> ih : ∀ (x : Γ), walks m x ≤ 4 ^ m  ⊢ walks (m + 1) x ≤ 4 ^ (m + 1)
  | succ m ih => grw [walks_succ, around, ih, ih, ih, ih, pow_succ]; /-> ⊢ 4 ^ m + 4 ^ m + (4 ^ m + 4 ^ m) ≤ 4 ^ m * 4 -/ linarith only

/-- `X (m + 1)` bounds the walks to layer `k` along a given path of `m` steps in the plane. -/
structure Series (c0 c1 : κ → κ → ℝ) (u : κ → ℝ) (ν : ℝ) (M : ℕ) (k : κ) (a : ℝ) (X : ℕ → κ → ℝ) : Prop where
  a0 : 0 ≤ a
  zero : X 0 = 0
  step : ∀ l, ∀ m < M + 1, 0 ≤ X m l ∧ (if m = 0 ∧ l = k then 4.17 else 0) ≤ hess c0 c1 (X (m + 1)) (X m) l
  tail : ∀ m ≥ M + 1, X m = fun l => a / ν ^ m * u l

theorem Totals.green (c : Totals cw cV c0 c1) (t : Test c0 c1 u K ρ) (ρ1 : ρ < 1) {ν a : ℝ} (hν : 2 + ρ + 1 / ρ = ν) {k : κ}
    {X : ℕ → κ → ℝ} {M n : ℕ} (s : Series c0 c1 u ν M k a X) (hn : M < n) {y z : Γ} (ne : y ≠ z) :
    Faint (planeForm cw cV) (y, k) (z, k) (a * (4 / ν) ^ n / (ν - 4) * u k + ∑ m ∈ range n, walks m (y - z) * X (m + 1) k) := by
  have ν4 : 0 < ν - 4 := (div_pos (pow_pos (sub_pos.2 ρ1) 2) t.pos).trans_eq (by rw [← hν]; /-> ⊢ (1 - ρ) ^ 2 / ρ = 2 + ρ + 1 / ρ - 4 -/ field [t.pos.ne'])
  have ν0 : 0 < ν := by linarith only [ν4]
  have a0 := s.a0
  --> a0 : 0 ≤ a
  have w0 (m) (x : Γ) : 0 ≤ walks m x := by unfold walks; /-> ⊢ 0 ≤ ∑ i ∈ range (m + 1), ↑(m.choose i) * ∑ j ∈ range (m + 1), ↑(m.choose j) * if x + i • (ex + ey) + j • (ex - ey) - m • ex = 0 then 1 else 0 -/ positivity
  have h0 (l) : 0 ≤ 1 * hess c0 c1 u 0 l + ν * hess c0 c1 0 u l := by
    rw [← hess_mul]; /-> ⊢ 0 ≤ hess c0 c1 (fun l => 1 * u l) (fun l => ν * u l) l -/ simpa only [hess, one_mul, hν, sub_nonneg] using t.super l
  have h1 (l) : 0 ≤ -hess c0 c1 0 u l := by
    simp only [hess, flow, Pi.zero_apply, mul_zero, sub_zero, zero_div, zero_add, neg_sub]
    --> ⊢ 0 ≤ ∑ x, c1 l x * u x / (1 - c1 l x * c1 x l)
    exact sum_nonneg fun j _ => div_nonneg (mul_nonneg (c.bounds t 0 l j).1 (t.u0 j))
      (sub_nonneg.2 (mul_le_one₀ (t.small ..).2.1.le (c.bounds t 0 j l).1 (t.small ..).2.1.le))
  have step (l m) : 0 ≤ X m l ∧ (if m = 0 ∧ l = k then 4.17 else 0) ≤ hess c0 c1 (X (m + 1)) (X m) l := by
    rcases lt_or_ge m (M + 1) with h | h
    --> h : m < M + 1
    · exact s.step l m h
    --> h : M + 1 ≤ m
    rw [s.tail m h, s.tail _ (by omega), if_neg (by omega), hess_mul]
    --> ⊢ 0 ≤ (fun l => a / ν ^ m * u l) l ∧ 0 ≤ a / ν ^ (m + 1) * hess c0 c1 u 0 l + a / ν ^ m * hess c0 c1 0 u l
    exact ⟨by positivity [t.u0 l], (mul_nonneg (by positivity : 0 ≤ a / ν ^ (m + 1)) (h0 l)).trans_eq (by field)⟩
  refine c.faint t (by simpa) (fun x l => a * (4 / ν) ^ n / (ν - 4) * u l + ∑ m ∈ range n, walks m (x - z) * X (m + 1) l)
    (fun x l => add_nonneg (by positivity [t.u0 l]) (sum_nonneg fun m _ => mul_nonneg (w0 ..) (step ..).1)) fun x l => ?_
  --> x : Γ;  l : κ
  --> ⊢ (if (x, l) = (z, k) then 4.17 else 0) ≤ hess c0 c1 (fun l => a * (4 / ν) ^ n / (ν - 4) * u l + ∑ m ∈ range n, walks m (x - z) * X (m + 1) l) (fun l => around (fun x => a * (4 / ν) ^ n / (ν - 4) * u l + ∑ m ∈ range n, walks m (x - z) * X (m + 1) l) x) l
  have e (b l) : around (fun x => b * u l + ∑ m ∈ range n, walks m (x - z) * X (m + 1) l) x
      = 4 * b * u l + ∑ m ∈ range n, walks (m + 1) (x - z) * X (m + 1) l := by
    simp only [walks_succ, around, add_mul, sum_add_distrib, add_sub_right_comm]
    ring
  simp only [e, hess_add, hess_mul, Prod.mk.injEq, ← sub_eq_zero (a := x)]
  --> ⊢ (if x - z = 0 ∧ l = k then 4.17 else 0) ≤ a * (4 / ν) ^ n / (ν - 4) * hess c0 c1 u 0 l + 4 * (a * (4 / ν) ^ n / (ν - 4)) * hess c0 c1 0 u l + hess c0 c1 (fun l => …) (fun l => ∑ m ∈ range n, walks (m + 1) (x - z) * X (m + 1) l) l
  generalize x - z = v
  --> v : Γ
  --> ⊢ (if v = 0 ∧ l = k then 4.17 else 0) ≤ … + hess c0 c1 (fun l => ∑ m ∈ range n, walks m v * X (m + 1) l) (fun l => ∑ m ∈ range n, walks (m + 1) v * X (m + 1) l) l
  have key (n) : (if v = 0 ∧ l = k then 4.17 else 0) ≤ walks n v * hess c0 c1 (X (n + 1)) 0 l +
      hess c0 c1 (fun l => ∑ m ∈ range n, walks m v * X (m + 1) l) (fun l => ∑ m ∈ range n, walks (m + 1) v * X (m + 1) l) l := by
    induction n with
    | zero =>
      --> hn : M < n
      --> e : ∀ (b : ℝ) (l : κ), around (fun x => b * u l + ∑ m ∈ range n, walks m (x - z) * X (m + 1) l) x = 4 * b * u l + ∑ m ∈ range n, walks (m + 1) (x - z) * X (m + 1) l
      --> ⊢ (if v = 0 ∧ l = k then 4.17 else 0) ≤ walks 0 v * hess c0 c1 (X (0 + 1)) 0 l + hess c0 c1 (fun l => ∑ m ∈ range 0, walks m v * X (m + 1) l) (fun l => ∑ m ∈ range 0, walks (m + 1) v * X (m + 1) l) l
      grw [← s.zero, ← (step l 0).2, walks_zero]
      --> ⊢ (if v = 0 ∧ l = k then 4.17 else 0) ≤ ((if v = 0 then 1 else 0) * if 0 = 0 ∧ l = k then 4.17 else 0) + …
      exacts [by by_cases h : v = 0 <;> simp [hess, flow, h], w0 ..]
    | succ n ih =>
      --> ih : (if v = 0 ∧ l = k then 4.17 else 0) ≤ walks n v * hess c0 c1 (X (n + 1)) 0 l + hess c0 c1 (fun l => ∑ m ∈ range n, walks m v * X (m + 1) l) (fun l => ∑ m ∈ range n, walks (m + 1) v * X (m + 1) l) l
      --> ⊢ (if v = 0 ∧ l = k then 4.17 else 0) ≤ walks (n + 1) v * hess c0 c1 (X (n + 1 + 1)) 0 l + hess c0 c1 (fun l => ∑ m ∈ range (n + 1), walks m v * X (m + 1) l) (fun l => ∑ m ∈ range (n + 1), walks (m + 1) v * X (m + 1) l) l
      have e := hess_mul (c0 := c0) (c1 := c1) 1 1 (X (n + 1 + 1)) (X (n + 1)) l
      --> e : hess c0 c1 (fun l => 1 * X (n + 1 + 1) l) (fun l => 1 * X (n + 1) l) l = 1 * hess c0 c1 (X (n + 1 + 1)) 0 l + 1 * hess c0 c1 0 (X (n + 1)) l
      have := (step l (n + 1)).2
      --> this : (if n + 1 = 0 ∧ l = k then 4.17 else 0) ≤ hess c0 c1 (X (n + 1 + 1)) (X (n + 1)) l
      simp only [one_mul] at e
      --> e : hess c0 c1 (fun l => X (n + 1 + 1) l) (fun l => X (n + 1) l) l = hess c0 c1 (X (n + 1 + 1)) 0 l + hess c0 c1 0 (X (n + 1)) l
      rw [if_neg (by omega), e] at this
      --> this : 0 ≤ hess c0 c1 (X (n + 1 + 1)) 0 l + hess c0 c1 0 (X (n + 1)) l
      simp only [sum_range_succ, hess_add, hess_mul]
      --> ⊢ (if v = 0 ∧ l = k then 4.17 else 0) ≤ … + (hess c0 c1 (fun l => ∑ m ∈ range n, walks m v * X (m + 1) l) (fun l => ∑ m ∈ range n, walks (m + 1) v * X (m + 1) l) l + (walks n v * hess c0 c1 (X (n + 1)) 0 l + walks (n + 1) v * hess c0 c1 0 (X (n + 1)) l))
      linarith only [ih, mul_nonneg (w0 (n + 1) v) this]
  have e := hess_mul (c0 := c0) (c1 := c1) (a / ν ^ (n + 1)) 0 u u l
  --> e : hess c0 c1 (fun l => a / ν ^ (n + 1) * u l) (fun l => 0 * u l) l = a / ν ^ (n + 1) * hess c0 c1 u 0 l + 0 * hess c0 c1 0 u l
  simp only [zero_mul, add_zero, ← Pi.zero_def] at e
  --> e : hess c0 c1 (fun l => a / ν ^ (n + 1) * u l) 0 l = a / ν ^ (n + 1) * hess c0 c1 u 0 l
  have h2 : 0 ≤ hess c0 c1 u 0 l := by linarith only [h0 l, mul_nonneg ν0.le (h1 l)]
  grw [key n, s.tail (n + 1) (by omega), e, walks_le, add_le_add_iff_right, ← sub_nonneg]
  --> ⊢ 0 ≤ … - 4 ^ n * (a / ν ^ (n + 1) * hess c0 c1 u 0 l)
  exact (mul_nonneg (by positivity : 0 ≤ a * (4 / ν) ^ (n + 1) / (ν - 4)) (h0 l)).trans_eq (by simp only [div_pow]; /-> ⊢ a * (4 ^ (n + 1) / ν ^ (n + 1)) / (ν - 4) * (1 * hess c0 c1 u 0 l + ν * hess c0 c1 0 u l) = a * (4 ^ n / ν ^ n) / (ν - 4) * hess c0 c1 u 0 l + 4 * (a * (4 ^ n / ν ^ n) / (ν - 4)) * hess c0 c1 0 u l - … -/ field)

end
end Ising.Mix
end

section -- Mix.Wind
/-! A torus against its double cover. -/

namespace Ising.Mix
open Finset Real Function
noncomputable section
attribute [-simp] univ_eq_empty univ_unique

variable {Γ S S' κ : Type} [Fintype S] [DecidableEq S] [Fintype S'] [Fintype κ] [DecidableEq κ]
  [AddCommGroup Γ] [Plane Γ] [Fintype Γ] [DecidableEq Γ] {w : S → ℝ} {V : S → S → ℝ}
  {c0 c1 : κ → κ → ℝ} {u : κ → ℝ} {K ρ : ℝ} {p q s : ℕ} [NeZero p] [NeZero q] {φ : ZMod p →+ Γ}

variable (Γ) in
def planeZ (w : S → ℝ) (V : S → S → ℝ) : ℝ := ∑ σ : Γ → S, ∏ x, w (σ x) * (V (σ x) (σ (x + ex)) * V (σ x) (σ (x + ey)))

lemma torusZ_plane : torusZ w V p q = planeZ (ZMod p × ZMod q) w V := rfl

lemma planeZ_gauge (g : S → ℝ) : planeZ Γ (fun s => w s * g s ^ 4) V = planeZ Γ w fun s s' => g s * g s' * V s s' := by
  refine sum_congr rfl fun σ _ => ?_
  --> σ : Γ → S;  x✝ : σ ∈ univ
  --> ⊢ ∏ x, (fun s => w s * g s ^ 4) (σ x) * (V (σ x) (σ (x + ex)) * V (σ x) (σ (x + ey))) = ∏ x, w (σ x) * ((fun s s' => g s * g s' * V s s') (σ x) (σ (x + ex)) * (fun s s' => g s * g s' * V s s') (σ x) (σ (x + ey)))
  have (a : Γ) : ∏ x, g (σ (x + a)) = ∏ x, g (σ x) := Equiv.prod_comp (.addRight a) fun x => g (σ x)
  simp only [prod_mul_distrib, this, prod_pow]
  --> ⊢ (∏ x, w (σ x)) * (∏ x, g (σ x)) ^ 4 * ((∏ x, V (σ x) (σ (x + ex))) * ∏ x, V (σ x) (σ (x + ey))) = (∏ x, w (σ x)) * ((((∏ x, g (σ x)) * ∏ x, g (σ x)) * ∏ x, V (σ x) (σ (x + ex))) * (((∏ x, g (σ x)) * ∏ x, g (σ x)) * ∏ x, V (σ x) (σ (x + ey))))
  ring

lemma planeZ_lump (f : S' → S) (w' : S' → ℝ) :
    planeZ Γ (fun s => ∑ x with f x = s, w' x) V = planeZ Γ w' fun x y => V (f x) (f y) := by
  rw [planeZ, planeZ, ← sum_fiberwise univ fun (τ : _ → S') x => f (τ x)]
  --> ⊢ ∑ σ, ∏ x, (∑ x with f x = σ x, w' x) * (V (σ x) (σ (x + ex)) * V (σ x) (σ (x + ey))) = ∑ j, ∑ i with (fun x => f (i x)) = j, ∏ x, w' (i x) * (V (f (i x)) (f (i (x + ex))) * V (f (i x)) (f (i (x + ey))))
  simp only [sum_mul, prod_univ_sum]
  --> ⊢ ∑ x, ∑ x_1 ∈ Fintype.piFinset fun i => {x_1 | f x_1 = x i}, ∏ i, w' (x_1 i) * (V (x i) (x (i + ex)) * V (x i) (x (i + ey))) = …
  exact sum_congr rfl fun σ _ => sum_congr (by ext; simp [funext_iff]) fun τ h => by rw [← (mem_filter.1 h).2]

lemma pow_mark (T : Matrix S S ℝ) {n : ℕ} (a : Fin (n + 1)) (α β γ : S) : (T ^ a.val) α β * (T ^ (n + 1 - a)) β γ
    = ∑ σ : Fin n → S, if Fin.cons (α := fun _ => S) α σ a = β then
      ∏ r, T (Fin.cons (α := fun _ => S) α σ r) (Fin.snoc (α := fun _ => S) σ γ r) else 0 := by
  obtain ⟨a, h⟩ := a
  --> a : ℕ;  h : a < n + 1
  --> ⊢ (T ^ ↑⟨a, h⟩) α β * (T ^ (n + 1 - ↑⟨a, h⟩)) β γ = ∑ σ, if Fin.cons α σ ⟨a, h⟩ = β then … else 0
  induction a generalizing n α with
  --> h : 0 < n + 1
  --> ⊢ (T ^ ↑⟨0, h⟩) α β * (T ^ (n + 1 - ↑⟨0, h⟩)) β γ = ∑ σ, if Fin.cons α σ ⟨0, h⟩ = β then … else 0
  | zero => by_cases e : α = β <;> simp [e, pow_path]
  | succ a ih =>
    --> ih : ∀ {n : ℕ} (α : S) (h : a < n + 1), (T ^ ↑⟨a, h⟩) α β * (T ^ (n + 1 - ↑⟨a, h⟩)) β γ = ∑ σ, if Fin.cons α σ ⟨a, h⟩ = β then ∏ r, T (Fin.cons α σ r) (Fin.snoc σ γ r) else 0
    --> h : a + 1 < n + 1
    --> ⊢ (T ^ ↑⟨a + 1, h⟩) α β * (T ^ (n + 1 - ↑⟨a + 1, h⟩)) β γ = ∑ σ, if Fin.cons α σ ⟨a + 1, h⟩ = β then … else 0
    obtain _ | n := n
    --> h : a + 1 < 0 + 1  ⊢ (T ^ ↑⟨a + 1, h⟩) α β * (T ^ (0 + 1 - ↑⟨a + 1, h⟩)) β γ = …
    · omega
    --> h : a + 1 < n + 1 + 1  ⊢ (T ^ ↑⟨a + 1, h⟩) α β * (T ^ (n + 1 + 1 - ↑⟨a + 1, h⟩)) β γ = …
    rw [pow_succ', Matrix.mul_apply, sum_fin_cons, sum_mul, Nat.add_sub_add_right]
    --> ⊢ ∑ i, T α i * (T ^ a) i β * (T ^ (n + 1 - a)) β γ = ∑ a_1, ∑ σ, if Fin.cons α (Fin.cons a_1 σ) ⟨a + 1, h⟩ = β then ∏ r, T (Fin.cons α (Fin.cons a_1 σ) r) (Fin.snoc (Fin.cons a_1 σ) γ r) else 0
    simp only [mul_assoc, ih _ (Nat.lt_of_succ_lt_succ h), mul_sum, mul_ite_zero, Fin.prod_univ_succ (n := n + 1),
      ← Fin.cons_snoc_eq_snoc_cons]
    --> ⊢ (∑ x, ∑ x_1, if Fin.cons x x_1 ⟨a, ⋯⟩ = β then T α x * ∏ r, T (Fin.cons x x_1 r) (Fin.snoc x_1 γ r) else 0) = ∑ x, ∑ x_1, if Fin.cons α (Fin.cons x x_1) ⟨a + 1, h⟩ = β then T (Fin.cons α (Fin.cons x x_1) 0) (Fin.cons x (Fin.snoc x_1 γ) 0) * ∏ i, T (Fin.cons α (Fin.cons x x_1) i.succ) (Fin.cons x (Fin.snoc x_1 γ) i.succ) else 0
    rfl

/-- `Γ` has `q` rows of length `p`, after which comes the first row shifted by `s`. -/
structure Chart (φ : ZMod p →+ Γ) (q s : ℕ) : Prop where
  one : φ 1 = ex
  shift : q • ey = φ s
  bij : Bijective fun x : Fin q × ZMod p => φ x.2 + x.1.val • ey

lemma chart_prod : Chart (.inl (ZMod p) (ZMod q)) q 0 := ⟨rfl, by simp, (Fintype.bijective_iff_surjective_and_card _).2
  ⟨fun x => ⟨(⟨_, x.2.val_lt⟩, x.1), by simp⟩, by simp [mul_comm]⟩⟩

lemma chart_tor (L : Shape) : ∃ φ : ZMod (2 * L.half) →+ Tor L, Chart φ L.side L.half := by
  obtain ⟨φ, h⟩ : ∃ φ : ZMod (2 * L.half) →+ Tor L, ∀ x : ℤ, φ x = x • ex := ⟨_, ZMod.lift_coe _ ⟨zmultiplesHom _ ex,
    (natCast_zsmul ..).trans ((nsmul_eq_mul ..).trans ((Nat.cast_mul ..).symm.trans (ZMod.natCast_self L.area)))⟩⟩
  refine ⟨φ, by simpa using h 1, .trans ?_ (mod_cast (h L.half).symm), (Fintype.bijective_iff_injective_and_card _).2
    ⟨fun ⟨r, x⟩ ⟨r', y⟩ e => ?_, by simp [Shape.area, mul_comm]⟩⟩
  --> ⊢ L.side • ey = L.half • ex
  · rw [nsmul_eq_mul, nsmul_eq_mul]; /-> ⊢ ↑L.side * ey = ↑L.half * ex -/ exact mul_comm ..
  --> x✝¹ x✝ : Fin L.side × ZMod (2 * L.half);  r : Fin L.side;  x : ZMod (2 * L.half);  r' : Fin L.side
  --> y : ZMod (2 * L.half);  e : (fun x => φ x.2 + ↑x.1 • ey) (r, x) = (fun x => φ x.2 + ↑x.1 • ey) (r', y)
  --> ⊢ (r, x) = (r', y)
  obtain ⟨x, rfl⟩ := ZMod.intCast_surjective x
  --> x : ℤ;  e : (fun x => φ x.2 + ↑x.1 • ey) (r, ↑x) = (fun x => φ x.2 + ↑x.1 • ey) (r', y)
  --> ⊢ (r, ↑x) = (r', y)
  obtain ⟨y, rfl⟩ := ZMod.intCast_surjective y
  --> y : ℤ;  e : (fun x => φ x.2 + ↑x.1 • ey) (r, ↑x) = (fun x => φ x.2 + ↑x.1 • ey) (r', ↑y)
  --> ⊢ (r, ↑x) = (r', ↑y)
  simp only [h, zsmul_eq_mul, nsmul_eq_mul] at e
  --> e : ↑x * ex + ↑↑r * ey = ↑y * ex + ↑↑r' * ey
  obtain ⟨a, b, ha, hb⟩ := L.periods (x := y - x) (y := r' - r) (by push_cast; /-> ⊢ (↑y - ↑x) * ex + (↑↑r' - ↑↑r) * ey = 0 -/ linear_combination -e)
  --> a b : ℤ;  ha : ↑↑r' - ↑↑r = ↑L.side * a;  hb : y - x = 2 * ↑L.half * b - ↑L.half * a
  have := Int.eq_zero_of_abs_lt_dvd ⟨a, ha⟩ (abs_lt.2 (by omega))
  --> this : ↑↑r' - ↑↑r = 0
  obtain rfl := (mul_eq_zero.1 (ha ▸ this)).resolve_left (NeZero.ne _)
  --> ha : ↑↑r' - ↑↑r = ↑L.side * 0;  hb : y - x = 2 * ↑L.half * b - ↑L.half * 0
  exact congrArg₂ _ (by omega) ((ZMod.intCast_eq_intCast_iff_dvd_sub ..).2 ⟨b, by simpa using hb⟩)

lemma Chart.rows (c : Chart φ q s) (a : Fin q) (α γ : ZMod p → S) :
    ∑ σ : Γ → S with (fun i => σ (φ i)) = α ∧ (fun i => σ (φ i + a.val • ey)) = γ,
      ∏ x, w (σ x) * (V (σ x) (σ (x + ex)) * V (σ x) (σ (x + ey)))
    = (rowT w V p ^ a.val) α γ * (rowT w V p ^ (q - a)) γ fun i => α (i + s) := by
  obtain ⟨n, rfl⟩ := Nat.exists_eq_add_one_of_ne_zero (NeZero.ne q)
  --> n : ℕ;  c : Chart φ (n + 1) s;  a : Fin (n + 1)
  --> ⊢ … = (rowT w V p ^ ↑a) α γ * (rowT w V p ^ (n + 1 - ↑a)) γ fun i => α (i + ↑s)
  trans ∑ τ : Fin (n + 1) → ZMod p → S with τ 0 = α ∧ τ a = γ,
    ∏ r, rowT w V p (τ r) (Fin.snoc (α := fun _ => ZMod p → S) (Fin.tail τ) (fun i => τ 0 (i + s)) r)
  swap
  --> ⊢ ∑ τ with τ 0 = α ∧ τ a = γ, ∏ r, rowT w V p (τ r) (Fin.snoc (Fin.tail τ) (fun i => τ 0 (i + ↑s)) r) = …
  · rw [pow_mark, sum_filter, sum_fin_cons]; /-> ⊢ (∑ a_1, ∑ σ, if Fin.cons a_1 σ 0 = α ∧ Fin.cons a_1 σ a = γ then ∏ r, rowT w V p (Fin.cons a_1 σ r) (Fin.snoc (Fin.tail (Fin.cons a_1 σ)) (fun i => Fin.cons a_1 σ 0 (i + ↑s)) r) else 0) = ∑ σ, if Fin.cons α σ a = γ then ∏ r, rowT w V p (Fin.cons α σ r) (Fin.snoc σ (fun i => α (i + ↑s)) r) else 0 -/ simp [ite_and]
  --> ⊢ … = ∑ τ with τ 0 = α ∧ τ a = γ, ∏ r, rowT w V p (τ r) (Fin.snoc (Fin.tail τ) (fun i => τ 0 (i + ↑s)) r)
  refine sum_bijective (fun σ r i => σ (φ i + r.val • ey)) ((Equiv.curry ..).bijective.comp c.bij.comp_right) (by simp) fun σ _ => ?_
  --> σ : Γ → S;  x✝ : σ ∈ {σ | (fun i => σ (φ i)) = α ∧ (fun i => σ (φ i + ↑a • ey)) = γ}
  --> ⊢ … = ∏ r, rowT w V p ((fun r i => σ (φ i + ↑r • ey)) r) (Fin.snoc (Fin.tail fun r i => σ (φ i + ↑r • ey)) (fun i => (fun r i => σ (φ i + ↑r • ey)) 0 (i + ↑s)) r)
  rw [← c.bij.prod_comp, Fintype.prod_prod_type]
  --> ⊢ ∏ x, ∏ y, w (σ (φ (x, y).2 + ↑(x, y).1 • ey)) * (V (σ (φ (x, y).2 + ↑(x, y).1 • ey)) (σ (φ (x, y).2 + ↑(x, y).1 • ey + ex)) * V (σ (φ (x, y).2 + ↑(x, y).1 • ey)) (σ (φ (x, y).2 + ↑(x, y).1 • ey + ey))) = …
  refine prod_congr rfl fun r _ => prod_congr rfl fun i _ => congrArg _ (congrArg₂ _ (by simp [c.one, add_right_comm]) (congrArg _ ?_))
  --> r : Fin (n + 1);  x✝¹ : r ∈ univ;  i : ZMod p;  x✝ : i ∈ univ
  --> ⊢ σ (φ (r, i).2 + ↑(r, i).1 • ey + ey) = Fin.snoc … … r i
  rw [add_assoc, ← succ_nsmul]
  --> ⊢ σ (φ (r, i).2 + (↑(r, i).1 + 1) • ey) = …
  cases r using Fin.lastCases <;> simp [c.shift, Fin.tail]

lemma Chart.trace (c : Chart φ q s) : planeZ Γ w V = ∑ α, (rowT w V p ^ q) α fun i => α (i + s) := by
  rw [planeZ, ← sum_fiberwise univ fun (σ : Γ → S) i => σ (φ i)]
  --> ⊢ ∑ j, ∑ i with (fun i_1 => i (φ i_1)) = j, ∏ x, w (i x) * (V (i x) (i (x + ex)) * V (i x) (i (x + ey))) = …
  exact sum_congr rfl fun α _ => by simpa using c.rows (w := w) (V := V) 0 α α

lemma rowT_shift (s : ZMod p) (α γ : ZMod p → S) : (rowT w V p ^ q) (fun i => α (i + s)) (fun i => γ (i + s)) = (rowT w V p ^ q) α γ := by
  let f := Matrix.reindexAlgEquiv ℝ ℝ ((Equiv.addRight s).arrowCongr (.refl S))
  have : f (rowT w V p) = rowT w V p := Matrix.ext fun α γ => Fintype.prod_equiv (.addRight s) _ _ fun i => by simp [add_right_comm]
  exact congrFun₂ ((map_pow f _ q).trans (congrArg (· ^ q) this)) α γ

/-- The model is equivalent to one of spins on the layers `κ`, with couplings below `c0` and `c1`. -/
def Tame (w : S → ℝ) (V : S → S → ℝ) (c0 c1 : κ → κ → ℝ) : Prop :=
  ∃ (w' : (κ → Fin 2) → ℝ) (V' : _ → _ → ℝ) (cw cV : _), Weak w' (form cw) ∧
    Weak (fun σ => V' (fun k => σ (0, k)) fun k => σ (1, k)) (bondForm cV) ∧ Totals cw cV c0 c1 ∧
    ∀ (Γ : Type) [AddCommGroup Γ] [Plane Γ] [Fintype Γ] [DecidableEq Γ],
      planeZ Γ w V = planeZ Γ (fun s => exp (w' s)) fun s s' => exp (V' s s')

theorem Tame.mixing (h : Tame w V c0 c1) (t : Test c0 c1 u K ρ) : Mixing w V K ρ := by
  obtain ⟨w', V', cw, cV, hw, hV, c, e⟩ := h
  --> w' : (κ → Fin 2) → ℝ;  V' : (κ → Fin 2) → (κ → Fin 2) → ℝ;  cw : κ → κ → ℝ
  --> cV : Fin 2 → Fin 2 → κ → κ → ℝ;  hw : Weak w' (form cw)
  --> hV : Weak (fun σ => V' (fun k => σ (0, k)) fun k => σ (1, k)) (bondForm cV);  c : Totals cw cV c0 c1
  --> e : ∀ (Γ : Type) [inst : AddCommGroup Γ] [inst_1 : Plane Γ] [inst_2 : Fintype Γ] [inst_3 : DecidableEq Γ], planeZ Γ w V = planeZ Γ (fun s => rexp (w' s)) fun s s' => rexp (V' s s')
  intro p q _ _
  --> p q : ℕ  ⊢ torusZ w V p q ^ 2 ≤ rexp (K * ↑p * ρ ^ q) * torusZ w V p (2 * q)
  simp only [torusZ_plane, e]
  --> ⊢ (planeZ (ZMod p × ZMod q) (fun s => rexp (w' s)) fun s s' => rexp (V' s s')) ^ 2 ≤ rexp (K * ↑p * ρ ^ q) * planeZ (ZMod p × ZMod (2 * q)) (fun s => rexp (w' s)) fun s s' => rexp (V' s s')
  rw [← torusZ_plane, ← torusZ_plane]
  --> ⊢ torusZ (fun s => rexp (w' s)) (fun s s' => rexp (V' s s')) p q ^ 2 ≤ rexp (K * ↑p * ρ ^ q) * torusZ (fun s => rexp (w' s)) (fun s s' => rexp (V' s s')) p (2 * q)
  exact CrossRatio.torus (crossRatio (.refl _) (fun s => exp_pos (w' s)) (fun s s' => exp_pos (V' s s')) (by simpa) (by simpa) c t) p q

lemma walks_prod (m : ℕ) (x : ZMod p) : walks m ((x, 0) - (x + s, (q : ZMod (2 * q)))) = ∑ i ∈ range (m + 1), (m.choose i : ℝ) *
    ∑ j ∈ range (m + 1), if (i + j) % p = (m + s) % p ∧ i % (2 * q) = (j + q) % (2 * q) then (m.choose j : ℝ) else 0 := by
  refine sum_congr rfl fun i _ => congrArg _ (sum_congr rfl fun j _ => (mul_boole ..).trans (if_congr ?_ rfl rfl))
  --> i : ℕ;  x✝¹ : i ∈ range (m + 1);  j : ℕ;  x✝ : j ∈ range (m + 1)
  --> ⊢ (x, 0) - (x + ↑s, ↑q) + i • (ex + ey) + j • (ex - ey) - m • ex = 0 ↔ …
  simp only [← ZMod.natCast_eq_natCast_iff', ← sub_eq_zero (a := Nat.cast _)]
  --> ⊢ … ↔ ↑(i + j) - ↑(m + s) = 0 ∧ ↑i - ↑(j + q) = 0
  exact Prod.ext_iff.trans (.and (Eq.congr_left (by simp; ring)) (Eq.congr_left (by simp; /-> ⊢ -↑q + ↑i + -↑j = ↑i - (↑j + ↑q) -/ ring)))

theorem Tame.winding (h : Tame w V c0 c1) (t : Test c0 c1 u K ρ) (ρ1 : ρ < 1) {ν W : ℝ} (hν : 2 + ρ + 1 / ρ = ν) {a : κ → ℝ}
    {X : κ → ℕ → κ → ℝ} {M n : ℕ} (hX : ∀ k, Series c0 c1 u ν M k (a k) (X k)) (ch : Chart φ q s) (s2 : p ∣ 2 * s) {N : ℕ → ℝ}
    (hN : ∀ m (x : ZMod p), walks m ((x, 0) - (x + s, (q : ZMod (2 * q)))) = N m) (hn : M < n)
    (hW : p * ∑ k, ((a k * (4 / ν) ^ n / (ν - 4) * u k + ∑ m ∈ range n, N m * X k (m + 1) k) / 4
      + (2 * (K * p * ρ ^ q)) ^ 2) + (2 * (K * p * ρ ^ q)) ^ 2 = W) (W1 : W ≤ 0.01) :
    |2 * log (planeZ Γ w V) - log (torusZ w V p (2 * q))| ≤ 1.01 * W := by
  obtain ⟨w', V', cw, cV, hw, hV, c, e⟩ := h
  --> w' : (κ → Fin 2) → ℝ;  V' : (κ → Fin 2) → (κ → Fin 2) → ℝ;  cw : κ → κ → ℝ
  --> cV : Fin 2 → Fin 2 → κ → κ → ℝ;  hw : Weak w' (form cw)
  --> hV : Weak (fun σ => V' (fun k => σ (0, k)) fun k => σ (1, k)) (bondForm cV);  c : Totals cw cV c0 c1
  --> e : ∀ (Γ : Type) [inst : AddCommGroup Γ] [inst_1 : Plane Γ] [inst_2 : Fintype Γ] [inst_3 : DecidableEq Γ], planeZ Γ w V = planeZ Γ (fun s => rexp (w' s)) fun s s' => rexp (V' s s')
  replace s2 (i : ZMod p) : i + s + s = i := by
    rw [add_assoc, ← Nat.cast_add, ← two_mul, (ZMod.natCast_eq_zero_iff _ _).2 s2, add_zero]
  have cr := crossRatio (.refl _) (fun s => exp_pos (w' s)) (fun s s' => exp_pos (V' s s')) (cw := cw) (cV := cV)
    (hw.mono (fun _ => log_exp _) fun _ _ _ => le_rfl) (hV.mono (fun _ => log_exp _) fun _ _ _ => le_rfl) c t p q
  --> cr : ∀ (α α' γ γ' : ZMod p → κ → Fin 2), (rowT (fun s => rexp (w' s)) (fun s s' => rexp (V' s s')) p ^ q) α γ * (rowT (fun s => rexp (w' s)) (fun s s' => rexp (V' s s')) p ^ q) α' γ' ≤ rexp (K * ↑p * ρ ^ q) * ((rowT (fun s => rexp (w' s)) (fun s s' => rexp (V' s s')) p ^ q) α γ' * (rowT (fun s => rexp (w' s)) (fun s s' => rexp (V' s s')) p ^ q) α' γ)
  have q2 := lt_two_mul_self (NeZero.pos q)
  --> q2 : q < 2 * q
  have q0 : 0 ≠ (q : ZMod (2 * q)) := fun h => (Nat.le_of_dvd (NeZero.pos q) ((ZMod.natCast_eq_zero_iff ..).1 h.symm)).not_gt q2
  obtain ⟨H, wH, hH⟩ : ∃ H, Weak H (planeForm cw cV) ∧ ∀ σ, exp (H σ) = ∏ x : ZMod p × ZMod (2 * q),
      exp (w' (curry σ x)) * (exp (V' (curry σ x) (curry σ (x + ex))) * exp (V' (curry σ x) (curry σ (x + ey)))) :=
    ⟨_, Weak.sum fun x _ => (hw.comp fun k => (x, k)).add ((hV.comp fun o => (![x, x + ex] o.1, o.2)).add
      (hV.comp fun o => (![x, x + ey] o.1, o.2))), fun σ => by simp only [exp_sum, exp_add, Matrix.cons_val]; /-> σ : (ZMod p × ZMod (2 * q)) × κ → Fin 2  ⊢ ∏ x, rexp (w' fun x_1 => σ (x, x_1)) * (rexp (V' (fun x_1 => σ (x, x_1)) fun k => σ (x + ex, k)) * rexp (V' (fun x_1 => σ (x, x_1)) fun k => σ (x + ey, k))) = ∏ x, rexp (w' (curry σ x)) * (rexp (V' (curry σ x) (curry σ (x + ex))) * rexp (V' (curry σ x) (curry σ (x + ey)))) -/ rfl⟩
  rw [torusZ_plane, e, e, ch.trace, planeZ]
  --> ⊢ |2 * log (∑ α, (rowT (fun s => rexp (w' s)) (fun s s' => rexp (V' s s')) p ^ q) α fun i => α (i + ↑s)) - log (∑ σ, ∏ x, rexp (w' (σ x)) * (rexp (V' (σ x) (σ (x + ex))) * rexp (V' (σ x) (σ (x + ey)))))| ≤ 1.01 * W
  simp only [← (Equiv.curry _ κ (Fin 2)).sum_comp, Equiv.curry_apply, ← hH]
  --> ⊢ |2 * log (∑ x, … (curry x) fun i => curry x (i + ↑s)) - log (∑ x, rexp (H x))| ≤ 1.01 * W
  have rows := (chart_prod (p := p) (q := 2 * q)).rows (w := fun s => exp (w' s)) (V := fun s s' => exp (V' s s')) ⟨q, q2⟩
  have shift := rowT_shift (w := fun s => exp (w' s)) (V := fun s s' => exp (V' s s')) (q := q) (s : ZMod p)
  --> shift : ∀ (α γ : ZMod p → κ → Fin 2), ((rowT (fun s => rexp (w' s)) (fun s s' => rexp (V' s s')) p ^ q) (fun i => α (i + ↑s)) fun i => γ (i + ↑s)) = (rowT (fun s => rexp (w' s)) (fun s s' => rexp (V' s s')) p ^ q) α γ
  have pos (α γ) : 0 < (rowT (fun s => exp (w' s)) (fun s s' => exp (V' s s')) p ^ q) α γ := by
    rw [← Nat.sub_one_add_one (NeZero.ne q), pow_path]
    --> ⊢ 0 < ∑ σ, ∏ r, rowT (fun s => rexp (w' s)) (fun s s' => rexp (V' s s')) p (Fin.cons α σ r) (Fin.snoc σ γ r)
    simp only [rowT, Matrix.of_apply]
    --> ⊢ 0 < ∑ x, ∏ r, ∏ x_1, rexp (w' (Fin.cons α x r x_1)) * (rexp (V' (Fin.cons α x r x_1) (Fin.cons α x r (x_1 + 1))) * rexp (V' (Fin.cons α x r x_1) (Fin.snoc x γ r x_1)))
    positivity
  simp only [show 2 * q - q = q by omega, Nat.cast_zero, add_zero] at rows
  generalize rowT (fun s => exp (w' s)) _ p ^ q = T at cr rows shift pos ⊢
  --> T : Matrix (ZMod p → κ → Fin 2) (ZMod p → κ → Fin 2) ℝ
  --> cr : ∀ (α α' γ γ' : ZMod p → κ → Fin 2), T α γ * T α' γ' ≤ rexp (K * ↑p * ρ ^ q) * (T α γ' * T α' γ)
  --> rows : ∀ (α γ : ZMod p → κ → Fin 2), ∑ x with (fun i => x ((AddMonoidHom.inl (ZMod p) (ZMod (2 * q))) i)) = α ∧ (fun i => x ((AddMonoidHom.inl (ZMod p) (ZMod (2 * q))) i + q • ey)) = γ, ∏ x_1, rexp (w' (x x_1)) * (rexp (V' (x x_1) (x (x_1 + ex))) * rexp (V' (x x_1) (x (x_1 + ey)))) = T α γ * T γ fun i => α i
  --> shift : ∀ (α γ : ZMod p → κ → Fin 2), (T (fun i => α (i + ↑s)) fun i => γ (i + ↑s)) = T α γ
  --> pos : ∀ (α γ : ZMod p → κ → Fin 2), 0 < T α γ
  --> ⊢ |2 * log (∑ x, T (curry x) fun i => curry x (i + ↑s)) - log (∑ x, rexp (H x))| ≤ 1.01 * W
  refine wH.doubling (j := fun i : ZMod p × κ => ((i.1, 0), i.2)) (j' := fun i => ((i.1 + s, q), i.2))
    (fun x => (if x.1.2 = q then x.1.1 + s else x.1.1, x.2)) (by simp [q0, s2]) (E := K * p * ρ ^ q)
    (B := fun α γ => T (curry α) fun i => curry γ (i + s)) (fun _ _ => pos _ _) (fun _ _ _ _ => cr _ _ _ _) (fun α γ => ?_)
    (fun i => c.green t ρ1 hν (hX i.2) hn fun h => q0 (congrArg Prod.snd h)) (le_of_eq_of_le ?_ hW.le) W1
  --> α γ : ZMod p × κ → Fin 2
  --> ⊢ ∑ σ with (σ ∘ fun i => ((i.1, 0), i.2)) = α ∧ (σ ∘ fun i => ((i.1 + ↑s, ↑q), i.2)) = γ, rexp (H σ) = (T (curry α) fun i => curry γ (i + ↑s)) * T (curry γ) fun i => curry α (i + ↑s)
  · rw [← shift (curry γ)]
    --> ⊢ … = … * T (fun i => curry γ (i + ↑s)) fun i => curry α (i + ↑s + ↑s)
    simp only [s2, ← rows]
    --> ⊢ … = ∑ x with (fun i => x ((AddMonoidHom.inl (ZMod p) (ZMod (2 * q))) i)) = curry α ∧ (fun i => x ((AddMonoidHom.inl (ZMod p) (ZMod (2 * q))) i + q • ey)) = fun i => curry γ (i + ↑s), ∏ x_1, rexp (w' (x x_1)) * (rexp (V' (x x_1) (x (x_1 + ex))) * rexp (V' (x x_1) (x (x_1 + ey))))
    refine sum_equiv (.curry ..) (fun σ => ?_) fun σ _ => hH σ
    --> σ : (ZMod p × ZMod (2 * q)) × κ → Fin 2
    --> ⊢ σ ∈ {σ | …} ↔ (Equiv.curry (ZMod p × ZMod (2 * q)) κ (Fin 2)) σ ∈ {x | …}
    simp only [mem_filter_univ, funext_iff, Prod.forall]
    --> ⊢ ((∀ (a : ZMod p) (b : κ), (σ ∘ fun i => ((i.1, 0), i.2)) (a, b) = α (a, b)) ∧ ∀ (a : ZMod p) (b : κ), … (a, b) = γ (a, b)) ↔ (∀ (x : ZMod p) (x_1 : κ), … σ (… x) x_1 = curry α x x_1) ∧ ∀ (x : ZMod p) (x_1 : κ), (Equiv.curry (ZMod p × ZMod (2 * q)) κ (Fin 2)) σ (… x + q • ey) x_1 = curry γ (x + ↑s) x_1
    refine and_congr .rfl ⟨fun h i => ?_, fun h i => ?_⟩ <;> simpa [s2] using h (i + s)
  --> ⊢ ∑ i, ((a i.2 * (4 / ν) ^ n / (ν - 4) * u i.2 + ∑ m ∈ range n, walks m ((i.1, 0) - (i.1 + ↑s, ↑q)) * X i.2 (m + 1) i.2) / 4 + (2 * (K * ↑p * ρ ^ q)) ^ 2) + (2 * (K * ↑p * ρ ^ q)) ^ 2 = ↑p * ∑ k, ((a k * (4 / ν) ^ n / (ν - 4) * u k + ∑ m ∈ range n, N m * X k (m + 1) k) / 4 + (2 * (K * ↑p * ρ ^ q)) ^ 2) + (2 * (K * ↑p * ρ ^ q)) ^ 2
  · simp only [hN, Fintype.sum_prod_type, sum_const, card_univ, ZMod.card, nsmul_eq_mul]

end
end Ising.Mix
end

section -- Mix.Tables
/-! The mixing test for a model given by tables, through the Walsh coefficients of their logarithms.
The definitions mirror Mix/mix.inc, so that its assertion is `Model.Checked` by unfolding. -/

namespace Ising.Mix
open Finset Real
noncomputable section

section coupled
variable {X Q S κ : Type} [Fintype X] [Fintype S] [Fintype κ] [DecidableEq κ]
  {H H' : (X → Q) → ℝ} {c : X → X → ℝ} {w : S → ℝ} {V : S → S → ℝ}

/-- The matrix `c` bounds the couplings in `H`. -/
def Coupled (H : (X → Q) → ℝ) (c : X → X → ℝ) : Prop := Weak H (form c) ∧ ∀ x y, 0 ≤ c x y

lemma Coupled.term (P : X → Prop) [DecidablePred P] {J : ℝ} (dep : ∀ σ τ, (∀ x, P x → σ x = τ x) → H σ = H τ)
    (le : ∀ σ, |H σ| ≤ J) (J0 : 0 ≤ J) : Coupled H fun x y => if P x ∧ P y then th J else 0 :=
  ⟨(Local.weak (A := {x | P x}) ⟨by simpa using dep, le, J0⟩).mono (fun _ => rfl) fun f g _ => by
    --> ⊢ th J * ((∑ x with P x, f x) * ∑ x with P x, g x) ≤ form (fun x y => if P x ∧ P y then th J else 0) f g
    simp [form, ite_and, ← sum_filter, ← mul_sum, ← sum_mul, mul_left_comm],
    fun _ _ => ite_nonneg (th_nonneg J0) le_rfl⟩

lemma Coupled.sum {β : Type} {s : Finset β} {h : β → (X → Q) → ℝ} {c : β → X → X → ℝ}
    (e : ∀ σ, H σ = ∑ b ∈ s, h b σ) (w : ∀ b ∈ s, Coupled (h b) (c b)) : Coupled H fun x y => ∑ b ∈ s, c b x y :=
  ⟨(Weak.sum fun b hb => (w b hb).1).mono e fun f g _ => by simp only [form, sum_mul, mul_sum, sum_comm (s := s), le_rfl],
    fun x y => sum_nonneg fun b hb => (w b hb).2 x y⟩

lemma Coupled.add {c' : X → X → ℝ} (w : Coupled H c) (w' : Coupled H' c') :
    Coupled (fun σ => H σ + H' σ) fun x y => c x y + c' x y := by
  simpa using Coupled.sum (s := univ) (h := ![H, H']) (c := ![c, c']) (fun _ => rfl) (by simp [w, w'])

lemma Apart.offDiag {f g : κ → ℝ} (a : Apart f g) (P : Prop) [Decidable P] (c : κ → κ → ℝ) :
    form c f g = form (fun k l => if P ∧ k = l then 0 else c k l) f g := by
  simp only [form, mul_sum]
  --> ⊢ ∑ x, ∑ i, f x * (c x i * g i) = ∑ x, ∑ i, f x * ((if P ∧ x = i then 0 else c x i) * g i)
  refine sum_congr rfl fun k _ => sum_congr rfl fun l _ => ?_
  --> k : κ;  x✝¹ : k ∈ univ;  l : κ;  x✝ : l ∈ univ
  --> ⊢ f k * (c k l * g l) = f k * ((if P ∧ k = l then 0 else c k l) * g l)
  split_ifs with h
  --> h : P ∧ k = l  ⊢ f k * (c k l * g l) = f k * (0 * g l)
  exacts [by rw [← h.2, mul_left_comm, (a k).2.2]; simp, rfl]

theorem Coupled.tame {cw c0 c1 : κ → κ → ℝ} {cV} {w' : (κ → Fin 2) → ℝ} (V' : _ → _ → ℝ) (hw : Coupled w' cw)
    (hV : Coupled (fun σ : Fin 2 × κ → Fin 2 => V' (fun k => σ (0, k)) fun k => σ (1, k)) cV)
    (h0 : ∀ k l, (if k = l then 0 else cw k l + 2 * (cV (0, k) (0, l) + cV (1, k) (1, l))) ≤ c0 k l)
    (h1 : ∀ k l, max (cV (0, k) (1, l)) (cV (1, k) (0, l)) ≤ c1 k l)
    (e : ∀ (Γ : Type) [AddCommGroup Γ] [Plane Γ] [Fintype Γ] [DecidableEq Γ],
      planeZ Γ w V = planeZ Γ (fun s => exp (w' s)) fun s s' => exp (V' s s')) : Tame w V c0 c1 := by
  refine ⟨w', V', _, fun o o' k l => if o = o' ∧ k = l then 0 else cV (o, k) (o', l),
    hw.1.mono (fun _ => rfl) fun f g a => (a.offDiag True _).le, hV.1.mono (fun _ => rfl) fun f g a => ?_,
    ⟨fun _ _ => ite_nonneg le_rfl (hw.2 _ _), fun _ _ _ _ => ite_nonneg le_rfl (hV.2 _ _),
      fun k l => le_trans (by by_cases h : k = l <;> simp [h]) (h0 k l),
      fun k l => le_trans (by simp) (h1 k l), fun k l => le_trans (by simp) (h1 k l)⟩, e⟩
  --> f g : Fin 2 × κ → ℝ;  a : Apart f g
  --> ⊢ form cV f g ≤ bondForm (fun o o' k l => if o = o' ∧ k = l then 0 else cV (o, k) (o', l)) f g
  simp only [bondForm, Fin.sum_univ_two, ← Apart.offDiag fun k => a (_, k)]
  --> ⊢ form cV f g ≤ ((form (fun k l => cV (0, k) (0, l)) (fun k => f (0, k)) fun k => g (0, k)) + form (fun k l => if 0 = 1 ∧ k = l then 0 else cV (0, k) (1, l)) (fun k => f (0, k)) fun k => g (1, k)) + ((form (fun k l => if 1 = 0 ∧ k = l then 0 else cV (1, k) (0, l)) (fun k => f (1, k)) fun k => g (0, k)) + form (fun k l => cV (1, k) (1, l)) (fun k => f (1, k)) fun k => g (1, k))
  simp only [form, Fintype.sum_prod_type, Fin.sum_univ_two, mul_add, sum_add_distrib, Fin.reduceEq, false_and, if_false]
  linarith

end coupled

def bit (x i : ℕ) : ℕ := x / 2 ^ i % 2

def parity (A x : ℕ) : ℕ := (∑ i ∈ range 12, bit A i * bit x i) % 2

def signed (A x : ℕ) (v : ℝ) : ℝ := if parity A x = 0 then v else -v

lemma bit_eq (x i : ℕ) : bit x i = (x.testBit i).toNat := (Nat.toNat_testBit x i).symm

lemma bit_high {x n i : ℕ} (h : x < 2 ^ n) (hi : n ≤ i) : bit x i = 0 := by
  rw [bit, Nat.div_eq_of_lt (h.trans_le (Nat.pow_le_pow_right two_pos hi))]

lemma bit_code {n : ℕ} (σ : Fin n → Fin 2) (k : Fin n) : bit (finFunctionFinEquiv σ) k = σ k :=
  (finFunctionFinEquiv_symm_apply_val _ k).symm.trans (by rw [Equiv.symm_apply_apply])

lemma abs_signed (A x : ℕ) (v : ℝ) : |signed A x v| = |v| := by unfold signed; /-> ⊢ |if parity A x = 0 then v else -v| = |v| -/ split_ifs <;> simp

lemma signed_sum (A x : ℕ) (s : Finset ℕ) (f : ℕ → ℝ) : ∑ i ∈ s, signed A x (f i) = signed A x (∑ i ∈ s, f i) := by
  simp [signed]

lemma signed_code {n : ℕ} (hn : n ≤ 12) (A x : Fin n → Fin 2) (v : ℝ) :
    signed (finFunctionFinEquiv A) (finFunctionFinEquiv x) v = (∏ i, (-1) ^ ((A i).val * x i)) * v := by
  rw [signed, parity, ← sum_subset (range_mono hn) fun i _ hi => by rw [bit_high (Fin.isLt _) (by simpa using hi), zero_mul],
    prod_pow_eq_pow_sum, neg_one_pow_eq_ite]
  --> ⊢ (if (∑ x_1 ∈ range n, bit (↑(finFunctionFinEquiv A)) x_1 * bit (↑(finFunctionFinEquiv x)) x_1) % 2 = 0 then v else -v) = (if Even (∑ i, ↑(A i) * ↑(x i)) then 1 else -1) * v
  simp only [sum_range, bit_code, Nat.even_iff, ite_mul, one_mul, neg_mul]

lemma walsh_inv {n x : ℕ} (hn : n ≤ 12) (hx : x < 2 ^ n) (f : ℕ → ℝ) :
    ∑ A ∈ range (2 ^ n), signed A x ((∑ y ∈ range (2 ^ n), signed A y (f y)) / (2 ^ n : ℕ)) = f x := by
  lift x to Fin (2 ^ n) using hx
  --> x : Fin (2 ^ n)
  --> ⊢ ∑ A ∈ range (2 ^ n), signed A (↑x) ((∑ y ∈ range (2 ^ n), signed A y (f y)) / ↑(2 ^ n)) = f ↑x
  obtain ⟨x, rfl⟩ := finFunctionFinEquiv.surjective x
  --> x : Fin n → Fin 2
  --> ⊢ ∑ A ∈ range (2 ^ n), signed A (↑(finFunctionFinEquiv x)) … = f ↑(finFunctionFinEquiv x)
  have two (a b : Fin 2) : ∑ c : Fin 2, (-1 : ℝ) ^ (c.val * a) * (-1) ^ (c.val * b) = if a = b then 2 else 0 := by
    fin_cases a <;> fin_cases b <;> norm_num
  simp only [sum_range, ← finFunctionFinEquiv.sum_comp, signed_code hn, mul_div, ← sum_div, mul_sum, ← mul_assoc,
    ← prod_mul_distrib]
  --> ⊢ (∑ i, ∑ x_1, (∏ x_2, (-1) ^ (↑(i x_2) * ↑(x x_2)) * (-1) ^ (↑(i x_2) * ↑(x_1 x_2))) * f ↑(finFunctionFinEquiv x_1)) / ↑(2 ^ n) = f ↑(finFunctionFinEquiv x)
  rw [sum_comm]
  --> ⊢ (∑ y, ∑ x_1, (∏ x_2, (-1) ^ (↑(x_1 x_2) * ↑(x x_2)) * (-1) ^ (↑(x_1 x_2) * ↑(y x_2))) * f ↑(finFunctionFinEquiv y)) / ↑(2 ^ n) = f ↑(finFunctionFinEquiv x)
  have orth (y : Fin n → Fin 2) := Fintype.prod_sum fun i (c : Fin 2) => (-1 : ℝ) ^ (c.val * x i) * (-1) ^ (c.val * y i)
  --> orth : ∀ (y : Fin n → Fin 2), ∏ i, ∑ j, (-1) ^ (↑j * ↑(x i)) * (-1) ^ (↑j * ↑(y i)) = ∑ x_1, ∏ i, (-1) ^ (↑(x_1 i) * ↑(x i)) * (-1) ^ (↑(x_1 i) * ↑(y i))
  simp only [← sum_mul, ← orth, two, Fintype.prod_ite_zero, ← funext_iff]
  --> ⊢ (∑ x_1, (if x = x_1 then ∏ i, 2 else 0) * f ↑(finFunctionFinEquiv x_1)) / ↑(2 ^ n) = f ↑(finFunctionFinEquiv x)
  simp

lemma signed_congr {n o d A : ℕ} {σ τ : Fin n → Fin 2} (h : ∀ k : Fin n, bit (A * 2 ^ o) k = 1 → σ k = τ k) :
    signed A (finFunctionFinEquiv σ / 2 ^ o % 2 ^ d) = signed A (finFunctionFinEquiv τ / 2 ^ o % 2 ^ d) := by
  unfold signed parity
  --> ⊢ (fun v => if (∑ i ∈ range 12, bit A i * bit … i) % 2 = 0 then v else -v) = fun v => if (∑ i ∈ range 12, bit A i * bit … i) % 2 = 0 then v else -v
  rw [sum_congr rfl fun i _ => ?_]
  --> i : ℕ;  x✝ : i ∈ range 12
  --> ⊢ bit A i * bit (↑(finFunctionFinEquiv σ) / 2 ^ o % 2 ^ d) i = bit A i * bit (↑(finFunctionFinEquiv τ) / 2 ^ o % 2 ^ d) i
  cases hA : A.testBit i
  --> hA : A.testBit i = false
  · simp [bit_eq A, hA]
  --> hA : A.testBit i = true
  have : bit (finFunctionFinEquiv σ) (i + o) = bit (finFunctionFinEquiv τ) (i + o) := by
    rcases lt_or_ge (i + o) n with hi | hi
    --> hi : i + o < n
    · rw [bit_code σ ⟨_, hi⟩, bit_code τ ⟨_, hi⟩, h _ (by simp [bit_eq, Nat.testBit_mul_two_pow, hA])]
    --> hi : n ≤ i + o
    · rw [bit_high (Fin.isLt _) hi, bit_high (Fin.isLt _) hi]
  simp only [bit_eq, Nat.testBit_mod_two_pow, Nat.testBit_div_two_pow] at this ⊢
  --> this : ((↑(finFunctionFinEquiv σ)).testBit (i + o)).toNat = ((↑(finFunctionFinEquiv τ)).testBit (i + o)).toNat
  --> ⊢ (A.testBit i).toNat * (decide (i < d) && (↑(finFunctionFinEquiv σ)).testBit (i + o)).toNat = (A.testBit i).toNat * (decide (i < d) && (↑(finFunctionFinEquiv τ)).testBit (i + o)).toNat
  cases decide (i < d)
  --> ⊢ (A.testBit i).toNat * (false && …).toNat = (A.testBit i).toNat * (false && …).toNat
  exacts [rfl, congrArg _ this]

/-- A site state is a number below `2 ^ n`. The bond weight is a product of `nb` factors, of which `V b` sees the
`wd b` bits of each state from bit `off b` on. -/
structure Model where
  (n nb : ℕ) (off wd : ℕ → ℕ) (w : ℕ → ℝ) (V : ℕ → ℕ → ℕ → ℝ)

def flow4 (c d x y : ℝ) : ℝ := c * (y - d * x) / (1 - c * d)

namespace Model
variable (M : Model)

def field (b s : ℕ) : ℕ := s / 2 ^ M.off b % 2 ^ M.wd b

def bond (s s' : ℕ) : ℝ := ∏ b ∈ range M.nb, M.V b (M.field b s) (M.field b s')

def size (b : ℕ) : ℕ := if b < M.nb then 2 ^ M.wd b else 0

def logV (b x y : ℕ) : ℝ := if max x y < M.size b then log (M.V b x y) else 0

def gauge (b x : ℕ) : ℝ := (∑ y ∈ range (M.size b), M.logV b x y) / M.size b

def half (b x B : ℕ) : ℝ := if max x B < M.size b then
  (∑ y ∈ range (M.size b), signed B y (M.logV b x y - M.gauge b x - M.gauge b y)) / M.size b else 0

def tV (b A B : ℕ) : ℝ :=
  if max A B < M.size b then th |(∑ x ∈ range (M.size b), signed A x (M.half b x B)) / M.size b| else 0

def logW (s : ℕ) : ℝ :=
  if s < 2 ^ M.n then log (M.w s) + 4 * ∑ b ∈ range M.nb, M.gauge b (s / 2 ^ M.off b % 2 ^ M.wd b) else 0

def tW (A : ℕ) : ℝ := if A < 2 ^ M.n then th |(∑ s ∈ range (2 ^ M.n), signed A s (M.logW s)) / (2 ^ M.n : ℕ)| else 0

def cW (k l : ℕ) : ℝ := ∑ A ∈ range (2 ^ M.n), if bit A k = 1 ∧ bit A l = 1 then M.tW A else 0

def cV (i j k l : ℕ) : ℝ := (∑ b ∈ range M.nb, ∑ B ∈ range (M.size b), ∑ A ∈ range (M.size b),
  if bit ((if i = 0 then A else B) * 2 ^ M.off b) k = 1 ∧ bit ((if j = 0 then A else B) * 2 ^ M.off b) l = 1
  then M.tV b A B else 0) + th (0.1 ^ 9)

def c0 (k l : ℕ) : ℝ := if max k l < M.n ∧ k ≠ l then M.cW k l + 2 * (M.cV 0 0 k l + M.cV 1 1 k l) else 0

def c1 (k l : ℕ) : ℝ := if max k l < M.n then max (M.cV 0 1 k l) (M.cV 1 0 k l) else 0

def Checked (u : ℕ → ℝ) (K ρ : ℝ) : Prop :=
  M.n ≤ 12 ∧ 0 < ρ ∧ ρ < 1 ∧ 0 < K ∧ (∀ s < 2 ^ M.n, 0 < M.w s) ∧
  (∀ b < M.nb, M.wd b ≤ 12 ∧ ∀ x < 2 ^ M.wd b, ∀ y < 2 ^ M.wd b, 0 < M.V b x y) ∧
  (∀ k < M.n, 0 ≤ u k ∧ (∀ l < M.n, M.c0 k l < 1 ∧ M.c1 k l < 1 ∧ M.c0 l k * u k ≤ u l ∧ M.c1 l k * u k ≤ ρ * u l) ∧
    ∑ l ∈ range M.n, (flow4 (M.c0 k l) (M.c0 l k) (u k) (u l)
      + flow4 (M.c1 k l) (M.c1 l k) (4 * u k) ((2 + ρ + 1 / ρ) * u l)) ≤ u k ∧
    4.17 + ∑ l ∈ range M.n, flow4 (M.c1 k l) (M.c1 l k) (u k) (ρ * u l) ≤ u k) ∧
  ∑ k ∈ range M.n, ∑ l ∈ range M.n, flow4 (M.c1 k l) (M.c1 l k) (u k) (u l / ρ) ≤ K

def gauged (s s' : ℕ) : ℝ :=
  ∑ b ∈ range M.nb, (M.logV b (M.field b s) (M.field b s') - M.gauge b (M.field b s) - M.gauge b (M.field b s'))

lemma field_lt (b s : ℕ) : M.field b s < 2 ^ M.wd b := Nat.mod_lt _ (Nat.two_pow_pos _)

variable {M}

lemma coupledW (hn : M.n ≤ 12) : Coupled (fun σ : Fin M.n → Fin 2 => M.logW (finFunctionFinEquiv σ)) fun k l => M.cW k l := by
  refine .sum (fun σ => (walsh_inv hn (Fin.isLt _) _).symm) fun A hA => ?_
  --> A : ℕ;  hA : A ∈ range (2 ^ M.n)
  --> ⊢ Coupled (fun σ => signed A (↑(finFunctionFinEquiv σ)) ((∑ y ∈ range (2 ^ M.n), signed A y (M.logW y)) / ↑(2 ^ M.n))) fun k l => if bit A ↑k = 1 ∧ bit A ↑l = 1 then M.tW A else 0
  rw [tW, if_pos (mem_range.1 hA)]
  --> ⊢ Coupled … fun k l => if bit A ↑k = 1 ∧ bit A ↑l = 1 then th |(∑ s ∈ range (2 ^ M.n), signed A s (M.logW s)) / ↑(2 ^ M.n)| else 0
  refine .term (fun k : Fin M.n => bit A k = 1) (fun σ τ h => congrFun ?_ _) (fun _ => (abs_signed ..).le) (abs_nonneg _)
  --> σ τ : Fin M.n → Fin 2;  h : ∀ (x : Fin M.n), bit A ↑x = 1 → σ x = τ x
  --> ⊢ signed A ↑(finFunctionFinEquiv σ) = signed A ↑(finFunctionFinEquiv τ)
  simpa only [pow_zero, Nat.div_one, Nat.mod_eq_of_lt (Fin.isLt _)] using
    signed_congr (o := 0) (d := M.n) (A := A) (σ := σ) (τ := τ) (by simpa using h)

lemma coupledV (hd : ∀ b < M.nb, M.wd b ≤ 12) {ε : Fin (2 ^ M.n) → Fin (2 ^ M.n) → ℝ} (hε : ∀ x y, |ε x y| ≤ 0.1 ^ 9) :
    Coupled (fun σ : Fin 2 × Fin M.n → Fin 2 => letI x (o : Fin 2) := finFunctionFinEquiv fun k => σ (o, k)
      M.gauged (x 0) (x 1) + ε (x 0) (x 1)) fun x y => M.cV x.1 y.1 x.2 y.2 := by
  refine .add ?_ ?_
  swap
  --> ⊢ Coupled (fun σ => …) fun x y => th (0.1 ^ 9)
  · simpa only [and_self, if_true] using Coupled.term (fun _ => True) (fun σ τ h => by rw [funext fun x => h x trivial])
      (fun σ : Fin 2 × Fin M.n → Fin 2 => hε (finFunctionFinEquiv fun k => σ (0, k)) (finFunctionFinEquiv fun k => σ (1, k)))
      (by positivity)
  --> ⊢ Coupled (fun σ => …) fun x y => ∑ b ∈ range M.nb, ∑ B ∈ range (M.size b), ∑ A ∈ range (M.size b), if bit ((if ↑x.1 = 0 then A else B) * 2 ^ M.off b) ↑x.2 = 1 ∧ bit ((if ↑y.1 = 0 then A else B) * 2 ^ M.off b) ↑y.2 = 1 then M.tV b A B else 0
  refine .sum (fun _ => rfl) fun b hb => ?_
  --> b : ℕ;  hb : b ∈ range M.nb
  --> ⊢ Coupled (fun x => M.logV b (M.field b ↑((fun o => finFunctionFinEquiv fun k => x (o, k)) 0)) (M.field b ↑((fun o => finFunctionFinEquiv fun k => x (o, k)) 1)) - M.gauge b (M.field b ↑((fun o => finFunctionFinEquiv fun k => x (o, k)) 0)) - M.gauge b (M.field b ↑((fun o => finFunctionFinEquiv fun k => x (o, k)) 1))) fun x y => …
  rw [mem_range] at hb
  --> hb : b < M.nb
  have hs : M.size b = 2 ^ M.wd b := if_pos hb
  have e {x y} (hx : x < 2 ^ M.wd b) (hy : y < 2 ^ M.wd b) : M.logV b x y - M.gauge b x - M.gauge b y
      = ∑ B ∈ range (M.size b), ∑ A ∈ range (M.size b),
        signed B y (signed A x ((∑ x ∈ range (M.size b), signed A x (M.half b x B)) / M.size b)) := by
    simp only [signed_sum, hs, walsh_inv (hd b hb) hx]
    --> ⊢ M.logV b x y - M.gauge b x - M.gauge b y = ∑ x_1 ∈ range (2 ^ M.wd b), signed x_1 y (M.half b x x_1)
    refine (walsh_inv (hd b hb) hy fun y => M.logV b x y - M.gauge b x - M.gauge b y).symm.trans
      (sum_congr rfl fun B hB => ?_)
    --> B : ℕ;  hB : B ∈ range (2 ^ M.wd b)
    --> ⊢ signed B y ((∑ y ∈ range (2 ^ M.wd b), signed B y (M.logV b x y - M.gauge b x - M.gauge b y)) / ↑(2 ^ M.wd b)) = signed B y (M.half b x B)
    rw [half, hs, if_pos (max_lt hx (mem_range.1 hB))]
  refine .sum (fun _ => e (field_lt ..) (field_lt ..)) fun B hB => .sum (fun _ => rfl) fun A hA => ?_
  --> B : ℕ;  hB : B ∈ range (M.size b);  A : ℕ;  hA : A ∈ range (M.size b)
  --> ⊢ Coupled (fun x => signed B … (signed A … ((∑ x ∈ range (M.size b), signed A x (M.half b x B)) / ↑(M.size b)))) fun x y => …
  rw [tV, if_pos (max_lt (mem_range.1 hA) (mem_range.1 hB))]
  --> ⊢ Coupled … fun x y => if … then th |(∑ x ∈ range (M.size b), signed A x (M.half b x B)) / ↑(M.size b)| else 0
  refine .term (fun x : Fin 2 × Fin M.n => bit ((if x.1.val = 0 then A else B) * 2 ^ M.off b) x.2 = 1)
    (fun σ τ h => ?_) (fun _ => by rw [abs_signed, abs_signed]) (abs_nonneg _)
  --> σ τ : Fin 2 × Fin M.n → Fin 2
  --> h : ∀ (x : Fin 2 × Fin M.n), bit ((if ↑x.1 = 0 then A else B) * 2 ^ M.off b) ↑x.2 = 1 → σ x = τ x
  --> ⊢ signed B (M.field b ↑((fun o => finFunctionFinEquiv fun k => σ (o, k)) 1)) (signed A (M.field b ↑((fun o => finFunctionFinEquiv fun k => σ (o, k)) 0)) …) = signed B (M.field b ↑((fun o => finFunctionFinEquiv fun k => τ (o, k)) 1)) (signed A (M.field b ↑((fun o => finFunctionFinEquiv fun k => τ (o, k)) 0)) (… / ↑(M.size b)))
  unfold field
  --> ⊢ signed B (… / 2 ^ M.off b % 2 ^ M.wd b) (signed A (… / 2 ^ M.off b % 2 ^ M.wd b) …) = signed B (… / 2 ^ M.off b % 2 ^ M.wd b) (signed A (… / 2 ^ M.off b % 2 ^ M.wd b) …)
  rw [signed_congr (A := A) fun k => h (0, k), signed_congr (A := B) fun k => h (1, k)]

variable {u : ℕ → ℝ} {K ρ : ℝ} (h : M.Checked u K ρ)
include h

lemma Checked.rho_pos : 0 < ρ := h.2.1

lemma Checked.rho_lt : ρ < 1 := h.2.2.1

lemma Checked.K_pos : 0 < K := h.2.2.2.1

lemma Checked.w_pos {s : ℕ} (hs : s < 2 ^ M.n) : 0 < M.w s := h.2.2.2.2.1 s hs

lemma Checked.V_pos {b : ℕ} (hb : b ∈ range M.nb) (s s' : ℕ) : 0 < M.V b (M.field b s) (M.field b s') :=
  (h.2.2.2.2.2.1 b (mem_range.1 hb)).2 _ (field_lt ..) _ (field_lt ..)

lemma Checked.bond_pos (s s' : ℕ) : 0 < M.bond s s' := prod_pos fun _ hb => h.V_pos hb s s'

theorem Checked.test : Test (fun k l : Fin M.n => M.c0 k l) (fun k l => M.c1 k l) (u ·) K ρ :=
  have ⟨_, r0, r1, _, _, _, hu, hK⟩ := h
  ⟨r0, r1.le, fun k => (hu k k.2).1, fun k l => (hu k k.2).2.1 l l.2, fun k => (sum_range _).ge.trans (hu k k.2).2.2.1,
    fun k => by simpa only [sum_range, flow, flow4] using (hu k k.2).2.2.2, by simpa only [sum_range, flow, flow4] using hK⟩

/-- Any state space will do, if each of its states is split into codes. -/
theorem Checked.tame {S : Type} [Fintype S] [DecidableEq S] {w : S → ℝ} {V : S → S → ℝ} (f : Fin (2 ^ M.n) → S)
    (hw : ∀ s, w s = ∑ x with f x = s, M.w x)
    (near : ∀ x y, 0 < V (f x) (f y) ∧ |log (V (f x) (f y)) - log (M.bond x y)| ≤ 0.1 ^ 9) :
    Tame w V (fun k l : Fin M.n => M.c0 k l) fun k l => M.c1 k l := by
  have ⟨hn, _, _, _, _, hV, _⟩ := h
  --> hn : M.n ≤ 12;  left✝³ : 0 < ρ;  left✝² : ρ < 1;  left✝¹ : 0 < K;  left✝ : ∀ s < 2 ^ M.n, 0 < M.w s
  --> hV : ∀ b < M.nb, M.wd b ≤ 12 ∧ ∀ x < 2 ^ M.wd b, ∀ y < 2 ^ M.wd b, 0 < M.V b x y
  --> right✝ : (∀ k < M.n, 0 ≤ u k ∧ (∀ l < M.n, M.c0 k l < 1 ∧ M.c1 k l < 1 ∧ M.c0 l k * u k ≤ u l ∧ M.c1 l k * u k ≤ ρ * u l) ∧ ∑ l ∈ range M.n, (flow4 (M.c0 k l) (M.c0 l k) (u k) (u l) + flow4 (M.c1 k l) (M.c1 l k) (4 * u k) ((2 + ρ + 1 / ρ) * u l)) ≤ u k ∧ 4.17 + ∑ l ∈ range M.n, flow4 (M.c1 k l) (M.c1 l k) (u k) (ρ * u l) ≤ u k) ∧ ∑ k ∈ range M.n, ∑ l ∈ range M.n, flow4 (M.c1 k l) (M.c1 l k) (u k) (u l / ρ) ≤ K
  let g (s : ℕ) := exp (∑ b ∈ range M.nb, M.gauge b (M.field b s))
  let L (s s' : Fin (2 ^ M.n)) := M.gauged s s' + (log (V (f s) (f s')) - log (M.bond s s'))
  refine (coupledW hn).tame (fun σ τ => L (finFunctionFinEquiv σ) (finFunctionFinEquiv τ))
    (coupledV (fun b hb => (hV b hb).1) fun x y => (near x y).2)
    (fun k l => by simp [c0, Fin.val_inj]) (fun k l => (if_pos (max_lt k.2 l.2)).ge) fun Γ _ _ _ _ => ?_
  --> Γ : Type;  x✝³ : AddCommGroup Γ;  x✝² : Plane Γ;  x✝¹ : Fintype Γ;  x✝ : DecidableEq Γ
  --> ⊢ planeZ Γ w V = planeZ Γ (fun s => rexp (M.logW ↑(finFunctionFinEquiv s))) fun s s' => rexp (L (finFunctionFinEquiv s) (finFunctionFinEquiv s'))
  have ew (s : Fin (2 ^ M.n)) : exp (M.logW s) = M.w s * g s ^ 4 := by
    rw [logW, if_pos s.2, exp_add, exp_log (h.w_pos s.2), ← exp_nat_mul]; /-> ⊢ M.w ↑s * rexp (4 * ∑ b ∈ range M.nb, M.gauge b (↑s / 2 ^ M.off b % 2 ^ M.wd b)) = M.w ↑s * rexp (↑4 * ∑ b ∈ range M.nb, M.gauge b (M.field b ↑s)) -/ rfl
  have e0 (s s') : g s * g s' * exp (M.gauged s s') = M.bond s s' := by
    simp only [g, gauged, ← exp_add, ← sum_add_distrib]
    --> ⊢ rexp (∑ x ∈ range M.nb, (M.gauge x (M.field x s) + M.gauge x (M.field x s') + (M.logV x (M.field x s) (M.field x s') - M.gauge x (M.field x s) - M.gauge x (M.field x s')))) = M.bond s s'
    rw [exp_sum]
    --> ⊢ ∏ x ∈ range M.nb, rexp … = M.bond s s'
    refine prod_congr rfl fun b hb => ?_
    --> b : ℕ;  hb : b ∈ range M.nb
    --> ⊢ rexp (M.gauge b (M.field b s) + M.gauge b (M.field b s') + (M.logV b (M.field b s) (M.field b s') - M.gauge b (M.field b s) - M.gauge b (M.field b s'))) = M.V b (M.field b s) (M.field b s')
    rw [sub_sub, add_sub_cancel, logV, size, if_pos (mem_range.1 hb), if_pos (max_lt (field_lt ..) (field_lt ..)),
      exp_log (h.V_pos hb s s')]
  have eV (s s' : Fin (2 ^ M.n)) : g s * g s' * exp (L s s') = V (f s) (f s') := by
    rw [exp_add, ← mul_assoc, e0, exp_sub, exp_log (near s s').1, exp_log (h.bond_pos ..), mul_div_cancel₀ _ (h.bond_pos ..).ne']
  simp only [funext hw, planeZ_lump, ← eV, ← planeZ_gauge, ← ew]
  --> ⊢ (planeZ Γ (fun s => rexp (M.logW ↑s)) fun s s' => rexp (L s s')) = …
  exact (Fintype.sum_bijective _ finFunctionFinEquiv.bijective.comp_left _ _ fun _ => rfl).symm

end Model
end
end Ising.Mix
end

section -- Opt.Link
/-! Tactics that match the program with its model, whether or not gen/opt has rewritten it (notes/Opt.md).
Every step replaces closed terms by equal ones, and the kernel compares the rest, so the two must agree up to β and ζ. -/

namespace Ising.Opt

def up (x : ℕ) := (x + 6) / 7
def len (x y : ℕ) := min 7 (x - 7 * y)
def pos (x y : ℕ) := 7 * x + y

open Finset in
theorem nest : (fun n (f : ℕ → ℕ) => ∑ i ∈ range (up n), ∑ j ∈ range (len n i), f (pos i j)) = fun n f => ∑ k ∈ range n, f k := by
  funext n f
  --> n : ℕ;  f : ℕ → ℕ  ⊢ ∑ i ∈ range (up n), ∑ j ∈ range (len n i), f (pos i j) = ∑ k ∈ range n, f k
  have this m : ∑ i ∈ range m, ∑ j ∈ range (len n i), f (pos i j) = ∑ k ∈ range (min (7 * m) n), f k := by
    induction m with
    --> ⊢ ∑ i ∈ range 0, ∑ j ∈ range (len n i), f (pos i j) = ∑ k ∈ range (min (7 * 0) n), f k
    | zero => simp
    | succ m ih =>
      --> ih : ∑ i ∈ range m, ∑ j ∈ range (len n i), f (pos i j) = ∑ k ∈ range (min (7 * m) n), f k
      --> ⊢ ∑ i ∈ range (m + 1), ∑ j ∈ range (len n i), f (pos i j) = ∑ k ∈ range (min (7 * (m + 1)) n), f k
      rw [sum_range_succ, ih, show min (7 * (m + 1)) n = min (7 * m) n + len n m by unfold len; omega, sum_range_add]
      --> ⊢ ∑ k ∈ range (min (7 * m) n), f k + ∑ j ∈ range (len n m), f (pos m j) = ∑ x ∈ range (min (7 * m) n), f x + ∑ x ∈ range (len n m), f (min (7 * m) n + x)
      exact congrArg _ (sum_congr rfl fun j h => congrArg f (by clear ih; simp only [mem_range, len, pos] at *; /-> j : ℕ;  h : j < min 7 (n - 7 * m)  ⊢ 7 * m + j = min (7 * m) n + j -/ omega))
  rw [this, min_eq_right (by unfold up; /-> ⊢ n ≤ 7 * ((n + 6) / 7) -/ omega)]

theorem count : (fun n (P : ℕ → Prop) (_ : ∀ i, Decidable (P i)) => (⟨∑ i ∈ .range n, (if P i then 0 else 3) = 0, instDecidableEqNat _ _⟩ : Σ p, Decidable p)) =
    fun n P h => ⟨∀ i < n, P i, @Nat.decidableBallLT n (fun i _ => P i) fun i _ => h i⟩ := by
  funext n P h
  --> n : ℕ;  P : ℕ → Prop;  h : (i : ℕ) → Decidable (P i)
  --> ⊢ ⟨(∑ i ∈ Finset.range n, if P i then 0 else 3) = 0, instDecidableEqNat (∑ i ∈ Finset.range n, if P i then 0 else 3) 0⟩ = ⟨∀ i < n, P i, n.decidableBallLT fun i x => P i⟩
  exact Sigma.ext (by simp) (Subsingleton.helim (by simp) _ _)

theorem rare : (fun j x : ℕ => if j = j then x else 0) = fun _ x => x := by simp

theorem unguard {f z : ℕ → ℕ} {m} (h : f = fun b => if b = 0 then 0 else ((if b - 1 < b then f (b - 1) else 0) + z b) % m) (b) :
    f b = if b = 0 then 0 else (f (b - 1) + z b) % m := by
  rw [congrFun h b]; /-> ⊢ (if b = 0 then 0 else ((if b - 1 < b then f (b - 1) else 0) + z b) % m) = … -/ cases b <;> simp

theorem each {T : Type} {f g : ℕ → T} (h : f = g) (b) : f b = g b := h ▸ rfl

theorem wrap {w x y : ℕ} (h : w = x + y ∨ w + 2 ^ 64 = x + y) : w % 4294967296 = (x + y) % 4294967296 ∧
    w / 4294967296 % 4294967296 = (x + y) / 4294967296 % 4294967296 ∧ (w : ZMod 1152921504606846976) = x + y := by
  rw [← Nat.cast_add, ZMod.natCast_eq_natCast_iff']; /-> ⊢ … ∧ … ∧ w % 1152921504606846976 = (x + y) % 1152921504606846976 -/ omega

open Lean Meta Elab Tactic

/-- Proves `fastX.spec` for each function of gen/opt's library that the program has. -/
elab "fast_specs" : command => do
  let run (s : String) (p : String) := do Command.elabCommand (← ofExcept (Parser.runParserCategory (← getEnv) `command s!"set_option linter.unusedSimpArgs false in open Numerics Ising.Opt in theorem _root_.Numerics.{p}{s}"))
  unless ← hasConst `Numerics.fastFail do return
  run "Fail.zero (x) : fastFail x = 0 := by rw [fastFail, Nat.sub_self, if_neg (Nat.succ_ne_zero _)]" "fast"
  for c in (← getConstInfo `Numerics.engRun).value!.getUsedConstants do
    if c.toString.endsWith "_9__" then run s!".spec : {c} = fun f => f := by funext f i; rw [{c}, if_neg i.not_lt_zero]" s!"engRun.{c.getString!}"
  let mut known := "fastStop, fastFail.zero, up, len, pos, Nat.div_one, Nat.zero_add, ite_self"
  let wino (x y : String) := s!"(({x}) / H % H * (({y}) / H % H) + ({x}) % H * (({y}) % H))".replace "H" "4294967296"
  let block := s!"({wino "a + b" "c + d"} + {wino "e + f" "g + h"} + {wino "i + j" "k + l"} + {wino "m + n" "o + p"})"
  for (f, v) in [("Id", "x"), ("Le", "x"), ("Ge", "x"), ("Sub", "x - y"), ("Add", "x + y"), ("Twice", "2 * x"), ("Plus", "x + y"), ("Min", "min x y"), ("Max", "max x y"), ("Monus", "x - y"), ("Sq", "x ^ 2"),
      ("Sq32", "x ^ 2"), ("Bar", "x"), ("Near", "x"), ("Few", "x"), ("Up", "up x"), ("Len", "len x y"), ("At", "pos x y"), ("Rest", "min 7 (x - 7 * y)"), ("Some", "min 7 x"), ("Groups", "min 7 ((x + 6) / 7)"),
      ("Pin", "x"), ("Dot", s!"{block} % {2 ^ 60}"), ("Check", s!"(z + {block}) % {2 ^ 60}"), ("Block1", "8 * (x + z)"), ("Block2", "8 * (x + 7 * y + z)")] ++ (List.range 64).map (s!"Mul{·}", "x * y") do
    let some c := (← getEnv).find? (.str `Numerics s!"fast{f}") | continue
    let xs := " ".intercalate (c.type.getForallBinderNames.map toString)
    let tac := if f == "Dot" || f == "Check" then s!"have W (x y a b) := @wrap (fastWrap x y a b) x y (by simp only [fastWrap, fastWrap2, fastWrap1, fastLess, {known}]; split_ifs <;> omega); \
        simp only [fast{f}, fastPin.spec, W]; rw [← ZMod.natCast_eq_natCast_iff']; simp only [W, Nat.cast_add]; abel"
      else s!"simp only [fast{f}, sq, {known}] <;> (try split) <;> omega"
    run s!"{f}.spec : fast{f} = fun {xs} : ℕ => {v} := by funext {xs}; {tac}" "fast"
    known := s!"{known}, fast{f}.spec"

structure Eqn where (type old new proof : Expr)

def Eqn.of (h : Expr) : MetaM Eqn := do
  let some (t, a, b) := (← instantiateMVars (← inferType h)).cleanupAnnotations.headBeta.eq? | throwError "{h} is no equation"
  return ⟨t, a, b, h⟩

def refl (t a : Expr) (b := a) : Eqn := ⟨t, a, b, mkApp2 (.const ``Eq.refl [1]) t a⟩
def Eqn.symm (x : Eqn) : Eqn := ⟨x.type, x.new, x.old, mkApp4 (.const ``Eq.symm [1]) x.type x.old x.new x.proof⟩
def Eqn.trans (x y : Eqn) : Eqn := ⟨x.type, x.old, y.new, mkApp6 (.const ``Eq.trans [1]) x.type x.old x.new y.new x.proof y.proof⟩
def hole (i : ℕ) : Expr := .fvar ⟨.num `hole i⟩

/-- Rewrites `e.new`, which is `body` with `s[i].old` in hole `i`. -/
def Eqn.fill (e : Eqn) (s : Array Eqn) (body : Expr) : Eqn :=
  let body := body.abstract ((Array.range s.size).map hole)
  let f := s.foldl (fun f x => ⟨f.type.bindingBody!, .app f.old x.old, .app f.new x.new,
      mkApp8 (.const ``congr [1, 1]) x.type f.type.bindingBody! f.old f.new x.old x.new f.proof x.proof⟩)
    (refl (s.foldr (.forallE `z ·.type · .default) e.type) (s.foldr (.lam `z ·.type · .default) body))
  e.trans { f with new := body.instantiateRev (s.map (·.new)) }

/-- Equations, by the name at the head of the left side. -/
abbrev Rules := Std.HashMap Name Eqn

def key : Expr → Name
  | .app f _ => key f
  | .fvar x => x.name
  | .const n _ => n
  | _ => .anonymous

def Rules.add (s : Rules) (x : Eqn) : Rules := s.insertIfNew (key x.old) x

partial def Eqn.rewrite (e : Eqn) (r : Rules) : Eqn :=
  let s := (e.new.getUsedConstants ++ (collectFVars {} e.new).fvarIds.map (·.name)).filterMap r.get?
  let holes := Std.HashMap.ofArray (s.mapIdx fun i x => (x.old, hole i))
  let body := e.new.replace holes.get?
  if body == e.new then e else (e.fill s body).rewrite r

partial def nests (e : Expr) : Option Expr := do
  let .app (.app _ (.app (.const ``Finset.range _) (.app (.const ``up _) n))) (.lam _ t (.app _ (.lam _ _ b _)) _) := e | none
  let b := (b.instantiate #[hole 1, hole 1]).replace fun x => if x == mkApp2 (.const ``pos []) (hole 1) (hole 1) then hole 1 else none
  return mkApp2 (hole 0) n (.lam `k t ((b.liftLooseBVars 0 1).abstract #[hole 1]) .default)

def counts (e : Expr) : Option Expr := do
  guard (e.isEq || e.isAppOfArity ``instDecidableEqNat 2)
  let .app (.app _ (.app (.const ``Finset.range _) n)) (.lam i t b _) := expandLet e.appFn!.appArg! #[] | none
  let .app (.app (.app (.app _ p) h) _) x := expandLet b #[] | none
  guard (x.nat? == some 3)
  return .proj ``Sigma (if e.isEq then 0 else 1) (mkApp3 (hole 0) n (.lam i t p .default) (.lam i t h .default))

partial def rares (e : Expr) : Option Expr := do
  let .app (.app (.app (.app (.app (.const ``ite _) _) (.app (.app _ i) j)) _) x) _ := e | none
  guard (i == j && (← j.nat?) / 10 == 7700)
  return mkApp2 (hole 0) j (x.replace rares)

partial def beta (e : Expr) : Expr := e.replace fun x => match x with
  | .proj ``Sigma i y => beta (y.headBeta.getArg! (2 + i))
  | .letE n _ v b _ => if n.toString.startsWith "b" && n.toString.endsWith "__" then beta (b.instantiate1 v) else none
  | _ => if x.isHeadBetaTarget false then beta x.headBeta else none

partial def differ (a b : Expr) : Option (Expr × Expr) := if a == b then none else match a.headBeta.consumeMData, b.headBeta.consumeMData with
  | .letE _ _ v a _, b => differ (a.instantiate1 v) b
  | a, .letE _ _ v b _ => differ a (b.instantiate1 v)
  | .lam _ _ a _, .lam _ _ b _ | .forallE _ _ a _, .forallE _ _ b _ => differ a b
  | a@(.app f x), b@(.app g y) => if key f == key g then differ f g <|> differ x y else (a, b)
  | a, b => if a == b then none else (a, b)

def defOf (n : Name) : MetaM (Option Eqn) := do ((← getLCtx).findFromUserName? (n.appendAfter "_def")).mapM (Eqn.of ·.toExpr)

def within (body : Expr) : Expr → Expr
  | .lam n t b i => .lam n t (within body b) i
  | .letE n t v b i => .letE n t v (within body b) i
  | _ => body

/-- `∀ x y …, x = … → y = … → H → G`, and the application of such a function to the definitions. -/
def generalize (ds : Array LocalDecl) (H G : Expr) : Expr × Expr :=
  let xs := ds.map (·.toExpr)
  let t := ds.foldr (fun d => mkForall (d.userName.appendAfter "_def") .default (mkApp3 (.const ``Eq [1]) d.type d.toExpr d.value)) (.forallE `rest H G .default)
  (ds.foldr (fun d => mkForall d.userName .default d.type) (t.abstract xs), mkAppN (hole 2) (xs ++ ds.map (fun d => (refl d.type d.toExpr).proof) ++ #[hole 1]))

/-- For a goal `P fun d => f d r`, introduces the `let`s of `f` that don't depend on `d`, as opaque `x` with hypotheses `x_def`. Applying `rest` gives the others.
nanoda inlines the whole program unless two copies of it have the same binder names, and the export renames binders that have the same body.
So the proof contains the very `let`s of `f`, with the same indices. -/
elab "lets" : tactic => liftMetaTactic1 fun main => do
  let goal ← instantiateMVars (← main.getType)
  let .app _ (.lam _ D run@(.app (.app f _) r) _) := goal | failure
  let v := (← getConstInfo f.constName!).value!
  let close (x : Expr) t (b : Expr) := Expr.forallE `x t (b.abstract #[x]) .default
  let (type, early, late) ← lambdaTelescope v fun d e => letTelescope e (preserveNondepLet := false) fun xs b => do
    let ds ← xs.mapM getFVarLocalDecl
    let s := ds.foldl (fun s x => if x.value.find? s.contains |>.isSome then s.insert x.toExpr else s) ({d[0]!} : Std.HashSet Expr)
    let (ds₂, ds₁) := ds.partition (s.contains ·.toExpr)
    let E ← mkEq (mkAppN f d) b
    let (T₂, p₂) := generalize ds₂ E (hole 0)
    let H := close d[0]! D (close (hole 0) (.sort 0) (.forallE `k T₂ (hole 0) .default))
    let (T₁, p₁) := generalize ds₁ H (goal.replaceFVar r d[1]!)
    let lam (i : ℕ) t (b : Expr) := Expr.lam `x t (b.abstract #[hole i]) .default
    let wrap t p := within ((lam 1 t p).abstract (d ++ xs)) v
    return (T₁.replaceFVar d[1]! r, wrap H (lam 2 T₁ p₁), wrap E (lam 0 (.sort 0) (lam 2 T₂ p₂)))
  let g ← mkFreshExprSyntheticOpaqueMVar type
  main.assign (mkApp4 early (← mkOfNonempty D) r (.lam `d D (.app (run.updateFn late) (refl (.const ``Real []) run).proof) .default) g)
  return g.mvarId!

elab "names" : tactic => liftMetaTactic1 fun g => do
  return (← g.introNP ((← instantiateMVars (← g.getType)).getForallBinderNames.idxOf `rest + 1)).2

def source (vs : Array Expr) (n : Name) (type : Expr) : MetaM Expr := do
  let c ← getLCtx
  if let some d := c.findFromUserName? n then return d.toExpr
  let cs := (vs.flatMap (·.getUsedConstants)).filter (·.getRoot == `Numerics)
  let some f ← (cs.map (·.getPrefix ++ n)).findM? (hasConst ·) | mkDefault type
  let names := (← getConstInfo f).type.getForallBinderNames.rdrop type.getForallArity
  if let some e := vs.findSome? (·.find? (·.isAppOfArity f names.length)) then return e
  return mkAppN (.const f []) (← names.toArray.mapM getFVarFromUserName)

partial def fields (vs : Array Expr) (S : Name) : MetaM Expr := do
  mkAppN (.const (S ++ `mk) []) <$> (getStructureFields (← getEnv) S).mapM fun n => do
    if let some P := isSubobjectField? (← getEnv) S n then fields vs P else source vs n (← getConstInfo (S ++ n)).type.bindingBody!

/-- The structure whose fields are the variables, `let rec`s and constants of the same names. -/
elab "fields% " S:ident : term => do fields (← (← getLocalHyps).mapM fun h => inferType h) (← realizeGlobalConstNoOverload S)

partial def project (h : Eqn) : StateT (Rules × Array Eqn) MetaM Unit := do
  let S := h.type.constName!
  modify (Prod.map id (·.push h))
  for n in getStructureFields (← getEnv) S, x in h.old.getAppArgs do
    let p := Expr.const (S ++ n) []
    let t := (← inferType p).bindingBody!
    let e : Eqn := ⟨t, x, p.app h.new, mkApp6 (.const ``congrArg [1, 1]) h.type t h.old h.new p h.proof⟩
    if (isSubobjectField? (← getEnv) S n).isSome then project e else modify (Prod.map (·.add e) id)

/-- Given `h : fields% S = I`, closes every goal of the form `(program) = (model)`, or `∀ i, I.x i = (model)` for a `let rec x`.
The pairs give the program's and the model's name where they differ. -/
elab "same " h:ident "[" pairs:group(ident ident),* "]" : tactic => withMainContext do
  let env ← getEnv
  let (_, s₀, (spaces : Array Eqn)) ← project (← Eqn.of (← getFVarFromUserName h.getId)) default
  let mut s : Rules := s₀
  let names : Array (Name × Name) ← pairs.getElems.mapM fun x => return (x.raw[0].getId, ← realizeGlobalConstNoOverload x.raw[1])
  let delta (x : Name × Array Expr) : Option Eqn := do
    let c ← env.find? x.1
    guard !env.isProjectionFn x.1
    return refl (c.type.getForallBodyMaxDepth x.2.size) (mkAppN (.const x.1 []) x.2) ((← c.value?).beta x.2)
  let model (n : Name) := 
    (names.toList.lookup n).bind (delta ⟨·, #[]⟩) <|> spaces.findSome? fun I => delta (key I.type ++ n, #[I.new]) <|> delta ((key I.type).getPrefix ++ n, #[])
  let clean (s : Rules) (e : Eqn) : MetaM Eqn := do
    let mut s := s
    for c in e.new.getUsedConstants do
      if env.contains (c ++ `spec) then s := s.add (← Eqn.of (.const (c ++ `spec) []))
      let .str `Numerics n := c | continue
      if let some m := model (.mkSimple n) then s := s.add (refl m.type (.const c []) m.old)
    let mut e := ((s.get? (key e.old)).elim e (·.symm.trans e)).rewrite s
    for (find, h) in [(rares, ``rare), (nests, ``nest), (counts, ``count)] do
      repeat
        let body := (beta e.new).replace find
        unless (hole 0).occurs body do break
        e := e.fill #[← Eqn.of (.const h [])] body
    return e.trans (refl e.type (beta e.new))
  let prove (s : Rules) (n : Name) (e m : Eqn) : MetaM Eqn := do
    let mut r : Rules := {}
    for x in ((env.find? (`Numerics ++ n.appendAfter "_opens")).map (·.type.getForallBinderNames)).getD [] do
      if let some e := model x <|> delta (`Numerics ++ x, #[]) then r := r.add e
      else if let some e ← defOf x then r := r.add (← clean s e)
    let (e, m) := ((← clean s e).rewrite r, m.rewrite r)
    if profiler.get (← getOptions) then
      unless (Kernel.check env (← instantiateLCtxMVars (← getLCtx)) (← instantiateMVars (e.trans m.symm).proof)).isOk do throwError "{n} differs: {differ e.new m.new}"
    return e.trans m.symm
  for d in ← getLCtx do
    let some e ← defOf d.userName | continue
    if let some m := model d.userName then s := s.add (← prove s d.userName e m)
    if d.userName.toString.endsWith "_r__" then s := s.add (← clean s e)
  for g in ← getGoals do
    let t ← whnfD (← instantiateMVars (← g.getType))
    if let some (t, a, b) := t.eq? then g.assign (← prove s .anonymous (refl t a) (refl t b)).proof; continue
    let g ← g.replaceTargetDefEq t
    let [g] ← withReducible ((do guard (env.contains `Numerics.fastFail); g.applyConst ``unguard) <|> g.applyConst ``each : MetaM _) | failure
    let e ← Eqn.of (.mvar g)
    let some x := s.values.find? (·.new == e.old.eta) | throwError "{e.old} is no field"
    let c ← getConstInfo (key x.old ++ `eq_def)
    let .forallE i T (.app _ b) _ := (c.type.getForallBodyMaxDepth x.old.getAppNumArgs).instantiateRev x.old.getAppArgs | failure
    let f := Expr.lam i T b .default
    let h := mkApp5 (.const ``funext [1, 1]) T (.lam i T x.type.bindingBody! .default) x.old f (x.old.updateFn (.const c.name []))
    g.assign (← prove s (key x.old).componentsRev.head! ⟨x.type, x.old, f, h⟩ (refl x.type e.new)).proof

end Ising.Opt
end

section -- Probe.Bell
/-! Gaussian integrals, without Mathlib's polar coordinates and contour integrals. We never need to know that `ϖ = π`. -/

namespace Ising.Probe
open MeasureTheory Real

lemma integrable_bell : Integrable fun x : ℝ => exp (-x ^ 2) := by
  refine ⟨by fun_prop, (lintegral_mono (g := fun x => ∑' n : ℕ, (Set.Icc (-n : ℝ) n).indicator (fun _ => .ofReal (exp (3 - n + -n))) x)
    fun x => le_trans ?_ (ENNReal.le_tsum ⌈|x|⌉₊)).trans_lt ?_⟩
  --> x : ℝ
  --> ⊢ ‖(fun x => rexp (-x ^ 2)) x‖ₑ ≤ (Set.Icc (-↑⌈|x|⌉₊) ↑⌈|x|⌉₊).indicator (fun x_1 => ENNReal.ofReal (rexp (3 - ↑⌈|x|⌉₊ + -↑⌈|x|⌉₊))) x
  · rw [Set.indicator_of_mem (Set.mem_Icc.2 (abs_le.1 (Nat.le_ceil |x|))), enorm_eq_ofReal (exp_nonneg _)]
    --> ⊢ ENNReal.ofReal (rexp (-x ^ 2)) ≤ ENNReal.ofReal (rexp (3 - ↑⌈|x|⌉₊ + -↑⌈|x|⌉₊))
    gcongr; /-> ⊢ -x ^ 2 ≤ 3 - ↑⌈|x|⌉₊ + -↑⌈|x|⌉₊ -/ linarith [Nat.ceil_lt_add_one (abs_nonneg x), sq_abs x, sq_nonneg (|x| - 1)]
  --> ⊢ ∫⁻ (a : ℝ), ∑' (n : ℕ), (Set.Icc (-↑n) ↑n).indicator (fun x => ENNReal.ofReal (rexp (3 - ↑n + -↑n))) a < ⊤
  rw [lintegral_tsum fun _ => aemeasurable_const.indicator measurableSet_Icc]
  --> ⊢ ∑' (i : ℕ), ∫⁻ (a : ℝ), (Set.Icc (-↑i) ↑i).indicator (fun _a => ENNReal.ofReal (rexp (3 - ↑i + -↑i))) a < ⊤
  refine (ENNReal.tsum_le_tsum fun n => ?_).trans_lt (summable_exp_neg_nat.mul_left (2 * exp 3)).tsum_ofReal_lt_top
  --> n : ℕ
  --> ⊢ ∫⁻ (a : ℝ), (Set.Icc (-↑n) ↑n).indicator (fun _a => ENNReal.ofReal (rexp (3 - ↑n + -↑n))) a ≤ ENNReal.ofReal (2 * rexp 3 * rexp (-↑n))
  rw [lintegral_indicator_const measurableSet_Icc, volume_Icc, ← ENNReal.ofReal_mul (exp_nonneg _)]
  --> ⊢ ENNReal.ofReal (rexp (3 - ↑n + -↑n) * (↑n - -↑n)) ≤ ENNReal.ofReal (2 * rexp 3 * rexp (-↑n))
  grw [show n - -n ≤ 2 * exp n by linarith [add_one_le_exp n], exp_add, exp_sub]
  --> ⊢ ENNReal.ofReal (rexp 3 / rexp ↑n * rexp (-↑n) * (2 * rexp ↑n)) ≤ ENNReal.ofReal (2 * rexp 3 * rexp (-↑n))
  exact (congrArg _ (by field)).le

noncomputable def logPi : ℝ := 2 * log (∫ x, exp (-x ^ 2))

scoped notation "ϖ" => Real.exp logPi

lemma integral_bell : ∫ x, exp (-x ^ 2) = √ϖ := by
  rw [← exp_half, logPi, mul_div_cancel_left₀ _ two_ne_zero, exp_log (integral_exp_pos integrable_bell)]

lemma integrable_bell_abs (a : ℝ) : Integrable fun x => exp (a * |x| - x ^ 2) := by
  have h (a : ℝ) : Integrable fun x => exp (a * x - x ^ 2) :=
    ((integrable_bell.comp_sub_right (a / 2)).mul_const (exp (a ^ 2 / 4))).congr (.of_forall fun x => (exp_add ..).symm.trans (congrArg _ (by ring)))
  refine ((h a).add (h (-a))).mono' (by fun_prop) (.of_forall fun x => ?_)
  --> x : ℝ
  --> ⊢ ‖rexp (a * |x| - x ^ 2)‖ ≤ ((fun x => rexp (a * x - x ^ 2)) + fun x => rexp (-a * x - x ^ 2)) x
  rcases abs_choice x with e | e <;> simp [e, exp_nonneg]

lemma differentiable_bell : Differentiable ℂ fun z : ℂ => ∫ x : ℝ, (z * x - x ^ 2).exp := fun z => by
  --> ⊢ DifferentiableAt ℂ (fun z => ∫ (x : ℝ), Complex.exp (z * ↑x - ↑x ^ 2)) z
  have n (z : ℂ) (x : ℝ) : ‖(z * x - x ^ 2).exp‖ ≤ exp (‖z‖ * |x| - x ^ 2) := by
    simpa [Complex.norm_exp, sq] using (z * x).re_le_norm
  have l (x : ℝ) : ‖(x : ℂ)‖ ≤ exp |x| := le_trans (by simp) (add_one_le_exp _)
  have i (z : ℂ) := (integrable_bell_abs _).mono' (by fun_prop) (.of_forall (n z))
  --> i : ∀ (z : ℂ), Integrable (fun x => Complex.exp (z * ↑x - ↑x ^ 2)) volume
  have j : Integrable fun x : ℝ => x * (z * x - x ^ 2).exp := (integrable_bell_abs (‖z‖ + 1)).mono' (by fun_prop) (.of_forall fun x => by
    --> x : ℝ  ⊢ ‖↑x * Complex.exp (z * ↑x - ↑x ^ 2)‖ ≤ rexp ((‖z‖ + 1) * |x| - x ^ 2)
    grw [norm_mul, n, l, ← exp_add, exp_le_exp]; /-> ⊢ |x| + (‖z‖ * |x| - x ^ 2) ≤ (‖z‖ + 1) * |x| - x ^ 2 -/ linarith)
  refine (hasDerivAt_iff_isLittleO_nhds_zero (f' := ∫ x : ℝ, x * (z * x - x ^ 2).exp).2 ((Asymptotics.IsBigO.of_bound
    (∫ x, exp ((‖z‖ + 3) * |x| - x ^ 2)) ?_).trans_isLittleO (Asymptotics.isLittleO_pow_id one_lt_two))).differentiableAt
  --> ⊢ ∀ᶠ (x : ℂ) in nhds 0, ‖((∫ (x_1 : ℝ), Complex.exp ((z + x) * ↑x_1 - ↑x_1 ^ 2)) - …) - x • ∫ (x : ℝ), ↑x * Complex.exp (z * ↑x - ↑x ^ 2)‖ ≤ (∫ (x : ℝ), rexp ((‖z‖ + 3) * |x| - x ^ 2)) * ‖x ^ 2‖
  filter_upwards [Metric.closedBall_mem_nhds 0 one_pos] with h h1
  --> h : ℂ;  h1 : h ∈ Metric.closedBall 0 1
  --> ⊢ ‖((∫ (x : ℝ), Complex.exp ((z + h) * ↑x - ↑x ^ 2)) - …) - h • …‖ ≤ … * ‖h ^ 2‖
  rw [smul_eq_mul, ← integral_const_mul, ← integral_sub (i _) (i _), ← integral_sub (by exact (i _).sub (i _)) (j.const_mul h), ← integral_mul_const]
  --> ⊢ ‖∫ (a : ℝ), Complex.exp ((z + h) * ↑a - ↑a ^ 2) - Complex.exp (z * ↑a - ↑a ^ 2) - h * (↑a * Complex.exp (z * ↑a - ↑a ^ 2))‖ ≤ ∫ (a : ℝ), rexp ((‖z‖ + 3) * |a| - a ^ 2) * ‖h ^ 2‖
  refine norm_integral_le_of_norm_le ((integrable_bell_abs _).mul_const _) (.of_forall fun x => ?_)
  --> x : ℝ
  --> ⊢ ‖Complex.exp ((z + h) * ↑x - ↑x ^ 2) - Complex.exp (z * ↑x - ↑x ^ 2) - h * (↑x * Complex.exp (z * ↑x - ↑x ^ 2))‖ ≤ rexp ((‖z‖ + 3) * |x| - x ^ 2) * ‖h ^ 2‖
  refine le_trans (congrArg _ ?_).le ((norm_mul_le_of_le (n z x) (Complex.norm_exp_sub_sum_le_norm_mul_exp (h * x) 2)).trans ?_)
  --> ⊢ … = Complex.exp (z * ↑x - ↑x ^ 2) * (Complex.exp (h * ↑x) - ∑ m ∈ Finset.range 2, (h * ↑x) ^ m / ↑m.factorial)
  · simp [Finset.sum_range_succ, add_mul, add_sub_right_comm, Complex.exp_add]; /-> ⊢ Complex.exp (z * ↑x - ↑x ^ 2) * Complex.exp (h * ↑x) - Complex.exp (z * ↑x - ↑x ^ 2) - … = Complex.exp (z * ↑x - ↑x ^ 2) * (Complex.exp (h * ↑x) - (1 + h * ↑x)) -/ ring
  --> ⊢ rexp (‖z‖ * |x| - x ^ 2) * (‖h * ↑x‖ ^ 2 * rexp ‖h * ↑x‖) ≤ rexp ((‖z‖ + 3) * |x| - x ^ 2) * ‖h ^ 2‖
  grw [norm_mul, mul_pow, mul_le_of_le_one_left (norm_nonneg _) (mem_closedBall_zero_iff.1 h1), pow_le_pow_left₀ (norm_nonneg _) (l x) 2]
  --> ⊢ rexp (‖z‖ * |x| - x ^ 2) * (‖h‖ ^ 2 * rexp |x| ^ 2 * rexp ‖↑x‖) ≤ rexp ((‖z‖ + 3) * |x| - x ^ 2) * ‖h ^ 2‖
  rw [show (‖z‖ + 3) * |x| - x ^ 2 = ‖z‖ * |x| - x ^ 2 + |x| + |x| + |x| by ring]
  --> ⊢ … ≤ rexp (‖z‖ * |x| - x ^ 2 + |x| + |x| + |x|) * ‖h ^ 2‖
  simp only [exp_add, Complex.norm_real, norm_eq_abs, norm_pow]; /-> ⊢ rexp (‖z‖ * |x| - x ^ 2) * (‖h‖ ^ 2 * rexp |x| ^ 2 * rexp |x|) ≤ rexp (‖z‖ * |x| - x ^ 2) * rexp |x| * rexp |x| * rexp |x| * ‖h‖ ^ 2 -/ linarith

lemma integral_bell_tilt (z : ℂ) : ∫ x : ℝ, (z * x - x ^ 2).exp = √ϖ * (z ^ 2 / 4).exp := by
  let F (z : ℂ) := (∫ x : ℝ, (z * x - x ^ 2).exp) * (-(z * z / 4)).exp
  have d : Differentiable ℂ F := differentiable_bell.mul fun z =>
    (Complex.hasDerivAt_exp _).differentiableAt.comp z ((differentiableAt_id.mul differentiableAt_id).div_const 4).neg
  have s (z : ℂ) (t : ℝ) : F (z + t) = F z := by
    simp only [F, ← integral_mul_const, ← Complex.exp_add]
    --> ⊢ ∫ (a : ℝ), Complex.exp ((z + ↑t) * ↑a - ↑a ^ 2 + -((z + ↑t) * (z + ↑t) / 4)) = ∫ (a : ℝ), Complex.exp (z * ↑a - ↑a ^ 2 + -(z * z / 4))
    rw [← integral_add_right_eq_self _ (t / 2)]
    --> ⊢ ∫ (x : ℝ), Complex.exp ((z + ↑t) * ↑(x + t / 2) - ↑(x + t / 2) ^ 2 + -((z + ↑t) * (z + ↑t) / 4)) ∂volume = …
    congr! 3; push_cast; /-> ⊢ (z + ↑t) * (↑x✝ + ↑t / 2) - (↑x✝ + ↑t / 2) ^ 2 + -((z + ↑t) * (z + ↑t) / 4) = z * ↑x✝ - ↑x✝ ^ 2 + -(z * z / 4) -/ ring
  have := is_const_of_deriv_eq_zero d (fun z => by simpa [s] using ((d _).hasDerivAt.comp_const_add z (0 : ℝ)).comp_ofReal.deriv.symm) z 0
  --> this : F z = F 0
  simpa [F, ← integral_bell, ← integral_complex_ofReal, sq, Complex.exp_neg, mul_inv_eq_iff_eq_mul₀] using this

lemma integral_bells {κ : Type} [Fintype κ] {a : κ → ℝ} (ha : ∀ i, 0 < a i) (b : κ → ℂ) :
    ∫ h : κ → ℝ, (-∑ i, a i * (h i : ℂ) ^ 2 + ∑ i, b i * h i).exp = ∏ i, (√ϖ / √(a i) : ℂ) * (b i ^ 2 / (4 * a i)).exp := by
  simp only [neg_add_eq_sub, ← Finset.sum_sub_distrib, Complex.exp_sum]
  --> ⊢ ∫ (h : κ → ℝ), ∏ x, Complex.exp (b x * ↑(h x) - ↑(a x) * ↑(h x) ^ 2) = …
  refine (integral_fintype_prod_volume_eq_prod fun i (x : ℝ) => (b i * x - a i * x ^ 2).exp).trans (Finset.prod_congr rfl fun i _ => ?_)
  --> i : κ;  x✝ : i ∈ Finset.univ
  --> ⊢ ∫ (x : ℝ), Complex.exp (b i * ↑x - ↑(a i) * ↑x ^ 2) = ↑√ϖ / ↑√(a i) * Complex.exp (b i ^ 2 / (4 * ↑(a i)))
  obtain ⟨r, h, e⟩ : ∃ r > 0, r ^ 2 = a i := ⟨_, sqrt_pos.2 (ha i), sq_sqrt (ha i).le⟩
  have k := integral_map (μ := volume) (φ := (r * ·)) (f := fun x : ℝ => (b i / r * x - x ^ 2).exp) (by fun_prop) (by fun_prop)
  --> k : ∫ (y : ℝ), Complex.exp (b i / ↑r * ↑y - ↑y ^ 2) ∂Measure.map (fun x => r * x) volume = ∫ (x : ℝ), Complex.exp (b i / ↑r * ↑(r * x) - ↑(r * x) ^ 2)
  rw [map_volume_mul_left h.ne', integral_smul_measure, integral_bell_tilt] at k
  --> k : (ENNReal.ofReal |r⁻¹|).toReal • (↑√ϖ * Complex.exp ((b i / ↑r) ^ 2 / 4)) = …
  convert k.symm using 1 <;> simp [← e, h.le, h.ne', abs_of_pos h, ← mul_assoc, mul_pow]
  --> ⊢ ↑√ϖ / ↑r * Complex.exp (b i ^ 2 / (4 * ↑r ^ 2)) = (↑r)⁻¹ * ↑√ϖ * Complex.exp ((b i / ↑r) ^ 2 / 4)
  ring_nf
end Probe
end Ising
end

section -- Probe.Gauss
/-! The Laplace transform of a quadratic form in variables whose characteristic function is nearly below a Gaussian one. -/

namespace Ising.Probe
open MeasureTheory Matrix Real

variable {ι κ : Type} [Fintype κ] [DecidableEq κ] {p δ : ℝ} {B : Matrix κ κ ℝ}

def Coercive (p : ℝ) (B : Matrix κ κ ℝ) : Prop := B.IsHermitian ∧ ∀ h, p * (h ⬝ᵥ h) ≤ h ⬝ᵥ B *ᵥ h

omit [DecidableEq κ] in
lemma Coercive.posDef (hB : Coercive p B) (hp : 0 < p) : B.PosDef :=
  .of_dotProduct_mulVec_pos hB.1 fun x hx =>
    (mul_pos hp (dotProduct_star_self_pos_iff.2 hx)).trans_le (hB.2 x)

omit [DecidableEq κ] in
lemma quad_add_vecMulVec (B : Matrix κ κ ℝ) (u h : κ → ℝ) :
    h ⬝ᵥ (B + vecMulVec u u) *ᵥ h = h ⬝ᵥ B *ᵥ h + (u ⬝ᵥ h) ^ 2 := by
  simp [add_mulVec, vecMulVec_mulVec, dotProduct_comm h u, sq]

omit [DecidableEq κ] in
lemma Coercive.add (hB : Coercive p B) (u : κ → ℝ) : Coercive p (B + vecMulVec u u) :=
  ⟨hB.1.add (by simp [IsHermitian]), fun h => by
    --> ⊢ p * h ⬝ᵥ h ≤ h ⬝ᵥ (B + vecMulVec u u) *ᵥ h
    rw [quad_add_vecMulVec]; /-> ⊢ p * h ⬝ᵥ h ≤ h ⬝ᵥ B *ᵥ h + (u ⬝ᵥ h) ^ 2 -/ linarith [hB.2 h, sq_nonneg (u ⬝ᵥ h)]⟩

lemma exists_factor (hB : B.PosDef) : ∃ C : Matrix κ κ ℝ, Cᵀ * C = B := by
  obtain ⟨a, p, U, -, o, e⟩ := exists_diagonal (M := B) hB.1
  --> a : κ → ℝ;  p : B.PosSemidef → ∀ (i : κ), 0 ≤ a i;  U : Matrix κ κ ℝ;  o : U * Uᵀ = 1
  --> e : Uᵀ * B * U = diagonal a
  refine ⟨diagonal (fun i => √(a i)) * Uᵀ, ?_⟩
  --> ⊢ ((diagonal fun i => √(a i)) * Uᵀ)ᵀ * ((diagonal fun i => √(a i)) * Uᵀ) = B
  rw [transpose_mul, mul_assoc, ← mul_assoc _ _ Uᵀ, diagonal_transpose, diagonal_mul_diagonal]
  --> ⊢ Uᵀᵀ * ((diagonal fun i => √(a i) * √(a i)) * Uᵀ) = B
  simp only [mul_self_sqrt (p hB.posSemidef _), ← e, mul_assoc, o, mul_one, transpose_transpose]
  --> ⊢ U * (Uᵀ * B) = B
  rw [← mul_assoc, o, one_mul]

lemma det_pos (hB : B.PosDef) : 0 < B.det := by
  obtain ⟨C, rfl⟩ := exists_factor hB
  --> C : Matrix κ κ ℝ;  hB : (Cᵀ * C).PosDef  ⊢ 0 < (Cᵀ * C).det
  simpa using ((isUnit_iff_isUnit_det _).1 hB.isUnit).ne_zero

lemma integral_exp_neg_quad (hB : B.PosDef) :
    ∫ h : κ → ℝ, exp (-(h ⬝ᵥ B *ᵥ h)) = √ϖ ^ Fintype.card κ / √B.det := by
  have hd := det_pos hB
  --> hd : 0 < B.det
  obtain ⟨C, rfl⟩ := exists_factor hB
  --> C : Matrix κ κ ℝ;  hB : (Cᵀ * C).PosDef;  hd : 0 < (Cᵀ * C).det
  --> ⊢ ∫ (h : κ → ℝ), rexp (-(h ⬝ᵥ (Cᵀ * C) *ᵥ h)) = √ϖ ^ Fintype.card κ / √(Cᵀ * C).det
  rw [det_mul, det_transpose] at hd ⊢
  --> hd : 0 < C.det * C.det
  --> ⊢ ∫ (h : κ → ℝ), rexp (-(h ⬝ᵥ (Cᵀ * C) *ᵥ h)) = √ϖ ^ Fintype.card κ / √(C.det * C.det)
  have hC : C.det ≠ 0 := fun h => by simp [h] at hd
  have h1 : ∫ h : κ → ℝ, exp (-(h ⬝ᵥ h)) = √ϖ ^ Fintype.card κ := by
    simp only [dotProduct, ← Finset.sum_neg_distrib, exp_sum]
    --> ⊢ ∫ (h : κ → ℝ), ∏ x, rexp (-(h x * h x)) = √ϖ ^ Fintype.card κ
    rw [integral_fintype_prod_volume_eq_pow fun x : ℝ => exp (-(x * x))]
    --> ⊢ (∫ (x : ℝ), rexp (-(x * x))) ^ Fintype.card κ = √ϖ ^ Fintype.card κ
    congr 1
    --> ⊢ ∫ (x : ℝ), rexp (-(x * x)) = √ϖ
    simpa [sq] using integral_bell
  have h2 := integral_map (μ := volume) (φ := toLin' C) (f := fun h => exp (-(h ⬝ᵥ h)))
    (LinearMap.continuous_on_pi _).aemeasurable (by fun_prop)
  --> h2 : ∫ (y : κ → ℝ), rexp (-(y ⬝ᵥ y)) ∂Measure.map (⇑(toLin' C)) volume = ∫ (x : κ → ℝ), rexp (-((toLin' C) x ⬝ᵥ (toLin' C) x))
  rw [map_matrix_volume_pi_eq_smul_volume_pi hC, integral_smul_measure, h1,
    ENNReal.toReal_ofReal (abs_nonneg _), abs_inv, smul_eq_mul, inv_mul_eq_div] at h2
  --> h2 : √ϖ ^ Fintype.card κ / |C.det| = ∫ (x : κ → ℝ), rexp (-((toLin' C) x ⬝ᵥ (toLin' C) x))
  rw [sqrt_mul_self_eq_abs, h2]
  --> ⊢ ∫ (h : κ → ℝ), rexp (-(h ⬝ᵥ (Cᵀ * C) *ᵥ h)) = ∫ (x : κ → ℝ), rexp (-((toLin' C) x ⬝ᵥ (toLin' C) x))
  simp only [← mulVec_mulVec, dotProduct_mulVec _ Cᵀ, vecMul_transpose, toLin'_apply]

lemma Coercive.det_add_le (hB : Coercive p B) (hp : 0 < p) (u : κ → ℝ) :
    (B + vecMulVec u u).det ≤ B.det * (1 + u ⬝ᵥ u / p) := by
  obtain ⟨w, hw⟩ := mulVec_surjective_iff_isUnit.2 (hB.posDef hp).isUnit u
  --> w : κ → ℝ;  hw : B *ᵥ w = u
  have e : B + vecMulVec u u = B * (1 + vecMulVec w u) := by rw [mul_add, mul_one, mul_vecMulVec, hw]
  rw [e, det_mul, vecMulVec_eq Unit, det_one_add_replicateCol_mul_replicateRow]
  --> ⊢ B.det * (1 + u ⬝ᵥ w) ≤ B.det * (1 + u ⬝ᵥ u / p)
  have := det_pos (hB.posDef hp)
  --> this : 0 < B.det
  gcongr
  --> ⊢ u ⬝ᵥ w ≤ u ⬝ᵥ u / p
  have h1 := mul_le_mul_of_nonneg_left (hB.2 w) hp.le
  --> h1 : p * (p * w ⬝ᵥ w) ≤ p * w ⬝ᵥ B *ᵥ w
  have h2 := dotProduct_star_self_nonneg (u - p • w)
  --> h2 : 0 ≤ star (u - p • w) ⬝ᵥ (u - p • w)
  simp only [star_trivial, sub_dotProduct, dotProduct_sub, smul_dotProduct, dotProduct_smul, smul_eq_mul, hw,
    dotProduct_comm w u] at h1 h2
  --> h1 : p * (p * w ⬝ᵥ w) ≤ p * u ⬝ᵥ w;  h2 : 0 ≤ u ⬝ᵥ u - p * u ⬝ᵥ w - p * (u ⬝ᵥ w - p * w ⬝ᵥ w)
  rw [le_div_iff₀ hp]
  --> ⊢ u ⬝ᵥ w * p ≤ u ⬝ᵥ u
  linarith

/-- Erasing each factor with probability `δ` changes a Gaussian integral by a factor close to 1. -/
lemma erasure (hp : 0 < p) (h0 : 0 ≤ δ) (h1 : δ ≤ 1) (u : ι → κ → ℝ) (S : Finset ι) (hB : Coercive p B) :
    Integrable (fun h => exp (-(h ⬝ᵥ B *ᵥ h)) * ∏ n ∈ S, ((1 - δ) * exp (-(u n ⬝ᵥ h) ^ 2) + δ)) ∧
    ∫ h, exp (-(h ⬝ᵥ B *ᵥ h)) * ∏ n ∈ S, ((1 - δ) * exp (-(u n ⬝ᵥ h) ^ 2) + δ) ≤
      exp (∑ n ∈ S, δ * (u n ⬝ᵥ u n / p / 2)) * √ϖ ^ Fintype.card κ *
        (√(B + ∑ n ∈ S, vecMulVec (u n) (u n)).det)⁻¹ := by
  classical
  induction S using Finset.induction_on generalizing B with
  | empty =>
    --> ⊢ Integrable (fun h => rexp (-(h ⬝ᵥ B *ᵥ h)) * ∏ n ∈ ∅, …) volume ∧ ∫ (h : κ → ℝ), rexp (-(h ⬝ᵥ B *ᵥ h)) * ∏ n ∈ ∅, … ≤ rexp (∑ n ∈ ∅, δ * (u n ⬝ᵥ u n / p / 2)) * √ϖ ^ Fintype.card κ * (√(B + ∑ n ∈ ∅, vecMulVec (u n) (u n)).det)⁻¹
    have e := integral_exp_neg_quad (hB.posDef hp)
    --> e : ∫ (h : κ → ℝ), rexp (-(h ⬝ᵥ B *ᵥ h)) = √ϖ ^ Fintype.card κ / √B.det
    have := det_pos (hB.posDef hp)
    --> this : 0 < B.det
    simp only [Finset.prod_empty, mul_one, Finset.sum_empty, exp_zero, one_mul, add_zero]
    --> ⊢ Integrable (fun h => rexp (-(h ⬝ᵥ B *ᵥ h))) volume ∧ ∫ (h : κ → ℝ), rexp (-(h ⬝ᵥ B *ᵥ h)) ≤ √ϖ ^ Fintype.card κ * (√B.det)⁻¹
    exact ⟨.of_integral_ne_zero (by rw [e]; positivity), e.le⟩
  | insert m S hm ih =>
    --> m : ι;  hm : m ∉ S
    --> ih : ∀ {B : Matrix κ κ ℝ}, Coercive p B → Integrable (fun h => rexp (-(h ⬝ᵥ B *ᵥ h)) * ∏ n ∈ S, ((1 - δ) * rexp (-(u n ⬝ᵥ h) ^ 2) + δ)) volume ∧ ∫ (h : κ → ℝ), rexp (-(h ⬝ᵥ B *ᵥ h)) * ∏ n ∈ S, ((1 - δ) * rexp (-(u n ⬝ᵥ h) ^ 2) + δ) ≤ rexp (∑ n ∈ S, δ * (u n ⬝ᵥ u n / p / 2)) * √ϖ ^ Fintype.card κ * (√(B + ∑ n ∈ S, vecMulVec (u n) (u n)).det)⁻¹
    --> ⊢ Integrable (fun h => rexp (-(h ⬝ᵥ B *ᵥ h)) * ∏ n ∈ insert m S, …) volume ∧ ∫ (h : κ → ℝ), rexp (-(h ⬝ᵥ B *ᵥ h)) * ∏ n ∈ insert m S, … ≤ rexp (∑ n ∈ insert m S, δ * (u n ⬝ᵥ u n / p / 2)) * √ϖ ^ Fintype.card κ * (√(B + ∑ n ∈ insert m S, vecMulVec (u n) (u n)).det)⁻¹
    obtain ⟨i0, b0⟩ := ih hB
    --> i0 : Integrable (fun h => rexp (-(h ⬝ᵥ B *ᵥ h)) * ∏ n ∈ S, ((1 - δ) * rexp (-(u n ⬝ᵥ h) ^ 2) + δ)) volume
    --> b0 : ∫ (h : κ → ℝ), rexp (-(h ⬝ᵥ B *ᵥ h)) * ∏ n ∈ S, ((1 - δ) * rexp (-(u n ⬝ᵥ h) ^ 2) + δ) ≤ rexp (∑ n ∈ S, δ * (u n ⬝ᵥ u n / p / 2)) * √ϖ ^ Fintype.card κ * (√(B + ∑ n ∈ S, vecMulVec (u n) (u n)).det)⁻¹
    obtain ⟨i1, b1⟩ := ih (hB.add (u m))
    --> i1 : Integrable (fun h => rexp (-(h ⬝ᵥ (B + vecMulVec (u m) (u m)) *ᵥ h)) * ∏ n ∈ S, ((1 - δ) * rexp (-(u n ⬝ᵥ h) ^ 2) + δ)) volume
    --> b1 : ∫ (h : κ → ℝ), rexp (-(h ⬝ᵥ (B + vecMulVec (u m) (u m)) *ᵥ h)) * ∏ n ∈ S, ((1 - δ) * rexp (-(u n ⬝ᵥ h) ^ 2) + δ) ≤ rexp (∑ n ∈ S, δ * (u n ⬝ᵥ u n / p / 2)) * √ϖ ^ Fintype.card κ * (√(B + vecMulVec (u m) (u m) + ∑ n ∈ S, vecMulVec (u n) (u n)).det)⁻¹
    have e (h : κ → ℝ) (x : ℝ) : exp (-(h ⬝ᵥ B *ᵥ h)) * (((1 - δ) * exp (-(u m ⬝ᵥ h) ^ 2) + δ) * x) =
        (1 - δ) * (exp (-(h ⬝ᵥ (B + vecMulVec (u m) (u m)) *ᵥ h)) * x) + δ * (exp (-(h ⬝ᵥ B *ᵥ h)) * x) := by
      rw [quad_add_vecMulVec, neg_add, exp_add]; /-> ⊢ … = (1 - δ) * (rexp (-(h ⬝ᵥ B *ᵥ h)) * rexp (-(u m ⬝ᵥ h) ^ 2) * x) + δ * (rexp (-(h ⬝ᵥ B *ᵥ h)) * x) -/ ring
    simp only [Finset.prod_insert hm, Finset.sum_insert hm, e]
    refine ⟨(i1.const_mul _).add (i0.const_mul _), ?_⟩
    --> ⊢ ∫ (h : κ → ℝ), (1 - δ) * (rexp (-(h ⬝ᵥ (B + vecMulVec (u m) (u m)) *ᵥ h)) * ∏ n ∈ S, …) + δ * (rexp (-(h ⬝ᵥ B *ᵥ h)) * ∏ n ∈ S, …) ≤ rexp (δ * (u m ⬝ᵥ u m / p / 2) + ∑ n ∈ S, δ * (u n ⬝ᵥ u n / p / 2)) * √ϖ ^ Fintype.card κ * (√(B + (vecMulVec (u m) (u m) + ∑ n ∈ S, vecMulVec (u n) (u n))).det)⁻¹
    rw [integral_add (i1.const_mul _) (i0.const_mul _), integral_const_mul, integral_const_mul]
    --> ⊢ ((1 - δ) * ∫ (a : κ → ℝ), rexp (-(a ⬝ᵥ (B + vecMulVec (u m) (u m)) *ᵥ a)) * ∏ n ∈ S, ((1 - δ) * rexp (-(u n ⬝ᵥ a) ^ 2) + δ)) + δ * ∫ (a : κ → ℝ), rexp (-(a ⬝ᵥ B *ᵥ a)) * ∏ n ∈ S, ((1 - δ) * rexp (-(u n ⬝ᵥ a) ^ 2) + δ) ≤ …
    have h2 : 0 ≤ 1 - δ := by linarith
    grw [b0, b1]
    --> ⊢ (1 - δ) * (rexp (∑ n ∈ S, δ * (u n ⬝ᵥ u n / p / 2)) * √ϖ ^ Fintype.card κ * (√(B + vecMulVec (u m) (u m) + ∑ n ∈ S, vecMulVec (u n) (u n)).det)⁻¹) + δ * (rexp (∑ n ∈ S, δ * (u n ⬝ᵥ u n / p / 2)) * √ϖ ^ Fintype.card κ * (√(B + ∑ n ∈ S, vecMulVec (u n) (u n)).det)⁻¹) ≤ …
    have hA (S : Finset ι) : Coercive p (B + ∑ n ∈ S, vecMulVec (u n) (u n)) := by
      induction S using Finset.induction_on with
      --> hm : m ∉ S
      --> ih : ∀ {B : Matrix κ κ ℝ}, Coercive p B → Integrable (fun h => rexp (-(h ⬝ᵥ B *ᵥ h)) * ∏ n ∈ S, …) volume ∧ ∫ (h : κ → ℝ), rexp (-(h ⬝ᵥ B *ᵥ h)) * ∏ n ∈ S, … ≤ rexp (∑ n ∈ S, δ * (u n ⬝ᵥ u n / p / 2)) * √ϖ ^ Fintype.card κ * (√(B + ∑ n ∈ S, vecMulVec (u n) (u n)).det)⁻¹
      --> i0 : Integrable (fun h => rexp (-(h ⬝ᵥ B *ᵥ h)) * ∏ n ∈ S, ((1 - δ) * rexp (-(u n ⬝ᵥ h) ^ 2) + δ)) volume
      --> b0 : ∫ (h : κ → ℝ), rexp (-(h ⬝ᵥ B *ᵥ h)) * ∏ n ∈ S, … ≤ rexp (∑ n ∈ S, δ * (u n ⬝ᵥ u n / p / 2)) * √ϖ ^ Fintype.card κ * (√(B + ∑ n ∈ S, vecMulVec (u n) (u n)).det)⁻¹
      --> i1 : Integrable (fun h => … * ∏ n ∈ S, …) volume
      --> b1 : ∫ (h : κ → ℝ), … * ∏ n ∈ S, … ≤ rexp (∑ n ∈ S, δ * (u n ⬝ᵥ u n / p / 2)) * √ϖ ^ Fintype.card κ * (√(B + vecMulVec (u m) (u m) + ∑ n ∈ S, vecMulVec (u n) (u n)).det)⁻¹
      --> ⊢ Coercive p (B + ∑ n ∈ ∅, vecMulVec (u n) (u n))
      | empty => simpa
      --> hm✝ : m✝ ∉ S✝
      --> i1 : Integrable (fun h => rexp (-(h ⬝ᵥ (B + vecMulVec (u m✝) (u m✝)) *ᵥ h)) * …) volume
      --> b1 : ∫ (h : κ → ℝ), rexp (-(h ⬝ᵥ (B + vecMulVec (u m✝) (u m✝)) *ᵥ h)) * … ≤ … * (√(B + vecMulVec (u m✝) (u m✝) + ∑ n ∈ S✝, vecMulVec (u n) (u n)).det)⁻¹
      --> e : ∀ (h : κ → ℝ) (x : ℝ), rexp (-(h ⬝ᵥ B *ᵥ h)) * (((1 - δ) * rexp (-(u m✝ ⬝ᵥ h) ^ 2) + δ) * x) = (1 - δ) * (rexp (-(h ⬝ᵥ (B + vecMulVec (u m✝) (u m✝)) *ᵥ h)) * x) + δ * (rexp (-(h ⬝ᵥ B *ᵥ h)) * x)
      --> hm : m ∉ S;  ih : Coercive p (B + ∑ n ∈ S, vecMulVec (u n) (u n))
      --> ⊢ Coercive p (B + ∑ n ∈ insert m S, vecMulVec (u n) (u n))
      | insert m S hm ih => rw [Finset.sum_insert hm, ← add_assoc, add_right_comm]; /-> ⊢ Coercive p (B + ∑ x ∈ S, vecMulVec (u x) (u x) + vecMulVec (u m) (u m)) -/ exact ih.add _
    rw [← add_assoc, add_right_comm B, exp_add]
    --> ⊢ (1 - δ) * (… * (√(B + ∑ n ∈ S, vecMulVec (u n) (u n) + vecMulVec (u m) (u m)).det)⁻¹) + … ≤ rexp (δ * (u m ⬝ᵥ u m / p / 2)) * rexp (∑ n ∈ S, δ * (u n ⬝ᵥ u n / p / 2)) * √ϖ ^ Fintype.card κ * (√(B + ∑ n ∈ S, vecMulVec (u n) (u n) + vecMulVec (u m) (u m)).det)⁻¹
    replace hA := hA S
    --> hA : Coercive p (B + ∑ n ∈ S, vecMulVec (u n) (u n))
    generalize B + ∑ n ∈ S, vecMulVec (u n) (u n) = A at hA
    --> A : Matrix κ κ ℝ;  hA : Coercive p A
    --> ⊢ (1 - δ) * (… * (√(A + vecMulVec (u m) (u m)).det)⁻¹) + δ * (… * (√A.det)⁻¹) ≤ … * (√(A + vecMulVec (u m) (u m)).det)⁻¹
    have d0 := det_pos (hA.posDef hp)
    --> d0 : 0 < A.det
    have d1 := det_pos ((hA.add (u m)).posDef hp)
    --> d1 : 0 < (A + vecMulVec (u m) (u m)).det
    have d2 := hA.det_add_le hp (u m)
    --> d2 : (A + vecMulVec (u m) (u m)).det ≤ A.det * (1 + u m ⬝ᵥ u m / p)
    have hx : 0 ≤ u m ⬝ᵥ u m / p := div_nonneg (dotProduct_star_self_nonneg _) hp.le
    generalize u m ⬝ᵥ u m / p = x at *
    --> x : ℝ;  d2 : (A + vecMulVec (u m) (u m)).det ≤ A.det * (1 + x);  hx : 0 ≤ x
    --> ⊢ … ≤ rexp (δ * (x / 2)) * … * √ϖ ^ Fintype.card κ * …
    generalize (A + vecMulVec (u m) (u m)).det = D at *
    --> D : ℝ;  d1 : 0 < D;  d2 : D ≤ A.det * (1 + x)  ⊢ (1 - δ) * (… * (√D)⁻¹) + … ≤ … * (√D)⁻¹
    have d3 : (√A.det)⁻¹ ≤ (1 + x / 2) * (√D)⁻¹ := by
      rw [le_mul_inv_iff₀ (by positivity), inv_mul_le_iff₀ (by positivity), sqrt_le_left (by positivity),
        mul_pow, sq_sqrt d0.le]
      --> ⊢ D ≤ A.det * (1 + x / 2) ^ 2
      exact d2.trans (by gcongr; /-> ⊢ 1 + x ≤ (1 + x / 2) ^ 2 -/ linarith [sq_nonneg x])
    grw [d3, ← add_one_le_exp (δ * (x / 2))]
    --> ⊢ … + δ * (… * ((1 + x / 2) * (√D)⁻¹)) ≤ (δ * (x / 2) + 1) * … * √ϖ ^ Fintype.card κ * (√D)⁻¹
    exact le_of_eq (by ring)

omit [DecidableEq κ] in
lemma hubbard (b : κ → ℝ) :
    ∫ h : κ → ℝ, (exp (-(h ⬝ᵥ h)) : ℝ) * Complex.exp (Complex.I * (b ⬝ᵥ h : ℝ)) =
      (√ϖ ^ Fintype.card κ * exp (-∑ i, b i ^ 2 / 4) : ℝ) := by
  convert integral_bells (a := fun _ : κ => 1) (by simp)
    (fun i => Complex.I * b i) using 1
  --> ⊢ … = ∫ (h : κ → ℝ), Complex.exp (-∑ i, ↑1 * ↑(h i) ^ 2 + ∑ i, Complex.I * ↑(b i) * ↑(h i))
  · simp [← Complex.exp_add, dotProduct, sq, Finset.mul_sum, mul_assoc]
  --> ⊢ … = ∏ i, ↑√ϖ / ↑√1 * Complex.exp ((Complex.I * ↑(b i)) ^ 2 / (4 * ↑1))
  · simp [Finset.prod_mul_distrib, ← Complex.exp_sum, mul_pow, neg_div]

theorem laplace_le [Fintype ι] {Ω : Type} [MeasurableSpace Ω] {μ : Measure Ω} [IsProbabilityMeasure μ]
    {g : ι → Ω → ℝ} (hg : ∀ n, Measurable (g n)) {v c : ℝ} (hp : 0 < p) (h0 : 0 ≤ δ) (h1 : δ ≤ 1)
    (hv : 0 ≤ v) (hc : 0 ≤ c)
    (hφ : ∀ θ : ι → ℝ, ‖∫ d, Complex.exp (Complex.I * (∑ n, θ n * g n d : ℝ)) ∂μ‖ ≤
      ∏ n, exp (c * θ n ^ 2) * ((1 - δ) * exp (-((v + c) * θ n ^ 2)) + δ))
    (u : ι → κ → ℝ) (hu : ∀ i j, ∑ n, u n i * u n j = if i = j then 1 else 0)
    (t : κ → ℝ) (ht : ∀ i, p ≤ 1 - c * t i ^ 2) :
    ∫ d, exp (-∑ i, (t i * ∑ n, u n i * g n d) ^ 2 / 4) ∂μ ≤
      exp (∑ i, (δ * (v + c) / p * t i ^ 2 - log (1 + v * t i ^ 2)) / 2) := by
  let w (n : ι) (i : κ) := u n i * t i
  have hw : ∑ n, vecMulVec (w n) (w n) = diagonal fun i => t i ^ 2 := by
    ext i j
    --> i j : κ  ⊢ (∑ n, vecMulVec (w n) (w n)) i j = diagonal (fun i => t i ^ 2) i j
    simp only [Matrix.sum_apply, vecMulVec_apply, w, mul_mul_mul_comm _ (t i), ← Finset.sum_mul, hu, diagonal_apply]
    --> ⊢ (if i = j then 1 else 0) * (t i * t j) = if i = j then t i ^ 2 else 0
    split_ifs with h <;> simp [h, sq]
  have hw2 (h : κ → ℝ) : ∑ n, (w n ⬝ᵥ h) ^ 2 = ∑ i, h i * (t i ^ 2 * h i) := by
    have := fun n => quad_add_vecMulVec 0 (w n) h
    --> this : ∀ (n : ι), h ⬝ᵥ (0 + vecMulVec (w n) (w n)) *ᵥ h = h ⬝ᵥ 0 *ᵥ h + (w n ⬝ᵥ h) ^ 2
    simp only [zero_add, zero_mulVec, dotProduct_zero] at this
    --> this : ∀ (n : ι), h ⬝ᵥ vecMulVec (w n) (w n) *ᵥ h = (w n ⬝ᵥ h) ^ 2
    simp only [← this, ← dotProduct_sum, ← sum_mulVec, hw]
    --> ⊢ h ⬝ᵥ (diagonal fun i => t i ^ 2) *ᵥ h = ∑ i, h i * (t i ^ 2 * h i)
    simp [dotProduct, mulVec_diagonal]
  have hB : Coercive p (diagonal fun i => 1 - c * t i ^ 2) := ⟨isHermitian_diagonal _, fun h => by
    --> h : κ → ℝ  ⊢ p * h ⬝ᵥ h ≤ h ⬝ᵥ (diagonal fun i => 1 - c * t i ^ 2) *ᵥ h
    simp only [dotProduct, mulVec_diagonal, Finset.mul_sum]
    --> ⊢ ∑ i, p * (h i * h i) ≤ ∑ x, h x * ((1 - c * t x ^ 2) * h x)
    exact Finset.sum_le_sum fun i _ => by linarith [mul_le_mul_of_nonneg_left (ht i) (sq_nonneg (h i))]⟩
  obtain ⟨hi, hb⟩ := erasure hp h0 h1 (fun n => √(v + c) • w n) .univ hB
  --> hi : Integrable (fun h => rexp (-(h ⬝ᵥ (diagonal fun i => 1 - c * t i ^ 2) *ᵥ h)) * ∏ n, ((1 - δ) * rexp (-(√(v + c) • w n ⬝ᵥ h) ^ 2) + δ)) volume
  --> hb : ∫ (h : κ → ℝ), rexp (-(h ⬝ᵥ (diagonal fun i => 1 - c * t i ^ 2) *ᵥ h)) * ∏ n, ((1 - δ) * rexp (-(√(v + c) • w n ⬝ᵥ h) ^ 2) + δ) ≤ rexp (∑ n, δ * (√(v + c) • w n ⬝ᵥ √(v + c) • w n / p / 2)) * √ϖ ^ Fintype.card κ * (√((diagonal fun i => 1 - c * t i ^ 2) + ∑ n, vecMulVec (√(v + c) • w n) (√(v + c) • w n)).det)⁻¹
  have hvc : √(v + c) * √(v + c) = v + c := mul_self_sqrt (by positivity)
  have hG : Integrable fun h : κ → ℝ => exp (-(h ⬝ᵥ h)) := .of_integral_ne_zero (by
    --> ⊢ ∫ (a : κ → ℝ), rexp (-(a ⬝ᵥ a)) ≠ 0
    have := integral_exp_neg_quad (κ := κ) .one
    --> this : ∫ (h : κ → ℝ), rexp (-(h ⬝ᵥ 1 *ᵥ h)) = √ϖ ^ Fintype.card κ / √(det 1)
    simp only [one_mulVec, det_one] at this
    --> this : ∫ (h : κ → ℝ), rexp (-(h ⬝ᵥ h)) = √ϖ ^ Fintype.card κ / √1
    rw [this]; /-> ⊢ √ϖ ^ Fintype.card κ / √1 ≠ 0 -/ positivity)
  refine le_of_mul_le_mul_left ((le_trans ?_ hb).trans_eq ?_) (by positivity : 0 < √ϖ ^ Fintype.card κ)
  --> ⊢ √ϖ ^ Fintype.card κ * … ≤ ∫ (h : κ → ℝ), rexp (-(h ⬝ᵥ (diagonal fun i => 1 - c * t i ^ 2) *ᵥ h)) * ∏ n, ((1 - δ) * rexp (-(√(v + c) • w n ⬝ᵥ h) ^ 2) + δ)
  · rw [← integral_const_mul]
    --> ⊢ ∫ (a : Ω), √ϖ ^ Fintype.card κ * rexp (-∑ i, (t i * ∑ n, u n i * g n a) ^ 2 / 4) ∂μ ≤ …
    refine (le_norm_self _).trans ?_
    --> ⊢ ‖∫ (a : Ω), √ϖ ^ Fintype.card κ * rexp (-∑ i, (t i * ∑ n, u n i * g n a) ^ 2 / 4) ∂μ‖ ≤ ∫ (h : κ → ℝ), rexp (-(h ⬝ᵥ (diagonal fun i => 1 - c * t i ^ 2) *ᵥ h)) * ∏ n, ((1 - δ) * rexp (-(√(v + c) • w n ⬝ᵥ h) ^ 2) + δ)
    rw [← Complex.norm_real, ← integral_complex_ofReal]
    --> ⊢ ‖∫ (x : Ω), ↑(√ϖ ^ Fintype.card κ * rexp (-∑ i, (t i * ∑ n, u n i * g n x) ^ 2 / 4)) ∂μ‖ ≤ …
    simp only [← hubbard]
    --> ⊢ ‖∫ (x : Ω), ∫ (h : κ → ℝ), ↑(rexp (-(h ⬝ᵥ h))) * Complex.exp (Complex.I * ↑((fun i => t i * ∑ n, u n i * g n x) ⬝ᵥ h)) ∂μ‖ ≤ …
    rw [integral_integral_swap]
    --> ⊢ ‖∫ (y : κ → ℝ), ∫ (x : Ω), ↑(rexp (-(y ⬝ᵥ y))) * Complex.exp (Complex.I * ↑((fun i => t i * ∑ n, u n i * g n x) ⬝ᵥ y)) ∂μ‖ ≤ …
    · refine norm_integral_le_of_norm_le hi (.of_forall fun h => ?_)
      --> h : κ → ℝ
      --> ⊢ ‖∫ (x : Ω), ↑(rexp (-(h ⬝ᵥ h))) * Complex.exp (Complex.I * ↑((fun i => t i * ∑ n, u n i * g n x) ⬝ᵥ h)) ∂μ‖ ≤ …
      have e (d : Ω) : (fun i => t i * ∑ n, u n i * g n d) ⬝ᵥ h = ∑ n, w n ⬝ᵥ h * g n d := by
        simp only [dotProduct, Finset.mul_sum, Finset.sum_mul, w]
        --> ⊢ ∑ x, ∑ i, t x * (u i x * g i d) * h x = ∑ x, ∑ i, u x i * t i * h i * g x d
        rw [Finset.sum_comm]
        --> ⊢ ∑ y, ∑ x, t x * (u y x * g y d) * h x = ∑ x, ∑ i, u x i * t i * h i * g x d
        congr! 2; /-> x✝¹ : ι;  a✝¹ : x✝¹ ∈ Finset.univ;  x✝ : κ;  a✝ : x✝ ∈ Finset.univ  ⊢ t x✝ * (u x✝¹ x✝ * g x✝¹ d) * h x✝ = u x✝¹ x✝ * t x✝ * h x✝ * g x✝¹ d -/ ring
      simp only [integral_const_mul, e, norm_mul, Complex.norm_real, norm_eq_abs, abs_exp]
      --> ⊢ rexp (-(h ⬝ᵥ h)) * ‖∫ (a : Ω), Complex.exp (Complex.I * ↑(∑ n, w n ⬝ᵥ h * g n a)) ∂μ‖ ≤ …
      grw [hφ]
      --> ⊢ rexp (-(h ⬝ᵥ h)) * ∏ n, rexp (c * (w n ⬝ᵥ h) ^ 2) * ((1 - δ) * rexp (-((v + c) * (w n ⬝ᵥ h) ^ 2)) + δ) ≤ …
      rw [Finset.prod_mul_distrib, ← mul_assoc, ← exp_sum, ← exp_add, ← Finset.mul_sum, hw2]
      --> ⊢ rexp (-(h ⬝ᵥ h) + c * ∑ i, h i * (t i ^ 2 * h i)) * ∏ x, ((1 - δ) * rexp (-((v + c) * (w x ⬝ᵥ h) ^ 2)) + δ) ≤ …
      simp only [smul_dotProduct, smul_eq_mul, mul_pow, sq √_, hvc]
      --> ⊢ … ≤ … * ∏ x, ((1 - δ) * rexp (-((v + c) * (w x ⬝ᵥ h) ^ 2)) + δ)
      refine le_of_eq ?_
      --> ⊢ rexp (-(h ⬝ᵥ h) + c * ∑ i, h i * (t i ^ 2 * h i)) * ∏ x, ((1 - δ) * rexp (-((v + c) * (w x ⬝ᵥ h) ^ 2)) + δ) = rexp (-(h ⬝ᵥ (diagonal fun i => 1 - c * t i ^ 2) *ᵥ h)) * ∏ x, ((1 - δ) * rexp (-((v + c) * (w x ⬝ᵥ h) ^ 2)) + δ)
      congr 2
      --> ⊢ -(h ⬝ᵥ h) + c * ∑ i, h i * (t i ^ 2 * h i) = -(h ⬝ᵥ (diagonal fun i => 1 - c * t i ^ 2) *ᵥ h)
      simp only [dotProduct, mulVec_diagonal, Finset.mul_sum, ← Finset.sum_neg_distrib, ← Finset.sum_add_distrib]
      --> ⊢ ∑ x, (-(h x * h x) + c * (h x * (t x ^ 2 * h x))) = ∑ x, -(h x * ((1 - c * t x ^ 2) * h x))
      congr! 1; /-> x✝ : κ;  a✝ : x✝ ∈ Finset.univ  ⊢ -(h x✝ * h x✝) + c * (h x✝ * (t x✝ ^ 2 * h x✝)) = -(h x✝ * ((1 - c * t x✝ ^ 2) * h x✝)) -/ ring
    --> ⊢ Integrable (Function.uncurry fun x h => …) (μ.prod volume)
    · have hG' : Integrable fun h : κ → ℝ => ((exp (-(h ⬝ᵥ h)) : ℝ) : ℂ) := hG.ofReal
      refine (hG'.comp_snd μ).mul_bdd (c := 1) (Measurable.aestronglyMeasurable ?_)
        (.of_forall fun _ => (Complex.norm_exp_I_mul_ofReal _).le)
      --> ⊢ Measurable fun x => Complex.exp (Complex.I * ↑((fun i => t i * ∑ n, u n i * g n x.1) ⬝ᵥ x.2))
      unfold dotProduct
      --> ⊢ Measurable fun x => Complex.exp (Complex.I * ↑(∑ i, (fun i => t i * ∑ n, u n i * g n x.1) i * x.2 i))
      fun_prop
  --> ⊢ rexp (∑ n, δ * (√(v + c) • w n ⬝ᵥ √(v + c) • w n / p / 2)) * √ϖ ^ Fintype.card κ * (√((diagonal fun i => 1 - c * t i ^ 2) + ∑ n, vecMulVec (√(v + c) • w n) (√(v + c) • w n)).det)⁻¹ = √ϖ ^ Fintype.card κ * …
  · simp only [smul_vecMulVec, vecMulVec_smul, smul_dotProduct, dotProduct_smul, smul_smul, hvc, ← Finset.smul_sum, hw,
      ← diagonal_smul, diagonal_add, det_diagonal, sub_div, Finset.sum_sub_distrib, exp_sub]
    --> ⊢ rexp (∑ x, δ * ((v + c) • (w x ⬝ᵥ w x) / p / 2)) * √ϖ ^ Fintype.card κ * (√(∏ i, (1 - c * t i ^ 2 + ((v + c) • fun i => t i ^ 2) i)))⁻¹ = √ϖ ^ Fintype.card κ * (rexp (∑ x, δ * (v + c) / p * t x ^ 2 / 2) / rexp (∑ x, log (1 + v * t x ^ 2) / 2))
    rw [mul_comm (exp _), mul_assoc, ← div_eq_mul_inv]
    --> ⊢ √ϖ ^ Fintype.card κ * (… / √…) = …
    congr 2
    --> ⊢ rexp (∑ x, δ * ((v + c) • (w x ⬝ᵥ w x) / p / 2)) = rexp (∑ x, δ * (v + c) / p * t x ^ 2 / 2)
    · simp only [dotProduct, smul_eq_mul, Finset.mul_sum, Finset.sum_div]
      --> ⊢ rexp (∑ x, ∑ i, δ * ((v + c) * (w x i * w x i) / p / 2)) = rexp (∑ x, δ * (v + c) / p * t x ^ 2 / 2)
      rw [Finset.sum_comm]
      --> ⊢ rexp (∑ y, ∑ x, δ * ((v + c) * (w x y * w x y) / p / 2)) = rexp (∑ x, δ * (v + c) / p * t x ^ 2 / 2)
      congr! 2 with i
      --> i : κ;  a✝ : i ∈ Finset.univ
      --> ⊢ ∑ x, δ * ((v + c) * (w x i * w x i) / p / 2) = δ * (v + c) / p * t i ^ 2 / 2
      have := congr($hw i i)
      --> this : (∑ n, vecMulVec (w n) (w n)) i i = diagonal (fun i => t i ^ 2) i i
      simp only [Matrix.sum_apply, vecMulVec_apply, diagonal_apply_eq] at this
      --> this : ∑ c, w c i * w c i = t i ^ 2
      simp only [← Finset.mul_sum, ← Finset.sum_div, this]
      --> ⊢ δ * ((v + c) * t i ^ 2 / p / 2) = δ * (v + c) / p * t i ^ 2 / 2
      ring
    --> ⊢ √(∏ i, (1 - c * t i ^ 2 + ((v + c) • fun i => t i ^ 2) i)) = rexp (∑ x, log (1 + v * t x ^ 2) / 2)
    · rw [← Finset.sum_div, exp_half, exp_sum]
      --> ⊢ √(∏ i, (1 - c * t i ^ 2 + ((v + c) • fun i => t i ^ 2) i)) = √(∏ x, rexp (log (1 + v * t x ^ 2)))
      congr! 2 with i
      --> i : κ;  a✝ : i ∈ Finset.univ
      --> ⊢ 1 - c * t i ^ 2 + ((v + c) • fun i => t i ^ 2) i = rexp (log (1 + v * t i ^ 2))
      rw [exp_log (by positivity), Pi.smul_apply, smul_eq_mul]
      --> ⊢ 1 - c * t i ^ 2 + (v + c) * t i ^ 2 = 1 + v * t i ^ 2
      ring

omit [DecidableEq κ] in
lemma gauss {a : κ → ℝ} (ha : ∀ i, 0 < a i) (b c : κ → ℝ) :
    ∫⁻ h : κ → ℝ, .ofReal (exp (∑ i, (c i - a i * h i ^ 2) + ∑ i, b i * h i)) = .ofReal (exp (∑ i, (c i + (log ϖ - log (a i)) / 2 + b i ^ 2 / (4 * a i)))) := by
  refine (fun e => (ofReal_integral_eq_lintegral_ofReal (.of_integral_ne_zero (Eq.trans_ne e (exp_ne_zero _))) (.of_forall fun _ => exp_nonneg _)).symm.trans
    (congrArg _ e)) (Complex.ofReal_injective ?_)
  --> ⊢ ↑(∫ (a_1 : κ → ℝ), rexp (∑ i, (c i - a i * a_1 i ^ 2) + ∑ i, b i * a_1 i)) = ↑…
  convert congr((∑ i, c i : ℂ).exp * $(integral_bells ha (b ·))) using 1
  --> ⊢ … = Complex.exp (∑ i, ↑(c i)) * ∫ (h : κ → ℝ), Complex.exp (-∑ i, ↑(a i) * ↑(h i) ^ 2 + ∑ i, ↑(b i) * ↑(h i))
  · simp [← integral_complex_ofReal, ← integral_const_mul, ← Complex.exp_add]; /-> ⊢ ∫ (x : κ → ℝ), Complex.exp (∑ i, ↑(c i) - ∑ x_1, ↑(a x_1) * ↑(x x_1) ^ 2 + ∑ x_1, ↑(b x_1) * ↑(x x_1)) = ∫ (a_1 : κ → ℝ), Complex.exp (∑ i, ↑(c i) + (-∑ i, ↑(a i) * ↑(a_1 i) ^ 2 + ∑ i, ↑(b i) * ↑(a_1 i))) -/ ring_nf
  --> ⊢ … = Complex.exp (∑ i, ↑(c i)) * ∏ i, ↑√ϖ / ↑√(a i) * Complex.exp (↑(b i) ^ 2 / (4 * ↑(a i)))
  simp only [exp_sum, Complex.exp_sum, ← Finset.prod_mul_distrib, Complex.ofReal_prod]
  --> ⊢ ∏ i, ↑(rexp …) = ∏ x, Complex.exp ↑(c x) * (↑√ϖ / ↑√(a x) * Complex.exp (↑(b x) ^ 2 / (4 * ↑(a x))))
  congr! 1 with i
  --> i : κ;  a✝ : i ∈ Finset.univ
  --> ⊢ … = Complex.exp ↑(c i) * (↑√ϖ / ↑√(a i) * Complex.exp (↑(b i) ^ 2 / (4 * ↑(a i))))
  rw [exp_add, exp_add, exp_half, exp_sub, log_exp, exp_log (ha i), sqrt_div (exp_nonneg _)]
  --> ⊢ ↑(rexp (c i) * (√ϖ / √(a i)) * rexp (b i ^ 2 / (4 * a i))) = …
  push_cast; /-> ⊢ Complex.exp ↑(c i) * (↑√ϖ / ↑√(a i)) * … = Complex.exp ↑(c i) * (↑√ϖ / ↑√(a i) * Complex.exp (↑(b i) ^ 2 / (4 * ↑(a i)))) -/ ring

lemma sum_sq_orth {S : Finset ι} {u : ι → κ → ℝ} {a : κ → ℝ} (hu : ∀ i j, ∑ n ∈ S, u n i * u n j = if i = j then a i else 0) (x : κ → ℝ) :
    ∑ n ∈ S, (∑ i, u n i * x i) ^ 2 = ∑ i, a i * x i ^ 2 := by
  simp only [sq, Finset.sum_mul_sum, mul_mul_mul_comm _ (x _), Finset.sum_comm (s := S)]
  --> ⊢ ∑ x_1, ∑ y, ∑ x_2 ∈ S, u x_2 x_1 * u x_2 y * (x x_1 * x y) = ∑ x_1, a x_1 * (x x_1 * x x_1)
  simp [← Finset.sum_mul, hu]

theorem exp_quad_le [Fintype ι] {Ω : Type} [MeasurableSpace Ω] {μ : Measure Ω} [IsProbabilityMeasure μ] {g : ι → Ω → ℝ} (hg : ∀ n, Measurable (g n))
    (hφ : ∀ (θ : ι → ℝ) c, ∫⁻ d, .ofReal (exp (c + ∑ n, θ n * g n d)) ∂μ ≤ .ofReal (exp (c + ∑ n, θ n ^ 2 / 2)))
    {u : ι → κ → ℝ} (hu : ∀ i j, ∑ n, u n i * u n j = if i = j then 1 else 0) {x : κ → ℝ} (x0 : ∀ i, 0 < x i) (x1 : ∀ i, x i ≤ 1) :
    ∫⁻ d, .ofReal (exp (∑ i, (log (x i) + (1 - x i) * (∑ n, u n i * g n d) ^ 2) / 2)) ∂μ ≤ 1 := by
  obtain ⟨t, e⟩ : ∃ t : κ → ℝ, ∀ i, t i ^ 2 = 2 * (1 - x i) := ⟨_, fun i => sq_sqrt (by simp [x1])⟩
  let c (i) := (log (x i) - log ϖ) / 2
  refine le_of_eq_of_le (lintegral_congr fun d => .trans ?_ (gauss (fun _ => one_pos) (fun i => (∑ n, u n i * g n d) * t i) c).symm) ?_
  --> d : Ω
  --> ⊢ … = ENNReal.ofReal (rexp (∑ i, (c i + (log ϖ - log 1) / 2 + ((∑ n, u n i * g n d) * t i) ^ 2 / (4 * 1))))
  · congr! 3; rw [mul_pow, e, log_one]; /-> x✝ : κ;  a✝ : x✝ ∈ Finset.univ  ⊢ (log (x x✝) + (1 - x x✝) * (∑ n, u n x✝ * g n d) ^ 2) / 2 = c x✝ + (log ϖ - 0) / 2 + (∑ n, u n x✝ * g n d) ^ 2 * (2 * (1 - x x✝)) / (4 * 1) -/ ring
  --> ⊢ ∫⁻ (a : Ω), ∫⁻ (h : κ → ℝ), ENNReal.ofReal (rexp (∑ i, (c i - 1 * h i ^ 2) + ∑ i, (∑ n, u n i * g n a) * t i * h i)) ∂μ ≤ 1
  rw [lintegral_lintegral_swap (by fun_prop)]
  --> ⊢ ∫⁻ (y : κ → ℝ), ∫⁻ (x : Ω), ENNReal.ofReal (rexp (∑ i, (c i - 1 * y i ^ 2) + ∑ i, (∑ n, u n i * g n x) * t i * y i)) ∂μ ≤ 1
  refine (lintegral_mono fun h => ?_).trans ((gauss x0 0 c).trans_le (by simp [c, ← add_div]))
  --> h : κ → ℝ
  --> ⊢ ∫⁻ (x : Ω), ENNReal.ofReal (rexp (∑ i, (c i - 1 * h i ^ 2) + ∑ i, (∑ n, u n i * g n x) * t i * h i)) ∂μ ≤ ENNReal.ofReal (rexp (∑ i, (c i - x i * h i ^ 2) + ∑ i, 0 i * h i))
  convert hφ (fun n => ∑ i, u n i * (t i * h i)) (∑ i, (c i - 1 * h i ^ 2)) using 3
  --> x✝ : Ω
  --> ⊢ ENNReal.ofReal (rexp (∑ i, (c i - 1 * h i ^ 2) + ∑ i, (∑ n, u n i * g n x✝) * t i * h i)) = ENNReal.ofReal (rexp (∑ i, (c i - 1 * h i ^ 2) + ∑ n, (∑ i, u n i * (t i * h i)) * g n x✝))
  · simp only [Finset.sum_mul, Finset.sum_comm (γ := ι)]; congr! 5; /-> x✝¹ : κ;  a✝¹ : x✝¹ ∈ Finset.univ;  x✝ : ι;  a✝ : x✝ ∈ Finset.univ  ⊢ u x✝ x✝¹ * g x✝ x✝² * t x✝¹ * h x✝¹ = u x✝ x✝¹ * (t x✝¹ * h x✝¹) * g x✝ x✝² -/ ring
  --> ⊢ ∑ i, (c i - x i * h i ^ 2) + ∑ i, 0 i * h i = ∑ i, (c i - 1 * h i ^ 2) + ∑ n, (∑ i, u n i * (t i * h i)) ^ 2 / 2
  rw [← Finset.sum_div, sum_sq_orth hu]
  --> ⊢ ∑ i, (c i - x i * h i ^ 2) + ∑ i, 0 i * h i = ∑ i, (c i - 1 * h i ^ 2) + (∑ i, 1 * (t i * h i) ^ 2) / 2
  simp only [Finset.sum_div, ← Finset.sum_add_distrib, mul_pow, e, Pi.zero_apply]; congr! 1; /-> x✝ : κ;  a✝ : x✝ ∈ Finset.univ  ⊢ c x✝ - x x✝ * h x✝ ^ 2 + 0 * h x✝ = c x✝ - 1 * h x✝ ^ 2 + 1 * (2 * (1 - x x✝) * h x✝ ^ 2) / 2 -/ ring

end Ising.Probe
end

section -- Probe.Digits
/-! The entries of a probe, and their characteristic function. -/

namespace Ising.Probe
open MeasureTheory ProbabilityTheory Real Chance Finset
set_option maxHeartbeats 100000

def digitSum (n r : ℕ) : ℕ := ∑ i ∈ range n, r / 2048 ^ i % 2048

/-- The last seven bits fill in the lattice of the digit sum. -/
def fine (r : ℕ) : ℕ := 128 * digitSum 5 (r / 128) + r % 128

/-- Mean 0 and variance 1. -/
noncomputable def entry (d : Draw) (n : ℕ) : ℝ := ∑ m ∈ range 4, (fine (randint d (4 * n + m) 4611686018427387904) - 655103.5) / √114532439381

def wave {R : Type} [CommMonoid R] (f : ℝ → R) (y : ℝ) : R := ((∏ i ∈ range 11, f (2 ^ i * (128 * y))) ^ 5 * ∏ i ∈ range 7, f (2 ^ i * y)) ^ 4

lemma sum_digit (f g : ℕ → ℂ) (m n : ℕ) : ∑ r ∈ range (m * n), f (r / n) * g (r % n) = (∑ r ∈ range m, f r) * ∑ r ∈ range n, g r := by
  simp only [sum_range, sum_mul_sum, ← Fintype.sum_prod_type']
  --> ⊢ ∑ i, f (↑i / n) * g (↑i % n) = ∑ x, f ↑x.1 * g ↑x.2
  exact finProdFinEquiv.symm.sum_comp fun p : Fin m × Fin n => f p.1 * g p.2

lemma digitSum_succ (n r : ℕ) : digitSum (n + 1) r = digitSum n (r / 2048) + r % 2048 := by
  simp [digitSum, sum_range_succ', Nat.div_div_eq_div_mul, pow_succ']

lemma sum_pow_digitSum (w : ℂ) (n : ℕ) : ∑ r ∈ range (2048 ^ n), w ^ digitSum n r = (∑ r ∈ range 2048, w ^ r) ^ n := by
  induction n with
  --> ⊢ ∑ r ∈ range (2048 ^ 0), w ^ digitSum 0 r = (∑ r ∈ range 2048, w ^ r) ^ 0
  | zero => simp [digitSum]
  --> ih : ∑ r ∈ range (2048 ^ n), w ^ digitSum n r = (∑ r ∈ range 2048, w ^ r) ^ n
  --> ⊢ ∑ r ∈ range (2048 ^ (n + 1)), w ^ digitSum (n + 1) r = (∑ r ∈ range 2048, w ^ r) ^ (n + 1)
  | succ n ih => simpa only [digitSum_succ, pow_add w, pow_succ, ih] using sum_digit (w ^ digitSum n ·) (w ^ ·) (2048 ^ n) 2048

lemma sum_pow_exp (y : ℂ) (k : ℕ) : ∑ r ∈ range (2 ^ k), (2 * y).exp ^ r = 2 ^ k * ((2 ^ k - 1) * y).exp * ∏ i ∈ range k, (2 ^ i * y).cosh := by
  induction k with
  --> ⊢ ∑ r ∈ range (2 ^ 0), Complex.exp (2 * y) ^ r = 2 ^ 0 * Complex.exp ((2 ^ 0 - 1) * y) * ∏ i ∈ range 0, Complex.cosh (2 ^ i * y)
  | zero => simp
  | succ k ih =>
    --> ih : ∑ r ∈ range (2 ^ k), Complex.exp (2 * y) ^ r = 2 ^ k * Complex.exp ((2 ^ k - 1) * y) * ∏ i ∈ range k, Complex.cosh (2 ^ i * y)
    --> ⊢ ∑ r ∈ range (2 ^ (k + 1)), Complex.exp (2 * y) ^ r = 2 ^ (k + 1) * Complex.exp ((2 ^ (k + 1) - 1) * y) * ∏ i ∈ range (k + 1), Complex.cosh (2 ^ i * y)
    simp only [pow_succ (2 : ℕ), Nat.mul_two, sum_range_add, pow_add _ (2 ^ k), ← mul_sum, ih, prod_range_succ]
    --> ⊢ 2 ^ k * Complex.exp ((2 ^ k - 1) * y) * ∏ i ∈ range k, Complex.cosh (2 ^ i * y) + Complex.exp (2 * y) ^ 2 ^ k * (2 ^ k * Complex.exp ((2 ^ k - 1) * y) * ∏ i ∈ range k, Complex.cosh (2 ^ i * y)) = … * ((∏ i ∈ range k, Complex.cosh (2 ^ i * y)) * Complex.cosh (2 ^ k * y))
    rw [← Complex.exp_nat_mul, Complex.cosh]
    --> ⊢ … + Complex.exp (↑(2 ^ k) * (2 * y)) * … = … * (… * ((Complex.exp (2 ^ k * y) + Complex.exp (-(2 ^ k * y))) / 2))
    simp only [Nat.cast_pow, Nat.cast_ofNat, pow_succ, mul_assoc, sub_mul, two_mul y, mul_add, Complex.exp_sub, Complex.exp_add, Complex.exp_neg]
    --> ⊢ 2 ^ k * (Complex.exp (2 ^ k * y) / Complex.exp (1 * y) * …) + Complex.exp (2 ^ k * y) * (Complex.exp (2 ^ k * y) * (2 ^ k * (Complex.exp (2 ^ k * y) / Complex.exp (1 * y) * …))) = 2 ^ k * (2 * (Complex.exp (2 ^ k * y) * Complex.exp (2 ^ k * y) / Complex.exp (1 * y) * (… * ((Complex.exp (2 ^ k * y) + (Complex.exp (2 ^ k * y))⁻¹) / 2))))
    field

lemma sin_mul_prod (y : ℝ) (k : ℕ) : 2 ^ k * sin y * ∏ i ∈ range k, cos (2 ^ i * y) = sin (2 ^ k * y) := by
  induction k with
  --> ⊢ 2 ^ 0 * sin y * ∏ i ∈ range 0, cos (2 ^ i * y) = sin (2 ^ 0 * y)
  | zero => simp
  --> ih : 2 ^ k * sin y * ∏ i ∈ range k, cos (2 ^ i * y) = sin (2 ^ k * y)
  --> ⊢ 2 ^ (k + 1) * sin y * ∏ i ∈ range (k + 1), cos (2 ^ i * y) = sin (2 ^ (k + 1) * y)
  | succ k ih => rw [prod_range_succ, pow_succ', mul_assoc 2 _ y, sin_two_mul, ← ih]; /-> ⊢ 2 * 2 ^ k * sin y * ((∏ x ∈ range k, cos (2 ^ x * y)) * cos (2 ^ k * y)) = 2 * (2 ^ k * sin y * ∏ i ∈ range k, cos (2 ^ i * y)) * cos (2 ^ k * y) -/ ring

lemma side_lobe {y : ℝ} (h0 : π ≤ 2048 * y) (h1 : y ≤ π / 2) : |∏ i ∈ range 11, cos (2 ^ i * y)| ≤ 1 / 4 := by
  have := pi_gt_d2
  --> this : 3.14 < π
  have low (x : ℝ) (h0 : 0 < x) (h2 : x ≤ 0.00198) (h3 : x ≤ y) : x - 0.00001 ≤ sin y := by
    linarith [neg_le_of_abs_le (sin_bound ((abs_of_pos h0).trans_le (by linarith))), pow_le_pow_left₀ (abs_nonneg x) ((abs_of_pos h0).trans_le h2) 5,
      pow_le_pow_left₀ h0.le h2 3, sin_le_sin_of_le_of_le_pi_div_two (by linarith) h1 h3]
  have hs : 0 < 2 ^ 11 * sin y := by linarith [low 0.0001 (by norm_num) (by norm_num) (by linarith)]
  refine le_of_mul_le_mul_left ?_ hs
  --> ⊢ 2 ^ 11 * sin y * |∏ i ∈ range 11, cos (2 ^ i * y)| ≤ 2 ^ 11 * sin y * (1 / 4)
  nth_rw 1 [← abs_of_pos hs, ← abs_mul, sin_mul_prod]
  --> ⊢ |sin (2 ^ 11 * y)| ≤ 2 ^ 11 * sin y * (1 / 4)
  norm_num only
  --> ⊢ |sin (2048 * y)| ≤ 2048 * sin y * (1 / 4)
  rcases le_total y 0.00198 with h | h
  --> h : y ≤ 198e-5
  · have h2 := abs_sin_le_abs (x := 2048 * y - π)
    --> h2 : |sin (2048 * y - π)| ≤ |2048 * y - π|
    rw [sin_sub_pi, abs_neg, abs_of_nonneg (a := _ - _) (by linarith)] at h2
    --> h2 : |sin (2048 * y)| ≤ 2048 * y - π
    linarith [low _ (by linarith) h le_rfl]
  --> h : 198e-5 ≤ y
  · linarith [low _ (by norm_num) le_rfl h, abs_sin_le_one (2048 * y)]

lemma wave_le {f : ℝ → ℝ} {y : ℝ} (c : ℝ) (h : ∀ x, |x| ≤ 131072 * |y| → |f x| ≤ exp (c * (x ^ 2 / 2))) : wave f y ≤ exp (c * (458129757524 * y ^ 2 / 2)) := by
  have l (n y') (l : 2 ^ n * |y'| ≤ 131072 * |y|) := prod_le_prod (s := range (n + 1)) (by simp) fun i hi => h (2 ^ i * y') (by
    --> n : ℕ;  y' : ℝ;  l : 2 ^ n * |y'| ≤ 131072 * |y|;  i : ℕ;  hi : i ∈ range (n + 1)
    --> ⊢ |2 ^ i * y'| ≤ 131072 * |y|
    grw [← l, abs_mul, abs_pow, abs_two, mem_range_succ_iff.1 hi]; /-> ⊢ 1 ≤ 2 -/ simp)
  --> l : ∀ (n : ℕ) (y' : ℝ), 2 ^ n * |y'| ≤ 131072 * |y| → ∏ i ∈ range (n + 1), |f (2 ^ i * y')| ≤ ∏ i ∈ range (n + 1), rexp (c * ((2 ^ i * y') ^ 2 / 2))
  grw [wave, ← Even.pow_abs (by decide), abs_mul, abs_pow, abs_prod, abs_prod, l 10 _ (by norm_num [← mul_assoc]), l 6 _ (by gcongr; /-> ⊢ 2 ^ 6 ≤ 131072 -/ norm_num)]
  --> ⊢ ((∏ i ∈ range (10 + 1), rexp (c * ((2 ^ i * (128 * y)) ^ 2 / 2))) ^ 5 * ∏ i ∈ range (6 + 1), rexp (c * ((2 ^ i * y) ^ 2 / 2))) ^ 4 ≤ …
  simp only [← exp_sum, ← exp_nat_mul, ← exp_add, exp_le_exp, sum_range_succ, sum_range_zero]; exact le_of_eq (by ring)

lemma prod_cos_le (y θ : ℝ) (e : θ ^ 2 = 458129757524 * y ^ 2) : wave cos y ≤ exp (1e-10 * θ ^ 2) * ((1 - 1e-12) * exp (-((1 / 2 + 1e-10) * θ ^ 2)) + 1e-12) := by
  wlog h0 : 0 ≤ y
  --> this : ∀ (y θ : ℝ), θ ^ 2 = 458129757524 * y ^ 2 → 0 ≤ y → wave cos y ≤ rexp (1e-10 * θ ^ 2) * ((1 - 1e-12) * rexp (-((1 / 2 + 1e-10) * θ ^ 2)) + 1e-12)
  --> h0 : ¬0 ≤ y
  · simpa only [wave, mul_neg, cos_neg] using this (-y) θ (by simpa) (by linarith)
  --> h0 : 0 ≤ y
  rw [mul_add, mul_left_comm, ← exp_add, show 1e-10 * θ ^ 2 + -((1 / 2 + 1e-10) * θ ^ 2) = -1 * (θ ^ 2 / 2) by ring]
  --> ⊢ wave cos y ≤ (1 - 1e-12) * rexp (-1 * (θ ^ 2 / 2)) + rexp (1e-10 * θ ^ 2) * 1e-12
  rcases le_total (2048 * (128 * y)) π with h | h
  --> h : 2048 * (128 * y) ≤ π
  · refine (wave_le (-1) fun x hx => ?_).trans (by rw [← e]; /-> ⊢ rexp (-1 * (θ ^ 2 / 2)) ≤ (1 - 1e-12) * rexp (-1 * (θ ^ 2 / 2)) + rexp (1e-10 * θ ^ 2) * 1e-12 -/ linarith only [exp_le_exp.2 (show -1 * (θ ^ 2 / 2) ≤ 1e-10 * θ ^ 2 by linarith only [sq_nonneg θ])])
    --> x : ℝ;  hx : |x| ≤ 131072 * |y|  ⊢ |cos x| ≤ rexp (-1 * (x ^ 2 / 2))
    have l : |x| ≤ π / 2 := by linarith only [hx, h, abs_of_nonneg h0]
    rw [← cos_abs, abs_of_nonneg (cos_nonneg_of_mem_Icc ⟨by linarith only [l, abs_nonneg x], l⟩), neg_one_mul, ← sq_abs x]
    --> ⊢ cos |x| ≤ rexp (-(|x| ^ 2 / 2))
    exact cos_le_exp_neg (abs_nonneg x) l
  --> h : π ≤ 2048 * (128 * y)
  refine le_add_of_nonneg_of_le (by positivity) ?_
  --> ⊢ wave cos y ≤ rexp (1e-10 * θ ^ 2) * 1e-12
  rw [wave, ← Even.pow_abs (by decide), abs_mul, abs_pow]
  --> ⊢ (|∏ i ∈ range 11, cos (2 ^ i * (128 * y))| ^ 5 * |∏ i ∈ range 7, cos (2 ^ i * y)|) ^ 4 ≤ rexp (1e-10 * θ ^ 2) * 1e-12
  have one (n y) : |∏ i ∈ range n, cos (2 ^ i * y)| ≤ 1 := by grw [abs_prod, prod_le_one (by simp) fun _ _ => abs_cos_le_one _]
  rcases le_total (π / 2) y with h1 | h1
  --> h1 : π / 2 ≤ y
  · have e : exp (log 2) ^ 40 ≤ exp (1e-10 * θ ^ 2) := by grw [← exp_nat_mul, e, ← h1, ← pi_gt_d2, log_two_lt_d9]; /-> ⊢ rexp (↑40 * 0.6931471808) ≤ rexp (1e-10 * (458129757524 * (3.14 / 2) ^ 2)) -/ norm_num
    grw [← e, exp_log two_pos, one, one]; /-> ⊢ (1 ^ 5 * 1) ^ 4 ≤ 2 ^ 40 * 1e-12 -/ norm_num
  --> h1 : y ≤ π / 2
  grw [← one_le_exp (by positivity)]
  --> ⊢ (|∏ i ∈ range 11, cos (2 ^ i * (128 * y))| ^ 5 * |∏ i ∈ range 7, cos (2 ^ i * y)|) ^ 4 ≤ 1 * 1e-12
  rcases le_total (128 * y) (π / 2) with h2 | h2
  --> h2 : 128 * y ≤ π / 2
  · grw [side_lobe h h2, one]; /-> ⊢ ((1 / 4) ^ 5 * 1) ^ 4 ≤ 1 * 1e-12 -/ norm_num
  --> h2 : π / 2 ≤ 128 * y
  have s : 1 / 128 ≤ sin y := by grw [← mul_le_sin h0 h1, div_mul_eq_mul_div, le_div_iff₀ pi_pos]; /-> ⊢ 1 / 128 * π ≤ 2 * y -/ linarith only [h2]
  have l := abs_sin_le_one (2 ^ 11 * (2 ^ 7 * y))
  --> l : |sin (2 ^ 11 * (2 ^ 7 * y))| ≤ 1
  rw [← sin_mul_prod, ← sin_mul_prod] at l
  --> l : |2 ^ 11 * (2 ^ 7 * sin y * ∏ i ∈ range 7, cos (2 ^ i * y)) * ∏ i ∈ range 11, cos (2 ^ i * (2 ^ 7 * y))| ≤ 1
  norm_num only [abs_mul] at l
  --> l : 2048 * (128 * |sin y| * |∏ i ∈ range 7, cos (2 ^ i * y)|) * |∏ x ∈ range 11, cos (2 ^ x * (128 * y))| ≤ 1
  grw [← le_abs_self (sin y), ← s] at l
  --> l : 2048 * (128 * (1 / 128) * |∏ i ∈ range 7, cos (2 ^ i * y)|) * |∏ x ∈ range 11, cos (2 ^ x * (128 * y))| ≤ 1
  grw [pow_succ |_|, mul_assoc, show |_| * |_| ≤ (1 / 2048 : ℝ) from ?_, one]; /-> ⊢ (1 ^ 4 * (1 / 2048)) ^ 4 ≤ 1 * 1e-12 -/ norm_num
  --> ⊢ |∏ i ∈ range 11, cos (2 ^ i * (128 * y))| * |∏ i ∈ range 7, cos (2 ^ i * y)| ≤ 1 / 2048
  linarith only [l]

lemma indep_randint (n : ℕ) : iIndepFun (fun j d => randint d j n) law :=
  indep_uniform.comp _ fun _ => (measurable_from_nat (f := … (left out)

lemma integral_randint (f : ℕ → ℂ) (j : ℕ) {n : ℕ} (hn : 0 < n) :
    ∫ d, f (randint d j n) ∂law = (∑ r ∈ range n, f r) / n := by
  have e (d : Draw) : f (randint d j n) = ∑ r ∈ range n, {d | randint d j n = r}.indicator (fun _ => f r) d := by
    simp [Set.indicator, randint_lt d j hn]
  --> e : ∀ (d : Draw), f (randint d j n) = ∑ r ∈ range n, {d | randint d j n = r}.indicator (fun x => f r) d
  have m (r : ℕ) : MeasurableSet {d | randint d j n = r} := measurable_randint j n (measurableSet_singleton r)
  simp only [e]
  --> ⊢ ∫ (d : Draw), ∑ r ∈ range n, {d | randint d j n = r}.indicator (fun x => f r) d ∂law = (∑ r ∈ range n, f r) / ↑n
  rw [integral_finsetSum _ fun r _ => (integrable_const _).indicator (m r), sum_div]
  --> ⊢ ∑ i ∈ range n, ∫ (a : Draw), {d | randint d j n = i}.indicator (fun x => f i) a ∂law = ∑ i ∈ range n, f i / ↑n
  refine sum_congr rfl fun r hr => ?_
  --> r : ℕ;  hr : r ∈ range n
  --> ⊢ ∫ (a : Draw), {d | randint d j n = r}.indicator (fun x => f r) a ∂law = f r / ↑n
  simp [integral_indicator_const _ (m r), law_randint j (mem_range.1 hr), inv_mul_eq_div]

@[fun_prop] lemma measurable_entry (n : ℕ) : Measurable (entry · n) := by unfold entry; /-> ⊢ Measurable fun x => ∑ m ∈ range 4, (↑(fine (randint x (4 * n + m) 4611686018427387904)) - 655103.5) / √114532439381 -/ fun_prop

variable {ι : Type} [Fintype ι] {a : ι → ℕ} (ha : a.Injective)
include ha

theorem mgf_entry (z : ℂ) (θ : ι → ℝ) :
    ∫ d, (z * (∑ n, θ n * entry d (a n) : ℝ)).exp ∂law = ∏ n, wave (fun y => (y * z).cosh) (θ n / √114532439381 / 2) := by
  unfold entry
  --> ⊢ ∫ (d : Draw), Complex.exp (z * ↑(∑ n, θ n * ∑ m ∈ range 4, (↑(fine (randint d (4 * a n + m) 4611686018427387904)) - 655103.5) / √114532439381)) ∂law = …
  generalize √_ = s
  --> s : ℝ
  --> ⊢ ∫ (d : Draw), Complex.exp (z * ↑(∑ n, θ n * ∑ m ∈ range 4, … / s)) ∂law = ∏ n, wave (fun y => Complex.cosh (↑y * z)) (θ n / s / 2)
  have h := ((indep_randint (2048 ^ 5 * 128)).precomp (g := fun i : ι × Fin 4 => 4 * a i.1 + i.2) fun i j (e : _ + _ = _ + _) =>
    Prod.ext (ha (by omega)) (by omega)).integral_fun_prod_comp (f := fun i r => (z * (θ i.1 * ((fine r - 655103.5) / s) : ℝ)).exp)
    (fun _ => (measurable_randint ..).aemeasurable) fun _ => measurable_from_nat.aestronglyMeasurable
  --> h : ∫ (ω : Draw), ∏ i, Complex.exp (z * ↑(θ i.1 * ((↑(fine (randint ω (4 * a i.1 + ↑i.2) (2048 ^ 5 * 128))) - 655103.5) / s))) ∂law = ∏ i, ∫ (ω : Draw), Complex.exp (z * ↑(θ i.1 * ((↑(fine (randint ω (4 * a i.1 + ↑i.2) (2048 ^ 5 * 128))) - 655103.5) / s))) ∂law
  simp only [Complex.ofReal_sum, mul_sum, Complex.exp_sum, sum_range, Fintype.prod_prod_type] at h ⊢
  --> h : ∫ (ω : Draw), ∏ x, ∏ x_1, Complex.exp (z * ↑(θ x * ((↑(fine (randint ω (4 * a x + ↑x_1) (2048 ^ 5 * 128))) - 655103.5) / s))) ∂law = ∏ x, ∏ x_1, ∫ (ω : Draw), Complex.exp (z * ↑(θ x * ((↑(fine (randint ω (4 * a x + ↑x_1) (2048 ^ 5 * 128))) - 655103.5) / s))) ∂law
  --> ⊢ ∫ (d : Draw), ∏ x, ∏ x_1, Complex.exp (z * ↑(θ x * ((↑(fine (randint d (4 * a x + ↑x_1) 4611686018427387904)) - 655103.5) / s))) ∂law = …
  refine h.trans (prod_congr rfl fun n _ => (prod_eq_pow_card fun m _ => ?_).trans (by rw [wave, card_fin]))
  --> n : ι;  x✝¹ : n ∈ univ;  m : Fin 4;  x✝ : m ∈ univ
  --> ⊢ ∫ (ω : Draw), Complex.exp (z * ↑(θ n * ((↑(fine (randint ω (4 * a n + ↑m) (2048 ^ 5 * 128))) - 655103.5) / s))) ∂law = (∏ i ∈ range 11, Complex.cosh (↑(2 ^ i * (128 * (θ n / s / 2))) * z)) ^ 5 * ∏ i ∈ range 7, Complex.cosh (↑(2 ^ i * (θ n / s / 2)) * z)
  generalize hy : θ n / s / 2 = y
  --> y : ℝ;  hy : θ n / s / 2 = y
  --> ⊢ … = (∏ i ∈ range 11, Complex.cosh (↑(2 ^ i * (128 * y)) * z)) ^ 5 * ∏ i ∈ range 7, Complex.cosh (↑(2 ^ i * y) * z)
  have e (r : ℕ) : (z * (θ n * ((fine r - 655103.5) / s) : ℝ)).exp = (2 * (128 * y * z)).exp ^ digitSum 5 (r / 128) * (2 * (y * z)).exp ^ (r % 128) /
      (((2 ^ 11 - 1) * (128 * y * z)).exp ^ 5 * ((2 ^ 7 - 1) * (y * z)).exp) := by
    simp only [← Complex.exp_nat_mul, ← Complex.exp_sub, ← Complex.exp_add, fine, ← hy]; push_cast; /-> ⊢ Complex.exp (z * (↑(θ n) * ((128 * ↑(digitSum 5 (r / 128)) + ↑(r % 128) - 655103.5) / ↑s))) = Complex.exp (↑(digitSum 5 (r / 128)) * (2 * (128 * (↑(θ n) / ↑s / 2) * z)) + ↑(r % 128) * (2 * (↑(θ n) / ↑s / 2 * z)) - (5 * ((2 ^ 11 - 1) * (128 * (↑(θ n) / ↑s / 2) * z)) + (2 ^ 7 - 1) * (↑(θ n) / ↑s / 2 * z))) -/ ring_nf
  simp only [e, integral_div]
  --> ⊢ (∫ (a_1 : Draw), Complex.exp (2 * (128 * ↑y * z)) ^ digitSum 5 (randint a_1 (4 * a n + ↑m) (2048 ^ 5 * 128) / 128) * Complex.exp (2 * (↑y * z)) ^ (randint a_1 (4 * a n + ↑m) (2048 ^ 5 * 128) % 128) ∂law) / (Complex.exp ((2 ^ 11 - 1) * (128 * ↑y * z)) ^ 5 * Complex.exp ((2 ^ 7 - 1) * (↑y * z))) = …
  rw [integral_randint (fun r => _ ^ digitSum 5 (r / 128) * _ ^ (r % 128)) _ (by simp), sum_digit (_ ^ digitSum 5 ·) (_ ^ ·) _ 128, sum_pow_digitSum,
    show range 2048 = range (2 ^ 11) from rfl, show range 128 = range (2 ^ 7) from rfl, sum_pow_exp, sum_pow_exp]
  --> ⊢ (2 ^ 11 * … * ∏ i ∈ range 11, Complex.cosh (2 ^ i * (128 * ↑y * z))) ^ 5 * (2 ^ 7 * … * ∏ i ∈ range 7, Complex.cosh (2 ^ i * (↑y * z))) / ↑(2048 ^ 5 * 128) / (Complex.exp ((2 ^ 11 - 1) * (128 * ↑y * z)) ^ 5 * Complex.exp ((2 ^ 7 - 1) * (↑y * z))) = …
  push_cast [mul_assoc]; /-> ⊢ (2 ^ 11 * (Complex.exp ((2 ^ 11 - 1) * (128 * (↑y * z))) * ∏ x ∈ range 11, Complex.cosh (2 ^ x * (128 * (↑y * z))))) ^ 5 * (2 ^ 7 * (… * …)) / 4611686018427387904 / (Complex.exp ((2 ^ 11 - 1) * (128 * (↑y * z))) ^ 5 * …) = (∏ x ∈ range 11, Complex.cosh (2 ^ x * (128 * (↑y * z)))) ^ 5 * ∏ x ∈ range 7, Complex.cosh (2 ^ x * (↑y * z)) -/ field

omit ha in
lemma freq_sq (θ : ℝ) : θ ^ 2 = 458129757524 * (θ / √114532439381 / 2) ^ 2 := by
  rw [div_pow, div_pow, sq_sqrt (by positivity)]; /-> ⊢ θ ^ 2 = 458129757524 * (θ ^ 2 / 114532439381 / 2 ^ 2) -/ ring

theorem char_probe (θ : ι → ℝ) : ‖∫ d, Complex.exp (Complex.I * (∑ n, θ n * entry d (a n) : ℝ)) ∂law‖ ≤
    ∏ n, exp (1e-10 * θ n ^ 2) * ((1 - 1e-12) * exp (-((1 / 2 + 1e-10) * θ n ^ 2)) + 1e-12) := by
  rw [mgf_entry ha, norm_prod]
  --> ⊢ ∏ b, ‖wave (fun y => Complex.cosh (↑y * Complex.I)) (θ b / √114532439381 / 2)‖ ≤ …
  refine prod_le_prod (by simp) fun n _ => (prod_cos_le _ _ (freq_sq _)).trans_eq' ?_
  --> n : ι;  x✝ : n ∈ univ
  --> ⊢ wave cos (θ n / √114532439381 / 2) = ‖wave (fun y => Complex.cosh (↑y * Complex.I)) (θ n / √114532439381 / 2)‖
  simp only [wave, Complex.cosh_mul_I, ← Complex.ofReal_cos, ← Complex.ofReal_prod, ← Complex.ofReal_pow, ← Complex.ofReal_mul]
  --> ⊢ ((∏ i ∈ range 11, cos (2 ^ i * (128 * (θ n / √114532439381 / 2)))) ^ 5 * ∏ i ∈ range 7, cos (2 ^ i * (θ n / √114532439381 / 2))) ^ 4 = ‖↑(((∏ i ∈ range 11, cos (2 ^ i * (128 * (θ n / √114532439381 / 2)))) ^ 5 * ∏ i ∈ range 7, cos (2 ^ i * (θ n / √114532439381 / 2))) ^ 4)‖
  rw [Complex.norm_of_nonneg (Even.pow_nonneg (by decide) _)]

theorem mgf_probe (θ : ι → ℝ) (c) : ∫⁻ d, .ofReal (exp (c + ∑ n, θ n * entry d (a n))) ∂law ≤ .ofReal (exp (c + ∑ n, θ n ^ 2 / 2)) := by
  have e := mgf_entry ha 1 θ
  --> e : ∫ (d : Draw), Complex.exp (1 * ↑(∑ n, θ n * entry d (a n))) ∂law = ∏ n, wave (fun y => Complex.cosh (↑y * 1)) (θ n / √114532439381 / 2)
  have w (y) : wave (fun y : ℝ => Complex.cosh y) y = (wave cosh y : ℝ) := by simp [wave]
  simp only [one_mul, mul_one, w] at e
  --> e : ∫ (d : Draw), Complex.exp ↑(∑ n, θ n * entry d (a n)) ∂law = ∏ x, ↑(wave cosh (θ x / √114532439381 / 2))
  norm_cast at e
  --> e : ∫ (x : Draw), rexp (∑ n, θ n * entry x (a n)) ∂law = ∏ x, wave cosh (θ x / √114532439381 / 2)
  simp only [exp_add]
  --> ⊢ ∫⁻ (d : Draw), ENNReal.ofReal (rexp c * rexp (∑ n, θ n * entry d (a n))) ∂law ≤ ENNReal.ofReal (rexp c * rexp (∑ n, θ n ^ 2 / 2))
  rw [← ofReal_integral_eq_lintegral_ofReal (.const_mul (.of_integral_ne_zero (by rw [e]; unfold wave; positivity)) _) (.of_forall fun d => by positivity), integral_const_mul, e, exp_sum]
  --> ⊢ ENNReal.ofReal (rexp c * ∏ x, wave cosh (θ x / √114532439381 / 2)) ≤ ENNReal.ofReal (rexp c * ∏ x, rexp (θ x ^ 2 / 2))
  gcongr 2
  --> ⊢ ∏ x, wave cosh (θ x / √114532439381 / 2) ≤ ∏ x, rexp (θ x ^ 2 / 2)
  refine prod_le_prod (fun _ _ => by unfold wave; positivity) fun n _ => ?_
  --> n : ι;  x✝ : n ∈ univ  ⊢ wave cosh (θ n / √114532439381 / 2) ≤ rexp (θ n ^ 2 / 2)
  refine (wave_le (f := cosh) 1 fun x _ => ?_).trans_eq (by rw [freq_sq (θ n), one_mul])
  --> x : ℝ;  x✝ : |x| ≤ 131072 * |θ n / √114532439381 / 2|  ⊢ |cosh x| ≤ rexp (1 * (x ^ 2 / 2))
  grw [abs_of_pos (cosh_pos x), cosh_le_exp_half_sq, one_mul]

end Ising.Probe
end

section -- Probe.Sound
/-! Random upper bounds that can be added up while paying for bad luck only once. -/

namespace Ising.Probe
open MeasureTheory ProbabilityTheory Real Chance Finset

/-- What `Facts` says about `Passes`. -/
def Likely (ok : Draw → Prop) : Prop := (1 : ℝ) / 10 ^ 9 < law.real {d | ok d}

variable {ok ok' : Draw → Prop} {B B' V V' ω τ : ℝ} {R R' : Draw → ℝ → Prop}

theorem Likely.mono (h : Likely ok) (h' : ∀ d, ok d → ok' d) : Likely ok' :=
  lt_of_lt_of_le h (measureReal_mono h')

theorem Likely.of_part (h : Likely ok) (k : ℕ) (h' : ∀ d, ok d → ok' (part d k)) : Likely ok' :=
  lt_of_lt_of_le (h.mono h') (ENNReal.toReal_mono (by finiteness) ((law_part k).measure_preimage_le {d | ok' d}))

theorem Likely.exists (h : Likely ok) : ∃ d, ok d := by
  by_contra! h'
  norm_num [Likely, h'] at h

def LogEValue (X : Draw → ℝ) : Prop := Measurable X ∧ ∫⁻ d, .ofReal (exp (X d)) ∂law ≤ 1

lemma Likely.exists_lt (h : Likely ok) {X : Draw → ℝ} (hX : LogEValue X) : ∃ d, ok d ∧ X d < 20.724 := by
  by_contra! h'
  --> h' : ∀ (d : Draw), ok d → 20.724 ≤ X d  ⊢ False
  have e : exp (log 2 + log 5) ^ 9 ≤ exp 20.724 := by
    grw [← exp_nat_mul, log_two_lt_d9, log_five_lt_d9]
    --> ⊢ rexp (↑9 * (0.6931471808 + 1.6094379126)) ≤ rexp 20.724
    norm_num
  rw [exp_add, exp_log two_pos, exp_log (by norm_num)] at e
  --> e : (2 * 5) ^ 9 ≤ rexp 20.724
  have h1 := h.mono fun d hd => ENNReal.ofReal_le_ofReal (e.trans (exp_le_exp.2 (h' d hd)))
  --> h1 : Likely fun d => ENNReal.ofReal ((2 * 5) ^ 9) ≤ ENNReal.ofReal (rexp (X d))
  have h2 := ENNReal.toReal_mono (by finiteness)
    ((mul_meas_ge_le_lintegral hX.1.exp.ennreal_ofReal (.ofReal ((2 * 5) ^ 9))).trans hX.2)
  --> h2 : (ENNReal.ofReal ((2 * 5) ^ 9) * law {x | ENNReal.ofReal ((2 * 5) ^ 9) ≤ ENNReal.ofReal (rexp (X x))}).toReal ≤ ENNReal.toReal 1
  rw [ENNReal.toReal_mul, ENNReal.toReal_ofReal (by norm_num), ENNReal.toReal_one] at h2
  --> h2 : (2 * 5) ^ 9 * (law {x | ENNReal.ofReal ((2 * 5) ^ 9) ≤ ENNReal.ofReal (rexp (X x))}).toReal ≤ 1
  exact h2.not_gt (lt_of_eq_of_lt (by norm_num) (mul_lt_mul_of_pos_left h1 (by norm_num)))

lemma LogEValue.sum {X : ℕ → Draw → ℝ} (h : ∀ k, LogEValue (X k)) (S : Finset ℕ) :
    LogEValue fun d => ∑ k ∈ S, X k (part d k) := by
  have m (k) := (h k).1
  --> m : ∀ (k : ℕ), Measurable (X k)
  refine ⟨by fun_prop, ?_⟩
  --> ⊢ ∫⁻ (d : Draw), ENNReal.ofReal (rexp ((fun d => ∑ k ∈ S, X k (part d k)) d)) ∂law ≤ 1
  simp only [exp_sum, ENNReal.ofReal_prod_of_nonneg fun _ _ => exp_nonneg _]
  --> ⊢ ∫⁻ (d : Draw), ∏ i ∈ S, ENNReal.ofReal (rexp (X i (part d i))) ∂law ≤ 1
  refine (lintegral_prod_eq_prod_lintegral_of_indepFun S _
    (indep_part.comp _ fun k => (m k).exp.ennreal_ofReal) (by fun_prop)).trans_le (prod_le_one' fun k _ => ?_)
  --> k : ℕ;  x✝ : k ∈ S
  --> ⊢ ∫⁻ (ω : Draw), ((fun x => ENNReal.ofReal (rexp (X k x))) ∘ fun d => part d k) ω ∂law ≤ 1
  exact ((law_part k).lintegral_comp (m k).exp.ennreal_ofReal).trans_le (h k).2

/-- Read `R d a` as "on the draw `d` the program reports `a`". Then this says that `V ≤ a + B`, except with probability 1e-9.
In a sum of independent bounds the allowance `B` is paid only once. Use the rules below, not the definition. -/
def Sound (B V : ℝ) (R : Draw → ℝ → Prop) : Prop :=
  ∃ q : ℝ → ℝ, Continuous q ∧ q 0 = 0 ∧ (∀ α, 0 ≤ q α) ∧ ∀ α, 0 ≤ α → q α ≤ 1 →
    ∃ X, LogEValue X ∧ ∀ d a, R d a → α * (V - a - q α * B) + 20.724 * q α ≤ X d

theorem Sound.of_le (h : ∀ d a, R d a → V ≤ a) : Sound B V R :=
  ⟨fun _ => 0, continuous_const, rfl, fun _ => le_rfl, fun α hα _ => ⟨fun _ => 0, ⟨measurable_const, by simp⟩,
    fun d a hR => by grw [h d a hR]; /-> ⊢ α * (a - a - (fun x => 0) α * B) + 20.724 * (fun x => 0) α ≤ (fun x => 0) d -/ simp⟩⟩

lemma LogEValue.mix {X Y : Draw → ℝ} (h : LogEValue X) (k : LogEValue Y) (h0 : 0 ≤ ω) (k0 : 0 ≤ τ) (h1 : ω + τ ≤ 1) : LogEValue fun d => ω * X d + τ * Y d := by
  have h2 := sub_nonneg.2 h1
  --> h2 : 0 ≤ 1 - (ω + τ)
  refine ⟨(h.1.const_mul ω).add (k.1.const_mul τ), (lintegral_mono fun d => ENNReal.ofReal_le_ofReal (q := ω * exp (X d) + τ * exp (Y d) + (1 - (ω + τ)) * exp 0) ?_).trans ?_⟩
  --> d : Draw
  --> ⊢ rexp ((fun d => ω * X d + τ * Y d) d) ≤ ω * rexp (X d) + τ * rexp (Y d) + (1 - (ω + τ)) * rexp 0
  · have l (x) := (le_div_iff₀ (exp_pos _)).1 ((add_one_le_exp _).trans_eq (exp_sub x (ω * X d + τ * Y d)))
    --> l : ∀ (x : ℝ), (x - (ω * X d + τ * Y d) + 1) * rexp (ω * X d + τ * Y d) ≤ rexp x
    linear_combination ω * l (X d) + τ * l (Y d) + (1 - (ω + τ)) * l 0
  --> ⊢ ∫⁻ (a : Draw), ENNReal.ofReal (ω * rexp (X a) + τ * rexp (Y a) + (1 - (ω + τ)) * rexp 0) ∂law ≤ 1
  simp (disch := positivity) only [ENNReal.ofReal_add, ENNReal.ofReal_mul]
  --> ⊢ ∫⁻ (a : Draw), ENNReal.ofReal ω * ENNReal.ofReal (rexp (X a)) + ENNReal.ofReal τ * ENNReal.ofReal (rexp (Y a)) + ENNReal.ofReal (1 - (ω + τ)) * ENNReal.ofReal (rexp 0) ∂law ≤ 1
  have m := h.1.exp.ennreal_ofReal
  --> m : Measurable fun x => ENNReal.ofReal (rexp (X x))
  grw [lintegral_add_right _ measurable_const, lintegral_add_left (m.const_mul _), lintegral_const_mul _ m, lintegral_const_mul _ k.1.exp.ennreal_ofReal, h.2, k.2]
  --> ⊢ ENNReal.ofReal ω * 1 + ENNReal.ofReal τ * 1 + ∫⁻ (a : Draw), … ∂law ≤ 1
  simp (disch := positivity) [← ENNReal.ofReal_add]

theorem Sound.of_fixed {X : Draw → ℝ} (hX : LogEValue X) (hB : 0 ≤ B) (h : ∀ d a, R d a → 20.73 * (V - a) ≤ B * X d) : Sound B V R := by
  refine ⟨fun α => max (α * B - 20.724) 0 * 200, by fun_prop, by norm_num, fun _ => by positivity, fun α hα h1 =>
    ⟨_, hX.mix (ω := α * B * 100 / 2073) hX (by positivity) le_rfl (by linarith only [h1, le_max_left (α * B - 20.724) 0]), fun d a hR => ?_⟩⟩
  --> α : ℝ;  hα : 0 ≤ α;  h1 : (fun α => max (α * B - 20.724) 0 * 200) α ≤ 1;  d : Draw;  a : ℝ
  --> hR : R d a
  --> ⊢ α * (V - a - (fun α => max (α * B - 20.724) 0 * 200) α * B) + 20.724 * (fun α => max (α * B - 20.724) 0 * 200) α ≤ α * B * 100 / 2073 * X d + 0 * X d
  have := mul_le_mul_of_nonneg_left (h d a hR) hα
  --> this : α * (20.73 * (V - a)) ≤ α * (B * X d)
  rcases max_choice (α * B - 20.724) 0 with e | e <;> simp only [e] <;> linarith only [this, sq_nonneg (α * B - 20.724)]

/-- Scale by `ω`, shift, and weaken. -/
theorem Sound.map (h : Sound B V R) (hω : 0 ≤ ω) (hB : ω * B ≤ B')
    (hR : ∀ d a', R' d a' → ∃ a, R d a ∧ V' - a' ≤ ω * (V - a)) : Sound B' V' R' := by
  obtain ⟨q, hc, h0, hq, h⟩ := h
  --> q : ℝ → ℝ;  hc : Continuous q;  h0 : q 0 = 0;  hq : ∀ (α : ℝ), 0 ≤ q α
  --> h : ∀ (α : ℝ), 0 ≤ α → q α ≤ 1 → ∃ X, LogEValue X ∧ ∀ (d : Draw) (a : ℝ), R d a → α * (V - a - q α * B) + 20.724 * q α ≤ X d
  refine ⟨fun α => q (α * ω), by fun_prop, by simpa, fun _ => hq _, fun α hα h1 => ?_⟩
  --> α : ℝ;  hα : 0 ≤ α;  h1 : (fun α => q (α * ω)) α ≤ 1
  --> ⊢ ∃ X, LogEValue X ∧ ∀ (d : Draw) (a : ℝ), R' d a → α * (V' - a - (fun α => q (α * ω)) α * B') + 20.724 * (fun α => q (α * ω)) α ≤ X d
  obtain ⟨X, hX, h⟩ := h _ (mul_nonneg hα hω) h1
  --> X : Draw → ℝ;  hX : LogEValue X
  --> h : ∀ (d : Draw) (a : ℝ), R d a → α * ω * (V - a - q (α * ω) * B) + 20.724 * q (α * ω) ≤ X d
  refine ⟨X, hX, fun d a' h' => ?_⟩
  --> d : Draw;  a' : ℝ;  h' : R' d a'
  --> ⊢ α * (V' - a' - (fun α => q (α * ω)) α * B') + 20.724 * (fun α => q (α * ω)) α ≤ X d
  obtain ⟨a, ha, e⟩ := hR d a' h'
  --> a : ℝ;  ha : R d a;  e : V' - a' ≤ ω * (V - a)
  have := hq (α * ω)
  --> this : 0 ≤ q (α * ω)
  grw [e, ← hB, ← h d a ha]
  --> ⊢ α * (ω * (V - a) - (fun α => q (α * ω)) α * (ω * B)) + 20.724 * (fun α => q (α * ω)) α ≤ α * ω * (V - a - q (α * ω) * B) + 20.724 * q (α * ω)
  exact le_of_eq (by ring)

theorem Sound.mono (h : Sound B V R) (hR : ∀ d a', R' d a' → ∃ a, R d a ∧ V' - a' ≤ V - a) : Sound B V' R' :=
  h.map zero_le_one (one_mul B).le (by simpa only [one_mul] using hR)

theorem Sound.sum {S : Finset ℕ} {V : ℕ → ℝ} {R : ℕ → Draw → ℝ → Prop} (h : ∀ k ∈ S, Sound B (V k) (R k)) :
    Sound B (∑ k ∈ S, V k) fun d a => ∃ b : ℕ → ℝ, (∀ k ∈ S, R k (part d k) (b k)) ∧ ∑ k ∈ S, b k ≤ a := by
  replace h (k) : Sound B (V k) fun d a => k ∈ S ∧ R k d a := by
    by_cases hk : k ∈ S
    --> hk : k ∈ S
    · simpa only [hk, true_and] using h k hk
    --> hk : k ∉ S
    · exact .of_le (by simp [hk])
  choose q hc h0 hq h using h
  --> q : ℕ → ℝ → ℝ;  hc : ∀ (k : ℕ), Continuous (q k);  h0 : ∀ (k : ℕ), q k 0 = 0
  --> hq : ∀ (k : ℕ) (α : ℝ), 0 ≤ q k α
  --> h : ∀ (k : ℕ) (α : ℝ), 0 ≤ α → q k α ≤ 1 → ∃ X, LogEValue X ∧ ∀ (d : Draw) (a : ℝ), (fun d a => k ∈ S ∧ R k d a) d a → α * (V k - a - q k α * B) + 20.724 * q k α ≤ X d
  refine ⟨fun α => ∑ k ∈ S, q k α, by fun_prop, by simp [h0], fun _ => sum_nonneg fun _ _ => hq _ _, fun α hα h1 => ?_⟩
  --> α : ℝ;  hα : 0 ≤ α;  h1 : (fun α => ∑ k ∈ S, q k α) α ≤ 1
  --> ⊢ ∃ X, LogEValue X ∧ ∀ (d : Draw) (a : ℝ), (fun d a => …) d a → α * (∑ k ∈ S, V k - a - (fun α => ∑ k ∈ S, q k α) α * B) + 20.724 * (fun α => ∑ k ∈ S, q k α) α ≤ X d
  replace h (k) : ∃ X, LogEValue X ∧ ∀ d a, k ∈ S ∧ R k d a → α * (V k - a - q k α * B) + 20.724 * q k α ≤ X d := by
    by_cases hk : k ∈ S
    --> hk : k ∈ S
    · exact h k α hα ((single_le_sum (fun k _ => hq k α) hk).trans h1)
    --> hk : k ∉ S
    · exact ⟨fun _ => 0, ⟨measurable_const, by simp⟩, by simp [hk]⟩
  choose X hX h using h
  --> X : ℕ → Draw → ℝ;  hX : ∀ (k : ℕ), LogEValue (X k)
  --> h : ∀ (k : ℕ) (d : Draw) (a : ℝ), k ∈ S ∧ R k d a → α * (V k - a - q k α * B) + 20.724 * q k α ≤ X k d
  refine ⟨_, .sum hX S, fun d a ⟨b, hb, ha⟩ => le_trans ?_ (sum_le_sum fun k hk => h k _ _ ⟨hk, hb k hk⟩)⟩
  --> d : Draw;  a : ℝ;  x✝ : (fun d a => ∃ b, (∀ k ∈ S, R k (part d k) (b k)) ∧ ∑ k ∈ S, b k ≤ a) d a
  --> b : ℕ → ℝ;  hb : ∀ k ∈ S, R k (part d k) (b k);  ha : ∑ k ∈ S, b k ≤ a
  --> ⊢ … ≤ ∑ i ∈ S, (α * (V i - b i - q i α * B) + 20.724 * q i α)
  simp only [sum_add_distrib, sum_sub_distrib, ← mul_sum, ← sum_mul]
  --> ⊢ α * (∑ k ∈ S, V k - a - (∑ k ∈ S, q k α) * B) + 20.724 * ∑ k ∈ S, q k α ≤ α * (∑ k ∈ S, V k - ∑ x ∈ S, b x - (∑ k ∈ S, q k α) * B) + 20.724 * ∑ k ∈ S, q k α
  gcongr

theorem Sound.part (h : Sound B V R) (k : ℕ) : Sound B V fun d => R (part d k) :=
  (Sound.sum (S := {k}) fun _ _ => h).mono fun d a ha => ⟨a, ⟨fun _ => a, by simpa, by simp⟩, by simp⟩

theorem Sound.le (h : Sound B V R) (hB : 0 ≤ B) (hok : Likely ok) (hτ : ∀ d, ok d → ∃ a, R d a ∧ a + B ≤ τ) : V ≤ τ := by
  obtain ⟨q, hc, h0, hq, h⟩ := h
  --> q : ℝ → ℝ;  hc : Continuous q;  h0 : q 0 = 0;  hq : ∀ (α : ℝ), 0 ≤ q α
  --> h : ∀ (α : ℝ), 0 ≤ α → q α ≤ 1 → ∃ X, LogEValue X ∧ ∀ (d : Draw) (a : ℝ), R d a → α * (V - a - q α * B) + 20.724 * q α ≤ X d
  by_contra! hV
  --> hV : τ < V  ⊢ False
  rw [← sub_pos] at hV
  --> hV : 0 < V - τ
  obtain ⟨α, hα, h1, h2⟩ : ∃ α, 0 ≤ α ∧ q α ≤ 1 ∧ 20.724 ≤ α * (V - τ) + 20.724 * q α := by
    have hα : 0 ≤ 20.724 / (V - τ) := by positivity
    rcases le_total (q (20.724 / (V - τ))) 1 with h1 | h1
    --> h1 : q (20.724 / (V - τ)) ≤ 1
    · exact ⟨_, hα, h1, by rw [div_mul_cancel₀ _ hV.ne']; /-> ⊢ 20.724 ≤ 20.724 + 20.724 * q (20.724 / (V - τ)) -/ linarith [hq (20.724 / (V - τ))]⟩
    --> h1 : 1 ≤ q (20.724 / (V - τ))
    · obtain ⟨α, hα, e⟩ := intermediate_value_Icc hα hc.continuousOn ⟨by simp [h0], h1⟩
      --> α : ℝ;  hα : α ∈ Set.Icc 0 (20.724 / (V - τ));  e : q α = 1
      exact ⟨α, hα.1, e.le, by linarith [mul_nonneg hα.1 hV.le]⟩
  obtain ⟨X, hX, h⟩ := h α hα h1
  --> X : Draw → ℝ;  hX : LogEValue X
  --> h : ∀ (d : Draw) (a : ℝ), R d a → α * (V - a - q α * B) + 20.724 * q α ≤ X d
  obtain ⟨d, hd, h3⟩ := hok.exists_lt hX
  --> d : Draw;  hd : ok d;  h3 : X d < 20.724
  obtain ⟨a, ha, h4⟩ := hτ d hd
  --> a : ℝ;  ha : R d a;  h4 : a + B ≤ τ
  have h5 := h d a ha
  --> h5 : α * (V - a - q α * B) + 20.724 * q α ≤ X d
  grw [← h4] at h2
  --> h2 : 20.724 ≤ α * (V - (a + B)) + 20.724 * q α
  grw [mul_le_of_le_one_left hB h1] at h5
  --> h5 : α * (V - a - B) + 20.724 * q α ≤ X d
  linarith

end Ising.Probe
end

section -- Probe.Tilt
/-! Bets on the squared length `Z` of the probes along each of some orthonormal vectors. -/

namespace Ising.Probe
open MeasureTheory Real Chance Finset
set_option maxHeartbeats 200000

variable {γ : Type} {s : ℕ} {L u r : ℝ}

/-- Different entries of the probes use different random numbers. -/
def Fresh (s : ℕ) (cols : Finset γ) (addr : ℕ → γ → ℕ) : Prop :=
  ∀ j < s, ∀ j' < s, ∀ n ∈ cols, ∀ n' ∈ cols, addr j n = addr j' n' → j = j' ∧ n = n'

noncomputable def bet (x Z : ℝ) : ℝ := x - 3e-12 * (exp x - 1) - (exp x - 1) * Z

/-- What the test shows about `Z`, for an eigenvalue that is `r / L` of the threshold. -/
def Dim (L r Z : ℝ) : Prop := 0 ≤ Z ∧ ∀ u, 1 ≤ u → u ≤ L → u ≤ r → exp (u + 1.01) * Z ≤ 1

lemma exp_le_max (h : u ≤ 21.74) : exp u ≤ 3125000000 := by
  grw [show u ≤ (6 : ℕ) * log 2 + (11 : ℕ) * log 5 by push_cast; linarith [log_two_gt_d9, log_five_gt_d9], exp_add, exp_nat_mul, exp_nat_mul]
  --> ⊢ rexp (log 2) ^ 6 * rexp (log 5) ^ 11 ≤ 3125000000
  norm_num [exp_log]

lemma exp_le_chord (hL : 3.6 ≤ L) (h1 : 1 ≤ u) (h2 : u ≤ L) : exp u ≤ exp L * (u / L) ^ 2 := by
  have l : exp (1 / 2) * L ≤ exp (L / 2) := by
    grw [show L / 2 = 1 / 2 + (log 2 + log 2 + ((L - 1) / 2 - 2 * log 2)) by ring, exp_add, exp_add, exp_add, exp_log two_pos, ← add_one_le_exp (_ - _)]
    --> ⊢ rexp (1 / 2) * L ≤ rexp (1 / 2) * (2 * 2 * ((L - 1) / 2 - 2 * log 2 + 1))
    gcongr; /-> ⊢ L ≤ 2 * 2 * ((L - 1) / 2 - 2 * log 2 + 1) -/ linarith [log_two_lt_d9]
  obtain ⟨a, b, a0, b0, e, rfl⟩ := Icc_subset_segment (𝕜 := ℝ) ⟨h1, h2⟩
  --> a b : ℝ;  a0 : 0 ≤ a;  b0 : 0 ≤ b;  e : a + b = 1;  h1 : 1 ≤ a • 1 + b • L;  h2 : a • 1 + b • L ≤ L
  --> ⊢ rexp (a • 1 + b • L) ≤ rexp L * ((a • 1 + b • L) / L) ^ 2
  have c := convexOn_exp.2 (x := 1 / 2) (y := L / 2) trivial trivial a0 b0 e
  --> c : rexp (a • (1 / 2) + b • (L / 2)) ≤ a • rexp (1 / 2) + b • rexp (L / 2)
  simp only [smul_eq_mul, mul_div, ← add_div, exp_half] at c l ⊢
  --> c : √(rexp (a * 1 + b * L)) ≤ a * √(rexp 1) + b * √(rexp L);  l : √(rexp 1) * L ≤ √(rexp L)
  --> ⊢ rexp (a * 1 + b * L) ≤ rexp L * ((a * 1 + b * L) / L) ^ 2
  have : 0 < L := by linarith
  rw [← sq_sqrt (exp_nonneg L), ← mul_pow, ← sqrt_le_left (by positivity), mul_div, le_div_iff₀ this]
  --> ⊢ √(rexp (a * 1 + b * L)) * L ≤ √(rexp L) * (a * 1 + b * L)
  linear_combination L * c + a * l

lemma Dim.le_bet {Z} (h : Dim L r Z) (hL : L ≤ 20.73) (h1 : 1 ≤ u) (h2 : u ≤ L) (h3 : u ≤ r) : u ≤ bet (u + 1.01) Z := by
  unfold bet
  --> ⊢ u ≤ u + 1.01 - 3e-12 * (rexp (u + 1.01) - 1) - (rexp (u + 1.01) - 1) * Z
  linarith [h.1, h.2 u h1 h2 h3, exp_le_max (u := u + 1.01) (by linarith)]

lemma exists_bet (hL : L ≤ 20.73) (h0 : 0 ≤ u) (h1 : u ≤ r) (h2 : r ≤ L) :
    ∃ x, (0 ≤ x ∧ x ≤ 21.74) ∧ ∀ Z, Dim L r Z → u - (u + r * (1e-7 + min (0.73 * r) 1)) * Z ≤ bet x Z := by
  rcases le_total 1 u with h | h
  --> h : 1 ≤ u
  · exact ⟨_, ⟨by positivity, by linarith⟩, fun Z z => (sub_le_self _ (by positivity [z.1, h0.trans h1])).trans (z.le_bet hL h (h1.trans h2) h1)⟩
  --> h : u ≤ 1
  have : 0 ≤ 1e-8 * u := by positivity
  have e : exp (u + 1e-8 * u) ≤ 1 + u + u * (1e-7 + 0.73 * u) := by
    have e : exp (1e-8 * u) ≤ 1 + 2e-8 * u := by
      linarith [le_of_abs_le (abs_exp_sub_one_le (x := 1e-8 * u) (by linarith [abs_of_nonneg this])), abs_of_nonneg this]
    grw [exp_add, e, exp_bound' h0 h (n := 3) (by simp)]
    --> ⊢ (∑ m ∈ range 3, u ^ m / ↑m.factorial + u ^ 3 * (↑3 + 1) / (↑(Nat.factorial 3) * ↑3)) * (1 + 2e-8 * u) ≤ 1 + u + u * (1e-7 + 0.73 * u)
    norm_num [sum_range_succ]
    --> ⊢ (1 + u + u ^ 2 / 2 + u ^ 3 * 4 / 18) * (1 + 1 / 50000000 * u) ≤ 1 + u + u * (1 / 10000000 + 73 / 100 * u)
    linarith [sq_nonneg u, pow_le_pow_of_le_one h0 h (Nat.le_succ 2), pow_le_pow_of_le_one h0 h (Nat.le_succ 3)]
  refine ⟨u + 1e-8 * u, ⟨by positivity, by linarith⟩, fun Z ⟨z, _⟩ => ?_⟩
  --> Z : ℝ;  x✝ : Dim L r Z;  z : 0 ≤ Z
  --> right✝ : ∀ (u : ℝ), 1 ≤ u → u ≤ L → u ≤ r → rexp (u + 1.01) * Z ≤ 1
  --> ⊢ u - (u + r * (1e-7 + min (0.73 * r) 1)) * Z ≤ bet (u + 1e-8 * u) Z
  have := h0.trans h1
  --> this : 0 ≤ r
  grw [bet, e, e, ← h1, ← h1, min_eq_left (by linarith)]
  --> ⊢ u - (u + u * (1e-7 + 0.73 * u)) * Z ≤ u + 1e-8 * u - 3e-12 * (1 + u + u * (1e-7 + 0.73 * u) - 1) - (1 + u + u * (1e-7 + 0.73 * u) - 1) * Z
  linarith only [pow_le_of_le_one h0 h two_ne_zero, h0]

lemma exp_neg_le (h0 : 0 ≤ u) (h1 : u ≤ r) : exp (-u) ≤ 1 - u + r * min (0.73 * (r / 1.46)) 1 := by
  have := h0.trans h1
  --> this : 0 ≤ r
  grw [← h1, ← h1]
  --> ⊢ rexp (-u) ≤ 1 - u + u * min (0.73 * (u / 1.46)) 1
  rcases min_choice (0.73 * (u / 1.46)) 1 with e | e <;> rw [e]
  swap; /-> e : min (0.73 * (u / 1.46)) 1 = 1  ⊢ rexp (-u) ≤ 1 - u + u * 1 -/ simpa
  --> e : min (0.73 * (u / 1.46)) 1 = 0.73 * (u / 1.46)  ⊢ rexp (-u) ≤ 1 - u + u * (0.73 * (u / 1.46))
  grw [exp_neg, ← quadratic_le_exp_of_nonneg h0, show 0.73 * (u / 1.46) = u / 2 by norm_num only; ring, inv_le_iff_one_le_mul₀ (by positivity)]
  --> ⊢ 1 ≤ (1 - u + u * (u / 2)) * (1 + u + u ^ 2 / 2)
  linarith only [pow_nonneg h0 4]

variable [Fintype γ] [DecidableEq γ] {addr : ℕ → γ → ℕ} {U : γ → γ → ℝ} {x : γ → ℝ}

noncomputable def glow (s : ℕ) (addr : ℕ → γ → ℕ) (U : γ → γ → ℝ) (d : Draw) (i : γ) : ℝ := (∑ j ∈ range s, (∑ n, U n i * entry d (addr j n)) ^ 2) / s

theorem logEValue_bet (hs : s ≠ 0) (inj : Fresh s univ addr) (hU : ∀ i j, ∑ n, U n i * U n j = if i = j then 1 else 0) (h0 : ∀ i, 0 ≤ x i) :
    ((∀ i, x i ≤ 21.74) → LogEValue fun d => s / 2 * ∑ i, bet (x i) (glow s addr U d i)) ∧
    LogEValue fun d => s / 2 * ∑ i, ((1 - exp (-x i)) * glow s addr U d i - x i) := by
  replace inj : (fun i : Fin s × γ => addr i.1 i.2).Injective := fun i j e => by
    --> i j : Fin s × γ;  e : (fun i => addr (↑i.1) i.2) i = (fun i => addr (↑i.1) i.2) j  ⊢ i = j
    simpa [Prod.ext_iff, Fin.ext_iff] using inj _ i.1.2 _ j.1.2 _ (mem_univ _) _ (mem_univ _) e
  let W (n i : Fin s × γ) := if n.1 = i.1 then U n.2 i.2 else 0
  have hW (i j) : ∑ n, W n i * W n j = if i = j then 1 else 0 := by simp [W, Fintype.sum_prod_type, hU, Prod.ext_iff, ite_and, eq_comm]
  refine ⟨fun h1 => ⟨by unfold bet glow; fun_prop, ?_⟩, by unfold glow; fun_prop, le_of_eq_of_le ?_
    (exp_quad_le (by fun_prop) (mgf_probe inj) hW (fun i => exp_pos (-x i.2)) (by simp [h0]))⟩
  swap
  --> ⊢ ∫⁻ (d : Draw), ENNReal.ofReal (rexp ((fun d => …) d)) ∂law = ∫⁻ (d : Draw), ENNReal.ofReal (rexp (∑ i, (log (rexp (-x i.2)) + (1 - rexp (-x i.2)) * (∑ n, W n i * entry d (addr (↑n.1) n.2)) ^ 2) / 2)) ∂law
  · simp only [Fintype.sum_prod_type_right, mul_sum]
    --> ⊢ ∫⁻ (d : Draw), ENNReal.ofReal (rexp (∑ i, ↑s / 2 * …)) ∂law = ∫⁻ (d : Draw), ENNReal.ofReal (rexp (∑ x_1, ∑ x_2, (log (rexp (-x x_1)) + (1 - rexp (-x x_1)) * (∑ x, ∑ x_3, W (x_3, x) (x_2, x_1) * entry d (addr (↑x_3) x)) ^ 2) / 2)) ∂law
    congr! 5
    --> x✝¹ : Draw;  x✝ : γ;  a✝ : x✝ ∈ univ
    --> ⊢ ↑s / 2 * ((1 - rexp (-x x✝)) * glow s addr U x✝¹ x✝ - x x✝) = ∑ x_1, (log (rexp (-x x✝)) + (1 - rexp (-x x✝)) * (∑ x, ∑ x_2, W (x_2, x) (x_1, x✝) * entry x✝¹ (addr (↑x_2) x)) ^ 2) / 2
    simp [W, glow, sum_range, ← sum_div, sum_add_distrib, ← mul_sum]; /-> ⊢ ↑s / 2 * ((1 - rexp (-x x✝)) * ((∑ i, (∑ n, U n x✝ * entry x✝¹ (addr (↑i) n)) ^ 2) / ↑s) - x x✝) = (-(↑s * x x✝) + (1 - rexp (-x x✝)) * ∑ i, (∑ n, U n x✝ * entry x✝¹ (addr (↑i) n)) ^ 2) / 2 -/ field
  --> h1 : ∀ (i : γ), x i ≤ 21.74
  --> ⊢ ∫⁻ (d : Draw), ENNReal.ofReal (rexp ((fun d => ↑s / 2 * ∑ i, bet (x i) (glow s addr U d i)) d)) ∂law ≤ 1
  obtain ⟨t, e⟩ : ∃ t : γ → ℝ, ∀ i, t i ^ 2 = 2 * (exp (x i) - 1) := ⟨_, fun i => sq_sqrt (by simp [h0])⟩
  have h := laplace_le (p := 7 / 20) (by fun_prop) (by norm_num) (by norm_num) (by norm_num) (by norm_num) (by norm_num)
    (char_probe inj) W hW (t ·.2) fun i => by linarith [e i.2, exp_le_max (h1 i.2)]
  --> h : ∫ (d : Draw), rexp (-∑ i, (t i.2 * ∑ n, W n i * entry d (addr (↑n.1) n.2)) ^ 2 / 4) ∂law ≤ rexp (∑ i, (1e-12 * (1 / 2 + 1e-10) / (7 / 20) * t i.2 ^ 2 - log (1 + 1 / 2 * t i.2 ^ 2)) / 2)
  grw [← ENNReal.ofReal_one, ← (le_trans (mul_le_mul_of_nonneg_left h (exp_nonneg (∑ i : Fin s × γ, (x i.2 - 3e-12 * (exp (x i.2) - 1)) / 2))) ?_ : _ ≤ (1 : ℝ)),
    ← integral_const_mul, ofReal_integral_eq_lintegral_ofReal (.const_mul (.of_bound (Measurable.aestronglyMeasurable (by fun_prop)) 1
    (.of_forall fun d => by rw [norm_eq_abs, abs_exp, exp_le_one_iff, neg_nonpos]; positivity)) _) (.of_forall fun d => by positivity)]
  --> ⊢ … ≤ ∫⁻ (x_1 : Draw), ENNReal.ofReal (rexp (∑ i, (x i.2 - 3e-12 * (rexp (x i.2) - 1)) / 2) * rexp (-∑ i, (t i.2 * ∑ n, W n i * entry x_1 (addr (↑n.1) n.2)) ^ 2 / 4)) ∂law
  · apply le_of_eq
    --> ⊢ ∫⁻ (d : Draw), ENNReal.ofReal (rexp ((fun d => ↑s / 2 * ∑ i, bet (x i) (glow s addr U d i)) d)) ∂law = ∫⁻ (x_1 : Draw), ENNReal.ofReal (rexp (∑ i, (x i.2 - 3e-12 * (rexp (x i.2) - 1)) / 2) * rexp (-∑ i, (t i.2 * ∑ n, W n i * entry x_1 (addr (↑n.1) n.2)) ^ 2 / 4)) ∂law
    simp only [← exp_add, ← sub_eq_add_neg, ← sum_sub_distrib, Fintype.sum_prod_type_right, mul_pow, mul_sum _ _ (_ / 2 : ℝ), e]
    --> ⊢ ∫⁻ (d : Draw), ENNReal.ofReal (rexp (∑ i, ↑s / 2 * bet (x i) (glow s addr U d i))) ∂law = ∫⁻ (x_1 : Draw), ENNReal.ofReal (rexp (∑ x_2, ∑ x_3, ((x x_2 - 3e-12 * (rexp (x x_2) - 1)) / 2 - 2 * (rexp (x x_2) - 1) * (∑ x, ∑ x_4, W (x_4, x) (x_3, x_2) * entry x_1 (addr (↑x_4) x)) ^ 2 / 4))) ∂law
    congr! 5
    --> x✝¹ : Draw;  x✝ : γ;  a✝ : x✝ ∈ univ
    --> ⊢ ↑s / 2 * bet (x x✝) (glow s addr U x✝¹ x✝) = ∑ x_1, ((x x✝ - 3e-12 * (rexp (x x✝) - 1)) / 2 - 2 * (rexp (x x✝) - 1) * (∑ x, ∑ x_2, W (x_2, x) (x_1, x✝) * entry x✝¹ (addr (↑x_2) x)) ^ 2 / 4)
    simp [W, bet, glow, sum_range, ← sum_div, ← mul_sum]; /-> ⊢ ↑s / 2 * (x x✝ - 3e-12 * (rexp (x x✝) - 1) - (rexp (x x✝) - 1) * ((∑ i, (∑ n, U n x✝ * entry x✝¹ (addr (↑i) n)) ^ 2) / ↑s)) = ↑s * ((x x✝ - 3e-12 * (rexp (x x✝) - 1)) / 2) - (2 * (rexp (x x✝) - 1) * ∑ i, (∑ x, U x x✝ * entry x✝¹ (addr (↑i) x)) ^ 2) / 4 -/ field
  --> ⊢ rexp (∑ i, (x i.2 - 3e-12 * (rexp (x i.2) - 1)) / 2) * rexp (∑ i, (1e-12 * (1 / 2 + 1e-10) / (7 / 20) * t i.2 ^ 2 - log (1 + 1 / 2 * t i.2 ^ 2)) / 2) ≤ 1
  rw [← exp_add, exp_le_one_iff, ← sum_add_distrib]
  --> ⊢ ∑ x_1, ((x x_1.2 - 3e-12 * (rexp (x x_1.2) - 1)) / 2 + (1e-12 * (1 / 2 + 1e-10) / (7 / 20) * t x_1.2 ^ 2 - log (1 + 1 / 2 * t x_1.2 ^ 2)) / 2) ≤ 0
  refine sum_nonpos fun i _ => ?_
  --> i : Fin s × γ;  x✝ : i ∈ univ
  --> ⊢ (x i.2 - 3e-12 * (rexp (x i.2) - 1)) / 2 + (1e-12 * (1 / 2 + 1e-10) / (7 / 20) * t i.2 ^ 2 - log (1 + 1 / 2 * t i.2 ^ 2)) / 2 ≤ 0
  simp [e]; /-> ⊢ … + (1e-12 * (2⁻¹ + 1e-10) / (7 / 20) * (2 * (rexp (x i.2) - 1)) - x i.2) / 2 ≤ 0 -/ linarith only [one_le_exp (h0 i.2)]

end Ising.Probe
end

section -- Probe.Main
/-! Applying `M` and then `Mᵀ` to a few random vectors measures its Frobenius norm, and shows that its singular values are small. -/

namespace Ising.Probe
open Real Chance Finset
set_option maxHeartbeats 200000
noncomputable section

variable {ρ γ : Type} {s : ℕ} {rows : Finset ρ} {cols : Finset γ} {M : ρ → γ → ℝ} {addr : ℕ → γ → ℕ} {A t δ t2 τ : ℝ} {d : Draw}

/-- The outputs have norm `t` and error `δ`. Then `Mᵀ` gives norm `t2`, and an operator norm that rules out a singular value `√A`. -/
def Seen (s : ℕ) (rows : Finset ρ) (cols : Finset γ) (M : ρ → γ → ℝ) (addr : ℕ → γ → ℕ) (A : ℝ) (d : Draw) (t δ t2 : ℝ) : Prop :=
  ∃ (y : ℕ → ρ → ℝ) (p : ℝ), √(∑ j ∈ range s, ∑ r ∈ rows, y j r ^ 2) = t ∧ √(∑ j ∈ range s, ∑ r ∈ rows, (∑ n ∈ cols, M r n * entry d (addr j n) - y j r) ^ 2) ≤ δ ∧
    OutBound s cols (fun j n => ∑ r ∈ rows, M r n * y j r) t2 p ∧ exp (41.46 / s + 1.01) * (p / A + δ / √A) ^ 2 ≤ s

def spread (α β x y : ℝ) : ℝ := max (α + β) 0 * x + max (-α) 0 * y

def price (s : ℕ) (A A' τ α β t δ t2 : ℝ) : ℝ := (max (α * (t + δ) ^ 2) (α * max (t - δ) 0 ^ 2) + 1e-7 * spread α β 1 1 * (t + δ) ^ 2
  + (√(β / (16 * τ) + 0.73 * spread α β (41.46 / s / A) (41.46 / s / A' / 1.46)) * t2 + √(β + spread α β 1 1) * δ) ^ 2) / s

def Measures (s : ℕ) (rows : Finset ρ) (cols : Finset γ) (M : ρ → γ → ℝ) (addr : ℕ → γ → ℕ) (A τ : ℝ) : Prop :=
  ∃ D, Near rows cols M τ D ∧ ∀ α β A' B, 0 ≤ β → 0 < A' → 0 < B → spread α β A A' ≤ B →
    Sound B (α * ∑ r ∈ rows, ∑ n ∈ cols, M r n ^ 2 + β * D) fun d b => ∃ t δ t2, Seen s rows cols M addr A d t δ t2 ∧ price s A A' τ α β t δ t2 ≤ b

section
variable [Fintype γ] [DecidableEq γ] {σ : γ → ℝ} {U : γ → γ → ℝ} {W : ρ → γ → ℝ}

structure Svd (rows : Finset ρ) (M W : ρ → γ → ℝ) (σ : γ → ℝ) (U : γ → γ → ℝ) : Prop where
  nonneg (i) : 0 ≤ σ i
  right (i j) : ∑ n, U n i * U n j = if i = j then 1 else 0
  left (i j) : ∑ r ∈ rows, W r i * W r j = if i = j then σ i / σ i else 0
  eq : ∀ r ∈ rows, ∀ n, M r n = ∑ i, W r i * (σ i * U n i)

open Matrix in
lemma exists_svd (rows) (M : ρ → γ → ℝ) : ∃ W σ U, Svd rows M W σ U := by
  have h := posSemidef_conjTranspose_mul_self (of fun r : rows => M r)
  --> h : ((of fun r => M ↑r)ᴴ * of fun r => M ↑r).PosSemidef
  obtain ⟨a, p, u, u1, u2, e⟩ := exists_diagonal (isHermitian_iff_isSymm.1 h.1)
  --> a : γ → ℝ;  p : ((of fun r => M ↑r)ᴴ * of fun r => M ↑r).PosSemidef → ∀ (i : γ), 0 ≤ a i
  --> u : Matrix γ γ ℝ;  u1 : uᵀ * u = 1;  u2 : u * uᵀ = 1
  --> e : uᵀ * ((of fun r => M ↑r)ᴴ * of fun r => M ↑r) * u = diagonal a
  replace p := p h
  --> p : ∀ (i : γ), 0 ≤ a i
  rw [← Matrix.mul_assoc, Matrix.mul_assoc, conjTranspose_eq_transpose_of_trivial, ← transpose_mul] at e
  --> e : ((of fun r => M ↑r) * u)ᵀ * ((of fun r => M ↑r) * u) = diagonal a
  obtain ⟨l, hl, rfl⟩ : ∃ l : Matrix ρ γ ℝ, (∀ i j, ∑ r ∈ rows, l r i * l r j = if i = j then a i else 0) ∧ l * uᵀ = M :=
    ⟨of M * u, fun i j => (sum_coe_sort ..).symm.trans congr($e i j), by rw [Matrix.mul_assoc, u2, Matrix.mul_one]; /-> ⊢ of M = M -/ rfl⟩
  --> ⊢ ∃ W σ U, Svd rows (l * uᵀ) W σ U
  refine ⟨fun r i => l r i / √(a i), fun i => √(a i), u, by simp, fun i j => congr($u1 i j), fun i j => ?_, fun r hr n => sum_congr rfl fun i _ => ?_⟩
  --> i j : γ  ⊢ ∑ r ∈ rows, l r i / √(a i) * (l r j / √(a j)) = if i = j then √(a i) / √(a i) else 0
  · by_cases z : a i = 0 <;> by_cases e : j = i <;> simp [div_mul_div_comm, ← sum_div, hl, z, e, p, eq_comm (a := i)]
  --> r : ρ;  hr : r ∈ rows;  n i : γ;  x✝ : i ∈ univ
  --> ⊢ (fun j => l r j) i * (fun j => uᵀ j n) i = l r i / √(a i) * (√(a i) * u n i)
  rw [← mul_assoc, div_mul_cancel_of_imp fun z => (sum_mul_self_eq_zero_iff ..).1 ((hl i i).trans (by simpa [p] using z)) r hr]; /-> ⊢ (fun j => l r j) i * (fun j => uᵀ j n) i = l r i * u n i -/ rfl

namespace Svd
variable (h : Svd rows M W σ U)
include h

lemma with_eq {f : γ → ℝ} (hf : ∀ i, σ i = 0 → f i = 0) (x : γ → ℝ) : ∑ r ∈ rows, (∑ i, W r i * (f i * x i)) ^ 2 = ∑ i, f i ^ 2 * x i ^ 2 :=
  (sum_sq_orth h.left _).trans (sum_congr rfl fun i _ => by by_cases z : σ i = 0 <;> simp [z, hf, mul_pow])

lemma frob {f : γ → ℝ} (hf : ∀ i, σ i = 0 → f i = 0) : ∑ r ∈ rows, ∑ n, (∑ i, W r i * (f i * U n i)) ^ 2 = ∑ i, f i ^ 2 := by
  simp only [sum_comm (s := rows), h.with_eq hf]
  --> ⊢ ∑ x, ∑ i, f i ^ 2 * U x i ^ 2 = ∑ i, f i ^ 2
  rw [sum_comm]; /-> ⊢ ∑ y, ∑ x, f y ^ 2 * U x y ^ 2 = ∑ i, f i ^ 2 -/ simp [← mul_sum, sq, h.right]

omit h [DecidableEq γ] in
lemma apply (r) (f x : γ → ℝ) : ∑ n, (∑ i, W r i * (f i * U n i)) * x n = ∑ i, W r i * (f i * ∑ n, U n i * x n) := by
  simp only [mul_sum, sum_mul, mul_assoc]; /-> ⊢ ∑ x_1, ∑ x_2, W r x_2 * (f x_2 * (U x_1 x_2 * x x_1)) = ∑ x_1, ∑ i, W r x_1 * (f x_1 * (U i x_1 * x i)) -/ exact sum_comm

lemma bessel (x : γ → ℝ) : ∑ i, (∑ n, U n i * x n) ^ 2 ≤ ∑ n, x n ^ 2 := by
  simpa using (Bounded.transpose (rows := univ) (cols := univ) (y := U) ⟨zero_le_one, by simp [sum_sq_orth h.right]⟩).2 x

lemma near (τ0 : 0 ≤ τ) : Near rows univ M τ (∑ i, (σ i - min (σ i) √τ) ^ 2) := by
  refine ⟨fun r n => ∑ i, W r i * (min (σ i) √τ * U n i), ⟨τ0, fun x => ?_⟩, .trans ?_ (h.frob (by simp +contextual))⟩
  swap; /-> ⊢ ∑ r ∈ rows, ∑ n, (M r n - (fun r n => ∑ i, W r i * (min (σ i) √τ * U n i)) r n) ^ 2 = ∑ r ∈ rows, ∑ n, (∑ i, W r i * ((σ i - min (σ i) √τ) * U n i)) ^ 2 -/ simp +contextual [h.eq, sub_mul, mul_sub]
  --> x : γ → ℝ
  --> ⊢ ∑ r ∈ rows, (∑ n, (fun r n => ∑ i, W r i * (min (σ i) √τ * U n i)) r n * x n) ^ 2 ≤ τ * ∑ n, x n ^ 2
  simp only [apply]
  --> ⊢ ∑ x_1 ∈ rows, (∑ i, W x_1 i * (min (σ i) √τ * ∑ n, U n i * x n)) ^ 2 ≤ τ * ∑ n, x n ^ 2
  grw [h.with_eq (by simp +contextual), ← h.bessel x, mul_sum]
  --> ⊢ ∑ i, min (σ i) √τ ^ 2 * (∑ n, U n i * x n) ^ 2 ≤ ∑ i, τ * (∑ n, U n i * x n) ^ 2
  gcongr with i
  --> i : γ;  a✝ : i ∈ univ  ⊢ min (σ i) √τ ^ 2 ≤ τ
  exact (le_sqrt (by simp [h.nonneg]) τ0).1 (min_le_right ..)

lemma first (k : Seen s rows univ M addr A d t δ t2) : max (t - δ) 0 ^ 2 / s ≤ ∑ i, σ i ^ 2 * glow s addr U d i ∧ ∑ i, σ i ^ 2 * glow s addr U d i ≤ (t + δ) ^ 2 / s := by
  obtain ⟨y, -, rfl, e, -⟩ := k
  --> y : ℕ → ρ → ℝ;  e : √(∑ j ∈ range s, ∑ r ∈ rows, (∑ n, M r n * entry d (addr j n) - y j r) ^ 2) ≤ δ
  --> ⊢ max (√(∑ j ∈ range s, ∑ r ∈ rows, y j r ^ 2) - δ) 0 ^ 2 / ↑s ≤ ∑ i, σ i ^ 2 * glow s addr U d i ∧ ∑ i, σ i ^ 2 * glow s addr U d i ≤ (√(∑ j ∈ range s, ∑ r ∈ rows, y j r ^ 2) + δ) ^ 2 / ↑s
  have : ∑ i, σ i ^ 2 * glow s addr U d i = √(∑ j ∈ range s, ∑ r ∈ rows, (∑ n, M r n * entry d (addr j n)) ^ 2) ^ 2 / s := by
    rw [sq_sqrt (by positivity)]
    --> ⊢ ∑ i, σ i ^ 2 * glow s addr U d i = (∑ j ∈ range s, ∑ r ∈ rows, (∑ n, M r n * entry d (addr j n)) ^ 2) / ↑s
    simp +contextual only [h.eq, apply, h.with_eq fun _ => id, glow, mul_div, ← sum_div]
    --> ⊢ (∑ i, σ i ^ 2 * ∑ j ∈ range s, (∑ n, U n i * entry d (addr j n)) ^ 2) / ↑s = (∑ x ∈ range s, ∑ i, σ i ^ 2 * (∑ n, U n i * entry d (addr x n)) ^ 2) / ↑s
    simp only [mul_sum, sum_comm (s := range s)]
  rw [this]
  --> ⊢ … ≤ √(∑ j ∈ range s, ∑ r ∈ rows, (∑ n, M r n * entry d (addr j n)) ^ 2) ^ 2 / ↑s ∧ √(∑ j ∈ range s, ∑ r ∈ rows, (∑ n, M r n * entry d (addr j n)) ^ 2) ^ 2 / ↑s ≤ …
  constructor <;> gcongr ?_ ^ 2 / _ <;> grw [← e]
  --> ⊢ max (… - √(∑ j ∈ range s, ∑ r ∈ rows, (∑ n, M r n * entry d (addr j n) - y j r) ^ 2)) 0 ≤ …
  · exact max_le (sub_le_iff_le_add.2 (sqrt_sum_sum_le fun _ _ => by grw [← abs_sub, sub_sub_cancel])) (sqrt_nonneg _)
  --> ⊢ … ≤ … + √(∑ j ∈ range s, ∑ r ∈ rows, (∑ n, M r n * entry d (addr j n) - y j r) ^ 2)
  exact sqrt_sum_sum_le fun _ _ => by grw [← abs_add_le, add_sub_cancel]

lemma second (k : Seen s rows univ M addr A d t δ t2) (A0 : 0 < A) : ∃ m e : γ → ℝ, √(∑ i, m i ^ 2) ≤ t2 ∧ √(∑ i, e i ^ 2) ≤ δ ∧ ∀ i, 0 ≤ m i ∧ 0 ≤ e i ∧
    exp (41.46 / s + 1.01) * (m i / A + e i / √A) ^ 2 ≤ s ∧ (0 < σ i ^ 2 → glow s addr U d i ≤ (m i / σ i ^ 2 + e i / √(σ i ^ 2)) ^ 2 / s) := by
  obtain ⟨y, p, -, he, ⟨hm, hp⟩, k⟩ := k
  --> y : ℕ → ρ → ℝ;  p : ℝ
  --> he : √(∑ j ∈ range s, ∑ r ∈ rows, (∑ n, M r n * entry d (addr j n) - y j r) ^ 2) ≤ δ
  --> k : rexp (41.46 / ↑s + 1.01) * (p / A + δ / √A) ^ 2 ≤ ↑s
  --> hm : √(∑ j ∈ range s, ∑ r, (fun j n => ∑ r ∈ rows, M r n * y j r) j r ^ 2) ≤ t2
  --> hp : OpBound s univ (fun j n => ∑ r ∈ rows, M r n * y j r) p
  let m (j i) := ∑ n, U n i * ∑ r ∈ rows, M r n * y j r
  let e (j i) := ∑ r ∈ rows, W r i * (∑ n, M r n * entry d (addr j n) - y j r)
  have sq (f : ℕ → γ → ℝ) : ∑ i, √(∑ j ∈ range s, f j i ^ 2) ^ 2 = ∑ j ∈ range s, ∑ i, f j i ^ 2 := (sum_congr rfl fun _ _ => sq_sqrt (by positivity)).trans sum_comm
  replace he : √(∑ i, √(∑ j ∈ range s, e j i ^ 2) ^ 2) ≤ δ := by
    have b : Bounded rows univ W 1 := ⟨zero_le_one, fun x => by grw [sum_sq_orth h.left, div_self_le_one (G₀ := ℝ), mul_sum]⟩
    grw [sq, ← he]
    --> ⊢ √(∑ j ∈ range s, ∑ i, e j i ^ 2) ≤ √(∑ j ∈ range s, ∑ r ∈ rows, (∑ n, M r n * entry d (addr j n) - y j r) ^ 2)
    gcongr √(∑ _ ∈ _, ?_)
    --> a✝ : x✝ ∈ range s  ⊢ ∑ i, e x✝ i ^ 2 ≤ ∑ r ∈ rows, (∑ n, M r n * entry d (addr x✝ n) - y x✝ r) ^ 2
    exact (b.transpose.2 _).trans_eq (one_mul _)
  refine ⟨fun i => √(∑ j ∈ range s, m j i ^ 2), _, by rw [sq]; unfold m; grw [h.bessel, hm], he, fun i => ⟨by simp, by simp, k.trans' ?_, fun z => ?_⟩⟩
  --> i : γ
  --> ⊢ rexp (41.46 / ↑s + 1.01) * ((fun i => √(∑ j ∈ range s, m j i ^ 2)) i / A + √(∑ j ∈ range s, e j i ^ 2) / √A) ^ 2 ≤ rexp (41.46 / ↑s + 1.01) * (p / A + δ / √A) ^ 2
  · gcongr
    --> ⊢ (fun i => √(∑ j ∈ range s, m j i ^ 2)) i ≤ p
    · exact sqrt_le_iff.2 ⟨hp.1, by simpa [m, mul_comm, pow_two, h.right] using hp.bounded.transpose.2 (U · i)⟩
    --> ⊢ √(∑ j ∈ range s, e j i ^ 2) ≤ δ
    exact he.trans' (le_sqrt_of_sq_le (single_le_sum (f := fun i => √(∑ j ∈ _, e j i ^ 2) ^ 2) (by simp) (mem_univ i)))
  --> i : γ;  z : 0 < σ i ^ 2
  --> ⊢ glow s addr U d i ≤ ((fun i => √(∑ j ∈ range s, m j i ^ 2)) i / σ i ^ 2 + √(∑ j ∈ range s, e j i ^ 2) / √(σ i ^ 2)) ^ 2 / ↑s
  have l (j) : ∑ n, U n i * entry d (addr j n) = m j i / σ i ^ 2 + e j i / σ i := by
    have a (r) (hr : r ∈ rows) : ∑ n, M r n * U n i = σ i * W r i := by simp [h.eq r hr, apply, h.right, mul_comm (σ i)]
    have b (x : γ → ℝ) : ∑ r ∈ rows, W r i * ∑ j, W r j * x j = x i := by
      simp only [mul_sum, sum_comm (s := rows), ← mul_assoc]; /-> ⊢ ∑ y, ∑ x_1 ∈ rows, W x_1 i * W x_1 y * x y = x i -/ simp [← sum_mul, h.left, sq_pos_iff.1 z]
    have : m j i = ∑ r ∈ rows, (∑ n, M r n * U n i) * y j r := by simp only [m, mul_sum, sum_mul, sum_comm (s := rows)]; congr! 2; /-> a✝¹ : x✝¹ ∈ univ;  x✝ : ρ;  a✝ : x✝ ∈ rows  ⊢ U x✝¹ i * (M x✝ x✝¹ * y j x✝) = M x✝ x✝¹ * U x✝¹ i * y j x✝ -/ ring
    simp +contextual only [a, mul_assoc, ← mul_sum] at this
    --> this : m j i = σ i * ∑ i_1 ∈ rows, W i_1 i * y j i_1
    simp +contextual only [this, e, mul_sub, sum_sub_distrib, h.eq, apply, b]; /-> ⊢ ∑ n, U n i * entry d (addr j n) = (σ i * ∑ i_1 ∈ rows, W i_1 i * y j i_1) / σ i ^ 2 + (σ i * ∑ n, U n i * entry d (addr j n) - ∑ x ∈ rows, W x i * y j x) / σ i -/ field [sq_pos_iff.1 z]
  unfold glow
  --> ⊢ (∑ j ∈ range s, (∑ n, U n i * entry d (addr j n)) ^ 2) / ↑s ≤ …
  gcongr
  --> ⊢ ∑ j ∈ range s, … ≤ …
  refine (sqrt_le_iff.1 ?_).2
  --> ⊢ √(∑ j ∈ range s, …) ≤ … + …
  simp only [l]
  --> ⊢ √(∑ x ∈ range s, (m x i / σ i ^ 2 + e x i / σ i) ^ 2) ≤ √(∑ j ∈ range s, m j i ^ 2) / σ i ^ 2 + …
  grw [sqrt_sum_add_sq_le]
  --> ⊢ √(∑ r ∈ range s, (m r i / σ i ^ 2) ^ 2) + √(∑ r ∈ range s, (e r i / σ i) ^ 2) ≤ …
  simp only [div_pow, ← sum_div, sqrt_div' _ (sq_nonneg _), sqrt_sq z.le, le_rfl]

lemma dim (k : Seen s rows univ M addr A d t δ t2) (A0 : 0 < A) (hL : (3.6 : ℝ) ≤ 41.46 / s) (i) : Dim (41.46 / s) (41.46 / s / A * σ i ^ 2) (glow s addr U d i) := by
  obtain ⟨m, e, -, -, l⟩ := h.second k A0
  --> m e : γ → ℝ
  --> l : ∀ (i : γ), 0 ≤ m i ∧ 0 ≤ e i ∧ rexp (41.46 / ↑s + 1.01) * (m i / A + e i / √A) ^ 2 ≤ ↑s ∧ (0 < σ i ^ 2 → glow s addr U d i ≤ (m i / σ i ^ 2 + e i / √(σ i ^ 2)) ^ 2 / ↑s)
  generalize (41.46 / s : ℝ) = L at *
  --> L : ℝ;  hL : 3.6 ≤ L
  --> l : ∀ (i : γ), 0 ≤ m i ∧ 0 ≤ e i ∧ rexp (L + 1.01) * (m i / A + e i / √A) ^ 2 ≤ ↑s ∧ …
  --> ⊢ Dim L (L / A * σ i ^ 2) (glow s addr U d i)
  obtain ⟨m0, e0, k, l⟩ := l i
  --> m0 : 0 ≤ m i;  e0 : 0 ≤ e i;  k : rexp (L + 1.01) * (m i / A + e i / √A) ^ 2 ≤ ↑s
  --> l : 0 < σ i ^ 2 → glow s addr U d i ≤ (m i / σ i ^ 2 + e i / √(σ i ^ 2)) ^ 2 / ↑s
  have L0 : 0 < L := by linarith only [hL]
  refine ⟨by unfold glow; positivity, fun u u1 u2 u3 => ?_⟩
  --> u : ℝ;  u1 : 1 ≤ u;  u2 : u ≤ L;  u3 : u ≤ L / A * σ i ^ 2  ⊢ rexp (u + 1.01) * glow s addr U d i ≤ 1
  have v1 := (div_le_one L0).2 u2
  --> v1 : u / L ≤ 1
  have v0 : 0 < u / L := by positivity
  replace u3 : u / L * A ≤ σ i ^ 2 := by grw [u3]; /-> ⊢ L / A * σ i ^ 2 / L * A ≤ σ i ^ 2 -/ exact le_of_eq (by field)
  grw [l (u3.trans_lt' (by positivity)), ← u3, exp_add, exp_le_chord hL u1 u2, ← div_le_one_of_le₀ k s.cast_nonneg, exp_add, sqrt_mul v0.le,
    ← le_sqrt_of_sq_le (pow_le_of_le_one v0.le v1 two_ne_zero)]
  --> ⊢ rexp L * (u / L) ^ 2 * rexp 1.01 * ((m i / (u / L * A) + e i / (u / L * √A)) ^ 2 / ↑s) ≤ rexp L * rexp 1.01 * (m i / A + e i / √A) ^ 2 / ↑s
  exact le_of_eq (by field)

lemma curved (k : Seen s rows univ M addr A d t δ t2) (A0 : 0 < A) {ψ : γ → ℝ} {c c'} (c0 : 0 ≤ c) (c1 : 0 ≤ c') (hψ : ∀ i, ψ i ≤ c * (σ i ^ 2) ^ 2 ∧ ψ i ≤ c' * σ i ^ 2) :
    ∑ i, ψ i * glow s addr U d i ≤ (√c * t2 + √c' * δ) ^ 2 / s := by
  obtain ⟨m, e, hm, he, l⟩ := h.second k A0
  --> m e : γ → ℝ;  hm : √(∑ i, m i ^ 2) ≤ t2;  he : √(∑ i, e i ^ 2) ≤ δ
  --> l : ∀ (i : γ), 0 ≤ m i ∧ 0 ≤ e i ∧ rexp (41.46 / ↑s + 1.01) * (m i / A + e i / √A) ^ 2 ≤ ↑s ∧ (0 < σ i ^ 2 → glow s addr U d i ≤ (m i / σ i ^ 2 + e i / √(σ i ^ 2)) ^ 2 / ↑s)
  have n := sqrt_sum_add_sq_le univ (√c * m ·) (√c' * e ·)
  --> n : √(∑ r, (√c * m r + √c' * e r) ^ 2) ≤ √(∑ r, (√c * m r) ^ 2) + √(∑ r, (√c' * e r) ^ 2)
  simp only [mul_pow, ← mul_sum, sq_sqrt, sqrt_mul, c0, c1] at n
  --> n : √(∑ r, (√c * m r + √c' * e r) ^ 2) ≤ √c * √(∑ i, m i ^ 2) + √c' * √(∑ i, e i ^ 2)
  grw [hm, he] at n
  --> n : √(∑ r, (√c * m r + √c' * e r) ^ 2) ≤ √c * t2 + √c' * δ
  grw [← (sqrt_le_iff.1 n).2, sum_div]
  --> ⊢ ∑ i, ψ i * glow s addr U d i ≤ ∑ i, (√c * m i + √c' * e i) ^ 2 / ↑s
  gcongr with i
  --> i : γ;  a✝ : i ∈ univ  ⊢ ψ i * glow s addr U d i ≤ (√c * m i + √c' * e i) ^ 2 / ↑s
  rcases le_or_gt (ψ i) 0 with z | z
  --> z : ψ i ≤ 0
  · exact (mul_nonpos_of_nonpos_of_nonneg z (by unfold glow; positivity)).trans (by positivity)
  --> z : 0 < ψ i
  obtain ⟨m0, e0, -, l⟩ := l i
  --> m0 : 0 ≤ m i;  e0 : 0 ≤ e i
  --> l : 0 < σ i ^ 2 → glow s addr U d i ≤ (m i / σ i ^ 2 + e i / √(σ i ^ 2)) ^ 2 / ↑s
  have a := pos_of_mul_pos_right (z.trans_le (hψ i).2) c1
  --> a : 0 < σ i ^ 2
  grw [l a, ← (div_le_iff₀ a).2 (hψ i).2, ← (div_le_iff₀ (pow_pos a 2)).2 (hψ i).1, sqrt_div z.le, sqrt_div z.le, sqrt_sq a.le]
  --> ⊢ ψ i * ((m i / σ i ^ 2 + e i / √(σ i ^ 2)) ^ 2 / ↑s) ≤ (√(ψ i) / σ i ^ 2 * m i + √(ψ i) / √(σ i ^ 2) * e i) ^ 2 / ↑s
  nth_rw 1 [← sq_sqrt z.le]
  --> ⊢ √(ψ i) ^ 2 * … ≤ …
  exact le_of_eq (by ring)

theorem measures (s2 : 2 ≤ s) (s11 : s ≤ 11) (inj : Fresh s univ addr) (A0 : 0 < A) (τ0 : 0 < τ)
    (ok : Likely (∃ t δ t2, Seen s rows univ M addr A · t δ t2)) : Measures s rows univ M addr A τ := by
  have L0 : (3.6 : ℝ) ≤ 41.46 / s := by grw [s11]; /-> ⊢ 3.6 ≤ 41.46 / ↑11 -/ norm_num
  have L1 : (41.46 : ℝ) / s ≤ 20.73 := by grw [← s2]; /-> ⊢ 41.46 / ↑2 ≤ 20.73 -/ norm_num
  have E {x} := logEValue_bet (x := x) (by positivity) inj h.right
  --> E : ∀ {x : γ → ℝ}, (∀ (i : γ), 0 ≤ x i) → ((∀ (i : γ), x i ≤ 21.74) → LogEValue fun d => ↑s / 2 * ∑ i, bet (x i) (glow s addr U d i)) ∧ LogEValue fun d => ↑s / 2 * ∑ i, ((1 - rexp (-x i)) * glow s addr U d i - x i)
  have w0 : 0 < 41.46 / s / A := by positivity
  have e {A : ℝ} (h : 0 < A) : s / 2 * A * (41.46 / s / A) = 20.73 := by field
  have e1 := e A0
  --> e1 : ↑s / 2 * A * (41.46 / ↑s / A) = 20.73
  have dim {d t δ t2} k := h.dim (s := s) (addr := addr) (d := d) (t := t) (δ := δ) (t2 := t2) k A0 L0
  --> dim : ∀ {d : Draw} {t δ t2 : ℝ}, Seen s rows univ M addr A d t δ t2 → ∀ (i : γ), Dim (41.46 / ↑s) (41.46 / ↑s / A * σ i ^ 2) (glow s addr U d i)
  unfold Measures price
  --> ⊢ ∃ D, Near rows univ M τ D ∧ ∀ (α β A' B : ℝ), 0 ≤ β → 0 < A' → 0 < B → spread α β A A' ≤ B → Sound B (α * ∑ r ∈ rows, ∑ n, M r n ^ 2 + β * D) fun d b => ∃ t δ t2, Seen s rows univ M addr A d t δ t2 ∧ (max (α * (t + δ) ^ 2) (α * max (t - δ) 0 ^ 2) + 1e-7 * spread α β 1 1 * (t + δ) ^ 2 + (√(β / (16 * τ) + 0.73 * spread α β (41.46 / ↑s / A) (41.46 / ↑s / A' / 1.46)) * t2 + √(β + spread α β 1 1) * δ) ^ 2) / ↑s ≤ b
  generalize 41.46 / s / A = w at *
  --> w : ℝ;  w0 : 0 < w;  e1 : ↑s / 2 * A * w = 20.73
  --> dim : ∀ {d : Draw} {t δ t2 : ℝ}, Seen s rows univ M addr A d t δ t2 → ∀ (i : γ), Dim (41.46 / ↑s) (w * σ i ^ 2) (glow s addr U d i)
  --> ⊢ ∃ D, Near rows univ M τ D ∧ ∀ (α β A' B : ℝ), 0 ≤ β → 0 < A' → 0 < B → spread α β A A' ≤ B → Sound B … fun d b => ∃ t δ t2, Seen s rows univ M addr A d t δ t2 ∧ (… + (√(β / (16 * τ) + 0.73 * spread α β w (41.46 / ↑s / A' / 1.46)) * t2 + √(β + spread α β 1 1) * δ) ^ 2) / ↑s ≤ b
  have small (i) : w * σ i ^ 2 ≤ 41.46 / s := le_of_not_ge fun n => by
    --> i : γ;  n : 41.46 / ↑s ≤ w * σ i ^ 2  ⊢ False
    obtain ⟨d, ⟨_, _, _, k⟩, l⟩ := ok.exists_lt ((E (x := (if · = i then 41.46 / s + 1.01 else 0)) fun _ => by positivity).1 fun _ => by split <;> linarith only [L1])
    --> d : Draw
    --> l : ↑s / 2 * ∑ i_1, bet (if i_1 = i then 41.46 / ↑s + 1.01 else 0) (glow s addr U d i_1) < 20.724
    --> k : Seen s rows univ M addr A d w✝² w✝¹ w✝
    grw [Fintype.sum_eq_single i (by simp +contextual [bet]), if_pos rfl, ← (dim k i).le_bet L1 (by linarith only [L0]) le_rfl n] at l
    --> l : ↑s / 2 * (41.46 / ↑s) < 20.724
    field_simp at l; /-> l : 41.46 < 2 * 20.724 -/ norm_num at l
  refine ⟨_, h.near τ0.le, fun α β A' B β0 A1 B0 hB => ?_⟩
  --> α β A' B : ℝ;  β0 : 0 ≤ β;  A1 : 0 < A';  B0 : 0 < B;  hB : spread α β A A' ≤ B
  --> ⊢ Sound B (α * ∑ r ∈ rows, ∑ n, M r n ^ 2 + β * ∑ i, (σ i - min (σ i) √τ) ^ 2) …
  replace e := e A1
  --> e : ↑s / 2 * A' * (41.46 / ↑s / A') = 20.73
  have v0 : 0 < 41.46 / s / A' := by positivity
  generalize 41.46 / s / A' = v at *
  --> v : ℝ;  e : ↑s / 2 * A' * v = 20.73;  v0 : 0 < v
  --> ⊢ Sound B … fun d b => ∃ t δ t2, Seen s rows univ M addr A d t δ t2 ∧ (… + (√(β / (16 * τ) + 0.73 * spread α β w (v / 1.46)) * t2 + √(β + spread α β 1 1) * δ) ^ 2) / ↑s ≤ b
  obtain ⟨p, n, p0, n0, hp, hn, eΓ⟩ : ∃ p n, 0 ≤ p ∧ 0 ≤ n ∧ α + β ≤ p ∧ -α ≤ n ∧ spread α β = (p * · + n * ·) :=
    ⟨_, _, le_max_right .., le_max_right .., le_max_left .., le_max_left .., rfl⟩
  choose ψ eψ ψ0 ψ1 ψ2 using show ∀ i, ∃ ψ, (σ i - min (σ i) √τ) ^ 2 = ψ ∧ 0 ≤ ψ ∧ ψ ≤ σ i ^ 2 ∧ ψ ≤ (σ i ^ 2 / (4 * √τ)) ^ 2 from fun i => by
    --> i : γ  ⊢ ∃ ψ, (σ i - min (σ i) √τ) ^ 2 = ψ ∧ 0 ≤ ψ ∧ ψ ≤ σ i ^ 2 ∧ ψ ≤ (σ i ^ 2 / (4 * √τ)) ^ 2
    refine ⟨_, rfl, sq_nonneg _, ?_, ?_⟩ <;> apply pow_le_pow_left₀ (by simp)
    --> ⊢ σ i - min (σ i) √τ ≤ σ i
    · simp [h.nonneg]
    --> ⊢ σ i - min (σ i) √τ ≤ σ i ^ 2 / (4 * √τ)
    rcases min_choice (σ i) √τ with e | e <;> rw [e, le_div_iff₀ (by positivity)] <;> linarith only [sq_nonneg (σ i), sq_nonneg (σ i - 2 * √τ)]
  --> ψ : γ → ℝ;  eψ : ∀ (i : γ), (σ i - min (σ i) √τ) ^ 2 = ψ i;  ψ0 : ∀ (i : γ), 0 ≤ ψ i
  --> ψ1 : ∀ (i : γ), ψ i ≤ σ i ^ 2;  ψ2 : ∀ (i : γ), ψ i ≤ (σ i ^ 2 / (4 * √τ)) ^ 2
  choose a b a0 b0 ab eφ using fun i => Icc_subset_segment (𝕜 := ℝ) (show α * σ i ^ 2 + β * ψ i ∈ Set.Icc (-n * σ i ^ 2) (p * σ i ^ 2) from
    ⟨by linear_combination σ i ^ 2 * hn + β * ψ0 i, by linear_combination σ i ^ 2 * hp + β * ψ1 i⟩)
  --> a b : γ → ℝ;  a0 : ∀ (i : γ), 0 ≤ a i;  b0 : ∀ (i : γ), 0 ≤ b i;  ab : ∀ (i : γ), a i + b i = 1
  --> eφ : ∀ (i : γ), a i • (-n * σ i ^ 2) + b i • (p * σ i ^ 2) = α * σ i ^ 2 + β * ψ i
  have r0 (i) : 0 ≤ w * σ i ^ 2 := by positivity
  choose x hx key using fun i => exists_bet L1 (mul_nonneg (b0 i) (r0 i)) (mul_le_of_le_one_left (r0 i) (by linarith only [ab i, a0 i])) (small i)
  --> x : γ → ℝ;  hx : ∀ (i : γ), 0 ≤ x i ∧ x i ≤ 21.74
  --> key : ∀ (i : γ) (Z : ℝ), Dim (41.46 / ↑s) (w * σ i ^ 2) Z → b i * (w * σ i ^ 2) - (b i * (w * σ i ^ 2) + w * σ i ^ 2 * (1e-7 + min (0.73 * (w * σ i ^ 2)) 1)) * Z ≤ bet (x i) Z
  have r1 (i) : 0 ≤ v * σ i ^ 2 := by positivity
  simp only [eΓ, mul_one] at hB ⊢
  --> hB : p * A + n * A' ≤ B
  --> ⊢ Sound B … fun d b => ∃ t δ t2, Seen s rows univ M addr A d t δ t2 ∧ (… + 1e-7 * (p + n) * (t + δ) ^ 2 + (√(β / (16 * τ) + 0.73 * (p * w + n * (v / 1.46))) * t2 + √(β + (p + n)) * δ) ^ 2) / ↑s ≤ b
  refine .of_fixed (((E (hx · |>.1)).1 (hx · |>.2)).mix (ω := p * A / B) (τ := n * A' / B) (E fun i => mul_nonneg (a0 i) (r1 i)).2 (by positivity) (by positivity)
    (by rwa [← add_div, div_le_one B0])) B0.le fun d _ ⟨t, δ, t2, k, l⟩ => ?_
  --> d : Draw
  --> x✝ : ∃ t δ t2, Seen s rows univ M addr A d t δ t2 ∧ (max (α * (t + δ) ^ 2) (α * max (t - δ) 0 ^ 2) + 1e-7 * (p + n) * (t + δ) ^ 2 + (√(β / (16 * τ) + 0.73 * (p * w + n * (v / 1.46))) * t2 + √(β + (p + n)) * δ) ^ 2) / ↑s ≤ x✝¹
  --> t δ t2 : ℝ;  k : Seen s rows univ M addr A d t δ t2
  --> l : (max (α * (t + δ) ^ 2) (α * max (t - δ) 0 ^ 2) + 1e-7 * (p + n) * (t + δ) ^ 2 + (√(β / (16 * τ) + 0.73 * (p * w + n * (v / 1.46))) * t2 + √(β + (p + n)) * δ) ^ 2) / ↑s ≤ x✝¹
  --> ⊢ 20.73 * (α * ∑ r ∈ rows, ∑ n, M r n ^ 2 + β * ∑ i, (σ i - min (σ i) √τ) ^ 2 - x✝¹) ≤ B * (p * A / B * (↑s / 2 * ∑ i, bet (x i) (glow s addr U d i)) + n * A' / B * (↑s / 2 * ∑ i, ((1 - rexp (-(a i * (v * σ i ^ 2)))) * glow s addr U d i - a i * (v * σ i ^ 2))))
  have f := h.first k
  --> f : max (t - δ) 0 ^ 2 / ↑s ≤ ∑ i, σ i ^ 2 * glow s addr U d i ∧ ∑ i, σ i ^ 2 * glow s addr U d i ≤ (t + δ) ^ 2 / ↑s
  let g (w i) := min (0.73 * (w * σ i ^ 2)) 1
  have c := h.curved (ψ := fun i => β * ψ i + (p * g w i + n * g (v / 1.46) i) * σ i ^ 2) (c := β / (16 * τ) + 0.73 * (p * w + n * (v / 1.46))) (c' := β + (p + n)) k A0
    (by positivity) (by positivity) fun i => by
      --> i : γ
      --> ⊢ β * ψ i + (p * g w i + n * g (v / 1.46) i) * σ i ^ 2 ≤ (β / (16 * τ) + 0.73 * (p * w + n * (v / 1.46))) * (σ i ^ 2) ^ 2 ∧ β * ψ i + (p * g w i + n * g (v / 1.46) i) * σ i ^ 2 ≤ (β + (p + n)) * σ i ^ 2
      have a (w) := le_min_iff.1 (le_refl (g w i))
      --> a0 : ∀ (i : γ), 0 ≤ a✝ i;  ab : ∀ (i : γ), a✝ i + b i = 1
      --> eφ : ∀ (i : γ), a✝ i • (-n * σ i ^ 2) + b i • (p * σ i ^ 2) = α * σ i ^ 2 + β * ψ i
      --> a : ∀ (w : ℝ), g w i ≤ 0.73 * (w * σ i ^ 2) ∧ g w i ≤ 1
      exact ⟨by grw [ψ2, (a w).1, (a (v / _)).1, div_pow, mul_pow, sq_sqrt τ0.le]; exact le_of_eq (by ring), by grw [ψ1, (a w).2, (a (v / _)).2]; /-> ⊢ β * σ i ^ 2 + (p * 1 + n * 1) * σ i ^ 2 ≤ (β + (p + n)) * σ i ^ 2 -/ linarith only⟩
  --> c : ∑ i, (β * ψ i + (p * g w i + n * g (v / 1.46) i) * σ i ^ 2) * glow s addr U d i ≤ (√(β / (16 * τ) + 0.73 * (p * w + n * (v / 1.46))) * t2 + √(β + (p + n)) * δ) ^ 2 / ↑s
  replace dim := dim k
  --> dim : ∀ (i : γ), Dim (41.46 / ↑s) (w * σ i ^ 2) (glow s addr U d i)
  generalize glow s addr U d = Z at *
  --> Z : γ → ℝ;  f : max (t - δ) 0 ^ 2 / ↑s ≤ ∑ i, σ i ^ 2 * Z i ∧ ∑ i, σ i ^ 2 * Z i ≤ (t + δ) ^ 2 / ↑s
  --> c : ∑ i, … * Z i ≤ …;  dim : ∀ (i : γ), Dim (41.46 / ↑s) (w * σ i ^ 2) (Z i)
  --> ⊢ … ≤ B * (p * A / B * (↑s / 2 * ∑ i, bet (x i) (Z i)) + n * A' / B * (↑s / 2 * ∑ i, ((1 - rexp (-(a i * (v * σ i ^ 2)))) * Z i - a i * (v * σ i ^ 2))))
  have f1 : α * ∑ i, σ i ^ 2 * Z i ≤ max (α * (t + δ) ^ 2) (α * max (t - δ) 0 ^ 2) / s := by
    rw [← max_div_div_right s.cast_nonneg, le_max_iff, ← mul_div, ← mul_div]
    --> ⊢ α * ∑ i, σ i ^ 2 * Z i ≤ α * ((t + δ) ^ 2 / ↑s) ∨ α * ∑ i, σ i ^ 2 * Z i ≤ α * (max (t - δ) 0 ^ 2 / ↑s)
    exact (le_total 0 α).imp (mul_le_mul_of_nonneg_left f.2) (mul_le_mul_of_nonpos_left f.1)
  have S := sum_le_sum fun i (_ : i ∈ univ) => show 20.73 * (α * σ i ^ 2 + β * ψ i - (α + 1e-7 * (p + n)) * (σ i ^ 2 * Z i) - (β * ψ i + (p * g w i + n * g (v / 1.46) i) * σ i ^ 2) * Z i)
      ≤ s / 2 * (p * A * bet (x i) (Z i) + n * A' * ((1 - exp (-(a i * (v * σ i ^ 2)))) * Z i - a i * (v * σ i ^ 2))) by
    have := (dim i).1
    --> this : 0 ≤ Z i
    replace eφ := eφ i
    --> eφ : a i • (-n * σ i ^ 2) + b i • (p * σ i ^ 2) = α * σ i ^ 2 + β * ψ i
    simp only [smul_eq_mul, g, div_mul_eq_mul_div v] at eφ ⊢
    --> eφ : a i * (-n * σ i ^ 2) + b i * (p * σ i ^ 2) = α * σ i ^ 2 + β * ψ i
    --> ⊢ 20.73 * (… - (β * ψ i + (p * min (0.73 * (w * σ i ^ 2)) 1 + n * min (0.73 * (v * σ i ^ 2 / 1.46)) 1) * σ i ^ 2) * Z i) ≤ …
    linear_combination s / 2 * p * A * key i _ (dim i) + 20.73 * (Z i - 1) * eφ +
      s / 2 * n * A' * Z i * (1e-7 * r1 i + exp_neg_le (mul_nonneg (a0 i) (r1 i)) (mul_le_of_le_one_left (r1 i) (by linarith only [ab i, b0 i])))
      + σ i ^ 2 * (p * ((b i + 1e-7 + min (0.73 * (w * σ i ^ 2)) 1) * Z i - b i) * e1 + n * ((-a i + 1e-7 + min (0.73 * (v * σ i ^ 2 / 1.46)) 1) * Z i + a i) * e)
  --> S : ∑ i, 20.73 * (α * σ i ^ 2 + β * ψ i - (α + 1e-7 * (p + n)) * (σ i ^ 2 * Z i) - (β * ψ i + (p * g w i + n * g (v / 1.46) i) * σ i ^ 2) * Z i) ≤ ∑ i, ↑s / 2 * (p * A * bet (x i) (Z i) + n * A' * ((1 - rexp (-(a i * (v * σ i ^ 2)))) * Z i - a i * (v * σ i ^ 2)))
  simp +contextual only [h.eq, h.frob fun _ => id, ← mul_sum, sum_add_distrib, sum_sub_distrib, eψ] at S ⊢
  --> S : 20.73 * (α * ∑ i, σ i ^ 2 + β * ∑ i, ψ i - (α + 1e-7 * (p + n)) * ∑ i, σ i ^ 2 * Z i - ∑ x, (β * ψ x + (p * g w x + n * g (v / 1.46) x) * σ x ^ 2) * Z x) ≤ ↑s / 2 * (p * A * ∑ i, bet (x i) (Z i) + n * A' * (∑ x, (1 - rexp (-(a x * (v * σ x ^ 2)))) * Z x - ∑ x, a x * (v * σ x ^ 2)))
  --> ⊢ 20.73 * (α * ∑ i, σ i ^ 2 + β * ∑ x, ψ x - x✝¹) ≤ B * (… + n * A' / B * (↑s / 2 * (∑ x, (1 - rexp (-(a x * (v * σ x ^ 2)))) * Z x - ∑ x, a x * (v * σ x ^ 2))))
  rw [mul_add, ← mul_assoc B, ← mul_assoc B, mul_div_cancel₀ _ B0.ne', mul_div_cancel₀ _ B0.ne']
  --> ⊢ … ≤ p * A * (↑s / 2 * ∑ i, bet (x i) (Z i)) + n * A' * …
  linear_combination S + 20.73 * (l + c + f1 + 1e-7 * (p + n) * f.2)

end Svd
end

theorem measures (s2 : 2 ≤ s) (s11 : s ≤ 11) (inj : Fresh s cols addr) (A0 : 0 < A) (τ0 : 0 < τ) :
    Likely (∃ t δ t2, Seen s rows cols M addr A · t δ t2) → Measures s rows cols M addr A τ := by
  classical
  obtain ⟨ι, _, f, rfl⟩ : ∃ (ι : Type) (_ : Fintype ι) (f : ι ↪ γ), univ.map f = cols := ⟨cols, inferInstance, _, attach_map_val⟩
  --> ι : Type;  w✝ : Fintype ι;  f : ι ↪ γ;  inj : Fresh s (map f univ) addr
  --> ⊢ (Likely fun x => ∃ t δ t2, Seen s rows (map f univ) M addr A x t δ t2) → Measures s rows (map f univ) M addr A τ
  obtain ⟨_, _, _, h⟩ := exists_svd rows fun r n => M r (f n)
  --> w✝² : ρ → ι → ℝ;  w✝¹ : ι → ℝ;  w✝ : ι → ι → ℝ;  h : Svd rows (fun r n => M r (f n)) w✝² w✝¹ w✝
  have e (D) := near_map (f := .refl _) (g := f) (rows := rows) (cols := univ) (M := M) (t := τ) (p := D)
  --> e : ∀ (D : ℝ), Near (map (Function.Embedding.refl ρ) rows) (map f univ) M τ D ↔ Near rows univ (fun r n => M ((Function.Embedding.refl ρ) r) (f n)) τ D
  rw [Finset.map_refl] at e
  --> e : ∀ (D : ℝ), Near rows (map f univ) M τ D ↔ …
  simpa only [Measures, Seen, OutBound, OpBound, e, Function.Embedding.refl_apply, sum_map] using h.measures (addr := fun j n => addr j (f n)) s2 s11 (by simpa [Fresh] using inj) A0 τ0

end
end Ising.Probe
end

section -- Sums.Kernel
/-! Winograd's product of rows of packed digits (`dot` and `sums` in gen/sums.py). -/

namespace Ising.Sums
open Finset
set_option maxHeartbeats 200000

scoped notation "𝐇" => 4294967296
scoped notation "𝐌" => 1152921504606846976
scoped notation "𝐎" => 536870912
scoped notation "𝐁" => 4194304
scoped notation "𝐙" => 2305843009750564864

section
variable {α : Type} [AddCommMonoid α] (f : ℕ → α)

lemma sum_blocks (k n : ℕ) : ∑ l ∈ range (k * n), f l = ∑ g ∈ range n, ∑ l ∈ range k, f (k * g + l) := by
  induction n <;> simp [mul_add, sum_range_add, *]

lemma sum_chunks (k m n : ℕ) (h : m ≤ k * n) : ∑ g ∈ range n, ∑ l ∈ range (min k (m - k * g)), f (k * g + l) = ∑ l ∈ range m, f l := by
  conv_rhs => rw [← min_eq_right h]
  --> ⊢ ∑ g ∈ range n, ∑ l ∈ range (min k (m - k * g)), f (k * g + l) = ∑ l ∈ range (min (k * n) m), f l
  clear h
  induction n with
  --> ⊢ ∑ g ∈ range 0, ∑ l ∈ range (min k (m - k * g)), f (k * g + l) = ∑ l ∈ range (min (k * 0) m), f l
  | zero => simp
  | succ n ih =>
    --> ih : ∑ g ∈ range n, ∑ l ∈ range (min k (m - k * g)), f (k * g + l) = ∑ l ∈ range (min (k * n) m), f l
    --> ⊢ ∑ g ∈ range (n + 1), ∑ l ∈ range (min k (m - k * g)), f (k * g + l) = ∑ l ∈ range (min (k * (n + 1)) m), f l
    rw [sum_range_succ, ih, mul_add]
    --> ⊢ ∑ l ∈ range (min (k * n) m), f l + ∑ l ∈ range (min k (m - k * n)), f (k * n + l) = ∑ l ∈ range (min (k * n + k * 1) m), f l
    rcases le_total (k * n) m with h | h
    --> h : k * n ≤ m
    · rw [min_eq_left h, ← sum_range_add]; congr 2; /-> ⊢ k * n + min k (m - k * n) = min (k * n + k * 1) m -/ omega
    · simp [h, le_add_right h]

lemma sum_cut {f : ℕ → α} {m n : ℕ} (h : m ≤ n) (h0 : ∀ k < n, m ≤ k → f k = 0) : ∑ k ∈ range m, f k = ∑ k ∈ range n, f k :=
  sum_subset (range_mono h) fun k h hk => h0 k (mem_range.1 h) (by simpa using hk)
end

def lane (x l : ℕ) : ℕ := if l % 2 = 0 then x / 𝐇 else x % 𝐇

/-- Digit `l` after the start of block `i`. -/
def digit (T : ℕ → ℕ) (i l : ℕ) : ℤ := lane (T (8 * i + l / 2)) l - 𝐎

lemma digit_add (T i g l) : digit T (i + g) l = digit T i (16 * g + l) := by
  unfold digit lane
  --> ⊢ ↑(if l % 2 = 0 then T (8 * (i + g) + l / 2) / 4294967296 else T (8 * (i + g) + l / 2) % 4294967296) - 536870912 = ↑(if (16 * g + l) % 2 = 0 then T (8 * i + (16 * g + l) / 2) / 4294967296 else T (8 * i + (16 * g + l) / 2) % 4294967296) - 536870912
  rw [show 8 * i + (16 * g + l) / 2 = 8 * (i + g) + l / 2 by omega, show (16 * g + l) % 2 = l % 2 by omega]

lemma digit_even (T i l) : digit T i (2 * l) = T (8 * i + l) / 𝐇 - 𝐎 := by simp [digit, lane]

lemma digit_odd (T i l) : digit T i (2 * l + 1) = T (8 * i + l) % 𝐇 - 𝐎 := by simp [digit, lane, Nat.mul_add_div]

variable {X Y S SX SY : ℕ → ℕ} {o i j k m g n : ℕ}

lemma digit_pack (x : ℕ → ℤ) (hx : ∀ l < 16 * n, |x l| ≤ 𝐎)
    (h : ∀ w < 8 * n, X (8 * i + w) = (x (2 * w) + 𝐎) * 𝐇 + (x (2 * w + 1) + 𝐎)) (l) (hl : l < 16 * n) : digit X i l = x l := by
  obtain ⟨w, e⟩ := l.even_or_odd'
  --> w : ℕ;  e : l = 2 * w ∨ l = 2 * w + 1
  have := h w (by omega)
  --> this : ↑(X (8 * i + w)) = (x (2 * w) + 536870912) * 4294967296 + (x (2 * w + 1) + 536870912)
  have := abs_le.1 (hx (2 * w + 1) (by omega))
  --> this : -536870912 ≤ x (2 * w + 1) ∧ x (2 * w + 1) ≤ 536870912
  rcases e with rfl | rfl <;> simp only [digit_even, digit_odd] <;> omega

def wino (x y : ℕ) : ℕ := x / 𝐇 % 𝐇 * (y / 𝐇 % 𝐇) + x % 𝐇 * (y % 𝐇)

def block (X Y : ℕ → ℕ) (i j : ℕ) : ℕ :=
  let f (p u p' u') := wino (X p + Y u') (X p' + Y u)
  let g (k l) := f (8 * i + k) (8 * j + k) (8 * i + l) (8 * j + l)
  f (8 * i) (8 * j) (8 * i + 1) (8 * j + 1) + g 2 3 + g 4 5 + g 6 7

def check (X : ℕ → ℕ) (i : ℕ) : ℕ :=
  let g (p l) := wino (𝐙 + X p) (𝐙 + X (8 * i + l))
  g (8 * i) 1 + g (8 * i + 2) 3 + g (8 * i + 4) 5 + g (8 * i + 6) 7

theorem block_eq (h : ∀ l < 16, digit X i l ≤ 𝐎 ∧ digit Y j l ≤ 𝐎) :
    block X Y i j = check X i + check Y j - 8 * 𝐌 + ∑ l ∈ range 16, digit X i l * digit Y j l := by
  have e {a b : ℕ} (ha : a % 𝐇 ≤ 2 * 𝐎 ∧ a / 𝐇 ≤ 2 * 𝐎) (hb : b % 𝐇 ≤ 2 * 𝐎 ∧ b / 𝐇 ≤ 2 * 𝐎) : (a + b) / 𝐇 % 𝐇 = a / 𝐇 + b / 𝐇 ∧ (a + b) % 𝐇 = a % 𝐇 + b % 𝐇 := by omega
  have f {T i w} (a : digit T i (2 * w + 1) ≤ 𝐎) (b : digit T i (2 * w) ≤ 𝐎) : T (8 * i + w) % 𝐇 ≤ 2 * 𝐎 ∧ T (8 * i + w) / 𝐇 ≤ 2 * 𝐎 := by
    simp only [digit_odd, digit_even] at a b; /-> a : ↑(T (8 * i + w)) % 4294967296 - 536870912 ≤ 536870912;  b : ↑(T (8 * i + w)) / 4294967296 - 536870912 ≤ 536870912 -/ omega
  replace h (w) (hw : w < 8) := let a := h (2 * w + 1) (by omega); let b := h (2 * w) (by omega); And.intro (f a.1 b.1) (f a.2 b.2)
  --> h : ∀ w < 8, (X (8 * i + w) % 4294967296 ≤ 2 * 536870912 ∧ X (8 * i + w) / 4294967296 ≤ 2 * 536870912) ∧ Y (8 * j + w) % 4294967296 ≤ 2 * 536870912 ∧ Y (8 * j + w) / 4294967296 ≤ 2 * 536870912
  have k (w) (hw : w + 1 < 8 := by decide) : wino (X (8 * i + w) + Y (8 * j + (w + 1))) (X (8 * i + (w + 1)) + Y (8 * j + w))
      = wino (𝐙 + X (8 * i + w)) (𝐙 + X (8 * i + (w + 1))) + wino (𝐙 + Y (8 * j + w)) (𝐙 + Y (8 * j + (w + 1))) - 2 * 𝐌
        + ∑ v ∈ range 2, ∑ l ∈ range 2, digit X i (2 * (w + v) + l) * digit Y j (2 * (w + v) + l) := by
    obtain ⟨a, b⟩ := h w (by omega)
    --> a : X (8 * i + w) % 4294967296 ≤ 2 * 536870912 ∧ X (8 * i + w) / 4294967296 ≤ 2 * 536870912
    --> b : Y (8 * j + w) % 4294967296 ≤ 2 * 536870912 ∧ Y (8 * j + w) / 4294967296 ≤ 2 * 536870912
    obtain ⟨c, d⟩ := h _ hw
    --> c : X (8 * i + (w + 1)) % 4294967296 ≤ 2 * 536870912 ∧ X (8 * i + (w + 1)) / 4294967296 ≤ 2 * 536870912
    --> d : Y (8 * j + (w + 1)) % 4294967296 ≤ 2 * 536870912 ∧ Y (8 * j + (w + 1)) / 4294967296 ≤ 2 * 536870912
    have z {b} := @e 𝐙 b (by simp)
    --> z : ∀ {b : ℕ}, b % 4294967296 ≤ 2 * 536870912 ∧ b / 4294967296 ≤ 2 * 536870912 → (2305843009750564864 + b) / 4294967296 % 4294967296 = 2305843009750564864 / 4294967296 + b / 4294967296 ∧ (2305843009750564864 + b) % 4294967296 = 2305843009750564864 % 4294967296 + b % 4294967296
    simp only [wino, e a d, e c b, z a, z b, z c, z d, sum_range_succ, sum_range_zero, add_zero, digit_even, digit_odd]
    push_cast; ring
  rw [sum_blocks _ 2 8, sum_blocks _ 2 4]
  --> ⊢ ↑(block X Y i j) = … + ∑ g ∈ range 4, ∑ l ∈ range 2, ∑ l_1 ∈ range 2, digit X i (2 * (2 * g + l) + l_1) * digit Y j (2 * (2 * g + l) + l_1)
  have k0 := k 0
  --> k0 : ↑(wino (X (8 * i + 0) + Y (8 * j + (0 + 1))) (X (8 * i + (0 + 1)) + Y (8 * j + 0))) = ↑(wino (2305843009750564864 + X (8 * i + 0)) (2305843009750564864 + X (8 * i + (0 + 1)))) + ↑(wino (2305843009750564864 + Y (8 * j + 0)) (2305843009750564864 + Y (8 * j + (0 + 1)))) - 2 * 1152921504606846976 + ∑ v ∈ range 2, ∑ l ∈ range 2, digit X i (2 * (0 + v) + l) * digit Y j (2 * (0 + v) + l)
  simp only [block, check, Nat.cast_add, sum_range_succ fun _ => ∑ _ ∈ _, ∑ _ ∈ _, _, sum_range_zero, add_zero] at k0 ⊢
  --> k0 : ↑(wino (X (8 * i) + Y (8 * j + (0 + 1))) (X (8 * i + (0 + 1)) + Y (8 * j))) = ↑(wino (2305843009750564864 + X (8 * i)) …) + ↑(wino (2305843009750564864 + Y (8 * j)) …) - 2 * 1152921504606846976 + …
  --> ⊢ (long)
  linear_combination k0 + k 2 + k 4 + k 6

def Checksum (T S : ℕ → ℕ) : Prop := ∀ b, S b = if b = 0 then 0 else (S (b - 1) + check T (b - 1)) % 𝐌

/-- `S (o + m) - S o` is the checksum of the `m` blocks of `X` from `i`. -/
def Checks (X S : ℕ → ℕ) (i o m : ℕ) : Prop := S (o + m) ≤ 𝐌 + S o ∧ (S (o + m) : ZMod 𝐌) = S o + ∑ l ∈ range m, (check X (i + l) : ZMod 𝐌)

lemma Checks.of (h : ∀ l < m, S (o + (l + 1)) = (S (o + l) + check X (i + l)) % 𝐌) : Checks X S i o m := by
  induction m with
  --> h : ∀ l < 0, S (o + (l + 1)) = (S (o + l) + check X (i + l)) % 1152921504606846976
  --> ⊢ Checks X S i o 0
  | zero => simp [Checks]
  | succ m ih =>
    --> ih : (∀ l < m, S (o + (l + 1)) = (S (o + l) + check X (i + l)) % 1152921504606846976) → Checks X S i o m
    --> h : ∀ l < m + 1, S (o + (l + 1)) = (S (o + l) + check X (i + l)) % 1152921504606846976
    --> ⊢ Checks X S i o (m + 1)
    rw [Checks, h m (by simp)]
    --> ⊢ (S (o + m) + check X (i + m)) % 1152921504606846976 ≤ 1152921504606846976 + S o ∧ ↑((S (o + m) + check X (i + m)) % 1152921504606846976) = ↑(S o) + ∑ l ∈ range (m + 1), ↑(check X (i + l))
    exact ⟨by omega, by simp [(ih fun l hl => h l (by omega)).2, sum_range_succ, add_assoc]⟩

lemma Checks.all (h : Checksum X S) : Checks X S i i m := .of fun l _ => by rw [h, if_neg (by omega), ← add_assoc, Nat.add_sub_cancel]

def dot7 (X Y : ℕ → ℕ) (i j m : ℕ) : ℕ := (∑ l ∈ range (min 7 m), block X Y (i + l) (j + l) % 𝐌) % 𝐌

def loop (k : ℕ) (d : ℕ → ℕ → ℕ → ℕ) (i j m : ℕ) : ℕ := (∑ l ∈ range (min 7 ((m + (k - 1)) / k)), d (i + k * l) (j + k * l) (m - k * l)) % 𝐌

def Adds (X Y : ℕ → ℕ) (k : ℕ) (d : ℕ → ℕ → ℕ → ℕ) : Prop := ∀ i j m, d i j m = ∑ l ∈ range (min k m), (block X Y (i + l) (j + l) : ZMod 𝐌)

lemma adds7 : Adds X Y 7 (dot7 X Y) := by simp [Adds, dot7]

lemma Adds.loop {d} (h : Adds X Y k d) (hk : k = 7 ∨ k = 49 := by simp) : Adds X Y (7 * k) (loop k d) := fun i j m => by
  --> ⊢ ↑(Sums.loop k d i j m) = ∑ l ∈ range (min (7 * k) m), ↑(block X Y (i + l) (j + l))
  rw [← sum_chunks _ k _ (min 7 ((m + (k - 1)) / k)) (by rcases hk with rfl | rfl <;> omega)]
  --> ⊢ ↑(Sums.loop k d i j m) = ∑ g ∈ range (min 7 ((m + (k - 1)) / k)), ∑ l ∈ range (min k (min (7 * k) m - k * g)), ↑(block X Y (i + (k * g + l)) (j + (k * g + l)))
  simp only [Sums.loop, ZMod.natCast_mod, Nat.cast_sum, h _, add_assoc]
  --> ⊢ ∑ x ∈ range (min 7 ((m + (k - 1)) / k)), ∑ x_1 ∈ range (min k (m - k * x)), ↑(block X Y (i + (k * x + x_1)) (j + (k * x + x_1))) = …
  congr! 3 with l hl
  --> l : ℕ;  hl : l ∈ range (min 7 ((m + (k - 1)) / k))
  --> ⊢ min k (m - k * l) = min k (min (7 * k) m - k * l)
  rw [mem_range] at hl
  --> hl : l < min 7 ((m + (k - 1)) / k)
  rcases hk with rfl | rfl <;> omega

/-- Use with `adds7.loop.loop`. The offset `c - 2 * 𝐌` must bring the product between 0 and `𝐌`. -/
theorem Adds.kernel_eq {d} {x y : ℕ → ℤ} {c u : ℕ} (h : Adds X Y k d) (cx : Checks X SX i u m) (cy : Checks Y SY j o m) (hm : m ≤ k)
    (hx : ∀ l < 16 * m, digit X i l = x l ∧ |x l| ≤ 𝐎) (hy : ∀ l < 16 * m, digit Y j l = y l ∧ |y l| ≤ 𝐎) (hc : 2 * 𝐌 ≤ c := by simp) :
    ((c + SX u + SY o + d i j m - (SX (u + m) + SY (o + m))) % 𝐌 : ℕ) = (c + ∑ l ∈ range (16 * m), x l * y l) % 𝐌 := by
  have w := sum_congr rfl fun g (hg : g ∈ range m) => @block_eq X Y (i + g) (j + g) fun l hl => by
    --> g : ℕ;  hg : g ∈ range m;  l : ℕ;  hl : l < 16
    --> ⊢ digit X (i + g) l ≤ 536870912 ∧ digit Y (j + g) l ≤ 536870912
    have : 16 * g + l < 16 * m := by grind
    simp only [digit_add, hx _ this, hy _ this, le_of_abs_le, and_self]
  --> w : ∑ g ∈ range m, ↑(block X Y (i + g) (j + g)) = ∑ g ∈ range m, (↑(check X (i + g)) + ↑(check Y (j + g)) - 8 * 1152921504606846976 + ∑ l ∈ range 16, digit X (i + g) l * digit Y (j + g) l)
  simp only [sum_add_distrib, sum_sub_distrib, digit_add, ← sum_blocks fun l => digit X i l * digit Y j l, sum_const] at w
  --> w : … = ∑ x ∈ range m, ↑(check X (i + x)) + ∑ x ∈ range m, ↑(check Y (j + x)) - #(range m) • (8 * 1152921504606846976) + ∑ l ∈ range (16 * m), digit X i l * digit Y j l
  simp +contextual only [fun l h => hx l (mem_range.1 h), fun l h => hy l (mem_range.1 h)] at w
  --> w : … = … + ∑ x_1 ∈ range (16 * m), x x_1 * y x_1
  generalize ∑ l ∈ range (16 * m), x l * _ = v at *
  --> v : ℤ
  --> w : ∑ g ∈ range m, ↑(block X Y (i + g) (j + g)) = ∑ x ∈ range m, ↑(check X (i + x)) + ∑ x ∈ range m, ↑(check Y (j + x)) - #(range m) • (8 * 1152921504606846976) + v
  --> ⊢ … = (↑c + v) % 1152921504606846976
  refine (Int.natCast_mod ..).trans ((ZMod.intCast_eq_intCast_iff' _ _ 𝐌).1 ?_)
  --> ⊢ ↑↑(c + SX u + SY o + d i j m - (SX (u + m) + SY (o + m))) = ↑(↑c + v)
  rw [Int.cast_natCast, Nat.cast_sub (by grw [cx.1, cy.1]; /-> ⊢ 1152921504606846976 + SX u + (1152921504606846976 + SY o) ≤ c + SX u + SY o + d i j m -/ omega)]
  --> ⊢ ↑(c + SX u + SY o + d i j m) - ↑(SX (u + m) + SY (o + m)) = ↑(↑c + v)
  have z : (𝐌 : ZMod 𝐌) = 0 := ZMod.natCast_self 𝐌
  apply_fun ((↑) : ℤ → ZMod 𝐌) at w
  --> w : ↑(∑ g ∈ range m, ↑(block X Y (i + g) (j + g))) = ↑(… + v)
  push_cast [cx.2, cy.2, h i, min_eq_right hm, nsmul_eq_mul, card_range] at w ⊢
  --> w : ∑ x ∈ range m, ↑(block X Y (i + x) (j + x)) = … - ↑m * 9223372036854775808 + ↑v
  --> ⊢ ↑c + ↑(SX u) + ↑(SY o) + ∑ x ∈ range m, ↑(block X Y (i + x) (j + x)) - (↑(SX u) + ∑ l ∈ range m, ↑(check X (i + l)) + (↑(SY o) + ∑ l ∈ range m, ↑(check Y (j + l)))) = ↑c + ↑v
  linear_combination w - (8 * m : ZMod 𝐌) * z

def dot (d : ℕ → ℕ → ℕ → ℕ) (SX SY : ℕ → ℕ) (i j m : ℕ) : ℕ := (2594073385365405696 + SX i + SY j + d i j m - (SX (i + m) + SY (j + m))) % 𝐌

def Small (T : ℕ → ℕ) (i m : ℕ) : Prop := ∑ l ∈ range (16 * m), digit T i l ^ 2 ≤ 𝐎 ^ 2

lemma Small.abs_le (h : Small X i m) {l} (hl : l < 16 * m) : |digit X i l| ≤ 𝐎 :=
  abs_le_of_sq_le_sq ((single_le_sum (fun l _ => sq_nonneg (digit X i l)) (mem_range.2 hl)).trans h) (by simp)

lemma Small.sub (h : Small X i n) (hm : g + m ≤ n) : Small X (i + g) m := by
  obtain ⟨k, rfl⟩ := exists_add_of_le hm
  --> k : ℕ;  h : Small X i (g + m + k);  hm : g + m ≤ g + m + k
  refine le_trans ?_ h
  --> ⊢ ∑ l ∈ range (16 * m), digit X (i + g) l ^ 2 ≤ ∑ l ∈ range (16 * (g + m + k)), digit X i l ^ 2
  simp only [mul_add, sum_range_add, digit_add]
  --> ⊢ ∑ x ∈ range (16 * m), digit X i (16 * g + x) ^ 2 ≤ ∑ x ∈ range (16 * g), digit X i x ^ 2 + ∑ x ∈ range (16 * m), digit X i (16 * g + x) ^ 2 + ∑ x ∈ range (16 * k), digit X i (16 * g + 16 * m + x) ^ 2
  exact le_add_of_le_of_nonneg (le_add_of_nonneg_left (by positivity)) (by positivity)

lemma Small.dot_le (hx : Small X i m) (hy : Small Y j m) : |∑ l ∈ range (16 * m), digit X i l * digit Y j l| ≤ 2 ^ 58 := by
  unfold Small at *
  --> hx : ∑ l ∈ range (16 * m), digit X i l ^ 2 ≤ 536870912 ^ 2
  --> hy : ∑ l ∈ range (16 * m), digit Y j l ^ 2 ≤ 536870912 ^ 2
  exact abs_le_of_sq_le_sq (by grw [sum_mul_sq_le_sq_mul_sq, hx, hy]; rfl) (by simp)

theorem Adds.dot_eq {d} (h : Adds X Y k d) (cx : Checksum X SX) (cy : Checksum Y SY) (hx : Small X i m) (hy : Small Y j m) (hm : m ≤ k) :
    dot d SX SY i j m = 2 ^ 58 + ∑ l ∈ range (16 * m), digit X i l * digit Y j l := by
  have b := abs_le.1 (hx.dot_le hy)
  --> b : -2 ^ 58 ≤ ∑ l ∈ range (16 * m), digit X i l * digit Y j l ∧ ∑ l ∈ range (16 * m), digit X i l * digit Y j l ≤ 2 ^ 58
  rw [dot, h.kernel_eq (.all cx) (.all cy) hm (fun _ l => ⟨rfl, hx.abs_le l⟩) fun _ l => ⟨rfl, hy.abs_le l⟩]
  --> ⊢ (↑2594073385365405696 + …) % 1152921504606846976 = 2 ^ 58 + ∑ l ∈ range (16 * m), digit X i l * digit Y j l
  omega

end Ising.Sums
end

section -- Sums.Norm
/-! Bounds on 2-norms and 4-norms over the site states, digits of a real number, and the trace of a fourth power. -/

namespace Ising.Sums
open Finset Real
set_option maxHeartbeats 200000
noncomputable section

def norm (p q : ℕ) (f : ℕ → ℝ) : ℝ := (∑ s ∈ range q, |f s| ^ p) ^ (p : ℝ)⁻¹

variable {p q : ℕ} [NeZero p] {f g : ℕ → ℝ} {a b r : ℝ}

def Le (p q : ℕ) (f : ℕ → ℝ) (a : ℝ) : Prop := norm p q f ≤ a

lemma le_iff : Le p q f a ↔ 0 ≤ a ∧ ∑ s ∈ range q, |f s| ^ p ≤ a ^ p := by
  rw [← and_iff_right_of_imp fun h : Le p q f a => (show 0 ≤ norm p q f by unfold norm; positivity).trans h]
  --> ⊢ 0 ≤ a ∧ Le p q f a ↔ 0 ≤ a ∧ ∑ s ∈ range q, |f s| ^ p ≤ a ^ p
  exact and_congr_right fun h => by rw [Le, norm, rpow_inv_le_iff_of_pos (by positivity) h (by simp [NeZero.pos]), rpow_natCast]

namespace Le

lemma nonneg (h : Le p q f a) : 0 ≤ a := (le_iff.1 h).1

lemma add (h : Le p q f a) (k : Le p q g b) : Le p q (fun s => f s + g s) (a + b) :=
  le_trans (by simpa [norm] using Lp_add_le (range q) f g (p := p) (by simp [NeZero.one_le])) (add_le_add h k)

lemma mono (h : Le p q f a) (e : ∀ s < q, |g s| ≤ |f s|) (k : a ≤ b) : Le p q g b :=
  le_trans (by unfold norm; gcongr 3 with s hs; exact e s (mem_range.1 hs)) (le_trans h k)

lemma congr (h : Le p q f a) (e : ∀ s < q, g s = f s) (k : a ≤ b) : Le p q g b := h.mono (fun s hs => by rw [e s hs]) k

lemma scale (h : Le p q f a) (hb : 0 ≤ b) : Le p q (f · * b) (a * b) :=
  le_iff.2 ⟨mul_nonneg h.nonneg hb, by simp only [abs_mul, mul_pow, ← sum_mul, abs_of_nonneg hb]; /-> ⊢ (∑ i ∈ range q, |f i| ^ p) * b ^ p ≤ a ^ p * b ^ p -/ grw [(le_iff.1 h).2]⟩

lemma const (hr : 0 ≤ r) (hq : q ≤ r ^ p) (ha : 0 ≤ a) (h : ∀ s < q, |f s| ≤ a) : Le p q f (r * a) :=
  (scale (f := 1) (le_iff.2 ⟨hr, by simpa⟩) ha).mono (by simpa [abs_of_nonneg ha]) le_rfl

lemma sum {ι : Type} {S : Finset ι} {f : ι → ℕ → ℝ} {a : ι → ℝ} (h : ∀ i ∈ S, Le p q (f i) (a i)) :
    Le p q (∑ i ∈ S, f i ·) (∑ i ∈ S, a i) := by
  induction S using cons_induction with
  --> h : ∀ i ∈ ∅, Le p q (f i) (a i)  ⊢ Le p q (fun x => ∑ i ∈ ∅, f i x) (∑ i ∈ ∅, a i)
  | empty => simp [le_iff, NeZero.ne]
  --> i : ι;  h✝ : i ∉ S
  --> ih : (∀ i ∈ S, Le p q (f i) (a i)) → Le p q (fun x => ∑ i ∈ S, f i x) (∑ i ∈ S, a i)
  --> h : ∀ i_1 ∈ cons i S h✝, Le p q (f i_1) (a i_1)
  --> ⊢ Le p q (fun x => ∑ i ∈ cons i S h✝, f i x) (∑ i ∈ cons i S h✝, a i)
  | cons i S _ ih => simpa only [sum_cons] using (h i (by simp)).add (ih fun i hi => h i (by simp [hi]))

lemma mul (h : Le 4 q f a) (k : Le 4 q g b) : Le 2 q (fun s => f s * g s) (a * b) := by
  refine le_iff.2 ⟨mul_nonneg h.nonneg k.nonneg, le_of_sq_le_sq ?_ (sq_nonneg _)⟩
  --> ⊢ (∑ s ∈ range q, |f s * g s| ^ 2) ^ 2 ≤ ((a * b) ^ 2) ^ 2
  simp only [abs_mul, mul_pow]
  --> ⊢ (∑ x ∈ range q, |f x| ^ 2 * |g x| ^ 2) ^ 2 ≤ (a ^ 2) ^ 2 * (b ^ 2) ^ 2
  grw [sum_mul_sq_le_sq_mul_sq]
  --> ⊢ (∑ i ∈ range q, (|f i| ^ 2) ^ 2) * ∑ i ∈ range q, (|g i| ^ 2) ^ 2 ≤ (a ^ 2) ^ 2 * (b ^ 2) ^ 2
  simp only [← pow_mul]
  --> ⊢ (∑ x ∈ range q, |f x| ^ (2 * 2)) * ∑ x ∈ range q, |g x| ^ (2 * 2) ≤ a ^ (2 * 2) * b ^ (2 * 2)
  grw [(le_iff.1 h).2, (le_iff.1 k).2]

lemma abs_le (h : Le p q f a) {s} (hs : s < q) : |f s| ≤ a :=
  le_of_pow_le_pow_left₀ (NeZero.ne p) h.nonneg ((single_le_sum (f := (|f ·| ^ p)) (by simp) (mem_range.2 hs)).trans (le_iff.1 h).2)

lemma sqrt_le (h : Le 2 q f a) : √(∑ s ∈ range q, f s ^ 2) ≤ a := by simpa [le_iff, sqrt_le_iff] using h

lemma sqrt_sub (h : Le 2 q (fun s => f s - g s) a) : |√(∑ s ∈ range q, f s ^ 2) - √(∑ s ∈ range q, g s ^ 2)| ≤ a := by
  have e (f : ℕ → ℝ) : Le 2 q f √(∑ s ∈ range q, f s ^ 2) := by simp [le_iff, sq_sqrt']
  simp only [abs_sub_le_iff, sub_le_iff_le_add]
  --> ⊢ √(∑ s ∈ range q, f s ^ 2) ≤ a + √(∑ s ∈ range q, g s ^ 2) ∧ √(∑ s ∈ range q, g s ^ 2) ≤ a + √(∑ s ∈ range q, f s ^ 2)
  exact ⟨((h.add (e g)).congr (by simp) le_rfl).sqrt_le,
    (((h.mono (fun s _ => (abs_sub_comm ..).le) le_rfl).add (e f)).congr (by simp) le_rfl).sqrt_le⟩

end Le

def half (e : ℕ) : ℝ := (1 / 2) ^ e

@[simp] lemma half_pos (e) : 0 < half e := by unfold half; positivity

@[simp] lemma half_nonneg (e) : 0 ≤ half e := (half_pos e).le

lemma half_add (e k) : half (e + k) = half e * half k := pow_add ..

lemma half_eq (e) : half e = (2 ^ e)⁻¹ := by simp [half]

lemma half_anti {e k} (h : e ≤ k) : half k ≤ half e := pow_le_pow_of_le_one (by simp) (by norm_num) h

/-- The balanced digits of `x`, in base `2 ^ 22`. -/
def place (x : ℝ) : ℕ → ℤ
  | 0 => round x
  | k + 1 => round (x * 2 ^ (22 * (k + 1))) - 𝐁 * round (x * 2 ^ (22 * k))

def rest (x : ℝ) (n : ℕ) : ℝ := x - ∑ k ∈ range n, place x k * half (22 * k)

lemma rest_le (x n) : |rest x (n + 1)| ≤ half (22 * n + 1) := by
  have : rest x (n + 1) = (x * 2 ^ (22 * n) - round (x * 2 ^ (22 * n))) * half (22 * n) := by
    induction n with
    --> ⊢ rest x (0 + 1) = (x * 2 ^ (22 * 0) - ↑(round (x * 2 ^ (22 * 0)))) * half (22 * 0)
    | zero => simp [rest, place, half]
    | succ n ih =>
      --> ih : rest x (n + 1) = (x * 2 ^ (22 * n) - ↑(round (x * 2 ^ (22 * n)))) * half (22 * n)
      --> ⊢ rest x (n + 1 + 1) = (x * 2 ^ (22 * (n + 1)) - ↑(round (x * 2 ^ (22 * (n + 1))))) * half (22 * (n + 1))
      rw [rest, sum_range_succ, ← sub_sub, ← rest, ih]
      --> ⊢ (x * 2 ^ (22 * n) - ↑(round (x * 2 ^ (22 * n)))) * half (22 * n) - ↑(place x (n + 1)) * half (22 * (n + 1)) = …
      simp only [place, half_eq, mul_add, pow_add]; push_cast; /-> ⊢ … * (2 ^ (22 * n))⁻¹ - (↑(round (x * (2 ^ (22 * n) * 2 ^ 22))) - 4194304 * ↑(round (x * 2 ^ (22 * n)))) * (2 ^ (22 * n) * 2 ^ 22)⁻¹ = (x * (2 ^ (22 * n) * 2 ^ 22) - ↑(round (x * (2 ^ (22 * n) * 2 ^ 22)))) * (2 ^ (22 * n) * 2 ^ 22)⁻¹ -/ field
  grw [this, abs_mul, abs_sub_round, half_add, mul_comm]
  --> ⊢ |half (22 * n)| * (1 / 2) ≤ half (22 * n) * half 1
  simp [half]

lemma place_succ (x k) : place x (k + 1) = ((⌊2 * (x * 2 ^ (22 * (k + 1)))⌋ + 𝐁) % 8388608 + 1) / 2 - 2097152 := by
  rw [place, round_eq_div, round_eq_div, show 2 * (x * 2 ^ (22 * k)) = 2 * (x * 2 ^ (22 * (k + 1))) / (𝐁 : ℕ) by ring, Int.floor_div_natCast]
  --> ⊢ (⌊2 * (x * 2 ^ (22 * (k + 1)))⌋ + 1) / 2 - 4194304 * ((⌊2 * (x * 2 ^ (22 * (k + 1)))⌋ / ↑4194304 + 1) / 2) = …
  omega

lemma place_le (x k) : |place x (k + 1)| ≤ 2097152 := by rw [place_succ, abs_le]; /-> ⊢ -2097152 ≤ ((⌊2 * (x * 2 ^ (22 * (k + 1)))⌋ + 4194304) % 8388608 + 1) / 2 - 2097152 ∧ ((⌊2 * (x * 2 ^ (22 * (k + 1)))⌋ + 4194304) % 8388608 + 1) / 2 - 2097152 ≤ 2097152 -/ omega

/-- Digit `k` of `x` with its weight, or if `t` holds, everything from that digit on. -/
def piece (x : ℝ) (t : Prop) [Decidable t] (k : ℕ) : ℝ := if t then rest x k else place x k * half (22 * k)

lemma piece_zero (x t) [Decidable t] : |piece x t 0 - x| ≤ 1 / 2 := by
  by_cases h : t
  --> h : t
  · simp [piece, h, rest]
  --> h : ¬t
  · simpa [piece, h, place, half, abs_sub_comm] using abs_sub_round x

lemma piece_succ (x t) [Decidable t] (k) : |piece x t (k + 1)| ≤ half (22 * k + 1) := by
  unfold piece
  --> ⊢ |if t then rest x (k + 1) else ↑(place x (k + 1)) * half (22 * (k + 1))| ≤ half (22 * k + 1)
  split
  --> h✝ : t  ⊢ |rest x (k + 1)| ≤ half (22 * k + 1)
  · exact rest_le x k
  --> h✝ : ¬t  ⊢ |↑(place x (k + 1)) * half (22 * (k + 1))| ≤ half (22 * k + 1)
  grw [abs_mul, ← Int.cast_abs, place_le, abs_of_pos (half_pos _)]
  --> ⊢ ↑2097152 * half (22 * (k + 1)) ≤ half (22 * k + 1)
  apply le_of_eq; unfold half; /-> ⊢ ↑2097152 * (1 / 2) ^ (22 * (k + 1)) = (1 / 2) ^ (22 * k + 1) -/ ring

lemma piece_mul (x y n) : x * y = ∑ k ∈ range (n + 1), ∑ e ∈ range (k + 1), piece x (e = n) e * piece y (k = n) (k - e) := by
  have e (x : ℝ) (n t : ℕ) : ∑ k ∈ range (n + 1), piece x (t + k = t + n) k = x := by
    simp only [sum_range_succ, piece]
    --> ⊢ ((∑ k ∈ range n, if t + k = t + n then rest x k else ↑(place x k) * half (22 * k)) + if True then rest x n else ↑(place x n) * half (22 * n)) = x
    rw [sum_ite_of_false (by grind)]
    --> ⊢ (∑ x_1 ∈ range n, ↑(place x x_1) * half (22 * x_1) + …) = x
    simp [rest]
  trans ∑ e ∈ range (n + 1), ∑ k ∈ range (n + 1 - e), piece x (e = n) e * piece y (e + k = n) k
  --> ⊢ x * y = ∑ e ∈ range (n + 1), ∑ k ∈ range (n + 1 - e), piece x (e = n) e * piece y (e + k = n) k
  · conv_lhs => rw [← e x n 0, sum_mul]
    --> ⊢ ∑ i ∈ range (n + 1), piece x (0 + i = 0 + n) i * y = …
    congr! 1 with k hk
    --> k : ℕ;  hk : k ∈ range (n + 1)
    --> ⊢ piece x (0 + k = 0 + n) k * y = ∑ k_1 ∈ range (n + 1 - k), piece x (k = n) k * piece y (k + k_1 = n) k_1
    obtain ⟨m, rfl⟩ := exists_add_of_le (mem_range_succ_iff.1 hk)
    --> m : ℕ;  hk : k ∈ range (k + m + 1)
    --> ⊢ piece x (0 + k = 0 + (k + m)) k * y = ∑ k_1 ∈ range (k + m + 1 - k), piece x (k = k + m) k * piece y (k + k_1 = k + m) k_1
    simp only [← mul_sum, add_assoc, Nat.add_sub_cancel_left, e, zero_add]
  --> ⊢ ∑ e ∈ range (n + 1), ∑ k ∈ range (n + 1 - e), piece x (e = n) e * piece y (e + k = n) k = …
  rw [← sum_range_diag_flip]
  --> ⊢ ∑ m ∈ range (n + 1), ∑ k ∈ range (m + 1), piece x (k = n) k * piece y (k + (m - k) = n) (m - k) = …
  congr! 5; /-> a✝¹ : x✝¹ ∈ range (n + 1);  a✝ : x✝ ∈ range (x✝¹ + 1)  ⊢ x✝ + (x✝¹ - x✝) = x✝¹ -/ grind

/-- Job `(a, j)` takes the product of rows `a` and `other a j`, with weight `weight a j c` on column `c`, and squares it. -/
def other (a j : ℕ) : ℕ := if a < j then j - 1 else j

def times (a j : ℕ) : ℕ := if a < j ∧ (j - 1) / 16 = a / 16 then 4 else 2

def stair (x y : ℝ) (a c : ℕ) : ℝ := if c / 16 < a / 16 then 0 else if a / 16 < c / 16 then y else x

def weight (a j c : ℕ) : ℝ := stair (times a j - 1) (if a < j then times a j else 0) a c

def factor (a j : ℕ) : ℝ :=
  if j / 16 < a / 16 then 0 else if a / 16 < other a j / 16 then 1 else (if a < j then 1 else -1) / if other a j = a then 8 else 4

def share (a c b d : ℕ) : ℝ := stair 0 1 a b * (stair 1 2 a c * stair 1 2 a d) +
  stair 1 0 a b * (stair 3 4 a c * stair 3 4 a d - stair 1 0 a c * stair 1 0 a d) / 8

lemma share_sum (a c b d) : share a c b d + share b c a d + (share c a d b + share d a c b) = 4 := by
  have s (a c b d : ℕ) : share a c b d = share a d b c := by unfold share; /-> ⊢ stair 0 1 a b * (stair 1 2 a c * stair 1 2 a d) + stair 1 0 a b * (stair 3 4 a c * stair 3 4 a d - stair 1 0 a c * stair 1 0 a d) / 8 = stair 0 1 a b * (stair 1 2 a d * stair 1 2 a c) + stair 1 0 a b * (stair 3 4 a d * stair 3 4 a c - stair 1 0 a d * stair 1 0 a c) / 8 -/ ring
  wlog h : min (a / 16) (b / 16) ≤ min (c / 16) (d / 16)
  --> this : ∀ (a c b d : ℕ), (∀ (a c b d : ℕ), share a c b d = share a d b c) → min (a / 16) (b / 16) ≤ min (c / 16) (d / 16) → share a c b d + share b c a d + (share c a d b + share d a c b) = 4
  --> h : ¬min (a / 16) (b / 16) ≤ min (c / 16) (d / 16)
  · linarith [this c a d b s (by omega)]
  --> h : min (a / 16) (b / 16) ≤ min (c / 16) (d / 16)
  wlog hb : a / 16 ≤ b / 16
  --> this : ∀ (a c b d : ℕ), (∀ (a c b d : ℕ), share a c b d = share a d b c) → min (a / 16) (b / 16) ≤ min (c / 16) (d / 16) → a / 16 ≤ b / 16 → share a c b d + share b c a d + (share c a d b + share d a c b) = 4
  --> hb : ¬a / 16 ≤ b / 16
  · linarith [this b c a d s (by omega) (by omega), s c a d b, s d a c b]
  --> hb : a / 16 ≤ b / 16
  have z (x y : ℝ) {a c : ℕ} (h : c / 16 < a / 16) : stair x y a c = 0 := if_pos h
  unfold share stair
  have hc : a / 16 ≤ c / 16 := by omega
  have hd : a / 16 ≤ d / 16 := by omega
  have e {x y : ℕ} (h : x ≤ y) : y = x ∨ x < y ∧ ¬y < x := by omega
  rcases e hb with hb | hb <;> rcases e hc with hc | hc <;> rcases e hd with hd | hd <;>
    simp only [hb, hc, hd, lt_irrefl, if_true, if_false, zero_mul, mul_zero, sub_zero] <;> norm_num

theorem cycles (H : ℕ → ℕ → ℝ) (n : ℕ) (hH : ∀ a < n, ∀ b < n, H a b = H b a) :
    ∑ a ∈ range n, ∑ j ∈ range (n + 1), factor a j * (∑ c ∈ range n, weight a j c * (H a c * H (other a j) c)) ^ 2
      = ∑ a ∈ range n, ∑ b ∈ range n, (∑ c ∈ range n, H a c * H b c) ^ 2 := by
  obtain ⟨S, hS⟩ : ∃ S : ℝ → ℝ → ℕ → ℕ → ℝ, ∀ x y a b, (∑ c ∈ range n, stair x y a c * (H a c * H b c)) ^ 2 = S x y a b := ⟨_, fun _ _ _ _ => rfl⟩
  let T (a b : ℕ) := stair 1 0 a b * (S 3 4 a b - S 1 0 a b) / 8
  let U (a b : ℕ) := if a < b ∧ b / 16 = a / 16 then (S 3 4 a b + S 1 0 a b) / 8 else 0
  trans ∑ a ∈ range n, ∑ b ∈ range n, (stair 0 1 a b * S 1 2 a b + T a b + (U a b - U b a))
  --> ⊢ … = ∑ a ∈ range n, ∑ b ∈ range n, (stair 0 1 a b * S 1 2 a b + T a b + (U a b - U b a))
  · congr! 1 with a ha
    --> a : ℕ;  ha : a ∈ range n
    --> ⊢ ∑ j ∈ range (n + 1), factor a j * (∑ c ∈ range n, weight a j c * (H a c * H (other a j) c)) ^ 2 = ∑ b ∈ range n, (stair 0 1 a b * S 1 2 a b + T a b + (U a b - U b a))
    rw [mem_range] at ha
    --> ha : a < n
    have e (f : ℕ → ℝ) : ∑ j ∈ range (n + 1), f j = ∑ b ∈ range n, ((if a < b + 1 then f (b + 1) else 0) + if ¬a < b then f b else 0) := by
      rw [← sum_filter_add_sum_filter_not _ (a < ·), sum_filter, sum_filter, sum_range_succ', sum_range_succ, sum_add_distrib]
      --> ⊢ ((∑ k ∈ range n, if a < k + 1 then f (k + 1) else 0) + if a < 0 then f 0 else 0) + ((∑ x ∈ range n, if ¬a < x then f x else 0) + if ¬a < n then f n else 0) = (∑ x ∈ range n, if a < x + 1 then f (x + 1) else 0) + ∑ x ∈ range n, if ¬a < x then f x else 0
      simp [ha]
    simp only [e, weight, hS]
    --> ⊢ ∑ b ∈ range n, ((if a < b + 1 then factor a (b + 1) * S (↑(times a (b + 1)) - 1) (if a < b + 1 then ↑(times a (b + 1)) else 0) a (other a (b + 1)) else 0) + if ¬a < b then factor a b * S (↑(times a b) - 1) (if a < b then ↑(times a b) else 0) a (other a b) else 0) = …
    congr! 1 with b
    --> b : ℕ;  a✝ : b ∈ range n  ⊢ … = stair 0 1 a b * S 1 2 a b + T a b + (U a b - U b a)
    have s (x y : ℝ) (h : b / 16 = a / 16) : S x y b a = S x y a b := by simp only [← hS, stair, h, mul_comm (H a _)]
    simp only [T, U, factor, other, times, stair, Nat.lt_succ_iff, ← not_lt (b := a)]
    have e (x y : ℕ) : y = x ∨ (x < y ∧ ¬y < x ∧ x ≠ y ∧ y ≠ x) ∨ y < x ∧ ¬x < y ∧ x ≠ y ∧ y ≠ x := by omega
    have z (h : ¬b < a) : ¬(b + 1) / 16 < a / 16 := by omega
    rcases e a b with rfl | h | h
    --> ha : b < n
    --> e : ∀ (f : ℕ → ℝ), ∑ j ∈ range (n + 1), f j = ∑ b_1 ∈ range n, ((if b < b_1 + 1 then f (b_1 + 1) else 0) + if ¬b < b_1 then f b_1 else 0)
    --> s : ∀ (x y : ℝ), b / 16 = b / 16 → S x y b b = S x y b b;  z : ¬b < b → ¬(b + 1) / 16 < b / 16
    --> ⊢ (long)
    · norm_num [z]; /-> ⊢ 1 / 8 * S 3 4 b b + -(1 / 8 * S 1 0 b b) = (S 3 4 b b - S 1 0 b b) / 8 -/ ring
    --> h : a < b ∧ ¬b < a ∧ a ≠ b ∧ b ≠ a  ⊢ (long)
    all_goals rcases e (a / 16) (b / 16) with k | k | k <;> first | omega | norm_num [h, k, z, s] <;> ring
  --> ⊢ ∑ a ∈ range n, ∑ b ∈ range n, (stair 0 1 a b * S 1 2 a b + T a b + (U a b - U b a)) = …
  let W (f : ℕ → ℕ → ℕ → ℕ → ℝ) := ∑ x ∈ range n ×ˢ range n, ∑ y ∈ range n ×ˢ range n, f x.1 y.1 x.2 y.2 * (H x.1 y.1 * H x.2 y.1 * (H x.1 y.2 * H x.2 y.2))
  have e1 (f) : W (fun a c b d => f b c a d) = W f := sum_equiv (.prodComm ..) (by simp [and_comm]) (by simp [mul_comm])
  have e2 (f) : W (fun a c b d => f c a d b) = W f := sum_comm.trans (sum_congr rfl fun x hx => sum_congr rfl fun y hy => by
    --> f : ℕ → ℕ → ℕ → ℕ → ℝ;  x : ℕ × ℕ;  hx : x ∈ range n ×ˢ range n;  y : ℕ × ℕ
    --> hy : y ∈ range n ×ˢ range n
    --> ⊢ (fun a c b d => f c a d b) y.1 x.1 y.2 x.2 * (H y.1 x.1 * H y.2 x.1 * (H y.1 x.2 * H y.2 x.2)) = f x.1 y.1 x.2 y.2 * (H x.1 y.1 * H x.2 y.1 * (H x.1 y.2 * H x.2 y.2))
    simp only [mem_product, mem_range] at hx hy
    --> hx : x.1 < n ∧ x.2 < n;  hy : y.1 < n ∧ y.2 < n
    simp only [hH y.1, hH y.2, hx.1, hx.2, hy.1, hy.2]; /-> ⊢ f x.1 y.1 x.2 y.2 * (H x.1 y.1 * H x.1 y.2 * (H x.2 y.1 * H x.2 y.2)) = … -/ ring)
  have e3 (f g : ℕ → ℕ → ℕ → ℕ → ℝ) : W (fun a c b d => f a c b d + g a c b d) = W f + W g := by simp only [W, add_mul, sum_add_distrib]
  have e := congrArg W (funext₂ fun a c => funext₂ (share_sum a c))
  --> e : (W fun a c a_1 b => share a c a_1 b + share a_1 c a b + (share c a b a_1 + share b a c a_1)) = W fun a c a_1 b => 4
  have := e2 fun a c b d => share a c b d + share b c a d
  --> this : (W fun a c b d => (fun a c b d => share a c b d + share b c a d) c a d b) = W fun a c b d => share a c b d + share b c a d
  have := e1 share
  --> this : (W fun a c b d => share b c a d) = W share
  have := e3 share fun a c b d => share b c a d
  --> this : (W fun a c b d => share a c b d + share b c a d) = W share + W fun a c b d => share b c a d
  replace e := (e3 (fun a c b d => share a c b d + share b c a d) fun a c b d => share c a d b + share d a c b).symm.trans e
  --> e : ((W fun a c b d => share a c b d + share b c a d) + W fun a c b d => share c a d b + share d a c b) = W fun a c a_1 b => 4
  trans W share
  --> ⊢ ∑ a ∈ range n, ∑ b ∈ range n, (stair 0 1 a b * S 1 2 a b + T a b + (U a b - U b a)) = W share
  · simp only [sum_add_distrib (g := fun _ => _ - _), sum_sub_distrib]
    --> ⊢ ∑ x ∈ range n, ∑ x_1 ∈ range n, (stair 0 1 x x_1 * S 1 2 x x_1 + T x x_1) + (∑ x ∈ range n, ∑ x_1 ∈ range n, U x x_1 - ∑ x ∈ range n, ∑ x_1 ∈ range n, U x_1 x) = W share
    rw [sum_comm (f := U), sub_self, add_zero]
    --> ⊢ ∑ x ∈ range n, ∑ x_1 ∈ range n, (stair 0 1 x x_1 * S 1 2 x x_1 + T x x_1) = W share
    simp only [W, T, sum_product, ← hS, sq, sum_mul_sum]
    simp only [← sum_sub_distrib, mul_sum, sum_div, ← sum_add_distrib, share]
    congr! 4; /-> a✝³ : x✝³ ∈ range n;  a✝² : x✝² ∈ range n;  a✝¹ : x✝¹ ∈ range n;  a✝ : x✝ ∈ range n  ⊢ (long) -/ ring
  --> ⊢ W share = ∑ a ∈ range n, ∑ b ∈ range n, (∑ c ∈ range n, H a c * H b c) ^ 2
  trans W (fun _ _ _ _ => 4) / 4
  --> ⊢ W share = (W fun x x_1 x_2 x_3 => 4) / 4
  · linarith
  --> ⊢ (W fun x x_1 x_2 x_3 => 4) / 4 = ∑ a ∈ range n, ∑ b ∈ range n, (∑ c ∈ range n, H a c * H b c) ^ 2
  simp [W, sum_product, sq, sum_mul_sum, sum_div]

end
end Ising.Sums
end

section -- Sums.Raw
/-! The transform `H = A E`, pair by pair. -/

namespace Ising.Sums
open Finset Real
set_option maxHeartbeats 200000
noncomputable section

lemma of_ite {p : Prop} {_ : Decidable p} (h : (if p then 1 else 0) = 1) : p := by simpa using h

lemma zDist_cast {α : Type} [CommRing α] [LinearOrder α] [IsStrictOrderedRing α] (x y) : zDist x y = |(x : α) - y| := by
  rw [zDist, Nat.cast_sub min_le_max, Nat.cast_max, Nat.cast_min, max_sub_min_eq_abs']

lemma le_zSqrt (n) : n ≤ zSqrt n ^ 2 := by
  have (x) (hx : 0 < x) : n ≤ zNewton n x ^ 2 := by
    have : x + (n / x + 1) ≤ 2 * zNewton n x := by unfold zNewton; /-> ⊢ x + (n / x + 1) ≤ 2 * ((x + n / x) / 2 + 1) -/ omega
    linarith only [Nat.lt_mul_div_succ n hx, four_mul_le_sq_add x (n / x + 1), Nat.pow_le_pow_left this 2]
  exact this _ (Nat.succ_pos _)

lemma le_div_zPow (x e : ℕ) : x * half e ≤ (x / zPow e : ℕ) + 1 := by
  grw [half_anti (min_le_left e 63), half_eq, mul_inv_le_iff₀' (by simp)]
  --> ⊢ ↑x ≤ 2 ^ min e 63 * (↑(x / zPow e) + 1)
  exact mod_cast (Nat.lt_mul_div_succ x (Nat.two_pow_pos _)).le

lemma le_zCeil (x e k : ℕ) : x * half e ≤ zCeil x e k * half k := by
  unfold zCeil
  --> ⊢ ↑x * half e ≤ ↑(if k ≤ e ∨ x = 0 then x / zPow (e - k) + 1 else x * zTwo (k - e)) * half k
  split_ifs with h
  --> h : k ≤ e ∨ x = 0  ⊢ ↑x * half e ≤ ↑(x / zPow (e - k) + 1) * half k
  · rcases h with h | rfl
    --> h : k ≤ e
    · grw [Nat.cast_succ, ← le_div_zPow, mul_assoc, ← half_add, Nat.sub_add_cancel h]; /-> ⊢ 0 ≤ half k -/ simp
    --> ⊢ ↑0 * half e ≤ ↑(0 / zPow (e - k) + 1) * half k
    simp
  --> h : ¬(k ≤ e ∨ x = 0)  ⊢ ↑x * half e ≤ ↑(x * zTwo (k - e)) * half k
  obtain ⟨d, rfl⟩ := exists_add_of_le (show e ≤ k by omega)
  --> d : ℕ;  h : ¬(e + d ≤ e ∨ x = 0)  ⊢ ↑x * half e ≤ ↑(x * zTwo (e + d - e)) * half (e + d)
  simp [zTwo, half_eq, pow_add, mul_assoc]

lemma short_eq {m} (h : m < 8) (X Y i j) : dot7 X Y i j m = loop 7 (dot7 X Y) i j m := by
  rcases (by omega : m = 0 ∨ (m + 6) / 7 = 1) with e | e <;> simp [loop, dot7, e]

lemma floor_half (x : ℝ) (e) : ⌊x * half e⌋ = ⌊x⌋ / 2 ^ e := by
  simpa [half_eq, div_eq_mul_inv] using Int.floor_div_natCast x (2 ^ e)

lemma index {b n : ℕ} (h : b < n) (a) : (a * n + b) / n = a ∧ (a * n + b) % n = b :=
  (Nat.div_mod_unique (by omega)).2 ⟨by ring, h⟩

lemma sum_window {o m n : ℕ} (f : ℕ → ℝ) (h : o + m ≤ n) :
    ∑ i ∈ range n, (if o ≤ i ∧ i < o + m then f i else 0) = ∑ l ∈ range m, f (o + l) := by
  obtain ⟨k, rfl⟩ := exists_add_of_le h
  --> k : ℕ;  h : o + m ≤ o + m + k
  --> ⊢ (∑ i ∈ range (o + m + k), if o ≤ i ∧ i < o + m then f i else 0) = ∑ l ∈ range m, f (o + l)
  rw [sum_range_add, sum_range_add, sum_ite_of_false (by grind), sum_ite_of_true (by grind)]
  --> ⊢ (∑ x ∈ range o, 0 + ∑ x ∈ range m, f (o + x) + ∑ x ∈ range k, if o ≤ o + m + x ∧ o + m + x < o + m then f (o + m + x) else 0) = ∑ l ∈ range m, f (o + l)
  simp

lemma carry {L : ℕ → ℕ} {f : ℕ → ℤ} {t K : ℕ} (ht : t < 4) (l : ∀ k, L k = 1152921229728940032 + if t ≤ k + 1 then f k else 0)
    (b : ∀ k, f k ≤ 3 * 2 ^ 58) (z : ∀ k ≥ K, f k = 0) :
    let c3 := if 3 < K then L 3 + (274877906944 + L 4) / 𝐁 else 𝐌
    let c2 := if 2 < K then L 2 + c3 / 𝐁 else 𝐌
    let c1 := L 1 + c2 / 𝐁
    let c0 := L 0 + c1 / 𝐁
    let w := if t = 0 then c0 else if t = 1 then c0 % 𝐁 * 𝐁 + c1 % 𝐁 else if t = 2 then c1 % 𝐁 * 𝐁 + c2 % 𝐁 else c2 % 𝐁 * 𝐁 + c3 % 𝐁
    let x := (∑ k ∈ range 5, f k * 2 ^ (88 - 22 * k)) / 2 ^ (88 - 22 * t)
    w < 2 * 𝐌 ∧ w = if t = 0 then 𝐌 + x else x % 2 ^ 44 := by
  intro c3 c2 c1 c0 w x
  --> c3 c2 c1 c0 w : ℕ;  x : ℤ
  --> ⊢ w < 2 * 1152921504606846976 ∧ ↑w = if t = 0 then 1152921504606846976 + x else x % 2 ^ 44
  have e (k) {c : ℕ} {x : ℤ} (h : c = 𝐌 + x) : (L k + c / 𝐁 : ℕ) = 𝐌 + ((if t ≤ k + 1 then f k else 0) + x / 𝐁) := by have := l k; /-> this : ↑(L k) = 1152921229728940032 + if t ≤ k + 1 then f k else 0 -/ omega
  have e3 : c3 = 𝐌 + (f 3 + f 4 / 𝐁) := by
    unfold c3; split
    --> h✝ : 3 < K  ⊢ ↑(L 3 + (274877906944 + L 4) / 4194304) = 1152921504606846976 + (f 3 + f 4 / 4194304)
    · rw [e 3 (x := f 4) (by rw [Nat.cast_add, l, if_pos (by omega)]; ring), if_pos ht.le]
    --> h✝ : ¬3 < K  ⊢ ↑1152921504606846976 = 1152921504606846976 + (f 3 + f 4 / 4194304)
    simp [z 3 (by omega), z 4 (by omega)]
  replace e2 := e 2 e3
  --> e2 : ↑(L 2 + c3 / 4194304) = 1152921504606846976 + ((if t ≤ 2 + 1 then f 2 else 0) + (f 3 + f 4 / 4194304) / 4194304)
  rw [if_pos (by omega)] at e2
  --> e2 : ↑(L 2 + c3 / 4194304) = 1152921504606846976 + (f 2 + (f 3 + f 4 / 4194304) / 4194304)
  rw [← show c2 = L 2 + c3 / 𝐁 from ite_eq_left_iff.2 fun _ => Int.ofNat_inj.1 (by simp only [e2]; simp (disch := omega) [z])] at e2
  --> e2 : ↑c2 = 1152921504606846976 + (f 2 + (f 3 + f 4 / 4194304) / 4194304)
  have e1 : (c1 : ℤ) = _ := e 1 e2
  --> e1 : ↑c1 = 1152921504606846976 + ((if t ≤ 1 + 1 then f 1 else 0) + (f 2 + (f 3 + f 4 / 4194304) / 4194304) / 4194304)
  have e0 : (c0 : ℤ) = _ := e 0 e1
  --> e0 : ↑c0 = 1152921504606846976 + ((if t ≤ 0 + 1 then f 0 else 0) + ((if t ≤ 1 + 1 then f 1 else 0) + (f 2 + (f 3 + f 4 / 4194304) / 4194304) / 4194304) / 4194304)
  have m (a x y : ℤ) : (𝐌 + (x + y / 𝐁)) % 𝐁 * 𝐁 + (𝐌 + y) % 𝐁 = ((a * 𝐁 + x) * 𝐁 + y) % 2 ^ 44 := by omega
  have d (a x : ℤ) : (a * 𝐁 + x) / 𝐁 = a + x / 𝐁 := by omega
  have ex : x = ((((f 0 * 𝐁 + f 1) * 𝐁 + f 2) * 𝐁 + f 3) * 𝐁 + f 4) / 𝐁 ^ (4 - t) := by
    rw [show (𝐁 : ℤ) = 2 ^ 22 from rfl, ← pow_mul, Nat.mul_sub]
    --> ⊢ x = ((((f 0 * 2 ^ 22 + f 1) * 2 ^ 22 + f 2) * 2 ^ 22 + f 3) * 2 ^ 22 + f 4) / 2 ^ (22 * 4 - 22 * t)
    simp only [x, sum_range_succ, sum_range_zero]; congr 1; /-> ⊢ 0 + f 0 * 2 ^ (88 - 22 * 0) + f 1 * 2 ^ (88 - 22 * 1) + f 2 * 2 ^ (88 - 22 * 2) + f 3 * 2 ^ (88 - 22 * 3) + f 4 * 2 ^ (88 - 22 * 4) = … + f 4 -/ ring
  have : w = if t = 0 then 𝐌 + x else x % 2 ^ 44 := by
    push_cast [w, e0, e1, e2, e3, ex]
    have s (x : ℤ) (n) : x / 𝐁 ^ (n + 1) = x / 𝐁 ^ n / 𝐁 := by rw [Int.ediv_ediv_of_nonneg (by positivity), pow_succ]
    interval_cases t <;> simp only [Nat.reduceSub, s, pow_zero, d, add_assoc, Int.ediv_one]
    --> ht : 0 < 4;  l : ∀ (k : ℕ), ↑(L k) = 1152921229728940032 + if 0 ≤ k + 1 then f k else 0
    --> e : ∀ (k : ℕ) {c : ℕ} {x : ℤ}, ↑c = 1152921504606846976 + x → ↑(L k + c / 4194304) = 1152921504606846976 + ((if 0 ≤ k + 1 then f k else 0) + x / 4194304)
    --> e1 : ↑c1 = 1152921504606846976 + ((if 0 ≤ 1 + 1 then f 1 else 0) + …)
    --> e0 : ↑c0 = 1152921504606846976 + ((if 0 ≤ 0 + 1 then f 0 else 0) + ((if 0 ≤ 1 + 1 then f 1 else 0) + …) / 4194304)
    --> ex : x = ((((f 0 * 4194304 + f 1) * 4194304 + f 2) * 4194304 + f 3) * 4194304 + f 4) / 4194304 ^ (4 - 0)
    --> ⊢ (long)
    exacts [rfl, by simpa using m 0 (f 0) _, m .., m ..]
  refine ⟨?_, this⟩
  --> ⊢ w < 2 * 1152921504606846976
  clear_value w x
  clear * - this ex b
  have := b 0; have := b 1; have := b 2; have := b 3; have := b 4
  --> this✝³ : f 0 ≤ 3 * 2 ^ 58;  this✝² : f 1 ≤ 3 * 2 ^ 58;  this✝¹ : f 2 ≤ 3 * 2 ^ 58
  --> this✝ : f 3 ≤ 3 * 2 ^ 58;  this : f 4 ≤ 3 * 2 ^ 58
  rcases t with _ | t <;> simp at this <;> omega

namespace In
variable (I : In) (p s : ℕ)
set_option quotPrecheck false
set_option hygiene false
local notation "pN" => I.inPair p / 4 % 4
local notation "pM" => I.inPair p / 128 % 64
local notation "pO" => I.inPair p / 8192 % 64
local notation "pB" => I.inPair p / 67108864
local notation "pS" => I.zSpin (I.zRep s)
set_option hygiene true

structure Ok : Prop where
  ok : I.zOk = 1
  sumE : Checksum I.inE I.inESum
  sumA : Checksum I.zAW I.zAWSum
  sumM : Checksum I.zMaj I.zMajSum
  sumF : Checksum I.zF I.zFSum

lemma dotE_eq : I.zDotE = dot (loop 7 (dot7 I.inE I.zAW)) I.inESum I.zAWSum := rfl

lemma pass_eq (i n e) (he : e = 1 ∨ e = 2 := by simp) : I.zPass i n e = ∑ l ∈ range (16 * n), |digit I.inE i l| ^ e := by
  rw [show 16 * n = 2 * (8 * n) by ring, sum_blocks]
  --> ⊢ ↑(I.zPass i n e) = ∑ g ∈ range (8 * n), ∑ l ∈ range 2, |digit I.inE i (2 * g + l)| ^ e
  rcases he with rfl | rfl <;> simp [zPass, zDist_cast, sum_range_succ, digit_even, digit_odd, sq]

def dE (k l : ℕ) : ℤ := digit I.inE (pB + k * pM) l

lemma dE_eq (k l) : I.dE p k l = I.zELane (I.inPair p) k l - 𝐎 := rfl

lemma square_eq (k) : I.zSquare (I.inPair p) k = ∑ l ∈ range (16 * pM), I.dE p k l ^ 2 := by simp only [zSquare, I.pass_eq _ _ 2, sq_abs, dE]

lemma abs_eq : (I.zPass pB (pN * pM) 1 : ℝ) = ∑ j ∈ range pN, ∑ l ∈ range (16 * pM), |(I.dE p j l : ℝ)| := by
  rw [← Int.cast_natCast, I.pass_eq _ _ 1, mul_comm pN, ← mul_assoc, sum_blocks]
  --> ⊢ ↑(∑ g ∈ range (I.inPair p / 4 % 4), ∑ l ∈ …, |digit I.inE (I.inPair p / 67108864) (16 * (I.inPair p / 128 % 64) * g + l)| ^ 1) = ∑ j ∈ range (I.inPair p / 4 % 4), ∑ l ∈ range (16 * (I.inPair p / 128 % 64)), |↑(I.dE p j l)|
  simp [dE, digit_add, mul_assoc, mul_comm pM]

lemma slow_eq {u r} (hr : r < I.zReps) : I.zSlow u r = I.zHeavy (I.zTask u) (I.zSpin r) := by
  simp only [zSlow, zCarry, index hr]
  generalize I.zTask u = x, I.zTask (_ + _) = y
  --> x y : ℕ  ⊢ (long)
  refine ite_eq_right_iff.2 fun t => ?_
  --> t : x % 4 < 2  ⊢ (long)
  rw [(@ite_eq_right_iff ℕ (y = _) ..).2 ?_]
  --> ⊢ (if x % 4 = 0 then I.zLevel x (I.zSpin r) 0 + I.zTop x (I.zSpin r) / 4194304 else (I.zLevel x (I.zSpin r) 0 + I.zTop x (I.zSpin r) / 4194304) % 4194304 * 4194304 + I.zTop x (I.zSpin r) % 4194304) = I.zHeavy x (I.zSpin r)
  · rcases (by omega : x % 4 = 0 ∨ x % 4 = 1) with e | e <;> simp [zHeavy, zTop, e]
  --> ⊢ y = x / 4 * 4 + 1 → (if y % 4 = 1 then I.zTop y (I.zSpin r) else 0) = I.zTop x (I.zSpin r)
  rintro rfl
  --> ⊢ (if (x / 4 * 4 + 1) % 4 = 1 then I.zTop (x / 4 * 4 + 1) (I.zSpin r) else 0) = I.zTop x (I.zSpin r)
  have e (d) : (x / 4 * 4 + 1) / (4 * d) = x / (4 * d) := by simp only [← Nat.div_div_eq_div_mul]; congr 1; /-> ⊢ (x / 4 * 4 + 1) / 4 = x / 4 -/ omega
  simp (disch := omega) only [zTop, zLevel, e 1, e 4, e 32, e 2048, e 16777216, ite_and, if_pos]

/-- The entry of `H`, times `2 ^ (57 + zExp p)`. -/
def true' : ℝ := ∑ j ∈ range pN, ∑ l ∈ range (16 * pM), I.dE p j l * (half (22 * j) * I.zSigned s (I.zFlip s) (16 * pO + l))

def level (k : ℕ) : ℤ := ∑ j ∈ range (if k < I.zLevels p then min (k + 1) pN else 0),
  ∑ l ∈ range (16 * pM), I.dE p j l * digit I.zAW ((5 * pS + (k - j)) * I.inD + pO) l

def whole : ℤ := ∑ k ∈ range 5, I.level p s k * 2 ^ (88 - 22 * k)

/-- What the table `zRaw` holds instead. -/
def near : ℝ := (I.whole p s / 2 ^ (88 - 22 * (I.zLevels p - 2)) : ℤ) * half (22 * (I.zLevels p - 2))

def raw (t : ℕ) : ℕ := I.zAt (I.zWord p t) (I.zRep s)

namespace Ok
variable {I p s} {a i j k l n r t : ℕ} (h : I.Ok) (hp : p < I.inP) (hs : s < I.inQ)

def all := of_ite h.ok
def sizes := h.all.1
def all6 := h.all.2.2.2.2.2.2
def spin := of_ite (h.all6.1 s hs)
def pair := of_ite (h.all6.2.1 p hp)
def row (ha) := of_ite (h.all6.2.2.1 a ha)
def plan (hl) := of_ite (h.all6.2.2.2.2.1 l hl)
def busy := h.all6.2.2.2.2.2

include h

lemma copies (hr : r < n) (f : ℕ → ℝ) : ∑ i ∈ range ((I.zReps + (n - 1) - r) / n), I.zCopies (r + n * i) * f (r + n * i)
    = ∑ s ∈ range I.inQ with I.zRep s % n = r, f (I.zRep s) := by
  have e (x i) : x = r + n * i ↔ x / n = i ∧ x % n = r := by rw [Nat.div_mod_unique (by omega)]; /-> ⊢ x = r + n * i ↔ r + n * i = x ∧ r < n -/ omega
  push_cast [zCopies, sum_mul, sum_filter, e]
  --> ⊢ ∑ x ∈ range ((I.zReps + (n - 1) - r) / n), ∑ i ∈ range I.inQ, (if I.zRep i / n = x ∧ I.zRep i % n = r then 1 else 0) * f (r + n * x) = ∑ a ∈ range I.inQ, if I.zRep a % n = r then f (I.zRep a) else 0
  refine sum_comm.trans (sum_congr rfl fun s hs => ?_)
  --> s : ℕ;  hs : s ∈ range I.inQ
  --> ⊢ ∑ x ∈ range ((I.zReps + (n - 1) - r) / n), (if I.zRep s / n = x ∧ I.zRep s % n = r then 1 else 0) * f (r + n * x) = if I.zRep s % n = r then f (I.zRep s) else 0
  have := (h.spin (mem_range.1 hs)).1
  --> this : I.zRep s < I.zReps
  have := (I.zRep s).div_add_mod' n
  --> this : I.zRep s / n * n + I.zRep s % n = I.zRep s
  split_ifs with e
  --> e : I.zRep s % n = r  ⊢ … = f (I.zRep s)
  · subst e
    --> hr : I.zRep s % n < n;  e : ∀ (x i : ℕ), x = I.zRep s % n + n * i ↔ x / n = i ∧ x % n = I.zRep s % n
    --> ⊢ ∑ x ∈ range ((I.zReps + (n - 1) - I.zRep s % n) / n), (if I.zRep s / n = x ∧ I.zRep s % n = I.zRep s % n then 1 else 0) * f (I.zRep s % n + n * x) = f (I.zRep s)
    simp [Nat.mod_add_div, Nat.lt_div_iff_mul_lt hr.pos]; /-> ⊢ I.zReps + (n - 1) ≤ I.zRep s / n * n + (n - 1) + I.zRep s % n → 0 = f (I.zRep s) -/ omega
  --> e : ¬I.zRep s % n = r
  --> ⊢ ∑ x ∈ range ((I.zReps + (n - 1) - r) / n), (if I.zRep s / n = x ∧ I.zRep s % n = r then 1 else 0) * f (r + n * x) = 0
  simp [e]

lemma at_eq {u x} (hr : r < I.zReps) (hu : u < 512 * I.zRaws ∧ I.zTask u = x) : I.zAt u r = I.zHeavy x (I.zSpin r) := by
  obtain ⟨-, -, d, -, -, -, -, -, n⟩ := h.sizes
  --> d : I.inD < 50;  n : I.zRaws < 32768
  have w (y) : ((y * 256 + I.inD) * 65536 + u / 512) / 16777216 = y ∧ 2 * y / 2 = y ∧ 2 * y % 2 = 0 ∧ (2 * y + 1) / 2 = y ∧ (2 * y + 1) % 2 ≠ 0 := by omega
  simp only [zAt, zRaw, zPage, zEdge, index (u.mod_lt (y := 512) (by simp)), index hr, index (show u / 512 < 65536 by omega), index (show I.inD < 256 by omega),
    w, Nat.div_add_mod', I.slow_eq hr, hu.2, if_true, if_false]
  clear w d n hu
  refine ite_eq_left_iff.2 fun l => ?_
  --> l : ¬(if x % 16 = 4 ∧ 16 < x % 128 ∧ x % 128 < 48 ∧ x % 8192 < 1024 then 1441151880758558720 + I.inESum (x / 67108864) - I.inESum (x / 67108864 + x / 128 % 8) else 0) = 0
  --> ⊢ (long)
  replace l := (ite_ne_right_iff.1 l).1
  --> l : x % 16 = 4 ∧ 16 < x % 128 ∧ x % 128 < 48 ∧ x % 8192 < 1024  ⊢ (long)
  have b {T S} (h : Checksum T S) (i) : S i < 𝐌 := by rw [h]; /-> ⊢ (if i = 0 then 0 else (S (i - 1) + check T (i - 1)) % 1152921504606846976) < 1152921504606846976 -/ split <;> omega
  have d (i j m) (hm : m < 8) : (1441151880758558720 + I.inESum i - I.inESum (i + m) + I.zWindow (8 * j + m) + I.zDotE7 i j m) % 𝐌 = I.zDotE i j m := by
    simp only [zWindow, mul_comm 8 j, index hm, dotE_eq, dot, ← short_eq hm, show I.zDotE7 = dot7 I.inE I.zAW from rfl]
    --> ⊢ (… + (1152921504606846976 + I.zAWSum j - I.zAWSum (j + m)) + dot7 I.inE I.zAW i j m) % 1152921504606846976 = (2594073385365405696 + I.inESum i + I.zAWSum j + dot7 I.inE I.zAW i j m - (I.inESum (i + m) + I.zAWSum (j + m))) % 1152921504606846976
    have := b h.sumE (i + m); have := b h.sumA (j + m)
    --> this✝ : I.inESum (i + m) < 1152921504606846976;  this : I.zAWSum (j + m) < 1152921504606846976
    exact congrArg (· % _) (by omega)
  have m : x / 128 % 64 = x / 128 % 8 ∧ x / 128 % 8 < 8 ∧ x % 4 = 0 ∧ x / 4 % 4 = 1 := by omega
  simp only [if_pos l, d, m, add_right_comm (5 * _ * _), ← add_mul]
  --> ⊢ (∑ x_1 ∈ range (x / 32 % 2 + 1), if x_1 = 0 then 864691128455135232 + I.zDotE (x / 67108864) ((5 * I.zSpin r + x_1) * I.inD + x / 8192 % 64) (x / 128 % 8) else I.zDotE (x / 67108864) ((5 * I.zSpin r + x_1) * I.inD + x / 8192 % 64) (x / 128 % 8) / 4194304) - 68719476736 * (x / 32 % 2) = I.zHeavy x (I.zSpin r)
  rcases (by omega : x / 16 % 8 = 1 ∧ x / 32 % 2 = 0 ∨ x / 16 % 8 = 2 ∧ x / 32 % 2 = 1) with e | e <;>
    simp [zHeavy, zLevel, m, e, sum_range_succ] <;> omega

lemma root : I.inQ ≤ (I.zR / 8 : ℝ) ^ 4 := by
  have := h.all.2.2.1
  --> this : 4096 * I.inQ ≤ I.zR ^ 4
  rify at this; /-> this : 4096 * ↑I.inQ ≤ ↑I.zR ^ 4 -/ linarith only [this]

lemma slot_lt (l) : I.zSlot l < I.inP := by
  have := h.sizes.2.2.2.2.2.1
  --> this : 0 < I.inP
  simp only [zSlot]; /-> ⊢ (if l % I.zN < 16 * I.inLen (l / I.zN) ∧ l / I.zN < 16 * I.inLen (l % I.zN) then I.inSlot (max (l / I.zN) (l % I.zN) * I.zN + min (l / I.zN) (l % I.zN)) % I.inP else 0) < I.inP -/ split <;> simp [Nat.mod_lt, this]

include hp in
lemma smallE (hk : k < pN) : Small I.inE (pB + k * pM) pM := by
  have : I.zSquare (I.inPair p) k ≤ _ := le_of_eq_of_le (by simp +contextual [zNorm]) ((h.pair hp).2.2.2.2.2.2.1 k hk)
  --> this : I.zSquare (I.inPair p) k ≤ 288230376151711744
  exact (I.square_eq p k).ge.trans (by omega)

def dE_le (hk : k < pN) (hi : i < 16 * pM) : |I.dE p k i| ≤ 𝐎 := (h.smallE hp hk).abs_le hi

lemma loss_le (hi : i < 16 * I.inD) (hj : j ≤ k) (hk : k < 5) :
    Le 4 I.inQ (fun s => (I.zSigned s (I.zFlip s) i - I.zANear pS (j + 1) i) / half (22 * j)) (I.zRho k * half (I.zDrop k) / half (22 * k)) := by
  refine le_iff.2 ⟨by unfold half; positivity, le_of_pow_le_pow_left₀ (n := 32) (by simp) (by positivity) ?_⟩
  --> ⊢ (∑ s ∈ range I.inQ, |…| ^ 4) ^ 32 ≤ (… ^ 4) ^ 32
  grw [← pow_mul, ← h.all.2.2.2.2.2.1 k hk, zLosses, ← single_le_sum (a := j) (fun _ _ => by unfold zLoss; positivity) (by simp; omega) (f := I.zLoss),
    zLoss, ← single_le_sum (fun _ _ => by positivity) (mem_range.2 hi)]
  --> ⊢ … ≤ (∑ s ∈ range I.inQ, ((I.zSigned s (I.zFlip s) i - I.zANear (I.zSpin (I.zRep s)) (j + 1) i) / half (22 * j)) ^ 4) ^ 32
  simp only [Even.pow_abs (by decide : Even 4), le_rfl]

section
include hs

lemma smallA (hk : k < 5) : Small I.zAW ((5 * s + k) * I.inD) I.inD := by
  simpa [zDist_cast, Small, digit, zALane] using Int.ofNat_le.2 ((h.spin hs).2.2.1 k hk)

lemma dA_le (hi : i < 16 * I.inD) (hk : k < 5) : |(I.zALane s k i - 𝐎 : ℤ)| ≤ 𝐎 := (h.smallA hs hk).abs_le hi

lemma restA_le (hi : i < 16 * I.inD) (hk : k < 3) : |I.zA s i - I.zANear s (k + 1) i| ≤ 0.501 * half (22 * k) := by
  grw [(h.spin hs).2.2.2 i hi k hk, half_add, half.eq_1 10]
  --> ⊢ 513 * (half (22 * k) * (1 / 2) ^ 10) ≤ 0.501 * half (22 * k)
  linarith only [half_pos (22 * k)]

include hp

lemma level_eq (ht : t < 4) (k) : |I.level p s k| ≤ 3 * 2 ^ 58 ∧
    I.zLevel (I.inPair p + t) pS k = 1152921229728940032 + if t ≤ k + 1 then I.level p s k else 0 := by
  obtain ⟨x0, -, -, _, o, -⟩ := h.pair hp
  --> x0 : I.inPair p % 4 = 0;  left✝ : I.zLevels p < 6
  --> o : I.inPair p / 8192 % 64 + I.inPair p / 128 % 64 ≤ I.inD
  have e (d) : (I.inPair p + t) / (4 * d) = I.inPair p / (4 * d) := by simp only [← Nat.div_div_eq_div_mul]; congr 1; /-> ⊢ (I.inPair p + t) / 4 = I.inPair p / 4 -/ omega
  simp only [zLevel, e 1, e 4, e 32, e 2048, e 16777216, show (I.inPair p + t) % 4 = t by omega, ite_and, level, dE, Nat.reduceMul]
  rw [← zLevels]
  generalize hn : (if k < I.zLevels p then min (k + 1) pN else 0) = n
  --> n : ℕ;  hn : (if k < I.zLevels p then min (k + 1) (I.inPair p / 4 % 4) else 0) = n  ⊢ (long)
  have n4 : n ≤ pN ∧ (n = 0 ∨ k < 5) := by split at hn <;> omega
  have a (j) (hj : j ∈ range n) := h.smallE hp ((mem_range.1 hj).trans_le n4.1)
  --> a : ∀ j ∈ range n, Small I.inE (I.inPair p / 67108864 + j * (I.inPair p / 128 % 64)) (I.inPair p / 128 % 64)
  --> ⊢ (long)
  have b (j) (hj : j ∈ range n) := (h.smallA (h.spin hs).2.1 (k := k - j) (by simp at hj; omega)).sub o
  --> b : ∀ j ∈ range n, Small I.zAW ((5 * I.zSpin (I.zRep s) + (k - j)) * I.inD + I.inPair p / 8192 % 64) (I.inPair p / 128 % 64)
  --> ⊢ (long)
  constructor
  --> ⊢ |∑ j ∈ range n, ∑ l ∈ range (16 * (I.inPair p / 128 % 64)), digit I.inE (I.inPair p / 67108864 + j * (I.inPair p / 128 % 64)) l * digit I.zAW ((5 * I.zSpin (I.zRep s) + (k - j)) * I.inD + I.inPair p / 8192 % 64) l| ≤ 3 * 2 ^ 58
  · grw [abs_sum_le_sum_abs, sum_le_sum fun j hj => (a j hj).dot_le (b j hj)]
    --> ⊢ ∑ i ∈ range n, 2 ^ 58 ≤ 3 * 2 ^ 58
    simp; /-> ⊢ ↑n * 288230376151711744 ≤ 864691128455135232 -/ omega
  split
  --> h✝ : t ≤ k + 1  ⊢ (long)
  · rw [Nat.cast_add, Nat.cast_sum, show n % 8 = n by omega, dotE_eq, sum_congr rfl fun j hj =>
      adds7.loop.dot_eq h.sumE h.sumA (a j hj) (b j hj) (Nat.le_of_lt_succ ((le_add_self.trans o).trans_lt h.sizes.2.2.1))]
    simp only [sum_add_distrib, sum_const, card_range, nsmul_eq_mul]; omega
  --> h✝ : ¬t ≤ k + 1
  --> ⊢ ↑(1152921229728940032 - 0 * 288230376151711744 + ∑ x ∈ range (0 % 8), I.zDotE (I.inPair p / 67108864 + x * (I.inPair p / 128 % 64)) ((5 * I.zSpin (I.zRep s) + (k - x)) * I.inD + I.inPair p / 8192 % 64) (I.inPair p / 128 % 64)) = 1152921229728940032 + 0
  rfl

lemma raw_int (ht : t ≤ I.zLevels p - 2) : I.raw p s t < 2 * 𝐌 ∧
    I.raw p s t = if t = 0 then 𝐌 + I.whole p s / 2 ^ (88 - 22 * t) else I.whole p s / 2 ^ (88 - 22 * t) % 2 ^ 44 := by
  obtain ⟨x0, -, -, K6, -, -, -, e⟩ := h.pair hp
  --> x0 : I.inPair p % 4 = 0;  K6 : I.zLevels p < 6
  --> e : ∀ t < 4, I.zLevels p - 2 < t ∨ I.zWord p t < 512 * I.zRaws ∧ I.zTask (I.zWord p t) = I.inPair p + t
  have t4 : t < 4 := by clear * - ht K6; omega
  obtain ⟨x, K⟩ : (I.inPair p + t) % 4 = t ∧ (I.inPair p + t) / 16 % 8 = I.zLevels p := by clear * - x0 t4; unfold zLevels; /-> ⊢ (I.inPair p + t) % 4 = t ∧ (I.inPair p + t) / 16 % 8 = I.inPair p / 16 % 8 -/ omega
  simp only [raw, h.at_eq (h.spin hs).1 ((e t t4).resolve_left ht.not_gt), whole, zHeavy, x, K]
  exact carry t4 (h.level_eq hp hs t4 · |>.2) (fun k => le_of_abs_le (h.level_eq hp hs t4 k).1) fun k hk => by simp [level, hk.not_gt]

lemma raw_eq (ht : t ≤ I.zLevels p - 2) : ∃ c, I.raw p s t - 𝐌 = ⌊I.near p s * 2 ^ (22 * t)⌋ + 2 ^ 44 * c ∧ (t = 0 → c = 0) := by
  have := h.pair hp |>.2.2.2.1
  --> this : I.zLevels p < 6
  obtain ⟨u, hu⟩ := exists_add_of_le ht
  --> u : ℕ;  hu : I.zLevels p - 2 = t + u
  rw [(h.raw_int hp hs ht).2, near, mul_assoc, hu, show half (22 * (t + u)) * 2 ^ (22 * t) = half (22 * u) by simp [half_eq, mul_add, pow_add],
    floor_half, Int.floor_intCast, Int.ediv_ediv_of_nonneg (by simp), ← pow_add, show 88 - 22 * (t + u) + 22 * u = 88 - 22 * t by omega]
  --> ⊢ ∃ c, (if t = 0 then 1152921504606846976 + I.whole p s / 2 ^ (88 - 22 * t) else I.whole p s / 2 ^ (88 - 22 * t) % 2 ^ 44) - 1152921504606846976 = I.whole p s / 2 ^ (88 - 22 * t) + 2 ^ 44 * c ∧ (t = 0 → c = 0)
  generalize I.whole p s / _ = x
  --> x : ℤ
  --> ⊢ ∃ c, (if t = 0 then 1152921504606846976 + x else x % 2 ^ 44) - 1152921504606846976 = x + 2 ^ 44 * c ∧ (t = 0 → c = 0)
  split
  --> h✝ : t = 0  ⊢ ∃ c, 1152921504606846976 + x - 1152921504606846976 = x + 2 ^ 44 * c ∧ (t = 0 → c = 0)
  exacts [⟨0, by simp⟩, ⟨-(x / 2 ^ 44) - 65536, by omega⟩]

omit hs in
lemma whole_eq (s) : I.whole p s * half 88 =
    ∑ j ∈ range pN, ∑ l ∈ range (16 * pM), I.dE p j l * (half (22 * j) * I.zANear pS (I.zLevels p - j) (16 * pO + l)) := by
  obtain ⟨-, -, nK, K6, -⟩ := h.pair hp
  --> nK : I.inPair p / 4 % 4 ≤ I.zLevels p;  K6 : I.zLevels p < 6
  have e : I.whole p s * half 88 = ∑ k ∈ range (I.zLevels p), I.level p s k * half (22 * k) := by
    rw [sum_cut (n := 5) (by omega) fun k _ hk => by simp [level, hk.not_gt]]
    --> ⊢ ↑(I.whole p s) * half 88 = ∑ k ∈ range 5, ↑(I.level p s k) * half (22 * k)
    simp [whole, sum_range_succ, half]; /-> ⊢ (↑(I.level p s 0) * 309485009821345068724781056 + ↑(I.level p s 1) * 73786976294838206464 + ↑(I.level p s 2) * 17592186044416 + ↑(I.level p s 3) * 4194304 + ↑(I.level p s 4)) * (2 ^ 88)⁻¹ = ↑(I.level p s 0) + ↑(I.level p s 1) * (2 ^ 22)⁻¹ + ↑(I.level p s 2) * (2 ^ 44)⁻¹ + ↑(I.level p s 3) * (2 ^ 66)⁻¹ + ↑(I.level p s 4) * (2 ^ 88)⁻¹ -/ ring
  let f (j k) := if j < pN then ∑ l ∈ range (16 * pM), I.dE p j l * (half (22 * j) * (digit I.zAW ((5 * pS + k) * I.inD) (16 * pO + l) * half (22 * k))) else 0
  have this (k) : I.level p s k * half (22 * k) = if k < I.zLevels p then ∑ j ∈ range (k + 1), f j (k - j) else 0 := by
    unfold level
    --> ⊢ ↑(∑ j ∈ range (if k < I.zLevels p then min (k + 1) (I.inPair p / 4 % 4) else 0), ∑ l ∈ range (16 * (I.inPair p / 128 % 64)), I.dE p j l * digit I.zAW ((5 * I.zSpin (I.zRep s) + (k - j)) * I.inD + I.inPair p / 8192 % 64) l) * half (22 * k) = …
    split
    --> h✝ : k < I.zLevels p
    --> ⊢ ↑(∑ x ∈ range (min (k + 1) (I.inPair p / 4 % 4)), ∑ l ∈ …, I.dE p x l * digit I.zAW ((5 * I.zSpin (I.zRep s) + (k - x)) * I.inD + I.inPair p / 8192 % 64) l) * half (22 * k) = ∑ j ∈ range (k + 1), f j (k - j)
    · rw [← sum_cut (min_le_left (k + 1) pN) (f := fun j => f j _) fun j _ _ => if_neg (by omega)]
      --> ⊢ … = ∑ k_1 ∈ range (min (k + 1) (I.inPair p / 4 % 4)), f k_1 (k - k_1)
      push_cast [sum_mul]
      --> ⊢ ∑ x ∈ …, ∑ i ∈ …, ↑(I.dE p x i) * ↑(digit I.zAW … i) * half (22 * k) = …
      congr! 1 with j hj
      --> j : ℕ;  hj : j ∈ range (min (k + 1) (I.inPair p / 4 % 4))
      --> ⊢ ∑ i ∈ …, ↑(I.dE p j i) * ↑(digit I.zAW ((5 * I.zSpin (I.zRep s) + (k - j)) * I.inD + I.inPair p / 8192 % 64) i) * half (22 * k) = f j (k - j)
      rw [mem_range, lt_min_iff] at hj
      --> hj : j < k + 1 ∧ j < I.inPair p / 4 % 4
      obtain ⟨k, rfl⟩ := exists_add_of_le (Nat.le_of_lt_succ hj.1)
      --> h✝ : j + k < I.zLevels p;  hj : j < j + k + 1 ∧ j < I.inPair p / 4 % 4
      --> ⊢ ∑ i ∈ …, ↑(I.dE p j i) * ↑(digit I.zAW ((5 * I.zSpin (I.zRep s) + (j + k - j)) * I.inD + I.inPair p / 8192 % 64) i) * half (22 * (j + k)) = f j (j + k - j)
      simp only [f, hj, if_true, Nat.add_sub_cancel_left, mul_add, half_add, digit_add]
      --> ⊢ ∑ x ∈ …, ↑(I.dE p j x) * ↑(digit I.zAW ((5 * I.zSpin (I.zRep s) + k) * I.inD) (16 * (I.inPair p / 8192 % 64) + x)) * (half (22 * j) * half (22 * k)) = ∑ l ∈ range (16 * (I.inPair p / 128 % 64)), ↑(I.dE p j l) * (half (22 * j) * (↑(digit I.zAW ((5 * I.zSpin (I.zRep s) + k) * I.inD) (16 * (I.inPair p / 8192 % 64) + l)) * half (22 * k)))
      congr! 1; /-> a✝ : x✝ ∈ range (16 * (I.inPair p / 128 % 64))  ⊢ ↑(I.dE p j x✝) * ↑(digit I.zAW … (16 * (I.inPair p / 8192 % 64) + x✝)) * (half (22 * j) * half (22 * k)) = ↑(I.dE p j x✝) * (half (22 * j) * (↑(digit I.zAW … (16 * (I.inPair p / 8192 % 64) + x✝)) * half (22 * k))) -/ ring
    --> h✝ : ¬k < I.zLevels p
    --> ⊢ ↑(∑ x ∈ range 0, ∑ l ∈ …, I.dE p x l * digit I.zAW ((5 * I.zSpin (I.zRep s) + (k - x)) * I.inD + I.inPair p / 8192 % 64) l) * half (22 * k) = 0
    simp
  simp only [e, this]
  --> ⊢ (∑ x ∈ range (I.zLevels p), if x < I.zLevels p then ∑ j ∈ range (x + 1), f j (x - j) else 0) = …
  rw [sum_ite_of_true (by simp), sum_range_diag_flip, ← sum_cut nK fun j _ hj => by simp [f, hj.not_gt]]
  --> ⊢ ∑ k ∈ range (I.inPair p / 4 % 4), ∑ k_1 ∈ range (I.zLevels p - k), f k k_1 = …
  congr! 1 with j hj
  --> j : ℕ;  hj : j ∈ range (I.inPair p / 4 % 4)  ⊢ ∑ k ∈ range (I.zLevels p - j), f j k = …
  simp only [f, mem_range.1 hj, if_true]
  --> ⊢ ∑ x ∈ range (I.zLevels p - j), ∑ l ∈ …, ↑(I.dE p j l) * (half (22 * j) * (↑(digit I.zAW ((5 * I.zSpin (I.zRep s) + x) * I.inD) (16 * (I.inPair p / 8192 % 64) + l)) * half (22 * x))) = ∑ l ∈ range (16 * (I.inPair p / 128 % 64)), …
  rw [sum_comm]
  --> ⊢ ∑ y ∈ …, ∑ x ∈ range (I.zLevels p - j), ↑(I.dE p j y) * (half (22 * j) * (↑(digit I.zAW … (16 * (I.inPair p / 8192 % 64) + y)) * half (22 * x))) = …
  simp [zANear, show (I.zLevels p - j) % 8 = I.zLevels p - j by omega, mul_sum, digit, zALane]
end

lemma const {f : ℕ → ℝ} {a : ℝ} (H : ∀ s < I.inQ, |f s| ≤ a) : Le 4 I.inQ f (I.zR / 8 * a) :=
  .const (by positivity) h.root ((abs_nonneg _).trans (H 0 h.sizes.1)) H

include hp

lemma error_le : Le 4 I.inQ (fun s => I.true' p s - I.near p s) (I.zSlip p * half (I.zDrop (I.zLevels p - 1))) := by
  obtain ⟨-, -, nK, K6, o, -⟩ := h.pair hp
  --> nK : I.inPair p / 4 % 4 ≤ I.zLevels p;  K6 : I.zLevels p < 6
  --> o : I.inPair p / 8192 % 64 + I.inPair p / 128 % 64 ≤ I.inD
  have a (s) (_ : s < I.inQ) : |I.whole p s * half 88 - I.near p s| ≤ half (22 * (I.zLevels p - 2)) := by
    rw [← Nat.sub_add_cancel (show 22 * (I.zLevels p - 2) ≤ 88 by omega), near, half_add, ← mul_assoc, ← sub_mul]
    --> ⊢ |(↑(I.whole p s) * half (88 - 22 * (I.zLevels p - 2)) - ↑(I.whole p s / 2 ^ (88 - 22 * (I.zLevels p - 2)))) * half (22 * (I.zLevels p - 2))| ≤ half (22 * (I.zLevels p - 2))
    nth_rw 2 [← Int.floor_intCast (R := ℝ) (I.whole p s)]
    --> ⊢ |(… - ↑(⌊↑(I.whole p s)⌋ / 2 ^ (88 - 22 * (I.zLevels p - 2)))) * half (22 * (I.zLevels p - 2))| ≤ half (22 * (I.zLevels p - 2))
    grw [← floor_half, ← Int.fract, abs_mul, Int.abs_fract, Int.fract_lt_one, one_mul, abs_of_pos (half_pos _)]
  have b (j) (hj : j ∈ range pN) (l) (hl : l ∈ range (16 * pM)) : Le 4 I.inQ
      (fun s => I.dE p j l * (half (22 * j) * (I.zSigned s (I.zFlip s) (16 * pO + l) - I.zANear pS (I.zLevels p - j) (16 * pO + l))))
      (|(I.dE p j l : ℝ)| * (I.zRho (I.zLevels p - 1) * half (I.zDrop (I.zLevels p - 1)))) := by
    rw [mem_range] at hj hl
    --> hj : j < I.inPair p / 4 % 4;  hl : l < 16 * (I.inPair p / 128 % 64)
    obtain ⟨k, e⟩ := Nat.exists_eq_add_of_lt (hj.trans_le nK)
    --> k : ℕ;  e : I.zLevels p = j + k + 1
    rw [show I.zLevels p - j = k + 1 by omega, e, Nat.add_sub_cancel]
    --> ⊢ Le 4 I.inQ (fun s => ↑(I.dE p j l) * (half (22 * j) * (… - I.zANear (I.zSpin (I.zRep s)) (k + 1) (16 * (I.inPair p / 8192 % 64) + l)))) (|↑(I.dE p j l)| * (↑(I.zRho (j + k)) * half (I.zDrop (j + k))))
    refine (((h.loss_le (i := 16 * pO + l) (by omega) (k.le_add_left j) (by omega)).scale (half_nonneg (22 * (j + k)))).scale
      (abs_nonneg (I.dE p j l : ℝ))).mono (fun s _ => le_of_eq ?_) (le_of_eq (by unfold half; /-> ⊢ ↑(I.zRho (j + k)) * (1 / 2) ^ I.zDrop (j + k) / (1 / 2) ^ (22 * (j + k)) * (1 / 2) ^ (22 * (j + k)) * |↑(I.dE p j l)| = |↑(I.dE p j l)| * (↑(I.zRho (j + k)) * (1 / 2) ^ I.zDrop (j + k)) -/ field))
    --> s : ℕ;  x✝ : s < I.inQ
    --> ⊢ |…| = |(I.zSigned s (I.zFlip s) (16 * (I.inPair p / 8192 % 64) + l) - I.zANear (I.zSpin (I.zRep s)) (k + 1) (16 * (I.inPair p / 8192 % 64) + l)) / half (22 * k) * half (22 * (j + k)) * |↑(I.dE p j l)||
    rw [abs_mul _ |_|, abs_abs, ← abs_mul]
    --> ⊢ … = |… * ↑(I.dE p j l)|
    congr 1; unfold half; /-> ⊢ ↑(I.dE p j l) * ((1 / 2) ^ (22 * j) * …) = … / (1 / 2) ^ (22 * k) * (1 / 2) ^ (22 * (j + k)) * ↑(I.dE p j l) -/ field
  refine ((h.const a).add (.sum fun j hj => .sum (b j hj))).congr (by simp [mul_sub, true', h.whole_eq hp]) ?_
  --> ⊢ ↑I.zR / 8 * half (22 * (I.zLevels p - 2)) + ∑ i ∈ range (I.inPair p / 4 % 4), ∑ i_1 ∈ range (16 * (I.inPair p / 128 % 64)), |↑(I.dE p i i_1)| * (↑(I.zRho (I.zLevels p - 1)) * half (I.zDrop (I.zLevels p - 1))) ≤ ↑(I.zSlip p) * half (I.zDrop (I.zLevels p - 1))
  have c := le_zCeil I.zR (22 * (I.zLevels p - 2) + 3) (I.zDrop (I.zLevels p - 1))
  --> c : ↑I.zR * half (22 * (I.zLevels p - 2) + 3) ≤ ↑(zCeil I.zR (22 * (I.zLevels p - 2) + 3) (I.zDrop (I.zLevels p - 1))) * half (I.zDrop (I.zLevels p - 1))
  push_cast [← sum_mul, ← abs_eq, zSlip, half_add, half.eq_1 3] at c ⊢
  --> c : ↑I.zR * (half (22 * (I.zLevels p - 2)) * (1 / 2) ^ 3) ≤ …
  --> ⊢ … + ↑(I.zPass (I.inPair p / 67108864) (I.inPair p / 4 % 4 * (I.inPair p / 128 % 64)) 1) * … ≤ (1073741824 + ↑(I.zRho (I.zLevels p - 1)) * ↑(I.zPass (I.inPair p / 67108864) (I.inPair p / 4 % 4 * (I.inPair p / 128 % 64)) 1) + ↑(zCeil I.zR (22 * (I.zLevels p - 2) + 3) (I.zDrop (I.zLevels p - 1)))) * half (I.zDrop (I.zLevels p - 1))
  linarith only [c, half_pos (I.zDrop (I.zLevels p - 1))]

omit h hp in
lemma slip_le (p) : 𝐁 * (I.zSlip p * half (I.zDrop (I.zLevels p - 1))) ≤ I.zSize p := by
  grw [le_div_zPow]
  --> ⊢ 4194304 * (↑(I.zSlip p / zPow (I.zDrop (I.zLevels p - 1))) + 1) ≤ ↑(I.zSize p)
  norm_cast
  --> ⊢ 4194304 * (I.zSlip p / zPow (I.zDrop (I.zLevels p - 1)) + 1) ≤ I.zSize p
  exact le_max_of_le_right le_add_self

lemma norm_le : Le 4 I.inQ (I.true' p) (I.zSize p) ∧ Le 4 I.inQ (I.near p) (I.zSize p) := by
  have e := h.copies one_pos fun r => I.zFourth (I.zAt (I.zWord p 0) r)
  --> e : ∑ i ∈ range ((I.zReps + (1 - 1) - 0) / 1), ↑(I.zCopies (0 + 1 * i)) * ↑(I.zFourth (I.zAt (I.zWord p 0) (0 + 1 * i))) = ∑ s ∈ range I.inQ with I.zRep s % 1 = 0, ↑(I.zFourth (I.zAt (I.zWord p 0) (I.zRep s)))
  simp [Nat.mod_one] at e
  --> e : ∑ x ∈ range I.zReps, ↑(I.zCopies x) * ↑(I.zFourth (I.zAt (I.zWord p 0) x)) = ∑ x ∈ range I.inQ, ↑(I.zFourth (I.zAt (I.zWord p 0) (I.zRep x)))
  norm_cast at e
  --> e : ∑ x ∈ range I.zReps, I.zCopies x * I.zFourth (I.zAt (I.zWord p 0) x) = ∑ x ∈ range I.inQ, I.zFourth (I.zAt (I.zWord p 0) (I.zRep x))
  have l : _ + _ ≤ I.zSize p := le_max_left ..
  --> l : 1073741824 * zSqrt (268435456 * zSqrt (∑ r ∈ range I.zReps, I.zCopies r * I.zFourth (I.zAt (I.zWord p 0) r))) + (I.zSlip p / zPow (I.zDrop (I.zLevels p - 1)) + 1) ≤ I.zSize p
  rw [e] at l
  --> l : 1073741824 * zSqrt (268435456 * zSqrt (∑ x ∈ range I.inQ, I.zFourth (I.zAt (I.zWord p 0) (I.zRep x)))) + … ≤ I.zSize p
  generalize hn : ∑ s ∈ _, I.zFourth _ = n at l
  --> n : ℕ;  hn : ∑ s ∈ range I.inQ, I.zFourth (I.zAt (I.zWord p 0) (I.zRep s)) = n
  --> l : 1073741824 * zSqrt (268435456 * zSqrt n) + (I.zSlip p / zPow (I.zDrop (I.zLevels p - 1)) + 1) ≤ I.zSize p
  have : Le 4 I.inQ (I.near p) (1073741824 * zSqrt (268435456 * zSqrt n) : ℕ) := by
    refine .mono (f := fun s => (2 ^ 44 * (zDist (I.raw p s 0) 𝐌 / 2 ^ 44 + 1) : ℕ)) (le_iff.2 ⟨by positivity, ?_⟩) (fun s hs => ?_) le_rfl
    --> ⊢ ∑ s ∈ range I.inQ, |↑(2 ^ 44 * (zDist (I.raw p s 0) 1152921504606846976 / 2 ^ 44 + 1))| ^ 4 ≤ … ^ 4
    · simp only [Nat.abs_cast, ← Nat.cast_pow, ← Nat.cast_sum, Nat.cast_le, mul_pow, ← mul_sum]
      --> ⊢ (2 ^ 44) ^ 4 * ∑ i ∈ range I.inQ, (zDist (I.raw p i 0) 1152921504606846976 / 2 ^ 44 + 1) ^ 4 ≤ 1073741824 ^ 4 * zSqrt (268435456 * zSqrt n) ^ 4
      rw [(sum_congr rfl fun _ _ => ?_).trans hn]
      --> ⊢ (2 ^ 44) ^ 4 * n ≤ 1073741824 ^ 4 * zSqrt (268435456 * zSqrt n) ^ 4
      · linarith only [le_zSqrt n, Nat.pow_le_pow_left (le_zSqrt (268435456 * zSqrt n)) 2]
      --> x✝ : x✝¹ ∈ range I.inQ
      --> ⊢ (zDist (I.raw p x✝¹ 0) 1152921504606846976 / 2 ^ 44 + 1) ^ 4 = I.zFourth (I.zAt (I.zWord p 0) (I.zRep x✝¹))
      simp only [zFourth, raw]; ring
    --> s : ℕ;  hs : s < I.inQ
    --> ⊢ |I.near p s| ≤ |↑(2 ^ 44 * (zDist (I.raw p s 0) 1152921504606846976 / 2 ^ 44 + 1))|
    obtain ⟨c, e, c0⟩ := h.raw_eq hp hs (Nat.zero_le _)
    --> c : ℤ;  e : ↑(I.raw p s 0) - 1152921504606846976 = ⌊I.near p s * 2 ^ (22 * 0)⌋ + 2 ^ 44 * c
    --> c0 : 0 = 0 → c = 0
    rw [Nat.abs_cast, abs_le, ← Int.cast_natCast, ← Int.cast_neg, ← Int.le_floor]
    --> ⊢ -… ≤ ⌊I.near p s⌋ ∧ I.near p s ≤ ↑↑(2 ^ 44 * (zDist (I.raw p s 0) 1152921504606846976 / 2 ^ 44 + 1))
    clear * - e c0
    refine ⟨?_, (Int.floor_lt.1 ?_).le⟩ <;> simp only [zDist, mul_zero, pow_zero, mul_one] at e ⊢ <;> omega
  refine ⟨(this.add (h.error_le hp)).congr (by simp) ?_, le_trans this (Nat.cast_le.2 (le_self_add.trans l))⟩
  --> ⊢ ↑(1073741824 * zSqrt (268435456 * zSqrt n)) + ↑(I.zSlip p) * half (I.zDrop (I.zLevels p - 1)) ≤ ↑(I.zSize p)
  grw [← l, le_div_zPow]; /-> ⊢ … + (↑(I.zSlip p / zPow (I.zDrop (I.zLevels p - 1))) + 1) ≤ ↑(1073741824 * zSqrt (268435456 * zSqrt n) + (I.zSlip p / zPow (I.zDrop (I.zLevels p - 1)) + 1)) -/ simp

end Ok
end In
end
end Ising.Sums
end

section -- Sums.Rows
/-! The rows of `H`: their digits `zF` and their majorants `zMaj`. -/

namespace Ising.Sums
open Finset Real
set_option maxHeartbeats 200000
noncomputable section

/-- The `n` blocks of `T` from `i` hold the digits `x`. -/
def Row (T : ℕ → ℕ) (i n : ℕ) (x : ℕ → ℤ) : Prop := Small T i n ∧ ∀ l < 16 * n, digit T i l = x l

lemma Row.pack {T : ℕ → ℕ} {i n : ℕ} {x : ℕ → ℤ} (hx : ∑ l ∈ range (16 * n), x l ^ 2 ≤ 𝐎 ^ 2)
    (h : ∀ w < 8 * n, T (8 * i + w) = (x (2 * w) + 𝐎) * 𝐇 + (x (2 * w + 1) + 𝐎)) : Row T i n x :=
  have e := digit_pack x (fun l hl => abs_le_of_sq_le_sq ((single_le_sum (fun l _ => sq_nonneg (x l)) (mem_range.2 hl)).trans hx) (by simp)) h
  ⟨hx.trans_eq' (sum_congr rfl fun l hl => by rw [e l (mem_range.1 hl)]), e⟩

def long (T : ℕ → ℕ) (i j m : ℕ) : ℕ := if m < 50 then loop 7 (dot7 T T) i j m else loop 49 (loop 7 (dot7 T T)) i j m

lemma adds_long {T} : Adds T T 343 (long T) := fun i j m => by
  --> ⊢ ↑(long T i j m) = ∑ l ∈ range (min 343 m), ↑(block T T (i + l) (j + l))
  unfold long; split
  --> h✝ : m < 50  ⊢ ↑(loop 7 (dot7 T T) i j m) = ∑ l ∈ range (min 343 m), ↑(block T T (i + l) (j + l))
  · rw [adds7.loop (.inl rfl), min_eq_right, min_eq_right] <;> omega
  --> h✝ : ¬m < 50
  --> ⊢ ↑(loop 49 (loop 7 (dot7 T T)) i j m) = ∑ l ∈ range (min 343 m), ↑(block T T (i + l) (j + l))
  exact adds7.loop.loop (.inr rfl) i j m

lemma Row.dot {T S i j n n' x y g m} (c : Checksum T S) (hx : Row T i n x) (hy : Row T j n' y) (h : g + m ≤ n) (k : g + m ≤ n') (hn : n < 344) :
    dot (long T) S S (i + g) (j + g) m = 2 ^ 58 + ∑ c ∈ Ico (16 * g) (16 * (g + m)), x c * y c := by
  rw [adds_long.dot_eq c c (hx.1.sub h) (hy.1.sub k) (by omega), sum_Ico_eq_sum_range, mul_add, Nat.add_sub_cancel_left]
  --> ⊢ 2 ^ 58 + ∑ l ∈ range (16 * m), digit T (i + g) l * digit T (j + g) l = 2 ^ 58 + ∑ k ∈ range (16 * m), x (16 * g + k) * y (16 * g + k)
  refine congrArg _ (sum_congr rfl fun l hl => ?_)
  --> l : ℕ;  hl : l ∈ range (16 * m)
  --> ⊢ digit T (i + g) l * digit T (j + g) l = x (16 * g + l) * y (16 * g + l)
  rw [mem_range] at hl
  --> hl : l < 16 * m
  rw [digit_add, digit_add, hx.2 _ (by omega), hy.2 _ (by omega)]

def cut (w y : ℕ) : ℤ :=
  let x := w / zShift y + zShift (256 + y)
  if y < 128 then (x / 2 % 𝐇 : ℕ) - 𝐎 else (((𝐁 + x % 𝐇 * zShift (512 + y)) % 8388608 + 1) / 2 : ℕ) - 2097152

lemma shift_eq {y} (hy : y ≤ 83) (w k : ℕ) : cut w (128 * min k 1 + y) =
    let x : ℤ := 𝐌 + (w / 2 ^ (y - 23) - 2 ^ (60 - (y - 23)))
    if k = 0 then (2 * 𝐎 + 1 + x) / 2 % 𝐇 - 𝐎 else ((𝐁 + x % 𝐇 * 2 ^ (23 - y)) % 8388608 + 1) / 2 - 2097152 := by
  generalize hl : 128 * min k 1 + y = l
  --> l : ℕ;  hl : 128 * min k 1 + y = l  ⊢ cut w l = …
  have e : (l < 128 ↔ k = 0) ∧ (256 + l < 384 ↔ k = 0) ∧ min (l % 128) 83 = y ∧ (256 + l) % 128 = l % 128 ∧ (512 + l) % 128 = l % 128 := by omega
  simp (disch := omega) only [cut, zShift, e, if_pos, if_neg]
  have : 2 ^ (60 - (y - 23)) ≤ 2 ^ 60 := by gcongr <;> omega
  simp only [show ∀ n, (2 : ℤ) ^ n = (2 ^ n : ℕ) by simp, ← Int.natCast_ediv]
  generalize 2 ^ (60 - (y - 23)) = u, w / _ = v at this ⊢
  --> u v : ℕ;  this : u ≤ 2 ^ 60
  --> ⊢ (if k = 0 then ↑((v + (1152921505680588801 - u)) / 2 % 4294967296) - 536870912 else ↑(((4194304 + (v + (1152921504606846976 - u)) % 4294967296 * 2 ^ (23 - y)) % 8388608 + 1) / 2) - 2097152) = if k = 0 then (2 * 536870912 + 1 + (1152921504606846976 + (↑v - ↑u))) / 2 % 4294967296 - 536870912 else ((4194304 + (1152921504606846976 + (↑v - ↑u)) % 4294967296 * ↑(2 ^ (23 - y))) % 8388608 + 1) / 2 - 2097152
  clear * - this
  split
  --> h✝ : k = 0
  --> ⊢ ↑((v + (1152921505680588801 - u)) / 2 % 4294967296) - 536870912 = (2 * 536870912 + 1 + (1152921504606846976 + (↑v - ↑u))) / 2 % 4294967296 - 536870912
  · omega
  --> h✝ : ¬k = 0
  --> ⊢ ↑(((4194304 + (v + (1152921504606846976 - u)) % 4294967296 * 2 ^ (23 - y)) % 8388608 + 1) / 2) - 2097152 = ((4194304 + (1152921504606846976 + (↑v - ↑u)) % 4294967296 * ↑(2 ^ (23 - y))) % 8388608 + 1) / 2 - 2097152
  rw [show 𝐌 + ((v : ℤ) - u) = (v + (𝐌 - u) : ℕ) by omega]
  --> ⊢ … = ((4194304 + ↑(v + (1152921504606846976 - u)) % 4294967296 * ↑(2 ^ (23 - y))) % 8388608 + 1) / 2 - 2097152
  norm_cast

lemma shift_div {w : ℕ} (h : w < 2 * 𝐌) (d) : (w : ℤ) / 2 ^ min d 60 - 2 ^ (60 - min d 60) = (w - 𝐌) / 2 ^ d := by
  rw [← Int.sub_mul_ediv_right _ _ (by simp), pow_sub_mul_pow _ (min_le_right ..)]
  --> ⊢ (↑w - 2 ^ 60) / 2 ^ min d 60 = (↑w - 1152921504606846976) / 2 ^ d
  rcases le_total d 60 with e | e
  --> e : d ≤ 60
  · simp [e]
  --> e : 60 ≤ d
  rw [min_eq_right e, ← pow_mul_pow_sub 2 e, ← Int.ediv_ediv_of_nonneg (x := w - 𝐌) (by simp)]
  --> ⊢ (↑w - 2 ^ 60) / 2 ^ 60 = (↑w - 1152921504606846976) / 2 ^ 60 / 2 ^ (d - 60)
  rcases (by omega : (w - 𝐌 : ℤ) / 𝐌 = 0 ∨ (w - 𝐌 : ℤ) / 𝐌 = -1) with e | e <;> simp [e, Int.neg_one_ediv, Int.sign_eq_one_of_pos]

lemma cut_eq {w X t k : ℕ} {z : ℝ} (hw : w < 2 * 𝐌) (e : ∃ c, w - 𝐌 = ⌊z * 2 ^ (22 * t)⌋ + 2 ^ 44 * c ∧ (t = 0 → c = 0))
    (ht : t ≤ (22 * k + 21 - X) / 22) (int : X + 22 * t < 22 * k → ∃ n : ℤ, z = n * half (22 * t)) (b : |round (z * half (X + 1))| ≤ 𝐎) :
    cut w (128 * min k 1 + min (X + 22 * t + 23 - 22 * k) 83) = place (z * half (X + 1)) k := by
  obtain ⟨c, e, c0⟩ := e
  --> c : ℤ;  e : ↑w - 1152921504606846976 = ⌊z * 2 ^ (22 * t)⌋ + 2 ^ 44 * c;  c0 : t = 0 → c = 0
  have p (x : ℝ) : place x k = if k = 0 then round x else ((𝐁 + ⌊2 * (x * 2 ^ (22 * k))⌋) % 8388608 + 1) / 2 - 2097152 := by
    cases k; rw [if_pos rfl, place]; /-> ht : t ≤ (22 * (n✝ + 1) + 21 - X) / 22;  int : X + 22 * t < 22 * (n✝ + 1) → ∃ n, z = ↑n * half (22 * t)  ⊢ place x (n✝ + 1) = if n✝ + 1 = 0 then round x else ((4194304 + ⌊2 * (x * 2 ^ (22 * (n✝ + 1)))⌋) % 8388608 + 1) / 2 - 2097152 -/ rw [if_neg (by simp), place_succ, Int.add_comm 𝐁]
  rw [shift_eq (min_le_right ..), p]
  rcases lt_or_ge (X + 22 * t) (22 * k) with l | l
  --> l : X + 22 * t < 22 * k  ⊢ (long)
  · obtain ⟨n, rfl⟩ := int l
    --> n : ℤ;  int : X + 22 * t < 22 * k → ∃ n_1, ↑n * half (22 * t) = ↑n_1 * half (22 * t)
    --> b : |round (↑n * half (22 * t) * half (X + 1))| ≤ 536870912
    --> e : ↑w - 1152921504606846976 = ⌊↑n * half (22 * t) * 2 ^ (22 * t)⌋ + 2 ^ 44 * c  ⊢ (long)
    obtain ⟨d, hd⟩ := exists_add_of_le l.le
    --> d : ℕ;  hd : 22 * k = X + 22 * t + d  ⊢ (long)
    rw [show min _ 83 - 23 = 0 by omega, show 23 - min _ 83 = min d 23 by omega,
      show 2 * (n * half _ * _ * _) = (n * 2 ^ d : ℤ) by simp [hd, half, pow_add]; field, Int.floor_intCast]
    --> ⊢ (have x := 1152921504606846976 + (↑w / 2 ^ 0 - 2 ^ (60 - 0)); if k = 0 then (2 * 536870912 + 1 + x) / 2 % 4294967296 - 536870912 else ((4194304 + x % 4294967296 * 2 ^ min d 23) % 8388608 + 1) / 2 - 2097152) = if k = 0 then round (↑n * half (22 * t) * half (X + 1)) else ((4194304 + n * 2 ^ d) % 8388608 + 1) / 2 - 2097152
    simp only [if_neg (show k ≠ 0 by omega)]
    --> ⊢ ((4194304 + (1152921504606846976 + (↑w / 2 ^ 0 - 2 ^ (60 - 0))) % 4294967296 * 2 ^ min d 23) % 8388608 + 1) / 2 - 2097152 = …
    congr 3
    --> ⊢ … = (4194304 + n * 2 ^ d) % 8388608
    refine Int.ModEq.add_left _ (.mul ?_ ?_)
    --> ⊢ (1152921504606846976 + (↑w / 2 ^ 0 - 2 ^ (60 - 0))) % 4294967296 ≡ n [ZMOD 8388608]
    · simp [half, Int.ModEq] at e ⊢; /-> e : ↑w - 1152921504606846976 = n + 17592186044416 * c  ⊢ ↑w % 8388608 = n % 8388608 -/ omega
    --> ⊢ 2 ^ min d 23 ≡ 2 ^ d [ZMOD 8388608]
    rcases le_total d 23 with e | e
    --> e : d ≤ 23
    · rw [min_eq_left e]
    --> e : 23 ≤ d
    simp [← pow_mul_pow_sub _ e, e, Int.ModEq]
  --> l : 22 * k ≤ X + 22 * t  ⊢ (long)
  obtain ⟨d, hd⟩ := exists_add_of_le l
  --> d : ℕ;  hd : X + 22 * t = 22 * k + d  ⊢ (long)
  have f : ⌊z * 2 ^ (22 * t)⌋ / 2 ^ d = ⌊2 * (z * half (X + 1) * 2 ^ (22 * k))⌋ := by
    rw [← floor_half, half_eq, half_eq]; congr 1; field_simp
    --> ⊢ z * 2 ^ (22 * t) * 2 ^ (X + 1) = z * 2 ^ d * 2 * 2 ^ (22 * k)
    linear_combination 2 * z * congr((2 : ℝ) ^ $hd)
  obtain ⟨c', e', c0'⟩ : ∃ c, (w - 𝐌) / 2 ^ d = ⌊z * 2 ^ (22 * t)⌋ / 2 ^ d + 2 ^ 23 * c ∧ (k = 0 → c = 0) := by
    by_cases t0 : t = 0
    --> t0 : t = 0
    · exact ⟨0, by simp [e, c0 t0]⟩
    --> t0 : ¬t = 0
    refine ⟨2 ^ (21 - d) * c, ?_, by omega⟩
    --> ⊢ (↑w - 1152921504606846976) / 2 ^ d = ⌊z * 2 ^ (22 * t)⌋ / 2 ^ d + 2 ^ 23 * (2 ^ (21 - d) * c)
    rw [← Int.add_mul_ediv_right _ _ (by simp), e, show 44 = 23 + (21 - d) + d by omega]
    --> ⊢ (⌊z * 2 ^ (22 * t)⌋ + 2 ^ (23 + (21 - d) + d) * c) / 2 ^ d = (⌊z * 2 ^ (22 * t)⌋ + 2 ^ 23 * (2 ^ (21 - d) * c) * 2 ^ d) / 2 ^ d
    congr 2; /-> ⊢ 2 ^ (23 + (21 - d) + d) * c = 2 ^ 23 * (2 ^ (21 - d) * c) * 2 ^ d -/ ring
  rw [show min _ 83 - 23 = min d 60 by omega, show 23 - min _ 83 = 0 by omega, shift_div hw, e', f]
  --> ⊢ (have x := 1152921504606846976 + (⌊2 * (z * half (X + 1) * 2 ^ (22 * k))⌋ + 2 ^ 23 * c'); if k = 0 then (2 * 536870912 + 1 + x) / 2 % 4294967296 - 536870912 else ((4194304 + x % 4294967296 * 2 ^ 0) % 8388608 + 1) / 2 - 2097152) = if k = 0 then round (z * half (X + 1)) else ((4194304 + ⌊2 * (z * half (X + 1) * 2 ^ (22 * k))⌋) % 8388608 + 1) / 2 - 2097152
  clear * - b c0'
  split_ifs with k0
  --> k0 : k = 0  ⊢ (have x := …; …) = round (z * half (X + 1))
  · simp only [k0, c0' k0, round_eq_div, abs_le, mul_zero, pow_zero, mul_one] at b ⊢; /-> b : -536870912 ≤ (⌊2 * (z * half (X + 1))⌋ + 1) / 2 ∧ (⌊2 * (z * half (X + 1))⌋ + 1) / 2 ≤ 536870912  ⊢ (2 * 536870912 + 1 + (1152921504606846976 + (⌊2 * (z * half (X + 1))⌋ + 0))) / 2 % 4294967296 - 536870912 = (⌊2 * (z * half (X + 1))⌋ + 1) / 2 -/ omega
  --> k0 : ¬k = 0  ⊢ (have x := …; …) = …
  simp only [pow_zero]; congr 3; /-> ⊢ (4194304 + (1152921504606846976 + …) % 4294967296 * 1) % 8388608 = … -/ omega

namespace In
variable (I : In) (a c s : ℕ)
set_option quotPrecheck false
set_option hygiene false in
local notation "pP" => I.zSlot (a * I.zN + c)

def sign (s a : ℕ) : ℝ := (-1) ^ (I.zFlip s * I.zOdd a)

def H : ℝ := I.sign s a * I.sign s c * ∑ i ∈ range (16 * I.inD), I.inA s i * I.zEntry i a c

/-- The computed `H`, in units of `half (17 + zUnit (2 * a))`. -/
def Y : ℝ := I.near pP s * half (I.zExp pP + 39 - I.zUnit (2 * a) + 1)

def len (v : ℕ) : ℕ := if v = 2 * I.zN then I.inG else I.inLen (v / 2)

def maj (v c : ℕ) : ℕ := if v = 2 * I.zN then 1 else I.zNum (v / 2) (v % 2) c

def bound (k : ℕ) : ℝ := if k = 0 then I.zNum a 0 c else I.zR * 2 ^ 18 * half (22 * k)

variable {I a c s} {b i k t g m u v : ℕ}

lemma slot_symm (ha : a < I.zN) (hc : c < I.zN) : pP = I.zSlot (c * I.zN + a) := by
  simp only [zSlot, index ha, index hc, and_comm, max_comm, min_comm]

lemma slot_zero (hc : c < I.zN) (h : 16 * I.inLen a ≤ c) : pP = 0 := by simp [zSlot, index hc, h.not_gt]

lemma H_symm (ha : a < I.zN) (hc : c < I.zN) : I.H a c s = I.H c a s := by unfold H zEntry; rw [slot_symm ha hc, mul_comm (I.sign s a)]

/-- Leaving this to `rfl` exhausts the kernel's memory. -/
lemma mant_zero (p) : I.zMant p 0 = I.zSize p := if_pos rfl

lemma maj_eq (ha : a < I.zN) (t) (ht : t < 2 := by simp) : I.len (2 * a + t) = I.inLen a ∧ ∀ c, I.maj (2 * a + t) c = I.zNum a t c := by
  simp only [len, maj, mul_comm 2 a, index ht, if_neg (show a * 2 + t ≠ 2 * I.zN by omega)]; /-> ⊢ True ∧ ∀ (c : ℕ), True -/ simp

namespace Ok
variable (h : I.Ok) (ha : a < I.zN) (hc : c < 16 * I.inLen a) (hs : s < I.inQ)
include h

lemma entry_zero (e : pP = 0) (i) : I.zEntry i a c = 0 := by simp [zEntry, e, h.all.2.1]

lemma H_zero (e : pP = 0) (s) : I.H a c s = 0 := by simp [H, h.entry_zero e]

include ha

lemma len_le : I.inLen a ≤ I.inG := (h.row ha).1

lemma squares (t) (ht : t < 2 := by simp) : ∑ c ∈ range (16 * I.inLen a), (I.zNum a t c : ℤ) ^ 2 ≤ 𝐎 ^ 2 := mod_cast (h.row ha).2.2.1 t ht

section
include hc

set_option linter.defProp false in
def classOk := (h.row ha).2.2.2.1 c hc

lemma H_eq : I.H a c s = I.true' pP s * half (17 + I.zScale pP 0) := by
  simp only [H, zEntry, ite_mul, mul_ite, zero_mul, mul_zero, true']
  have := (h.pair (h.slot_lt (a * I.zN + c))).2.2.2.2.1
  --> this : I.inPair (I.zSlot (a * I.zN + c)) / 8192 % 64 + I.inPair (I.zSlot (a * I.zN + c)) / 128 % 64 ≤ I.inD
  --> ⊢ (long)
  rw [sum_window _ (by omega), sum_comm, mul_sum, sum_mul]
  refine sum_congr rfl fun l hl => ?_
  --> l : ℕ;  hl : l ∈ range (16 * (I.inPair (I.zSlot (a * I.zN + c)) / 128 % 64))  ⊢ (long)
  rw [mem_range] at hl
  --> hl : l < 16 * (I.inPair (I.zSlot (a * I.zN + c)) / 128 % 64)  ⊢ (long)
  rw [zSigned, show (-1) ^ (ite ..) = I.sign s a * I.sign s c from ?_]
  · simp only [sum_mul, mul_sum, dE_eq, zA, half, zScale, Nat.add_sub_cancel_left]
    congr! 1; push_cast; /-> a✝ : x✝ ∈ range (I.inPair (I.zSlot (a * I.zN + c)) / 4 % 4)  ⊢ (long) -/ ring
  --> ⊢ ((-1) ^ if 16 * (I.inPair (I.zSlot (a * I.zN + c)) / 8192 % 64) + l < 16 * I.zSplit then 0 else I.zFlip s) = I.sign s a * I.sign s c
  rw [sign, sign, ← pow_add, ← mul_add]
  --> ⊢ … = (-1) ^ (I.zFlip s * (I.zOdd a + I.zOdd c))
  rcases of_ite (h.classOk ha hc) with e | e | e
  --> e : I.inPair (I.zSlot (a * I.zN + c)) / 128 % 64 = 0
  · omega
  --> e : (I.zOdd a + I.zOdd c) % 2 = 0 ∧ I.inPair (I.zSlot (a * I.zN + c)) / 8192 % 64 + I.inPair (I.zSlot (a * I.zN + c)) / 128 % 64 ≤ I.zSplit
  · rw [if_pos (by omega), ((Nat.even_iff.2 e.1).mul_left _).neg_one_pow, pow_zero]
  --> e : I.zOdd a + I.zOdd c = 1 ∧ I.zSplit ≤ I.inPair (I.zSlot (a * I.zN + c)) / 8192 % 64
  rw [if_neg (by omega), e.1, mul_one]

theorem H_le_mant : Le 4 I.inQ (I.H a c) (I.zMant pP 0 * half (17 + I.zScale pP 0)) :=
  ((h.norm_le (h.slot_lt _)).1.scale (half_nonneg _)).congr (fun _ _ => h.H_eq ha hc) (by rw [mant_zero])

lemma num_le (ht : t < 2) : (I.zNum a t c : ℤ) ≤ 𝐎 :=
  le_of_sq_le_sq ((single_le_sum (fun c _ => sq_nonneg (I.zNum a t c : ℤ)) (mem_range.2 hc)).trans (h.squares ha t ht)) (by simp)

lemma unit_lt (t) (ht : t < 2 := by simp) : I.zUnit (2 * a + t) < I.zScale pP t := by
  by_contra! e
  --> e : I.zScale (I.zSlot (a * I.zN + c)) t ≤ I.zUnit (2 * a + t)  ⊢ False
  have n := h.num_le ha hc ht
  --> n : ↑(I.zNum a t c) ≤ 536870912
  have : 1073741824 ≤ I.zMant pP t := by
    unfold zMant; split
    --> h✝ : t = 0  ⊢ 1073741824 ≤ I.zSize (I.zSlot (a * I.zN + c))
    exacts [le_max_of_le_right le_self_add, le_add_right le_self_add]
  simp [zNum, zScaled, Nat.sub_eq_zero_of_le e, zPow] at n
  --> n : ↑(I.zMant (I.zSlot (a * I.zN + c)) t) + 1 + 3 * ↑(1 - t) ≤ 536870912
  omega

lemma Y_eq : I.Y a c s * half (17 + I.zUnit (2 * a)) = I.near pP s * half (17 + I.zScale pP 0) := by
  have := h.unit_lt ha hc 0
  --> this : I.zUnit (2 * a + 0) < I.zScale (I.zSlot (a * I.zN + c)) 0
  simp only [Y, mul_assoc, ← half_add, zScale, add_zero] at this ⊢
  --> this : I.zUnit (2 * a) < I.zExp (I.zSlot (a * I.zN + c)) + 40 + 0 * I.zDrop (I.zLevels (I.zSlot (a * I.zN + c)) - 1)
  --> ⊢ I.near (I.zSlot (a * I.zN + c)) s * half (I.zExp (I.zSlot (a * I.zN + c)) + 39 - I.zUnit (2 * a) + 1 + (17 + I.zUnit (2 * a))) = I.near (I.zSlot (a * I.zN + c)) s * half (17 + (I.zExp (I.zSlot (a * I.zN + c)) + 40 + 0 * I.zDrop (I.zLevels (I.zSlot (a * I.zN + c)) - 1)))
  congr 2; /-> ⊢ … + (17 + I.zUnit (2 * a)) = 17 + … -/ omega

theorem error_le_mant : Le 4 I.inQ (fun s => I.H a c s - I.Y a c s * half (17 + I.zUnit (2 * a))) (I.zMant pP 1 * half (17 + I.zScale pP 1)) :=
  ((h.error_le (h.slot_lt (a * I.zN + c))).scale (half_nonneg (17 + I.zScale pP 0))).congr (fun s _ => by rw [h.H_eq ha hc, h.Y_eq ha hc, sub_mul])
    (le_of_eq (by simp only [zMant, zScale, half, one_ne_zero, if_false]; /-> ⊢ ↑(I.zSlip (I.zSlot (a * I.zN + c))) * (1 / 2) ^ I.zDrop (I.zLevels (I.zSlot (a * I.zN + c)) - 1) * (1 / 2) ^ (17 + (I.zExp (I.zSlot (a * I.zN + c)) + 40 + 0 * I.zDrop (I.zLevels (I.zSlot (a * I.zN + c)) - 1))) = ↑(I.zSlip (I.zSlot (a * I.zN + c))) * (1 / 2) ^ (17 + (I.zExp (I.zSlot (a * I.zN + c)) + 40 + 1 * I.zDrop (I.zLevels (I.zSlot (a * I.zN + c)) - 1))) -/ ring))

lemma mant_le (t) (ht : t < 2 := by simp) :
    I.zMant pP t * half (17 + I.zScale pP t) ≤ (I.zNum a t c - (3 * (1 - t) : ℕ)) * half (17 + I.zUnit (2 * a + t)) := by
  rw [← Nat.sub_add_cancel (h.unit_lt ha hc t ht).le, add_left_comm, half_add, ← mul_assoc]
  --> ⊢ … * half (I.zScale (I.zSlot (a * I.zN + c)) t - I.zUnit (2 * a + t)) * half (17 + I.zUnit (2 * a + t)) ≤ …
  exact mul_le_mul_of_nonneg_right ((le_div_zPow ..).trans (by simp [zNum, zScaled])) (half_nonneg _)

lemma Y_le : Le 4 I.inQ (I.Y a c) (I.zNum a 0 c - 3) := by
  have := h.unit_lt ha hc 0
  --> this : I.zUnit (2 * a + 0) < I.zScale (I.zSlot (a * I.zN + c)) 0
  refine le_trans ((h.norm_le (h.slot_lt _)).2.scale (half_nonneg _)) ((le_div_zPow ..).trans_eq ?_)
  --> ⊢ ↑(I.zSize (I.zSlot (a * I.zN + c)) / zPow (I.zExp (I.zSlot (a * I.zN + c)) + 39 - I.zUnit (2 * a) + 1)) + 1 = ↑(I.zNum a 0 c) - 3
  simp [zNum, zScaled, zMant, zScale] at this ⊢
  --> this : I.zUnit (2 * a) < I.zExp (I.zSlot (a * I.zN + c)) + 40
  --> ⊢ I.zSize (I.zSlot (a * I.zN + c)) / … = I.zSize (I.zSlot (a * I.zN + c)) / zPow (I.zExp (I.zSlot (a * I.zN + c)) + 40 - I.zUnit (2 * a))
  congr 2; /-> ⊢ … + 1 = … - I.zUnit (2 * a) -/ omega

include hs in
lemma round_le : |round (I.Y a c s)| ≤ I.zNum a 0 c := by
  rify
  --> ⊢ |↑(round (I.Y a c s))| ≤ ↑(I.zNum a 0 c)
  linarith only [(h.Y_le ha hc).abs_le hs, (abs_sub_abs_le_abs_sub ..).trans ((abs_sub_comm ..).trans_le (abs_sub_round (I.Y a c s)))]

lemma entry_le : Le 4 I.inQ (I.H a c) (I.zNum a 0 c * half (17 + I.zUnit (2 * a))) ∧
    Le 4 I.inQ (I.Y a c · * half (17 + I.zUnit (2 * a))) (I.zNum a 0 c * half (17 + I.zUnit (2 * a))) ∧
    Le 4 I.inQ (fun s => I.H a c s - I.Y a c s * half (17 + I.zUnit (2 * a))) (I.zNum a 1 c * half (17 + I.zUnit (2 * a + 1))) :=
  ⟨le_trans (h.H_le_mant ha hc) ((h.mant_le ha hc 0).trans (by simp)), le_trans ((h.Y_le ha hc).scale (half_nonneg _)) (by simp),
    le_trans (h.error_le_mant ha hc) (by simpa using h.mant_le ha hc 1)⟩

lemma short_le : Le 4 I.inQ (fun s => I.H a c s - I.Y a c s * half (17 + I.zUnit (2 * a))) (I.zNum a 0 c * half (39 + I.zUnit (2 * a))) := by
  refine le_trans (h.error_le_mant ha hc) ?_
  --> ⊢ ↑(I.zMant (I.zSlot (a * I.zN + c)) 1) * half (17 + I.zScale (I.zSlot (a * I.zN + c)) 1) ≤ ↑(I.zNum a 0 c) * half (39 + I.zUnit (2 * a))
  have := ((mul_le_mul_of_nonneg_right (mant_zero pP ▸ slip_le pP) (half_nonneg _)).trans (h.mant_le ha hc 0)).trans
    (mul_le_mul_of_nonneg_right (sub_le_self _ (Nat.cast_nonneg _)) (half_nonneg _))
  --> this : 4194304 * (↑(I.zSlip (I.zSlot (a * I.zN + c))) * half (I.zDrop (I.zLevels (I.zSlot (a * I.zN + c)) - 1))) * half (17 + I.zScale (I.zSlot (a * I.zN + c)) 0) ≤ ↑(I.zNum a 0 c) * half (17 + I.zUnit (2 * a + 0))
  simp only [zMant, zScale, half, one_ne_zero, if_false, add_zero] at this ⊢
  --> this : 4194304 * (↑(I.zSlip (I.zSlot (a * I.zN + c))) * (1 / 2) ^ I.zDrop …) * (1 / 2) ^ (17 + (I.zExp (I.zSlot (a * I.zN + c)) + 40 + 0 * I.zDrop (I.zLevels (I.zSlot (a * I.zN + c)) - 1))) ≤ ↑(I.zNum a 0 c) * (1 / 2) ^ (17 + I.zUnit (2 * a))
  --> ⊢ ↑(I.zSlip (I.zSlot (a * I.zN + c))) * (1 / 2) ^ (17 + (I.zExp (I.zSlot (a * I.zN + c)) + 40 + 1 * I.zDrop (I.zLevels (I.zSlot (a * I.zN + c)) - 1))) ≤ ↑(I.zNum a 0 c) * (1 / 2) ^ (39 + I.zUnit (2 * a))
  linear_combination this / 𝐁

lemma piece_le (t) [Decidable t] (k) : Le 4 I.inQ (fun s => piece (I.Y a c s) t k) (I.bound a c k) := by
  rcases k with _ | k
  --> ⊢ Le 4 I.inQ (fun s => piece (I.Y a c s) t 0) (I.bound a c 0)
  · refine ((h.Y_le ha hc).add (h.const fun s _ => piece_zero (I.Y a c s) t)).congr (by simp) ?_
    --> ⊢ ↑(I.zNum a 0 c) - 3 + ↑I.zR / 8 * (1 / 2) ≤ I.bound a c 0
    rw [bound, if_pos rfl]
    --> ⊢ ↑(I.zNum a 0 c) - 3 + ↑I.zR / 8 * (1 / 2) ≤ ↑(I.zNum a 0 c)
    linear_combination (Nat.cast_le (α := ℝ)).2 h.sizes.2.2.2.2.2.2.2.1 / 16
  --> ⊢ Le 4 I.inQ (fun s => piece (I.Y a c s) t (k + 1)) (I.bound a c (k + 1))
  refine le_of_le_of_eq (h.const fun s _ => piece_succ _ t k) ?_
  --> ⊢ ↑I.zR / 8 * half (22 * k + 1) = I.bound a c (k + 1)
  rw [bound, if_neg (by simp), half, half]; /-> ⊢ ↑I.zR / 8 * (1 / 2) ^ (22 * k + 1) = ↑I.zR * 2 ^ 18 * (1 / 2) ^ (22 * (k + 1)) -/ ring

include hs in
lemma code_eq (k) : I.zCode a k c < 𝐇 ∧ (I.zCode a k c % 256 < 128 ↔ k = 0) ∧
    place (I.Y a c s) k = cut (I.zAt (I.zCode a k c / 256) (I.zRep s)) (I.zCode a k c % 256) := by
  have e (x y) := index (show 128 * min k 1 + min y 83 < 256 by omega) x
  --> e : ∀ (x y : ℕ), (x * 256 + (128 * min k 1 + min y 83)) / 256 = x ∧ (x * 256 + (128 * min k 1 + min y 83)) % 256 = 128 * min k 1 + min y 83
  have p := (h.pair (h.slot_lt (a * I.zN + c))).2.2.2
  refine ⟨Nat.lt_mul_of_div_lt (b := 512 * 32768) (c := 256) ?_ (by simp), ?_⟩ <;> simp only [zCode, e]
  --> ⊢ I.zWord (I.zSlot (a * I.zN + c)) (min ((22 * k + 21 - (I.zExp (I.zSlot (a * I.zN + c)) + 39 - I.zUnit (2 * a))) / 22) (I.zLevels (I.zSlot (a * I.zN + c)) - 2)) < 512 * 32768
  · exact ((p.2.2.2.2 _ (by grw [min_le_right, Nat.le_of_lt_succ p.1]; simp)).resolve_left (min_le_right ..).not_gt).1.trans
      (Nat.mul_lt_mul_of_pos_left h.sizes.2.2.2.2.2.2.2.2 (by simp))
  have l (y) : 128 * min k 1 + min y 83 < 128 ↔ k = 0 := by omega
  refine ⟨l _, (cut_eq (h.raw_int (h.slot_lt _) hs (min_le_right ..)).1 (h.raw_eq (h.slot_lt _) hs (min_le_right ..)) (min_le_left ..)
    (fun _ => ?_) ((h.round_le ha hc hs).trans (h.num_le ha hc (by simp)))).symm⟩
  --> x✝ : I.zExp (I.zSlot (a * I.zN + c)) + 39 - I.zUnit (2 * a) + 22 * min ((22 * k + 21 - (I.zExp (I.zSlot (a * I.zN + c)) + 39 - I.zUnit (2 * a))) / 22) (I.zLevels (I.zSlot (a * I.zN + c)) - 2) < 22 * k
  --> ⊢ ∃ n, I.near (I.zSlot (a * I.zN + c)) s = ↑n * half (22 * min ((22 * k + 21 - (I.zExp (I.zSlot (a * I.zN + c)) + 39 - I.zUnit (2 * a))) / 22) (I.zLevels (I.zSlot (a * I.zN + c)) - 2))
  have m {X K} (_ : X + 22 * min ((22 * k + 21 - X) / 22) K < 22 * k) : K ≤ (22 * k + 21 - X) / 22 := by clear p; omega
  rw [min_eq_right (m ‹_›)]
  --> ⊢ ∃ n, I.near (I.zSlot (a * I.zN + c)) s = ↑n * half (22 * (I.zLevels (I.zSlot (a * I.zN + c)) - 2))
  exact ⟨_, rfl⟩
end

lemma layout (hk : k < 5) : I.zEnd (5 * a + k) ≤ I.inLen a ∧ I.zStart (5 * a + k) + I.zEnd (5 * a + k) ≤ I.zSlice ∧
    ∀ w < 8 * I.zEnd (5 * a + k), I.zCodes (8 * I.zStart (5 * a + k) + w) = I.zCode a k (2 * w) * 𝐇 + I.zCode a k (2 * w + 1) := by
  obtain ⟨x, y, z⟩ := of_ite (h.all6.2.2.2.1 (5 * a + k) (by omega))
  --> x : I.zEnd (5 * a + k) ≤ I.inLen ((5 * a + k) / 5)
  --> y : I.zStart (5 * a + k) + I.zEnd (5 * a + k) ≤ I.zSlice
  --> z : ∀ g < I.zEnd (5 * a + k), I.zOwner (I.zStart (5 * a + k) + g) = 5 * a + k
  have e := mul_comm a 5 ▸ index hk a
  --> e : (5 * a + k) / 5 = a ∧ (5 * a + k) % 5 = k
  refine ⟨by rwa [e.1] at x, y, fun c hc => ?_⟩
  --> c : ℕ;  hc : c < 8 * I.zEnd (5 * a + k)
  --> ⊢ I.zCodes (8 * I.zStart (5 * a + k) + c) = I.zCode a k (2 * c) * 4294967296 + I.zCode a k (2 * c + 1)
  simp only [zCodes, Nat.mul_add_div (m := 8) (by simp), z (c / 8) (by omega), e, mul_comm 𝐇, Nat.add_sub_cancel_left]

include hs in
theorem rowF (hk : k < 5) : Row I.zF (I.zRep s * I.zSlice + I.zStart (5 * a + k)) (I.zEnd (5 * a + k)) fun c => place (I.Y a c s) k := by
  obtain ⟨x, y, z⟩ := h.layout ha hk
  --> x : I.zEnd (5 * a + k) ≤ I.inLen a;  y : I.zStart (5 * a + k) + I.zEnd (5 * a + k) ≤ I.zSlice
  --> z : ∀ w < 8 * I.zEnd (5 * a + k), I.zCodes (8 * I.zStart (5 * a + k) + w) = I.zCode a k (2 * w) * 4294967296 + I.zCode a k (2 * w + 1)
  have r := h.squares ha 0
  --> r : ∑ c ∈ range (16 * I.inLen a), ↑(I.zNum a 0 c) ^ 2 ≤ 536870912 ^ 2
  have := (h.len_le ha).trans_lt h.sizes.2.2.2.2.1
  --> this : I.inLen a < 344
  generalize I.zStart _ = o, I.zEnd _ = n at *
  --> o n : ℕ;  x : n ≤ I.inLen a;  y : o + n ≤ I.zSlice
  --> z : ∀ w < 8 * n, I.zCodes (8 * o + w) = I.zCode a k (2 * w) * 4294967296 + I.zCode a k (2 * w + 1)
  --> ⊢ Row I.zF (I.zRep s * I.zSlice + o) n fun c => place (I.Y a c s) k
  refine .pack ?_ fun w hw => ?_
  --> ⊢ ∑ l ∈ range (16 * n), place (I.Y a l s) k ^ 2 ≤ 536870912 ^ 2
  · rcases k with _ | k
    --> hk : 0 < 5
    --> z : ∀ w < 8 * n, I.zCodes (8 * o + w) = I.zCode a 0 (2 * w) * 4294967296 + I.zCode a 0 (2 * w + 1)
    --> ⊢ ∑ l ∈ range (16 * n), place (I.Y a l s) 0 ^ 2 ≤ 536870912 ^ 2
    · refine le_trans (sum_le_sum_of_subset_of_nonneg (range_mono (by omega)) fun _ _ _ => sq_nonneg _) (le_trans (sum_le_sum fun c hc => ?_) r)
      --> c : ℕ;  hc : c ∈ range (16 * I.inLen a)  ⊢ place (I.Y a c s) 0 ^ 2 ≤ ↑(I.zNum a 0 c) ^ 2
      exact sq_le_sq.2 ((h.round_le ha (mem_range.1 hc) hs).trans (le_abs_self _))
    --> hk : k + 1 < 5
    --> z : ∀ w < 8 * n, I.zCodes (8 * o + w) = I.zCode a (k + 1) (2 * w) * 4294967296 + I.zCode a (k + 1) (2 * w + 1)
    --> ⊢ ∑ l ∈ range (16 * n), place (I.Y a l s) (k + 1) ^ 2 ≤ 536870912 ^ 2
    grw [sum_le_card_nsmul _ _ (2097152 ^ 2) fun l _ => sq_le_sq.2 (place_le (I.Y a l s) k)]
    --> ⊢ #(range (16 * n)) • 2097152 ^ 2 ≤ 536870912 ^ 2
    simp; /-> ⊢ 16 * ↑n * 4398046511104 ≤ 288230376151711744 -/ omega
  --> w : ℕ;  hw : w < 8 * n
  --> ⊢ ↑(I.zF (8 * (I.zRep s * I.zSlice + o) + w)) = (place (I.Y a (2 * w) s) k + 536870912) * 4294967296 + (place (I.Y a (2 * w + 1) s) k + 536870912)
  have i := index (show 8 * o + w < 8 * I.zSlice by omega) (I.zRep s)
  --> i : (I.zRep s * (8 * I.zSlice) + (8 * o + w)) / (8 * I.zSlice) = I.zRep s ∧ (I.zRep s * (8 * I.zSlice) + (8 * o + w)) % (8 * I.zSlice) = 8 * o + w
  have c0 := h.code_eq ha (c := 2 * w) (by omega) hs k
  --> c0 : I.zCode a k (2 * w) < 4294967296 ∧ (I.zCode a k (2 * w) % 256 < 128 ↔ k = 0) ∧ place (I.Y a (2 * w) s) k = cut (I.zAt (I.zCode a k (2 * w) / 256) (I.zRep s)) (I.zCode a k (2 * w) % 256)
  have c1 := h.code_eq ha (c := 2 * w + 1) (by omega) hs k
  --> c1 : I.zCode a k (2 * w + 1) < 4294967296 ∧ (I.zCode a k (2 * w + 1) % 256 < 128 ↔ k = 0) ∧ place (I.Y a (2 * w + 1) s) k = cut (I.zAt (I.zCode a k (2 * w + 1) / 256) (I.zRep s)) (I.zCode a k (2 * w + 1) % 256)
  simp only [zF, zWords, show ∀ s, 8 * (s * I.zSlice + o) + w = s * (8 * I.zSlice) + (8 * o + w) by grind, i, z w hw, index c1.1, c0.2, c1.2, cut]
  split <;> push_cast <;> ring

omit ha

lemma rowM (hv : v ≤ 2 * I.zN) : I.len v < 344 ∧ Row I.zMaj (v * I.inG) (I.len v) fun c => I.maj v c := by
  have g := h.sizes.2.2.2.2.1
  --> g : I.inG < 344
  have r (e : v ≠ 2 * I.zN) : v / 2 < I.zN := by omega
  have l : I.len v ≤ I.inG := by unfold len; split; rfl; /-> h✝ : ¬v = 2 * I.zN  ⊢ I.inLen (v / 2) ≤ I.inG -/ exact h.len_le (r ‹_›)
  refine .intro (by omega) <| .pack ?_ fun w hw => ?_
  --> ⊢ ∑ l ∈ range (16 * I.len v), ↑(I.maj v l) ^ 2 ≤ 536870912 ^ 2
  · unfold len maj
    --> ⊢ ∑ l ∈ range (16 * if v = 2 * I.zN then I.inG else I.inLen (v / 2)), ↑(if v = 2 * I.zN then 1 else I.zNum (v / 2) (v % 2) l) ^ 2 ≤ 536870912 ^ 2
    split; simp; /-> h✝ : v = 2 * I.zN  ⊢ 16 * ↑I.inG ≤ 288230376151711744 -/ omega
    --> h✝ : ¬v = 2 * I.zN
    --> ⊢ ∑ x ∈ range (16 * I.inLen (v / 2)), ↑(I.zNum (v / 2) (v % 2) x) ^ 2 ≤ 536870912 ^ 2
    exact h.squares (r ‹_›) _ (by omega)
  --> w : ℕ;  hw : w < 8 * I.len v
  --> ⊢ ↑(I.zMaj (8 * (v * I.inG) + w)) = (↑(I.maj v (2 * w)) + 536870912) * 4294967296 + (↑(I.maj v (2 * w + 1)) + 536870912)
  simp only [zMaj, maj, mul_left_comm 8, index (show w < 8 * I.inG by omega)]
  --> ⊢ ↑(if v = 2 * I.zN then 2305843014045532161 else if w < 8 * I.inLen (v / 2) then 2305843009750564864 + I.zNum (v / 2) (v % 2) (2 * w) * 4294967296 + I.zNum (v / 2) (v % 2) (2 * w + 1) else 2305843009750564864) = (↑(if v = 2 * I.zN then 1 else I.zNum (v / 2) (v % 2) (2 * w)) + 536870912) * 4294967296 + (↑(if v = 2 * I.zN then 1 else I.zNum (v / 2) (v % 2) (2 * w + 1)) + 536870912)
  unfold len at hw
  --> hw : w < 8 * if v = 2 * I.zN then I.inG else I.inLen (v / 2)
  split_ifs at hw ⊢ <;> push_cast; /-> h✝ : ¬v = 2 * I.zN;  hw : w < 8 * I.inLen (v / 2)  ⊢ 2305843009750564864 + ↑(I.zNum (v / 2) (v % 2) (2 * w)) * 4294967296 + ↑(I.zNum (v / 2) (v % 2) (2 * w + 1)) = (↑(I.zNum (v / 2) (v % 2) (2 * w)) + 536870912) * 4294967296 + (↑(I.zNum (v / 2) (v % 2) (2 * w + 1)) + 536870912) -/ ring

lemma cross_eq (hu : u ≤ 2 * I.zN) (hv : v ≤ 2 * I.zN) (hg : g ≤ m) (x : m ≤ I.len u) (y : m ≤ I.len v) :
    I.zCross u v g m = ∑ c ∈ Ico (16 * g) (16 * m), I.maj u c * I.maj v c := by
  obtain ⟨m, rfl⟩ := exists_add_of_le hg
  --> hg : g ≤ g + m;  x : g + m ≤ I.len u;  y : g + m ≤ I.len v
  --> ⊢ I.zCross u v g (g + m) = ∑ c ∈ Ico (16 * g) (16 * (g + m)), I.maj u c * I.maj v c
  have := Row.dot h.sumM (h.rowM hu).2 (h.rowM hv).2 x y (h.rowM hu).1
  --> this : ↑(dot (long I.zMaj) I.zMajSum I.zMajSum (u * I.inG + g) (v * I.inG + g) m) = 2 ^ 58 + ∑ c ∈ Ico (16 * g) (16 * (g + m)), ↑(I.maj u c) * ↑(I.maj v c)
  delta zCross
  --> ⊢ I.zDotM (u * I.inG + g) (v * I.inG + g) (g + m - g) - 288230376151711744 = …
  exact Nat.sub_eq_of_eq_add' (Int.ofNat_inj.1 (by simpa [show I.zDotM = dot (long I.zMaj) I.zMajSum I.zMajSum from rfl] using this))

include ha

lemma cross (hb : b < I.zN) (hg : g ≤ m) (x : m ≤ I.inLen a ∧ m ≤ I.inLen b) (u v) (hu : u < 2 := by simp) (hv : v < 2 := by simp) :
    I.zCross (2 * a + u) (2 * b + v) g m = ∑ c ∈ Ico (16 * g) (16 * m), I.zNum a u c * I.zNum b v c := by
  rw [h.cross_eq (by omega) (by omega) hg] <;> simp only [maj_eq ha u hu, maj_eq hb v hv, x]

lemma tail (hg : g ≤ m) (x : m ≤ I.inLen a) :
    I.zTail (a * (I.inG + 1) + g) - I.zTail (a * (I.inG + 1) + m) = ∑ c ∈ Ico (16 * g) (16 * m), I.zNum a 0 c := by
  have l := h.len_le ha
  --> l : I.inLen a ≤ I.inG
  have e (g) (hg : g ≤ I.inLen a) := h.cross_eq (u := 2 * a) (by omega) le_rfl hg (maj_eq ha 0).1.ge (by simpa [len])
  --> e : ∀ g ≤ I.inLen a, I.zCross (2 * a) (2 * I.zN) g (I.inLen a) = ∑ c ∈ Ico (16 * g) (16 * I.inLen a), I.maj (2 * a) c * I.maj (2 * I.zN) c
  simp only [zTail, index (show g < I.inG + 1 by omega), index (show m < I.inG + 1 by omega), e m x, e g (hg.trans x)]
  --> ⊢ ∑ c ∈ Ico (16 * g) (16 * I.inLen a), I.maj (2 * a) c * I.maj (2 * I.zN) c - ∑ c ∈ Ico (16 * m) (16 * I.inLen a), I.maj (2 * a) c * I.maj (2 * I.zN) c = …
  rw [← sum_Ico_consecutive _ (n := 16 * m) (by omega) (by omega), Nat.add_sub_cancel]
  --> ⊢ ∑ i ∈ Ico (16 * g) (16 * m), I.maj (2 * a) i * I.maj (2 * I.zN) i = ∑ c ∈ Ico (16 * g) (16 * m), I.zNum a 0 c
  simp [maj, ha.ne]

lemma miss (hb : b < I.zN) (hg : g ≤ m) (x : m ≤ I.inLen a ∧ m ≤ I.inLen b) (ht : t ≤ k + 1) :
    ∑ c ∈ Ico (16 * g) (16 * m), I.bound a c t * I.bound b c (k + 1 - t) = I.zMiss a b (k + 1) t g m * half (22 * k + 4) := by
  rcases t with _ | t
  --> ht : 0 ≤ k + 1
  --> ⊢ ∑ c ∈ Ico (16 * g) (16 * m), I.bound a c 0 * I.bound b c (k + 1 - 0) = ↑(I.zMiss a b (k + 1) 0 g m) * half (22 * k + 4)
  · simp [bound, zMiss, h.tail ha hg x.1, ← sum_mul]
    --> ⊢ (∑ i ∈ Ico (16 * g) (16 * m), ↑(I.zNum a 0 i)) * (↑I.zR * 2 ^ 18 * half (22 * (k + 1))) = (↑I.zR * ∑ x ∈ Ico (16 * g) (16 * m), ↑(I.zNum a 0 x)) * half (22 * k + 4)
    unfold half; /-> ⊢ … * (↑I.zR * 2 ^ 18 * (1 / 2) ^ (22 * (k + 1))) = … * (1 / 2) ^ (22 * k + 4) -/ ring
  --> ht : t + 1 ≤ k + 1
  --> ⊢ ∑ c ∈ Ico (16 * g) (16 * m), I.bound a c (t + 1) * I.bound b c (k + 1 - (t + 1)) = ↑(I.zMiss a b (k + 1) (t + 1) g m) * half (22 * k + 4)
  obtain ⟨k, rfl⟩ := exists_add_of_le (Nat.le_of_succ_le_succ ht)
  --> ht : t + 1 ≤ t + k + 1
  --> ⊢ ∑ c ∈ Ico (16 * g) (16 * m), I.bound a c (t + 1) * I.bound b c (t + k + 1 - (t + 1)) = ↑(I.zMiss a b (t + k + 1) (t + 1) g m) * half (22 * (t + k) + 4)
  by_cases k0 : k = 0 <;> simp [bound, zMiss, k0, h.tail hb hg x.2, ← mul_sum, ← Nat.mul_sub] <;> unfold half <;> ring

end Ok
end In
end
end Ising.Sums
end

section -- Sums.Jobs
/-! `zWidth` bounds the error of `zSample`. -/

namespace Ising.Sums
open Finset Real
set_option maxHeartbeats 200000
noncomputable section
attribute [local irreducible] In.zCross
variable {a j c g m n q s t k e l x : ℕ}

lemma times_eq (a j) : times a j = 4 ∨ times a j = 2 := ite_eq_or_eq ..

/-- The weighted product of job `(a, j)` on the blocks from `g` to `m`. -/
def span (a j g m : ℕ) (x y : ℕ → ℝ) : ℝ := ∑ c ∈ Ico (16 * g) (16 * m), weight a j c * (x c * y c)

lemma span_add (h : g ≤ m) (k : m ≤ n) (x y) : span a j g n x y = span a j g m x y + span a j m n x y :=
  (sum_Ico_consecutive _ (by omega) (by omega)).symm

lemma span_le (a j g) {x y : ℕ → ℕ → ℝ} {u v : ℕ → ℝ} (hx : ∀ c < 16 * m, Le 4 q (x c) (u c)) (hy : ∀ c < 16 * m, Le 4 q (y c) (v c)) :
    Le 2 q (fun s => span a j g m (x · s) (y · s)) (times a j * ∑ c ∈ Ico (16 * g) (16 * m), u c * v c) := by
  rw [mul_comm, sum_mul]
  --> ⊢ Le 2 q … (∑ i ∈ Ico (16 * g) (16 * m), u i * v i * ↑(times a j))
  refine .sum fun c hc => (((hx c (mem_Ico.1 hc).2).mul (hy c (mem_Ico.1 hc).2)).scale (Nat.cast_nonneg _)).mono (fun s _ => ?_) le_rfl
  --> c : ℕ;  hc : c ∈ Ico (16 * g) (16 * m);  s : ℕ;  x✝ : s < q
  --> ⊢ |weight a j c * ((fun x_1 => x x_1 s) c * (fun x => y x s) c)| ≤ |x c s * y c s * ↑(times a j)|
  rw [abs_mul, abs_mul (_ * _), mul_comm, weight, stair]
  --> ⊢ |(fun x_1 => x x_1 s) c * (fun x => y x s) c| * |if c / 16 < a / 16 then 0 else if a / 16 < c / 16 then if a < j then ↑(times a j) else 0 else ↑(times a j) - 1| ≤ |x c s * y c s| * |↑(times a j)|
  refine mul_le_mul_of_nonneg_left ?_ (abs_nonneg _)
  --> ⊢ … ≤ |↑(times a j)|
  rcases times_eq a j with e | e <;> split_ifs <;> norm_num [e]

lemma Le.sq_sub {f g : ℕ → ℝ} {a b : ℝ} (h : Le 2 q f a) (k : Le 2 q (fun s => |f s| - g s) b) : ∑ s ∈ range q, |g s ^ 2 - f s ^ 2| ≤ b * (a * 2 + b) := by
  have l := ((h.mono (fun s _ => (abs_abs _).le) le_rfl).scale two_pos.le).add (k.mono (fun s _ => (abs_sub_comm ..).le) le_rfl)
  --> l : Le 2 q (fun s => |f s| * 2 + (g s - |f s|)) (a * 2 + b)
  refine le_trans ?_ (mul_le_mul k.sqrt_le l.sqrt_le (sqrt_nonneg _) k.nonneg)
  --> ⊢ ∑ s ∈ range q, |g s ^ 2 - f s ^ 2| ≤ √(∑ s ∈ range q, (|f s| - g s) ^ 2) * √(∑ s ∈ range q, (|f s| * 2 + (g s - |f s|)) ^ 2)
  simp only [← sq_abs (_ - _), ← sq_abs (_ + _)]
  --> ⊢ ∑ s ∈ range q, |g s ^ 2 - f s ^ 2| ≤ √(∑ x ∈ range q, ||f x| - g x| ^ 2) * √(∑ x ∈ range q, ||f x| * 2 + (g x - |f x|)| ^ 2)
  refine le_of_eq_of_le (sum_congr rfl fun s _ => ?_) (sum_mul_le_sqrt_mul_sqrt ..)
  --> s : ℕ;  x✝ : s ∈ range q  ⊢ |g s ^ 2 - f s ^ 2| = ||f s| - g s| * ||f s| * 2 + (g s - |f s|)|
  rw [← abs_mul, abs_sub_comm, ← sq_abs]; congr 1; /-> ⊢ |f s| ^ 2 - g s ^ 2 = (|f s| - g s) * (|f s| * 2 + (g s - |f s|)) -/ ring

namespace In
variable (I : In)

def P (a j s : ℕ) : ℝ := span a j (a / 16) (I.zStop a j) (I.H a · s) (I.H (other a j) · s)

def done (a j x m r : ℕ) : ℝ := ∑ k ∈ range (I.zMode x + 1), (I.zColumn a j x m r k - (2305843009213693952 * (k + 1) : ℕ)) * half (22 * k)

lemma full_le (a j x m r) : abs (|I.done a j x m r| - |I.zFull a j x m r| * zTwo (I.zGrain x)) ≤ (if I.zMode x < 2 then zTwo (I.zGrain x) / 2 + 1 else 0 : ℕ) := by
  rw [zFull, ← done]
  --> ⊢ ||I.done a j x m r| - |if I.zMode x < 2 then ↑(I.zRound a j x m r) else I.done a j x m r| * ↑(zTwo (I.zGrain x))| ≤ …
  split_ifs with e; swap
  --> e : ¬I.zMode x < 2  ⊢ ||I.done a j x m r| - |I.done a j x m r| * ↑(zTwo (I.zGrain x))| ≤ ↑0
  · simp [zGrain, zTwo, e]
  --> e : I.zMode x < 2
  --> ⊢ ||I.done a j x m r| - |↑(I.zRound a j x m r)| * ↑(zTwo (I.zGrain x))| ≤ ↑(zTwo (I.zGrain x) / 2 + 1)
  have r (y d : ℕ) (h : 0 < d) : |(y - ((y + d / 2) / d : ℕ) * d : ℝ)| ≤ (d / 2 : ℕ) := by
    rw [← Nat.cast_mul, ← zDist_cast, Nat.cast_le, zDist]
    --> ⊢ max y ((y + d / 2) / d * d) - min y ((y + d / 2) / d * d) ≤ d / 2
    have := (y + d / 2).div_add_mod' d; have := (y + d / 2).mod_lt h; /-> this✝ : (y + d / 2) / d * d + (y + d / 2) % d = y + d / 2;  this : (y + d / 2) % d < d -/ omega
  --> ⊢ ||I.done a j x m r✝| - |↑(I.zRound a j x m r✝)| * ↑(zTwo (I.zGrain x))| ≤ ↑(zTwo (I.zGrain x) / 2 + 1)
  rw [Nat.abs_cast, zRound, add_comm _ 1, Nat.cast_add]
  --> ⊢ ||I.done a j x m r✝| - ↑((zDist ((if I.zMode x = 0 then 1099511627776 else I.zColumn a j x m r✝ 1 / 4194304) + I.zDigits a j x m r✝ 0 0) 2305844108725321728 + zTwo (I.zGrain x) / 2) / zTwo (I.zGrain x)) * ↑(zTwo (I.zGrain x))| ≤ ↑1 + ↑(zTwo (I.zGrain x) / 2)
  refine (abs_sub_le ..).trans (add_le_add ?_ (r _ _ (Nat.two_pow_pos _)))
  --> ⊢ ||I.done a j x m r✝| - ↑(zDist … 2305844108725321728)| ≤ ↑1
  grw [zDist_cast, abs_abs_sub_abs_le, done]
  --> ⊢ |∑ k ∈ range (I.zMode x + 1), (↑(I.zColumn a j x m r✝ k) - ↑(2305843009213693952 * (k + 1))) * half (22 * k) - (↑… - ↑2305844108725321728)| ≤ ↑1
  interval_cases I.zMode x <;> simp only [sum_range_succ, zColumn.eq_1 (k := 0)]
  --> e : 0 < 2
  --> ⊢ |∑ k ∈ range 0, … + (↑(∑ e ∈ range 0, I.zDigits a j x m r✝ 0 e + I.zDigits a j x m r✝ 0 0) - ↑(2305843009213693952 * (0 + 1))) * half (22 * 0) - (↑((if True then 1099511627776 else I.zColumn a j x m r✝ 1 / 4194304) + I.zDigits a j x m r✝ 0 0) - ↑2305844108725321728)| ≤ ↑1
  · norm_num [half]; ring_nf; /-> ⊢ |0| ≤ 1 -/ simp
  --> e : 1 < 2
  --> ⊢ |∑ k ∈ range 0, … + (↑(∑ e ∈ range 0, I.zDigits a j x m r✝ 0 e + I.zDigits a j x m r✝ 0 0) - ↑(2305843009213693952 * (0 + 1))) * half (22 * 0) + (↑(I.zColumn a j x m r✝ 1) - ↑(2305843009213693952 * (1 + 1))) * half (22 * 1) - (↑((if 1 = 0 then 1099511627776 else I.zColumn a j x m r✝ 1 / 4194304) + I.zDigits a j x m r✝ 0 0) - ↑2305844108725321728)| ≤ ↑1
  generalize I.zColumn .. = c
  --> c : ℕ
  --> ⊢ |… + (↑c - ↑(2305843009213693952 * (1 + 1))) * half (22 * 1) - (↑((if 1 = 0 then 1099511627776 else c / 4194304) + I.zDigits a j x m r✝ 0 0) - ↑2305844108725321728)| ≤ ↑1
  have := Nat.abs_sub_floor_le (a := (c / (𝐁 : ℕ) : ℝ)) (by positivity)
  --> this : |↑c / ↑4194304 - ↑⌊↑c / ↑4194304⌋₊| ≤ 1
  rw [Nat.floor_div_eq_div] at this
  --> this : |↑c / ↑4194304 - ↑(c / 4194304)| ≤ 1
  refine le_of_eq_of_le (congrArg _ ?_) (this.trans (by simp))
  --> ⊢ … = ↑c / ↑4194304 - ↑(c / 4194304)
  norm_num [half]; /-> ⊢ ↑(I.zDigits a j x m r✝ 0 0) - 2305843009213693952 + (↑c - 4611686018427387904) * (1 / 4194304) - (↑(c / 4194304) + ↑(I.zDigits a j x m r✝ 0 0) - 2305844108725321728) = ↑c / 4194304 - ↑(c / 4194304) -/ ring

lemma cut_le (h : a / 16 ≤ m) (b x k e) : a / 16 ≤ I.zCut a b x m k e ∧ I.zCut a b x m k e ≤ m := by unfold zCut; /-> ⊢ (a / 16 ≤ if k = 0 then m else max (min (min m (I.zUseful a b x k e)) (min (I.zEnd (5 * a + e)) (I.zEnd (5 * b + (k - e))))) (a / 16)) ∧ (if k = 0 then m else max (min (min m (I.zUseful a b x k e)) (min (I.zEnd (5 * a + e)) (I.zEnd (5 * b + (k - e))))) (a / 16)) ≤ m -/ split <;> simp [h]

lemma stop_le (a j) : (I.zStop a j ≤ I.inLen a ∧ I.zStop a j ≤ I.inLen (other a j)) ∧ (a < j ∨ I.zStop a j ≤ a / 16 + 1) := by
  unfold zStop; /-> ⊢ ((if j / 16 < a / 16 then 0 else min (min (I.inLen a) (I.inLen (other a j))) (if a < j then I.inG else a / 16 + 1)) ≤ I.inLen a ∧ (if j / 16 < a / 16 then 0 else min (min (I.inLen a) (I.inLen (other a j))) (if a < j then I.inG else a / 16 + 1)) ≤ I.inLen (other a j)) ∧ (a < j ∨ (if j / 16 < a / 16 then 0 else min (min (I.inLen a) (I.inLen (other a j))) (if a < j then I.inG else a / 16 + 1)) ≤ a / 16 + 1) -/ split_ifs <;> omega

namespace Ok
variable {I} (h : I.Ok) (ha : a < I.zN) (hb : other a j < I.zN)
include h ha hb

lemma cross_le (u v) {x y : ℕ → ℕ → ℝ} (hg : g ≤ m) (hm : m ≤ n) (hn : n ≤ I.zStop a j)
    (hx : ∀ {c}, c < 16 * I.inLen a → Le 4 I.inQ (x c) (I.zNum a u c * half e))
    (hy : ∀ {c}, c < 16 * I.inLen (other a j) → Le 4 I.inQ (y c) (I.zNum (other a j) v c * half k))
    (z w) (hz : u < 2 ∧ v < 2 ∧ z = e + k := by unfold zUnits; omega) :
    Le 2 I.inQ (fun s => span a j g m (x · s) (y · s)) (times a j * (zCeil (I.zCross (2 * a + u) (2 * other a j + v) g n) z w * half w)) := by
  have l := (I.stop_le a j).1.imp hn.trans hn.trans
  --> l : n ≤ I.inLen a ∧ n ≤ I.inLen (other a j)
  refine le_trans (span_le a j g (fun c _ => @hx c (by omega)) fun c _ => @hy c (by omega)) ?_
  --> ⊢ ↑(times a j) * ∑ c ∈ Ico (16 * g) (16 * m), ↑(I.zNum a u c) * half e * (↑(I.zNum (other a j) v c) * half k) ≤ ↑(times a j) * …
  simp only [mul_mul_mul_comm _ (half e), ← sum_mul, ← half_add]
  --> ⊢ ↑(times a j) * ((∑ i ∈ Ico (16 * g) (16 * m), ↑(I.zNum a u i) * ↑(I.zNum (other a j) v i)) * half (e + k)) ≤ …
  grw [← le_zCeil, h.cross ha hb (hg.trans hm) l u v hz.1 hz.2.1, hz.2.2, hm] <;> simp

lemma tail_le (hg : g ≤ I.zStop a j) (w) : Le 2 I.inQ (fun s => span a j g (I.zStop a j) (I.H a · s) (I.H (other a j) · s))
    (times a j * (zCeil (I.zCross (2 * a) (2 * other a j) g (I.zStop a j)) (I.zUnits (2 * a) (2 * other a j)) w * half w)) :=
  h.cross_le ha hb 0 0 hg le_rfl le_rfl (h.entry_le ha · |>.1) (h.entry_le hb · |>.1) (I.zUnits (2 * a) (2 * other a j)) w

variable (hg : a / 16 ≤ m) (hm : m ≤ I.zStop a j)
include hg hm

lemma digits_eq (hs : s < I.inQ) (hk : e + k < 5) : I.zDigits a j x m (I.zRep s) (e + k) e - 2 * 𝐌
    = span a j (a / 16) (I.zCut a (other a j) x m (e + k) e) (fun c => place (I.Y a c s) e) fun c => place (I.Y (other a j) c s) k := by
  obtain ⟨n, hn⟩ := exists_add_of_le (I.cut_le hg (other a j) x (e + k) e).1
  --> n : ℕ;  hn : I.zCut a (other a j) x m (e + k) e = a / 16 + n
  have st := I.stop_le a j
  --> st : (I.zStop a j ≤ I.inLen a ∧ I.zStop a j ≤ I.inLen (other a j)) ∧ (a < j ∨ I.zStop a j ≤ a / 16 + 1)
  have l : n = 0 ∨ a / 16 + n ≤ m ∧ a / 16 + n ≤ I.zEnd (5 * a + e) ∧ a / 16 + n ≤ I.zEnd (5 * other a j + k) := by
    rw [zCut, Nat.add_sub_cancel_left] at hn
    --> hn : (if e + k = 0 then m else max (min (min m (I.zUseful a (other a j) x (e + k) e)) (min (I.zEnd (5 * a + e)) (I.zEnd (5 * other a j + k)))) (a / 16)) = a / 16 + n
    split_ifs at hn with z
    --> z : e + k = 0;  hn : m = a / 16 + n
    · simp [Nat.eq_zero_of_add_eq_zero z, (h.row ha).2.1, (h.row hb).2.1, ← hn, st.1.imp hm.trans hm.trans]
    --> z : ¬e + k = 0;  hn : … = a / 16 + n
    simpa [or_comm] using (le_max_iff.1 hn.ge).imp_left (·.trans (min_le_min_right _ (min_le_left ..)))
  simp only [zDigits, zProduct, hn, Nat.add_sub_cancel_left]
  rcases n with _ | n
  --> hn : I.zCut a (other a j) x m (e + k) e = a / 16 + 0
  --> l : 0 = 0 ∨ a / 16 + 0 ≤ m ∧ a / 16 + 0 ≤ I.zEnd (5 * a + e) ∧ a / 16 + 0 ≤ I.zEnd (5 * other a j + k)
  --> ⊢ (long)
  · norm_num [span]
  --> hn : I.zCut a (other a j) x m (e + k) e = a / 16 + (n + 1)
  --> l : n + 1 = 0 ∨ a / 16 + (n + 1) ≤ m ∧ a / 16 + (n + 1) ≤ I.zEnd (5 * a + e) ∧ a / 16 + (n + 1) ≤ I.zEnd (5 * other a j + k)
  --> ⊢ (long)
  replace l := l.resolve_left n.succ_ne_zero
  --> l : a / 16 + (n + 1) ≤ m ∧ a / 16 + (n + 1) ≤ I.zEnd (5 * a + e) ∧ a / 16 + (n + 1) ≤ I.zEnd (5 * other a j + k)
  --> ⊢ (long)
  have d (g m x y) := Row.dot (g := g) (m := m) h.sumF (h.rowF (k := e) ha hs (by omega)) (h.rowF (k := k) hb hs (by omega)) x y
    (((h.layout ha (by omega)).1.trans (h.len_le ha)).trans_lt h.sizes.2.2.2.2.1)
  --> d : ∀ (g m : ℕ), g + m ≤ I.zEnd (5 * a + e) → g + m ≤ I.zEnd (5 * other a j + k) → ↑(dot (long I.zF) I.zFSum I.zFSum (I.zRep s * I.zSlice + I.zStart (5 * a + e) + g) (I.zRep s * I.zSlice + I.zStart (5 * other a j + k) + g) m) = 2 ^ 58 + ∑ c ∈ Ico (16 * g) (16 * (g + m)), place (I.Y a c s) e * place (I.Y (other a j) c s) k
  --> ⊢ (long)
  have d1 := congr(($(d (a / 16) 1 (by omega) (by omega)) : ℝ))
  --> d1 : ↑↑(dot (long I.zF) I.zFSum I.zFSum (I.zRep s * I.zSlice + I.zStart (5 * a + e) + a / 16) (I.zRep s * I.zSlice + I.zStart (5 * other a j + k) + a / 16) 1) = ↑(2 ^ 58 + ∑ c ∈ Ico (16 * (a / 16)) (16 * (a / 16 + 1)), place (I.Y a c s) e * place (I.Y (other a j) c s) k)
  --> ⊢ (long)
  have d2 := congr(($(d (a / 16 + 1) n (by omega) (by omega)) : ℝ))
  --> d2 : ↑↑(dot (long I.zF) I.zFSum I.zFSum (I.zRep s * I.zSlice + I.zStart (5 * a + e) + (a / 16 + 1)) (I.zRep s * I.zSlice + I.zStart (5 * other a j + k) + (a / 16 + 1)) n) = ↑(2 ^ 58 + ∑ c ∈ Ico (16 * (a / 16 + 1)) (16 * (a / 16 + 1 + n)), place (I.Y a c s) e * place (I.Y (other a j) c s) k)
  --> ⊢ (long)
  have v {g m} (r : ℝ) (x y) (h : ∀ c ≥ 16 * g, c < 16 * m → weight a j c = r) : span a j g m x y = r * ∑ c ∈ Ico (16 * g) (16 * m), x c * y c := by
    rw [mul_sum]; /-> ⊢ span a j g m x y = ∑ i ∈ Ico (16 * g) (16 * m), r * (x i * y i) -/ exact sum_congr rfl (by simp +contextual [h])
  have f : I.zDotF = dot (long I.zF) I.zFSum I.zFSum := rfl
  have f1 (i j) : I.zDotFOne i j 1 = I.zDotF i j 1 := by simp [zDotFOne, zDotF, zDotF49, zDotF7, show I.zDotF1 i j 1 = block I.zF I.zF i j % 𝐌 from rfl]
  rw [if_neg n.succ_ne_zero, span_add (Nat.le_add_right _ 1) (by omega), v (times a j - 1), v (times a j)]
  · rw [Nat.add_sub_cancel, f1, f]
    push_cast [add_assoc, add_comm n] at d1 d2 ⊢
    --> d1 : ↑(dot (long I.zF) I.zFSum I.zFSum (I.zRep s * I.zSlice + (I.zStart (5 * a + e) + a / 16)) (I.zRep s * I.zSlice + (I.zStart (5 * other a j + k) + a / 16)) 1) = 288230376151711744 + ∑ x ∈ …, ↑(place (I.Y a x s) e) * ↑(place (I.Y (other a j) x s) k)
    --> d2 : ↑(dot (long I.zF) I.zFSum I.zFSum (I.zRep s * I.zSlice + (I.zStart (5 * a + e) + (a / 16 + 1))) (I.zRep s * I.zSlice + (I.zStart (5 * other a j + k) + (a / 16 + 1))) n) = 288230376151711744 + ∑ x ∈ Ico (16 * (a / 16 + 1)) (16 * (a / 16 + (1 + n))), ↑(place (I.Y a x s) e) * ↑(place (I.Y (other a j) x s) k)
    --> ⊢ (long)
    rw [d1, d2]
    rcases times_eq a j with w | w <;> rw [w] <;> push_cast <;> ring
  --> ⊢ ∀ c ≥ 16 * (a / 16 + 1), c < 16 * (a / 16 + (n + 1)) → weight a j c = ↑(times a j)
  all_goals intros; simp (disch := omega) only [weight, stair, if_pos, if_neg]

lemma done_le (x) : Le 2 I.inQ (fun s => span a j (a / 16) m (I.Y a · s) (I.Y (other a j) · s) - I.done a j x m (I.zRep s))
    (times a j * ∑ k ∈ range (I.zMode x + 1), (∑ e ∈ range ((k + 2) % 8),
      I.zMiss a (other a j) (k + 1) e (if k < I.zMode x then I.zCut a (other a j) x m (k + 1) e else a / 16) m : ℕ) * half (22 * k + 4)) := by
  have l := (I.stop_le a j).1.imp hm.trans hm.trans
  --> l : m ≤ I.inLen a ∧ m ≤ I.inLen (other a j)
  have hn : I.zMode x ≤ 4 := min_le_right ..
  unfold done
  --> ⊢ Le 2 I.inQ (fun s => … - ∑ k ∈ range (I.zMode x + 1), (↑(I.zColumn a j x m (I.zRep s) k) - ↑(2305843009213693952 * (k + 1))) * half (22 * k)) …
  generalize I.zMode x = n at *
  --> n : ℕ;  hn : n ≤ 4
  --> ⊢ Le 2 I.inQ (fun s => … - ∑ k ∈ range (n + 1), …) (↑(times a j) * ∑ k ∈ range (n + 1), ↑(∑ e ∈ range ((k + 2) % 8), I.zMiss a (other a j) (k + 1) e (if k < n then I.zCut a (other a j) x m (k + 1) e else a / 16) m) * half (22 * k + 4))
  let u (k e) := if k < n + 1 then I.zCut a (other a j) x m k e else a / 16
  have hu (k e) : a / 16 ≤ u k e ∧ u k e ≤ m := by unfold u; /-> ⊢ (a / 16 ≤ if k < n + 1 then I.zCut a (other a j) x m k e else a / 16) ∧ (if k < n + 1 then I.zCut a (other a j) x m k e else a / 16) ≤ m -/ split <;> simp [hg, I.cut_le hg]
  refine (Le.sum fun k (_ : k ∈ range (n + 1 + 1)) => Le.sum fun e (_ : e ∈ range (k + 1)) => span_le (m := m) a j (u k e)
    (fun c _ => h.piece_le (c := c) ha (by omega) (e = n + 1) e) fun c _ => h.piece_le (c := c) hb (by omega) (k = n + 1) (k - e)).congr (fun s hs => ?_) (le_of_eq ?_)
  --> s : ℕ;  hs : s < I.inQ
  --> ⊢ … = ∑ i ∈ range (n + 1 + 1), ∑ i_1 ∈ range (i + 1), span a j (u i i_1) m (fun x => piece (I.Y a x s) (i_1 = n + 1) i_1) fun x => piece (I.Y (other a j) x s) (i = n + 1) (i - i_1)
  · rw [sub_eq_iff_eq_add']
    --> ⊢ (span a j (a / 16) m (fun x => I.Y a x s) fun x => I.Y (other a j) x s) = ∑ k ∈ range (n + 1), (↑(I.zColumn a j x m (I.zRep s) k) - ↑(2305843009213693952 * (k + 1))) * half (22 * k) + ∑ i ∈ range (n + 1 + 1), ∑ i_1 ∈ range (i + 1), span a j (u i i_1) m (fun x => piece (I.Y a x s) (i_1 = n + 1) i_1) fun x => piece (I.Y (other a j) x s) (i = n + 1) (i - i_1)
    trans ∑ k ∈ range (n + 1 + 1), ∑ e ∈ range (k + 1), span a j (a / 16) m
      (fun c => piece (I.Y a c s) (e = n + 1) e) fun c => piece (I.Y (other a j) c s) (k = n + 1) (k - e)
    --> ⊢ … = ∑ k ∈ range (n + 1 + 1), ∑ e ∈ range (k + 1), span a j (a / 16) m (fun c => piece (I.Y a c s) (e = n + 1) e) fun c => piece (I.Y (other a j) c s) (k = n + 1) (k - e)
    · simp only [span, piece_mul (I.Y ..) _ (n + 1), mul_sum, sum_comm (s := Ico _ _)]
    --> ⊢ (∑ k ∈ range (n + 1 + 1), ∑ e ∈ range (k + 1), span a j (a / 16) m (fun c => piece (I.Y a c s) (e = n + 1) e) fun c => piece (I.Y (other a j) c s) (k = n + 1) (k - e)) = …
    rw [sum_congr rfl fun k _ => sum_congr rfl fun e _ => span_add (hu k e).1 (hu k e).2 _ _]
    --> ⊢ ∑ k ∈ range (n + 1 + 1), ∑ e ∈ range (k + 1), ((span a j (a / 16) (u k e) … …) + span a j (u k e) m (fun c => piece (I.Y a c s) (e = n + 1) e) fun c => piece (I.Y (other a j) c s) (k = n + 1) (k - e)) = …
    simp only [sum_add_distrib]
    rw [sum_range_succ, sum_eq_zero (s := range (n + 1 + 1)) (by simp [span, u]), add_zero]
    refine congrArg (· + _) (sum_congr rfl fun k hk => ?_)
    --> k : ℕ;  hk : k ∈ range (n + 1)
    --> ⊢ (∑ x ∈ range (k + 1), span a j (a / 16) (u k x) (fun c => piece (I.Y a c s) (x = n + 1) x) fun c => piece (I.Y (other a j) c s) (k = n + 1) (k - x)) = …
    rw [mem_range] at hk
    --> hk : k < n + 1
    trans (∑ e ∈ range (k + 1), (I.zDigits a j x m (I.zRep s) k e - 2 * 𝐌 : ℝ)) * half (22 * k); swap
    --> ⊢ (∑ e ∈ range (k + 1), (↑(I.zDigits a j x m (I.zRep s) k e) - 2 * 1152921504606846976)) * half (22 * k) = …
    · norm_num [zColumn, show (k + 1) % 8 = k + 1 by omega, mul_comm]
    --> ⊢ … = (∑ e ∈ range (k + 1), (↑(I.zDigits a j x m (I.zRep s) k e) - 2 * 1152921504606846976)) * half (22 * k)
    rw [sum_mul]
    --> ⊢ … = ∑ i ∈ range (k + 1), (↑(I.zDigits a j x m (I.zRep s) k i) - 2 * 1152921504606846976) * half (22 * k)
    refine sum_congr rfl fun e he => ?_
    --> e : ℕ;  he : e ∈ range (k + 1)
    --> ⊢ (span a j (a / 16) (u k e) (fun c => piece (I.Y a c s) (e = n + 1) e) fun c => piece (I.Y (other a j) c s) (k = n + 1) (k - e)) = (↑(I.zDigits a j x m (I.zRep s) k e) - 2 * 1152921504606846976) * half (22 * k)
    obtain ⟨k, rfl⟩ := exists_add_of_le (mem_range_succ_iff.1 he)
    --> hk : e + k < n + 1;  he : e ∈ range (e + k + 1)
    --> ⊢ (span a j (a / 16) (u (e + k) e) … fun c => piece (I.Y (other a j) c s) (e + k = n + 1) (e + k - e)) = (↑(I.zDigits a j x m (I.zRep s) (e + k) e) - 2 * 1152921504606846976) * half (22 * (e + k))
    rw [h.digits_eq ha hb hg hm hs (by omega)]
    --> ⊢ … = (span a j (a / 16) (I.zCut a (other a j) x m (e + k) e) (fun c => ↑(place (I.Y a c s) e)) fun c => ↑(place (I.Y (other a j) c s) k)) * half (22 * (e + k))
    simp only [u, hk, hk.ne, show e ≠ n + 1 by omega, if_true, span, sum_mul, piece, if_false, Nat.add_sub_cancel_left, half]
    --> ⊢ ∑ x ∈ Ico (16 * (a / 16)) (16 * I.zCut a (other a j) x m (e + k) e), weight a j x * (↑(place (I.Y a x s) e) * (1 / 2) ^ (22 * e) * (↑(place (I.Y (other a j) x s) k) * (1 / 2) ^ (22 * k))) = ∑ i ∈ Ico (16 * (a / 16)) (16 * I.zCut a (other a j) x m (e + k) e), weight a j i * (↑(place (I.Y a i s) e) * ↑(place (I.Y (other a j) i s) k)) * (1 / 2) ^ (22 * (e + k))
    congr! 1; /-> a✝ : x✝ ∈ Ico (16 * (a / 16)) (16 * I.zCut a (other a j) x m (e + k) e)  ⊢ weight a j x✝ * (↑(place (I.Y a x✝ s) e) * (1 / 2) ^ (22 * e) * (↑(place (I.Y (other a j) x✝ s) k) * (1 / 2) ^ (22 * k))) = weight a j x✝ * (↑(place (I.Y a x✝ s) e) * ↑(place (I.Y (other a j) x✝ s) k)) * (1 / 2) ^ (22 * (e + k)) -/ ring
  --> ⊢ ∑ i ∈ range (n + 1 + 1), ∑ i_1 ∈ range (i + 1), ↑(times a j) * ∑ c ∈ Ico (16 * u i i_1) (16 * m), I.bound a c i_1 * I.bound (other a j) c (i - i_1) = ↑(times a j) * …
  simp only [← mul_sum]
  --> ⊢ ↑(times a j) * ∑ i ∈ range (n + 1 + 1), ∑ i_1 ∈ range (i + 1), … = …
  rw [sum_range_succ', sum_eq_zero (s := range (0 + 1)) (by simp [u, zCut]), add_zero]
  --> ⊢ ↑(times a j) * ∑ k ∈ range (n + 1), ∑ i ∈ range (k + 1 + 1), ∑ c ∈ Ico (16 * u (k + 1) i) (16 * m), I.bound a c i * I.bound (other a j) c (k + 1 - i) = …
  refine congrArg _ (sum_congr rfl fun k hk => ?_)
  --> k : ℕ;  hk : k ∈ range (n + 1)
  --> ⊢ ∑ i ∈ range (k + 1 + 1), ∑ c ∈ Ico (16 * u (k + 1) i) (16 * m), I.bound a c i * I.bound (other a j) c (k + 1 - i) = ↑(∑ e ∈ range ((k + 2) % 8), I.zMiss a (other a j) (k + 1) e (if k < n then I.zCut a (other a j) x m (k + 1) e else a / 16) m) * half (22 * k + 4)
  rw [Nat.mod_eq_of_lt (by simp at hk; omega), Nat.cast_sum, sum_mul]
  --> ⊢ … = ∑ i ∈ range (k + 2), ↑(I.zMiss a (other a j) (k + 1) i (if k < n then I.zCut a (other a j) x m (k + 1) i else a / 16) m) * half (22 * k + 4)
  refine sum_congr rfl fun e he => (h.miss ha hb (hu ..).2 l (mem_range_succ_iff.1 he)).trans ?_
  --> e : ℕ;  he : e ∈ range (k + 2)
  --> ⊢ ↑(I.zMiss a (other a j) (k + 1) e (u (k + 1) e) m) * half (22 * k + 4) = ↑(I.zMiss a (other a j) (k + 1) e (if k < n then I.zCut a (other a j) x m (k + 1) e else a / 16) m) * half (22 * k + 4)
  simp only [u, Nat.add_lt_add_iff_right]

lemma plan_le (x u) : Le 2 I.inQ (fun s => |I.P a j s| - |I.zFull a j x m (I.zRep s)| * zTwo (I.zGrain x) * half (I.zUnits (2 * a) (2 * other a j)))
    (times a j * (I.zError a (other a j) x m (I.zStop a j) (I.zCross (2 * a) (2 * other a j) (a / 16) (I.zStop a j)) u * half u)) := by
  set z := I.zUnits (2 * a) (2 * other a j) with hz
  --> ⊢ Le 2 I.inQ (fun s => |I.P a j s| - … * half z) …
  have p := half_pos z
  --> p : 0 < half z
  have f := (Le.const (sq_nonneg _) (h.root.trans_eq (pow_mul _ 2 2)) (Nat.cast_nonneg _) fun s _ => I.full_le a j x m (I.zRep s)).scale p.le
  --> f : Le 2 I.inQ (fun x_1 => (|I.done a j x m (I.zRep x_1)| - |I.zFull a j x m (I.zRep x_1)| * ↑(zTwo (I.zGrain x))) * half z) ((↑I.zR / 8) ^ 2 * ↑(if I.zMode x < 2 then zTwo (I.zGrain x) / 2 + 1 else 0) * half z)
  have d := ((h.done_le ha hb hg hm x).mono (fun _ _ => abs_abs_sub_abs_le ..) le_rfl).scale p.le
  --> d : Le 2 I.inQ (fun x_1 => (|span a j (a / 16) m (fun x => I.Y a x x_1) fun x => I.Y (other a j) x x_1| - |I.done a j x m (I.zRep x_1)|) * half z) ((↑(times a j) * ∑ k ∈ range (I.zMode x + 1), ↑(∑ e ∈ range ((k + 2) % 8), I.zMiss a (other a j) (k + 1) e (if k < I.zMode x then I.zCut a (other a j) x m (k + 1) e else a / 16) m) * half (22 * k + 4)) * half z)
  simp only [zError, ← hz, Nat.cast_add, add_mul _ _ (half u), mul_add (times a j : ℝ)]
  refine .congr (.add (.add (f := fun s => |I.P a j s| - |span a j (a / 16) m (I.Y a · s) (I.Y (other a j) · s) * half z|) ?_ (le_trans d ?_)) (le_trans f ?_))
    (fun _ _ => by rw [abs_mul, abs_of_pos p]; ring) le_rfl <;> clear d f
  · refine .mono ?_ (fun _ _ => abs_abs_sub_abs_le ..) le_rfl
    have t := h.tail_le ha hb hm u
    --> t : Le 2 I.inQ (fun s => span a j m (I.zStop a j) (fun x => I.H a x s) fun x => I.H (other a j) x s) (↑(times a j) * (↑(zCeil (I.zCross (2 * a) (2 * other a j) m (I.zStop a j)) (I.zUnits (2 * a) (2 * other a j)) u) * half u))
    --> ⊢ (long)
    by_cases e : x / 8192 % 2 = 0
    --> e : x / 8192 % 2 = 0  ⊢ (long)
    refine ((t.add (h.cross_le ha hb 1 0 hg le_rfl hm (h.entry_le ha · |>.2.2) (h.entry_le hb · |>.1) (I.zUnits (2 * a + 1) (2 * other a j)) u)).add
      (h.cross_le ha hb 0 1 hg le_rfl hm (h.entry_le ha · |>.2.1) (h.entry_le hb · |>.2.2) (I.zUnits (2 * a) (2 * other a j + 1)) u)).congr ?_ ?_
    on_goal 3 =>
      --> e : ¬x / 8192 % 2 = 0  ⊢ (long)
      refine ((t.add (h.cross_le ha hb 0 0 hg hm le_rfl (h.short_le ha) (h.entry_le hb · |>.1) (I.zUnits (2 * a) (2 * other a j) + 22) (u + 1))).add
        (h.cross_le ha hb 0 0 hg hm le_rfl (h.entry_le ha · |>.2.1) (h.short_le hb) (I.zUnits (2 * a) (2 * other a j) + 22) (u + 1))).congr ?_ ?_
    any_goals
      rintro s (- : s < I.inQ)
      rw [P, span_add hg hm, add_comm, add_sub_assoc, add_assoc, add_right_inj]
      simp only [span, sum_mul, ← sum_add_distrib, ← sum_sub_distrib, half, hz, zUnits]
      congr! 1; ring
    · simp [e, sum_range_succ, mul_add, add_mul]
    have c (x z) : zCeil x (z + 22) (u + 1) = zCeil x (z + 21) u := by simp [zCeil]
    simp [e, c, hz, half]; apply le_of_eq; ring
  · simp only [mul_assoc, sum_mul, ← half_add, Nat.cast_sum (range (_ + 1))]
    gcongr 2
    --> a✝ : x ∈ range (I.zMode x✝ + 1)
    --> ⊢ ↑(∑ e ∈ range ((x + 2) % 8), I.zMiss a (other a j) (x + 1) e (if x < I.zMode x✝ then I.zCut a (other a j) x✝ m (x + 1) e else a / 16) m) * half (22 * x + 4 + z) ≤ ↑(zCeil (∑ e ∈ range ((x + 2) % 8), I.zMiss a (other a j) (x + 1) e (if x < I.zMode x✝ then I.zCut a (other a j) x✝ m (x + 1) e else a / 16) m) (z + 22 * x + 4) u) * half u
    grw [← le_zCeil, add_assoc z, add_comm z]
  --> ⊢ (↑I.zR / 8) ^ 2 * ↑(if I.zMode x < 2 then zTwo (I.zGrain x) / 2 + 1 else 0) * half z ≤ ↑(times a j) * (↑(zCeil (if I.zMode x < 2 then I.zR * I.zR * (zTwo (I.zGrain x) / 2 + 1) else 0) (z + 7) u) * half u)
  have w : 2 ≤ times a j := by have := times_eq a j; /-> this : times a j = 4 ∨ times a j = 2 -/ omega
  grw [← le_zCeil, half_add, half.eq_1 7, ← w]
  --> ⊢ … ≤ ↑2 * (↑… * (half z * (1 / 2) ^ 7))
  apply le_of_eq; /-> ⊢ (↑I.zR / 8) ^ 2 * ↑(if I.zMode x < 2 then zTwo (I.zGrain x) / 2 + 1 else 0) * half z = ↑2 * (↑(if I.zMode x < 2 then I.zR * I.zR * (zTwo (I.zGrain x) / 2 + 1) else 0) * (half z * (1 / 2) ^ 7)) -/ split <;> push_cast <;> ring

omit ha hb hg hm

theorem sample (hl : l < I.zJobs) (ht : t < 2) : ∃ f : ℕ → ℝ,
    ∑ s ∈ range I.inQ, |f s - factor (I.zJobA l) (I.zJobJ l) * I.P (I.zJobA l) (I.zJobJ l) s ^ 2| ≤ I.zWidth (2 * l + t) * half (I.inTol + 18) ∧
    ∀ n, ∀ r < n, I.zSample l t r n = ∑ s ∈ range I.inQ with I.zRep s % n = r, f s := by
  obtain ⟨ha, hj, -⟩ := h.plan hl
  --> ha : I.zJobA l < I.zN;  hj : I.zJobJ l ≤ I.zN
  have hm : I.zLast l t ≤ _ := min_le_right ..
  --> hm : I.zLast l t ≤ I.zStop (I.zJobA l) (I.zJobJ l)
  simp only [zWidth, zSample, zWhole, mul_comm 2 l, index ht]
  generalize I.zLast l t = m, I.zJobA l = a, I.zJobJ l = j, I.zPlan l t = x, I.zPlans l % 256 = u at *
  --> m a j x u : ℕ;  ha : a < I.zN;  hj : j ≤ I.zN;  hm : m ≤ I.zStop a j  ⊢ (long)
  have hb : other a j < I.zN := by unfold other; /-> ⊢ (if a < j then j - 1 else j) < I.zN -/ split <;> omega
  have P (w) : Le 2 I.inQ (I.P a j) _ := (le_total ..).elim (h.tail_le ha hb · w) fun e => by simp [le_iff, P, span, e, sq_nonneg, mul_nonneg]
  --> P : ∀ (w : ℕ), Le 2 I.inQ (I.P a j) (↑(times a j) * (↑(zCeil (I.zCross (2 * a) (2 * other a j) (a / 16) (I.zStop a j)) (I.zUnits (2 * a) (2 * other a j)) w) * half w))
  --> ⊢ (long)
  generalize he : @ite ℕ (m ≤ _) (_) (zCeil ..) _ = e
  --> e : ℕ
  --> he : (if m ≤ a / 16 then zCeil (I.zCross (2 * a) (2 * other a j) (a / 16) (I.zStop a j)) (I.zUnits (2 * a) (2 * other a j)) u else I.zError a (other a j) x m (I.zStop a j) (I.zCross (2 * a) (2 * other a j) (a / 16) (I.zStop a j)) u) = e
  --> ⊢ (long)
  set z := I.zUnits (2 * a) (2 * other a j)
  let f (r) := if m ≤ a / 16 then 0 else |I.zFull a j x m r| * zTwo (I.zGrain x) * half z
  have E : Le 2 I.inQ (fun s => |I.P a j s| - f (I.zRep s)) (times a j * (e * half u)) := by
    subst he f; beta_reduce; split
    --> h✝ : m ≤ a / 16
    --> ⊢ Le 2 I.inQ (fun s => |I.P a j s| - 0) (↑(times a j) * (↑(zCeil (I.zCross (2 * a) (2 * other a j) (a / 16) (I.zStop a j)) z u) * half u))
    exacts [(P u).mono (by simp) le_rfl, h.plan_le ha hb (by omega) hm x u]
  have F (s) : factor a j * I.P a j s ^ 2 = (-1) ^ (if a < j then 0 else 1) * half (I.zShare a j) * I.P a j s ^ 2 := by
    rw [factor]; split
    --> h✝ : j / 16 < a / 16
    --> ⊢ 0 * I.P a j s ^ 2 = ((-1) ^ if a < j then 0 else 1) * half (I.zShare a j) * I.P a j s ^ 2
    · simp [In.P, span, zStop, ‹j / 16 < _›]
    --> h✝ : ¬j / 16 < a / 16
    --> ⊢ (if a / 16 < other a j / 16 then 1 else (if a < j then 1 else -1) / if other a j = a then 8 else 4) * I.P a j s ^ 2 = …
    have (e : ¬a < j) : ¬a / 16 < other a j / 16 := by rw [other, if_neg e]; /-> ⊢ ¬a / 16 < j / 16 -/ omega
    congr 1
    --> ⊢ (if a / 16 < other a j / 16 then 1 else (if a < j then 1 else -1) / if other a j = a then 8 else 4) = ((-1) ^ if a < j then 0 else 1) * half (I.zShare a j)
    by_cases e : a < j <;> simp [zShare, half, e, this] <;> split_ifs <;> norm_num
  clear he
  refine ⟨fun s => (-1) ^ (if a < j then 0 else 1) * half (I.zShare a j) * f (I.zRep s) ^ 2, ?_, fun n r hr => ?_⟩
  --> ⊢ ∑ s ∈ range I.inQ, |(fun s => ((-1) ^ if a < j then 0 else 1) * half (I.zShare a j) * f (I.zRep s) ^ 2) s - factor a j * I.P a j s ^ 2| ≤ ↑(times a j * times a j * e * (2 * zCeil (I.zCross (2 * a) (2 * other a j) (a / 16) (I.zStop a j)) z (I.inTol + 18 - u) + zCeil e u (I.inTol + 18 - u)) / zPow (I.zShare a j) + 1) * half (I.inTol + 18)
  · simp only [F, ← mul_sub, abs_mul, abs_neg_one_pow, abs_of_pos (half_pos _), one_mul, ← mul_sum]
    --> ⊢ half (I.zShare a j) * ∑ i ∈ range I.inQ, |f (I.zRep i) ^ 2 - I.P a j i ^ 2| ≤ …
    have := half_pos (I.zShare a j); have := half_pos (I.inTol + 18); have := E.nonneg
    --> this✝¹ : 0 < half (I.zShare a j);  this✝ : 0 < half (I.inTol + 18)
    --> this : 0 ≤ ↑(times a j) * (↑e * half u)
    grw [(P (I.inTol + 18 - u)).sq_sub E, Nat.cast_add_one, ← le_div_zPow, ← half_anti (le_add_tsub (a := I.inTol + 18) (b := u)), half_add u]
    --> ⊢ half (I.zShare a j) * (↑(times a j) * (↑e * half u) * (↑(times a j) * (↑(zCeil … z (I.inTol + 18 - u)) * half (I.inTol + 18 - u)) * 2 + ↑(times a j) * (↑e * half u))) ≤ ↑(times a j * times a j * e * (2 * zCeil (I.zCross (2 * a) (2 * other a j) (a / 16) (I.zStop a j)) z (I.inTol + 18 - u) + zCeil e u (I.inTol + 18 - u))) * half (I.zShare a j) * (half u * half (I.inTol + 18 - u))
    nth_grw 2 [le_zCeil e u (I.inTol + 18 - u)]
    --> ⊢ half (I.zShare a j) * (↑(times a j) * (↑e * half u) * (… + ↑(times a j) * (↑(zCeil e u (I.inTol + 18 - u)) * half (I.inTol + 18 - u)))) ≤ …
    push_cast; apply le_of_eq; /-> ⊢ … = ↑(times a j) * ↑(times a j) * ↑e * (2 * ↑(zCeil … z (I.inTol + 18 - u)) + ↑(zCeil e u (I.inTol + 18 - u))) * half (I.zShare a j) * (half u * half (I.inTol + 18 - u)) -/ ring
  --> n r : ℕ;  hr : r < n
  --> ⊢ (if m ≤ a / 16 then 0 else if I.zGrain x = 0 then ∑ i ∈ range ((I.zReps + (n - 1) - r) / n), ↑(I.zCopies (r + n * i)) * I.zFull a j x m (r + n * i) ^ 2 else ↑(I.zLight a j x m r n)) * zWeight (if a < j then 0 else 1) (2 * (64 - I.zGrain x + z) + I.zShare a j) = ∑ s ∈ range I.inQ with I.zRep s % n = r, (fun s => ((-1) ^ if a < j then 0 else 1) * half (I.zShare a j) * f (I.zRep s) ^ 2) s
  rw [← mul_sum, ← h.copies hr (f · ^ 2), zWeight]
  --> ⊢ … * (((-1) ^ if a < j then 0 else 1) * 340282366920938463463374607431768211456 * half …) = … * ∑ i ∈ range ((I.zReps + (n - 1) - r) / n), ↑(I.zCopies (r + n * i)) * f (r + n * i) ^ 2
  generalize (-1 : ℝ) ^ (if a < j then 0 else 1) = σ
  --> σ : ℝ  ⊢ … * (σ * … * …) = σ * half (I.zShare a j) * …
  unfold f; split
  --> h✝ : m ≤ a / 16
  --> ⊢ 0 * … = σ * half (I.zShare a j) * ∑ x ∈ range ((I.zReps + (n - 1) - r) / n), ↑(I.zCopies (r + n * x)) * 0 ^ 2
  · simp
  --> h✝ : ¬m ≤ a / 16
  --> ⊢ (if I.zGrain x = 0 then … else ↑(I.zLight a j x m r n)) * … = σ * half (I.zShare a j) * ∑ x_1 ∈ range ((I.zReps + (n - 1) - r) / n), ↑(I.zCopies (r + n * x_1)) * (|I.zFull a j x m (r + n * x_1)| * ↑(zTwo (I.zGrain x)) * half z) ^ 2
  obtain ⟨d, hd⟩ := exists_add_of_le (show I.zGrain x ≤ 64 by unfold zGrain; /-> ⊢ (if I.zMode x < 2 then x / 16384 % 64 else 0) ≤ 64 -/ split <;> omega)
  --> d : ℕ;  hd : 64 = I.zGrain x + d
  have w : 2 ^ 64 * half d = zTwo (I.zGrain x) := by simp [hd, pow_add, half_eq, zTwo]
  rw [(@ite_eq_left_iff ℝ (I.zGrain x = 0) ..).2 fun e => ?_, Nat.sub_eq_of_eq_add' hd, ← w]
  --> ⊢ (∑ i ∈ range ((I.zReps + (n - 1) - r) / n), …) * (… * half (2 * (d + z) + I.zShare a j)) = σ * half (I.zShare a j) * ∑ x_1 ∈ range ((I.zReps + (n - 1) - r) / n), ↑(I.zCopies (r + n * x_1)) * (|I.zFull a j x m (r + n * x_1)| * (2 ^ 64 * half d) * half z) ^ 2
  · simp only [mul_pow, sq_abs, ← mul_assoc, ← sum_mul, half]; /-> ⊢ … * σ * … * (1 / 2) ^ (2 * (d + z) + I.zShare a j) = (σ * (1 / 2) ^ I.zShare a j * ∑ i ∈ range ((I.zReps + (n - 1) - r) / n), ↑(I.zCopies (r + n * i)) * I.zFull a j x m (r + n * i) ^ 2) * (2 ^ 64) ^ 2 * ((1 / 2) ^ d) ^ 2 * ((1 / 2) ^ z) ^ 2 -/ ring
  --> E : Le 2 I.inQ (fun s => |I.P a j s| - f (I.zRep s)) (↑(times a j) * (↑e✝ * half u))
  --> e : ¬I.zGrain x = 0  ⊢ ↑(I.zLight a j x m r n) = …
  simp [zLight, zFull, (ite_ne_right_iff.1 e).1]

end Ok
end In
end
end Ising.Sums
end

section -- Sums.Main
/-! What sums.inc proves about a certificate: `Z00_eq`, `Z01_eq`, `F_eq`, `blocks`, `gap`, `total`. -/

namespace Ising.Sums
open Finset Real Ctm
set_option maxHeartbeats 200000
noncomputable section
variable {a b i k n p t q : ℕ} {w : ℕ → ℝ} {R : ℕ → ℕ → ℝ}

lemma soft_max (f : ℕ → ℝ) {ε r : ℝ} (h : a < n) (hf : ∀ a, 0 ≤ f a) (hε : 0 < ε ∧ k = r ∧ k ≠ 0 := by simp) :
    f a ≤ exp (log (ε + ∑ a ∈ range n, f a ^ k) / r) := by
  obtain ⟨_, rfl, hk⟩ := hε
  --> left✝ : 0 < ε;  hk : k ≠ 0  ⊢ f a ≤ rexp (log (ε + ∑ a ∈ range n, f a ^ k) / ↑k)
  have := single_le_sum (fun a _ => pow_nonneg (hf a) k) (mem_range.2 h)
  --> this : f a ^ k ≤ ∑ x ∈ range n, f x ^ k
  refine le_of_pow_le_pow_left₀ hk (exp_nonneg _) ?_
  --> ⊢ f a ^ k ≤ rexp (log (ε + ∑ a ∈ range n, f a ^ k) / ↑k) ^ k
  rw [← exp_nat_mul, mul_div_cancel₀ _ (by simpa), exp_log] <;> linarith [pow_nonneg (hf a) k]

lemma sum_triangle {f : ℕ → ℕ → ℝ} (h : ∀ a < n, ∀ b ∈ range a, f b a = f a b) : ∑ a ∈ range n, ∑ b ∈ range n, f a b = ∑ a ∈ range n, (f a a + 2 * ∑ b ∈ range a, f a b) := by
  induction n with
  --> h : ∀ a < 0, ∀ b ∈ range a, f b a = f a b
  --> ⊢ ∑ a ∈ range 0, ∑ b ∈ range 0, f a b = ∑ a ∈ range 0, (f a a + 2 * ∑ b ∈ range a, f a b)
  | zero => rfl
  --> ih : (∀ a < n, ∀ b ∈ range a, f b a = f a b) → ∑ a ∈ range n, ∑ b ∈ range n, f a b = ∑ a ∈ range n, (f a a + 2 * ∑ b ∈ range a, f a b)
  --> h : ∀ a < n + 1, ∀ b ∈ range a, f b a = f a b
  --> ⊢ ∑ a ∈ range (n + 1), ∑ b ∈ range (n + 1), f a b = ∑ a ∈ range (n + 1), (f a a + 2 * ∑ b ∈ range a, f a b)
  | succ n ih => simp only [sum_range_succ, sum_add_distrib, ih fun a ha => h a (by omega), sum_congr rfl (h n (by simp))]; /-> ⊢ ∑ x ∈ range n, f x x + ∑ x ∈ range n, 2 * ∑ b ∈ range x, f x b + ∑ b ∈ range n, f n b + ((range n).sum (f n) + f n n) = ∑ x ∈ range n, f x x + f n n + (∑ x ∈ range n, 2 * ∑ b ∈ range x, f x b + 2 * ∑ b ∈ range n, f n b) -/ ring

namespace In
variable (I : In)

@[simps] def cert (q : ℕ) (w : ℕ → ℝ) (R : ℕ → ℕ → ℝ) : Cert := ⟨q, 16 * I.inD, I.zN, w, R, I.zC, I.zE⟩

/-- Plane `k` of pair `p`, extended by zero. -/
def plane (p k i : ℕ) : ℝ :=
  let o := 16 * (I.inPair p / 8192 % 64)
  if o ≤ i ∧ i < o + 16 * (I.inPair p / 128 % 64) then I.dE p k (i - o) else 0

def entry (p i : ℕ) : ℝ := ∑ k ∈ range (I.inPair p / 4 % 4), I.plane p k i * half (22 * k)

def bonds (t : ℕ) : Finset ℕ := if t % 2 = 0 then {0} else Ico 1 (16 * I.inD)

lemma entry_eq (i a b) : I.zEntry i a b = I.entry (I.zSlot (a * I.zN + b)) i * half (28 + I.zExp (I.zSlot (a * I.zN + b))) := by
  simp [zEntry, entry, plane, dE_eq]

@[simp] lemma c_pos (a) : 0 < I.zC a := by simp [zC]

lemma E_symm (i) (ha : a < I.zN) (hb : b < I.zN) : I.zE i a b = I.zE i b a := by
  simp only [zE, entry_eq, slot_symm ha hb, mul_comm (I.zC a)]

def G (a b s : ℕ) : ℝ := ∑ i ∈ range (16 * I.inD), I.inA s i * I.zE i a b

/-- Part `t` of `zM` bounds the components `bonds t` of this. -/
def fam (t i a b : ℕ) : ℝ := if t = 2 then norm 4 I.inQ (I.G a b) else I.zE i a b

lemma G_le (a b) : Le 4 I.inQ (I.G a b) (I.fam 2 0 a b) := le_rfl

lemma fam_symm (t i) (ha : a < I.zN) (hb : b < I.zN) : I.fam t i a b = I.fam t i b a := by unfold fam G; /-> ⊢ (if t = 2 then norm 4 I.inQ fun s => ∑ i ∈ range (16 * I.inD), I.inA s i * I.zE i a b else I.zE i a b) = if t = 2 then norm 4 I.inQ fun s => ∑ i ∈ range (16 * I.inD), I.inA s i * I.zE i b a else I.zE i b a -/ simp only [I.E_symm _ ha hb]

theorem Z00_eq : (I.cert q w R).Z00 = I.zZ00 := rfl

@[simp] lemma sign_pow_two (s a) : I.sign s a ^ 2 = 1 := by simp [sign, ← pow_mul]

lemma F_eq (s a b) : (I.cert q w I.inA).F s a b = I.sign s a * I.sign s b * I.H a b s / (√(I.zC a) * √(I.zC b)) := by
  simp [Cert.F, H, zE, sum_div, mul_div_assoc, (I.c_pos a).le, ← mul_assoc (_ * _) (_ * _), ← sq, mul_pow]

lemma inv_le (a) : (√(I.zC a))⁻¹ ≤ I.zInv a / 512 := by
  have : 2 ^ 78 ≤ I.zInv a ^ 2 * max (I.inC a) 1 := by
    unfold zInv; split
    --> h✝ : 65536 < I.inC a
    --> ⊢ 2 ^ 78 ≤ zSqrt (4611686018427387904 / (I.inC a / 65536) + 1) ^ 2 * max (I.inC a) 1
    · have := Nat.lt_mul_div_succ 4611686018427387904 (b := I.inC a / 65536) (by omega)
      --> this : 4611686018427387904 < I.inC a / 65536 * (4611686018427387904 / (I.inC a / 65536) + 1)
      linarith only [this, Nat.mul_le_mul (le_zSqrt (4611686018427387904 / (I.inC a / 65536) + 1)) ((Nat.div_mul_le_self (I.inC a) 65536).trans (le_max_left _ 1))]
    --> h✝ : ¬65536 < I.inC a  ⊢ 2 ^ 78 ≤ 549755813888 ^ 2 * max (I.inC a) 1
    omega
  rw [← sqrt_inv, sqrt_le_left (by positivity), inv_le_iff_one_le_mul₀ (I.c_pos a), zC, half]
  --> ⊢ 1 ≤ (↑(I.zInv a) / 512) ^ 2 * (↑(max (I.inC a) 1) * (1 / 2) ^ 60)
  rify at this ⊢
  --> this : 2 ^ 78 ≤ ↑(I.zInv a) ^ 2 * max (↑(I.inC a)) 1
  --> ⊢ 1 ≤ (↑(I.zInv a) / 512) ^ 2 * (max (↑(I.inC a)) 1 * (1 / 2) ^ 60)
  linear_combination this / 2 ^ 78

lemma frob_sq (l n) : 0 ≤ I.zFrob l n ∧ I.zFrob l n ^ 2 = ∑ b ∈ range n, (I.zM (l + b) * half 24) ^ 2 := by
  simp [zFrob, mul_pow, sum_mul, sum_nonneg, sq_nonneg]

namespace Ok
variable {I} (h : I.Ok) (hp : p < I.inP) (ht : t < 3)
include h

section
include hp

lemma plane_mul (j k) : ∑ i ∈ range (16 * I.inD), I.plane p j i * I.plane p k i
    = (∑ l ∈ range (16 * (I.inPair p / 128 % 64)), I.dE p j l * I.dE p k l : ℤ) := by
  have := (h.pair hp).2.2.2.2.1
  --> this : I.inPair p / 8192 % 64 + I.inPair p / 128 % 64 ≤ I.inD
  simp only [plane, ite_zero_mul_ite_zero, and_self]
  --> ⊢ (∑ i ∈ range (16 * I.inD), if 16 * (I.inPair p / 8192 % 64) ≤ i ∧ i < 16 * (I.inPair p / 8192 % 64) + 16 * (I.inPair p / 128 % 64) then ↑(I.dE p j (i - 16 * (I.inPair p / 8192 % 64))) * ↑(I.dE p k (i - 16 * (I.inPair p / 8192 % 64))) else 0) = …
  rw [sum_window _ (by omega)]; /-> ⊢ ∑ l ∈ …, ↑(I.dE p j (16 * (I.inPair p / 8192 % 64) + l - 16 * (I.inPair p / 8192 % 64))) * ↑(I.dE p k (16 * (I.inPair p / 8192 % 64) + l - 16 * (I.inPair p / 8192 % 64))) = ↑(∑ l ∈ range (16 * (I.inPair p / 128 % 64)), I.dE p j l * I.dE p k l) -/ simp

lemma plane_sq (k) : ∑ i ∈ range (16 * I.inD), I.plane p k i ^ 2 = I.zSquare (I.inPair p) k := by
  simpa only [← sq, ← square_eq, Int.cast_natCast] using h.plane_mul hp k k

lemma exact_eq : I.zExact p = (∑ i ∈ range (16 * I.inD), I.entry p i ^ 2) * half (2 * I.zExp p) := by
  refine congrArg (· * _) ?_
  --> ⊢ (if I.inPair p / 4 % 4 = 1 then ↑(I.zNorm p) else ∑ j ∈ range (I.inPair p / 4 % 4), ∑ k ∈ range (I.inPair p / 4 % 4), (fun j k => (↑(I.zSquare (I.inPair p) j + I.zSquare (I.inPair p) k) - ↑(if j = k then 0 else ∑ l ∈ range (16 * (I.inPair p / 128 % 64)), zDist (I.zELane (I.inPair p) j l) (I.zELane (I.inPair p) k l) ^ 2)) * half (22 * (j + k) + 1)) j k) = ∑ i ∈ range (16 * I.inD), I.entry p i ^ 2
  split_ifs with e
  --> e : I.inPair p / 4 % 4 = 1  ⊢ ↑(I.zNorm p) = ∑ i ∈ range (16 * I.inD), I.entry p i ^ 2
  · simp [entry, e, half, h.plane_sq hp, zNorm]
  --> e : ¬I.inPair p / 4 % 4 = 1
  --> ⊢ ∑ j ∈ range (I.inPair p / 4 % 4), ∑ k ∈ range (I.inPair p / 4 % 4), (fun j k => (↑(I.zSquare (I.inPair p) j + I.zSquare (I.inPair p) k) - ↑(if j = k then 0 else ∑ l ∈ range (16 * (I.inPair p / 128 % 64)), zDist (I.zELane (I.inPair p) j l) (I.zELane (I.inPair p) k l) ^ 2)) * half (22 * (j + k) + 1)) j k = ∑ i ∈ range (16 * I.inD), I.entry p i ^ 2
  simp only [entry, sq (∑ _ ∈ _, _), sum_mul_sum, sum_comm (s := range (16 * _))]
  congr! 2 with j _ k
  --> j : ℕ;  a✝¹ : j ∈ range (I.inPair p / 4 % 4);  k : ℕ;  a✝ : k ∈ range (I.inPair p / 4 % 4)
  --> ⊢ … = ∑ x ∈ range (16 * I.inD), I.plane p j x * half (22 * j) * (I.plane p k x * half (22 * k))
  rw [ite_eq_right_iff.2 (by simp +contextual [zDist])]
  --> ⊢ (… - ↑(∑ l ∈ …, …)) * half (22 * (j + k) + 1) = …
  simp only [mul_mul_mul_comm (I.plane ..) (half _), ← sum_mul, h.plane_mul hp]
  --> ⊢ … = ↑(∑ l ∈ range (16 * (I.inPair p / 128 % 64)), I.dE p j l * I.dE p k l) * (half (22 * j) * half (22 * k))
  have s (k) := congr(($(I.square_eq p k) : ℝ))
  --> s : ∀ (k : ℕ), ↑↑(I.zSquare (I.inPair p) k) = ↑(∑ l ∈ range (16 * (I.inPair p / 128 % 64)), I.dE p k l ^ 2)
  push_cast at s
  --> s : ∀ (k : ℕ), ↑(I.zSquare (I.inPair p) k) = ∑ x ∈ range (16 * (I.inPair p / 128 % 64)), ↑(I.dE p k x) ^ 2
  push_cast [s, zDist_cast, sq_abs, ← sum_add_distrib, ← sum_sub_distrib, sum_mul, dE_eq, half]
  --> ⊢ ∑ i ∈ …, ((↑(I.zELane (I.inPair p) j i) - 536870912) ^ 2 + (↑(I.zELane (I.inPair p) k i) - 536870912) ^ 2 - (↑(I.zELane (I.inPair p) j i) - ↑(I.zELane (I.inPair p) k i)) ^ 2) * (1 / 2) ^ (22 * (j + k) + 1) = ∑ i ∈ …, (↑(I.zELane (I.inPair p) j i) - 536870912) * (↑(I.zELane (I.inPair p) k i) - 536870912) * ((1 / 2) ^ (22 * j) * (1 / 2) ^ (22 * k))
  congr! 1; /-> a✝ : x✝ ∈ range (16 * (I.inPair p / 128 % 64))  ⊢ ((↑(I.zELane (I.inPair p) j x✝) - 536870912) ^ 2 + (↑(I.zELane (I.inPair p) k x✝) - 536870912) ^ 2 - (↑(I.zELane (I.inPair p) j x✝) - ↑(I.zELane (I.inPair p) k x✝)) ^ 2) * (1 / 2) ^ (22 * (j + k) + 1) = (↑(I.zELane (I.inPair p) j x✝) - 536870912) * (↑(I.zELane (I.inPair p) k x✝) - 536870912) * … -/ ring

/-- The later planes hardly matter. -/
lemma entry_sub : Le 2 (16 * I.inD) (fun i => I.entry p i - I.plane p 0 i) 256 := by
  obtain ⟨n, e⟩ := Nat.exists_eq_add_one.2 (h.pair hp).2.1
  --> n : ℕ;  e : I.inPair p / 4 % 4 = n + 1
  have b (k) (hk : k ∈ range n) : Le 2 (16 * I.inD) (I.plane p (k + 1)) 𝐎 := by
    simp only [le_iff, sq_abs, h.plane_sq hp]
    --> ⊢ 0 ≤ 536870912 ∧ ↑(I.zSquare (I.inPair p) (k + 1)) ≤ 536870912 ^ 2
    exact ⟨by simp, mod_cast (h.pair hp).2.2.2.2.2.2.1 (k + 1) (by simpa [e] using hk)⟩
  refine (Le.sum fun k hk => (b k hk).scale (half_nonneg (22 * (k + 1)))).congr (by simp [entry, e, sum_range_succ', half]) ?_
  --> ⊢ ∑ i ∈ range n, 536870912 * half (22 * (i + 1)) ≤ 256
  grw [sum_le_card_nsmul _ _ 128 fun k _ => by grw [half_anti (show 22 ≤ _ by omega)]; norm_num [half], card_range, show n ≤ 2 by omega]
  --> ⊢ 2 • 128 ≤ 256
  norm_num

lemma part_le (ht : t < 2) (p0 : p ≠ 0) : √(∑ i ∈ I.bonds t, I.entry p i ^ 2) ≤ I.zPart (2 * p + t) * 16384 := by
  have D : 0 < 16 * I.inD := by simpa using h.all.1.2.1
  have s : I.bonds t ⊆ range (16 * I.inD) := by unfold bonds; /-> ⊢ (if t % 2 = 0 then {0} else Ico 1 (16 * I.inD)) ⊆ range (16 * I.inD) -/ split <;> simp [subset_iff, D]
  have l := Le.sqrt_sub (f := fun i => if i ∈ I.bonds t then I.entry p i else 0) (g := fun i => if i ∈ I.bonds t then I.plane p 0 i else 0) <|
    (h.entry_sub hp).mono (fun i _ => by split <;> simp) le_rfl
  --> l : |√(∑ s ∈ range (16 * I.inD), (if s ∈ I.bonds t then I.entry p s else 0) ^ 2) - √(∑ s ∈ range (16 * I.inD), (if s ∈ I.bonds t then I.plane p 0 s else 0) ^ 2)| ≤ 256
  simp only [ite_pow, zero_pow two_ne_zero, sum_ite_mem, inter_eq_right.2 s, abs_le] at l
  --> l : -256 ≤ √(∑ x ∈ I.bonds t, I.entry p x ^ 2) - √(∑ x ∈ I.bonds t, I.plane p 0 x ^ 2) ∧ √(∑ x ∈ I.bonds t, I.entry p x ^ 2) - √(∑ x ∈ I.bonds t, I.plane p 0 x ^ 2) ≤ 256
  have d (x : ℕ) : (256 + x : ℝ) ≤ ((16768 + x) / 16384 : ℕ) * 16384 := by norm_cast; /-> ⊢ 256 + x ≤ (16768 + x) / 16384 * 16384 -/ omega
  simp only [zPart, mul_comm 2 p, index ht]
  grw [if_neg (by omega), ← d, sub_le_iff_le_add.1 l.2, add_le_add_iff_left]
  generalize he : @ite ℕ (_ ∧ _) (_) (zDist _ _) 0 = e
  --> e : ℕ
  --> he : (if I.inPair p / 8192 % 64 = 0 ∧ 0 < I.inPair p / 128 % 64 then zDist (I.zELane (I.inPair p) 0 0) 536870912 else 0) = e
  --> ⊢ √(∑ x ∈ I.bonds t, I.plane p 0 x ^ 2) ≤ ↑(if t = 0 then e else zSqrt (I.zNorm p - e * e))
  have : |I.plane p 0 0| = e := by simp +contextual [← he, plane, apply_ite abs, zDist_cast, dE_eq]; congr 1; /-> ⊢ (I.inPair p / 8192 % 64 = 0 ∧ (0 < I.inPair p / 8192 % 64 ∨ 0 < I.inPair p / 128 % 64)) = (I.inPair p / 8192 % 64 = 0 ∧ 0 < I.inPair p / 128 % 64) -/ simp +contextual
  replace this : I.plane p 0 0 ^ 2 = e ^ 2 := by rw [← this, sq_abs]
  have n := h.plane_sq hp 0
  --> n : ∑ i ∈ range (16 * I.inD), I.plane p 0 i ^ 2 = ↑(I.zSquare (I.inPair p) 0)
  rw [sum_first D, sum_singleton, ← zNorm] at n
  --> n : I.plane p 0 0 ^ 2 + ∑ α ∈ Ico 1 (16 * I.inD), I.plane p 0 α ^ 2 = ↑(I.zNorm p)
  have z := Nat.le_add_of_sub_le (le_zSqrt (I.zNorm p - e * e))
  --> z : I.zNorm p ≤ zSqrt (I.zNorm p - e * e) ^ 2 + e * e
  rify at z
  --> z : ↑(I.zNorm p) ≤ ↑(zSqrt (I.zNorm p - e * e)) ^ 2 + ↑e * ↑e
  rw [sqrt_le_left (Nat.cast_nonneg _), bonds, Nat.mod_eq_of_lt ht]
  --> ⊢ ∑ x ∈ if t = 0 then {0} else Ico 1 (16 * I.inD), I.plane p 0 x ^ 2 ≤ … ^ 2
  split; simp [this]; /-> h✝ : ¬t = 0  ⊢ ∑ x ∈ Ico 1 (16 * I.inD), I.plane p 0 x ^ 2 ≤ ↑(zSqrt (I.zNorm p - e * e)) ^ 2 -/ linarith only [n, z, this]
end

section
include ht

lemma M_le (ha : a < I.zN) (hb : b < I.zN) : √(∑ i ∈ I.bonds t, I.fam t i a b ^ 2) ≤ I.zM ((t * I.zN + a) * I.zN + b) * half 24 := by
  have i := index (show a * I.zN + b < I.zN * I.zN by nlinarith only [ha, hb]) t
  --> i : (t * (I.zN * I.zN) + (a * I.zN + b)) / (I.zN * I.zN) = t ∧ (t * (I.zN * I.zN) + (a * I.zN + b)) % (I.zN * I.zN) = a * I.zN + b
  rw [← add_assoc, ← mul_assoc, ← add_mul] at i
  --> i : ((t * I.zN + a) * I.zN + b) / (I.zN * I.zN) = t ∧ ((t * I.zN + a) * I.zN + b) % (I.zN * I.zN) = a * I.zN + b
  simp only [zM, i, index ha, index hb]
  --> ⊢ … ≤ ↑(if I.zSlot (a * I.zN + b) = 0 then 0 else (if t = 2 then I.zSize (I.zSlot (a * I.zN + b)) / 8796093022208 + 1 else I.zPart (2 * I.zSlot (a * I.zN + b) + t)) * (I.zInv a * I.zInv b / 64 + 1) / zPow (I.zExp (I.zSlot (a * I.zN + b)) + 2) + 1) * half 24
  split <;> rename_i e
  --> e : I.zSlot (a * I.zN + b) = 0  ⊢ √(∑ i ∈ I.bonds t, I.fam t i a b ^ 2) ≤ ↑0 * half 24
  · simp [fam, norm, G, zE, h.entry_zero e]
  --> e : ¬I.zSlot (a * I.zN + b) = 0  ⊢ … ≤ ↑(… + 1) * half 24
  have := half_pos 24
  --> this : 0 < half 24
  have := half_pos (I.zExp (I.zSlot (a * I.zN + b)) + 2)
  --> this : 0 < half (I.zExp (I.zSlot (a * I.zN + b)) + 2)
  have d (x k : ℕ) : (x / k : ℝ) ≤ (x / k + 1 : ℕ) := by grw [Nat.lt_floor_add_one (x / k : ℝ), Nat.floor_div_eq_div]; /-> ⊢ ↑(x / k) + 1 ≤ ↑(x / k + 1) -/ simp
  grw [Nat.cast_succ, ← le_div_zPow, Nat.cast_mul, ← d _ 64]
  --> ⊢ … ≤ ↑… * (↑(I.zInv a * I.zInv b) / ↑64) * half … * half 24
  split <;> rename_i k
  --> k : t = 2  ⊢ … ≤ ↑(… + 1) * (↑(I.zInv a * I.zInv b) / ↑64) * … * half 24
  · subst k
    --> ht : 2 < 3
    --> i : ((2 * I.zN + a) * I.zN + b) / (I.zN * I.zN) = 2 ∧ ((2 * I.zN + a) * I.zN + b) % (I.zN * I.zN) = a * I.zN + b
    --> ⊢ √(∑ i ∈ I.bonds 2, I.fam 2 i a b ^ 2) ≤ …
    have l := (h.norm_le (h.slot_lt (a * I.zN + b))).1.scale (div_nonneg (half_nonneg (17 + I.zScale (I.zSlot (a * I.zN + b)) 0)) (sqrt_nonneg (I.zC a * I.zC b)))
    --> l : Le 4 I.inQ (fun x => I.true' (I.zSlot (a * I.zN + b)) x * (half (17 + I.zScale (I.zSlot (a * I.zN + b)) 0) / √(I.zC a * I.zC b))) (↑(I.zSize (I.zSlot (a * I.zN + b))) * (half (17 + I.zScale (I.zSlot (a * I.zN + b)) 0) / √(I.zC a * I.zC b)))
    grw [bonds, if_pos rfl, sum_singleton, sqrt_sq (I.G_le a b).nonneg, ← d]
    --> ⊢ I.fam 2 0 a b ≤ ↑(I.zSize (I.zSlot (a * I.zN + b))) / ↑8796093022208 * (↑(I.zInv a * I.zInv b) / ↑64) * … * half 24
    refine l.mono (fun s hs => ?_) ?_
    --> s : ℕ;  hs : s < I.inQ
    --> ⊢ |I.G a b s| ≤ |I.true' (I.zSlot (a * I.zN + b)) s * (half (17 + I.zScale (I.zSlot (a * I.zN + b)) 0) / √(I.zC a * I.zC b))|
    · rw [mul_div, ← h.H_eq ha (not_le.1 fun x => e (slot_zero hb x))]; /-> ⊢ |I.G a b s| ≤ |I.H a b s / √(I.zC a * I.zC b)| -/ simp [G, H, sign, zE, mul_div, ← sum_div, abs_div]
    --> ⊢ ↑(I.zSize (I.zSlot (a * I.zN + b))) * (half (17 + I.zScale (I.zSlot (a * I.zN + b)) 0) / √(I.zC a * I.zC b)) ≤ …
    grw [sqrt_mul (I.c_pos a).le, div_eq_mul_inv, mul_inv, half, inv_le, inv_le]
    --> ⊢ ↑(I.zSize (I.zSlot (a * I.zN + b))) * ((1 / 2) ^ … * (↑(I.zInv a) / 512 * (↑(I.zInv b) / 512))) ≤ …
    generalize I.zSize _ = x
    --> x : ℕ  ⊢ ↑x * … ≤ ↑x / ↑8796093022208 * (↑(I.zInv a * I.zInv b) / ↑64) * … * half 24
    push_cast [half, zScale]; apply le_of_eq; /-> ⊢ ↑x * ((1 / 2) ^ (17 + (I.zExp (I.zSlot (a * I.zN + b)) + 40 + 0 * I.zDrop (I.zLevels (I.zSlot (a * I.zN + b)) - 1))) * …) = ↑x / 8796093022208 * (↑(I.zInv a) * ↑(I.zInv b) / 64) * (1 / 2) ^ … * (1 / 2) ^ 24 -/ ring
  --> k : ¬t = 2
  --> ⊢ … ≤ ↑(I.zPart (2 * I.zSlot (a * I.zN + b) + t)) * (↑(I.zInv a * I.zInv b) / ↑64) * … * half 24
  simp only [fam, if_neg k, zE, entry_eq, div_pow, mul_pow, ← sum_div, ← sum_mul, sqrt_div' _ (sq_nonneg _), sqrt_mul' _ (sq_nonneg _), sqrt_sq, half_nonneg, sqrt_nonneg]
  --> ⊢ √(∑ i ∈ I.bonds t, I.entry (I.zSlot (a * I.zN + b)) i ^ 2) * half (28 + I.zExp (I.zSlot (a * I.zN + b))) / √(I.zC a * I.zC b) ≤ …
  grw [sqrt_mul (I.c_pos a).le, div_eq_mul_inv, mul_inv, half, inv_le, inv_le, h.part_le (h.slot_lt _) (by clear * - k ht; omega) e]
  --> ⊢ … * 16384 * (1 / 2) ^ (28 + I.zExp (I.zSlot (a * I.zN + b))) * (↑(I.zInv a) / 512 * (↑(I.zInv b) / 512)) ≤ ↑(I.zPart (2 * I.zSlot (a * I.zN + b) + t)) * (↑(I.zInv a * I.zInv b) / ↑64) * … * half 24
  push_cast [half]; apply le_of_eq; /-> ⊢ … = … * (↑(I.zInv a) * ↑(I.zInv b) / 64) * (1 / 2) ^ … * (1 / 2) ^ 24 -/ ring

lemma image_le (ha : a < I.zN) (u : ℕ → ℕ) : ∑ b ∈ Ico 1 I.zN, bulk (I.fam t) (I.bonds t) a b * u b ≤
    (∑ b ∈ range (16 * I.inLen a - 1), I.zM ((t * I.zN + a) * I.zN + (1 + b)) * u (1 + b) : ℕ) * half 24 := by
  have n : 16 * I.inLen a ≤ I.zN := Nat.mul_le_mul_left _ (h.row ha).1
  rw [sum_Ico_eq_sum_range, ← sum_cut (Nat.sub_le_sub_right n 1) fun b _ _ => by
    --> b : ℕ;  x✝¹ : b < I.zN - 1;  x✝ : 16 * I.inLen a - 1 ≤ b
    --> ⊢ bulk (I.fam t) (I.bonds t) a (1 + b) * ↑(u (1 + b)) = 0
    simp [bulk, fam, norm, G, zE, h.entry_zero (slot_zero (a := a) (c := 1 + b) (by omega) (by omega))], Nat.cast_sum, sum_mul]
  --> ⊢ ∑ k ∈ range (16 * I.inLen a - 1), bulk (I.fam t) (I.bonds t) a (1 + k) * ↑(u (1 + k)) ≤ ∑ i ∈ range (16 * I.inLen a - 1), ↑(I.zM ((t * I.zN + a) * I.zN + (1 + i)) * u (1 + i)) * half 24
  refine sum_le_sum fun b hb => ?_
  --> b : ℕ;  hb : b ∈ range (16 * I.inLen a - 1)
  --> ⊢ bulk (I.fam t) (I.bonds t) a (1 + b) * ↑(u (1 + b)) ≤ ↑(I.zM ((t * I.zN + a) * I.zN + (1 + b)) * u (1 + b)) * half 24
  grw [bulk, h.M_le ht ha (by simp at hb; omega), Nat.cast_mul, mul_right_comm]

lemma frob (l n) (hn : l + n ≤ I.zN) : Op (I.fam t) (I.bonds t) {0} (Ico l (l + n)) (I.zFrob (t * I.zN * I.zN + l) n) ∧
    Op (I.fam t) (I.bonds t) (Ico l (l + n)) {0} (I.zFrob (t * I.zN * I.zN + l) n) := by
  have : √(∑ i ∈ I.bonds t, ∑ b ∈ Ico l (l + n), I.fam t i 0 b ^ 2) ≤ I.zFrob (t * I.zN * I.zN + l) n := by
    rw [sqrt_le_left (I.frob_sq ..).1, (I.frob_sq ..).2, sum_comm, sum_Ico_eq_sum_range, Nat.add_sub_cancel_left]
    --> ⊢ ∑ k ∈ range n, ∑ x ∈ I.bonds t, I.fam t x 0 (l + k) ^ 2 ≤ ∑ b ∈ range n, (↑(I.zM (t * I.zN * I.zN + l + b)) * half 24) ^ 2
    refine sum_le_sum fun b hb => ?_
    --> b : ℕ;  hb : b ∈ range n
    --> ⊢ ∑ x ∈ I.bonds t, I.fam t x 0 (l + b) ^ 2 ≤ (↑(I.zM (t * I.zN * I.zN + l + b)) * half 24) ^ 2
    rw [mem_range] at hb
    --> hb : b < n
    rw [add_assoc]
    --> ⊢ ∑ x ∈ I.bonds t, I.fam t x 0 (l + b) ^ 2 ≤ (↑(I.zM (t * I.zN * I.zN + (l + b))) * half 24) ^ 2
    exact (sqrt_le_iff.1 (h.M_le ht (by omega) (by omega))).2
  refine ⟨.of_frob (by simpa), .of_frob (this.trans_eq' ?_)⟩
  --> ⊢ √(∑ i ∈ I.bonds t, ∑ b ∈ Ico l (l + n), I.fam t i 0 b ^ 2) = √(∑ i ∈ I.bonds t, ∑ α ∈ Ico l (l + n), ∑ β ∈ {0}, I.fam t i α β ^ 2)
  congr! 3 with i _ b hb
  --> i : ℕ;  a✝ : i ∈ I.bonds t;  b : ℕ;  hb : b ∈ Ico l (l + n)
  --> ⊢ I.fam t i 0 b ^ 2 = ∑ β ∈ {0}, I.fam t i b β ^ 2
  rw [mem_Ico] at hb
  --> hb : l ≤ b ∧ b < l + n
  rw [sum_singleton, fam_symm] <;> omega

lemma schur : Op (I.fam t) (I.bonds t) (Ico 1 I.zN) (Ico 1 I.zN) (I.zSchur t) := by
  unfold zSchur
  --> ⊢ Op (I.fam t) (I.bonds t) (Ico 1 I.zN) (Ico 1 I.zN) (have u := fun a => I.zU ((t + 9) * I.zN + a) + 1; rexp (log (1 + ∑ a ∈ range (I.zN - 1), (↑(∑ b ∈ range (16 * I.inLen (1 + a) - 1), I.zM ((t * I.zN + (1 + a)) * I.zN + (1 + b)) * u (1 + b)) / ↑(u (1 + a))) ^ 1024) / 1024) * half 24)
  extract_lets u
  --> u : ℕ → ℕ  ⊢ Op (I.fam t) (I.bonds t) (Ico 1 I.zN) (Ico 1 I.zN) (… * half 24)
  have u0 (a) : (0 : ℝ) < u a := by positivity
  refine .of_schur (u ·) (mul_nonneg (exp_nonneg _) (half_nonneg _)) u0
    (fun a ha b hb => by simp [bulk, I.fam_symm _ _ (mem_Ico.1 ha).2 (mem_Ico.1 hb).2]) fun a ha => ?_
  --> a : ℕ;  ha : a ∈ Ico 1 I.zN
  --> ⊢ ∑ β ∈ Ico 1 I.zN, bulk (I.fam t) (I.bonds t) a β * ↑(u β) ≤ … * half 24 * ↑(u a)
  rw [mem_Ico] at ha
  --> ha : 1 ≤ a ∧ a < I.zN
  obtain ⟨a, rfl⟩ := exists_add_of_le ha.1
  --> ha : 1 ≤ 1 + a ∧ 1 + a < I.zN
  --> ⊢ ∑ β ∈ Ico 1 I.zN, bulk (I.fam t) (I.bonds t) (1 + a) β * ↑(u β) ≤ … * ↑(u (1 + a))
  have := half_pos 24
  --> this : 0 < half 24
  refine le_trans ?_ (mul_le_mul_of_nonneg_right (mul_le_mul_of_nonneg_right (soft_max (a := a) _ (by omega) fun _ => by positivity) this.le) (u0 _).le)
  --> ⊢ … ≤ … / ↑(u (1 + a)) * half 24 * ↑(u (1 + a))
  rw [mul_right_comm, div_mul_cancel₀ _ (u0 _).ne']
  --> ⊢ … ≤ … * half 24
  exact h.image_le ht ha.2 u
end

lemma joint_row (ha : 1 + a < I.zN) (hn : 1 + n ≤ I.zN) : ∑ b ∈ Ico 1 I.zN, |I.zE 0 (1 + a) b| * I.zPerron b + gramRow (I.fam 1) (I.bonds 1) {0} (Ico 1 I.zN) (I.zPerron ·) (1 + a) +
    0.8 * gramRow (I.fam 1) (I.bonds 1) (Ico 1 I.zN) (Ico 1 I.zN) (I.zPerron ·) (1 + a) ≤ I.zJointRow a n := by
  have t : 1 < 3 := by simp
  have l {t a} (ht : t < 3) (ha : a < I.zN) : _ ≤ (I.zImage (t * I.zN + a) : ℝ) := (h.image_le ht ha I.zPerron).trans (by
    --> ha✝ : 1 + a✝ < I.zN;  t : ℕ;  ht : t < 3;  ha : a < I.zN
    --> ⊢ ↑(∑ b ∈ range (16 * I.inLen a - 1), I.zM ((t * I.zN + a) * I.zN + (1 + b)) * I.zPerron (1 + b)) * half 24 ≤ ↑(I.zImage (t * I.zN + a))
    grw [le_div_zPow, zImage, (index ha t).2, Nat.cast_succ]; /-> ⊢ ↑(… / zPow 24) + 1 ≤ ↑((∑ b ∈ range (16 * I.inLen a - 1), I.zM ((t * I.zN + a) * I.zN + (1 + b)) * I.zPerron (1 + b)) / 16777216) + 1 -/ rfl)
  --> l : ∀ {t a : ℕ}, t < 3 → a < I.zN → ∑ b ∈ Ico 1 I.zN, bulk (I.fam t) (I.bonds t) a b * ↑(I.zPerron b) ≤ ↑(I.zImage (t * I.zN + a))
  rw [zJointRow, add_assoc (I.zImage _ : ℝ), mul_assoc 0.8]
  --> ⊢ … ≤ ↑(I.zImage (1 + a)) + (∑ b ∈ range n, I.zGram a b * ↑(I.zPerron (1 + b)) + half 48 * ↑(I.zM (I.zN * I.zN + (1 + a))) * ↑(∑ b ∈ range (I.zN - (1 + n)), I.zM (I.zN * I.zN + (1 + n + b)) * I.zPerron (1 + n + b))) + 0.8 * (half 24 * ↑(∑ b ∈ range (16 * I.inLen (1 + a) - 1), I.zM ((I.zN + (1 + a)) * I.zN + (1 + b)) * I.zImage (I.zN + (1 + b))))
  gcongr ?_ + ?_ + _ * ?_
  --> ⊢ ∑ b ∈ Ico 1 I.zN, |I.zE 0 (1 + a) b| * ↑(I.zPerron b) ≤ ↑(I.zImage (1 + a))
  · simpa [bulk, bonds, fam, sqrt_sq_eq_abs] using l three_pos ha
  --> ⊢ gramRow (I.fam 1) (I.bonds 1) {0} (Ico 1 I.zN) (fun x => ↑(I.zPerron x)) (1 + a) ≤ ∑ b ∈ range n, I.zGram a b * ↑(I.zPerron (1 + b)) + half 48 * ↑(I.zM (I.zN * I.zN + (1 + a))) * ↑(∑ b ∈ range (I.zN - (1 + n)), I.zM (I.zN * I.zN + (1 + n + b)) * I.zPerron (1 + n + b))
  · rw [gramRow, ← sum_Ico_consecutive _ le_self_add hn]
    --> ⊢ ∑ i ∈ Ico 1 (1 + n), |∑ i_1 ∈ I.bonds 1, ∑ α ∈ {0}, I.fam 1 i_1 α (1 + a) * I.fam 1 i_1 α i| * ↑(I.zPerron i) + ∑ i ∈ Ico (1 + n) I.zN, |∑ i_1 ∈ I.bonds 1, ∑ α ∈ {0}, I.fam 1 i_1 α (1 + a) * I.fam 1 i_1 α i| * ↑(I.zPerron i) ≤ …
    refine add_le_add (by simp [sum_Ico_eq_sum_range, zGram, zHead, bonds, fam]) ((gramRow_le _ (by simp)).trans ?_)
    --> ⊢ ∑ α ∈ {0}, bulk (I.fam 1) (I.bonds 1) α (1 + a) * ∑ γ ∈ Ico (1 + n) I.zN, bulk (I.fam 1) (I.bonds 1) α γ * ↑(I.zPerron γ) ≤ …
    simp only [sum_singleton, sum_Ico_eq_sum_range, Nat.cast_sum, mul_sum, bulk]
    --> ⊢ ∑ i ∈ range (I.zN - (1 + n)), √(∑ i ∈ I.bonds 1, I.fam 1 i 0 (1 + a) ^ 2) * (√(∑ i_1 ∈ I.bonds 1, I.fam 1 i_1 0 (1 + n + i) ^ 2) * ↑(I.zPerron (1 + n + i))) ≤ ∑ i ∈ range (I.zN - (1 + n)), … * ↑(I.zM (I.zN * I.zN + (1 + n + i)) * I.zPerron (1 + n + i))
    gcongr 1 with b hb
    --> b : ℕ;  hb : b ∈ range (I.zN - (1 + n))
    --> ⊢ … * (√(∑ i ∈ I.bonds 1, I.fam 1 i 0 (1 + n + b) ^ 2) * ↑(I.zPerron (1 + n + b))) ≤ … * ↑(I.zM (I.zN * I.zN + (1 + n + b)) * I.zPerron (1 + n + b))
    have := half_pos 24
    --> this : 0 < half 24
    grw [h.M_le t ha.pos ha, h.M_le t ha.pos (by simp at hb; omega), half_add 24 24]
    --> ⊢ ↑(I.zM ((1 * I.zN + 0) * I.zN + (1 + a))) * half 24 * (↑(I.zM ((1 * I.zN + 0) * I.zN + (1 + n + b))) * half 24 * ↑(I.zPerron (1 + n + b))) ≤ half 24 * half 24 * ↑(I.zM (I.zN * I.zN + (1 + a))) * …
    apply le_of_eq; push_cast [one_mul]; /-> ⊢ ↑(I.zM ((I.zN + 0) * I.zN + (1 + a))) * half 24 * (↑(I.zM ((I.zN + 0) * I.zN + (1 + n + b))) * half 24 * ↑(I.zPerron (1 + n + b))) = … * (↑(I.zM (I.zN * I.zN + (1 + n + b))) * ↑(I.zPerron (1 + n + b))) -/ ring
  --> ⊢ … ≤ half 24 * …
  have k := h.image_le t ha (I.zImage <| I.zN + ·)
  --> k : ∑ b ∈ Ico 1 I.zN, bulk (I.fam 1) (I.bonds 1) (1 + a) b * ↑(I.zImage (I.zN + b)) ≤ ↑(∑ b ∈ range (16 * I.inLen (1 + a) - 1), I.zM ((1 * I.zN + (1 + a)) * I.zN + (1 + b)) * I.zImage (I.zN + (1 + b))) * half 24
  rw [one_mul] at k
  --> k : … ≤ ↑(∑ b ∈ range (16 * I.inLen (1 + a) - 1), I.zM ((I.zN + (1 + a)) * I.zN + (1 + b)) * I.zImage (I.zN + (1 + b))) * half 24
  grw [mul_comm (half 24), ← k, gramRow_le _ (by simp)]
  --> ⊢ ∑ α ∈ Ico 1 I.zN, bulk (I.fam 1) (I.bonds 1) α (1 + a) * ∑ γ ∈ Ico 1 I.zN, bulk (I.fam 1) (I.bonds 1) α γ * ↑(I.zPerron γ) ≤ ∑ b ∈ Ico 1 I.zN, bulk (I.fam 1) (I.bonds 1) (1 + a) b * ↑(I.zImage (I.zN + b))
  refine sum_le_sum fun b hb => ?_
  --> b : ℕ;  hb : b ∈ Ico 1 I.zN
  --> ⊢ bulk (I.fam 1) (I.bonds 1) b (1 + a) * ∑ γ ∈ Ico 1 I.zN, bulk (I.fam 1) (I.bonds 1) b γ * ↑(I.zPerron γ) ≤ …
  simp only [bulk.eq_1 _ _ b (1 + a), I.fam_symm _ _ (mem_Ico.1 hb).2 ha]
  --> ⊢ √(∑ x ∈ I.bonds 1, I.fam 1 x (1 + a) b ^ 2) * … ≤ …
  grw [l t (mem_Ico.1 hb).2, one_mul]; /-> ⊢ … * ↑(I.zImage (I.zN + b)) ≤ … -/ rfl

lemma joint : Joint I.zE (I.bonds 1) (Ico 1 I.zN) I.zJoint := .of_rows (I.zPerron ·) (exp_nonneg _) (fun _ ha _ hb => I.E_symm _ (mem_Ico.1 hb).2 (mem_Ico.1 ha).2) fun a ha => by
  --> ⊢ 0 < ↑(I.zPerron a) ∧ ∑ γ ∈ Ico 1 I.zN, |I.zE 0 a γ| * ↑(I.zPerron γ) + gramRow I.zE (I.bonds 1) {0} (Ico 1 I.zN) (fun x => ↑(I.zPerron x)) a + 0.8 * gramRow I.zE (I.bonds 1) (Ico 1 I.zN) (Ico 1 I.zN) (fun x => ↑(I.zPerron x)) a ≤ I.zJoint * ↑(I.zPerron a)
  have n : 16 ≤ I.zN := by have := h.all.1.2.2.2.1; rw [zN]; /-> this : 0 < I.inG  ⊢ 16 ≤ 16 * I.inG -/ omega
  have p : (0 : ℝ) < I.zPerron a := Nat.cast_pos.2 (Nat.succ_pos _)
  rw [mem_Ico] at ha
  --> ha : 1 ≤ a ∧ a < I.zN
  obtain ⟨a, rfl⟩ := exists_add_of_le ha.1
  --> ha : 1 ≤ 1 + a ∧ 1 + a < I.zN;  p : 0 < ↑(I.zPerron (1 + a))
  --> ⊢ 0 < ↑(I.zPerron (1 + a)) ∧ ∑ γ ∈ Ico 1 I.zN, |I.zE 0 (1 + a) γ| * ↑(I.zPerron γ) + gramRow I.zE (I.bonds 1) {0} (Ico 1 I.zN) (fun x => ↑(I.zPerron x)) (1 + a) + 0.8 * gramRow I.zE (I.bonds 1) (Ico 1 I.zN) (Ico 1 I.zN) (fun x => ↑(I.zPerron x)) (1 + a) ≤ I.zJoint * ↑(I.zPerron (1 + a))
  exact ⟨p, (h.joint_row ha.2 (by split <;> omega)).trans <| (div_le_iff₀ p).1 <|
    soft_max (fun a => I.zJointRow a (if a < 15 then 15 else 0) / I.zPerron (1 + a)) (by omega) fun _ => by unfold zJointRow zGram half; positivity⟩

lemma head : Op I.zE (I.bonds 1) {0} (Ico 1 I.zN) I.zRow := by
  have n : 16 ≤ I.zN := by have := h.all.1.2.2.2.1; rw [zN]; omega
  have f := (h.frob (show 1 < 3 by simp) 16 (I.zN - 16) (by omega)).1
  --> f : Op (I.fam 1) (I.bonds 1) {0} (Ico 16 (16 + (I.zN - 16))) (I.zFrob (1 * I.zN * I.zN + 16) (I.zN - 16))
  rw [one_mul, Nat.add_sub_cancel' n] at f
  --> f : Op (I.fam 1) (I.bonds 1) {0} (Ico 16 I.zN) (I.zFrob (I.zN * I.zN + 16) (I.zN - 16))
  rw [zRow, ← sq_sqrt (exp_nonneg _)]
  --> ⊢ Op I.zE (I.bonds 1) {0} (Ico 1 I.zN) √(√(rexp (log (half 1000 + ∑ a ∈ range 15, (∑ b ∈ range 15, I.zGram a b) ^ 128) / 128)) ^ 2 + I.zFrob (I.zN * I.zN + 16) (I.zN - 16) ^ 2)
  refine .append (.of_gram 1 (sqrt_nonneg _) fun a ha => ⟨one_pos, ?_⟩) f (by simp) n
  --> a : ℕ;  ha : a ∈ Ico 1 16
  --> ⊢ ∑ γ ∈ Ico 1 16, |∑ i ∈ I.bonds 1, ∑ α ∈ {0}, I.zE i α a * I.zE i α γ| * 1 γ ≤ … * 1 a
  rw [mem_Ico] at ha
  --> ha : 1 ≤ a ∧ a < 16
  obtain ⟨a, rfl⟩ := exists_add_of_le ha.1
  --> ha : 1 ≤ 1 + a ∧ 1 + a < 16
  --> ⊢ ∑ γ ∈ Ico 1 16, |∑ i ∈ I.bonds 1, ∑ α ∈ {0}, I.zE i α (1 + a) * I.zE i α γ| * 1 γ ≤ … * 1 (1 + a)
  simp only [sq_sqrt (exp_nonneg _), Pi.one_apply, mul_one]
  --> ⊢ ∑ x ∈ Ico 1 16, |∑ i ∈ I.bonds 1, ∑ α ∈ {0}, I.zE i α (1 + a) * I.zE i α x| ≤ rexp …
  exact le_of_eq_of_le (by simp [bonds, sum_Ico_eq_sum_range, zGram, zHead]) (soft_max (a := a) _ (by omega) fun _ => by unfold zGram; /-> ⊢ 0 ≤ ∑ b ∈ range 15, |∑ i ∈ range (16 * I.inD - 1), I.zHead x✝ i * I.zHead b i| -/ positivity)

theorem blocks : Blocks I.zE I.zN {0} (I.zFrob 0 1) (I.zFrob 1 (I.zN - 1)) (I.zFrob 1 (I.zN - 1)) (I.zSchur 0) ∧
    Blocks I.zE I.zN (Ico 1 (16 * I.inD)) (I.zFrob (I.zN * I.zN) 1) I.zRow (I.zFrob (I.zN * I.zN + 1) (I.zN - 1)) (I.zSchur 1) := by
  have n : 1 ≤ I.zN := by have := h.all.1.2.2.2.1; rw [zN]; /-> this : 0 < I.inG  ⊢ 1 ≤ 16 * I.inG -/ omega
  have e {t} ht := (h.frob (t := t) ht 0 1 n).1
  --> e : ∀ {t : ℕ}, t < 3 → Op (I.fam t) (I.bonds t) {0} (Ico 0 (0 + 1)) (I.zFrob (t * I.zN * I.zN + 0) 1)
  have f {t} ht := h.frob (t := t) ht 1 (I.zN - 1) (by omega)
  --> f : ∀ {t : ℕ}, t < 3 → Op (I.fam t) (I.bonds t) {0} (Ico 1 (1 + (I.zN - 1))) (I.zFrob (t * I.zN * I.zN + 1) (I.zN - 1)) ∧ Op (I.fam t) (I.bonds t) (Ico 1 (1 + (I.zN - 1))) {0} (I.zFrob (t * I.zN * I.zN + 1) (I.zN - 1))
  have e0 := e three_pos; have e1 := e (show 1 < 3 by simp); have f0 := f three_pos; have f1 := f (show 1 < 3 by simp)
  --> e0 : Op (I.fam 0) (I.bonds 0) {0} (Ico 0 (0 + 1)) (I.zFrob (0 * I.zN * I.zN + 0) 1)
  --> e1 : Op (I.fam 1) (I.bonds 1) {0} (Ico 0 (0 + 1)) (I.zFrob (1 * I.zN * I.zN + 0) 1)
  --> f0 : Op (I.fam 0) (I.bonds 0) {0} (Ico 1 (1 + (I.zN - 1))) (I.zFrob (0 * I.zN * I.zN + 1) (I.zN - 1)) ∧ Op (I.fam 0) (I.bonds 0) (Ico 1 (1 + (I.zN - 1))) {0} (I.zFrob (0 * I.zN * I.zN + 1) (I.zN - 1))
  --> f1 : Op (I.fam 1) (I.bonds 1) {0} (Ico 1 (1 + (I.zN - 1))) (I.zFrob (1 * I.zN * I.zN + 1) (I.zN - 1)) ∧ Op (I.fam 1) (I.bonds 1) (Ico 1 (1 + (I.zN - 1))) {0} (I.zFrob (1 * I.zN * I.zN + 1) (I.zN - 1))
  simp only [Nat.add_sub_cancel' n, zero_mul, one_mul, zero_add] at e0 e1 f0 f1
  --> e0 : Op (I.fam 0) (I.bonds 0) {0} (Ico 0 1) (I.zFrob 0 1)
  --> e1 : Op (I.fam 1) (I.bonds 1) {0} (Ico 0 1) (I.zFrob (I.zN * I.zN + 0) 1)
  --> f0 : Op (I.fam 0) (I.bonds 0) {0} (Ico 1 I.zN) (I.zFrob 1 (I.zN - 1)) ∧ Op (I.fam 0) (I.bonds 0) (Ico 1 I.zN) {0} (I.zFrob 1 (I.zN - 1))
  --> f1 : Op (I.fam 1) (I.bonds 1) {0} (Ico 1 I.zN) (I.zFrob (I.zN * I.zN + 1) (I.zN - 1)) ∧ Op (I.fam 1) (I.bonds 1) (Ico 1 I.zN) {0} (I.zFrob (I.zN * I.zN + 1) (I.zN - 1))
  exact ⟨⟨e0, f0.1, f0.2, h.schur three_pos⟩, e1, h.head, f1.2, h.schur (show 1 < 3 by simp)⟩

theorem gap (hθ : 0 < I.zZ01 / I.zZ00) : (I.cert q w R).Gap (I.zRate * (I.zZ01 / I.zZ00)) :=
  Cert.gap (by simp [h.all.1]) (by simp [zN, h.all.1]) hθ (fun i _ _ ha _ => I.E_symm i ha) h.blocks.1 h.blocks.2 h.joint

lemma total4 : ∑ a ∈ range I.zN, ∑ b ∈ range I.zN, I.fam 2 0 a b ^ 2 ≤ I.zTotal4 := by
  rw [zTotal4, (I.frob_sq ..).2, sum_blocks _ I.zN]
  --> ⊢ … ≤ ∑ g ∈ range I.zN, ∑ l ∈ range I.zN, (↑(I.zM (2 * I.zN * I.zN + (I.zN * g + l))) * half 24) ^ 2
  gcongr 2 with a ha b hb
  --> a : ℕ;  ha : a ∈ range I.zN;  b : ℕ;  hb : b ∈ range I.zN
  --> ⊢ I.fam 2 0 a b ^ 2 ≤ (↑(I.zM (2 * I.zN * I.zN + (I.zN * a + b))) * half 24) ^ 2
  simpa [bonds, add_mul, add_assoc, mul_comm a] using (sqrt_le_iff.1 (h.M_le (Nat.lt_succ_self 2) (mem_range.1 ha) (mem_range.1 hb))).2

theorem squares4 : ∑ b ∈ range I.zN, ∑ a ∈ range I.zN, ∑ s ∈ range I.inQ, (∑ c ∈ range I.zN, I.G a c s * I.G b c s) ^ 2 ≤ I.zSquares4 := by
  have n : 1 ≤ I.zN := by have := h.all.1.2.2.2.1; rw [zN]; omega
  have t := Nat.lt_succ_self 2
  --> t : 2 < Nat.succ 2
  have f := h.frob t 1 (I.zN - 1) (by omega)
  --> f : Op (I.fam 2) (I.bonds 2) {0} (Ico 1 (1 + (I.zN - 1))) (I.zFrob (2 * I.zN * I.zN + 1) (I.zN - 1)) ∧ Op (I.fam 2) (I.bonds 2) (Ico 1 (1 + (I.zN - 1))) {0} (I.zFrob (2 * I.zN * I.zN + 1) (I.zN - 1))
  rw [Nat.add_sub_cancel' n] at f
  --> f : Op (I.fam 2) (I.bonds 2) {0} (Ico 1 I.zN) … ∧ Op (I.fam 2) (I.bonds 2) (Ico 1 I.zN) {0} …
  refine le_trans ?_ (Cert.squares_le (C := ⟨0, 1, I.zN, 0, 0, 0, I.fam 2⟩) one_pos n ⟨(h.frob t 0 1 n).1, f.1, f.2, h.schur t⟩ (by constructor <;> simp [Op]) (by simpa using h.total4))
  simp only [sum_range_one]
  --> ⊢ … ≤ ∑ x ∈ range I.zN, ∑ x_1 ∈ range I.zN, (∑ x_2 ∈ range I.zN, I.fam 2 0 x_1 x_2 * I.fam 2 0 x x_2) ^ 2
  gcongr 2 with b _ a
  --> b : ℕ;  a✝¹ : b ∈ range I.zN;  a : ℕ;  a✝ : a ∈ range I.zN
  --> ⊢ … ≤ (∑ x ∈ range I.zN, I.fam 2 0 a x * I.fam 2 0 b x) ^ 2
  exact (sqrt_le_iff.1 (Le.sum fun c _ => (I.G_le a c).mul (I.G_le b c)).sqrt_le).2

theorem total : ∑ i ∈ range (16 * I.inD), ∑ a ∈ range I.zN, ∑ b ∈ range I.zN, I.zE i a b ^ 2 ≤ I.zTotal := by
  rw [zTotal, (I.frob_sq ..).2, mul_comm _ I.zN, sum_blocks _ I.zN, mul_comm 2, sum_blocks _ I.zN]
  --> ⊢ … ≤ ∑ g ∈ range 2, ∑ l ∈ range I.zN, ∑ l_1 ∈ range I.zN, (↑(I.zM (0 + (I.zN * (I.zN * g + l) + l_1))) * half 24) ^ 2
  trans ∑ t ∈ range 2, ∑ i ∈ I.bonds t, ∑ a ∈ range I.zN, ∑ b ∈ range I.zN, I.zE i a b ^ 2
  --> ⊢ … ≤ ∑ t ∈ range 2, ∑ i ∈ I.bonds t, ∑ a ∈ range I.zN, ∑ b ∈ range I.zN, I.zE i a b ^ 2
  · rw [sum_first (by simpa using h.all.1.2.1)]; /-> ⊢ ∑ α ∈ {0}, ∑ a ∈ range I.zN, ∑ b ∈ range I.zN, I.zE α a b ^ 2 + ∑ α ∈ Ico 1 (16 * I.inD), ∑ a ∈ range I.zN, ∑ b ∈ range I.zN, I.zE α a b ^ 2 ≤ … -/ simp [sum_range_succ, bonds]
  --> ⊢ ∑ t ∈ range 2, ∑ i ∈ I.bonds t, … ≤ …
  simp only [sum_comm (s := I.bonds _), zero_add, mul_comm I.zN]
  --> ⊢ ∑ x ∈ range 2, ∑ x_1 ∈ range I.zN, ∑ y ∈ range I.zN, ∑ x ∈ I.bonds x, I.zE x x_1 y ^ 2 ≤ ∑ x ∈ range 2, ∑ x_1 ∈ range I.zN, ∑ x_2 ∈ range I.zN, (↑(I.zM ((x * I.zN + x_1) * I.zN + x_2)) * half 24) ^ 2
  gcongr 3 with t ht a ha b hb
  --> t : ℕ;  ht : t ∈ range 2;  a : ℕ;  ha : a ∈ range I.zN;  b : ℕ;  hb : b ∈ range I.zN
  --> ⊢ ∑ x ∈ I.bonds t, I.zE x a b ^ 2 ≤ (↑(I.zM ((t * I.zN + a) * I.zN + b)) * half 24) ^ 2
  rw [mem_range] at *
  --> ht : t < 2;  ha : a < I.zN;  hb : b < I.zN
  simpa only [fam, if_neg ht.ne] using (sqrt_le_iff.1 (h.M_le (Nat.lt_succ_of_lt ht) ha hb)).2

theorem Z01_eq : (I.cert q w R).Z01 = I.zZ01 := by
  trans ∑ a ∈ range I.zN, ∑ b ∈ range I.zN, I.zC b * I.zExact (I.zSlot (a * I.zN + b)) * (I.zC a * half 56)
  swap
  --> ⊢ ∑ a ∈ range I.zN, ∑ b ∈ range I.zN, I.zC b * I.zExact (I.zSlot (a * I.zN + b)) * (I.zC a * half 56) = I.zZ01
  · rw [sum_triangle fun a ha b hb => by rw [slot_symm ha ((mem_range.1 hb).trans ha)]; ring, zZ01, sum_mul]
    --> ⊢ ∑ a ∈ range I.zN, (I.zC a * I.zExact (I.zSlot (a * I.zN + a)) * (I.zC a * half 56) + 2 * ∑ b ∈ range a, …) = ∑ i ∈ range I.zN, I.zC i * (I.zC i * I.zExact (I.zSlot (i * I.zN + i)) + 2 * ∑ b ∈ range (min i (16 * I.inLen i)), I.zC b * I.zExact (I.zSlot (i * I.zN + b))) * half 56
    congr! 1 with a ha
    --> a : ℕ;  ha : a ∈ range I.zN
    --> ⊢ … + … = I.zC a * (I.zC a * I.zExact (I.zSlot (a * I.zN + a)) + 2 * ∑ b ∈ range (min a (16 * I.inLen a)), I.zC b * I.zExact (I.zSlot (a * I.zN + b))) * half 56
    rw [← sum_mul, sum_cut (min_le_left a _) fun b x y => ?_]; /-> ⊢ … + 2 * ((∑ i ∈ range a, I.zC i * I.zExact (I.zSlot (a * I.zN + i))) * (I.zC a * half 56)) = I.zC a * (… + 2 * ∑ k ∈ range a, I.zC k * I.zExact (I.zSlot (a * I.zN + k))) * half 56 -/ ring
    --> b : ℕ;  x : b < a;  y : min a (16 * I.inLen a) ≤ b  ⊢ I.zC b * I.zExact (I.zSlot (a * I.zN + b)) = 0
    rw [h.exact_eq (h.slot_lt _), slot_zero (x.trans (mem_range.1 ha)) (by omega)]
    --> ⊢ I.zC b * ((∑ i ∈ range (16 * I.inD), I.entry 0 i ^ 2) * half (2 * I.zExp 0)) = 0
    simp [entry, plane, h.all.2.1, ← Set.mem_Ico]
  --> ⊢ (I.cert q w R).Z01 = ∑ a ∈ range I.zN, ∑ b ∈ range I.zN, I.zC b * I.zExact (I.zSlot (a * I.zN + b)) * (I.zC a * half 56)
  simp only [Cert.Z01, Cert.rows, Cert.Y, cert, sum_product, sum_comm (s := range (16 * I.inD)), h.exact_eq (h.slot_lt _), mul_sum, sum_mul, zE, entry_eq, mul_pow, div_pow, half]
  congr! 3 with a _ b
  --> a : ℕ;  a✝² : a ∈ range I.zN;  b : ℕ;  a✝¹ : b ∈ range I.zN;  a✝ : x✝ ∈ range (16 * I.inD)
  --> ⊢ I.zC a ^ 2 * (I.entry (I.zSlot (a * I.zN + b)) x✝ ^ 2 * ((1 ^ (28 + I.zExp (I.zSlot (a * I.zN + b)))) ^ 2 / (2 ^ (28 + I.zExp (I.zSlot (a * I.zN + b)))) ^ 2) / √(I.zC a * I.zC b) ^ 2) * I.zC b ^ 2 = I.zC b * (I.entry (I.zSlot (a * I.zN + b)) x✝ ^ 2 * (1 ^ (2 * I.zExp (I.zSlot (a * I.zN + b))) / 2 ^ (2 * I.zExp (I.zSlot (a * I.zN + b))))) * (I.zC a * (1 ^ 56 / 2 ^ 56))
  have := I.c_pos a; have := I.c_pos b
  --> this✝ : 0 < I.zC a;  this : 0 < I.zC b
  rw [sq_sqrt (by positivity)]; /-> ⊢ I.zC a ^ 2 * (… / (I.zC a * I.zC b)) * I.zC b ^ 2 = … -/ field

end Ok
end In
end
end Ising.Sums
end

section -- Pass.Logs
/-! Logarithms, and the norms that they bound. -/

namespace Ising.Pass
open Finset Real Sums
set_option maxHeartbeats 200000
noncomputable section

def pw (e : ℤ) : ℝ := exp (e * log 2 / 64)

def val (e : ℕ) : ℝ := pw (e - 16384)

scoped macro "signs" : tactic => `(tactic| ((try simp only [half, val, pw]); positivity))

scoped macro_rules | `(tactic| gcongr_discharger) => `(tactic| signs)

@[simp] lemma pw_pos (e) : 0 < pw e := exp_pos _

@[simp] lemma val_pos (e) : 0 < val e := exp_pos _

lemma pw_mul (e k) : pw e * pw k = pw (e + k) := by simp [pw, ← exp_add, add_mul, add_div]

lemma pw_pow (e) (n : ℕ) : pw e ^ n = pw (n * e) := by simp [pw, ← exp_nat_mul, mul_div, mul_assoc]

lemma pw_le {e k} : pw e ≤ pw k ↔ e ≤ k := by simp [pw, mul_div_assoc, log_pos]

lemma two_pow_eq (n : ℕ) : 2 ^ n = pw (64 * n) := by simp [pw, mul_assoc, exp_nat_mul, exp_log]

lemma half_pw (n) : half n = pw (-(64 * n)) := by simp [half_eq, two_pow_eq, pw, neg_div, exp_neg]

scoped macro "logs" : tactic => `(tactic| first | with_reducible rfl | (simp only [val, half_pw, two_pow_eq, pw_mul, pw_pow, pw_le]; omega))

lemma mant_near (e : ℕ) : (512 ≤ y_mant e ∧ y_mant e ≤ 1024) ∧ y_mant e * 2 ^ (e / 64) ≤ pw (e + 576) ∧
    pw (e + 575) ≤ y_mant e * 2 ^ (e / 64) ∧ pw (e + 576) ≤ (y_mant e + 2 : ℕ) * 2 ^ (e / 64) := by
  have h : ∀ r < 64, (512 ≤ y_mant r ∧ y_mant r ≤ 1024) ∧ y_mant r ^ 64 ≤ 2 ^ (r + 576) ∧ 2 ^ (r + 575) ≤ y_mant r ^ 64 ∧ 2 ^ (r + 576) ≤ (y_mant r + 2) ^ 64 := by
    decide +kernel
  have p (k : ℕ) : pw (e + k) = pw (e % 64 + k : ℕ) * 2 ^ (e / 64) := by rw [two_pow_eq, pw_mul]; congr 1; /-> ⊢ ↑e + ↑k = ↑(e % 64 + k) + 64 * ↑(e / 64) -/ omega
  have l (k : ℕ) : (2 ^ k : ℕ) = pw k ^ 64 := by simp [two_pow_eq, pw_pow]
  refine (show y_mant (e % 64) = y_mant e by simp [y_mant]) ▸ (h (e % 64) (by omega)).imp_right fun h => ?_
  --> h : y_mant (e % 64) ^ 64 ≤ 2 ^ (e % 64 + 576) ∧ 2 ^ (e % 64 + 575) ≤ y_mant (e % 64) ^ 64 ∧ 2 ^ (e % 64 + 576) ≤ (y_mant (e % 64) + 2) ^ 64
  --> ⊢ ↑(y_mant (e % 64)) * 2 ^ (e / 64) ≤ pw (↑e + 576) ∧ pw (↑e + 575) ≤ ↑(y_mant (e % 64)) * 2 ^ (e / 64) ∧ pw (↑e + 576) ≤ ↑(y_mant (e % 64) + 2) * 2 ^ (e / 64)
  simp only [← Nat.cast_le (α := ℝ), l] at h
  --> h : ↑(y_mant (e % 64) ^ 64) ≤ pw ↑(e % 64 + 576) ^ 64 ∧ pw ↑(e % 64 + 575) ^ 64 ≤ ↑(y_mant (e % 64) ^ 64) ∧ pw ↑(e % 64 + 576) ^ 64 ≤ ↑((y_mant (e % 64) + 2) ^ 64)
  erw [p 575, p 576]
  --> ⊢ ↑(y_mant (e % 64)) * 2 ^ (e / 64) ≤ pw ↑(e % 64 + 576) * 2 ^ (e / 64) ∧ pw ↑(e % 64 + 575) * 2 ^ (e / 64) ≤ ↑(y_mant (e % 64)) * 2 ^ (e / 64) ∧ pw ↑(e % 64 + 576) * 2 ^ (e / 64) ≤ …
  simpa (disch := signs) only [Nat.cast_pow, pow_le_pow_iff_left₀, mul_le_mul_iff_left₀] using h

@[simp] lemma real2_pos (e d) : 0 < y_real2 e d := by unfold y_real2 y_mant; /-> ⊢ 0 < ↑(512 + e % 64 * (364000 + e % 64 * (1853 + 10 * (e % 64))) / 65536 + d) * 2 ^ (e / 64) * half 265 -/ signs

lemma real2_le (e) : y_real2 e 0 ≤ val e := by grw [y_real2, add_zero, (mant_near e).2.1]; /-> ⊢ pw (↑e + 576) * half 265 ≤ val e -/ logs

lemma le_real2 (e : ℕ) : pw (e - 16385) ≤ y_real2 e 0 := by grw [y_real2, add_zero, ← (mant_near e).2.2.1]; /-> ⊢ pw (↑e - 16385) ≤ pw (↑e + 575) * half 265 -/ logs

lemma val_le (e) : val e ≤ y_real2 e 2 := by grw [y_real2, ← (mant_near e).2.2.2]; /-> ⊢ val e ≤ pw (↑e + 576) * half 265 -/ logs

lemma nat2_eq (e d) : y_nat2 e d = ⌊(y_mant e + d : ℕ) * 2 ^ (e / 64) * half 9⌋₊ := by
  rw [half_eq, ← div_eq_mul_inv]; norm_cast
  --> ⊢ y_nat2 e d = ⌊↑((y_mant e + d) * 2 ^ (e / 64)) / ↑(2 ^ 9)⌋₊
  rw [Nat.floor_div_eq_div, y_nat2, ← Nat.mul_add_div (by simp), ← mul_assoc, ← add_mul, Nat.div_add_mod, mul_comm]; /-> ⊢ (y_mant e + d) * 2 ^ (e / 64) / 512 = (y_mant e + d) * 2 ^ (e / 64) / 2 ^ 9 -/ rfl

lemma le_up (e : ℕ) : pw e ≤ y_up e := by grw [y_up, Nat.cast_succ, nat2_eq, ← Nat.lt_floor_add_one (R := ℝ), ← (mant_near e).2.2.2]; /-> ⊢ pw ↑e ≤ pw (↑e + 576) * half 9 -/ logs

lemma le_lg (x : ℕ) : x ≤ pw (y_lg x) := by
  simp only [y_lg]
  --> ⊢ ↑x ≤ pw ↑(if x ≤ y_down (y_guessLg x) then y_guessLg x else 64 * x)
  split_ifs with h
  --> h : x ≤ y_down (y_guessLg x)  ⊢ ↑x ≤ pw ↑(y_guessLg x)
  · grw [Nat.cast_le.2 h, y_down, nat2_eq, Nat.floor_le (by signs), add_zero, (mant_near _).2.1]; /-> ⊢ pw (↑(y_guessLg x) + 576) * half 9 ≤ pw ↑(y_guessLg x) -/ logs
  --> h : ¬x ≤ y_down (y_guessLg x)  ⊢ ↑x ≤ pw ↑(64 * x)
  exact le_of_le_of_eq (mod_cast x.lt_two_pow_self.le) (two_pow_eq x)

lemma le_plus (x y) : val x + val y ≤ val (y_plus x y) := by
  have h := mul_le_mul_of_nonneg_left (le_lg (y_up 1024 + y_up (1024 - min (zDist x y) 511))) (pw_pos (max x y - 17408)).le
  --> h : pw (↑(max x y) - 17408) * ↑(y_up 1024 + y_up (1024 - min (zDist x y) 511)) ≤ pw (↑(max x y) - 17408) * pw ↑(y_lg (y_up 1024 + y_up (1024 - min (zDist x y) 511)))
  grw [Nat.cast_add, ← le_up, ← le_up, mul_add] at h
  --> h : pw (↑(max x y) - 17408) * pw ↑1024 + pw (↑(max x y) - 17408) * pw ↑(1024 - min (zDist x y) 511) ≤ …
  unfold y_plus y_bump zDist at *
  --> h : pw (↑(max x y) - 17408) * pw ↑1024 + pw (↑(max x y) - 17408) * pw ↑(1024 - min (max x y - min x y) 511) ≤ pw (↑(max x y) - 17408) * pw ↑(y_lg (y_up 1024 + y_up (1024 - min (max x y - min x y) 511)))
  --> ⊢ val x + val y ≤ val (max x y + (y_lg (y_up 1024 + y_up (1024 - min (max x y - min x y) 511)) - 1024))
  refine le_trans ?_ (h.trans (by logs))
  --> ⊢ val x + val y ≤ pw (↑(max x y) - 17408) * pw ↑1024 + pw (↑(max x y) - 17408) * pw ↑…
  rcases le_total x y with l | l
  --> l : x ≤ y
  rw [add_comm]
  --> ⊢ val y + val x ≤ …
  all_goals apply add_le_add <;> logs

lemma le_quarter (x : ℕ) : x ≤ pw (y_quarter x) ^ 4 := by
  grw [show x = (x * 65536 : ℕ) * half 16 by norm_num [half, mul_assoc], le_lg, y_quarter]; /-> ⊢ pw ↑(y_lg (x * 65536)) * half 16 ≤ pw ↑((y_lg (x * 65536) - 1021) / 4) ^ 4 -/ logs

variable {n m q r k p : ℕ} {f g : ℕ → ℝ} {a b c : ℝ}

lemma sum_eq {α : Type} [AddCommMonoid α] {f g : ℕ → α} (h : ∀ s < q, f s = g s) : ∑ s ∈ range q, f s = ∑ s ∈ range q, g s :=
  sum_congr rfl fun s hs => h s (mem_range.1 hs)

lemma le_root [NeZero p] {x : ℕ → ℕ} {e : ℕ} (h : ∀ i < n, |f i| ^ p ≤ x i * pw e ^ p) : Le p n f (pw (e + y_lg (∑ i ∈ range n, x i) / p + 1 : ℕ)) := by
  refine le_iff.2 ⟨by signs, (sum_le_sum fun i hi => h i (mem_range.1 hi)).trans ?_⟩
  --> ⊢ ∑ i ∈ range n, ↑(x i) * pw ↑e ^ p ≤ pw ↑(e + y_lg (∑ i ∈ range n, x i) / p + 1) ^ p
  grw [← sum_mul, ← Nat.cast_sum, le_lg]
  --> ⊢ pw ↑(y_lg (∑ x_1 ∈ range n, x x_1)) * pw ↑e ^ p ≤ pw ↑(e + y_lg (∑ i ∈ range n, x i) / p + 1) ^ p
  simp only [pw_pow, pw_mul, pw_le]; norm_cast
  --> ⊢ y_lg (∑ x_1 ∈ range n, x x_1) + p * e ≤ p * (e + y_lg (∑ x_1 ∈ range n, x x_1) / p + 1)
  grw [add_assoc, mul_add, ← Nat.lt_mul_div_succ _ (NeZero.pos p), add_comm]

lemma norm_le [NeZero p] {step x : ℕ → ℕ} (h : ∀ y, step y = if y % 2 = 1 then y else y_refine p y (∑ i ∈ range n, y_up (p * (x i - y_floor p y)))) :
    Le p n (val <| x ·) (val (step (step (step (step (2 * k)))) / 2)) := by
  have s {y} (l : y % 2 = 1 → Le p n (val <| x ·) (val (y / 2))) : Le p n (val <| x ·) (val (step y / 2)) := by
    rw [h]; split; /-> h✝ : y % 2 = 1  ⊢ Le p n (fun x_1 => val (x x_1)) (val (y / 2)) -/ exact l ‹_›
    --> h✝ : ¬y % 2 = 1
    --> ⊢ Le p n (fun x_1 => val (x x_1)) (val (y_refine p y (∑ i ∈ range n, y_up (p * (x i - y_floor p y))) / 2))
    refine ((le_root (f := (pw <| x ·)) (x := fun i => y_up (p * (x i - y_floor p y))) (e := y_floor p y) fun i _ => ?_).scale (pw_pos (-16384)).le).congr
      (fun _ _ => by rw [pw_mul]; rfl) (by rw [y_refine]; /-> ⊢ pw ↑(y_floor p y + y_lg … / p + 1) * pw (-16384) ≤ val ((2 * (y_floor p y + y_lg (∑ i ∈ range n, y_up (p * (x i - y_floor p y))) / p + 1) + if 8192 < ∑ i ∈ range n, y_up (p * (x i - y_floor p y)) then 1 else 0) / 2) -/ logs)
    --> i : ℕ;  x✝ : i < n  ⊢ |pw ↑(x i)| ^ p ≤ ↑(y_up (p * (x i - y_floor p y))) * pw ↑(y_floor p y) ^ p
    grw [← le_up, abs_of_pos (pw_pos _), pw_pow, pw_pow, pw_mul, pw_le, Nat.mul_sub]; /-> ⊢ ↑p * ↑(x i) ≤ ↑(p * x i - p * y_floor p y) + ↑p * ↑(y_floor p y) -/ omega
  exact s fun _ => s fun _ => s fun _ => s (by omega)

lemma le_two : Le 2 q f √(∑ s ∈ range q, f s ^ 2) := by simp [le_iff, sq_sqrt']

lemma le_cut [NeZero p] (h : Le p q f a) (hn : n ≤ q := by omega) : Le p n f a := le_iff.2 ⟨h.nonneg, le_trans (by gcongr) (le_iff.1 h).2⟩

def Chances (q : ℕ) (u : ℕ → ℝ) : Prop := (∀ s, 0 ≤ u s) ∧ ∑ s ∈ range q, u s ≤ 1

lemma Chances.mix (h : Chances q f) (k : Chances q g) (ha : 0 ≤ a) (hb : 0 ≤ b) :
    ∃ x y, 0 ≤ x ∧ 0 ≤ y ∧ x + y = 1 ∧ x * (a + b) = a ∧ y * (a + b) = b ∧ Chances q fun s => x * f s + y * g s := by
  obtain ⟨x, y, x0, y0, e, l⟩ := Icc_subset_segment (𝕜 := ℝ) ⟨hb, le_add_of_nonneg_left ha⟩
  --> x y : ℝ;  x0 : 0 ≤ x;  y0 : 0 ≤ y;  e : x + y = 1;  l : x • 0 + y • (a + b) = b
  simp at l
  --> l : y * (a + b) = b
  refine ⟨x, y, x0, y0, e, by linear_combination (a + b) * e - l, l, fun s => by positivity [h.1 s, k.1 s], ?_⟩
  --> ⊢ ∑ s ∈ range q, (fun s => x * f s + y * g s) s ≤ 1
  grw [sum_add_distrib, ← mul_sum, ← mul_sum, h.2, k.2]; /-> ⊢ x * 1 + y * 1 ≤ 1 -/ simp [e]

/-- The `4 / n`-norm of `f` on `range q` is at most `a`. -/
def Bd (n q : ℕ) (f : ℕ → ℝ) (a : ℝ) : Prop := 0 ≤ a ∧ ∃ u, Chances q u ∧ ∀ s < q, |f s| ≤ a * u s ^ min (n / 4 : ℝ) 1

lemma bd_iff [NeZero p] (e : n * p = 4) : Bd n q f a ↔ Le p q f a := by
  have p0 := NeZero.ne p
  --> p0 : p ≠ 0
  rify at e
  --> e : ↑n * ↑p = 4
  rw [Bd, le_iff, show (n / 4 : ℝ) = (p : ℝ)⁻¹ by field_simp; exact e, min_eq_left p.cast_inv_le_one]
  --> ⊢ (0 ≤ a ∧ ∃ u, Chances q u ∧ ∀ s < q, |f s| ≤ a * u s ^ (↑p)⁻¹) ↔ 0 ≤ a ∧ ∑ s ∈ range q, |f s| ^ p ≤ a ^ p
  refine and_congr_right fun a0 => ⟨fun ⟨u, h, l⟩ => ?_, fun h => ⟨fun s => (|f s| / a) ^ p, ⟨fun _ => by positivity, ?_⟩, fun s hs => ?_⟩⟩
  --> a0 : 0 ≤ a;  x✝ : ∃ u, Chances q u ∧ ∀ s < q, |f s| ≤ a * u s ^ (↑p)⁻¹;  u : ℕ → ℝ;  h : Chances q u
  --> l : ∀ s < q, |f s| ≤ a * u s ^ (↑p)⁻¹  ⊢ ∑ s ∈ range q, |f s| ^ p ≤ a ^ p
  · grw [← mul_one (a ^ p), ← h.2, mul_sum]
    --> ⊢ ∑ s ∈ range q, |f s| ^ p ≤ ∑ i ∈ range q, a ^ p * u i
    gcongr with s hs
    --> s : ℕ;  hs : s ∈ range q  ⊢ |f s| ^ p ≤ a ^ p * u s
    grw [l s (mem_range.1 hs), mul_pow, rpow_inv_natCast_pow (h.1 s) p0]
  --> a0 : 0 ≤ a;  h : ∑ s ∈ range q, |f s| ^ p ≤ a ^ p  ⊢ ∑ s ∈ range q, (fun s => (|f s| / a) ^ p) s ≤ 1
  · simpa only [div_pow, ← sum_div] using div_le_one_of_le₀ h (by positivity)
  --> a0 : 0 ≤ a;  h : ∑ s ∈ range q, |f s| ^ p ≤ a ^ p;  s : ℕ;  hs : s < q
  --> ⊢ |f s| ≤ a * (fun s => (|f s| / a) ^ p) s ^ (↑p)⁻¹
  rw [pow_rpow_inv_natCast (by positivity) p0, mul_div_cancel_of_imp' fun z => (z ▸ (le_iff.2 ⟨a0, h⟩).abs_le hs).antisymm (abs_nonneg _)]

namespace Bd

lemma abs_le {s} : Bd n q f a → s < q → |f s| ≤ a := fun ⟨a0, _, h, l⟩ hs => (l s hs).trans <|
  mul_le_of_le_one_right a0 (rpow_le_one (h.1 s) ((single_le_sum (fun s _ => h.1 s) (mem_range.2 hs)).trans h.2) (by positivity))

lemma add : Bd n q f a → Bd n q g b → Bd n q (fun s => f s + g s) (a + b) := fun ⟨a0, u, hu, h⟩ ⟨b0, v, hv, k⟩ => by
  --> ⊢ Bd n q (fun s => f s + g s) (a + b)
  obtain ⟨x, y, x0, y0, e, ea, eb, w⟩ := hu.mix hv a0 b0
  --> x y : ℝ;  x0 : 0 ≤ x;  y0 : 0 ≤ y;  e : x + y = 1;  ea : x * (a + b) = a;  eb : y * (a + b) = b
  --> w : Chances q fun s => x * u s + y * v s
  refine ⟨by positivity, _, w, fun s hs => ?_⟩
  --> s : ℕ;  hs : s < q  ⊢ |(fun s => f s + g s) s| ≤ (a + b) * (x * u s + y * v s) ^ min (↑n / 4) 1
  have := (concaveOn_rpow (p := min (n / 4) 1) (by positivity) (by simp)).2 (hu.1 s) (hv.1 s) x0 y0 e
  --> this : x • (fun x => x ^ min (↑n / 4) 1) (u s) + y • (fun x => x ^ min (↑n / 4) 1) (v s) ≤ (fun x => x ^ min (↑n / 4) 1) (x • u s + y • v s)
  simp only [smul_eq_mul] at this
  --> this : x * u s ^ min (↑n / 4) 1 + y * v s ^ min (↑n / 4) 1 ≤ (x * u s + y * v s) ^ min (↑n / 4) 1
  grw [abs_add_le, h s hs, k s hs, ← this]
  --> ⊢ a * u s ^ min (↑n / 4) 1 + b * v s ^ min (↑n / 4) 1 ≤ (a + b) * (x * u s ^ min (↑n / 4) 1 + y * v s ^ min (↑n / 4) 1)
  rw [mul_comm (a + b), add_mul, mul_right_comm x, mul_right_comm y, ea, eb]

lemma mono : Bd n q f a → (∀ s < q, |g s| ≤ |f s|) → a ≤ b → Bd n q g b := fun ⟨a0, u, h, l⟩ e k =>
  ⟨a0.trans k, u, h, fun s hs => by have := h.1 s; /-> this : 0 ≤ u s  ⊢ |g s| ≤ b * u s ^ min (↑n / 4) 1 -/ grw [e s hs, l s hs, k]⟩

lemma congr (h : Bd n q f a) (e : ∀ s < q, g s = f s := by exact fun _ _ => rfl) (k : a ≤ b := by logs) : Bd n q g b := h.mono (fun s hs => by rw [e s hs]) k

lemma scale : Bd n q f a → (∀ s < q, |g s| ≤ b) → 0 ≤ b → Bd n q (fun s => f s * g s) (a * b) := fun ⟨a0, u, h, l⟩ k b0 =>
  ⟨by positivity, u, h, fun s hs => by grw [abs_mul, k s hs, l s hs, mul_right_comm]⟩

lemma zero (h : ∀ s < q, f s = 0) (ha : 0 ≤ a := by signs) : Bd n q f a := ⟨ha, 0, by simp [Chances], fun s hs => by simp [h s hs]; /-> ⊢ 0 ≤ a * 0 ^ min (↑n / 4) 1 -/ positivity⟩

lemma const (h : ∀ s < q, |f s| ≤ a) (ha : 0 ≤ a := by signs) : Bd n q f (a * pw (y_quarter q * n : ℕ)) := by
  refine ⟨by signs, fun _ => (pw (y_quarter q) ^ 4)⁻¹, ⟨fun _ => by signs, by simp [mul_inv_le_iff₀, le_quarter]⟩, fun s hs => ?_⟩
  --> s : ℕ;  hs : s < q
  --> ⊢ |f s| ≤ a * pw ↑(y_quarter q * n) * (fun x => (pw ↑(y_quarter q) ^ 4)⁻¹) s ^ min (↑n / 4) 1
  simp only [pw, ← exp_nat_mul, ← exp_neg, ← exp_mul, mul_assoc a, ← exp_add, neg_mul]
  --> ⊢ |f s| ≤ a * rexp (↑↑(y_quarter q * n) * log 2 / 64 + -(↑4 * (↑↑(y_quarter q) * log 2 / 64) * min (↑n / 4) 1))
  grw [h s hs, min_le_left]
  --> ⊢ a ≤ a * rexp (↑↑(y_quarter q * n) * log 2 / 64 + -(↑4 * (↑↑(y_quarter q) * log 2 / 64) * (↑n / 4)))
  exact le_mul_of_one_le_right ha (one_le_exp (by push_cast; /-> ⊢ 0 ≤ ↑(y_quarter q) * ↑n * log 2 / 64 + -(4 * (↑(y_quarter q) * log 2 / 64) * (↑n / 4)) -/ linarith only))

lemma mul (h : Bd n q f a) (k : Bd m q g b) (hn : n + m ≤ 4 := by omega) : Bd (n + m) q (fun s => f s * g s) (a * b) := by
  obtain ⟨⟨a0, u, hu, h⟩, b0, v, hv, k⟩ := And.intro h k
  --> a0 : 0 ≤ a;  u : ℕ → ℝ;  hu : Chances q u;  h : ∀ s < q, |f s| ≤ a * u s ^ min (↑n / 4) 1;  b0 : 0 ≤ b
  --> v : ℕ → ℝ;  hv : Chances q v;  k : ∀ s < q, |g s| ≤ b * v s ^ min (↑m / 4) 1
  obtain ⟨x, y, x0, y0, e, ea, eb, w⟩ := hu.mix hv n.cast_nonneg m.cast_nonneg
  --> x y : ℝ;  x0 : 0 ≤ x;  y0 : 0 ≤ y;  e : x + y = 1;  ea : x * (↑n + ↑m) = ↑n;  eb : y * (↑n + ↑m) = ↑m
  --> w : Chances q fun s => x * u s + y * v s
  refine ⟨by positivity, _, w, fun s hs => ?_⟩
  --> s : ℕ;  hs : s < q  ⊢ |(fun s => f s * g s) s| ≤ a * b * (x * u s + y * v s) ^ min (↑(n + m) / 4) 1
  have u0 := hu.1 s; have v0 := hv.1 s
  --> u0 : 0 ≤ u s;  v0 : 0 ≤ v s
  have l (n : ℕ) (h : n ≤ 4) : min (n / 4 : ℝ) 1 = n / 4 := min_eq_left (by grw [h]; /-> h✝¹ : Bd n✝ q f a;  hn : n✝ + m ≤ 4;  h✝ : ∀ s < q, |f s| ≤ a * u s ^ min (↑n✝ / 4) 1;  ea : x * (↑n✝ + ↑m) = ↑n✝;  eb : y * (↑n✝ + ↑m) = ↑m;  h : n ≤ 4  ⊢ ↑4 / 4 ≤ 1 -/ simp)
  grw [abs_mul, h s hs, k s hs, ← geom_mean_le_arith_mean2_weighted x0 y0 u0 v0 e, l _ hn, l n (by omega), l m (by omega)]
  --> ⊢ a * u s ^ (↑n / 4) * (b * v s ^ (↑m / 4)) ≤ a * b * (u s ^ x * v s ^ y) ^ (↑(n + m) / 4)
  simp (disch := positivity) only [mul_rpow, ← rpow_mul, mul_div, Nat.cast_add, ea, eb]
  --> ⊢ a * u s ^ (↑n / 4) * (b * v s ^ (↑m / 4)) ≤ a * b * (u s ^ (↑n / 4) * v s ^ (↑m / 4))
  rw [mul_mul_mul_comm]

lemma change (h : Bd m q f a) (hn : n ≤ 4) : Bd n q f (a * pw (y_quarter q * (n - m) : ℕ)) := by
  rcases le_total m n with e | e
  --> e : m ≤ n
  · simpa [e] using h.mul (const (n := n - m) (f := 1) (a := 1) (by simp))
  --> e : n ≤ m
  obtain ⟨a0, u, h, l⟩ := h
  --> a0 : 0 ≤ a;  u : ℕ → ℝ;  h : Chances q u;  l : ∀ s < q, |f s| ≤ a * u s ^ min (↑m / 4) 1
  refine congr ⟨a0, u, h, fun s hs => (l s hs).trans ?_⟩ (fun _ _ => rfl) (by simp [e, pw])
  --> s : ℕ;  hs : s < q  ⊢ a * u s ^ min (↑m / 4) 1 ≤ a * u s ^ min (↑n / 4) 1
  gcongr a * ?_
  --> ⊢ u s ^ min (↑m / 4) 1 ≤ u s ^ min (↑n / 4) 1
  exact rpow_le_rpow_of_exponent_ge' (h.1 s) ((single_le_sum (fun s _ => h.1 s) (mem_range.2 hs)).trans h.2) (by positivity) (by gcongr)

lemma sum_le (h : Bd 4 q f a) : |∑ s ∈ range q, f s| ≤ a := (abs_sum_le_sum_abs ..).trans (by simpa using (le_iff.1 ((bd_iff (p := 1) rfl).1 h)).2)

lemma two (h : Bd 2 q f a) : Le 2 q f a := (bd_iff rfl).1 h

lemma of (h : Le 2 q f a) : Bd 2 q f a := (bd_iff rfl).2 h

lemma four (h : Le 4 q f a) : Bd 1 q f a := (bd_iff rfl).2 h

end Bd

variable {ι : Type} {S : Finset ι} {x y z : ι → ℕ → ℝ}

/-- The 2-norm over `S` of the `4 / n`-norms. -/
def Fam (S : Finset ι) (n q : ℕ) (x : ι → ℕ → ℝ) (a : ℝ) : Prop := ∃ u : ι → ℝ, (∀ i ∈ S, Bd n q (x i) (u i)) ∧ √(∑ i ∈ S, u i ^ 2) ≤ a

namespace Fam

lemma zero (h : ∀ i ∈ S, ∀ s < q, x i s = 0) (ha : 0 ≤ a := by signs) : Fam S n q x a := ⟨0, fun i hi => .zero (h i hi) le_rfl, by simpa⟩

lemma map (h : Fam S n q x a) (c) (f : ∀ i u, Bd n q (x i) u → Bd m r (y i) (u * c)) (l : a * c ≤ b := by logs) (hc : 0 ≤ c := by signs) : Fam S m r y b :=
  have ⟨_, a, b⟩ := h; ⟨_, fun i hi => f i _ (a i hi), by grw [← l, ← b]; /-> ⊢ √(∑ i ∈ S, (w✝ i * c) ^ 2) ≤ √(∑ i ∈ S, w✝ i ^ 2) * c -/ simp [mul_pow, ← sum_mul, hc]⟩

lemma congr (h : Fam S n q x a) (e : ∀ i ∈ S, ∀ s < q, y i s = x i s := by exact fun _ _ _ _ => rfl) (l : a ≤ b := by logs) : Fam S n q y b :=
  have ⟨_, a, b⟩ := h; ⟨_, fun i hi => (a i hi).congr (e i hi), b.trans l⟩

lemma neg (h : Fam S n q x a) : Fam S n q (-x · ·) a := h.map 1 (fun _ _ h => h.mono (by simp) (by simp)) (by simp)

lemma add : Fam S n q x a → Fam S n q y b → Fam S n q (fun i s => x i s + y i s) (a + b)
  | ⟨_, a, b⟩, ⟨_, c, d⟩ => ⟨_, fun i hi => (a i hi).add (c i hi), by grw [Probe.sqrt_sum_add_sq_le, b, d]⟩

lemma plus (h : Fam S n q x (val k)) (l : Fam S n q y (val m)) (e : ∀ i ∈ S, ∀ s < q, z i s = x i s + y i s := by exact fun _ _ _ _ => rfl) :
    Fam S n q z (val (y_plus k m)) := (h.add l).congr e (le_plus ..)

lemma const {x} (r) (hr : m ≤ pw r ^ 2) (h : ∀ i < m, ∀ s < q, |x i s| ≤ a) (l : pw r * (a * pw (y_quarter q * n : ℕ)) ≤ b) (ha : 0 ≤ a := by signs) : Fam (range m) n q x b :=
  ⟨_, fun i hi => .const (h i (mem_range.1 hi)) ha, (Le.const (by signs) hr (by signs) fun _ _ => (abs_of_nonneg (by signs)).le).sqrt_le.trans l⟩

lemma sum {x : ℕ → ι → ℕ → ℝ} (h : ∀ b < m, Fam S n q (x b) (f b)) (l : Le p m f a) (hp : p = 1 ∨ p = 2 ∧ ∀ i, ∃ c, ∀ b < m, b ≠ c → ∀ s, x b i s = 0) :
    Fam S n q (∑ b ∈ range m, x b · ·) a := by
  obtain rfl | ⟨rfl, z⟩ := hp
  --> l : Le 1 m f a
  · refine congr ?_ (fun _ _ _ _ => rfl) (le_of_abs_le ((bd_iff (n := 4) rfl).2 l).sum_le)
    --> ⊢ Fam S n q (fun x_1 x_2 => ∑ b ∈ range m, x b x_1 x_2) (∑ s ∈ range m, f s)
    clear l
    induction m with
    --> h : ∀ b < 0, Fam S n q (x b) (f b)
    --> ⊢ Fam S n q (fun x_1 x_2 => ∑ b ∈ range 0, x b x_1 x_2) (∑ s ∈ range 0, f s)
    | zero => exact zero (by simp) le_rfl
    --> ih : (∀ b < m, Fam S n q (x b) (f b)) → Fam S n q (fun x_1 x_2 => ∑ b ∈ range m, x b x_1 x_2) (∑ s ∈ range m, f s)
    --> h : ∀ b < m + 1, Fam S n q (x b) (f b)
    --> ⊢ Fam S n q (fun x_1 x_2 => ∑ b ∈ range (m + 1), x b x_1 x_2) (∑ s ∈ range (m + 1), f s)
    | succ m ih => simpa only [sum_range_succ] using (ih fun b hb => h b (by omega)).add (h m (by simp))
  --> z : ∀ (i : ι), ∃ c, ∀ b < m, b ≠ c → ∀ (s : ℕ), x b i s = 0;  l : Le 2 m f a
  choose! u h e using h
  --> u : ℕ → ι → ℝ;  h : ∀ b < m, ∀ i ∈ S, Bd n q (x b i) (u b i)
  --> e : ∀ b < m, √(∑ i ∈ S, u b i ^ 2) ≤ f b
  refine ⟨fun i => √(∑ b ∈ range m, u b i ^ 2), fun i hi => ?_, (l.sqrt_le).trans' (sqrt_le_sqrt ?_)⟩
  --> i : ι;  hi : i ∈ S
  --> ⊢ Bd n q ((fun x1 x2 => ∑ b ∈ range m, x b x1 x2) i) ((fun i => √(∑ b ∈ range m, u b i ^ 2)) i)
  · obtain ⟨c, z⟩ := z i
    --> c : ℕ;  z : ∀ b < m, b ≠ c → ∀ (s : ℕ), x b i s = 0
    by_cases hc : c < m
    --> hc : c < m
    · exact (h c hc i hi).congr (fun s _ => sum_eq_single_of_mem c (by simpa) (by simp +contextual [z])) (le_of_abs_le ((le_two (f := (u · i))).abs_le hc))
    --> hc : ¬c < m
    exact .zero fun s _ => sum_eq_zero fun b hb => by grind
  --> ⊢ ∑ i ∈ S, (fun i => √(∑ b ∈ range m, u b i ^ 2)) i ^ 2 ≤ ∑ s ∈ range m, f s ^ 2
  rw [sum_congr rfl fun _ _ => sq_sqrt (by positivity), sum_comm]
  --> ⊢ ∑ y ∈ range m, ∑ x ∈ S, u y x ^ 2 ≤ ∑ s ∈ range m, f s ^ 2
  exact sum_le_sum fun b hb => (sqrt_le_iff.1 (e b (mem_range.1 hb))).2

lemma dot {M} {x : ℕ → ι → ℕ → ℝ} (hM : Fam (range m) k q M a) (h : ∀ b < m, Fam S n q (x b) (f b)) (hn : n + k ≤ 4) (l : Le (if p = 2 then 8 else 2) m f b)
    (hp : p = 1 ∨ p = 2 ∧ ∀ i, ∃ c, ∀ b < m, b ≠ c → ∀ s, x b i s * M b s = 0) : Fam S (n + k) q (fun i s => ∑ b ∈ range m, x b i s * M b s) (a * b) := by
  obtain ⟨u, hu, e⟩ := hM
  --> u : ℕ → ℝ;  hu : ∀ i ∈ range m, Bd k q (M i) (u i);  e : √(∑ i ∈ range m, u i ^ 2) ≤ a
  refine sum (f := fun b => u b * f b) (fun b hb => have k := hu b (mem_range.2 hb); (h b hb).map _ (fun _ _ h => h.mul k) (mul_comm ..).le k.1) ?_ hp
  --> ⊢ Le p m (fun b => u b * f b) (a * b)
  have e : Bd 2 m u a := .of (le_trans le_two e)
  obtain rfl | ⟨rfl, -⟩ := hp
  --> l : Le (if 1 = 2 then 8 else 2) m f b  ⊢ Le 1 m (fun b => u b * f b) (a * b)
  exacts [(bd_iff rfl).1 (e.mul ((bd_iff (n := 2) (p := 2) rfl).2 l)), (e.scale (fun _ => Le.abs_le (p := 8) l) (Le.nonneg (p := 8) l)).two]

end Fam

lemma moment {x : ℕ → ℕ → ℝ} {size : ℕ → ℕ → ℕ} {e c : ℕ} (hc : c = y_lg e + y_lg (∑ p ∈ range n, ∑ s ∈ range q, ((size s p / e + 1) ^ 2) ^ 2) / 4 + 1) (he : 0 < e)
    (h : ∀ p < n, ∀ s < q, |x p s| ≤ size s p + 1) :
    (∀ p < n, Bd 1 q (x p) (pw c)) ∧ ∀ k ≤ 4, Fam (range n) k q x (pw c * pw (y_quarter n * 1 : ℕ) * pw (y_quarter q * (k - 1) : ℕ)) := by
  have a (p) : Bd 1 q (x p) (Sums.norm 4 q (x p)) := .four le_rfl
  have b : Bd 1 n (Sums.norm 4 q <| x ·) (pw c) := (bd_iff (p := 4) rfl).2 <| hc ▸ le_root fun p hp => by
    --> p : ℕ;  hp : p < n
    --> ⊢ |Sums.norm 4 q (x p)| ^ 4 ≤ ↑(∑ s ∈ range q, ((size s p / e + 1) ^ 2) ^ 2) * pw ↑(y_lg e) ^ 4
    grw [abs_of_nonneg (a p).1, Sums.norm, rpow_inv_natCast_pow (by positivity) (by simp), ← le_lg, Nat.cast_sum, sum_mul]
    --> ⊢ ∑ s ∈ range q, |x p s| ^ 4 ≤ ∑ i ∈ range q, ↑(((size i p / e + 1) ^ 2) ^ 2) * ↑e ^ 4
    gcongr with s hs
    --> s : ℕ;  hs : s ∈ range q  ⊢ |x p s| ^ 4 ≤ ↑(((size s p / e + 1) ^ 2) ^ 2) * ↑e ^ 4
    grw [h p hp s (mem_range.1 hs), ← pow_mul]; norm_cast
    --> ⊢ (size s p + 1) ^ 4 ≤ (size s p / e + 1) ^ (2 * 2) * e ^ 4
    grw [← mul_pow, mul_comm, ← Nat.add_one_le_of_lt (Nat.lt_mul_div_succ _ he)]
  exact ⟨fun p hp => (a p).mono (by simp) (le_of_abs_le (b.abs_le hp)), fun k hk => ⟨_, fun p _ => (a p).change hk,
    ((b.change (by simp)).two.scale (pw_pos _).le).sqrt_le⟩⟩

lemma sum_zones (hn : 0 < n) : ∑ b ∈ range (16 * n), f b = ∑ z ∈ range (n + 15), ∑ i ∈ range (y_span z), f (y_edge z + i) := by
  induction n, hn using Nat.le_induction with
  --> ⊢ ∑ b ∈ range (16 * Nat.succ 0), f b = ∑ z ∈ range (Nat.succ 0 + 15), ∑ i ∈ range (y_span z), f (y_edge z + i)
  | base => exact sum_eq fun z (h : z < 16) => by simp [y_span, y_edge, h]
  --> h : Nat.succ 0 ≤ n
  --> e : ∑ b ∈ range (16 * n), f b = ∑ z ∈ range (n + 15), ∑ i ∈ range (y_span z), f (y_edge z + i)
  --> ⊢ ∑ b ∈ range (16 * (n + 1)), f b = ∑ z ∈ range (n + 1 + 15), ∑ i ∈ range (y_span z), f (y_edge z + i)
  | succ n h e => rw [mul_add, sum_range_add, e, sum_range_succ _ (n + 15)]; /-> ⊢ ∑ z ∈ range (n + 15), … + ∑ x ∈ range (16 * 1), f (16 * n + x) = ∑ x ∈ range (n + 15), ∑ i ∈ range (y_span x), f (y_edge x + i) + ∑ i ∈ range (y_span (n + 15)), f (y_edge (n + 15) + i) -/ simp [y_span, y_edge, show ¬n + 15 < 16 by omega]

end
end Ising.Pass
end

section -- Pass.Digits
/-! The integer arithmetic of a stage: multipliers, digits of a product, and sums of planes. -/

namespace Ising.Pass
open Finset Real Sums
set_option maxHeartbeats 200000
noncomputable section

scoped notation "𝐘" => 576460752303423488
scoped notation "𝐊" => 1073741824

variable {n k : ℕ} {f : ℕ → ℝ} {a r x : ℝ} {d : ℕ → ℤ}

def left (x : ℝ) (d : ℕ → ℤ) (n : ℕ) : ℝ := x - ∑ j ∈ range n, d j * half (22 * j)

def Digits (x : ℝ) (d : ℕ → ℤ) : Prop := ∀ n < 3, |left x d (n + 1)| ≤ 0.51 * half (22 * n)

lemma le_grain (h : a ≤ 0.5101 * half (22 * n)) : a ≤ pw (-62 - 1408 * n) := by
  grw [h, show 0.5101 ≤ y_mant 2 * 2 ^ (2 / 64) * half 10 by norm_num [y_mant, half], (mant_near 2).2.1]; /-> ⊢ pw (↑2 + 576) * half 10 * half (22 * n) ≤ pw (-62 - 1408 * ↑n) -/ logs

lemma left_le (h : a ≤ 0.51 * half (22 * n)) : a ≤ pw (-62 - 1408 * n) := le_grain (h.trans (by gcongr; /-> ⊢ 0.51 ≤ 0.5101 -/ norm_num))

/-- If `z = 1`, digit 0 is added into digit 1. -/
def fold (z : ℕ) (d : ℕ → ℤ) (k : ℕ) : ℤ := if k < z then 0 else d k + if k * z = 1 then 𝐁 * d 0 else 0

lemma fold_eq (hk : k < 2) (l : k < n) : fold k d n = d n := by rw [fold, if_neg l.not_gt, if_neg (by rw [mul_eq_one]; omega), add_zero]

lemma left_fold (hk : k < 2) (l : k ≤ n) : left x (fold k d) (n + 1) = left x d (n + 1) := congrArg (x - ·) <| by
  --> ⊢ ∑ j ∈ range (n + 1), ↑(fold k d j) * half (22 * j) = ∑ j ∈ range (n + 1), ↑(d j) * half (22 * j)
  induction n, l using Nat.le_induction with
  --> ⊢ ∑ j ∈ range (k + 1), ↑(fold k d j) * half (22 * j) = ∑ j ∈ range (k + 1), ↑(d j) * half (22 * j)
  | base => interval_cases k <;> simp [fold, sum_range_succ, half]; /-> hk : 1 < 2  ⊢ (↑(d 1) + 4194304 * ↑(d 0)) * (2 ^ 22)⁻¹ = ↑(d 0) + ↑(d 1) * (2 ^ 22)⁻¹ -/ ring
  --> h : ∑ j ∈ range (n + 1), ↑(fold k d j) * half (22 * j) = ∑ j ∈ range (n + 1), ↑(d j) * half (22 * j)
  --> ⊢ ∑ j ∈ range (n + 1 + 1), ↑(fold k d j) * half (22 * j) = ∑ j ∈ range (n + 1 + 1), ↑(d j) * half (22 * j)
  | succ n l h => rw [sum_range_succ, h, fold_eq hk (by omega), sum_range_succ _ (n + 1)]

namespace Digits

lemma zero (h : Digits x d) : |d 0 - x| ≤ 0.51 := by simpa [left, half, abs_sub_comm] using h 0

lemma succ (h : Digits x d) (hk : k < 2) : |(d (k + 1) : ℝ)| ≤ 2139096 := by
  have a := h k (by omega)
  --> a : |left x d (k + 1)| ≤ 0.51 * half (22 * k)
  have b := h (k + 1) (by omega)
  --> b : |left x d (k + 1 + 1)| ≤ 0.51 * half (22 * (k + 1))
  interval_cases k <;> simp [left, half, sum_range_succ, abs_le] at a b ⊢ <;> constructor <;> linarith only [a, b]

lemma fold_le (h : Digits x d) (hn : n < 2) (hk : k < 3) : |(fold n d k : ℝ)| ≤ max 2139096 (|x| * 2 ^ (22 * n) + 0.51) := by
  obtain l | rfl | l := lt_trichotomy k n
  --> l : k < n
  · simp [fold, l]
  --> hn : k < 2  ⊢ |↑(fold k d k)| ≤ max 2139096 (|x| * 2 ^ (22 * k) + 0.51)
  · have := h k hk
    --> this : |left x d (k + 1)| ≤ 0.51 * half (22 * k)
    grw [← left_fold hn le_rfl, left, abs_sub_comm, ← abs_sub_abs_le_abs_sub] at this
    --> this : |∑ j ∈ range (k + 1), ↑(fold k d j) * half (22 * j)| - |x| ≤ 0.51 * half (22 * k)
    refine le_max_of_le_right ?_
    --> ⊢ |↑(fold k d k)| ≤ |x| * 2 ^ (22 * k) + 0.51
    interval_cases k <;> simp [fold, sum_range_succ, half] at this ⊢ <;> linarith only [this]
  --> l : n < k
  obtain ⟨k, rfl⟩ := Nat.exists_eq_add_one.2 l.bot_lt
  --> hk : k + 1 < 3;  l : n < k + 1  ⊢ |↑(fold n d (k + 1))| ≤ max 2139096 (|x| * 2 ^ (22 * n) + 0.51)
  rw [fold_eq hn l]
  --> ⊢ |↑(d (k + 1))| ≤ max 2139096 (|x| * 2 ^ (22 * n) + 0.51)
  exact le_max_of_le_left (h.succ (by omega))

lemma int (h : Digits x d) {z : ℤ} (e : x = z) (hn : n < 3) : left x d (n + 1) = 0 := by
  have k {n} (hn : n < 3) (y : ℤ) (e : left x d (n + 1) = y * half (22 * n)) : left x d (n + 1) = 0 := by
    have := h n hn
    --> this : |left x d (n + 1)| ≤ 0.51 * half (22 * n)
    rw [e, abs_mul, abs_of_pos (half_pos _), mul_le_mul_iff_left₀ (half_pos _)] at this
    --> this : |↑y| ≤ 0.51
    simp [e, Int.abs_lt_one_iff.1 (show |y| < 1 by rify; /-> ⊢ |↑y| < 1 -/ linarith only [this])]
  induction n with
  --> hn : 0 < 3  ⊢ left x d (0 + 1) = 0
  | zero => exact k hn (z - d 0) (by simp [left, half, e])
  --> ih : n < 3 → left x d (n + 1) = 0;  hn : n + 1 < 3  ⊢ left x d (n + 1 + 1) = 0
  | succ n ih => exact k hn (-d (n + 1)) (by rw [left, sum_range_succ, ← sub_sub, ← left, ih (by omega)]; /-> ⊢ 0 - ↑(d (n + 1)) * half (22 * (n + 1)) = ↑(-d (n + 1)) * half (22 * (n + 1)) -/ simp)

lemma place (x) : Digits x (place x) := fun n _ => (rest_le x n).trans (by rw [half_add, half.eq_1 1]; /-> ⊢ half (22 * n) * (1 / 2) ^ 1 ≤ 0.51 * half (22 * n) -/ linarith only [half_pos (22 * n)])

lemma neg (h : Digits x d) : Digits (-x) (-d) := by simpa [Digits, left, abs_sub_comm x, neg_add_eq_sub] using h

lemma norm {d : ℕ → ℕ → ℤ} {r : ℕ} (h : ∀ e < n, Digits (f e) (d e)) (hf : Le 2 n f r) (hk : k < 3) (hn : n ≤ 5488 ∧ n * 4575731697216 ≤ r ^ 2) :
    Le 2 n (d · k) (r + 128) := by
  rify at hn
  --> hn : ↑n ≤ 5488 ∧ ↑n * 4575731697216 ≤ ↑r ^ 2
  rcases k with _ | k
  --> hk : 0 < 3  ⊢ Le 2 n (fun x => ↑(d x 0)) (↑r + 128)
  · exact (hf.add (.const (r := 128) (by simp) (by linarith only [hn.1]) zero_le_one fun e he => (h e he).zero.trans (by norm_num))).congr (by simp) (by simp)
  --> hk : k + 1 < 3  ⊢ Le 2 n (fun x => ↑(d x (k + 1))) (↑r + 128)
  exact le_trans (Le.const (r := r / 2139096) (by positivity) (by linarith only [hn.2]) (by simp) fun e he => (h e he).succ (by omega)) (by simp)

end Digits

lemma rest_le_self (x n) : |rest x n| ≤ |x| := by
  rcases n with _ | n; /-> ⊢ |rest x 0| ≤ |x| -/ simp [rest]
  --> ⊢ |rest x (n + 1)| ≤ |x|
  obtain ⟨m, e⟩ : ∃ m : ℤ, ∑ k ∈ range (n + 1), place x k * half (22 * k) = m * half (22 * n) := by
    induction n with
    --> ⊢ ∃ m, ∑ k ∈ range (0 + 1), ↑(place x k) * half (22 * k) = ↑m * half (22 * 0)
    | zero => exact ⟨_, sum_range_one _⟩
    --> h : ∃ m, ∑ k ∈ range (n + 1), ↑(place x k) * half (22 * k) = ↑m * half (22 * n)
    --> ⊢ ∃ m, ∑ k ∈ range (n + 1 + 1), ↑(place x k) * half (22 * k) = ↑m * half (22 * (n + 1))
    | succ n h => exact h.elim fun m e => ⟨𝐁 * m + place x (n + 1), by rw [sum_range_succ, e]; push_cast [half]; /-> m : ℤ;  e : ∑ k ∈ range (n + 1), ↑(place x k) * half (22 * k) = ↑m * half (22 * n)  ⊢ ↑m * (1 / 2) ^ (22 * n) + ↑(place x (n + 1)) * (1 / 2) ^ (22 * (n + 1)) = (4194304 * ↑m + ↑(place x (n + 1))) * (1 / 2) ^ (22 * (n + 1)) -/ ring⟩
  have l := rest_le x n
  --> l : |rest x (n + 1)| ≤ half (22 * n + 1)
  rw [rest, e] at *
  --> e : ↑m * half (22 * n) = ↑m * half (22 * n);  l : |x - ↑m * half (22 * n)| ≤ half (22 * n + 1)
  --> ⊢ |x - ↑m * half (22 * n)| ≤ |x|
  by_cases z : m = 0; /-> z : m = 0 -/ simp [z]
  --> z : ¬m = 0
  have := abs_sub_abs_le_abs_sub (m * half (22 * n)) x
  --> this : |↑m * half (22 * n)| - |x| ≤ |↑m * half (22 * n) - x|
  grw [abs_sub_comm, abs_mul, ← Int.cast_abs, ← Int.one_le_abs z, ← le_abs_self (half _)] at this
  --> this : ↑1 * half (22 * n) - |x| ≤ |x - ↑m * half (22 * n)|
  simp only [half_add (22 * n), half.eq_1 1, Int.cast_one] at l this
  --> l : |x - ↑m * half (22 * n)| ≤ half (22 * n) * (1 / 2) ^ 1
  --> this : 1 * half (22 * n) - |x| ≤ |x - ↑m * half (22 * n)|
  linarith only [l, this]

def digitOf (x z m w k : ℕ) : ℤ := y_digit k x z m w - (𝐌 + 𝐎)

lemma digitOf_mod {x z m w} (h : |fold n (digitOf x z m w) k| ≤ 𝐎) :
    (if k < n then 𝐎 else (y_digit k x z m w + if k * n = 1 then y_digit 0 x z m w % 1024 * 𝐁 else 0) % 𝐇 : ℕ) - 𝐎 = fold n (digitOf x z m w) k := by
  simp only [abs_le, fold, digitOf] at *
  --> h : (-536870912 ≤ if k < n then 0 else ↑(y_digit k x z m w) - (1152921504606846976 + 536870912) + if k * n = 1 then 4194304 * (↑(y_digit 0 x z m w) - (1152921504606846976 + 536870912)) else 0) ∧ (if k < n then 0 else ↑(y_digit k x z m w) - (1152921504606846976 + 536870912) + if k * n = 1 then 4194304 * (↑(y_digit 0 x z m w) - (1152921504606846976 + 536870912)) else 0) ≤ 536870912
  --> ⊢ … = if k < n then 0 else ↑(y_digit k x z m w) - (1152921504606846976 + 536870912) + if k * n = 1 then 4194304 * (↑(y_digit 0 x z m w) - (1152921504606846976 + 536870912)) else 0
  split_ifs at h ⊢ <;> omega

lemma carry3 {p0 p1 p2 p3 p4 e f m c2 c3 : ℕ} (h : e < 𝐊 ∧ f < 𝐊 ∧ m < 𝐌 ∧ p4 ≤ 3 * 2 ^ 90) (h3 : c3 = 1073774592 + (p2 + p3 / 𝐊) - f)
    (h2 : c2 = 1610612863 + (p1 + c3 / 𝐊) - e) :
    let d (x : ℕ) : ℤ := (1152921505141620736 + x : ℕ) - (𝐌 + 𝐎)
    let d1 := d (c2 / 256 % 𝐁)
    let d2 := d (16384 * (c2 % 256) + c3 / 65536 % 16384)
    |d1| ≤ 2 ^ 21 ∧ |d2| ≤ 2 ^ 21 ∧ |((((p0 * 𝐊 + p1) * 𝐊 + p2) * 𝐊 + p3) * 𝐌 + p4 : ℕ) - 2 ^ 90 * (m * 𝐌 + (e * 𝐊 + f) : ℕ)
      - (((1152921505143717887 + (p0 + c2 / 𝐊) - m : ℕ) - (𝐌 + 𝐎)) * 2 ^ 150 + d1 * 2 ^ 128 + d2 * 2 ^ 106)| ≤ 2 ^ 105 + 2 ^ 92 := by
  simp only [abs_le]; omega

lemma digitOf_int (x z m w : ℕ) (hz : z < 𝐊) : let d := digitOf x z m w
    |d 1| ≤ 2 ^ 21 ∧ |d 2| ≤ 2 ^ 21 ∧ |((x * 𝐊 + z) * (m % 𝐌 * 𝐌 + w % 𝐌) : ℕ) - 2 ^ 90 * (m % 𝐌 * 𝐌 + w % 𝐌 : ℕ)
      - (d 0 * 2 ^ 150 + d 1 * 2 ^ 128 + d 2 * 2 ^ 106)| ≤ 2 ^ 105 + 2 ^ 92 := by
  have s (m : ℕ) : m % 𝐌 = m / 𝐊 % 𝐊 * 𝐊 + m % 𝐊 ∧ m / 𝐊 % 𝐊 < 𝐊 ∧ m % 𝐊 < 𝐊 := by omega
  have w1 := (s w).2; have m1 := (s m).2; have x0 := (s x).2.2
  --> w1 : w / 1073741824 % 1073741824 < 1073741824 ∧ w % 1073741824 < 1073741824
  --> m1 : m / 1073741824 % 1073741824 < 1073741824 ∧ m % 1073741824 < 1073741824
  --> x0 : x % 1073741824 < 1073741824
  simp only [digitOf, y_digit, (s _).1, Nat.reduceEqDiff, if_true, if_false]
  have := Nat.div_add_mod' x 𝐊
  --> this : x / 1073741824 * 1073741824 + x % 1073741824 = x  ⊢ (long)
  generalize x / 𝐊 = a, x % 𝐊 = b, m / 𝐊 % 𝐊 = c, m % 𝐊 = d, w / 𝐊 % 𝐊 = e, w % 𝐊 = f at *
  --> a b c d e f : ℕ;  w1 : e < 1073741824 ∧ f < 1073741824;  m1 : c < 1073741824 ∧ d < 1073741824
  --> x0 : b < 1073741824;  this : a * 1073741824 + b = x  ⊢ (long)
  rw [← this]
  have : (b * f + z * e) * 𝐊 + z * f ≤ 3 * 2 ^ 90 := by grw [hz, x0, w1.1, w1.2]; /-> ⊢ (1073741824 * 1073741824 + 1073741824 * 1073741824) * 1073741824 + 1073741824 * 1073741824 ≤ 3 * 2 ^ 90 -/ simp
  rw [show ((a * 𝐊 + b) * 𝐊 + z) * _ = (((a * c * 𝐊 + (a * d + b * c)) * 𝐊 + (a * e + b * d + z * c)) * 𝐊 + (a * f + b * e + z * d)) * 𝐌
    + ((b * f + z * e) * 𝐊 + z * f) by ring]
  exact carry3 (by omega) rfl rfl

theorem digits {x z m w : ℕ} (hz : z < 𝐊) (hn : n < 3) (h : |a - (x - 𝐌 + z / 𝐊) * ((m % 𝐌 * 𝐌 + w % 𝐌 : ℕ) * half 120)| ≤ half (22 * n + 7)) :
    |left a (digitOf x z m w) (n + 1)| ≤ 0.51 * half (22 * n) := by
  have := digitOf_int x z m w hz
  --> this : have d := digitOf x z m w; |d 1| ≤ 2 ^ 21 ∧ |d 2| ≤ 2 ^ 21 ∧ |↑((x * 1073741824 + z) * (m % 1152921504606846976 * 1152921504606846976 + w % 1152921504606846976)) - 2 ^ 90 * ↑(m % 1152921504606846976 * 1152921504606846976 + w % 1152921504606846976) - (d 0 * 2 ^ 150 + d 1 * 2 ^ 128 + d 2 * 2 ^ 106)| ≤ 2 ^ 105 + 2 ^ 92
  generalize digitOf x z m w = d, m % 𝐌 = u, w % 𝐌 = v at *
  --> d : ℕ → ℤ;  u v : ℕ;  h : |a - … * (↑(u * 1152921504606846976 + v) * half 120)| ≤ half (22 * n + 7)
  --> this : have d := d; |d 1| ≤ 2 ^ 21 ∧ |d 2| ≤ 2 ^ 21 ∧ |↑((x * 1073741824 + z) * (u * 1152921504606846976 + v)) - 2 ^ 90 * ↑(u * 1152921504606846976 + v) - …| ≤ 2 ^ 105 + 2 ^ 92
  --> ⊢ |left a d (n + 1)| ≤ 0.51 * half (22 * n)
  simp only [abs_le, half] at this h
  --> this : (-2 ^ 21 ≤ d 1 ∧ d 1 ≤ 2 ^ 21) ∧ (-2 ^ 21 ≤ d 2 ∧ d 2 ≤ 2 ^ 21) ∧ -(2 ^ 105 + 2 ^ 92) ≤ … ∧ ↑((x * 1073741824 + z) * (u * 1152921504606846976 + v)) - 2 ^ 90 * ↑(u * 1152921504606846976 + v) - (d 0 * 2 ^ 150 + d 1 * 2 ^ 128 + d 2 * 2 ^ 106) ≤ 2 ^ 105 + 2 ^ 92
  --> h : -(1 / 2) ^ (22 * n + 7) ≤ a - … * (↑(u * 1152921504606846976 + v) * (1 / 2) ^ 120) ∧ a - (↑x - 1152921504606846976 + ↑z / 1073741824) * (↑(u * 1152921504606846976 + v) * (1 / 2) ^ 120) ≤ (1 / 2) ^ (22 * n + 7)
  rify at this h
  --> h : -(1 / 2) ^ (22 * n + 7) ≤ a - … * ((↑u * 1152921504606846976 + ↑v) * (1 / 2) ^ 120) ∧ a - … * ((↑u * 1152921504606846976 + ↑v) * (1 / 2) ^ 120) ≤ (1 / 2) ^ (22 * n + 7)
  obtain ⟨⟨_, _⟩, ⟨_, _⟩, _, _⟩ := this
  --> left✝² : -2 ^ 21 ≤ ↑(d 1);  right✝² : ↑(d 1) ≤ 2 ^ 21;  left✝¹ : -2 ^ 21 ≤ ↑(d 2)
  --> right✝¹ : ↑(d 2) ≤ 2 ^ 21
  --> left✝ : -(2 ^ 105 + 2 ^ 92) ≤ (↑x * 1073741824 + ↑z) * (↑u * 1152921504606846976 + ↑v) - 2 ^ 90 * (↑u * 1152921504606846976 + ↑v) - (↑(d 0) * 2 ^ 150 + ↑(d 1) * 2 ^ 128 + ↑(d 2) * 2 ^ 106)
  --> right✝ : (↑x * 1073741824 + ↑z) * (↑u * 1152921504606846976 + ↑v) - 2 ^ 90 * (↑u * 1152921504606846976 + ↑v) - (↑(d 0) * 2 ^ 150 + ↑(d 1) * 2 ^ 128 + ↑(d 2) * 2 ^ 106) ≤ 2 ^ 105 + 2 ^ 92
  interval_cases n <;> simp [left, half, sum_range_succ, abs_le] <;> constructor <;> linarith

lemma shifted_eq {x y g h : ℕ} (d) (hx : 2 ^ 44 * x + y < 2 ^ 88) (hg : g ≤ 2 * h) (h0 : 0 < h) :
    y_shifted 0 x y g h d % 𝐌 * 𝐌 + y_shifted 1 x y g h d % 𝐌 = 2 ^ 31 * ((2 ^ 44 * x + y) * g / h) / 2 ^ d := by
  have l : (2 ^ 44 * x + y) * g / h ≤ (2 ^ 44 * x + y) * 2 := by grw [hg, ← mul_assoc, Nat.mul_div_cancel _ h0]
  unfold y_shifted
  extract_lets z u p
  --> z u p : ℕ
  --> ⊢ (if 0 = 0 then u / p else (u % p * zTwo (60 - d) + z % 536870912 * 2147483648 / p) / zPow (d - 60)) % 1152921504606846976 * 1152921504606846976 + (if 1 = 0 then u / p else (u % p * zTwo (60 - d) + z % 536870912 * 2147483648 / p) / zPow (d - 60)) % 1152921504606846976 = …
  have e : (2 ^ 44 * x + y) * g / h = 2 ^ 44 * (x * g / h) + z := by
    rw [← Nat.mul_add_div h0]; /-> ⊢ (2 ^ 44 * x + y) * g / h = (h * (2 ^ 44 * (x * g / h)) + (x * g % h * 17592186044416 + y * g)) / h -/ exact congrArg (· / h) (by linear_combination 2 ^ 44 * (Nat.div_add_mod (x * g) h).symm)
  have hu : u = x * g / h * 32768 + z / 𝐎 := by unfold u; /-> ⊢ x * g / h * 32768 + z / 536870912 = x * g / h * 32768 + z / 536870912 -/ with_reducible rfl
  clear_value u z
  obtain ⟨v, hv⟩ := exists_eq' (a' := z % 𝐎 * 2147483648)
  --> v : ℕ;  hv : z % 536870912 * 2147483648 = v
  rewrite [hv]
  --> ⊢ (if 0 = 0 then u / p else (u % p * zTwo (60 - d) + v / p) / zPow (d - 60)) % 1152921504606846976 * 1152921504606846976 + (if 1 = 0 then u / p else (u % p * zTwo (60 - d) + v / p) / zPow (d - 60)) % 1152921504606846976 = …
  obtain ⟨e, hu, hv⟩ : 2 ^ 31 * ((2 ^ 44 * x + y) * g / h) = u * 𝐌 + v ∧ u < 𝐌 ∧ v < 𝐌 := by omega
  simp only [e, p, zTwo, zPow, if_true, one_ne_zero, if_false]
  --> ⊢ u / 2 ^ min d 60 % 1152921504606846976 * 1152921504606846976 + (u % 2 ^ min d 60 * 2 ^ (60 - d) + v / 2 ^ min d 60) / 2 ^ min (d - 60) 63 % 1152921504606846976 = (u * 1152921504606846976 + v) / 2 ^ d
  clear * - hu hv
  rcases le_total d 60 with l | l
  --> l : d ≤ 60
  · have e : 2 ^ d * 2 ^ (60 - d) = 𝐌 := pow_mul_pow_sub 2 l
    have p := Nat.mod_lt u d.two_pow_pos
    --> p : u % 2 ^ d < 2 ^ d
    simp only [l, min_eq_left, Nat.sub_eq_zero_of_le, zero_le, pow_zero, Nat.div_one]
    --> ⊢ u / 2 ^ d % 1152921504606846976 * 1152921504606846976 + (u % 2 ^ d * 2 ^ (60 - d) + v / 2 ^ d) % 1152921504606846976 = …
    generalize 2 ^ d = a, 2 ^ (60 - d) = b, 𝐌 = m at *
    --> a b m : ℕ;  hu : u < m;  hv : v < m;  e : a * b = m;  p : u % a < a
    --> ⊢ u / a % m * m + (u % a * b + v / a) % m = (u * m + v) / a
    subst e
    --> hu : u < a * b;  hv : v < a * b
    --> ⊢ u / a % (a * b) * (a * b) + (u % a * b + v / a) % (a * b) = (u * (a * b) + v) / a
    rw [Nat.mod_eq_of_lt (Nat.div_lt_of_lt hu), Nat.mod_eq_of_lt (by linarith only [Nat.div_lt_of_lt_mul hv, Nat.mul_le_mul_right b (Nat.add_one_le_of_lt p)]),
      mul_left_comm u, Nat.mul_add_div p.bot_lt]
    --> ⊢ u / a * (a * b) + (u % a * b + v / a) = u * b + v / a
    linear_combination b * Nat.div_add_mod u a
  --> l : 60 ≤ d
  obtain ⟨d, rfl⟩ := exists_add_of_le l
  --> l : 60 ≤ 60 + d
  --> ⊢ u / 2 ^ min (60 + d) 60 % 1152921504606846976 * 1152921504606846976 + (u % 2 ^ min (60 + d) 60 * 2 ^ (60 - (60 + d)) + v / 2 ^ min (60 + d) 60) / 2 ^ min (60 + d - 60) 63 % 1152921504606846976 = (u * 1152921504606846976 + v) / 2 ^ (60 + d)
  simp [pow_add, ← Nat.div_div_eq_div_mul, index hv, Nat.div_eq_of_lt, Nat.mod_eq_of_lt, Nat.div_lt_of_lt, hu, hv]
  --> ⊢ u / 2 ^ min d 63 = u / 2 ^ d
  rcases le_total d 63 with l | l; /-> l : d ≤ 63 -/ simp [l]
  --> l : 63 ≤ d
  rw [min_eq_right l, Nat.div_eq_of_lt (by omega), Nat.div_eq_of_lt (by grw [← l] <;> omega)]

lemma shifted_le {x y e k : ℕ} (d) (l : 2 ^ 41 ≤ x ∧ x < 3 * 2 ^ 42 ∧ y < 2 ^ 44 ∧ |a - (17592186044416 * x + y)| ≤ 1) :
    let w (j) := y_shifted j x y (y_mant e) (y_mant k) d % 𝐌
    let r := a * (y_mant e / y_mant k) * half (d + 89)
    |r - (w 0 * 𝐌 + w 1 : ℕ) * half 120| ≤ |r| * half 82 + half 120 := by
  have e1 := (mant_near e).1; have e2 := (mant_near k).1
  --> e1 : 512 ≤ y_mant e ∧ y_mant e ≤ 1024;  e2 : 512 ≤ y_mant k ∧ y_mant k ≤ 1024
  generalize y_mant e = g, y_mant k = h at *
  --> g h : ℕ;  e1 : 512 ≤ g ∧ g ≤ 1024;  e2 : 512 ≤ h ∧ h ≤ 1024
  --> ⊢ let w := fun j => y_shifted j x y g h d % 1152921504606846976; let r := a * (↑g / ↑h) * half (d + 89); …
  have b : 2 ^ 85 ≤ 2 ^ 44 * x + y ∧ 0 < h ∧ g ≤ 2 * h ∧ h ≤ 2 * g := by omega
  dsimp only
  --> ⊢ |a * (↑g / ↑h) * half (d + 89) - ↑(y_shifted 0 x y g h d % 1152921504606846976 * 1152921504606846976 + y_shifted 1 x y g h d % 1152921504606846976) * half 120| ≤ |a * (↑g / ↑h) * half (d + 89)| * half 82 + half 120
  rw [shifted_eq d (by omega) b.2.2.1 b.2.1]
  --> ⊢ |a * (↑g / ↑h) * half (d + 89) - ↑(2 ^ 31 * ((2 ^ 44 * x + y) * g / h) / 2 ^ d) * half 120| ≤ …
  replace l : |a - (2 ^ 44 * x + y : ℕ)| ≤ 1 := by simpa using l.2.2.2
  generalize 2 ^ 44 * x + y = X at *
  --> X : ℕ;  b : 2 ^ 85 ≤ X ∧ 0 < h ∧ g ≤ 2 * h ∧ h ≤ 2 * g;  l : |a - ↑X| ≤ 1
  --> ⊢ |a * (↑g / ↑h) * half (d + 89) - ↑(2 ^ 31 * (X * g / h) / 2 ^ d) * half 120| ≤ …
  have f (a b : ℕ) := Nat.floor_div_eq_div (K := ℝ) a b ▸ Nat.abs_sub_floor_le (a := (a / b : ℝ)) (by positivity)
  --> f : ∀ (a b : ℕ), |↑a / ↑b - ↑(a / b)| ≤ 1
  have u := f (X * g) h; have v := f (2 ^ 31 * (X * g / h)) (2 ^ d)
  --> u : |↑(X * g) / ↑h - ↑(X * g / h)| ≤ 1
  --> v : |↑(2 ^ 31 * (X * g / h)) / ↑(2 ^ d) - ↑(2 ^ 31 * (X * g / h) / 2 ^ d)| ≤ 1
  generalize 2 ^ 31 * (X * g / h) / 2 ^ d = W at *
  --> W : ℕ;  v : |↑(2 ^ 31 * (X * g / h)) / ↑(2 ^ d) - ↑W| ≤ 1
  --> ⊢ |a * (↑g / ↑h) * half (d + 89) - ↑W * half 120| ≤ |a * (↑g / ↑h) * half (d + 89)| * half 82 + half 120
  generalize X * g / h = Q at *
  --> Q : ℕ;  u : |↑(X * g) / ↑h - ↑Q| ≤ 1;  v : |↑(2 ^ 31 * Q) / ↑(2 ^ d) - ↑W| ≤ 1
  rify at b u v
  --> b : 2 ^ 85 ≤ ↑X ∧ 0 < ↑h ∧ ↑g ≤ 2 * ↑h ∧ ↑h ≤ 2 * ↑g;  u : |↑X * ↑g / ↑h - ↑Q| ≤ 1
  --> v : |2 ^ 31 * ↑Q / 2 ^ d - ↑W| ≤ 1
  have r1 := (div_le_iff₀ b.2.1).2 b.2.2.1; have r2 := (one_le_div b.2.1).2 b.2.2.2
  --> r1 : ↑g / ↑h ≤ 2;  r2 : 1 ≤ 2 * ↑g / ↑h
  rw [← mul_div] at u r2
  --> u : |↑X * (↑g / ↑h) - ↑Q| ≤ 1;  r2 : 1 ≤ 2 * (↑g / ↑h)
  generalize (g / h : ℝ) = r at *
  --> r : ℝ;  u : |↑X * r - ↑Q| ≤ 1;  r1 : r ≤ 2;  r2 : 1 ≤ 2 * r
  --> ⊢ |a * r * half (d + 89) - ↑W * half 120| ≤ |a * r * half (d + 89)| * half 82 + half 120
  have s := abs_le.1 ((abs_mul _ r).trans_le (mul_le_mul l (abs_le.2 ⟨by linarith only [r2], r1⟩) (by simp) (by simp)))
  --> s : -(1 * 2) ≤ (a - ↑X) * r ∧ (a - ↑X) * r ≤ 1 * 2
  have t : 2 ^ 85 - 1 ≤ a * (2 * r) := by grw [← r2] <;> linarith only [abs_le.1 l, b.1]
  have k : |a * r - Q| ≤ a * r / 2 ^ 82 := abs_le.2 (by constructor <;> linarith only [s, t, abs_le.1 u])
  grw [← le_abs_self (a * r * _), show _ - _ = (a * r - Q) * half (d + 89) + (2 ^ 31 * Q / 2 ^ d - W) * half 120 by simp only [half_eq]; /-> ⊢ a * r * (2 ^ (d + 89))⁻¹ - ↑W * (2 ^ 120)⁻¹ = (a * r - ↑Q) * (2 ^ (d + 89))⁻¹ + (2 ^ 31 * ↑Q / 2 ^ d - ↑W) * (2 ^ 120)⁻¹ -/ ring,
    abs_add_le, abs_mul, abs_mul, k, v, abs_of_pos (half_pos _), abs_of_pos (half_pos _)]
  --> ⊢ a * r / 2 ^ 82 * half (d + 89) + 1 * half 120 ≤ a * r * half (d + 89) * half 82 + half 120
  exact le_of_eq (by rw [half.eq_1 82]; /-> ⊢ a * r / 2 ^ 82 * half (d + 89) + 1 * half 120 = a * r * half (d + 89) * (1 / 2) ^ 82 + half 120 -/ ring)

/-- Adds `n` products, from slot `o` on. Slot `3 * k + j` has plane `k` of the vector and `j` of the matrix. -/
def tot (x : ℕ → ℕ) (o n : ℕ) : ℕ := 𝐘 * (8 - n) + ∑ l ∈ range n, y_lower (x (o + l)) ((o + l) / 3 + (o + l) % 3 - o)

lemma lower_zero (n) : y_lower 𝐘 n = 𝐘 := by simp [y_lower]

lemma tot_eq {x o} (h : ∀ l ≥ o + n, x l = 𝐘) (hk : n ≤ k ∧ k ≤ 8) : tot x o n = tot x o k := by
  obtain ⟨k, rfl⟩ := exists_add_of_le hk.1
  --> hk : n ≤ n + k ∧ n + k ≤ 8  ⊢ tot x o n = tot x o (n + k)
  simp [tot, sum_range_add, h, lower_zero]; /-> ⊢ 576460752303423488 * (8 - n) + ∑ l ∈ range n, y_lower (x (o + l)) ((o + l) / 3 + (o + l) % 3 - o) = 576460752303423488 * (8 - (n + k)) + (∑ l ∈ range n, y_lower (x (o + l)) ((o + l) / 3 + (o + l) % 3 - o) + k * 576460752303423488) -/ omega

lemma tot_le {S : ℕ → ℕ → ℤ} {x : ℕ → ℕ} {hi lo c : ℕ} (z : S 2 2 = 0) (hx : ∀ l < 8, x l < 𝐌 ∧ x l = 𝐘 + S (l / 3) (l % 3))
    (h : hi = tot x 0 1 + tot x 1 7 / 𝐁 - 3458765613332168704 ∧ lo = tot x 1 7 % 𝐁 * 256 ∧ c ≤ 22 ∨ hi = tot x 0 8 + 1099511627776 - 3458765613332168704 ∧ lo = 0 ∧ c = 0) :
    |∑ k ∈ range 3, ∑ j ∈ range 3, S k j * half (22 * j + 22 * k) - (hi - 𝐌 + lo / 𝐊)| ≤ 8 * half c := by
  simp only [Nat.forall_lt_succ_right, Nat.reduceDiv, Nat.reduceMod] at hx
  simp only [tot, sum_range_succ, sum_range_zero, y_lower, Nat.reduceDiv, Nat.reduceMod, Nat.reduceAdd, Nat.reduceSub, Nat.reduceEqDiff, if_true, if_false] at h
  obtain ⟨v, e⟩ : ∃ v, v = (((S 0 0 * 𝐁 + S 1 0 + S 0 1) * 𝐁 + S 2 0 + S 1 1 + S 0 2) * 𝐁 + S 2 1 + S 1 2 - ((hi - 𝐌) * 𝐊 + lo) * 2 ^ 36 : ℤ) := ⟨_, rfl⟩
  rcases show |v| ≤ 2 ^ 47 ∧ c ≤ 22 ∨ |v| ≤ 2 ^ 69 ∧ c ≤ 0 by revert h; apply Or.imp <;> rw [abs_le] <;> omega with ⟨l, k⟩ | ⟨l, k⟩ <;> clear h hx
  --> l : |v| ≤ 2 ^ 47;  k : c ≤ 22
  all_goals
    grw [← half_anti k]
    rify [abs_le, e] at l
    simp [sum_range_succ, z, half, abs_le]
    constructor <;> linarith only [l]

end
end Ising.Pass
end

section -- Pass.Link
/-! The program is an instance of the model. This works on the clean text and on gen/opt's. -/

fast_specs
namespace Ising.Pass
open Numerics

noncomputable def engR (r s : ℕ) : ℕ → ℕ → ℝ := Nat.rec (runR r s) fun l R j => engTurn r l j 0 * R j + engTurn r l j 1 * R (engMate r l j)

noncomputable def engColumn (r s i : ℕ) : ℝ := if engCol r i < runD r then engR r s (engLayers r) (engCol r i) else 0

lemma engT_eq (r s l) : engRun.engT r (engMate r · ·) (engTurn r · · ·) l s = engR r s l := by
  induction l <;> ext <;> rw [engRun.engT] <;> simp [*, engR]

def Linked (r : ℕ) (val : Chance.Draw → ℝ) : Prop := ∃ P : Plan,
  (P.ctmLoop = ctmLoop ∧ P.inQ = (runQ r + 15) / 16 * 16 ∧ P.inD = engD r ∧ P.inUp = runUp r ∧ P.inK = mixK r ∧ P.inRho = mixRho r ∧
    P.inPrior = runPrior r ∧ P.inAllow = runAllow r ∧ P.inA = fun s i => if s < runQ r then √√(runW r s) * engColumn r s i else 0) ∧
  ∀ d, ∃ I : In, I.toPlan = P ∧ I.inDraw = d ∧ I.Eqs ∧ val d = if engOk r = 1 then I.y_result else 100

theorem link (r) : Linked r fun d => engRun d r := by
  lets; names
  --> engTo : ℕ → ℕ → ℕ;  engBy : ℕ → ℕ → ℕ → ℝ;  inQ inD inUp genQ genD : ℕ;  inK inRho inPrior inAllow : ℝ
  --> inDare : ℕ;  inPar : ℕ → ℕ;  inRoot : ℕ → ℝ;  inA : ℕ → ℕ → ℝ;  y_twice : ℝ;  genA : ℕ → ℕ → ℝ
  --> g_statements g_segments g_ps : ℕ;  g_me g_two g_segment_ g_near g_extent : ℕ → ℕ
  --> g_val g_tab g_inside : ℕ → ℕ → ℕ;  g_statement g_locate_ g_row g_cell g_level : ℕ → ℕ
  --> g_threshold : ℕ → ℕ → ℕ;  g_end g_drafted : ℕ → ℕ;  g_last g_jobs : ℕ;  g_user : ℕ → ℕ → ℕ
  --> g_job : ℕ → ℕ;  g_src : ℕ → ℕ → ℕ;  g_excess : ℕ → ℕ → ℕ → ℕ;  g_owner : ℕ → ℕ → ℕ
  --> g_mask_ : ℕ → ℕ → ℕ → ℕ → ℕ;  g_far_ g_scan_ g_scan : ℕ → ℕ → ℕ → ℕ
  --> g_items g_mass g_guard g_list g_number : ℕ → ℕ;  g_ga g_gu g_lines g_qq : ℕ;  g_tag : ℕ → ℕ
  --> g_hits : ℕ → ℕ → ℕ;  g_group g_inv g_ah : ℕ → ℕ;  g_child : ℕ → ℕ → ℕ;  g_either : ℕ → ℕ → ℕ → ℕ
  --> g_dat : ℕ → ℕ → ℕ → ℕ → ℕ → ℕ → ℕ;  g_eigenvalue : ℕ → ℕ → ℕ;  g_divide : ℕ → ℕ → ℕ → ℕ → ℕ → ℕ
  --> g_diagonal : ℕ → ℕ → ℕ → ℕ;  g_special_ : ℕ → ℕ → ℕ → ℕ → ℕ
  --> g_plane g_plus g_signed g_scaled : ℕ → ℕ → ℕ;  g_grid : ℕ → ℕ;  g_stride g_offset : ℕ → ℕ → ℕ → ℕ
  --> g_label : ℕ → ℕ → ℕ;  g_pair : ℕ → ℕ → ℕ → ℕ;  inTol inG g_dd g_out : ℕ;  g_state : ℕ → ℕ;  inHalf : ℕ
  --> inOdd inLen inC : ℕ → ℕ;  g_key : ℕ → ℕ → ℕ;  g_tile : ℕ → ℕ;  g_spot : ℕ → ℕ → ℕ;  g_present : ℕ → ℕ
  --> g_slices g_has : ℕ → ℕ → ℕ;  g_cube : ℕ → ℕ;  g_patch_ : ℕ → ℕ → ℕ → ℕ;  g_coarse : ℕ → ℕ
  --> g_power : ℕ → ℕ → ℕ;  g_narrow g_wide_ g_peak : ℕ → ℕ;  g_measure_ : ℕ → ℕ → ℕ → ℕ
  --> g_left g_right : ℕ → ℕ;  g_slots : ℕ;  inSlot : ℕ → ℕ;  inP : ℕ;  g_slotOf : ℕ → ℕ → ℕ
  --> g_who inZeros : ℕ → ℕ;  inW : ℕ;  g_source g_origin g_notch : ℕ → ℕ;  g_change_ : ℕ → ℕ → ℕ
  --> inE : ℕ → ℕ;  zN zR : ℕ;  zA : ℕ → ℕ → ℝ;  zSplit : ℕ;  zOdd : ℕ → ℕ;  zSigned : ℕ → ℕ → ℕ → ℝ
  --> zHash : ℕ → ℝ;  zMate zFlip zRep : ℕ → ℕ;  zReps : ℕ;  zSpin zCopies : ℕ → ℕ;  zDepth : ℕ;  zNudge : ℝ
  --> zLift : ℕ → ℝ;  zA0 zA1 zAW : ℕ → ℕ;  zALane : ℕ → ℕ → ℕ → ℕ;  zANear : ℕ → ℕ → ℕ → ℝ
  --> zLoss zLosses : ℕ → ℝ;  zDrop zRho zAWBlock inEBlock : ℕ → ℕ
  --> zDotE1 zDotE7 zDotE49 zDotEOne zDotE : ℕ → ℕ → ℕ → ℕ;  zLevels zExp : ℕ → ℕ
  --> zELane zPass : ℕ → ℕ → ℕ → ℕ;  zSquare : ℕ → ℕ → ℕ;  zNorm : ℕ → ℕ;  zExact : ℕ → ℝ;  zSlot : ℕ → ℕ
  --> zC : ℕ → ℝ;  zZ00 zZ01 : ℝ;  zRaws : ℕ;  zWord : ℕ → ℕ → ℕ;  zTask : ℕ → ℕ;  zLevel : ℕ → ℕ → ℕ → ℕ
  --> zHeavy zTop : ℕ → ℕ → ℕ;  zCarry : ℕ → ℕ;  zSlow : ℕ → ℕ → ℕ;  zPage zEdge zWindow zRaw : ℕ → ℕ
  --> zAt : ℕ → ℕ → ℕ;  zSlip zFourth zSize : ℕ → ℕ;  zMant zScale : ℕ → ℕ → ℕ
  --> zScaled zSquares : ℕ → ℕ → ℕ → ℕ;  zUnit : ℕ → ℕ;  zNum : ℕ → ℕ → ℕ → ℕ;  zMaj zMajBlock : ℕ → ℕ
  --> zDotM1 zDotM7 zDotM49 zDotM343 zDotMOne zDotM : ℕ → ℕ → ℕ → ℕ;  zCross : ℕ → ℕ → ℕ → ℕ → ℕ
  --> zTail zPart zInv zM : ℕ → ℕ;  zSchur : ℕ → ℝ;  zFrob : ℕ → ℕ → ℝ;  zEntry zE : ℕ → ℕ → ℕ → ℝ
  --> zHead zGram : ℕ → ℕ → ℝ;  zRow : ℝ;  zPerron zImage : ℕ → ℕ;  zJointRow : ℕ → ℕ → ℝ
  --> zJoint zRate zTotal4 zSquares4 zTotal : ℝ;  zOther zTimes zStop zShare : ℕ → ℕ → ℕ;  zPanels : ℕ
  --> zPanel zCell : ℕ → ℕ;  zJobs : ℕ;  zGroup zJobA zJobJ : ℕ → ℕ;  zIndex : ℕ → ℕ → ℕ;  zWhole : ℕ → ℕ
  --> zUnits : ℕ → ℕ → ℕ;  zMiss : ℕ → ℕ → ℕ → ℕ → ℕ → ℕ → ℕ;  zChoose : ℕ → ℕ → ℕ → ℕ → ℕ → ℕ
  --> zReach zPlans : ℕ → ℕ;  zPlan : ℕ → ℕ → ℕ;  zUseful : ℕ → ℕ → ℕ → ℕ → ℕ → ℕ;  inProbes : ℕ → ℕ
  --> y_tests y_T : ℕ;  y_probes y_rows y_ones y_many : ℕ → ℕ;  y_lgReal : ℝ → ℕ
  --> y_rough y_coarse y_length2 : ℕ → ℕ;  y_triangle y_K : ℕ → ℕ → ℝ;  y_perron y_schur : ℕ → ℝ;  y_lgK : ℕ
  --> y_columns : ℝ;  y_lgColumns : ℕ;  y_square y_squares : ℕ → ℕ → ℕ;  y_eUnit : ℕ → ℕ
  --> y_unitExp : ℕ → ℕ → ℕ;  y_zones : ℕ;  y_sizes y_strips : ℕ → ℕ;  y_strip : ℕ → ℕ → ℕ → ℕ
  --> y_opNorm : ℕ → ℕ;  y_ulp : ℕ → ℕ → ℕ → ℕ;  y_rowNorm y_slack y_room y_zeros : ℕ → ℕ
  --> y_off : ℕ → ℕ → ℕ;  y_loose : ℕ → ℕ;  y_N : ℕ;  y_weight : ℕ → ℕ → ℕ → ℕ;  y_shape : ℕ → ℕ → ℕ
  --> y_bulk y_mass y_worth y_head y_options y_guess : ℕ → ℕ;  y_level : ℕ → ℕ → ℕ → ℕ → ℕ
  --> y_plane : ℕ → ℕ → ℕ → ℕ → ℕ → ℕ;  y_uops : ℕ → ℕ;  y_reach : ℕ → ℕ → ℕ → ℕ
  --> y_choose : ℕ → ℕ → ℕ → ℕ → ℕ → ℕ → ℕ → ℕ;  y_option y_split y_ends : ℕ → ℕ
  --> y_cutOf : ℕ → ℕ → ℕ → ℕ → ℕ;  y_slots y_most : ℕ → ℕ;  inWish : ℕ → ℕ → ℕ;  zEnd : ℕ → ℕ;  zSlice : ℕ
  --> zOwner : ℕ → ℕ;  zCode : ℕ → ℕ → ℕ → ℕ;  zWords : ℕ;  zCodes zF zFBlock : ℕ → ℕ
  --> zDotF1 zDotF7 zDotF49 zDotF343 zDotFOne zDotF : ℕ → ℕ → ℕ → ℕ;  zLast : ℕ → ℕ → ℕ
  --> zCut : ℕ → ℕ → ℕ → ℕ → ℕ → ℕ → ℕ;  zMode zGrain : ℕ → ℕ;  zError : ℕ → ℕ → ℕ → ℕ → ℕ → ℕ → ℕ → ℕ
  --> zWidth : ℕ → ℕ;  zProduct : ℕ → ℕ → ℕ → ℕ → ℕ;  zDigits : ℕ → ℕ → ℕ → ℕ → ℕ → ℕ → ℕ → ℕ
  --> zColumn : ℕ → ℕ → ℕ → ℕ → ℕ → ℕ → ℕ;  zRound : ℕ → ℕ → ℕ → ℕ → ℕ → ℕ
  --> zLight : ℕ → ℕ → ℕ → ℕ → ℕ → ℕ → ℕ;  zFull : ℕ → ℕ → ℕ → ℕ → ℕ → ℝ;  zSample : ℕ → ℕ → ℕ → ℕ → ℝ
  --> zBusy : ℕ → ℕ;  zSweeps : ℕ;  zZ11 zRisk zBet : ℝ;  zLimit : ℕ;  zOdds : ℕ → ℕ;  zSlack zSlop : ℝ
  --> zFactor : ℕ → ℕ → ℕ → ℝ;  zLuck : Chance.Draw → ℝ;  zClassOk zJobOk : ℕ → ℕ → ℕ
  --> zPairOk zSpinOk zRowOk zPlaneOk zPlanOk : ℕ → ℕ;  zOk : ℕ;  y_scale y_root : ℕ → ℝ
  --> y_factor : ℕ → ℕ → ℝ;  y_lgScale y_point : ℕ → ℕ;  y_lifted : ℕ → ℝ;  y_spot : ℕ → ℕ;  y_seed : ℕ → ℝ
  --> y_upper y_nether : ℕ → ℕ;  y_limb y_blend : ℕ → ℕ → ℕ
  --> y_high y_low y_lgFactor y_place y_filled : ℕ → ℕ;  y_blocks : ℕ → ℕ → ℕ;  y_base1 y_listed : ℕ
  --> y_member y_pairs : ℕ → ℕ;  y_side : ℕ → ℕ → ℕ;  y_pairAt : ℕ → ℕ → ℕ → ℕ;  y_G y_V : ℕ
  --> y_sheet : ℕ → ℕ → ℕ;  y_item : ℕ → ℕ → ℕ → ℕ;  y_hull y_wanted y_len y_findOwner : ℕ → ℕ
  --> y_eLane y_aLane y_fixedLane y_wLane : ℕ → ℕ → ℕ → ℕ → ℕ;  y_slowW y_rack : ℕ → ℕ
  --> y_recipe : ℕ → ℕ → ℕ → ℕ → ℕ;  y_recipes y_W y_WBlock : ℕ → ℕ;  y_upto : ℕ → ℕ → ℕ
  --> y_index : ℕ → ℕ → ℕ → ℕ → ℕ;  y_late : ℕ → ℕ → ℕ;  y_stride y_line : ℕ → ℕ;  y_planeSize : ℕ → ℕ → ℕ
  --> y_count y_findRegion y_fixed : ℕ → ℕ;  y_unitAt : ℕ → ℕ → ℕ;  y_shift : ℕ → ℕ → ℕ → ℕ → ℕ
  --> y_random : Chance.Draw → ℕ → ℕ;  y_route : ℕ → ℕ → ℕ;  y_shelf y_cup : ℕ → ℕ;  y_below : ℕ → ℕ → ℕ
  --> y_aux : ℕ → ℕ → ℕ → ℕ → ℕ → ℕ;  y_area y_grain : ℕ → ℕ;  y_sigma : ℝ;  y_outUnit : ℕ → ℝ
  --> y_cutOk : ℕ → ℕ → ℕ → ℕ → ℕ;  y_fixedOk y_hullOk : ℕ → ℕ → ℕ → ℕ;  y_pairOk : ℕ → ℕ → ℕ
  --> y_stateOk : ℕ → ℕ;  y_memberOk : ℕ → ℕ → ℕ;  y_par : ℕ → ℕ → ℝ;  y_sign y_phi y_cap : ℝ
  --> y_gaps : ℕ → ℝ;  y_grown y_grown2 y_total2 : ℝ;  y_omega : ℕ → ℝ;  y_coef : ℕ → ℕ → ℝ
  --> y_alpha y_beta y_limit y_spare : ℕ → ℝ;  engTo_def : engTo = fun y_l y_j => engMate r y_l y_j
  --> engBy_def : engBy = fun y_l y_j y_h => engTurn r y_l y_j y_h;  inQ_def : inQ = (runQ r + 15) / 16 * 16
  --> inD_def : inD = engD r;  inUp_def : inUp = runUp r;  genQ_def : genQ = engRows r
  --> genD_def : genD = 16 * inD;  inK_def : inK = mixK r;  inRho_def : inRho = mixRho r
  --> inPrior_def : inPrior = runPrior r;  inAllow_def : inAllow = runAllow r
  --> inDare_def : inDare = engDare r;  inPar_def : inPar = fun y_l => engPar r y_l
  --> inRoot_def : inRoot = fun y_s => √√(runW r y_s)
  --> inA_def : inA = fun y_s y_i => if y_s < runQ r then inRoot y_s * if engCol r y_i < runD r then engRun.engT r engTo engBy (engLayers r) y_s (engCol r y_i) else 0 else 0
  --> y_twice_def : y_twice = √√2
  --> genA_def : genA = fun y_s y_i => inA (engRow r y_s / 2) y_i * y_twice ^ (engRow r y_s % 2)
  --> g_statements_def : g_statements = genCount 0;  g_segments_def : g_segments = genCount 1
  --> g_ps_def : g_ps = 128 * g_statements - 128;  g_me_def : g_me = fun g_p => genParam (genColumn g_p) r
  --> g_two_def : g_two = fun g_p => g_me (2 * g_p) + g_me (2 * g_p + 1) % 4294967296 * 4294967296
  --> g_segment__def : g_segment_ = fun g_v => have g_step := fun g_x g_i => if g_i < g_segments ∧ engRun.g_start g_ps g_me g_i ≤ g_v then g_i else g_x; have g_half := fun g_x g_h => g_step g_x (g_x + g_h); have g_three := fun g_x g_h => g_half (g_half (g_half g_x (4 * g_h)) (2 * g_h)) g_h; g_three (g_three (g_three (g_three 0 512) 64) 8) 1
  --> g_near_def : g_near = fun g_p => g_segment_ (16 * g_p)
  --> g_extent_def : g_extent = fun g_f => if g_me g_f < g_segments then engRun.g_start g_ps g_me (g_me g_f) + engRun.g_start g_ps g_me (g_me g_f + 1) * 4294967296 else 0
  --> g_val_def : g_val = fun g_f g_i => if g_extent g_f % 4294967296 + g_i < g_extent g_f / 4294967296 then engRun.g_tape r g_ps g_me g_segment_ g_near (2 * (g_extent g_f % 4294967296 + g_i) + 1) else 4611686018427387904
  --> g_tab_def : g_tab = fun g_f g_i => g_val g_f g_i % 4611686018427387904
  --> g_inside_def : g_inside = fun g_f g_i => engRun.g_tape r g_ps g_me g_segment_ g_near (2 * (g_extent g_f % 4294967296 + g_i) + 1) % 4611686018427387904
  --> g_statement_def : g_statement = fun g_v => have g_step := fun g_x g_i => if g_i < g_statements ∧ engRun.g_base g_me g_i ≤ g_v then g_i else g_x; have g_half := fun g_x g_h => g_step g_x (g_x + g_h); have g_three := fun g_x g_h => g_half (g_half (g_half g_x (4 * g_h)) (2 * g_h)) g_h; g_three (g_three (g_three 0 64) 8) 1
  --> g_locate__def : g_locate_ = fun g_n => have g_t := 128 * g_statement g_n; have g_x := (g_n - engRun.g_base g_me (g_me (g_t + 17))) / g_me (g_t + 18); have g_m := g_n - g_x * g_me (g_t + 18); have g_s := g_statement g_m; have g_r := g_m - engRun.g_base g_me g_s; 128 * g_s + g_x * 65536 + g_r / g_me (128 * g_s + 16) * 268435456 + g_r % g_me (128 * g_s + 16) * 1099511627776
  --> g_row_def : g_row = fun g_f => g_f / 65536 % 4096 * g_me (g_f % 65536 + 15) + g_f / 268435456 % 4096
  --> g_cell_def : g_cell = fun g_f => g_row g_f * g_me (g_f % 65536 + 16) + g_f / 1099511627776 % 4096
  --> g_level_def : g_level = fun g_f => (g_me (g_f % 65536 + 20) + g_val (g_f % 65536 + 23) (g_row g_f) + g_val (g_f % 65536 + 24) (g_f / 1099511627776 % 4096) + g_val (g_f % 65536 + 26) (g_cell g_f)) % 256
  --> g_threshold_def : g_threshold = fun g_f g_x => if g_me (g_f % 65536 + 22) = 0 then g_x % 256 - 25 else g_level g_f + g_me (g_f % 65536 + 22)
  --> g_end_def : g_end = fun g_x => g_x / 1099511627776 + min (g_x % 256) 1 * g_me (128 * (g_x / 512 % 512) + 10) * (1 + g_x / 256 % 2)
  --> g_drafted_def : g_drafted = fun g_s => min (1 - g_me (g_s + 8)) (g_me (g_s + 22))
  --> g_last_def : g_last = engRun.g_base g_me g_statements - 1
  --> g_jobs_def : g_jobs = engRun.g_dir g_me g_val g_locate_ g_cell g_level g_end g_drafted g_last / 262144 % 4194304
  --> g_src_def : g_src = fun g_w g_k => engRun.g_dir g_me g_val g_locate_ g_cell g_level g_end g_drafted ((g_w % 16777216 + g_k * (g_w / 16777216 % 16777216)) % 16777216)
  --> g_excess_def : g_excess = fun g_a g_b g_k => have g_x := g_src g_a g_k % 256; have g_y := if g_x = 0 then 0 else g_src g_b g_k % 256; if g_y = 0 then 0 else g_x + g_y + 1 - g_a / 281474976710656 % 512
  --> g_mask__def : g_mask_ = fun g_a g_b g_k g_n => ∑ g_i ∈ Finset.range (min (min (g_b / 281474976710656 - g_k) g_n) 49), g_pw (48 - g_i) * min (g_excess g_a g_b (g_k + g_i)) 1
  --> g_far__def : g_far_ = fun g_a g_b g_k => g_k + 49 * (49 - g_lg (∑ g_i ∈ Finset.range (min ((g_b / 281474976710656 + 48 - g_k) / 49) 49), g_pw (48 - g_i) * min (g_mask_ g_a g_b (g_k + 49 * g_i) 49) 1))
  --> g_scan__def : g_scan_ = fun g_a g_b g_k => have g_ahead := fun g_i => g_i + 49 - g_lg (g_mask_ g_a g_b g_i 49); have g_x := g_mask_ g_a g_b g_k 7; have g_y := if 0 < g_x then g_k + 49 - g_lg g_x else g_ahead (g_k + 7); if g_y < g_k + 56 then g_y else g_ahead (g_far_ g_a g_b g_y)
  --> g_scan_def : g_scan = fun g_a g_b g_k => if 0 < g_excess g_a g_b g_k then g_k else if 0 < g_excess g_a g_b (g_k + 1) then g_k + 1 else g_scan_ g_a g_b (g_k + 2)
  --> g_items_def : g_items = fun g_n => engRun.g_acc g_job g_src g_excess (engRun.g_dir g_me g_val g_locate_ g_cell g_level g_end g_drafted g_n / 262144 % 4194304)
  --> g_mass_def : g_mass = fun g_j => have g_n := min (engRun.g_users g_user g_j) (g_last - 1); ∑ g_i ∈ Finset.range (g_items (g_n + 1) - g_items g_n), g_pw (engRun.g_item g_job g_src g_excess g_owner g_scan (g_items g_n + g_i) % 64)
  --> g_guard_def : g_guard = fun g_t => min (61 - g_lg g_t) 31
  --> g_number_def : g_number = fun g_f => engRun.g_base g_me (g_f / 128 % 512) + g_f / 65536 % 4096 * g_me (g_f % 65536 + 18) + g_f / 268435456 % 4096 * g_me (g_f % 65536 + 16) + g_f / 1099511627776 % 4096
  --> g_ga_def : g_ga = g_me (g_ps + 48);  g_gu_def : g_gu = g_me (g_ps + 49)
  --> g_lines_def : g_lines = g_me (g_ps + 50) * g_ga
  --> g_qq_def : g_qq = (genQ + 15) / 16 * 16 * min g_lines 1
  --> g_tag_def : g_tag = fun g_n => have g_l := g_n / 16 / g_gu; have g_s := 128 * g_me (g_ps + 120 + g_l); have g_r := g_n % (16 * g_gu); if g_r < 16 * g_me (g_s + 44) ∧ 0 < g_tab (g_s + 38) g_r ∧ g_tab (g_s + 39) g_r < g_ga then g_l * g_ga + g_tab (g_s + 39) g_r else g_lines
  --> g_hits_def : g_hits = fun g_l g_r => ∑ g_j ∈ Finset.range 16, if g_tag (g_r + g_j) = g_l then 65536 + g_pw g_j else 0
  --> g_group_def : g_group = fun g_v => have g_step := fun g_x g_i => if g_i < g_lines * g_gu ∧ engRun.g_seen g_ga g_gu g_hits g_i / 65536 ≤ g_v then g_i else g_x; have g_half := fun g_x g_h => g_step g_x (g_x + g_h); have g_three := fun g_x g_h => g_half (g_half (g_half g_x (4 * g_h)) (2 * g_h)) g_h; g_three (g_three (g_three (g_three (g_three (g_three (g_three (g_three 0 2097152) 262144) 32768) 4096) 512) 64) 8) 1
  --> g_inv_def : g_inv = fun g_n => have g_l := g_n / genD * g_gu; have g_t := engRun.g_seen g_ga g_gu g_hits g_l / 65536; have g_i := g_n % genD + 1; ∑ g_j ∈ Finset.range (engRun.g_seen g_ga g_gu g_hits (g_l + g_gu) / 65536 - g_t), if engRun.g_member g_ps g_me g_tab g_ga g_gu g_hits g_group (g_t + g_j) / 4294967296 = g_i then engRun.g_member g_ps g_me g_tab g_ga g_gu g_hits g_group (g_t + g_j) % 4294967296 + 1 else 0
  --> g_ah_def : g_ah = fun g_p => if g_p % g_qq < genQ then g_round (genA (g_p % g_qq) (g_p / g_qq) * ↑(g_me (g_ps + 47) * 16777216)) else 4611686018427387904
  --> g_child_def : g_child = fun g_f g_i => if g_tab g_f g_i = g_tab g_f (g_i + 1) then 0 else g_tab g_f (g_i + 1)
  --> g_either_def : g_either = fun g_s g_i g_j => (if g_me (g_s + 13) = 0 then g_i else g_j) % 16
  --> g_eigenvalue_def : g_eigenvalue = fun g_s g_i => g_inside (g_s + 36) g_i * g_pw (g_inside (g_s + 37) g_i % 64)
  --> g_diagonal_def : g_diagonal = fun g_s g_c g_e => if g_me (g_s + 43) = 0 ∨ g_c = 0 then g_shift (4611686018427387904 + g_c) (g_e - 58) else g_round (2 ^ (212 - g_e) / √↑g_c)
  --> g_plane_def : g_plane = fun g_g g_w => if g_g / 2 % 2 = 0 then g_w / 67108864 % 536870912 else g_w % 67108864 + 234881024
  --> g_plus_def : g_plus = fun g_g g_v => g_plane g_g (g_wrap g_v 13853072453825200128)
  --> g_signed_def : g_signed = fun g_g g_v => g_plus g_g (if g_g % 2 = 0 then g_v else g_wrap (18446744073709551615 - g_v) 9223372036854775809)
  --> g_scaled_def : g_scaled = fun g_g g_x => have g_z := g_x / 256 + 33554432 - g_g % 2; have g_y := if g_g / 2 % 2 = 0 then g_x / 17179869184 else g_z / 67108864 + (g_z % 67108864 + g_g % 2 + 234881024) * 17179869184; if g_g % 2 = 0 then g_y else 536870912 + g_g / 2 % 2 * 9223372036854775808 - g_y
  --> g_stride_def : g_stride = fun g_u g_n g_j => g_grid (g_twice (g_twice (g_twice g_u) + g_n) + g_j)
  --> g_offset_def : g_offset = fun g_w g_n g_j => g_wrap (g_stride (g_w / 281474976710656) g_n g_j) g_w
  --> g_label_def : g_label = fun g_w g_r => engRun.g_tape r g_ps g_me g_segment_ g_near (2 * (g_w / 68719476736 + g_r) + 1) % 16384
  --> g_pair_def : g_pair = fun g_w g_i g_j => have g_a := min g_i g_j; have g_b := max g_i g_j; have g_x := engRun.g_dir g_me g_val g_locate_ g_cell g_level g_end g_drafted (g_w % 16777216 + g_a / 16 * (g_w / 16777216 % 4096) + g_b / 16); 144 * (g_x / 1099511627776 + g_a % 16) + g_b % 16 * 9 + g_x % 512 * 4294967296
  --> inTol_def : inTol = genTol r;  inG_def : inG = g_me (g_ps + 46);  g_dd_def : g_dd = genD / 16
  --> g_out_def : g_out = engRun.g_base g_me (g_me (g_ps + 43))
  --> g_state_def : g_state = fun g_a => g_tab (g_ps + 39) g_a + g_tab (g_ps + 38) g_a * 16384 + g_lg (g_eigenvalue g_ps (g_tab (g_ps + 39) g_a)) * 16777216 + g_tab (g_ps + 41) g_a * 4294967296 + g_tab (g_ps + 42) g_a * 1099511627776
  --> inHalf_def : inHalf = g_me (g_ps + 44);  inOdd_def : inOdd = fun g_a => g_state g_a / 16 % 2
  --> inLen_def : inLen = fun g_a => g_state g_a / 16384 % 1024
  --> inC_def : inC = fun g_a => (g_tab (g_ps + 36) (g_state g_a % 16384) + g_val (g_ps + 40) g_a - 4611686018427387904) * g_pw (g_tab (g_ps + 37) (g_state g_a % 16384))
  --> g_key_def : g_key = fun g_a g_b => min (g_state g_a % 16384) (g_state g_b % 16384) + max (g_state g_a % 16384) (g_state g_b % 16384) * 16384
  --> g_tile_def : g_tile = fun g_d => (g_d / 16 % 1024 * inG + g_d / 262144 % 1024) * g_dd
  --> g_spot_def : g_spot = fun g_d g_x => 144 * (g_x / 1099511627776 + g_d % 16) + g_d / 16384 % 16 * 9
  --> g_present_def : g_present = fun g_n => have g_test := fun g_c g_i => if g_c = 0 then 0 else min (g_child (g_ps + 29) (16 * g_c - 16 + g_either g_ps g_n g_i)) 1; ∑ g_i ∈ Finset.range 16, g_pw g_i * g_test (g_child (g_ps + 28) (g_n - g_n % 16 + g_either g_ps g_i g_n)) g_i
  --> g_slices_def : g_slices = fun g_c g_d => if g_c = 0 then 0 else g_present (16 * g_c - 16 + g_d % 16)
  --> g_has_def : g_has = fun g_m g_i => g_m * (g_pw (15 - g_i) % 65536) / 32768 % 2
  --> g_cube_def : g_cube = fun g_n => g_child (g_ps + 27) g_n
  --> g_patch__def : g_patch_ = fun g_d g_i g_e => g_dat g_ps (g_cube (g_tile g_d + g_i / 16)) g_i (g_d % 16384) (g_d / 16384 % 16384) g_e
  --> g_coarse_def : g_coarse = fun g_v => g_square ((g_size g_v + 67108863) / 67108864)
  --> g_power_def : g_power = fun g_x g_y => g_x * g_x + g_y * g_y + 144115188075855872 - (g_x + g_y) * 536870912
  --> g_peak_def : g_peak = fun g_t => if 0 < g_t % g_dd ∨ engRun.g_dir g_me g_val g_locate_ g_cell g_level g_end g_drafted (g_out + g_t) / 1099511627776 = g_end (engRun.g_dir g_me g_val g_locate_ g_cell g_level g_end g_drafted (g_out + g_t + g_dd - 1)) then 0 else g_lg (∑ g_l ∈ Finset.range (min g_dd 49), g_pw (engRun.g_dir g_me g_val g_locate_ g_cell g_level g_end g_drafted (g_out + g_t + g_l) % 256 - 74)) + 77
  --> g_left_def : g_left = fun g_n => g_n / 256 / inG * 16 + g_n / 16 % 16
  --> g_right_def : g_right = fun g_n => g_n / 256 % inG * 16 + g_n % 16
  --> g_slots_def : g_slots = 256 * inG * inG
  --> inSlot_def : inSlot = fun g_l => have g_b := g_l / (16 * inG); have g_x := engRun.g_slot g_state inLen g_key g_tile g_peak g_measure_ g_left g_right (256 * (g_l / 16 % inG * inG + g_b / 16) + g_l % 16 * 16 + g_b % 16); g_x / 4294967296 * min (g_x / 128 % 64) 1
  --> inP_def : inP = engRun.g_slot g_state inLen g_key g_tile g_peak g_measure_ g_left g_right (g_slots - 1) / 4294967296 + 1
  --> inZeros_def : inZeros = fun g_p => g_who g_p / 288230376151711744
  --> inW_def : inW = engRun.inPair inP g_who inP / 67108864
  --> g_origin_def : g_origin = fun g_w => if g_w < inW then g_source g_w else 0
  --> g_notch_def : g_notch = fun g_w => if g_w < inW then g_pw (inZeros (engRun.g_holder inP g_who g_w)) + g_pw (49 - inZeros (engRun.g_holder inP g_who g_w)) else 562949953421313
  --> g_change__def : g_change_ = fun g_w g_i => g_patch_ (g_who (engRun.g_holder inP g_who g_w)) (16 * (g_origin g_w / 1024 % 64) + g_i) (132 - engRun.inPair inP g_who (engRun.g_holder inP g_who g_w) / 524288 % 128)
  --> zN_def : zN = 16 * inG;  zR_def : zR = zSqrt (zSqrt (4096 * inQ))
  --> zA_def : zA = fun s i => inA s i * 536870912
  --> zSplit_def : zSplit = if inHalf = 0 then inD else inHalf
  --> zOdd_def : zOdd = fun a => min (inOdd a) inHalf
  --> zSigned_def : zSigned = fun s flip i => zA s i * (-1) ^ if i < 16 * zSplit then 0 else flip
  --> zHash_def : zHash = fun l => ∑ i ∈ Finset.range (16 * inD), zSigned (l / 2) (l % 2) i * ↑(i * i + 1)
  --> zMate_def : zMate = fun s => engRun.zMatch zHash s s
  --> zFlip_def : zFlip = fun s => min (s - zMate s) 1
  --> zRep_def : zRep = fun s => ∑ r ∈ Finset.range (if s < inQ then zMate s else s), (1 - zFlip r)
  --> zReps_def : zReps = zRep inQ
  --> zSpin_def : zSpin = fun r => ∑ s ∈ Finset.range inQ, if zRep s = r then s * (1 - zFlip s) else 0
  --> zCopies_def : zCopies = fun r => ∑ s ∈ Finset.range inQ, if zRep s = r then 1 else 0
  --> zDepth_def : zDepth = min (max (inTol - 46 - zLog (inG * inG)) 26) 52
  --> zNudge_def : zNudge = 324518553960658253744424532054017 * zHalf 101
  --> zLift_def : zLift = fun l => inA (zSpin (l / (16 * inD))) (l % (16 * inD)) * 128 + zNudge
  --> zA0_def : zA0 = fun l => zFloor (zLift l) 4
  --> zA1_def : zA1 = fun l => (zFloor ((zLift l * 17592186044416 - ↑(zA0 l)) * ↑(zPow (zDepth % 11))) (zDepth / 11) * 2 + 1) * zPow (54 - zDepth)
  --> zALane_def : zALane = fun s k i => zLane (zAW (8 * ((5 * s + k) * inD) + i / 2)) i
  --> zANear_def : zANear = fun s n i => ∑ k ∈ Finset.range (n % 8), (↑(zALane s k i) - 536870912) * zHalf (22 * k)
  --> zLoss_def : zLoss = fun k => ∑ i ∈ Finset.range (16 * inD), (∑ s ∈ Finset.range inQ, ((zSigned s (zFlip s) i - zANear (zSpin (zRep s)) (k + 1) i) / zHalf (22 * k)) ^ 4) ^ 32
  --> zLosses_def : zLosses = fun k => ∑ j ∈ Finset.range ((k + 1) % 8), zLoss j
  --> zDrop_def : zDrop = fun k => min (22 * k) (22 + zDepth) + 12
  --> zRho_def : zRho = fun k => zFloor (Real.exp (Real.log (zLosses k + zHalf 999) / 128) * zHalf (22 * k + 11) / zHalf (zDrop k)) 1 + 1
  --> zAWBlock_def : zAWBlock = fun b => zWino (2305843009750564864 + zAW (8 * b)) (2305843009750564864 + zAW (8 * b + 1)) + zWino (2305843009750564864 + zAW (8 * b + 2)) (2305843009750564864 + zAW (8 * b + 3)) + zWino (2305843009750564864 + zAW (8 * b + 4)) (2305843009750564864 + zAW (8 * b + 5)) + zWino (2305843009750564864 + zAW (8 * b + 6)) (2305843009750564864 + zAW (8 * b + 7))
  --> inEBlock_def : inEBlock = fun b => zWino (2305843009750564864 + inE (8 * b)) (2305843009750564864 + inE (8 * b + 1)) + zWino (2305843009750564864 + inE (8 * b + 2)) (2305843009750564864 + inE (8 * b + 3)) + zWino (2305843009750564864 + inE (8 * b + 4)) (2305843009750564864 + inE (8 * b + 5)) + zWino (2305843009750564864 + inE (8 * b + 6)) (2305843009750564864 + inE (8 * b + 7))
  --> zDotE1_def : zDotE1 = fun i j m => (zWino (inE (8 * i) + zAW (8 * j + 1)) (inE (8 * i + 1) + zAW (8 * j)) + zWino (inE (8 * i + 2) + zAW (8 * j + 3)) (inE (8 * i + 3) + zAW (8 * j + 2)) + zWino (inE (8 * i + 4) + zAW (8 * j + 5)) (inE (8 * i + 5) + zAW (8 * j + 4)) + zWino (inE (8 * i + 6) + zAW (8 * j + 7)) (inE (8 * i + 7) + zAW (8 * j + 6))) % 1152921504606846976
  --> zDotE7_def : zDotE7 = fun i j m => (∑ l ∈ Finset.range (min 7 m), zDotE1 (i + l) (j + l) (m - l)) % 1152921504606846976
  --> zDotE49_def : zDotE49 = fun i j m => (∑ l ∈ Finset.range (min 7 ((m + 6) / 7)), zDotE7 (i + 7 * l) (j + 7 * l) (m - 7 * l)) % 1152921504606846976
  --> zDotEOne_def : zDotEOne = fun i j m => have e := engRun.inESum inEBlock (i + m) + engRun.zAWSum zAWBlock (j + m); (2594073385365405696 + engRun.inESum inEBlock i + engRun.zAWSum zAWBlock j + zDotE1 i j m - e) % 1152921504606846976
  --> zDotE_def : zDotE = fun i j m => have e := engRun.inESum inEBlock (i + m) + engRun.zAWSum zAWBlock (j + m); (2594073385365405696 + engRun.inESum inEBlock i + engRun.zAWSum zAWBlock j + zDotE49 i j m - e) % 1152921504606846976
  --> zLevels_def : zLevels = fun p => engRun.inPair inP g_who p / 16 % 8
  --> zExp_def : zExp = fun p => engRun.inPair inP g_who p / 524288 % 128
  --> zELane_def : zELane = fun x k l => zLane (inE (8 * (x / 67108864 + k * (x / 128 % 64)) + l / 2)) l
  --> zPass_def : zPass = fun i n e => have term := fun x => if e = 1 then x else x * x; ∑ l ∈ Finset.range (8 * n), (term (zDist (inE (8 * i + l) / 4294967296) 536870912) + term (zDist (inE (8 * i + l) % 4294967296) 536870912))
  --> zSquare_def : zSquare = fun x k => zPass (x / 67108864 + k * (x / 128 % 64)) (x / 128 % 64) 2
  --> zNorm_def : zNorm = fun p => zSquare (engRun.inPair inP g_who p) 0
  --> zExact_def : zExact = fun p => have x := engRun.inPair inP g_who p; have n := x / 4 % 4; have term := fun j k => (↑(zSquare x j + zSquare x k) - ↑(if j = k then 0 else ∑ l ∈ Finset.range (16 * (x / 128 % 64)), zDist (zELane x j l) (zELane x k l) ^ 2)) * zHalf (22 * (j + k) + 1); (if n = 1 then ↑(zNorm p) else ∑ j ∈ Finset.range n, ∑ k ∈ Finset.range (x / 4 % 4), term j k) * zHalf (2 * zExp p)
  --> zSlot_def : zSlot = fun l => have a := l / zN; have b := l % zN; if b < 16 * inLen a ∧ a < 16 * inLen b then inSlot (max a b * zN + min a b) % inP else 0
  --> zC_def : zC = fun a => ↑(max (inC a) 1) * zHalf 60;  zZ00_def : zZ00 = ∑ a ∈ Finset.range zN, zC a ^ 4
  --> zZ01_def : zZ01 = (∑ a ∈ Finset.range zN, zC a * (zC a * zExact (zSlot (a * zN + a)) + 2 * ∑ b ∈ Finset.range (min a (16 * inLen a)), zC b * zExact (zSlot (a * zN + b)))) * zHalf 56
  --> zRaws_def : zRaws = (engRun.zFirst inP zLevels inP + 511) / 512
  --> zWord_def : zWord = fun p t => if t = 0 then p else engRun.zFirst inP zLevels p + t - 1
  --> zLevel_def : zLevel = fun x s k => have n := if x % 4 ≤ k + 1 ∧ k < x / 16 % 8 then min (k + 1) (x / 4 % 4) else 0; 1152921229728940032 - n * 288230376151711744 + ∑ j ∈ Finset.range (n % 8), zDotE (x / 67108864 + j * (x / 128 % 64)) ((5 * s + (k - j)) * inD + x / 8192 % 64) (x / 128 % 64)
  --> zTop_def : zTop = fun x s => have c3 := if 3 < x / 16 % 8 then zLevel x s 3 + (274877906944 + zLevel x s 4) / 4194304 else 1152921504606846976; have c2 := if 2 < x / 16 % 8 then zLevel x s 2 + c3 / 4194304 else 1152921504606846976; zLevel x s 1 + c2 / 4194304
  --> zCarry_def : zCarry = fun l => have x := zTask (inP + l / zReps); if x % 4 = 1 then zTop x (zSpin (l % zReps)) else 0
  --> zSlow_def : zSlow = fun u r => have x := zTask u; have word := fun v => have c1 := if zTask (inP + v) = x / 4 * 4 + 1 then zCarry (v * zReps + r) else zTop x (zSpin r); have c0 := zLevel x (zSpin r) 0 + c1 / 4194304; if x % 4 = 0 then c0 else c0 % 4194304 * 4194304 + c1 % 4194304; if x % 4 < 2 then word ((if u < inP then engRun.zFirst inP zLevels u else u) - inP) else zHeavy x (zSpin r)
  --> zPage_def : zPage = fun g => (5 * zSpin (g % zReps) * inD * 256 + inD) * 65536 + g / zReps
  --> zEdge_def : zEdge = fun l => have x := zTask (l / 2); if l % 2 = 0 then x else if x % 16 = 4 ∧ 16 < x % 128 ∧ x % 128 < 48 ∧ x % 8192 < 1024 then 1441151880758558720 + engRun.inESum inEBlock (x / 67108864) - engRun.inESum inEBlock (x / 67108864 + x / 128 % 8) else 0
  --> zWindow_def : zWindow = fun l => 1152921504606846976 + engRun.zAWSum zAWBlock (l / 8) - engRun.zAWSum zAWBlock (l / 8 + l % 8)
  --> zAt_def : zAt = fun t r => zRaw ((t / 512 * zReps + r) * 512 + t % 512)
  --> zSlip_def : zSlip = fun p => have x := engRun.inPair inP g_who p; 1073741824 + zRho (zLevels p - 1) * zPass (x / 67108864) (x / 4 % 4 * (x / 128 % 64)) 1 + zCeil zR (22 * (zLevels p - 2) + 3) (zDrop (zLevels p - 1))
  --> zFourth_def : zFourth = fun y => have x := zDist y 1152921504606846976 / 17592186044416 + 1; x * x * (x * x)
  --> zSize_def : zSize = fun p => have e := zSlip p / zPow (zDrop (zLevels p - 1)) + 1; max (1073741824 * zSqrt (268435456 * zSqrt (∑ r ∈ Finset.range zReps, zCopies r * zFourth (zAt (zWord p 0) r))) + e) (1073741824 + 4194304 * e)
  --> zMant_def : zMant = fun p t => if t = 0 then zSize p else zSlip p
  --> zScale_def : zScale = fun p t => zExp p + 40 + t * zDrop (zLevels p - 1)
  --> zScaled_def : zScaled = fun p t u => zMant p t / zPow (zScale p t - u) + 1 + 3 * (1 - t)
  --> zSquares_def : zSquares = fun a t u => ∑ b ∈ Finset.range (16 * inLen a), zScaled (zSlot (a * zN + b)) t u ^ 2
  --> zUnit_def : zUnit = fun v => engRun.zClimb inC zSquares (4 * v + 3)
  --> zNum_def : zNum = fun a t b => zScaled (zSlot (a * zN + b)) t (zUnit (2 * a + t))
  --> zMaj_def : zMaj = fun w => have v := w / (8 * inG); have l := w % (8 * inG); if v = 2 * zN then 2305843014045532161 else if l < 8 * inLen (v / 2) then 2305843009750564864 + zNum (v / 2) (v % 2) (2 * l) * 4294967296 + zNum (v / 2) (v % 2) (2 * l + 1) else 2305843009750564864
  --> zMajBlock_def : zMajBlock = fun b => zWino (2305843009750564864 + zMaj (8 * b)) (2305843009750564864 + zMaj (8 * b + 1)) + zWino (2305843009750564864 + zMaj (8 * b + 2)) (2305843009750564864 + zMaj (8 * b + 3)) + zWino (2305843009750564864 + zMaj (8 * b + 4)) (2305843009750564864 + zMaj (8 * b + 5)) + zWino (2305843009750564864 + zMaj (8 * b + 6)) (2305843009750564864 + zMaj (8 * b + 7))
  --> zDotM1_def : zDotM1 = fun i j m => (zWino (zMaj (8 * i) + zMaj (8 * j + 1)) (zMaj (8 * i + 1) + zMaj (8 * j)) + zWino (zMaj (8 * i + 2) + zMaj (8 * j + 3)) (zMaj (8 * i + 3) + zMaj (8 * j + 2)) + zWino (zMaj (8 * i + 4) + zMaj (8 * j + 5)) (zMaj (8 * i + 5) + zMaj (8 * j + 4)) + zWino (zMaj (8 * i + 6) + zMaj (8 * j + 7)) (zMaj (8 * i + 7) + zMaj (8 * j + 6))) % 1152921504606846976
  --> zDotM7_def : zDotM7 = fun i j m => (∑ l ∈ Finset.range (min 7 m), zDotM1 (i + l) (j + l) (m - l)) % 1152921504606846976
  --> zDotM49_def : zDotM49 = fun i j m => (∑ l ∈ Finset.range (min 7 ((m + 6) / 7)), zDotM7 (i + 7 * l) (j + 7 * l) (m - 7 * l)) % 1152921504606846976
  --> zDotM343_def : zDotM343 = fun i j m => (∑ l ∈ Finset.range (min 7 ((m + 48) / 49)), zDotM49 (i + 49 * l) (j + 49 * l) (m - 49 * l)) % 1152921504606846976
  --> zDotMOne_def : zDotMOne = fun i j m => have e := engRun.zMajSum zMajBlock (i + m) + engRun.zMajSum zMajBlock (j + m); (2594073385365405696 + engRun.zMajSum zMajBlock i + engRun.zMajSum zMajBlock j + zDotM1 i j m - e) % 1152921504606846976
  --> zDotM_def : zDotM = fun i j m => have e := engRun.zMajSum zMajBlock (i + m) + engRun.zMajSum zMajBlock (j + m); ((2594073385365405696 + engRun.zMajSum zMajBlock i + engRun.zMajSum zMajBlock j + if m < 50 then zDotM49 i j m else zDotM343 i j m) - e) % 1152921504606846976
  --> zCross_def : zCross = fun u v g h => zDotM (u * inG + g) (v * inG + g) (h - g) - 288230376151711744
  --> zTail_def : zTail = fun l => zCross (2 * (l / (inG + 1))) (2 * zN) (l % (inG + 1)) (inLen (l / (inG + 1)))
  --> zPart_def : zPart = fun l => have x := engRun.inPair inP g_who (l / 2); have e := if x / 8192 % 64 = 0 ∧ 0 < x / 128 % 64 then zDist (zELane x 0 0) 536870912 else 0; if l < 2 then 0 else (16768 + if l % 2 = 0 then e else zSqrt (zNorm (l / 2) - e * e)) / 16384
  --> zInv_def : zInv = fun a => if 65536 < inC a then zSqrt (4611686018427387904 / (inC a / 65536) + 1) else 549755813888
  --> zM_def : zM = fun l => have p := zSlot (l % (zN * zN)); if p = 0 then 0 else (if l / (zN * zN) = 2 then zSize p / 8796093022208 + 1 else zPart (2 * p + l / (zN * zN))) * (zInv (l / zN % zN) * zInv (l % zN) / 64 + 1) / zPow (zExp p + 2) + 1
  --> zSchur_def : zSchur = fun t => have u := fun a => engRun.zU inLen zN zM ((t + 9) * zN + a) + 1; Real.exp (Real.log (1 + ∑ a ∈ Finset.range (zN - 1), (↑(∑ b ∈ Finset.range (16 * inLen (1 + a) - 1), zM ((t * zN + (1 + a)) * zN + (1 + b)) * u (1 + b)) / ↑(u (1 + a))) ^ 1024) / 1024) * zHalf 24
  --> zFrob_def : zFrob = fun l n => √↑(∑ b ∈ Finset.range n, zM (l + b) ^ 2) * zHalf 24
  --> zEntry_def : zEntry = fun i a b => have x := engRun.inPair inP g_who (zSlot (a * zN + b)); have o := 16 * (x / 8192 % 64); (if o ≤ i ∧ i < o + 16 * (x / 128 % 64) then ∑ k ∈ Finset.range (x / 4 % 4), (↑(zELane x k (i - o)) - 536870912) * zHalf (22 * k) else 0) * zHalf (28 + zExp (zSlot (a * zN + b)))
  --> zE_def : zE = fun i a b => zEntry i a b / √(zC a * zC b)
  --> zHead_def : zHead = fun b i => zE (1 + i) 0 (1 + b)
  --> zGram_def : zGram = fun a b => |∑ i ∈ Finset.range (16 * inD - 1), zHead a i * zHead b i|
  --> zRow_def : zRow = √(Real.exp (Real.log (zHalf 1000 + ∑ a ∈ Finset.range 15, (∑ b ∈ Finset.range 15, zGram a b) ^ 128) / 128) + zFrob (zN * zN + 16) (zN - 16) ^ 2)
  --> zPerron_def : zPerron = fun a => engRun.zV inLen zN zM zGram (10 * zN + a) + 1
  --> zImage_def : zImage = fun r => (∑ b ∈ Finset.range (16 * inLen (r % zN) - 1), zM (r * zN + (1 + b)) * zPerron (1 + b)) / 16777216 + 1
  --> zJointRow_def : zJointRow = fun a m => ↑(zImage (1 + a)) + ∑ b ∈ Finset.range m, zGram a b * ↑(zPerron (1 + b)) + zHalf 48 * ↑(zM (zN * zN + (1 + a))) * ↑(∑ b ∈ Finset.range (zN - (1 + m)), zM (zN * zN + (1 + m + b)) * zPerron (1 + m + b)) + 0.8 * zHalf 24 * ↑(∑ b ∈ Finset.range (16 * inLen (1 + a) - 1), zM ((zN + (1 + a)) * zN + (1 + b)) * zImage (zN + (1 + b)))
  --> zJoint_def : zJoint = Real.exp (Real.log (zHalf 999 ^ 4 + ∑ a ∈ Finset.range (zN - 1), (zJointRow a (if a < 15 then 15 else 0) / ↑(zPerron (1 + a))) ^ 1024) / 1024)
  --> zRate_def : zRate = ctmRate (zZ01 / zZ00) (zFrob 0 1) (zFrob 1 (zN - 1)) (zSchur 0) (zFrob (zN * zN) 1) zRow (zFrob (zN * zN + 1) (zN - 1)) (zSchur 1) zJoint
  --> zTotal4_def : zTotal4 = zFrob (2 * zN * zN) (zN * zN) ^ 2
  --> zSquares4_def : zSquares4 = ctmSquares zTotal4 (zFrob (2 * zN * zN) 1) (zFrob (2 * zN * zN + 1) (zN - 1)) (zSchur 2) 0 0 0 0
  --> zTotal_def : zTotal = zFrob 0 (2 * zN * zN) ^ 2
  --> zOther_def : zOther = fun a j => if a < j then j - 1 else j
  --> zTimes_def : zTimes = fun a j => if a < j ∧ (j - 1) / 16 = a / 16 then 4 else 2
  --> zStop_def : zStop = fun a j => if j / 16 < a / 16 then 0 else min (min (inLen a) (inLen (zOther a j))) (if a < j then inG else a / 16 + 1)
  --> zShare_def : zShare = fun a j => if a / 16 < zOther a j / 16 then 0 else if zOther a j = a then 3 else 2
  --> zPanels_def : zPanels = zPow (zLog inG) - 1;  zPanel_def : zPanel = fun g => zPow (zLog (g + 1) - 1)
  --> zCell_def : zCell = fun v => have p := zPanel (v / (zN + 1)); have u := v - (p - 1) * (zN + 1); (p - 1 + u % p) * 4294967296 + u / p
  --> zJobs_def : zJobs = 16 * engRun.zRank inG inLen zStop zCell (zPanels * (zN + 1))
  --> zJobA_def : zJobA = fun l => zGroup (l / 16) / 4294967296 * 16 + l % 16
  --> zJobJ_def : zJobJ = fun l => zGroup (l / 16) % 4294967296
  --> zIndex_def : zIndex = fun a j => 16 * engRun.zRank inG inLen zStop zCell ((zPanel (a / 16) - 1) * zN + zPanel (a / 16) * j + a / 16) + a % 16
  --> zWhole_def : zWhole = fun l => have a := zJobA l; have j := zJobJ l; zCross (2 * a) (2 * zOther a j) (a / 16) (zStop a j)
  --> zUnits_def : zUnits = fun u v => 34 + zUnit u + zUnit v
  --> zMiss_def : zMiss = fun a b k e g h => have o := (if e = 0 then a else b) * (inG + 1); zR * if e = 0 ∨ e = k then zTail (o + g) - zTail (o + h) else zR * 4194304 * (h - g)
  --> zReach_def : zReach = fun l => zChoose (l / 32 * 2) (2 * zN) 0 (inLen (l / 32)) (l % 32 + 128)
  --> zPlan_def : zPlan = fun l t => if t = 0 then zPlans l / 256 % 268435456 else zPlans l / 68719476736
  --> zUseful_def : zUseful = fun a b x k e => have t := max (x / 1048576 + 22 * k) 150 - 150; if e = 0 ∨ e = k then zReach ((32 * if e = 0 then a else b) + min t 31) else if t < 27 then inG else 0
  --> inProbes_def : inProbes = fun y_k => inPar (8 * y_k)
  --> y_tests_def : y_tests = if 0 < inProbes 1 then 3 else if 0 < inProbes 2 then 2 else 1
  --> y_T_def : y_T = min (29 * y_tests - 16) 63
  --> y_probes_def : y_probes = fun y_t => inProbes (Numerics.y_app y_t / 2)
  --> y_rows_def : y_rows = fun y_t => if Numerics.y_wide y_t = 0 then 1 else if Numerics.y_wide y_t = 1 then 16 * inD else inQ
  --> y_ones_def : y_ones = fun y_t => Numerics.y_quarter (y_rows y_t)
  --> y_many_def : y_many = fun y_t => Numerics.y_quarter (y_probes y_t)
  --> y_lgReal_def : y_lgReal = fun y_x => have y_step := fun y_e y_h => if Numerics.y_real2 (y_e + y_h) 0 < y_x * 1.002 then y_e + y_h else y_e; y_step (y_step (y_step (y_step (y_step (y_step (y_step (y_step (y_step (y_step (y_step (y_step (y_step (y_step (y_step 0 16384) 8192) 4096) 2048) 1024) 512) 256) 128) 64) 32) 16) 8) 4) 2) 1 + 1
  --> y_rough_def : y_rough = fun y_l => have y_c := 3840 - Numerics.y_lg (inC (y_l % zN)); have y_f := y_l / zN; 16384 + y_c - (y_c * if y_f < 5 then y_f else if y_f = 5 then 6 else 1) / 2
  --> y_coarse_def : y_coarse = fun y_l => zALane (y_l / (16 * inD)) 0 (y_l % (16 * inD))
  --> y_length2_def : y_length2 = fun y_s => ∑ y_i ∈ Finset.range (16 * inD), zDist (zALane y_s 0 y_i) 536870912 ^ 2
  --> y_triangle_def : y_triangle = fun y_s y_u => if y_u ≤ y_s then (↑(zDist (y_length2 y_s + y_length2 y_u) (∑ y_i ∈ Finset.range (16 * inD), zDist (y_coarse (y_s * (16 * inD) + y_i)) (y_coarse (y_u * (16 * inD) + y_i)) ^ 2) + 2199023255552) * zHalf 59) ^ 2 else 0
  --> y_K_def : y_K = fun y_s y_u => y_triangle (max y_s y_u) (min y_s y_u)
  --> y_perron_def : y_perron = fun y_s => engRun.y_iterate inQ y_K (4 * inQ + y_s)
  --> y_schur_def : y_schur = fun y_s => ∑ y_u ∈ Finset.range inQ, y_K y_s y_u * y_perron y_u
  --> y_lgK_def : y_lgK = y_lgReal (Real.exp (Real.log (∑ y_s ∈ Finset.range inQ, (y_schur y_s / y_perron y_s) ^ 512) / 512))
  --> y_columns_def : y_columns = ∑ y_i ∈ Finset.range (16 * inD), √(∑ y_s ∈ Finset.range inQ, inA y_s y_i ^ 4)
  --> y_lgColumns_def : y_lgColumns = y_lgReal y_columns
  --> y_square_def : y_square = fun y_p y_u => 16 * inD + zCeil (549755813888 + zNorm y_p) (56 + 2 * zExp y_p) (2 * y_u)
  --> y_squares_def : y_squares = fun y_a y_u => ∑ y_b ∈ Finset.range (16 * inLen y_a), y_square (zSlot (y_a * zN + y_b)) y_u
  --> y_eUnit_def : y_eUnit = fun y_a => have y_step := fun y_u => y_u + (3710 - Numerics.y_lg (y_squares y_a y_u)) / 128; y_step (y_step (zUnit (2 * y_a) - 6))
  --> y_unitExp_def : y_unitExp = fun y_m y_a => if y_m = 0 then y_eUnit y_a else if y_m = 1 then 17 + zUnit (2 * y_a) else if y_m < 4 then 29 else if y_m = 4 then 24 else if y_m = 6 then 48 else 55
  --> y_zones_def : y_zones = inG + 15
  --> y_sizes_def : y_sizes = fun y_l => have y_p := y_l / 3; have y_m := y_l % 3; if y_m = 0 then 16385 + Numerics.y_lg (549755813888 + zNorm y_p) / 2 - 64 * (28 + zExp y_p) else 16384 + Numerics.y_lg (zMant y_p (y_m - 1)) - 64 * (17 + zScale y_p (y_m - 1))
  --> y_strip_def : y_strip = fun y_m y_a y_z => y_strips ((y_a * 3 + y_m) * y_zones + y_z)
  --> y_opNorm_def : y_opNorm = fun y_m => if y_m = 4 then 16384 else 12289 + y_lgK / 4
  --> y_ulp_def : y_ulp = fun y_t y_a y_n => (16322 + if Numerics.y_kind y_t < 2 then y_ones y_t * (2 - Numerics.y_kind y_t) else y_ones y_t * Numerics.y_order y_t + y_ones (Numerics.y_src y_t) * (4 - Numerics.y_order (Numerics.y_src y_t))) - 64 * (22 * y_n + y_unitExp (Numerics.y_kind y_t) y_a)
  --> y_rowNorm_def : y_rowNorm = fun y_m => if y_m < 3 then 33554432 else if y_m = 3 then Numerics.y_up (1602 + Numerics.y_quarter inQ + y_opNorm y_m - 16384) else Numerics.y_up (1282 + 2 * Numerics.y_quarter (16 * inD))
  --> y_slack_def : y_slack = fun y_n => 2139096 * Numerics.y_up (2 * Numerics.y_quarter y_n)
  --> y_room_def : y_room = fun y_m => min (Numerics.y_lg (36028797018963968 / y_rowNorm y_m - y_slack (if y_m < 2 then zN else if y_m = 3 then inQ else 16 * inD)) - 4) 2016
  --> y_zeros_def : y_zeros = fun y_p => have y_x := engRun.inPair inP g_who y_p; have y_r := inZeros y_p % 30; have y_h := zTwo y_r; if y_x / 4 % 4 = 1 ∧ ∑ y_l ∈ Finset.range (8 * (y_x / 128 % 64)), (inE (8 * (y_x / 67108864) + y_l) / 4294967296 % y_h + inE (8 * (y_x / 67108864) + y_l) % y_h) = 0 then y_r + 1 else 0
  --> y_off_def : y_off = fun y_a y_p => if 0 < y_zeros y_p ∧ 29 + zExp y_p ≤ y_eUnit y_a + y_zeros y_p then 0 else 16 * (engRun.inPair inP g_who y_p / 128 % 64)
  --> y_loose_def : y_loose = fun y_l => have y_a := y_l / y_zones; have y_z := y_l % y_zones; have y_n := if y_z - 15 < inLen y_a then ∑ y_i ∈ Finset.range (Numerics.y_span y_z), y_off y_a (zSlot (y_a * zN + (Numerics.y_edge y_z + y_i))) else 0; if y_n = 0 then 0 else 16323 + Numerics.y_lg y_n / 2 - 64 * y_eUnit y_a
  --> y_N_def : y_N = zN + 1
  --> y_weight_def : y_weight = fun y_t y_r y_a => engRun.y_flow inPar inLen zN y_T y_rough y_unitExp y_zones y_strip y_N ((3 * (2 * y_T - 1 - y_t) + y_r) * y_N + y_a)
  --> y_shape_def : y_shape = fun y_t y_b => have y_y := Numerics.y_src y_t; have y_c := 3840 - Numerics.y_lg (inC y_b); (engRun.y_flow inPar inLen zN y_T y_rough y_unitExp y_zones y_strip y_N (3 * y_t * y_N + y_b) + 8 * y_lift y_t + y_ones y_y * if 5 < Numerics.y_kind y_y ∨ Numerics.y_wide y_y = 2 then 1 else 0) - y_ones y_y * (Numerics.y_wide y_y / 2 * Numerics.y_order y_y) - y_tilt y_t * y_c / 64 - 400
  --> y_worth_def : y_worth = fun y_t => 32538 + 80 * (Numerics.y_app y_t / 2) + Numerics.y_lg (16777216 + inQ * ∑ y_a ∈ Finset.range zN, (65 * inLen y_a + 2500)) - inPar (Numerics.y_app y_t / 2 * 8 + 2 + Numerics.y_app y_t % 2) - 4 * y_ones y_t
  --> y_head_def : y_head = fun y_i => if y_i = 0 then inG else min (y_i + y_i * y_i * y_i / 50) inG
  --> y_options_def : y_options = fun y_t => if Numerics.y_kind y_t < 2 ∧ Numerics.y_first y_t ≠ 1 then 8 else 1
  --> y_level_def : y_level = fun y_t y_i y_k y_a => have y_y := Numerics.y_src y_t; (if Numerics.y_kind y_t < 2 then y_guess (8 * y_t + y_i) else if 5 < Numerics.y_kind y_y then 0 else y_bulk (y_t * zN + y_a) + y_ones y_y + 6 - y_room (Numerics.y_kind y_t)) + y_many y_t + y_ones y_y * Numerics.y_order y_y - 62 - 1408 * (y_k - 1)
  --> y_plane_def : y_plane = fun y_t y_h y_k y_x y_g => if (if y_h ≤ y_g then 1 else 0) < y_k then y_x else if y_h ≤ y_g ∧ y_k = 0 then 0 else y_bulk (y_t * zN + y_g) + y_ones (Numerics.y_src y_t) * (Numerics.y_order (Numerics.y_src y_t) - 1)
  --> y_uops_def : y_uops = fun y_x => Numerics.y_up (min (y_x - 16384) 1600)
  --> y_option_def : y_option = fun y_t => engRun.y_best inG inLen zN y_rows y_weight y_worth y_head y_options y_level y_uops y_reach y_choose (8 * y_t + 7) % 8
  --> y_split_def : y_split = fun y_t => 16 * y_head (y_option y_t)
  --> y_ends_def : y_ends = fun y_l => if 4 < Numerics.y_kind (y_l / 4) then 0 else if y_l % 4 = 0 ∧ Numerics.y_kind (y_l / 4) < 2 then y_head (y_option (y_l / 4)) else y_reach (y_l / 4) (y_option (y_l / 4)) (y_l % 4)
  --> y_cutOf_def : y_cutOf = fun y_t y_k y_a y_j => if 3 * y_k + y_j < 8 then engRun.y_cuts inLen zN y_rows y_choose y_option y_ends (8 * (y_t * zN + y_a) + (3 * y_k + y_j)) else 0
  --> y_most_def : y_most = fun y_l => engRun.y_longest y_cutOf y_l (y_T - 1)
  --> inWish_def : inWish = fun y_a y_j => if y_j < 3 then y_most (6 * y_a + 3 + y_j) else 0
  --> zEnd_def : zEnd = fun v => have a := v / 5; have n := if v % 5 = 0 then 0 else if a < 64 then zN else min zN 64; have need := fun b c j => have x := if c / 16 < zStop c j then zPlan (zIndex c j) 1 else 0; have m := if v % 5 ≤ x / 1024 % 8 then min (zUseful b b (x + 5 * 1048576) (v % 5) 0) (x % 1024) else 0; if c / 16 < m then m else 0; if v % 5 = 0 then inLen a else min (engRun.zMost inWish v a need n) (inLen a)
  --> zSlice_def : zSlice = engRun.zStart zEnd (5 * zN)
  --> zCode_def : zCode = fun a k b => have p := zSlot (a * zN + b); have x := zExp p + 39 - zUnit (2 * a); have t := min ((22 * k + 21 - x) / 22) (zLevels p - 2); zWord p t * 256 + (128 * min k 1 + min (x + 22 * t + 23 - 22 * k) 83)
  --> zWords_def : zWords = 8 * zSlice
  --> zCodes_def : zCodes = fun l => have v := zOwner (l / 8); have b := 2 * (l - 8 * engRun.zStart zEnd v); 4294967296 * zCode (v / 5) (v % 5) b + zCode (v / 5) (v % 5) (b + 1)
  --> zFBlock_def : zFBlock = fun b => zWino (2305843009750564864 + zF (8 * b)) (2305843009750564864 + zF (8 * b + 1)) + zWino (2305843009750564864 + zF (8 * b + 2)) (2305843009750564864 + zF (8 * b + 3)) + zWino (2305843009750564864 + zF (8 * b + 4)) (2305843009750564864 + zF (8 * b + 5)) + zWino (2305843009750564864 + zF (8 * b + 6)) (2305843009750564864 + zF (8 * b + 7))
  --> zDotF1_def : zDotF1 = fun i j m => (zWino (zF (8 * i) + zF (8 * j + 1)) (zF (8 * i + 1) + zF (8 * j)) + zWino (zF (8 * i + 2) + zF (8 * j + 3)) (zF (8 * i + 3) + zF (8 * j + 2)) + zWino (zF (8 * i + 4) + zF (8 * j + 5)) (zF (8 * i + 5) + zF (8 * j + 4)) + zWino (zF (8 * i + 6) + zF (8 * j + 7)) (zF (8 * i + 7) + zF (8 * j + 6))) % 1152921504606846976
  --> zDotF7_def : zDotF7 = fun i j m => (∑ l ∈ Finset.range (min 7 m), zDotF1 (i + l) (j + l) (m - l)) % 1152921504606846976
  --> zDotF49_def : zDotF49 = fun i j m => (∑ l ∈ Finset.range (min 7 ((m + 6) / 7)), zDotF7 (i + 7 * l) (j + 7 * l) (m - 7 * l)) % 1152921504606846976
  --> zDotF343_def : zDotF343 = fun i j m => (∑ l ∈ Finset.range (min 7 ((m + 48) / 49)), zDotF49 (i + 49 * l) (j + 49 * l) (m - 49 * l)) % 1152921504606846976
  --> zDotFOne_def : zDotFOne = fun i j m => have e := engRun.zFSum zFBlock (i + m) + engRun.zFSum zFBlock (j + m); (2594073385365405696 + engRun.zFSum zFBlock i + engRun.zFSum zFBlock j + zDotF1 i j m - e) % 1152921504606846976
  --> zDotF_def : zDotF = fun i j m => have e := engRun.zFSum zFBlock (i + m) + engRun.zFSum zFBlock (j + m); ((2594073385365405696 + engRun.zFSum zFBlock i + engRun.zFSum zFBlock j + if m < 50 then zDotF49 i j m else zDotF343 i j m) - e) % 1152921504606846976
  --> zLast_def : zLast = fun l t => min (zPlan l t % 1024) (zStop (zJobA l) (zJobJ l))
  --> zCut_def : zCut = fun a b x m k e => if k = 0 then m else max (min (min m (zUseful a b x k e)) (min (zEnd (5 * a + e)) (zEnd (5 * b + (k - e))))) (a / 16)
  --> zMode_def : zMode = fun x => min (x / 1024 % 8) 4
  --> zGrain_def : zGrain = fun x => if zMode x < 2 then x / 16384 % 64 else 0
  --> zProduct_def : zProduct = fun i j m w => if m = 0 then 2305843009213693952 else 288230376151711744 * (9 - 2 * w) + (w - 1) * zDotFOne i j 1 + w * zDotF (i + 1) (j + 1) (m - 1)
  --> zDigits_def : zDigits = fun a j x m r k e => have b := zOther a j; have g := a / 16; zProduct (r * zSlice + (engRun.zStart zEnd (5 * a + e) + g)) (r * zSlice + (engRun.zStart zEnd (5 * b + (k - e)) + g)) (zCut a b x m k e - g) (zTimes a j)
  --> zColumn_def : zColumn = fun a j x m r k => ∑ e ∈ Finset.range ((k + 1) % 8), zDigits a j x m r k e
  --> zRound_def : zRound = fun a j x m r => have d := zTwo (zGrain x); (zDist ((if zMode x = 0 then 1099511627776 else zColumn a j x m r 1 / 4194304) + zDigits a j x m r 0 0) 2305844108725321728 + d / 2) / d
  --> zLight_def : zLight = fun a j x m r n => ∑ i ∈ Finset.range ((zReps + (n - 1) - r) / n), zCopies (r + n * i) * zRound a j x m (r + n * i) ^ 2
  --> zFull_def : zFull = fun a j x m r => if zMode x < 2 then ↑(zRound a j x m r) else ∑ k ∈ Finset.range (zMode x + 1), (↑(zColumn a j x m r k) - ↑(2305843009213693952 * (k + 1))) * zHalf (22 * k)
  --> zSample_def : zSample = fun l t r n => have a := zJobA l; have j := zJobJ l; have x := zPlan l t; have m := zLast l t; (if m ≤ a / 16 then 0 else if zGrain x = 0 then ∑ i ∈ Finset.range ((zReps + (n - 1) - r) / n), ↑(zCopies (r + n * i)) * zFull a j x m (r + n * i) ^ 2 else ↑(zLight a j x m r n)) * zWeight (if a < j then 0 else 1) (2 * (64 - zGrain x + zUnits (2 * a) (2 * zOther a j)) + zShare a j)
  --> zSweeps_def : zSweeps = (zReps - 1) / min (max (768 / inG) 4) 32
  --> zZ11_def : zZ11 = ∑ r ∈ Finset.range (zSweeps + 1), ∑ u ∈ Finset.range (engRun.zBefore zPlan zJobs), zSample (zBusy u) 0 r (zSweeps + 1)
  --> zRisk_def : zRisk = inAllow * zZ11 / 20.73;  zBet_def : zBet = (1 - 2 * ↑inUp) / zRisk
  --> zLimit_def : zLimit = zFloor (zRisk * zHalf 44 / zHalf (inTol + 18)) 4
  --> zOdds_def : zOdds = fun l => have w := zWidth (2 * l) + zWidth (2 * l + 1); have x := zPlan l 1; have n := min (w + zPow (inDare + 17) * zSqrt ((x % 1024 + 8 - zJobA l / 16) * (1 + 2 * zMode x))) zLimit / w; if zWidth (2 * l) < zWidth (2 * l + 1) + 8192 then 0 else (n + 1) / 2 * 2 - 1
  --> zSlack_def : zSlack = ↑(∑ l ∈ Finset.range zJobs, zWidth (2 * l + min (zOdds l) 1)) * zHalf (inTol + 18)
  --> zSlop_def : zSlop = ↑(∑ l ∈ Finset.range zJobs, zWidth (2 * l)) * zHalf (inTol + 18)
  --> zFactor_def : zFactor = fun l r n => if r < zReps then 1 + zBet * ↑n * (zSample l 1 r (min n zReps) - zSample l 0 r (min n zReps)) else 1
  --> zLuck_def : zLuck = fun d => have factor := fun l n => if n = 0 then 1 else zFactor l (Chance.randint (Chance.part d l) 0 n) n; (zSlack - zRisk * Real.log (∏ l ∈ Finset.range zJobs, factor l (zOdds l))) / zZ11 + 2 * (zSlop / zZ11) ^ 2
  --> zClassOk_def : zClassOk = fun x odd => if x / 128 % 64 = 0 ∨ odd % 2 = 0 ∧ x / 8192 % 64 + x / 128 % 64 ≤ zSplit ∨ odd = 1 ∧ zSplit ≤ x / 8192 % 64 then 1 else 0
  --> zJobOk_def : zJobOk = fun a j => if zStop a j ≤ a / 16 ∨ zIndex a j < zJobs ∧ zJobA (zIndex a j) = a ∧ zJobJ (zIndex a j) = j then 1 else 0
  --> zPairOk_def : zPairOk = fun p => have x := engRun.inPair inP g_who p; if x % 4 = 0 ∧ 0 < x / 4 % 4 ∧ x / 4 % 4 ≤ zLevels p ∧ zLevels p < 6 ∧ x / 8192 % 64 + x / 128 % 64 ≤ inD ∧ x < 18014398509481984 ∧ (∀ k < x / 4 % 4, (if k = 0 then zNorm p else zSquare x k) ≤ 288230376151711744) ∧ ∀ t < 4, zLevels p - 2 < t ∨ zWord p t < 512 * zRaws ∧ zTask (zWord p t) = x + t then 1 else 0
  --> zSpinOk_def : zSpinOk = fun s => if zRep s < zReps ∧ zSpin (zRep s) < inQ ∧ (∀ k < 5, ∑ i ∈ Finset.range (16 * inD), zDist (zALane s k i) 536870912 ^ 2 ≤ 288230376151711744) ∧ ∀ i < 16 * inD, ∀ k < 3, |zA s i - zANear s (k + 1) i| ≤ 513 * zHalf (22 * k + 10) then 1 else 0
  --> zRowOk_def : zRowOk = fun a => if inLen a ≤ inG ∧ zEnd (5 * a) = inLen a ∧ (∀ t < 2, zSquares a t (zUnit (2 * a + t)) ≤ 288230376151711744) ∧ (∀ b < 16 * inLen a, zClassOk (engRun.inPair inP g_who (zSlot (a * zN + b))) (zOdd a + zOdd b) = 1) ∧ (inLen a ≤ a / 16 ∨ ∀ j < zN + 1, zJobOk a j = 1) then 1 else 0
  --> zPlaneOk_def : zPlaneOk = fun v => if zEnd v ≤ inLen (v / 5) ∧ engRun.zStart zEnd v + zEnd v ≤ zSlice ∧ ∀ g < zEnd v, zOwner (engRun.zStart zEnd v + g) = v then 1 else 0
  --> zPlanOk_def : zPlanOk = fun l => if zJobA l < zN ∧ zJobJ l ≤ zN ∧ zIndex (zJobA l) (zJobJ l) = l ∧ zOdds l * (zWidth (2 * l) + zWidth (2 * l + 1)) ≤ zLimit ∧ (zPlan l 0 = 0 ∨ engRun.zBefore zPlan l < engRun.zBefore zPlan zJobs ∧ zBusy (engRun.zBefore zPlan l) = l) then 1 else 0
  --> y_scale_def : y_scale = fun y_k => zZ00 / zZ01 * (zZ01 ^ 2 / (zZ11 * zZ00)) ^ y_k
  --> y_root_def : y_root = fun y_a => √(zC y_a)
  --> y_factor_def : y_factor = fun y_f y_a => if y_f < 5 then y_root y_a ^ y_f / zC y_a else if y_f = 5 then zC y_a ^ 2 else y_scale (y_f - 6) / y_root y_a
  --> y_lgScale_def : y_lgScale = fun y_f => if y_f < 6 then 16384 else y_lgReal (y_scale (y_f - 6))
  --> y_point_def : y_point = fun y_l => (y_rough y_l + y_lgScale (y_l / zN) - 16384) / 64 + 1
  --> y_lifted_def : y_lifted = fun y_l => y_factor (y_l / zN) (y_l % zN) * zHalf (y_point y_l) / zHalf 343
  --> y_spot_def : y_spot = fun y_n => if y_n < 2 * zN then y_point (if y_n < zN then zN + y_n else 3 * zN + y_n) else y_lgScale (y_n + 5 - 2 * zN) / 64 + 1
  --> y_seed_def : y_seed = fun y_n => (if y_n < zN then y_lifted (zN + y_n) else (if y_n = 2 * zN then 1 else y_scale (y_n - 2 * zN - 1)) * zHalf (y_spot y_n) / zHalf 343) + 12345e-11
  --> y_upper_def : y_upper = fun y_n => if y_n / zN = 1 then max (inC (y_n - zN)) 1 * zTwo (257 - y_spot y_n) else zFloor (y_seed y_n * zHalf 81) 5
  --> y_nether_def : y_nether = fun y_n => if y_n / zN = 1 then 0 else zFloor ((y_seed y_n * zHalf 26 - ↑(y_upper y_n)) * 2048) 2 * 536870912
  --> y_limb_def : y_limb = fun y_n y_k => (if y_k < 2 then y_upper y_n else y_nether y_n) / zTwo (31 - y_k % 2 * 31) % 2147483648
  --> y_high_def : y_high = fun y_l => if y_l / zN = 2 then 4398046511104 else y_blend y_l 0
  --> y_low_def : y_low = fun y_l => if y_l / zN = 2 then 0 else y_blend y_l 1
  --> y_lgFactor_def : y_lgFactor = fun y_l => Numerics.y_lg (y_high y_l + 2) + 64 * y_point y_l - 2752
  --> y_place_def : y_place = fun y_b => engRun.y_rank zOdd (2 * y_b + zOdd y_b)
  --> y_filled_def : y_filled = fun y_l => (engRun.y_rank zOdd (y_l / 2 * 32 + y_l % 2) + 15) / 16
  --> y_blocks_def : y_blocks = fun y_c y_g => y_filled (2 * y_g + y_c)
  --> y_base1_def : y_base1 = 16 * y_blocks 0 inG;  y_listed_def : y_listed = y_base1 + 16 * y_blocks 1 inG
  --> y_member_def : y_member = fun y_l => have y_c := if y_l < y_base1 then 0 else 1; have y_step := fun y_y y_h => if y_y + y_h ≤ zN ∧ engRun.y_rank zOdd (2 * (y_y + y_h) + y_c) ≤ y_l - y_c * y_base1 then y_y + y_h else y_y; y_step (y_step (y_step (y_step (y_step (y_step (y_step (y_step (y_step (y_step (y_step (y_step (y_step 0 4096) 2048) 1024) 512) 256) 128) 64) 32) 16) 8) 4) 2) 1
  --> y_pairs_def : y_pairs = fun y_l => if y_member (y_l % y_listed) < zN then engRun.inPair inP g_who (zSlot (y_l / y_listed * zN + y_member (y_l % y_listed))) else 0
  --> y_side_def : y_side = fun y_g y_a => (zOdd y_a + if y_g < zSplit then 0 else 1) % 2
  --> y_pairAt_def : y_pairAt = fun y_g y_a y_e => y_pairs (y_a * y_listed + (y_side y_g y_a * y_base1 + y_e))
  --> y_G_def : y_G = (max (16 * inD) inQ + 15) / 16;  y_V_def : y_V = 3 * ((zN + 6) * y_G)
  --> y_sheet_def : y_sheet = fun y_m y_a => if y_m = 0 then y_a + 6 else 2 * (y_m - 2) + zOdd y_a % 2
  --> y_item_def : y_item = fun y_h y_g y_j => 3 * (y_h * y_G + y_g) + y_j
  --> y_hull_def : y_hull = fun y_l => have y_a := y_l / y_G - 6; have y_g := y_l % y_G; have y_n := y_blocks (y_side y_g y_a) (inLen y_a); engRun.y_last y_pairAt y_a y_g y_n y_n
  --> y_wanted_def : y_wanted = fun y_v => have y_h := y_v / 3 / y_G; have y_g := y_v / 3 % y_G; if 5 < y_h then min (y_hull (y_v / 3)) (y_blocks (y_side y_g (y_h - 6)) (y_most (6 * (y_h - 6) + y_v % 3))) else if (if y_h < 2 then inQ / 16 else if y_h < 4 then inD else 1) ≤ y_g then 0 else if y_h / 2 = 1 then inQ / 16 else inD
  --> y_len_def : y_len = fun y_v => y_wanted y_v % 512
  --> y_aLane_def : y_aLane = fun y_c y_j y_s y_i => if zFlip y_s * y_c % 2 = 0 then zALane y_s y_j y_i else 1073741824 - zALane y_s y_j y_i
  --> y_fixedLane_def : y_fixedLane = fun y_h y_j y_s y_e => if y_h < 2 then y_aLane y_h y_j y_s y_e else if y_h < 4 then y_aLane y_h y_j y_e y_s else if y_j = 0 then 553648128 else 536870912
  --> y_wLane_def : y_wLane = fun y_h y_j y_s y_e => if 5 < y_h then y_eLane (y_h - 6) y_j y_s y_e else y_fixedLane y_h y_j y_s y_e
  --> y_slowW_def : y_slowW = fun y_w => have y_v := engRun.y_owner y_G y_V y_len y_findOwner (y_w / 128); have y_l := y_w - 128 * engRun.y_start y_len y_v; have y_n := 8 * y_len y_v; have y_s := 16 * (y_v / 3 % y_G) + y_l / y_n; 4294967296 * y_wLane (y_v / 3 / y_G) (y_v % 3) y_s (2 * (y_l % y_n)) + y_wLane (y_v / 3 / y_G) (y_v % 3) y_s (2 * (y_l % y_n) + 1)
  --> y_rack_def : y_rack = fun y_l => have y_v := y_l / 8; have y_k := y_l % 8; if y_k = 0 then y_v / 3 % y_G else if y_k = 1 then y_v / 3 / y_G else if y_k = 2 then y_v % 3 else if y_k = 3 then engRun.y_start y_len y_v else if y_k = 4 then 8 * y_len y_v else 0
  --> y_recipe_def : y_recipe = fun y_x y_g y_u y_j => if Numerics.y_covers y_x y_g = 1 then (128 * min y_j 1 + min (y_x / 524288 % 128 + 49 - y_u + 23 - 22 * y_j) 83 + 256 * if y_x / 4 % 4 = 1 then 64 else 64 + y_x / 128 % 64) + (y_x / 67108864 + (y_g - y_x / 8192 % 64)) * 32768 else 0
  --> y_recipes_def : y_recipes = fun y_l => have y_v := engRun.y_owner y_G y_V y_len y_findOwner (y_l / 16); have y_g := y_rack (8 * y_v + 0); have y_a := y_rack (8 * y_v + 1) - 6; have y_j := y_rack (8 * y_v + 2); have y_e := y_l - 16 * y_rack (8 * y_v + 3); if 5 < y_rack (8 * y_v + 1) then y_recipe (y_pairAt y_g y_a y_e) y_g (y_eUnit y_a) y_j else 0
  --> y_WBlock_def : y_WBlock = fun y_b => zWino (2305843009750564864 + y_W (8 * y_b)) (2305843009750564864 + y_W (8 * y_b + 1)) + zWino (2305843009750564864 + y_W (8 * y_b + 2)) (2305843009750564864 + y_W (8 * y_b + 3)) + zWino (2305843009750564864 + y_W (8 * y_b + 4)) (2305843009750564864 + y_W (8 * y_b + 5)) + zWino (2305843009750564864 + y_W (8 * y_b + 6)) (2305843009750564864 + y_W (8 * y_b + 7))
  --> y_upto_def : y_upto = fun y_t y_n => (y_n + 15) / 16 * y_rows y_t * 16 * y_probes y_t
  --> y_index_def : y_index = fun y_t y_s y_a y_p => ((y_a / 16 * y_rows y_t + y_s) * 16 + y_a % 16) * y_probes y_t + y_p
  --> y_late_def : y_late = fun y_t y_b => if y_split y_t ≤ y_b then 1 else 0
  --> y_stride_def : y_stride = fun y_r => have y_t := y_r / 12; have y_g := y_ends (4 * y_t + (y_r % 12 - 2) / 2 % 4); if Numerics.y_kind y_t = 0 then y_blocks (y_r % 2) y_g else if y_r % 2 = 1 then 0 else if Numerics.y_kind y_t = 1 then y_g else y_rows (Numerics.y_src y_t) / 16
  --> y_line_def : y_line = fun y_r => y_stride y_r % 512
  --> y_planeSize_def : y_planeSize = fun y_t y_k => (if Numerics.y_kind y_t < 2 then y_rows (Numerics.y_src y_t) else 16 * y_ends (4 * y_t + y_k / 2)) * y_probes y_t * 8 * y_line (12 * y_t + 2 + y_k)
  --> y_count_def : y_count = fun y_r => have y_t := y_r / 12; have y_k := y_r % 12; if y_k < 2 then if 5 < Numerics.y_kind y_t then 0 else zN + max (y_k * zN) 1 else if Numerics.y_kind y_t = 5 then 0 else if y_k < 8 then y_planeSize y_t (y_k - 2) else if y_k = 8 then ∑ y_j ∈ Finset.range 6, (y_planeSize y_t y_j + 63) / 64 * 8 + 1 else if y_k = 11 then zN else y_upto y_t (if y_k = 10 then zN else 16 * y_ends (4 * y_t + 3))
  --> y_findRegion_def : y_findRegion = fun y_g => have y_step := fun y_y y_h => if y_y + y_h ≤ 12 * y_T ∧ engRun.y_page y_count (y_y + y_h) ≤ y_g then y_y + y_h else y_y; y_step (y_step (y_step (y_step (y_step (y_step (y_step (y_step (y_step (y_step 0 512) 256) 128) 64) 32) 16) 8) 4) 2) 1
  --> y_fixed_def : y_fixed = fun y_u => max (inPar (y_u / 2 * 8 + 1) - 128) 13440 - min (16384 - inPar (y_u / 2 * 8 + 1)) 2688 * (y_u % 2)
  --> y_unitAt_def : y_unitAt = fun y_t y_a => if Numerics.y_kind y_t < 2 then zN else y_a
  --> y_shift_def : y_shift = fun y_t y_b y_y y_e => 345 + y_e / 64 + y_unitExp (Numerics.y_kind (Numerics.y_src y_t)) y_b - (90 + y_point (Numerics.y_expo y_t * zN + y_b) + y_y / 64)
  --> y_random_def : y_random = fun y_d y_l => 837792916511391744 + 120259084288 * ∑ y_i ∈ Finset.range 4, Numerics.probeDigits (Chance.randint y_d (4 * y_l + y_i) 4611686018427387904)
  --> y_route_def : y_route = fun y_t y_k => if y_k < 2 ∨ y_k = 11 then 1 else if y_k < 8 then 4 else if y_k = 8 then 3 else if Numerics.y_kind y_t < 5 then 5 else if Numerics.y_kind y_t = 6 then 2 else 1
  --> y_shelf_def : y_shelf = fun y_v => 8192 * engRun.y_start y_len y_v + y_len y_v
  --> y_cup_def : y_cup = fun y_y => have y_o := y_y / 16 % 2; have y_j := y_o + y_y % 8; have y_q := 12 * (y_y / 192) + (2 + 2 * (y_j / 3) + y_y / 8 % 2); 131072 * engRun.y_page y_count y_q + 32 * y_line y_q + 16 * min (Numerics.y_kind (y_y / 192)) 1 + 4 * min (y_j / 3 + y_j % 3 - y_o) 3 + y_j % 3
  --> y_below_def : y_below = fun y_x y_n => y_x
  --> y_grain_def : y_grain = fun y_t => 2 * y_many y_t + y_ones y_t * Numerics.y_order y_t + 16322
  --> y_sigma_def : y_sigma = √114532439381 * 14 / 4194304
  --> y_outUnit_def : y_outUnit = fun y_u => zHalf 22 * Numerics.y_real2 (y_fixed y_u) 0 / y_sigma
  --> y_fixedOk_def : y_fixedOk = fun y_h y_j y_s => have y_n := if y_h / 2 = 1 then inQ else 16 * inD; if y_n ≤ 16 * y_len (y_item y_h (y_s / 16) y_j) ∧ (∀ y_e < y_n, y_fixedLane y_h y_j y_s y_e ≤ 1073741824) ∧ ∑ y_e ∈ Finset.range y_n, (zDist (y_fixedLane y_h y_j y_s y_e) 536870912 / 16 + 1) ^ 2 ≤ y_rowNorm (y_h / 2 + 2) ^ 2 then 1 else 0
  --> y_hullOk_def : y_hullOk = fun y_a y_g y_j => have y_n := y_len (y_item (y_a + 6) y_g y_j); if ∀ y_e < 16 * (y_blocks (y_side y_g y_a) (y_most (6 * y_a + y_j)) - y_n), Numerics.y_covers (y_pairAt y_g y_a (16 * y_n + y_e)) y_g = 0 then 1 else 0
  --> y_pairOk_def : y_pairOk = fun y_a y_x => if y_x / 128 % 64 = 0 ∨ y_eUnit y_a < y_x / 524288 % 128 + 50 ∧ y_x / 4 % 4 < 3 then 1 else 0
  --> y_stateOk_def : y_stateOk = fun y_a => if zOdd y_a < 2 ∧ y_place y_a < 16 * y_blocks (zOdd y_a) (y_a / 16 + 1) ∧ y_member (zOdd y_a * y_base1 + y_place y_a) = y_a ∧ y_squares y_a (y_eUnit y_a) ≤ 288230238712774656 ∧ (∀ y_b < 16 * inLen y_a, y_pairOk y_a (engRun.inPair inP g_who (zSlot (y_a * zN + y_b))) = 1) ∧ ∀ y_l < 3 * inD, y_hullOk y_a (y_l / 3) (y_l % 3) = 1 ∧ y_most (6 * y_a + y_l % 3) ≤ inG then 1 else 0
  --> y_memberOk_def : y_memberOk = fun y_c y_e => have y_b := y_member (y_c * y_base1 + y_e); if zN ≤ y_b ∨ zOdd y_b = y_c ∧ y_place y_b = y_e then 1 else 0
  --> y_par_def : y_par = fun y_k y_j => Numerics.y_real2 (inPar (8 * y_k + y_j)) 0
  --> y_sign_def : y_sign = 2 * ↑inUp - 1;  y_phi_def : y_phi = Real.log (zZ11 * zZ00 / zZ01 ^ 2)
  --> y_cap_def : y_cap = max (y_par 0 7) (2 * zSlop / zZ11)
  --> y_gaps_def : y_gaps = fun y_k => if 1 < y_tests then ctmLoop inK inRho zRate (zTotal / (zZ01 / zZ00)) y_cap (max (inPrior - y_phi + y_cap) 0) 12 y_k else if y_k = 0 then zRate else 0
  --> y_grown_def : y_grown = √(∑ y_s ∈ Finset.range inQ, ((∑ y_u ∈ Finset.range inQ, √(y_K y_s y_u) ^ 3 * √(y_perron y_u)) / √(y_perron y_s)) ^ 2) * zTotal4
  --> y_grown2_def : y_grown2 = Numerics.y_real2 y_lgK 0 ^ 3 * zSquares4
  --> y_total2_def : y_total2 = ctmSquares zTotal (zFrob 0 1) (zFrob 1 (zN - 1)) (zSchur 0) (zFrob (zN * zN) 1) zRow (zFrob (zN * zN + 1) (zN - 1)) (zSchur 1)
  --> y_omega_def : y_omega = fun y_k => (zZ00 / zZ01) ^ y_k / zZ00
  --> y_coef_def : y_coef = fun y_k y_j => ctmShare y_sign (↑inUp * y_gaps 1) (y_gaps 0) y_tests y_k y_j
  --> y_alpha_def : y_alpha = fun y_k => (y_coef y_k 0 + |y_coef y_k 0| * (y_par y_k 5 + y_cap)) * y_omega y_k
  --> y_beta_def : y_beta = fun y_k => ctmSlope (y_gaps 0) (y_par y_k 6) (y_coef y_k 1) * (1 + y_par y_k 5) * y_omega y_k
  --> y_limit_def : y_limit = fun y_k => inAllow / max (probeSpread (y_alpha y_k) (y_beta y_k) (1.01 + max (-y_coef y_k 0) 0 / 10) 0) ((if y_tests = 2 then 12.5 else 2) * y_omega y_k * inAllow / y_cap)
  --> y_spare_def : y_spare = fun y_k => (inAllow - probeSpread (y_alpha y_k) (y_beta y_k) (y_limit y_k) 0) / max (-1.01 * y_alpha y_k) 1e-3
  refine ⟨fields% Plan, ⟨rfl, inQ_def, inD_def, inUp_def, inK_def, inRho_def, inPrior_def, inAllow_def, inA_def.trans (by simp only [inRoot_def, engTo_def, engBy_def, engT_eq, engColumn])⟩, fun inDraw => ?_⟩
  --> inDraw : Chance.Draw  ⊢ (long)
  refine rest inDraw _ ?_; clear rest; names
  --> y_d0 y_d1 y_d2 : Chance.Draw;  y_fresh y_cell y_unit : ℕ → ℕ → ℕ;  y_bigs : ℕ → ℕ
  --> y_big y_top y_exact y_lgError : ℕ → ℕ → ℕ;  y_slip : ℕ → ℕ → ℝ;  y_apart : ℕ → ℕ → ℕ → ℕ
  --> y_gram y_gram2 : ℕ → ℕ → ℕ → ℝ;  y_frob y_op y_blur : ℕ → ℝ;  y_dotsOk y_stageOk : ℕ → ℕ;  y_ok : ℕ
  --> y_price : ℕ → ℝ → ℝ → ℝ;  y_cost : ℕ → ℝ;  y_testOk : ℕ → ℕ;  y_result : ℝ
  --> y_d0_def : y_d0 = Chance.part inDraw 0;  y_d1_def : y_d1 = Chance.part inDraw 1
  --> y_d2_def : y_d2 = Chance.part inDraw 2
  --> y_fresh_def : y_fresh = fun y_t y_l => if Numerics.y_app y_t = 0 then y_random y_d0 y_l else if Numerics.y_app y_t = 2 then y_random y_d1 y_l else y_random y_d2 y_l
  --> y_unit_def : y_unit = fun y_t y_a => if Numerics.y_kind y_t < 5 then y_cell (12 * y_t) (y_unitAt y_t y_a) else if Numerics.y_kind y_t = 7 then 16384 else y_fixed (Numerics.y_app y_t)
  --> y_bigs_def : y_bigs = fun y_l => have y_t := y_l / zN; have y_b := y_l % zN; if Numerics.y_kind y_t < 6 then y_cell (12 * Numerics.y_src y_t + 11) y_b + y_unit (Numerics.y_src y_t) y_b + y_lgFactor (Numerics.y_expo y_t * zN + y_b) + 1 - (y_unit y_t y_b + 64 * y_unitExp (Numerics.y_kind (Numerics.y_src y_t)) y_b) else 0
  --> y_big_def : y_big = fun y_t y_b => y_bigs (y_t * zN + y_b)
  --> y_top_def : y_top = fun y_t y_b => y_big y_t y_b + 1408 * y_late y_t y_b
  --> y_exact_def : y_exact = fun y_t y_b => if 5 < Numerics.y_kind (Numerics.y_src y_t) ∧ Numerics.y_expo y_t = 2 ∧ y_unit y_t y_b + 1408 ≤ y_unit (Numerics.y_src y_t) y_b ∧ y_unit (Numerics.y_src y_t) y_b % 64 = y_unit y_t y_b % 64 then 1 else 0
  --> y_slip_def : y_slip = fun y_w y_u => Numerics.y_real2 (y_lgError y_w y_u) 2 / y_sigma ^ y_w
  --> y_gram_def : y_gram = fun y_u y_p y_v => (↑(y_apart y_u y_p y_p) + ↑(y_apart y_u y_v y_v) - ↑(if y_p = y_v then 0 else y_apart y_u (max y_p y_v) (min y_p y_v))) / 2
  --> y_gram2_def : y_gram2 = fun y_k y_p y_v => ∑ y_l ∈ Finset.range (inProbes y_k), y_gram (2 * y_k + 1) y_p y_l * y_gram (2 * y_k + 1) y_v y_l
  --> y_frob_def : y_frob = fun y_u => y_outUnit y_u * √(∑ y_p ∈ Finset.range (inProbes (y_u / 2)), y_gram y_u y_p y_p)
  --> y_op_def : y_op = fun y_k => have y_n := inProbes y_k; y_outUnit (2 * y_k + 1) * √√√√(∑ y_p ∈ Finset.range y_n, ∑ y_v ∈ Finset.range y_n, (∑ y_l ∈ Finset.range y_n, y_gram2 y_k y_p y_l * y_gram2 y_k y_v y_l) ^ 2)
  --> y_blur_def : y_blur = fun y_k => y_slip 1 (2 * y_k + 1) + y_slip 0 (2 * y_k) * y_frob (2 * y_k)
  --> y_price_def : y_price = fun y_k y_a y_b => probePrice (inProbes y_k) (y_limit y_k) (y_spare y_k) (y_par y_k 4) y_a y_b (y_frob (2 * y_k)) (y_slip 1 (2 * y_k)) (y_frob (2 * y_k + 1) + y_blur y_k)
  --> y_result_def : y_result = if zOk = 1 ∧ y_ok = 1 ∧ 0 < zZ01 ∧ 0 < inAllow ∧ zRate < 1 ∧ y_cap ≤ 1e-3 ∧ y_gaps 0 ≤ 0.95 ∧ y_gaps 1 < 1 ∧ inUp < y_tests ∧ ∀ y_k < 3, y_testOk y_k = 1 then y_sign * y_phi + zLuck (Chance.part inDraw 3) + ∑ y_k ∈ Finset.range 3, y_cost y_k + y_gaps 2 / (1 - ↑inUp * y_gaps 1) else 100
  --> rest : engRun inDraw r = if engOk r = 1 then y_result else 100  ⊢ (long)
  refine (exists_eq' (a' := fields% In)).elim fun I h => ⟨I, congrArg In.toPlan h.symm, congrArg In.inDraw h.symm, ?_, rest.trans ?_⟩
  --> I : In  ⊢ I.Eqs
  constructor
  --> ⊢ ∀ (b : ℕ), I.y_WSum b = if b = 0 then 0 else (I.y_WSum (b - 1) + I.y_WBlock (b - 1)) % 1152921504606846976
  same h [zOther Sums.other, zTimes Sums.times, zLane Sums.lane, zWino Sums.wino, zHalf Sums.half, ctmRate Ctm.rate, ctmSquares Ctm.squares, ctmSlope Ctm.slope, ctmExtra Ctm.extra, ctmShare Ctm.share, ctmLost Ctm.lost,
    probeSpread Probe.spread, probePrice Probe.price]

end Ising.Pass
end

section -- Pass.Quick
/-! The functions that are run (gen/quick.py) equal those of pass.inc. -/

namespace Ising.Pass.In
open Plan

local macro "fields " "[" x:Lean.Parser.Tactic.simpLemma,* "]" : tactic => `(tactic| simp only [↓reduceIte, y_aux, y_below, y_area, y_rack, Nat.mul_add_mod, Nat.mul_add_div,
  Nat.mul_mod_right, Nat.mul_div_cancel_left, Nat.reduceMod, Nat.reduceDiv, Nat.reduceEqDiff, Nat.reduceLT, gt_iff_lt, Nat.add_zero, Nat.mod_mod, Nat.mod_div_self, $x,*])

lemma recipe_eq (I : Plan) {a g j i e c} (hi : i < 16) (h : c = I.y_recipe (I.y_pairAt g a e) g (I.y_eUnit a) j) : I.y_eLane a j (16 * g + i) e =
    let k := 8 * (c / 32768) + i / 2
    let z := (1150669704256290816 + (4194304 * Sums.lane (I.inE k) i + if c / 256 % 64 = 0 then 536870912 else Sums.lane (I.inE (k + 8 * (c / 256 % 64))) i)) / Sums.zShift (c % 256) + Sums.zShift (256 + c % 256)
    if c = 0 then 536870912 else if j = 0 then z / 2 % 4294967296 else 534773760 + ((4194304 + z % 4294967296 * Sums.zShift (512 + c % 256)) % 8388608 + 1) / 2 := by
  simp only [y_eLane, show (16 * g + i) / 16 = g by omega]
  generalize I.y_pairAt g a e = x at h ⊢
  --> x : ℕ;  h : c = I.y_recipe x g (I.y_eUnit a) j  ⊢ (long)
  by_cases k : y_covers x g = 1 <;> simp only [y_recipe, k, ↓reduceIte] at h ⊢
  swap; /-> k : ¬y_covers x g = 1;  h : c = 0  ⊢ (long) -/ rw [if_pos h]
  --> k : y_covers x g = 1
  --> h : c = (128 * min j 1 + min (x / 524288 % 128 + 49 - I.y_eUnit a + 23 - 22 * j) 83 + 256 * if x / 4 % 4 = 1 then 64 else 64 + x / 128 % 64) + (x / 67108864 + (g - x / 8192 % 64)) * 32768
  --> ⊢ (long)
  replace k : x / 8192 % 64 ≤ g ∧ g < x / 8192 % 64 + x / 128 % 64 := by simpa [y_covers] using k
  simp only [Sums.In.zELane]
  generalize hy : 128 * min j 1 + _ = y at h ⊢
  --> y : ℕ;  hy : 128 * min j 1 + min (x / 524288 % 128 + 49 - I.y_eUnit a + 23 - 22 * j) 83 = y
  --> h : c = (y + 256 * if x / 4 % 4 = 1 then 64 else 64 + x / 128 % 64) + (x / 67108864 + (g - x / 8192 % 64)) * 32768
  --> ⊢ (long)
  replace hy : y < 256 := hy ▸ (add_le_add (Nat.mul_le_mul_left _ inf_le_right) inf_le_right).trans_lt (by simp)
  have hm := Nat.mod_lt (x / 128) (show 0 < 64 by simp)
  --> hm : x / 128 % 64 < 64  ⊢ (long)
  generalize x / 8192 % 64 = o, x / 128 % 64 = m, x / 67108864 = b, x / 4 % 4 = p at *
  --> o m b p : ℕ;  k : o ≤ g ∧ g < o + m
  --> h : c = (y + 256 * if p = 1 then 64 else 64 + m) + (b + (g - o)) * 32768;  hm : m < 64  ⊢ (long)
  obtain ⟨g, rfl⟩ := Nat.exists_eq_add_of_le k.1
  --> k : o ≤ o + g ∧ o + g < o + m
  --> h : c = (y + 256 * if p = 1 then 64 else 64 + m) + (b + (o + g - o)) * 32768  ⊢ (long)
  have : c ≠ 0 ∧ c % 256 = y ∧ c / 32768 = b + g ∧ c / 256 % 64 = if p = 1 then 0 else m := by split_ifs at h ⊢ <;> omega
  have e : 16 * (o + g) + i - 16 * o = 2 * (8 * g) + i ∧ m ≠ 0 ∧ 8 * (b + 0 * m) + (8 * g + i / 2) = 8 * (b + g) + i / 2 ∧ 8 * (b + 1 * m) + (8 * g + i / 2) = 8 * (b + g) + i / 2 + 8 * m := by clear h this; omega
  by_cases q : p = 1 <;> fields [this, e, q, Sums.lane]

lemma quick_W (I : Plan) (w) : I.y_W w = I.y_slowW w := by
  rw [y_W]
  refine ite_eq_right_iff.2 ?_
  fields [y_slowW, y_wLane]
  generalize I.y_owner (w / 128) = v
  --> v : ℕ  ⊢ (long)
  generalize (w - _) % _ = e
  --> e : ℕ  ⊢ (long)
  rintro ⟨h, i, o⟩
  --> h : 5 < v / 3 / I.y_G;  i : (w - 128 * I.y_start v) / (8 * I.y_len v) < 16
  --> o : I.y_owner (I.y_start v + 2 * e / 16) = v  ⊢ (long)
  have k : (16 * I.y_start v + (2 * e + 1)) / 16 = (16 * I.y_start v + 2 * e) / 16 := by clear i; omega
  rw [if_pos h, if_pos h, recipe_eq I i (c := I.y_recipes (16 * I.y_start v + 2 * e)), recipe_eq I i (c := I.y_recipes (16 * I.y_start v + 2 * e + 1))] <;>
    fields [y_recipes, Nat.add_assoc, k, o, h, Nat.add_sub_cancel_left]

lemma cup_eq (I : Plan) (r) {v k} (hv : v < 2) (hk : k < 8) : let w := I.y_cup (8 * (2 * r + v) + k); let j := r % 2 + k; let q := 12 * (r / 12) + (2 + 2 * (j / 3) + v)
    w % 4 = j % 3 ∧ w / 4 % 4 = min (j / 3 + j % 3 - r % 2) 3 ∧ (w / 16 % 2 = 0 ↔ y_kind (r / 12) = 0) ∧ w / 32 % 512 = I.y_line q ∧ w / 16384 = 8 * I.y_page q := by
  generalize e : 8 * (2 * r + v) + k = y
  --> y : ℕ;  e : 8 * (2 * r + v) + k = y  ⊢ let w := I.y_cup y; …
  simp only [y_cup, y_line, show y / 16 = r ∧ y % 8 = k ∧ y / 192 = r / 12 ∧ y / 8 % 2 = v by omega]
  clear e hv hk
  generalize r % 2 + k = j
  --> j : ℕ  ⊢ (long)
  generalize I.y_stride _ = a, I.y_page _ = b, y_kind _ = m, _ - r % 2 = c
  --> a b m c : ℕ  ⊢ (long)
  and_intros <;> omega

lemma shelf_eq (I : Plan) (u) : I.y_shelf u % 512 = I.y_len u ∧ I.y_shelf u / 512 = 16 * I.y_start u := by rw [y_shelf, y_len]; /-> ⊢ (8192 * I.y_start u + I.y_wanted u % 512) % 512 = I.y_wanted u % 512 ∧ (8192 * I.y_start u + I.y_wanted u % 512) / 512 = 16 * I.y_start u -/ omega

lemma words_eq (I : In) (pos r s a p : ℕ) {n} (hn : n < 8) : let t := r / 12; let m := y_kind t; let g := 8 * (t * I.zN + a) + r % 2
    let x := (if m < 2 then min s (I.y_rows (y_src t) - 1) else a) * I.y_probes t + p; let e := 64 * I.y_page (12 * t + 8) - 8 * I.y_page (12 * t + 2)
    I.y_total pos t (r % 2) n s a p = 576460752303423488 * (8 - n) + if m = 1 then I.y_qWordsF pos (16 * r + n) g x (5 * a) (I.zRep s * I.zSlice) e else
      I.y_qWordsW pos (8 * (2 * r + if m = 0 then I.y_side (s / 16) a else 0) + n) g x (3 * (I.y_sheet m a * I.y_G + s / 16)) (s % 16) e := by
  have l (x c) : y_lower x (min c 3) = y_lower x c := by simp only [y_lower, show (min c 3 = 0 ↔ c = 0) ∧ (min c 3 = 1 ↔ c = 1) ∧ (min c 3 = 2 ↔ c = 2) by omega]
  have e (y) : (8 * y + n) % 8 = n ∧ (8 * y + n) / 8 = y := by omega
  simp only [y_total, y_totalF, y_totalW, ← add_ite, y_qWordsF, y_qWordsW, show 16 * r = 8 * (2 * r + 0) by omega, e, mul_comm (2 * r + _) 8]
  generalize h : ite (_ = 0) (I.y_side _ _) 0 = v
  --> v : ℕ;  h : (if y_kind (r / 12) = 0 then I.y_side (s / 16) a else 0) = v  ⊢ (long)
  have hv : v < 2 := by rw [y_side] at h; /-> h : (if y_kind (r / 12) = 0 then (I.zOdd a + if s / 16 < I.zSplit then 0 else 1) % 2 else 0) = v -/ split at h <;> omega
  refine congrArg _ (if_congr .rfl ?_ ?_) <;> refine Finset.sum_congr rfl fun k hk => ?_
  --> k : ℕ;  hk : k ∈ Finset.range n  ⊢ (long)
  all_goals
    replace hk := (Finset.mem_range.1 hk).trans hn
    simp only [y_below, cup_eq _ r hv hk, cup_eq _ r two_pos hk, shelf_eq, l, y_productF, y_productW, y_dotF, y_dotW, y_item, y_blocks, add_assoc _ (r % 2), Nat.mul_add_mod, Nat.mod_eq_of_lt hv]
  --> hk : k < 8  ⊢ (long)
  rfl

lemma short (f : ℕ → ℕ → ℕ) (n q) : (if n < 50 ∧ q < 344 then ∑ p ∈ .range (min n 49), ∑ s ∈ .range (min q 343), f p s else ∑ p ∈ .range n, ∑ s ∈ .range q, f p s) =
    ∑ p ∈ .range n, ∑ s ∈ .range q, f p s :=
  ite_eq_right_iff.2 fun h => by rw [min_eq_left (Nat.le_of_lt_succ h.1), min_eq_left (Nat.le_of_lt_succ h.2)]

lemma seven (I : In) (pos t o u s a p c : ℕ) : I.y_total pos t o (if c = 1 then 1 else I.y_slots u - o) s a p = I.y_total pos t o (if c = 1 then 1 else min (I.y_slots u - o) 7) s a p := by
  have : I.y_slots u ≤ 8 := by unfold y_slots; /-> ⊢ (if 0 < I.y_cuts (8 * u + 6) then 7 + min (I.y_cuts (8 * u + 7)) 1 else if 0 < I.y_cuts (8 * u + 3) then 4 + min (I.y_cuts (8 * u + 4)) 1 + min (I.y_cuts (8 * u + 5)) 1 else min (I.y_cuts (8 * u)) 1 + min (I.y_cuts (8 * u + 1)) 1 + min (I.y_cuts (8 * u + 2)) 1) ≤ 8 -/ split_ifs <;> omega
  split; /-> h✝ : c = 1  ⊢ I.y_total pos t o 1 s a p = I.y_total pos t o 1 s a p -/ rfl
  --> h✝ : ¬c = 1
  --> ⊢ I.y_total pos t o (I.y_slots u - o) s a p = I.y_total pos t o (min (I.y_slots u - o) 7) s a p
  generalize e : _ - o = n
  --> n : ℕ;  e : I.y_slots u - o = n  ⊢ I.y_total pos t o n s a p = I.y_total pos t o (min n 7) s a p
  obtain h | ⟨rfl, rfl⟩ : n ≤ 7 ∨ n = 8 ∧ o = 0 := by omega
  · rw [min_eq_left h]
  --> ⊢ I.y_total pos t 0 8 s a p = I.y_total pos t 0 (min 8 7) s a p
  simp only [y_total, y_totalF, y_totalW, show min 8 7 = 7 from rfl, Finset.sum_range_succ_comm _ 7, Nat.reduceAdd, Nat.reduceDiv, Nat.reduceMod, Nat.reduceSub, Nat.reduceMul, Nat.zero_add,
    show ∀ x, y_lower x 3 = 576460752303423488 from fun _ => rfl, ite_self]

lemma quick (I : In) (pos : ℕ) {r l} (h : pos - 64 * I.y_page r = l) (hl : l < I.y_count r) : I.y_qEntry pos r = let t := r / 12; let k := r % 12
    if k = 0 then I.y_units pos t l else if k = 1 then I.y_multiplier pos t (l % 2) (l / 2) else if k < 8 then I.y_pack pos t r l else if k = 8 then I.y_sums pos t l else
    if k < 11 then I.y_word pos t (10 - k) l else I.y_magnitude pos t l := by
  have e (t) (ht : t = r / 12) : (∀ k, I.y_qRare pos t k l = if k = 0 then I.y_units pos t l else if k = 1 then I.y_multiplier pos t (l % 2) (l / 2) else if k < 11 then I.y_fresh t l else I.y_magnitude pos t l) ∧
      I.y_qPack pos r l = I.y_pack pos t r l ∧ I.y_qSums pos r l = I.y_sums pos t l ∧ I.y_word pos t (r % 2) l =
        if y_kind t < 5 then I.y_qOut pos r l else if y_kind t = 6 then I.y_qWord pos r l else I.y_fresh t l := by
    subst t
    have w (c x s a p) := I.words_eq pos r s a p (n := if l < c then 1 else min x 7) (by split <;> omega)
    have two (c) : (if r % 2 = 0 ∧ l < c then 1 else 0) = 1 ↔ l < (1 - r % 2) * c := by rcases r.mod_two_eq_zero_or_one with h | h <;> simp [h]
    obtain m | m | m : y_kind (r / 12) = 0 ∨ y_kind (r / 12) = 1 ∨ y_kind (r / 12) ≠ 0 ∧ y_kind (r / 12) ≠ 1 := by omega
    all_goals fields [m, ↓seven, two, w, ↓short, y_fold, y_late, y_fresh, y_qRare, y_old, y_units, y_multiplier, y_magnitude, y_qPack, y_pack, y_qSums, y_sums, y_qWord, y_qOut, y_word,
      y_get, y_code, y_need, y_common, y_qDig, y_dig, y_minus, y_output, y_index, y_side, y_sheet, implies_true, and_self]
    repeat' first | intro _ | constructor
  fields [y_qEntry, h, hl]
  have o (h : ¬ r % 12 < 8) (h : ¬ r % 12 = 8) (h : r % 12 < 11) : 10 - r % 12 = r % 2 := by omega
  simp +contextual only [o, not_false_eq_true, e _ rfl]
  clear e h hl o
  generalize e : I.y_route _ _ = c
  --> c : ℕ;  e : I.y_route (r / 12) (r % 12) = c  ⊢ (long)
  have hk := Nat.mod_lt r (show 0 < 12 by simp)
  --> hk : r % 12 < 12  ⊢ (long)
  generalize r % 12 = k at e hk ⊢
  --> k : ℕ;  e : I.y_route (r / 12) k = c;  hk : k < 12  ⊢ (long)
  interval_cases k <;> simp [y_route] at e <;> (try split_ifs at e) <;> subst e <;> simp only [*, ↓reduceIte, Nat.reduceEqDiff, Nat.reduceLT]

end Ising.Pass.In
end

section -- Pass.Matrix
/-! The matrix of a stage: its digits, where they are stored, and the norm of the part that a product misses. -/

namespace Ising.Pass
open Finset Real Sums
set_option maxHeartbeats 200000
noncomputable section

abbrev Vec := ℕ → ℕ → ℝ

def col (t a e : ℕ) : ℕ := if y_kind t < 2 then e else a

namespace Plan
variable (I : Plan) (t k m a s e j c : ℕ)

def row : ℕ := if y_kind t < 2 then min s (I.y_rows (y_src t) - 1) else e

def width : ℕ := if y_kind t < 2 then I.zN else I.y_rows (y_src t)

def mat : ℝ := match m with
  | 0 => I.zEntry s a e | 1 => I.H a e s | 2 => I.sign s a * I.inA s e | 3 => I.sign e a * I.inA e s | _ => 1

def scaled : ℝ := if m = 1 then I.Y a e s else I.mat m a s e / half (I.y_unitExp m a)

def dM : ℤ := if m < 2 then place (I.scaled m a s e) j else I.y_fixedLane (I.y_sheet m a) j s e - 𝐎

/-- A product over `c` blocks of states includes column `e`. -/
def Keep : Prop := if y_kind t = 0 then 0 < c ∧ I.y_place e < 16 * I.y_blocks (I.zOdd e) c else e < 16 * c

instance : Decidable (I.Keep t e c) := inferInstanceAs (Decidable (ite ..))

def dK : ℤ := if I.Keep t e (I.y_cutOf t k a j) then I.dM (y_kind t) a s e j else 0

def kept : ℝ := (∑ j ∈ range 3, I.dK t k a s e j * half (22 * j)) * half (I.y_unitExp (y_kind t) a)

def miss : ℝ := I.mat (y_kind t) a s e - I.kept t k a s e

def app (M : ℕ → Vec) (x : Vec) : Vec := fun a s => ∑ e ∈ range (I.width t), x (col t a e) (I.row t s e) * M a s e

def side : ℕ := if y_kind t = 0 then I.y_side (s / 16) a else 0

def pick : ℕ := if y_kind t = 0 then I.y_member (I.side t a s * I.y_base1 + e) else e

def rowLen : ℕ := if y_kind t = 0 then min (I.y_blocks (I.side t a s) c) (I.y_len (I.y_item (I.y_sheet (y_kind t) a) (s / 16) j)) else c

def Span : Prop := if y_kind t < 2 then c ≤ I.inLen a ∧ c ≤ if y_kind t = 1 then I.zEnd (5 * a + j) else I.y_most (6 * a + j) else 16 * c = I.y_rows (y_src t)

def depth : ℕ := if c < I.y_cutOf t k a 2 then 2816 else if c < I.y_cutOf t k a 1 then 1408 else 0

@[simp] lemma abs_sign : |I.sign s a| = 1 := abs_neg_one_pow _

@[simp] lemma keep_zero : ¬I.Keep t e 0 := by simp [Keep]

lemma side_lt : I.y_side s a < 2 := Nat.mod_lt _ two_pos

end Plan

open Plan In
variable {t k m a b c s e j p z : ℕ} {f g : ℕ → ℝ} {u : ℝ}

section
variable (ht : t < 63)
include ht

lemma fit : y_kind t < 6 → y_src t < t ∧ y_kind (y_src t) ≠ 5 ∧ y_expo t < 9 ∧ y_order (y_src t) ≤ 4 ∧ y_order t ≤ 4 := by
  revert t; /-> ⊢ ∀ {t : ℕ}, t < 63 → … -/ decide +kernel

lemma fit_pass : y_kind t < 2 → y_wide t = y_kind t + 1 ∧ y_order t = y_order (y_src t) + (2 - y_kind t) ∧ (y_order (y_src t) = 0 ∨ y_wide (y_src t) = y_wide t) := by
  revert t; decide +kernel

lemma fit_rows : ¬y_kind t < 2 → y_kind t < 5 → y_wide (y_src t) = 1 + y_kind t % 2 ∧ y_wide t = 4 - y_kind t ∧ y_order (y_src t) = y_kind t ∧ y_order t = (y_kind t - 1) % 3 := by
  revert t; decide +kernel

lemma src_lt : y_src t < 63 := by revert t; /-> ⊢ ∀ {t : ℕ}, t < 63 → y_src t < 63 -/ decide +kernel

lemma probes_src {I : Plan} : I.y_probes (y_src t) = I.y_probes t := congrArg I.inProbes (by revert t; /-> ⊢ ∀ {t : ℕ}, t < 63 → y_app (y_src t) / 2 = y_app t / 2 -/ decide +kernel)
end

lemma live {I : Plan} (ht : t < I.y_T) : t < 63 := ht.trans_le (min_le_right ..)

lemma src_live {I : Plan} (ht : t < I.y_T) : y_src t < I.y_T := ((by decide +kernel : ∀ t < 63, y_src t ≤ t) t (live ht)).trans_lt ht

lemma le_ite (h : Le (k + 1) m f u) : Le (k + 1) c (fun s => if s < m then f s else 0) u := by
  refine le_iff.2 ⟨h.nonneg, le_trans ?_ (le_iff.1 h).2⟩
  --> ⊢ ∑ s ∈ range c, |if s < m then f s else 0| ^ (k + 1) ≤ ∑ s ∈ range m, |f s| ^ (k + 1)
  simp only [apply_ite abs, ite_pow, abs_zero, zero_pow k.succ_ne_zero, ← sum_filter]
  --> ⊢ ∑ a ∈ range c with a < m, |f a| ^ (k + 1) ≤ ∑ a ∈ range m, |f a| ^ (k + 1)
  gcongr; /-> ⊢ {a ∈ range c | a < m} ⊆ range m -/ simp [subset_iff]

@[simp] lemma place_zero (j) : place 0 j = 0 := by cases j <;> simp [place]

lemma zone_div (h : e < y_span z) : (y_edge z + e) / 16 = z - 15 := by unfold y_span y_edge at *; /-> h : e < if z < 16 then 1 else 16  ⊢ ((if z < 16 then z else 16 * (z - 15)) + e) / 16 = z - 15 -/ grind

lemma covers_iff {x} : y_covers x (s / 16) = 1 ↔ 16 * (x / 8192 % 64) ≤ s ∧ s < 16 * (x / 8192 % 64) + 16 * (x / 128 % 64) := by simp [y_covers]; /-> ⊢ x / 8192 % 64 ≤ s / 16 ∧ s / 16 < x / 8192 % 64 + x / 128 % 64 ↔ … -/ omega

structure In.Good (I : In) : Prop extends I.Eqs where
  zok : I.zOk = 1
  ok : I.y_ok = 1

namespace In.Good
variable {I : In} (h : I.Good) (ht : t < I.y_T) (ha : a < I.zN)

def sums : I.Ok := ⟨h.zok, h.inESum, h.zAWSum, h.zMajSum, h.zFSum⟩
def all := of_ite h.ok
def all4 := h.all.2.2.2.2
def stage := of_ite (h.all.1 t ht)
def dots (hm : y_kind t < 5) := of_ite (cast (if_pos hm) (h.stage ht).2.2.2.2)
def state := of_ite (h.all.2.1 a ha)
def sizes := h.sums.all.1

include h

lemma rows_pos (t) : 0 < I.y_rows t := by
  obtain ⟨_, _, -⟩ := h.sizes
  --> left✝¹ : 0 < I.inQ;  left✝ : 0 < I.inD
  unfold y_rows; /-> ⊢ 0 < if y_wide t = 0 then 1 else if y_wide t = 1 then 16 * I.inD else I.inQ -/ split_ifs <;> omega

lemma blocks_le (hm : m < 2) (l : b ≤ c) (hc : c ≤ I.inG) : I.y_blocks m b ≤ I.y_blocks m c := by
  induction l with
  --> hc : b ≤ I.inG  ⊢ I.y_blocks m b ≤ I.y_blocks m b
  | refl => rfl
  --> a✝ : b.le m✝;  ih : m✝ ≤ I.inG → I.y_blocks m b ≤ I.y_blocks m m✝;  hc : m✝.succ ≤ I.inG
  --> ⊢ I.y_blocks m b ≤ I.y_blocks m m✝.succ
  | step _ ih => exact (ih (by omega)).trans ((h.all4.1 m hm).1 _ hc)

lemma E_le (a b) : ∑ s ∈ range (16 * I.inD), I.zEntry s a b ^ 2 ≤ (549755813888 + I.zNorm (I.zSlot (a * I.zN + b)) : ℕ) * half (56 + 2 * I.zExp (I.zSlot (a * I.zN + b))) := by
  have hp := h.sums.slot_lt (a * I.zN + b)
  --> hp : I.zSlot (a * I.zN + b) < I.inP
  simp only [entry_eq, mul_pow, ← sum_mul]
  --> ⊢ (∑ i ∈ range (16 * I.inD), I.entry (I.zSlot (a * I.zN + b)) i ^ 2) * half (28 + I.zExp (I.zSlot (a * I.zN + b))) ^ 2 ≤ …
  generalize I.zSlot _ = p at *
  --> p : ℕ;  hp : p < I.inP
  --> ⊢ (∑ i ∈ range (16 * I.inD), I.entry p i ^ 2) * half (28 + I.zExp p) ^ 2 ≤ ↑(549755813888 + I.zNorm p) * half (56 + 2 * I.zExp p)
  have n : √(I.zNorm p) ≤ 𝐎 := sqrt_le_iff.2 ⟨by simp, mod_cast (h.sums.pair hp).2.2.2.2.2.2.1 0 (h.sums.pair hp).2.1⟩
  have l := (le_iff.1 ((h.sums.entry_sub hp).add (le_two (f := I.plane p 0)))).2
  --> l : ∑ s ∈ range (16 * I.inD), |I.entry p s - I.plane p 0 s + I.plane p 0 s| ^ 2 ≤ (256 + √(∑ s ∈ range (16 * I.inD), I.plane p 0 s ^ 2)) ^ 2
  simp only [sub_add_cancel, sq_abs] at l
  --> l : ∑ x ∈ range (16 * I.inD), I.entry p x ^ 2 ≤ (256 + √(∑ s ∈ range (16 * I.inD), I.plane p 0 s ^ 2)) ^ 2
  grw [l, h.sums.plane_sq hp, ← zNorm, add_sq, sq_sqrt (by simp)]
  --> ⊢ (256 ^ 2 + 2 * 256 * √↑(I.zNorm p) + ↑(I.zNorm p)) * half (28 + I.zExp p) ^ 2 ≤ …
  exact mul_le_mul (by push_cast; linarith only [n]) (by logs) (sq_nonneg _) (Nat.cast_nonneg _)

lemma K_le (hs : s < I.inQ) (he : e < I.inQ) : (∑ i ∈ range (16 * I.inD), I.inA s i * I.inA e i) ^ 2 ≤ I.y_K s e := by
  wlog l : e ≤ s generalizing s e
  --> this : ∀ {s e : ℕ}, s < I.inQ → e < I.inQ → e ≤ s → (∑ i ∈ range (16 * I.inD), I.inA s i * I.inA e i) ^ 2 ≤ I.y_K s e
  --> l : ¬e ≤ s
  · simpa only [y_K, mul_comm, max_comm, min_comm] using this he hs (by omega)
  --> l : e ≤ s
  rw [y_K, max_eq_left l, min_eq_right l, y_triangle, if_pos l, ← sq_abs]
  --> ⊢ |∑ i ∈ range (16 * I.inD), I.inA s i * I.inA e i| ^ 2 ≤ (↑(zDist (I.y_length2 s + I.y_length2 e) (∑ i ∈ range (16 * I.inD), zDist (I.y_coarse (s * (16 * I.inD) + i)) (I.y_coarse (e * (16 * I.inD) + i)) ^ 2) + 2199023255552) * half 59) ^ 2
  refine pow_le_pow_left₀ (abs_nonneg _) ?_ 2
  --> ⊢ … ≤ … * half 59
  simp +contextual only [y_coarse, fun i hi => index (mem_range.1 hi : i < 16 * I.inD), y_length2]
  --> ⊢ … ≤ ↑(zDist (∑ i ∈ range (16 * I.inD), zDist (I.zALane s 0 i) 536870912 ^ 2 + ∑ i ∈ range (16 * I.inD), zDist (I.zALane e 0 i) 536870912 ^ 2) (∑ x ∈ range (16 * I.inD), zDist (I.zALane s 0 x) (I.zALane e 0 x) ^ 2) + 2199023255552) * half 59
  push_cast [zDist_cast, sq_abs, ← sum_add_distrib, ← sum_sub_distrib]
  --> ⊢ … ≤ (|∑ x ∈ range (16 * I.inD), ((↑(I.zALane s 0 x) - 536870912) ^ 2 + (↑(I.zALane e 0 x) - 536870912) ^ 2 - (↑(I.zALane s 0 x) - ↑(I.zALane e 0 x)) ^ 2)| + 2199023255552) * half 59
  rw [← div_le_iff₀ (half_pos _), ← abs_of_pos (half_pos 59), ← abs_div, ← sub_le_iff_le_add']
  --> ⊢ |(∑ i ∈ range (16 * I.inD), I.inA s i * I.inA e i) / half 59| - … ≤ 2199023255552
  grw [abs_sub_abs_le_abs_sub, sum_div, ← sum_sub_distrib, abs_sum_le_sum_abs]
  --> ⊢ ∑ i ∈ range (16 * I.inD), |I.inA s i * I.inA e i / half 59 - ((↑(I.zALane s 0 i) - 536870912) ^ 2 + (↑(I.zALane e 0 i) - 536870912) ^ 2 - (↑(I.zALane s 0 i) - ↑(I.zALane e 0 i)) ^ 2)| ≤ 2199023255552
  refine (sum_le_card_nsmul _ _ (2 ^ 31) fun i hi => ?_).trans (by grw [card_range, nsmul_eq_mul, h.sizes.2.2.1]; /-> ⊢ ↑(16 * 50) * 2 ^ 31 ≤ 2199023255552 -/ norm_num)
  --> i : ℕ;  hi : i ∈ range (16 * I.inD)
  --> ⊢ |I.inA s i * I.inA e i / half 59 - ((↑(I.zALane s 0 i) - 536870912) ^ 2 + (↑(I.zALane e 0 i) - 536870912) ^ 2 - (↑(I.zALane s 0 i) - ↑(I.zALane e 0 i)) ^ 2)| ≤ 2 ^ 31
  rw [mem_range] at hi
  --> hi : i < 16 * I.inD
  have k {s} (hs : s < I.inQ) : ∃ x y : ℝ, |x| ≤ 𝐎 ∧ |y| ≤ 0.9 ∧ I.zALane s 0 i = x + 𝐎 ∧ I.inA s i = (x + y) / 𝐎 :=
    ⟨(I.zALane s 0 i - 𝐎 : ℤ), _, mod_cast h.sums.dA_le hs hi (by simp), (h.sums.restA_le hs hi three_pos).trans (by norm_num [half]), by simp [zA, zANear, half]⟩
  obtain ⟨x, y, a, b, c, d⟩ := k hs
  --> x y : ℝ;  a : |x| ≤ 536870912;  b : |y| ≤ 0.9;  c : ↑(I.zALane s 0 i) = x + 536870912
  --> d : I.inA s i = (x + y) / 536870912
  obtain ⟨x', y', a', b', c', d'⟩ := k he
  --> x' y' : ℝ;  a' : |x'| ≤ 536870912;  b' : |y'| ≤ 0.9;  c' : ↑(I.zALane e 0 i) = x' + 536870912
  --> d' : I.inA e i = (x' + y') / 536870912
  rw [c, d, c', d', show _ / _ - _ = 2 * (x * y' + x' * y + y * y') by rw [half]; /-> ⊢ … / (1 / 2) ^ 59 - … = 2 * (x * y' + x' * y + y * y') -/ ring]
  --> ⊢ |2 * (x * y' + x' * y + y * y')| ≤ 2 ^ 31
  grw [abs_mul, abs_add_three, abs_mul, abs_mul, abs_mul, a, a', b, b']; /-> ⊢ |2| * (536870912 * 0.9 + 536870912 * 0.9 + 0.9 * 0.9) ≤ 2 ^ 31 -/ norm_num

lemma schur_le (hs : s < I.inQ) (hb : b ≤ I.inQ) : 0 < I.y_perron s ∧ ∑ e ∈ range b, (∑ i ∈ range (16 * I.inD), I.inA s i * I.inA e i) ^ 2 * I.y_perron e ≤ y_real2 I.y_lgK 0 * I.y_perron s := by
  have p := h.all4.2.2.2.1
  --> p : ∀ s < I.inQ, 0 < I.y_perron s ∧ I.y_schur s ≤ y_real2 I.y_lgK 0 * I.y_perron s
  have u (e he) := (p e (mem_range.1 he)).1.le
  --> u : ∀ e ∈ range I.inQ, 0 ≤ I.y_perron e
  exact (p s hs).imp_right <| le_trans <| (sum_le_sum_of_subset_of_nonneg (range_mono hb) fun e he _ => mul_nonneg (sq_nonneg _) (u e he)).trans <|
    sum_le_sum fun e he => mul_le_mul_of_nonneg_right (h.K_le hs (mem_range.1 he)) (u e he)

lemma A_le (hg : Bd 2 (16 * I.inD) g u) : Bd 1 I.inQ (∑ e ∈ range (16 * I.inD), g e * I.inA · e) (u * val (I.y_opNorm 2)) := by
  have o : Ctm.Op (fun i j s => I.inA s i * I.inA s j) (range (16 * I.inD)) (range (16 * I.inD)) (range I.inQ) √(y_real2 I.y_lgK 0) := .of_gram I.y_perron (sqrt_nonneg _) fun s hs => by
    --> s : ℕ;  hs : s ∈ range I.inQ
    --> ⊢ 0 < I.y_perron s ∧ ∑ γ ∈ range I.inQ, |∑ i ∈ range (16 * I.inD), ∑ α ∈ range (16 * I.inD), I.inA s i * I.inA s α * (I.inA γ i * I.inA γ α)| * I.y_perron γ ≤ √(y_real2 I.y_lgK 0) ^ 2 * I.y_perron s
    simpa only [mul_mul_mul_comm (I.inA s _) (I.inA s _), ← sum_mul_sum, ← sq, abs_sq, sq_sqrt (real2_pos ..).le] using h.schur_le (mem_range.1 hs) le_rfl
  have l := (Probe.Bounded.transpose (rows := _ ×ˢ _) (y := fun x s => I.inA s x.1 * I.inA s x.2) ⟨sq_nonneg _, fun x => (sum_product ..).trans_le (o.2 x)⟩).2 fun x => g x.1 * g x.2
  --> l : ∑ r ∈ range I.inQ, (∑ n ∈ range (16 * I.inD) ×ˢ range (16 * I.inD), (fun n r => I.inA n r.1 * I.inA n r.2) r n * (g n.1 * g n.2)) ^ 2 ≤ √(y_real2 I.y_lgK 0) ^ 2 * ∑ n ∈ range (16 * I.inD) ×ˢ range (16 * I.inD), (g n.1 * g n.2) ^ 2
  have e (f : ℕ → ℝ) (S) : ∑ x ∈ S ×ˢ S, f x.1 * f x.2 * (g x.1 * g x.2) = (∑ e ∈ S, g e * f e) ^ 2 := by rw [sq, sum_mul_sum, sum_product]; congr! 2; /-> x✝¹ : ℕ;  a✝¹ : x✝¹ ∈ S;  x✝ : ℕ;  a✝ : x✝ ∈ S  ⊢ f (x✝¹, x✝).1 * f (x✝¹, x✝).2 * (g (x✝¹, x✝).1 * g (x✝¹, x✝).2) = g x✝¹ * f x✝¹ * (g x✝ * f x✝) -/ ring
  simp only [sq (g _ * g _), e, sq_sqrt (real2_pos ..).le] at l
  --> l : ∑ x ∈ range I.inQ, ((∑ e ∈ range (16 * I.inD), g e * I.inA x e) ^ 2) ^ 2 ≤ y_real2 I.y_lgK 0 * (∑ e ∈ range (16 * I.inD), g e * g e) ^ 2
  simp only [← sq] at l
  --> l : … ≤ y_real2 I.y_lgK 0 * (∑ x ∈ range (16 * I.inD), g x ^ 2) ^ 2
  have := real2_pos I.y_lgK 0
  --> this : 0 < y_real2 I.y_lgK 0
  grw [(sqrt_le_iff.1 hg.two.sqrt_le).2, real2_le, show val I.y_lgK ≤ val (I.y_opNorm 2) ^ 4 by rw [y_opNorm, if_neg (by simp)]; logs] at l
  --> l : … ≤ val (I.y_opNorm 2) ^ 4 * (u ^ 2) ^ 2
  exact .four (le_iff.2 ⟨mul_nonneg hg.1 (by signs), by simp only [Even.pow_abs (n := 4) (by decide), ← pow_mul] at l ⊢; /-> l : ∑ x ∈ range I.inQ, … ^ (2 * 2) ≤ val (I.y_opNorm 2) ^ 4 * u ^ (2 * 2)  ⊢ ∑ x ∈ range I.inQ, (∑ e ∈ range (16 * I.inD), g e * I.inA x e) ^ 4 ≤ (u * val (I.y_opNorm 2)) ^ 4 -/ linear_combination l⟩)

lemma AT_le (hg : Bd 3 I.inQ g u) : Bd 2 (16 * I.inD) (∑ e ∈ range I.inQ, g e * I.inA e ·) (u * val (I.y_opNorm 2)) := by
  have n := le_two (q := 16 * I.inD) (f := (∑ e ∈ range I.inQ, g e * I.inA e ·))
  --> n : Le 2 (16 * I.inD) (fun x => ∑ e ∈ range I.inQ, g e * I.inA e x) √(∑ s ∈ range (16 * I.inD), (∑ e ∈ range I.inQ, g e * I.inA e s) ^ 2)
  have l := le_of_abs_le (hg.mul (h.A_le (.of n))).sum_le
  --> l : ∑ s ∈ range I.inQ, g s * ∑ e ∈ range (16 * I.inD), (∑ e_1 ∈ range I.inQ, g e_1 * I.inA e_1 e) * I.inA s e ≤ u * (√(∑ s ∈ range (16 * I.inD), (∑ e ∈ range I.inQ, g e * I.inA e s) ^ 2) * val (I.y_opNorm 2))
  simp only [mul_sum _ _ (g _), sum_comm (s := range I.inQ), mul_left_comm (g _)] at l
  --> l : ∑ y ∈ range (16 * I.inD), ∑ x ∈ range I.inQ, (∑ e ∈ range I.inQ, g e * I.inA e y) * (g x * I.inA x y) ≤ …
  simp only [← mul_sum, ← sq, ← mul_assoc u] at l
  --> l : ∑ x ∈ range (16 * I.inD), (∑ e ∈ range I.inQ, g e * I.inA e x) ^ 2 ≤ u * √(∑ x ∈ range (16 * I.inD), (∑ e ∈ range I.inQ, g e * I.inA e x) ^ 2) * val (I.y_opNorm 2)
  have := hg.1
  --> this : 0 ≤ u
  refine .of (le_trans n (n.nonneg.eq_or_lt.elim (· ▸ by signs) (le_of_mul_le_mul_right ?_)))
  --> ⊢ √(∑ s ∈ range (16 * I.inD), (∑ e ∈ range I.inQ, g e * I.inA e s) ^ 2) * √(∑ s ∈ range (16 * I.inD), (∑ e ∈ range I.inQ, g e * I.inA e s) ^ 2) ≤ u * val (I.y_opNorm 2) * √(∑ s ∈ range (16 * I.inD), (∑ e ∈ range I.inQ, g e * I.inA e s) ^ 2)
  rwa [mul_self_sqrt (by positivity), mul_right_comm]

lemma W_eq {x : ℕ → ℤ} (hm : m < I.zN + 6) (hs : s < I.y_rows t) (hj : j < 3) (hb : b ≤ I.y_len (I.y_item m (s / 16) j)) (hx : ∀ l < 16 * b, I.y_wLane m j s l - 𝐎 = x l ∧ |x l| ≤ 𝐎) :
    ∀ l < 16 * b, digit I.y_W (16 * I.y_start (I.y_item m (s / 16) j) + s % 16 * I.y_len (I.y_item m (s / 16) j)) l = x l := digit_pack x (hx · · |>.2) fun w hw => by
  --> ⊢ ↑(I.y_W (8 * (16 * I.y_start (I.y_item m (s / 16) j) + s % 16 * I.y_len (I.y_item m (s / 16) j)) + w)) = (x (2 * w) + 536870912) * 4294967296 + (x (2 * w + 1) + 536870912)
  replace hs : s / 16 < I.y_G := by unfold y_rows at hs; unfold y_G; have := h.sizes.1; /-> hs : s < if y_wide t = 0 then 1 else if y_wide t = 1 then 16 * I.inD else I.inQ;  this : 0 < I.inQ  ⊢ s / 16 < (max (16 * I.inD) I.inQ + 15) / 16 -/ split_ifs at hs <;> omega
  rw [← (hx _ (by omega)).1, ← (hx _ (by omega)).1]
  --> ⊢ … = (↑(I.y_wLane m j s (2 * w)) - 536870912 + 536870912) * 4294967296 + (↑(I.y_wLane m j s (2 * w + 1)) - 536870912 + 536870912)
  generalize hv : I.y_item _ _ _ = c at *
  --> c : ℕ;  hv : I.y_item m (s / 16) j = c;  hb : b ≤ I.y_len c
  --> ⊢ ↑(I.y_W (8 * (16 * I.y_start c + s % 16 * I.y_len c) + w)) = …
  rw [y_item] at hv
  --> hv : 3 * (m * I.y_G + s / 16) + j = c
  have : s % 16 * I.y_len c ≤ 15 * I.y_len c := by gcongr; /-> ⊢ s % 16 ≤ 15 -/ omega
  have o := h.all.2.2.2.1 c (by rw [y_V]; linarith only [Nat.mul_le_mul_right I.y_G (Nat.add_one_le_of_lt hm), hs, hj, hv]) ((8 * (s % 16 * I.y_len c) + w) / 128) (by omega)
  --> o : I.y_owner (I.y_start c + (8 * (s % 16 * I.y_len c) + w) / 128) = c
  rw [show I.y_start c + _ = (8 * (16 * I.y_start c + s % 16 * I.y_len c) + w) / 128 by omega] at o
  --> o : I.y_owner ((8 * (16 * I.y_start c + s % 16 * I.y_len c) + w) / 128) = c
  simp only [In.quick_W, y_slowW, o, show 8 * (16 * I.y_start c + s % 16 * I.y_len c) + w - 128 * I.y_start c = s % 16 * (8 * I.y_len c) + w by rw [mul_left_comm]; /-> ⊢ 8 * (16 * I.y_start c + s % 16 * I.y_len c) + w - 128 * I.y_start c = 8 * (s % 16 * I.y_len c) + w -/ omega,
    show c / 3 = m * I.y_G + s / 16 ∧ c % 3 = j by omega, index (show w < 8 * I.y_len c by omega), index hs, Nat.div_add_mod]
  --> ⊢ ↑(4294967296 * I.y_wLane m j s (2 * w) + I.y_wLane m j s (2 * w + 1)) = …
  push_cast; /-> ⊢ 4294967296 * ↑(I.y_wLane m j s (2 * w)) + ↑(I.y_wLane m j s (2 * w + 1)) = … -/ ring

include ha

lemma E_row (hs : s < 16 * I.inD) (hj : j < 3) : Le 2 I.zN (I.dM 0 a s · j) 𝐎 := by
  have := h.sizes.2.2.2.2.1; have := half_pos (I.y_eUnit a)
  --> this✝ : I.inG < 344;  this : 0 < half (I.y_eUnit a)
  refine le_trans (Digits.norm (r := 536870784) (fun _ _ => .place _) (le_iff.2 ⟨by simp, ?_⟩) hj (by rw [zN]; omega)) (by norm_num)
  --> ⊢ ∑ s_1 ∈ range I.zN, |I.scaled 0 a s s_1| ^ 2 ≤ ↑536870784 ^ 2
  grw [← Nat.cast_pow, ← (h.state ha).2.2.2.1.trans (c := 536870784 ^ 2) (by simp), y_squares, Nat.cast_sum, ← sum_cut (n := I.zN) (Nat.mul_le_mul_left 16 (h.sums.len_le ha))
    fun b hb l => by simp [scaled, mat, h.sums.entry_zero (I.slot_zero hb l)]]
  --> ⊢ ∑ k ∈ range (16 * I.inLen a), |I.scaled 0 a s k| ^ 2 ≤ ∑ x ∈ range (16 * I.inLen a), ↑(I.y_square (I.zSlot (a * I.zN + x)) (I.y_eUnit a))
  refine sum_le_sum fun b _ => show |I.zEntry s a b / half (I.y_eUnit a)| ^ 2 ≤ _ from ?_
  --> b : ℕ;  x✝ : b ∈ range (16 * I.inLen a)
  --> ⊢ |I.zEntry s a b / half (I.y_eUnit a)| ^ 2 ≤ ↑(I.y_square (I.zSlot (a * I.zN + b)) (I.y_eUnit a))
  grw [sq_abs, div_pow, div_le_iff₀ (by signs), (single_le_sum (by simp [sq_nonneg]) (mem_range.2 hs)).trans (h.E_le a b), le_zCeil _ _ (2 * I.y_eUnit a)]
  --> ⊢ ↑(zCeil (549755813888 + I.zNorm (I.zSlot (a * I.zN + b))) (56 + 2 * I.zExp (I.zSlot (a * I.zN + b))) (2 * I.y_eUnit a)) * half (2 * I.y_eUnit a) ≤ … * half (I.y_eUnit a) ^ 2
  gcongr; /-> ⊢ zCeil … … (2 * I.y_eUnit a) ≤ I.y_square (I.zSlot (a * I.zN + b)) (I.y_eUnit a) -/ exacts [le_add_self, by logs]

omit ha in
lemma inside (hb : b < I.zN) (w : I.inPair (I.zSlot (a * I.zN + b)) / 128 % 64 ≠ 0) : b < 16 * I.inLen a := not_le.1 fun l => w (I.slot_zero hb l ▸ h.sums.all.2.1)

omit h ha in
lemma pairAt_eq (he : e < 16 * I.y_blocks (I.y_side s a) I.inG) : let b := I.y_member (I.y_side s a * I.y_base1 + e)
    I.y_pairAt s a e = if b < I.zN then I.inPair (I.zSlot (a * I.zN + b)) else 0 := by
  have := I.side_lt a s
  --> this : I.y_side s a < 2
  simp only [y_pairAt, y_pairs, index (show I.y_side s a * I.y_base1 + e < I.y_listed by unfold y_listed y_base1; /-> ⊢ I.y_side s a * (16 * I.y_blocks 0 I.inG) + e < 16 * I.y_blocks 0 I.inG + 16 * I.y_blocks 1 I.inG -/ interval_cases I.y_side s a <;> omega)]

lemma E_lane (hs : s < 16 * I.inD) (he : e < 16 * I.y_blocks (I.y_side (s / 16) a) I.inG) (j) : let b := I.y_member (I.y_side (s / 16) a * I.y_base1 + e)
    I.y_eLane a j s e - 𝐎 = if b < I.zN then I.dM 0 a s b j else 0 := by
  simp only [y_eLane, pairAt_eq he]
  generalize I.y_member _ = b
  --> b : ℕ  ⊢ (long)
  by_cases hb : b < I.zN; swap; /-> hb : ¬b < I.zN  ⊢ (long) -/ simp [hb, y_covers]
  --> hb : b < I.zN  ⊢ (long)
  have l : |I.dM 0 a s b 0| ≤ 𝐎 := mod_cast (h.E_row ha hs (j := 0) (by simp)).abs_le hb
  have n := (h.sums.pair (h.sums.slot_lt (a * I.zN + b))).2.1
  --> n : 0 < I.inPair (I.zSlot (a * I.zN + b)) / 4 % 4  ⊢ (long)
  have k (w) := (of_ite ((h.state ha).2.2.2.2.1 b (h.inside hb w))).resolve_left w
  --> k : I.inPair (I.zSlot (a * I.zN + b)) / 128 % 64 ≠ 0 → I.y_eUnit a < I.inPair (I.zSlot (a * I.zN + b)) / 524288 % 128 + 50 ∧ I.inPair (I.zSlot (a * I.zN + b)) / 4 % 4 < 3
  --> ⊢ (long)
  have d (k) hk := h.sums.dE_le (k := k) (i := s - 16 * (I.inPair (I.zSlot (a * I.zN + b)) / 8192 % 64)) (h.sums.slot_lt (a * I.zN + b)) hk
  --> d : ∀ k < I.inPair (I.zSlot (a * I.zN + b)) / 4 % 4, s - 16 * (I.inPair (I.zSlot (a * I.zN + b)) / 8192 % 64) < 16 * (I.inPair (I.zSlot (a * I.zN + b)) / 128 % 64) → |I.dE (I.zSlot (a * I.zN + b)) k (s - 16 * (I.inPair (I.zSlot (a * I.zN + b)) / 8192 % 64))| ≤ 536870912
  --> ⊢ (long)
  simp only [hb, if_true, show I.dM 0 a s b = place (I.zEntry s a b / half (I.y_eUnit a)) from rfl, zEntry, zExp, covers_iff, Sums.In.dE_eq] at l d ⊢
  --> d : ∀ k < …, … → |↑(I.zELane (I.inPair (I.zSlot (a * I.zN + b))) k …) - 536870912| ≤ 536870912
  --> ⊢ (long)
  generalize I.inPair _ = x at *
  --> x : ℕ;  n : 0 < x / 4 % 4;  k : x / 128 % 64 ≠ 0 → I.y_eUnit a < x / 524288 % 128 + 50 ∧ x / 4 % 4 < 3
  --> d : ∀ k < x / 4 % 4, s - 16 * (x / 8192 % 64) < 16 * (x / 128 % 64) → |↑(I.zELane x k (s - 16 * (x / 8192 % 64))) - 536870912| ≤ 536870912
  --> l : |place ((if 16 * (x / 8192 % 64) ≤ s ∧ s < 16 * (x / 8192 % 64) + 16 * (x / 128 % 64) then ∑ k ∈ range (x / 4 % 4), (↑(I.zELane x k (s - 16 * (x / 8192 % 64))) - 536870912) * half (22 * k) else 0) * half (28 + x / 524288 % 128) / half (I.y_eUnit a)) 0| ≤ 536870912
  --> ⊢ (long)
  split at l <;> rename_i w <;> simp only [w, and_self, if_true, if_false]
  swap; /-> w : ¬(16 * (x / 8192 % 64) ≤ s ∧ s < 16 * (x / 8192 % 64) + 16 * (x / 128 % 64));  l : |place (0 * half (28 + x / 524288 % 128) / half (I.y_eUnit a)) 0| ≤ 536870912  ⊢ ↑536870912 - 536870912 = place (0 * half (28 + x / 524288 % 128) / half (I.y_eUnit a)) j -/ simp
  --> w : 16 * (x / 8192 % 64) ≤ s ∧ s < 16 * (x / 8192 % 64) + 16 * (x / 128 % 64)
  --> l : |place ((∑ k ∈ range (x / 4 % 4), …) * half (28 + x / 524288 % 128) / half (I.y_eUnit a)) 0| ≤ 536870912
  --> ⊢ (long)
  obtain ⟨u, n3⟩ := k (by omega)
  --> u : I.y_eUnit a < x / 524288 % 128 + 50;  n3 : x / 4 % 4 < 3  ⊢ (long)
  generalize hw : 1150669704256290816 + _ = v
  --> v : ℕ
  --> hw : 1150669704256290816 + (4194304 * I.zELane x 0 (s - 16 * (x / 8192 % 64)) + if x / 4 % 4 = 1 then 536870912 else I.zELane x 1 (s - 16 * (x / 8192 % 64))) = v
  --> ⊢ (long)
  have e : (∑ k ∈ range (x / 4 % 4), (I.zELane x k (s - 16 * (x / 8192 % 64)) - 𝐎) * half (22 * k)) * half (28 + x / 524288 % 128) / half (I.y_eUnit a)
      = (v - 𝐌 : ℤ) * half (x / 524288 % 128 + 49 - I.y_eUnit a + 1) := by
    rw [div_eq_iff (half_pos _).ne', mul_assoc, ← half_add, show _ + I.y_eUnit a = x / 524288 % 128 + 50 by omega, ← hw]
    --> ⊢ … = ↑(↑(1150669704256290816 + (4194304 * I.zELane x 0 (s - 16 * (x / 8192 % 64)) + if x / 4 % 4 = 1 then 536870912 else I.zELane x 1 (s - 16 * (x / 8192 % 64)))) - 1152921504606846976) * half (x / 524288 % 128 + 50)
    clear * - n n3
    interval_cases x / 4 % 4 <;> simp [sum_range_succ, half] <;> ring
  rw [e] at l ⊢
  --> l : |place (↑(↑v - 1152921504606846976) * half (x / 524288 % 128 + 49 - I.y_eUnit a + 1)) 0| ≤ 536870912
  --> ⊢ (long)
  rw [← cut_eq (w := v) (t := 0) ?_ ⟨0, by simp⟩ (by simp) (fun _ => ⟨v - 𝐌, by simp [half]⟩) l]
  · simp only [cut, mul_zero, add_zero, show ∀ y, 128 * min j 1 + min y 83 < 128 ↔ j = 0 by omega]
    split; rfl; rw [Nat.cast_add]; /-> h✝ : ¬j = 0  ⊢ (long) -/ ring
  --> ⊢ v < 2 * 1152921504606846976
  have := le_of_abs_le (d 0 n (by omega)); have (k : 1 < _) := le_of_abs_le (d 1 k (by omega))
  --> this✝ : ↑(I.zELane x 0 (s - 16 * (x / 8192 % 64))) - 536870912 ≤ 536870912
  --> this : 1 < x / 4 % 4 → ↑(I.zELane x 1 (s - 16 * (x / 8192 % 64))) - 536870912 ≤ 536870912
  split at hw <;> omega

omit ha in
lemma E_support (ha : a < I.zN) (hb : b < I.zN) (hj : j < 3) (n : I.dM 0 a s b j ≠ 0) : I.y_side (s / 16) a = I.zOdd b ∧
    ∀ c ≤ I.y_most (6 * a + j), I.y_place b < 16 * I.y_blocks (I.zOdd b) c → I.y_place b < 16 * I.y_len (I.y_item (a + 6) (s / 16) j) := by
  have w : y_covers (I.inPair (I.zSlot (a * I.zN + b))) (s / 16) = 1 := covers_iff.2 (by_contra fun w => n (by simp [dM, scaled, mat, zEntry, w]))
  obtain ⟨o, p, m, -⟩ := h.state hb
  --> o : I.zOdd b < 2;  p : I.y_place b < 16 * I.y_blocks (I.zOdd b) (b / 16 + 1)
  --> m : I.y_member (I.zOdd b * I.y_base1 + I.y_place b) = b
  have e : I.y_side (s / 16) a = I.zOdd b := by
    rw [covers_iff] at w
    --> w : 16 * (I.inPair (I.zSlot (a * I.zN + b)) / 8192 % 64) ≤ s ∧ s < 16 * (I.inPair (I.zSlot (a * I.zN + b)) / 8192 % 64) + 16 * (I.inPair (I.zSlot (a * I.zN + b)) / 128 % 64)
    have := of_ite (h.sums.classOk ha (h.inside hb (by omega)))
    --> this : I.inPair (I.zSlot (a * I.zN + b)) / 128 % 64 = 0 ∨ (I.zOdd a + I.zOdd b) % 2 = 0 ∧ I.inPair (I.zSlot (a * I.zN + b)) / 8192 % 64 + I.inPair (I.zSlot (a * I.zN + b)) / 128 % 64 ≤ I.zSplit ∨ I.zOdd a + I.zOdd b = 1 ∧ I.zSplit ≤ I.inPair (I.zSlot (a * I.zN + b)) / 8192 % 64
    rw [y_side]; /-> ⊢ (I.zOdd a + if s / 16 < I.zSplit then 0 else 1) % 2 = I.zOdd b -/ split <;> omega
  obtain ⟨k, l⟩ := (h.state ha).2.2.2.2.2 (s / 16 * 3 + j) (by have := (h.sums.pair (h.sums.slot_lt (a * I.zN + b))).2.2.2.2.1; have := covers_iff.1 w; /-> this✝ : I.inPair (I.zSlot (a * I.zN + b)) / 8192 % 64 + I.inPair (I.zSlot (a * I.zN + b)) / 128 % 64 ≤ I.inD;  this : 16 * (I.inPair (I.zSlot (a * I.zN + b)) / 8192 % 64) ≤ s ∧ s < 16 * (I.inPair (I.zSlot (a * I.zN + b)) / 8192 % 64) + 16 * (I.inPair (I.zSlot (a * I.zN + b)) / 128 % 64)  ⊢ s / 16 * 3 + j < 3 * I.inD -/ omega)
  --> k : I.y_hullOk a ((s / 16 * 3 + j) / 3) ((s / 16 * 3 + j) % 3) = 1
  --> l : I.y_most (6 * a + (s / 16 * 3 + j) % 3) ≤ I.inG
  simp only [index hj] at k l
  --> k : I.y_hullOk a (s / 16) j = 1;  l : I.y_most (6 * a + j) ≤ I.inG
  refine ⟨e, fun c hc p => not_le.1 fun n => ?_⟩
  --> c : ℕ;  hc : c ≤ I.y_most (6 * a + j);  p : I.y_place b < 16 * I.y_blocks (I.zOdd b) c
  --> n : 16 * I.y_len (I.y_item (a + 6) (s / 16) j) ≤ I.y_place b  ⊢ False
  grw [h.blocks_le o hc l] at p
  --> p : I.y_place b < 16 * I.y_blocks (I.zOdd b) (I.y_most (6 * a + j))
  have := of_ite k _ (Nat.sub_lt_sub_right n (e ▸ p) |>.trans_eq (Nat.mul_sub ..).symm)
  --> this : y_covers (I.y_pairAt (s / 16) a (16 * I.y_len (I.y_item (a + 6) (s / 16) j) + (I.y_place b - 16 * I.y_len (I.y_item (a + 6) (s / 16) j)))) (s / 16) = 0
  grw [h.blocks_le o l le_rfl, ← e] at p
  --> p : I.y_place b < 16 * I.y_blocks (I.y_side (s / 16) a) I.inG
  simp [n, pairAt_eq p, e, m, hb, w] at this

omit h ha in
lemma off_int (a b) : ∃ o, ∀ s ∉ Ico o (o + I.y_off a (I.zSlot (a * I.zN + b))), ∃ z : ℤ, I.scaled 0 a s b = z := by
  simp only [scaled, mat, zEntry, zero_ne_one, if_false, y_unitExp, if_true, y_off, mem_Ico, not_and, not_lt]
  generalize I.zSlot _ = p
  --> p : ℕ  ⊢ (long)
  refine ⟨16 * (I.inPair p / 8192 % 64), fun s n => ?_⟩
  --> s : ℕ
  --> n : 16 * (I.inPair p / 8192 % 64) ≤ s → (16 * (I.inPair p / 8192 % 64) + if 0 < I.y_zeros p ∧ 29 + I.zExp p ≤ I.y_eUnit a + I.y_zeros p then 0 else 16 * (I.inPair p / 128 % 64)) ≤ s
  --> ⊢ ∃ z, (if 16 * (I.inPair p / 8192 % 64) ≤ s ∧ s < 16 * (I.inPair p / 8192 % 64) + 16 * (I.inPair p / 128 % 64) then ∑ k ∈ range (I.inPair p / 4 % 4), (↑(I.zELane (I.inPair p) k (s - 16 * (I.inPair p / 8192 % 64))) - 536870912) * half (22 * k) else 0) * half (28 + I.zExp p) / half (I.y_eUnit a) = ↑z
  split <;> rename_i w; swap; /-> w : ¬(16 * (I.inPair p / 8192 % 64) ≤ s ∧ s < 16 * (I.inPair p / 8192 % 64) + 16 * (I.inPair p / 128 % 64))  ⊢ ∃ z, 0 * half (28 + I.zExp p) / half (I.y_eUnit a) = ↑z -/ exact ⟨0, by simp⟩
  --> w : 16 * (I.inPair p / 8192 % 64) ≤ s ∧ s < 16 * (I.inPair p / 8192 % 64) + 16 * (I.inPair p / 128 % 64)
  --> ⊢ ∃ z, (∑ k ∈ range (I.inPair p / 4 % 4), …) * half (28 + I.zExp p) / half (I.y_eUnit a) = ↑z
  split_ifs at n with k; swap; /-> k : ¬(0 < I.y_zeros p ∧ 29 + I.zExp p ≤ I.y_eUnit a + I.y_zeros p);  n : 16 * (I.inPair p / 8192 % 64) ≤ s → 16 * (I.inPair p / 8192 % 64) + 16 * (I.inPair p / 128 % 64) ≤ s -/ omega
  --> k : 0 < I.y_zeros p ∧ 29 + I.zExp p ≤ I.y_eUnit a + I.y_zeros p
  --> n : 16 * (I.inPair p / 8192 % 64) ≤ s → 16 * (I.inPair p / 8192 % 64) + 0 ≤ s
  obtain ⟨e, z⟩ := (ite_ne_right_iff.1 k.1.ne').1
  --> e : I.inPair p / 4 % 4 = 1
  --> z : ∑ l ∈ range (8 * (I.inPair p / 128 % 64)), (I.inE (8 * (I.inPair p / 67108864) + l) / 4294967296 % zTwo (I.inZeros p % 30) + I.inE (8 * (I.inPair p / 67108864) + l) % zTwo (I.inZeros p % 30)) = 0
  obtain ⟨d, hd⟩ := exists_add_of_le (k.2.trans_eq (congrArg _ (if_pos ⟨e, z⟩)))
  --> d : ℕ;  hd : I.y_eUnit a + (I.inZeros p % 30 + 1) = 29 + I.zExp p + d
  generalize hl : s - _ = l
  --> l : ℕ;  hl : s - 16 * (I.inPair p / 8192 % 64) = l
  --> ⊢ ∃ z, (∑ k ∈ range (I.inPair p / 4 % 4), (↑(I.zELane (I.inPair p) k l) - 536870912) * half (22 * k)) * half (28 + I.zExp p) / half (I.y_eUnit a) = ↑z
  obtain ⟨y, hy⟩ : 2 ^ (I.inZeros p % 30) ∣ (I.zELane (I.inPair p) 0 l - 𝐎 : ℤ) := by
    obtain ⟨x, y⟩ := Nat.add_eq_zero_iff.1 (sum_eq_zero_iff.1 z (l / 2) (mem_range.2 (by omega)))
    --> x : I.inE (8 * (I.inPair p / 67108864) + l / 2) / 4294967296 % zTwo (I.inZeros p % 30) = 0
    --> y : I.inE (8 * (I.inPair p / 67108864) + l / 2) % zTwo (I.inZeros p % 30) = 0
    refine dvd_sub ?_ (pow_dvd_pow 2 (n := 29) (by omega))
    --> ⊢ 2 ^ (I.inZeros p % 30) ∣ ↑(I.zELane (I.inPair p) 0 l)
    rw [zELane, zero_mul, lane]; norm_cast
    --> ⊢ 2 ^ (I.inZeros p % 30) ∣ if l % 2 = 0 then I.inE (8 * (I.inPair p / 67108864 + 0) + l / 2) / 4294967296 else I.inE (8 * (I.inPair p / 67108864 + 0) + l / 2) % 4294967296
    split; /-> h✝ : l % 2 = 0  ⊢ 2 ^ (I.inZeros p % 30) ∣ I.inE (8 * (I.inPair p / 67108864 + 0) + l / 2) / 4294967296 -/ exacts [Nat.dvd_of_mod_eq_zero x, (Nat.dvd_mod_iff (pow_dvd_pow 2 (n := 32) (by omega))).2 (Nat.dvd_of_mod_eq_zero y)]
  rify at hy
  --> hy : ↑(I.zELane (I.inPair p) 0 l) - 536870912 = 2 ^ (I.inZeros p % 30) * ↑y
  refine ⟨y * 2 ^ d, ?_⟩
  --> ⊢ … = ↑(y * 2 ^ d)
  rw [e, sum_range_one, hy, div_eq_iff (half_pos _).ne', mul_comm _ (y : ℝ)]
  --> ⊢ ↑y * 2 ^ (I.inZeros p % 30) * half (22 * 0) * half (28 + I.zExp p) = ↑(y * 2 ^ d) * half (I.y_eUnit a)
  push_cast [mul_assoc]
  --> ⊢ ↑y * (2 ^ (I.inZeros p % 30) * (half 0 * half (28 + I.zExp p))) = ↑y * (2 ^ d * half (I.y_eUnit a))
  exact congrArg _ (le_antisymm (by logs) (by logs))

lemma strip_le (m) (hz : z - 15 < I.inLen a) (hm : m < 3 := by omega) : Fam (range (y_span z)) (2 - min m 1) (if m = 0 then 16 * I.inD else I.inQ)
    (fun i s => let b := y_edge z + i; if m = 2 then I.H a b s - I.Y a b s * half (I.y_unitExp 1 a) else I.mat m a s b) (val (I.y_strip m a z)) := by
  have i := index (show z < I.y_zones by have := h.sums.len_le ha; rw [y_zones]; /-> this : I.inLen a ≤ I.inG  ⊢ z < I.inG + 15 -/ omega)
  --> i : ∀ (a : ℕ), (a * I.y_zones + z) / I.y_zones = a ∧ (a * I.y_zones + z) % I.y_zones = z
  simp -zeta only [y_strip, y_strips, i, index hm]
  extract_lets _ _ _ x l
  --> x l : ℕ → ℕ
  --> ⊢ Fam (range (y_span z)) (2 - min m 1) … (fun i s => have b := y_edge z + i; …) (val (if z✝ - 15 < I.inLen a✝ then l 2 else 0))
  rw [if_pos hz]
  --> ⊢ Fam (range (y_span z)) (2 - min m 1) … … (val (l 2))
  refine ⟨(val <| x ·), fun i hi => ?_, Le.sqrt_le (by unfold l; extract_lets; /-> ⊢ Le 2 (y_span z) (fun x_1 => val (x x_1)) (val (step✝ (step✝ (step✝ (step✝ (2 * (5 * y_lg (∑ i ∈ range n✝, y_up (x i / 5))))))) / 2)) -/ exact norm_le fun _ => rfl)⟩
  --> i : ℕ;  hi : i ∈ range (y_span z)  ⊢ Bd (2 - min m 1) … (… i) ((fun x_1 => val (x x_1)) i)
  have hb : y_edge z + i < 16 * I.inLen a := by have := zone_div (mem_range.1 hi); /-> this : (y_edge z + i) / 16 = z - 15 -/ omega
  simp +zetaDelta only [y_sizes, mul_comm 3, index hm]
  clear * - h ha hb hm
  interval_cases m <;> simp only [Nat.reduceEqDiff, if_true, if_false, Nat.reduceSub, mat]
  --> hm : 0 < 3
  --> ⊢ Bd (2 - min 0 1) (16 * I.inD) (fun s => I.zEntry s a (y_edge z + i)) (val (16385 + y_lg (549755813888 + I.zNorm (I.zSlot (a * I.zN + (y_edge z + i)))) / 2 - 64 * (28 + I.zExp (I.zSlot (a * I.zN + (y_edge z + i))))))
  · exact .of (le_trans le_two (sqrt_le_iff.2 ⟨by signs, by grw [h.E_le, le_lg]; /-> ⊢ pw ↑(y_lg …) * half (56 + 2 * …) ≤ val (16385 + y_lg (549755813888 + I.zNorm (I.zSlot (a * I.zN + (y_edge z + i)))) / 2 - 64 * (28 + I.zExp (I.zSlot (a * I.zN + (y_edge z + i))))) ^ 2 -/ logs⟩))
  --> hm : 1 < 3
  --> ⊢ Bd (2 - min 1 1) I.inQ (fun s => I.H a (y_edge z + i) s) (val (16384 + y_lg (I.zMant (I.zSlot (a * I.zN + (y_edge z + i))) 0) - 64 * (17 + I.zScale (I.zSlot (a * I.zN + (y_edge z + i))) 0)))
  refine .four (le_trans (h.sums.H_le_mant ha hb) ?_); swap; refine .four (le_trans (h.sums.error_le_mant ha hb) ?_)
  --> hm : 2 < 3
  --> ⊢ ↑(I.zMant (I.zSlot (a * I.zN + (y_edge z + i))) 1) * half (17 + I.zScale (I.zSlot (a * I.zN + (y_edge z + i))) 1) ≤ val (16384 + y_lg (I.zMant (I.zSlot (a * I.zN + (y_edge z + i))) 1) - 64 * (17 + I.zScale (I.zSlot (a * I.zN + (y_edge z + i))) 1))
  all_goals grw [le_lg]; logs

variable (hm : y_kind t < 5)
include ht hm

lemma cut (k) (hj : j < 3) (n : I.y_cutOf t k a j ≠ 0) : let c := I.y_cutOf t k a j
    c ≤ I.y_cutOf t k a (j - 1) ∧ 3 * k + j < I.y_slots (t * I.zN + a) ∧ I.Span t a j c ∧ ∀ v ≤ 1 - y_kind t, let r := 12 * t + (2 + 2 * k + v)
      (if y_kind t = 0 then I.y_blocks v c else c) ≤ I.y_line r ∧ (if y_kind t < 2 then I.y_rows (y_src t) else a + 1) * I.y_probes t * (8 * I.y_line r) ≤ I.y_count r := by
  have := (ite_ne_right_iff.1 n).1
  --> this : 3 * k + j < 8
  obtain ⟨l, hl, rfl, rfl, rfl⟩ : ∃ l < 9 * I.zN, l % 3 = k ∧ l / 9 = a ∧ l / 3 % 3 = j := ⟨9 * a + 3 * j + k, by omega⟩
  --> ⊢ let c := I.y_cutOf t (l % 3) (l / 9) (l / 3 % 3); c ≤ I.y_cutOf t (l % 3) (l / 9) (l / 3 % 3 - 1) ∧ 3 * (l % 3) + l / 3 % 3 < I.y_slots (t * I.zN + l / 9) ∧ I.Span t (l / 9) (l / 3 % 3) c ∧ ∀ v ≤ 1 - y_kind t, let r := 12 * t + (2 + 2 * (l % 3) + v); … ∧ (if y_kind t < 2 then I.y_rows (y_src t) else l / 9 + 1) * I.y_probes t * (8 * I.y_line r) ≤ I.y_count r
  obtain ⟨a, b, c, d, e⟩ := (of_ite ((h.dots ht hm).2.1 l hl)).resolve_left n
  --> a : I.y_cutOf t (l % 3) (l / 9) (l / 3 % 3) ≤ I.y_cutOf t (l % 3) (l / 9) (l / 3 % 3 - 1)
  --> b : 3 * (l % 3) + l / 3 % 3 < I.y_slots (t * I.zN + l / 9)
  --> c : (fun v => have r := 12 * t + (2 + 2 * (l % 3) + v); if (if y_kind t = 0 then I.y_blocks v (I.y_cutOf t (l % 3) (l / 9) (l / 3 % 3)) else I.y_cutOf t (l % 3) (l / 9) (l / 3 % 3)) ≤ I.y_line r ∧ (if y_kind t < 2 then I.y_rows (y_src t) else l / 9 + 1) * I.y_probes t * (8 * I.y_line r) ≤ I.y_count r then 1 else 0) 0 = 1
  --> d : (fun v => have r := 12 * t + (2 + 2 * (l % 3) + v); if (if y_kind t = 0 then I.y_blocks v (I.y_cutOf t (l % 3) (l / 9) (l / 3 % 3)) else I.y_cutOf t (l % 3) (l / 9) (l / 3 % 3)) ≤ I.y_line r ∧ (if y_kind t < 2 then I.y_rows (y_src t) else l / 9 + 1) * I.y_probes t * (8 * I.y_line r) ≤ I.y_count r then 1 else 0) (1 - y_kind t) = 1
  --> e : if y_kind t < 2 then I.y_cutOf t (l % 3) (l / 9) (l / 3 % 3) ≤ I.inLen (l / 9) ∧ I.y_cutOf t (l % 3) (l / 9) (l / 3 % 3) ≤ if y_kind t = 1 then I.zEnd (5 * (l / 9) + l / 3 % 3) else I.y_most (6 * (l / 9) + l / 3 % 3) else 16 * I.y_cutOf t (l % 3) (l / 9) (l / 3 % 3) = I.y_rows (y_src t)
  refine ⟨a, b, e, fun v hv => ?_⟩
  --> v : ℕ;  hv : v ≤ 1 - y_kind t
  --> ⊢ let r := 12 * t + (2 + 2 * (l % 3) + v); (if y_kind t = 0 then I.y_blocks v (I.y_cutOf t (l % 3) (l / 9) (l / 3 % 3)) else …) ≤ I.y_line r ∧ …
  obtain rfl | rfl : v = 0 ∨ v = 1 - y_kind t := by clear * - hv; omega
  --> ⊢ let r := 12 * t + (2 + 2 * (l % 3) + 0); (if y_kind t = 0 then I.y_blocks 0 … else …) ≤ I.y_line r ∧ …
  exacts [of_ite c, of_ite d]

omit ha in
lemma M_digits (hs : s < I.y_rows t) (he : e < I.width t) : Digits (I.scaled (y_kind t) a s e) (I.dM (y_kind t) a s e) := by
  unfold dM
  --> ⊢ Digits (I.scaled (y_kind t) a s e) fun j => if y_kind t < 2 then place (I.scaled (y_kind t) a s e) j else ↑(I.y_fixedLane (I.y_sheet (y_kind t) a) j s e) - 536870912
  by_cases l : y_kind t < 2 <;> simp only [l, width, if_true, if_false] at he ⊢
  --> l : y_kind t < 2;  he : e < I.zN
  --> ⊢ Digits (I.scaled (y_kind t) a s e) fun j => place (I.scaled (y_kind t) a s e) j
  · exact .place _
  --> l : ¬y_kind t < 2;  he : e < I.y_rows (y_src t)
  --> ⊢ Digits (I.scaled (y_kind t) a s e) fun j => ↑(I.y_fixedLane (I.y_sheet (y_kind t) a) j s e) - 536870912
  have A {s e} (hs : s < I.inQ) (he : e < 16 * I.inD) (m) : Digits (I.sign s a * I.inA s e / half 29) (I.y_aLane (2 * m + I.zOdd a % 2) · s e - 𝐎) := by
    have d : Digits (I.inA s e / half 29) (I.zALane s · e - 𝐎) := fun n hn => le_trans (by
      --> n : ℕ;  hn : n < 3
      --> ⊢ |left (I.inA s e / half 29) (fun x => ↑(I.zALane s x e) - 536870912) (n + 1)| ≤ |I.zA s e - I.zANear s (n + 1) e|
      norm_num [left, zA, zANear, half, div_div_eq_mul_div, Nat.mod_eq_of_lt (show n + 1 < 8 by omega)]) ((h.sums.restA_le hs he hn).trans (by gcongr; /-> n : ℕ;  hn : n < 3  ⊢ 0.501 ≤ 0.51 -/ norm_num))
    simp only [y_aLane, Sums.In.sign, neg_one_pow_eq_ite, Nat.even_iff, Nat.mul_mod (I.zFlip s), Nat.mul_add_mod, Nat.mod_mod]
    --> ⊢ Digits ((if I.zFlip s % 2 * (I.zOdd a % 2) % 2 = 0 then 1 else -1) * I.inA s e / half 29) fun x => ↑(if I.zFlip s % 2 * (I.zOdd a % 2) % 2 = 0 then I.zALane s x e else 1073741824 - I.zALane s x e) - 536870912
    split; /-> h✝ : I.zFlip s % 2 * (I.zOdd a % 2) % 2 = 0  ⊢ Digits (1 * I.inA s e / half 29) fun x => ↑(I.zALane s x e) - 536870912 -/ simpa
    --> h✝ : ¬I.zFlip s % 2 * (I.zOdd a % 2) % 2 = 0
    --> ⊢ Digits (-1 * I.inA s e / half 29) fun x => ↑(1073741824 - I.zALane s x e) - 536870912
    refine fun n hn => (d.neg n hn).trans_eq' (congrArg _ (congrArg₂ _ (by ring) (sum_eq fun j _ => ?_)))
    --> n : ℕ;  hn : n < 3;  j : ℕ;  x✝ : j < n + 1
    --> ⊢ ↑((-fun x => ↑(I.zALane s x e) - 536870912) j) * half (22 * j) = ↑((fun x => …) j) * half (22 * j)
    have := le_of_abs_le (h.sums.dA_le (k := j) hs he (by omega))
    --> this : ↑(I.zALane s j e) - 536870912 ≤ 536870912
    congr 2; simp only [Pi.neg_apply]; /-> ⊢ -(↑(I.zALane s j e) - 536870912) = ↑(1073741824 - I.zALane s j e) - 536870912 -/ omega
  have r := fit_rows (live ht) l hm
  --> r : y_wide (y_src t) = 1 + y_kind t % 2 ∧ y_wide t = 4 - y_kind t ∧ y_order (y_src t) = y_kind t ∧ y_order t = (y_kind t - 1) % 3
  generalize y_kind t = m at *
  --> m : ℕ;  hm : m < 5;  l : ¬m < 2
  --> r : y_wide (y_src t) = 1 + m % 2 ∧ y_wide t = 4 - m ∧ y_order (y_src t) = m ∧ y_order t = (m - 1) % 3
  --> ⊢ Digits (I.scaled m a s e) fun j => ↑(I.y_fixedLane (I.y_sheet m a) j s e) - 536870912
  interval_cases m <;> simp [y_rows, r] at hs he
  --> hm : 2 < 5;  l : ¬2 < 2
  --> r : y_wide (y_src t) = 1 + 2 % 2 ∧ y_wide t = 4 - 2 ∧ y_order (y_src t) = 2 ∧ y_order t = (2 - 1) % 3
  --> hs : s < I.inQ;  he : e < 16 * I.inD
  --> ⊢ Digits (I.scaled 2 a s e) fun j => ↑(I.y_fixedLane (I.y_sheet 2 a) j s e) - 536870912
  all_goals simp (disch := omega) only [y_fixedLane, y_sheet, if_pos, if_neg]
  --> ⊢ Digits (I.scaled 2 a s e) fun j => ↑(I.y_aLane (2 * (2 - 2) + I.zOdd a % 2) j s e) - 536870912
  exacts [A hs he _, A he hs _, fun _ _ => by norm_num [left, sum_range_succ', scaled, mat, y_unitExp, half]]

lemma M_le (hs : s < I.y_rows t) (hj : j < 3) (n : I.y_cutOf t k a j ≠ 0) : Le 2 (I.width t) (I.dK t k a s · j) (16 * I.y_rowNorm (y_kind t) : ℕ) ∧
    ∀ c ≤ I.y_cutOf t k a j, ∀ l < 16 * I.rowLen t a s j c,
      let x := if I.pick t a s l < I.width t then I.dM (y_kind t) a s (I.pick t a s l) j else 0
      let v := I.y_item (I.y_sheet (y_kind t) a) (s / 16) j
      (if y_kind t = 1 then digit I.zF (I.zRep s * I.zSlice + I.zStart (5 * a + j)) l else digit I.y_W (16 * I.y_start v + s % 16 * I.y_len v) l) = x ∧ |x| ≤ 𝐎 := by
  have r := (h.dots ht hm).2.2.2.2.2.1
  --> r : 1 < y_kind t ∨ I.y_rowNorm (y_kind t) = 33554432
  have c := (h.cut ht ha hm k hj n).2.2.1
  --> c : I.Span t a j (I.y_cutOf t k a j)
  have W {x b} hb hx l hl := And.intro (h.W_eq (x := x) (b := b) (m := I.y_sheet (y_kind t) a) (by rw [y_sheet]; split <;> omega) hs hj hb hx l hl) (hx l hl).2
  --> W : ∀ {x : ℕ → ℤ} {b : ℕ}, b ≤ I.y_len (I.y_item (I.y_sheet (y_kind t) a) (s / 16) j) → (∀ l < 16 * b, ↑(I.y_wLane (I.y_sheet (y_kind t) a) j s l) - 536870912 = x l ∧ |x l| ≤ 536870912) → ∀ l < 16 * b, digit I.y_W (16 * I.y_start (I.y_item (I.y_sheet (y_kind t) a) (s / 16) j) + s % 16 * I.y_len (I.y_item (I.y_sheet (y_kind t) a) (s / 16) j)) l = x l ∧ |x l| ≤ 536870912
  have K (e) (_ : e < I.width t) : |(I.dK t k a s e j : ℝ)| ≤ |(I.dM (y_kind t) a s e j : ℝ)| := by rw [dK]; /-> ⊢ |↑(if I.Keep t e (I.y_cutOf t k a j) then I.dM (y_kind t) a s e j else 0)| ≤ |↑(I.dM (y_kind t) a s e j)| -/ split <;> simp
  obtain m | m | m : y_kind t = 0 ∨ y_kind t = 1 ∨ ¬y_kind t < 2 ∧ y_kind t ≠ 0 ∧ y_kind t ≠ 1 := by omega
  · simp [y_rows, fit_pass (live ht), m] at hs r
    --> hs : s < 16 * I.inD;  r : I.y_rowNorm 0 = 33554432
    refine ⟨(le_cut (h.E_row ha hs hj) (by simp [width, m])).mono (m ▸ K) (by simp [m, r]), fun b hb => ?_⟩
    --> b : ℕ;  hb : b ≤ I.y_cutOf t k a j  ⊢ ∀ l < 16 * I.rowLen t a s j b, …
    simp only [m, rowLen, pick, side, width, Span, if_true, two_pos] at W c ⊢
    --> W : ∀ {x : ℕ → ℤ} {b : ℕ}, b ≤ I.y_len (I.y_item (I.y_sheet 0 a) (s / 16) j) → (∀ l < 16 * b, ↑(I.y_wLane (I.y_sheet 0 a) j s l) - 536870912 = x l ∧ |x l| ≤ 536870912) → ∀ l < 16 * b, digit I.y_W (16 * I.y_start (I.y_item (I.y_sheet 0 a) (s / 16) j) + s % 16 * I.y_len (I.y_item (I.y_sheet 0 a) (s / 16) j)) l = x l ∧ |x l| ≤ 536870912
    --> c : I.y_cutOf t k a j ≤ I.inLen a ∧ I.y_cutOf t k a j ≤ if 0 = 1 then I.zEnd (5 * a + j) else I.y_most (6 * a + j)
    --> ⊢ (long)
    refine W (min_le_right ..) fun l hl => ⟨(congrArg (fun x : ℕ => (x - 𝐎 : ℤ)) (by simp [y_wLane, y_sheet])).trans (h.E_lane ha hs (hl.trans_le ?_) j), ?_⟩
    --> l : ℕ
    --> hl : l < 16 * min (I.y_blocks (I.y_side (s / 16) a) b) (I.y_len (I.y_item (I.y_sheet 0 a) (s / 16) j))
    --> ⊢ 16 * min (I.y_blocks (I.y_side (s / 16) a) b) (I.y_len (I.y_item (I.y_sheet 0 a) (s / 16) j)) ≤ 16 * I.y_blocks (I.y_side (s / 16) a) I.inG
    · grw [min_le_left, h.blocks_le (I.side_lt ..) (hb.trans (c.1.trans (h.sums.len_le ha))) le_rfl]
    --> l : ℕ
    --> hl : l < 16 * min (I.y_blocks (I.y_side (s / 16) a) b) (I.y_len (I.y_item (I.y_sheet 0 a) (s / 16) j))
    --> ⊢ |if I.y_member (I.y_side (s / 16) a * I.y_base1 + l) < I.zN then I.dM 0 a s (I.y_member (I.y_side (s / 16) a * I.y_base1 + l)) j else 0| ≤ 536870912
    split; /-> h✝ : I.y_member (I.y_side (s / 16) a * I.y_base1 + l) < I.zN  ⊢ |I.dM 0 a s (I.y_member (I.y_side (s / 16) a * I.y_base1 + l)) j| ≤ 536870912 -/ exacts [mod_cast (h.E_row ha hs hj).abs_le ‹_›, by simp]
  · simp [y_rows, fit_pass (live ht), m, Span] at hs r c
    --> hs : s < I.inQ;  r : I.y_rowNorm 1 = 33554432
    --> c : I.y_cutOf t k a j ≤ I.inLen a ∧ I.y_cutOf t k a j ≤ I.zEnd (5 * a + j)
    obtain ⟨x, y⟩ := h.sums.rowF ha hs (k := j) (by omega)
    --> x : Sums.Small I.zF (I.zRep s * I.zSlice + I.zStart (5 * a + j)) (I.zEnd (5 * a + j))
    --> y : ∀ l < 16 * I.zEnd (5 * a + j), digit I.zF (I.zRep s * I.zSlice + I.zStart (5 * a + j)) l = (fun c => place (I.Y a c s) j) l
    have b := (Int.cast_le (R := ℝ)).2 x
    --> b : ↑(∑ l ∈ range (16 * I.zEnd (5 * a + j)), digit I.zF (I.zRep s * I.zSlice + I.zStart (5 * a + j)) l ^ 2) ≤ ↑(536870912 ^ 2)
    simp only [Int.cast_sum, Int.cast_pow, Int.cast_ofNat] at b
    --> b : ∑ x ∈ range (16 * I.zEnd (5 * a + j)), ↑(digit I.zF … x) ^ 2 ≤ 536870912 ^ 2
    refine ⟨(le_ite (k := 1) (le_trans le_two (sqrt_le_iff.2 ⟨by simp, b⟩))).mono
      (fun e _ => ?_) (by simp [m, r]), fun b hb l hl => ?_⟩
    --> e : ℕ;  x✝ : e < I.width t
    --> ⊢ |↑(I.dK t k a s e j)| ≤ |if e < 16 * I.zEnd (5 * a + j) then ↑(digit I.zF … e) else 0|
    · by_cases l : e < 16 * I.y_cutOf t k a j
      --> l : e < 16 * I.y_cutOf t k a j
      · have l' : e < 16 * I.zEnd (5 * a + j) := by omega
        simp [dK, Keep, dM, scaled, m, l, l', y]
      --> l : ¬e < 16 * I.y_cutOf t k a j
      simp [dK, Keep, m, l]
    --> b : ℕ;  hb : b ≤ I.y_cutOf t k a j;  l : ℕ;  hl : l < 16 * I.rowLen t a s j b
    simp [rowLen, m] at hl
    --> hl : l < 16 * b
    have : l < 16 * I.zEnd (5 * a + j) ∧ l < I.zN := by have := h.sums.len_le ha; rw [zN]; /-> this : I.inLen a ≤ I.inG  ⊢ l < 16 * I.zEnd (5 * a + j) ∧ l < 16 * I.inG -/ omega
    simpa [pick, width, dM, scaled, m, y, this] using x.abs_le this.1
  obtain ⟨o, e, _⟩ : ∃ o, I.y_sheet (y_kind t) a = o ∧ o / 2 + 2 = y_kind t := ⟨_, if_neg m.2.1, by omega⟩
  have f := fit_rows (live ht) m.1 hm
  --> f : y_wide (y_src t) = 1 + y_kind t % 2 ∧ y_wide t = 4 - y_kind t ∧ y_order (y_src t) = y_kind t ∧ y_order t = (y_kind t - 1) % 3
  have w : (if o / 2 = 1 then I.inQ else 16 * I.inD) = I.y_rows (y_src t) := by rw [y_rows, f.1]; /-> ⊢ … = if 1 + y_kind t % 2 = 0 then 1 else if 1 + y_kind t % 2 = 1 then 16 * I.inD else I.inQ -/ split_ifs <;> omega
  have l := h.all4.2.1 (o * 3 + j) (by omega) s (by rw [y_rows, f.2.1] at hs; /-> hs : s < if 4 - y_kind t = 0 then 1 else if 4 - y_kind t = 1 then 16 * I.inD else I.inQ  ⊢ s < if o * 3 + j < 6 then I.inQ else if o * 3 + j < 12 then 16 * I.inD else 1 -/ split_ifs at hs ⊢ <;> omega)
  --> l : I.y_fixedOk ((o * 3 + j) / 3) ((o * 3 + j) % 3) s = 1
  simp only [index hj, y_fixedOk, w, ‹_ = y_kind t›] at l
  --> l : (if I.y_rows (y_src t) ≤ 16 * I.y_len (I.y_item o (s / 16) j) ∧ (∀ e < I.y_rows (y_src t), I.y_fixedLane o j s e ≤ 1073741824) ∧ ∑ x ∈ range (I.y_rows (y_src t)), (zDist (I.y_fixedLane o j s x) 536870912 / 16 + 1) ^ 2 ≤ I.y_rowNorm (y_kind t) ^ 2 then 1 else 0) = 1
  obtain ⟨_, x, y⟩ := of_ite l
  --> left✝ : I.y_rows (y_src t) ≤ 16 * I.y_len (I.y_item o (s / 16) j)
  --> x : ∀ e < I.y_rows (y_src t), I.y_fixedLane o j s e ≤ 1073741824
  --> y : ∑ x ∈ range (I.y_rows (y_src t)), (zDist (I.y_fixedLane o j s x) 536870912 / 16 + 1) ^ 2 ≤ I.y_rowNorm (y_kind t) ^ 2
  simp only [m, rowLen, pick, width, Span, dM, e, y_wLane, show ¬5 < o by omega, if_false] at W K c ⊢
  --> W : ∀ {x : ℕ → ℤ} {b : ℕ}, b ≤ I.y_len (I.y_item o (s / 16) j) → (∀ l < 16 * b, ↑(I.y_fixedLane o j s l) - 536870912 = x l ∧ |x l| ≤ 536870912) → ∀ l < 16 * b, digit I.y_W (16 * I.y_start (I.y_item o (s / 16) j) + s % 16 * I.y_len (I.y_item o (s / 16) j)) l = x l ∧ |x l| ≤ 536870912
  --> K : ∀ e < I.y_rows (y_src t), |↑(I.dK t k a s e j)| ≤ |↑(↑(I.y_fixedLane o j s e) - 536870912)|
  --> c : 16 * I.y_cutOf t k a j = I.y_rows (y_src t)
  --> ⊢ Le 2 (I.y_rows (y_src t)) (fun x => ↑(I.dK t k a s x j)) ↑(16 * I.y_rowNorm (y_kind t)) ∧ ∀ c ≤ I.y_cutOf t k a j, ∀ l < 16 * c, (digit I.y_W (16 * I.y_start (I.y_item o (s / 16) j) + s % 16 * I.y_len (I.y_item o (s / 16) j)) l = if l < I.y_rows (y_src t) then ↑(I.y_fixedLane o j s l) - 536870912 else 0) ∧ |if l < I.y_rows (y_src t) then ↑(I.y_fixedLane o j s l) - 536870912 else 0| ≤ 536870912
  refine ⟨.mono (le_iff.2 ⟨by positivity, ?_⟩) K le_rfl, fun b hb => W (by omega) fun l hl => ?_⟩
  --> ⊢ ∑ s_1 ∈ range (I.y_rows (y_src t)), |↑(↑(I.y_fixedLane o j s s_1) - 536870912)| ^ 2 ≤ ↑(16 * I.y_rowNorm (y_kind t)) ^ 2
  · grw [← Nat.cast_pow, mul_pow, ← y, mul_sum, Nat.cast_sum]
    --> ⊢ … ≤ ∑ x ∈ range (I.y_rows (y_src t)), ↑(16 ^ 2 * (zDist (I.y_fixedLane o j s x) 536870912 / 16 + 1) ^ 2)
    gcongr
    --> hs : s✝ < I.y_rows t
    --> l : (if I.y_rows (y_src t) ≤ 16 * I.y_len (I.y_item o (s✝ / 16) j) ∧ (∀ e < I.y_rows (y_src t), I.y_fixedLane o j s✝ e ≤ 1073741824) ∧ ∑ x ∈ range (I.y_rows (y_src t)), (zDist (I.y_fixedLane o j s✝ x) 536870912 / 16 + 1) ^ 2 ≤ I.y_rowNorm (y_kind t) ^ 2 then 1 else 0) = 1
    --> left✝ : I.y_rows (y_src t) ≤ 16 * I.y_len (I.y_item o (s✝ / 16) j)
    --> x : ∀ e < I.y_rows (y_src t), I.y_fixedLane o j s✝ e ≤ 1073741824
    --> y : ∑ x ∈ range (I.y_rows (y_src t)), (zDist (I.y_fixedLane o j s✝ x) 536870912 / 16 + 1) ^ 2 ≤ I.y_rowNorm (y_kind t) ^ 2
    --> W : ∀ {x : ℕ → ℤ} {b : ℕ}, b ≤ I.y_len (I.y_item o (s✝ / 16) j) → (∀ l < 16 * b, ↑(I.y_fixedLane o j s✝ l) - 536870912 = x l ∧ |x l| ≤ 536870912) → ∀ l < 16 * b, digit I.y_W (16 * I.y_start (I.y_item o (s✝ / 16) j) + s✝ % 16 * I.y_len (I.y_item o (s✝ / 16) j)) l = x l ∧ |x l| ≤ 536870912
    --> K : ∀ e < I.y_rows (y_src t), |↑(I.dK t k a s✝ e j)| ≤ |↑(↑(I.y_fixedLane o j s✝ e) - 536870912)|
    --> a✝ : s ∈ range (I.y_rows (y_src t))
    --> ⊢ |↑(↑(I.y_fixedLane o j s✝ s) - 536870912)| ^ 2 ≤ ↑(16 ^ 2 * (zDist (I.y_fixedLane o j s✝ s) 536870912 / 16 + 1) ^ 2)
    grw [← mul_pow, ← Nat.lt_mul_div_succ _ (by simp)]; /-> ⊢ |↑(↑(I.y_fixedLane o j s✝ s) - 536870912)| ^ 2 ≤ ↑(zDist (I.y_fixedLane o j s✝ s) 536870912 ^ 2) -/ simp [zDist_cast]
  --> b : ℕ;  hb : b ≤ I.y_cutOf t k a j;  l : ℕ;  hl : l < 16 * b
  --> ⊢ (… = …) ∧ |if l < I.y_rows (y_src t) then ↑(I.y_fixedLane o j s l) - 536870912 else 0| ≤ 536870912
  have := x l (by omega)
  --> this : I.y_fixedLane o j s l ≤ 1073741824
  rw [if_pos (by omega), abs_le]; /-> ⊢ … = … ∧ -536870912 ≤ … ∧ ↑(I.y_fixedLane o j s l) - 536870912 ≤ 536870912 -/ omega

lemma reindex {x : ℕ → ℤ} (hj : j < 3) (n : I.y_cutOf t k a j ≠ 0) (hc : c ≤ I.y_cutOf t k a j) (hx : c = I.y_cutOf t k a j ∨ ∀ b < I.width t, x b ≠ 0 → b / 16 < c) :
    ∑ l ∈ range (16 * I.rowLen t a s j c), (if I.pick t a s l < I.width t then I.dM (y_kind t) a s (I.pick t a s l) j * x (I.pick t a s l) else 0)
      = ∑ e ∈ range (I.width t), I.dK t k a s e j * x e := by
  by_cases m : y_kind t = 0 <;> simp only [rowLen, pick, dK, Keep, side, y_sheet, m, if_true, if_false]
  swap
  --> m : ¬y_kind t = 0
  --> ⊢ (∑ x_1 ∈ range (16 * c), if x_1 < I.width t then I.dM (y_kind t) a s x_1 j * x x_1 else 0) = ∑ x_1 ∈ range (I.width t), (if x_1 < 16 * I.y_cutOf t k a j then I.dM (y_kind t) a s x_1 j else 0) * x x_1
  · clear ht ha hm
    refine sum_bij_ne_zero (fun l _ _ => l) ?_ (by simp) ?_ ?_ <;> simp <;> grind
  --> m : y_kind t = 0  ⊢ (long)
  have sp := (h.cut ht ha hm k hj n).2.2.1
  --> sp : I.Span t a j (I.y_cutOf t k a j)  ⊢ (long)
  simp only [Span, width, m, two_pos, if_true] at sp hx ⊢
  --> sp : I.y_cutOf t k a j ≤ I.inLen a ∧ I.y_cutOf t k a j ≤ if 0 = 1 then I.zEnd (5 * a + j) else I.y_most (6 * a + j)
  --> hx : c = I.y_cutOf t k a j ∨ ∀ b < I.zN, x b ≠ 0 → b / 16 < c  ⊢ (long)
  have g := sp.1.trans (h.sums.len_le ha)
  --> g : I.y_cutOf t k a j ≤ I.inG  ⊢ (long)
  have B {b c} := h.blocks_le (b := b) (c := c) (I.side_lt a (s / 16))
  --> B : ∀ {b c : ℕ}, b ≤ c → c ≤ I.inG → I.y_blocks (I.y_side (s / 16) a) b ≤ I.y_blocks (I.y_side (s / 16) a) c
  --> ⊢ (long)
  have := B hc g; have := B g le_rfl
  --> this✝ : I.y_blocks (I.y_side (s / 16) a) c ≤ I.y_blocks (I.y_side (s / 16) a) (I.y_cutOf t k a j)
  --> this : I.y_blocks (I.y_side (s / 16) a) (I.y_cutOf t k a j) ≤ I.y_blocks (I.y_side (s / 16) a) I.inG
  --> ⊢ (long)
  have M (l hl) (e : _ < I.zN) := (of_ite ((h.all4.1 _ (I.side_lt a (s / 16))).2.2 l hl)).resolve_left e.not_ge
  --> M : ∀ l < 16 * I.y_blocks (I.y_side (s / 16) a) I.inG, I.y_member (I.y_side (s / 16) a * I.y_base1 + l) < I.zN → I.zOdd (I.y_member (I.y_side (s / 16) a * I.y_base1 + l)) = I.y_side (s / 16) a ∧ I.y_place (I.y_member (I.y_side (s / 16) a * I.y_base1 + l)) = l
  --> ⊢ (long)
  refine sum_bij_ne_zero (fun l _ _ => I.y_member (I.y_side (s / 16) a * I.y_base1 + l)) ?_ ?_ ?_ ?_ <;> simp only [mem_range, ite_ne_right_iff, mul_ne_zero_iff]
  --> ⊢ ∀ a_1 < 16 * min (I.y_blocks (I.y_side (s / 16) a) c) (I.y_len (I.y_item (a + 6) (s / 16) j)), I.y_member (I.y_side (s / 16) a * I.y_base1 + a_1) < I.zN ∧ I.dM 0 a s (I.y_member (I.y_side (s / 16) a * I.y_base1 + a_1)) j ≠ 0 ∧ x (I.y_member (I.y_side (s / 16) a * I.y_base1 + a_1)) ≠ 0 → I.y_member (I.y_side (s / 16) a * I.y_base1 + a_1) < I.zN
  · exact fun _ _ h => h.1
  · exact fun l _ x k _ y e => by rw [← (M l (by omega) x.1).2, e, (M k (by omega) y.1).2]
  swap
  · exact fun l _ x => by simp (disch := omega) only [M l (by omega) x.1, if_pos]
  rintro b hb ⟨⟨⟨-, l⟩, d⟩, z⟩
  --> b : ℕ;  hb : b < I.zN;  z : x b ≠ 0;  d : I.dM 0 a s b j ≠ 0
  --> l : I.y_place b < 16 * I.y_blocks (I.zOdd b) (I.y_cutOf t k a j)
  --> ⊢ ∃ a_1, ∃ (_ : a_1 < 16 * min (I.y_blocks (I.y_side (s / 16) a) c) (I.y_len (I.y_item (a + 6) (s / 16) j))) (_ : I.y_member (I.y_side (s / 16) a * I.y_base1 + a_1) < I.zN ∧ I.dM 0 a s (I.y_member (I.y_side (s / 16) a * I.y_base1 + a_1)) j ≠ 0 ∧ x (I.y_member (I.y_side (s / 16) a * I.y_base1 + a_1)) ≠ 0), I.y_member (I.y_side (s / 16) a * I.y_base1 + a_1) = b
  obtain ⟨e, k⟩ := h.E_support ha hb hj d
  --> n : I.y_cutOf t k✝ a j ≠ 0;  hc : c ≤ I.y_cutOf t k✝ a j
  --> sp : I.y_cutOf t k✝ a j ≤ I.inLen a ∧ I.y_cutOf t k✝ a j ≤ …
  --> hx : c = I.y_cutOf t k✝ a j ∨ ∀ b < I.zN, x b ≠ 0 → b / 16 < c;  g : I.y_cutOf t k✝ a j ≤ I.inG
  --> this✝ : I.y_blocks (I.y_side (s / 16) a) c ≤ I.y_blocks (I.y_side (s / 16) a) (I.y_cutOf t k✝ a j)
  --> this : I.y_blocks (I.y_side (s / 16) a) (I.y_cutOf t k✝ a j) ≤ I.y_blocks (I.y_side (s / 16) a) I.inG
  --> l : I.y_place b < 16 * I.y_blocks (I.zOdd b) (I.y_cutOf t k✝ a j);  e : I.y_side (s / 16) a = I.zOdd b
  --> k : ∀ c ≤ I.y_most (6 * a + j), I.y_place b < 16 * I.y_blocks (I.zOdd b) c → I.y_place b < 16 * I.y_len (I.y_item (a + 6) (s / 16) j)
  obtain ⟨-, p, q, -⟩ := h.state hb
  --> p : I.y_place b < 16 * I.y_blocks (I.zOdd b) (b / 16 + 1)
  --> q : I.y_member (I.zOdd b * I.y_base1 + I.y_place b) = b
  have := k _ sp.2 l
  --> this : I.y_place b < 16 * I.y_len (I.y_item (a + 6) (s / 16) j)
  have := hx.imp (congrArg (I.y_blocks (I.zOdd b))) fun x => e ▸ B (Nat.add_one_le_of_lt (x b hb z)) (hc.trans g)
  --> this : I.y_blocks (I.zOdd b) c = I.y_blocks (I.zOdd b) (I.y_cutOf t k✝ a j) ∨ I.y_blocks (I.zOdd b) (b / 16 + 1) ≤ I.y_blocks (I.zOdd b) c
  exact ⟨I.y_place b, by rw [e]; omega, by simp [e, q, hb, d, z]⟩

lemma kept_le (k) (hs : s < I.y_rows t) (he : e < I.width t) (hc : c = if y_kind t < 2 then e / 16 else 0) :
    if I.y_cutOf t k a 0 ≤ c then |I.miss t k a s e| ≤ |I.mat (y_kind t) a s e| else
    let x := |I.scaled (y_kind t) a s e * half (I.y_unitExp (y_kind t) a) - I.kept t k a s e|
    x ≤ pw (-62 - I.depth t k a c) * half (I.y_unitExp (y_kind t) a) ∧ ∀ z : ℤ, I.scaled (y_kind t) a s e = z → x = 0 := by
  have K (j) (hj : j < 3 := by simp) : (c < I.y_cutOf t k a j → I.Keep t e (I.y_cutOf t k a j)) ∧
      (I.Keep t e (I.y_cutOf t k a j) → I.Keep t e (I.y_cutOf t k a (j - 1)) ∧ (y_kind t = 0 ∨ c < I.y_cutOf t k a j)) := by
    by_cases n : I.y_cutOf t k a j = 0; /-> n : I.y_cutOf t k a j = 0 -/ simp [n]
    --> n : ¬I.y_cutOf t k a j = 0
    obtain ⟨l, -, x, -⟩ := h.cut ht ha hm k hj n
    --> l : I.y_cutOf t k a j ≤ I.y_cutOf t k a (j - 1);  x : I.Span t a j (I.y_cutOf t k a j)
    have y := (h.cut (j := j - 1) ht ha hm k (by omega) (by omega)).2.2.1
    --> y : I.Span t a (j - 1) (I.y_cutOf t k a (j - 1))
    by_cases m : y_kind t = 0 <;> simp only [Keep, Span, width, m, two_pos, if_true, if_false, true_or, false_or, and_true] at x y he hc ⊢
    swap; split_ifs at x hc he <;> omega
    --> m : y_kind t = 0
    --> x : I.y_cutOf t k a j ≤ I.inLen a ∧ I.y_cutOf t k a j ≤ if 0 = 1 then I.zEnd (5 * a + j) else I.y_most (6 * a + j)
    --> y : I.y_cutOf t k a (j - 1) ≤ I.inLen a ∧ I.y_cutOf t k a (j - 1) ≤ if 0 = 1 then I.zEnd (5 * a + (j - 1)) else I.y_most (6 * a + (j - 1))
    --> he : e < I.zN;  hc : c = e / 16
    --> ⊢ (c < I.y_cutOf t k a j → 0 < I.y_cutOf t k a j ∧ I.y_place e < 16 * I.y_blocks (I.zOdd e) (I.y_cutOf t k a j)) ∧ (0 < I.y_cutOf t k a j ∧ I.y_place e < 16 * I.y_blocks (I.zOdd e) (I.y_cutOf t k a j) → 0 < I.y_cutOf t k a (j - 1) ∧ I.y_place e < 16 * I.y_blocks (I.zOdd e) (I.y_cutOf t k a (j - 1)))
    obtain ⟨o, _, -⟩ := h.state he
    --> o : I.zOdd e < 2;  left✝ : I.y_place e < 16 * I.y_blocks (I.zOdd e) (e / 16 + 1)
    have g := h.sums.len_le ha
    --> g : I.inLen a ≤ I.inG
    have := h.blocks_le o l (y.1.trans g); have (k : e / 16 + 1 ≤ _) := h.blocks_le o k (x.1.trans g)
    --> this✝ : I.y_blocks (I.zOdd e) (I.y_cutOf t k a j) ≤ I.y_blocks (I.zOdd e) (I.y_cutOf t k a (j - 1))
    --> this : e / 16 + 1 ≤ I.y_cutOf t k a j → I.y_blocks (I.zOdd e) (e / 16 + 1) ≤ I.y_blocks (I.zOdd e) (I.y_cutOf t k a j)
    omega
  obtain ⟨n, e, l⟩ : ∃ n, (range 3).filter (fun j => I.Keep t e (I.y_cutOf t k a j)) = range n ∧ n ≤ 3 ∧
      if I.y_cutOf t k a 0 ≤ c then n = 0 ∨ y_kind t = 0 else 0 < n ∧ I.depth t k a c ≤ 1408 * (n - 1) := by
    have := K 0; have := K 1; have := K 2
    --> this✝¹ : (c < I.y_cutOf t k a 0 → I.Keep t e (I.y_cutOf t k a 0)) ∧ (I.Keep t e (I.y_cutOf t k a 0) → I.Keep t e (I.y_cutOf t k a (0 - 1)) ∧ (y_kind t = 0 ∨ c < I.y_cutOf t k a 0))
    --> this✝ : (c < I.y_cutOf t k a 1 → I.Keep t e (I.y_cutOf t k a 1)) ∧ (I.Keep t e (I.y_cutOf t k a 1) → I.Keep t e (I.y_cutOf t k a (1 - 1)) ∧ (y_kind t = 0 ∨ c < I.y_cutOf t k a 1))
    --> this : (c < I.y_cutOf t k a 2 → I.Keep t e (I.y_cutOf t k a 2)) ∧ (I.Keep t e (I.y_cutOf t k a 2) → I.Keep t e (I.y_cutOf t k a (2 - 1)) ∧ (y_kind t = 0 ∨ c < I.y_cutOf t k a 2))
    clear K hc hs he ha hm ht
    use if I.Keep t e (I.y_cutOf t k a 2) then 3 else if I.Keep t e (I.y_cutOf t k a 1) then 2 else if I.Keep t e (I.y_cutOf t k a 0) then 1 else 0
    simp only [Finset.ext_iff, mem_filter, mem_range, depth]
    exact ⟨by rintro (_ | _ | _ | _) <;> grind, by grind⟩
  --> ⊢ if I.y_cutOf t k a 0 ≤ c then |I.miss t k a s e✝| ≤ |I.mat (y_kind t) a s e✝| else let x := |I.scaled (y_kind t) a s e✝ * half (I.y_unitExp (y_kind t) a) - I.kept t k a s e✝|; … ∧ ∀ (z : ℤ), I.scaled (y_kind t) a s e✝ = ↑z → x = 0
  simp only [Plan.miss, kept, dK, Int.cast_ite, Int.cast_zero, ite_mul, zero_mul, ← sum_filter, e]
  have u := half_pos (I.y_unitExp (y_kind t) a)
  --> u : 0 < half (I.y_unitExp (y_kind t) a)  ⊢ (long)
  split_ifs at l ⊢
  --> h✝ : I.y_cutOf t k a 0 ≤ c;  l : n ≤ 3 ∧ (n = 0 ∨ y_kind t = 0)
  --> ⊢ |I.mat (y_kind t) a s e✝ - (∑ x ∈ range n, ↑(I.dM (y_kind t) a s e✝ x) * half (22 * x)) * half (I.y_unitExp (y_kind t) a)| ≤ |I.mat (y_kind t) a s e✝|
  · obtain m | m := l.2
    --> m : n = 0
    · simp [m]
    --> m : y_kind t = 0
    rw [← div_mul_cancel₀ (I.mat ..) u.ne', ← sub_mul, abs_mul, abs_mul, m]
    --> ⊢ |I.mat 0 a s e✝ / half (I.y_unitExp 0 a) - ∑ x ∈ range n, ↑(I.dM 0 a s e✝ x) * half (22 * x)| * |half (I.y_unitExp 0 a)| ≤ |I.mat 0 a s e✝ / half (I.y_unitExp 0 a)| * |half (I.y_unitExp 0 a)|
    exact mul_le_mul_of_nonneg_right (rest_le_self ..) (abs_nonneg _)
  --> h✝ : ¬I.y_cutOf t k a 0 ≤ c;  l : n ≤ 3 ∧ 0 < n ∧ I.depth t k a c ≤ 1408 * (n - 1)
  --> ⊢ |… - (∑ x ∈ range n, ↑(I.dM (y_kind t) a s e✝ x) * half (22 * x)) * half (I.y_unitExp (y_kind t) a)| ≤ … ∧ ∀ (z : ℤ), I.scaled (y_kind t) a s e✝ = ↑z → |I.scaled (y_kind t) a s e✝ * half (I.y_unitExp (y_kind t) a) - (∑ x ∈ range n, ↑(I.dM (y_kind t) a s e✝ x) * half (22 * x)) * half (I.y_unitExp (y_kind t) a)| = 0
  obtain ⟨n, rfl⟩ := Nat.exists_eq_add_one.2 l.2.1
  --> e : {j ∈ range 3 | I.Keep t e✝ (I.y_cutOf t k a j)} = range (n + 1)
  --> l : n + 1 ≤ 3 ∧ 0 < n + 1 ∧ I.depth t k a c ≤ 1408 * (n + 1 - 1)
  --> ⊢ |… - (∑ x ∈ range (n + 1), …) * half (I.y_unitExp (y_kind t) a)| ≤ … ∧ ∀ (z : ℤ), I.scaled (y_kind t) a s e✝ = ↑z → |… - (∑ x ∈ range (n + 1), …) * half (I.y_unitExp (y_kind t) a)| = 0
  have d := h.M_digits (a := a) ht hm hs he
  --> d : Digits (I.scaled (y_kind t) a s e✝) (I.dM (y_kind t) a s e✝)
  rw [← sub_mul, abs_mul, ← left, abs_of_pos u]
  --> ⊢ |left (I.scaled (y_kind t) a s e✝) (I.dM (y_kind t) a s e✝) (n + 1)| * half (I.y_unitExp (y_kind t) a) ≤ … ∧ ∀ (z : ℤ), I.scaled (y_kind t) a s e✝ = ↑z → |left (I.scaled (y_kind t) a s e✝) (I.dM (y_kind t) a s e✝) (n + 1)| * half (I.y_unitExp (y_kind t) a) = 0
  exact ⟨by grw [left_le (d n l.1)]; logs, fun z e => by simp [d.int e l.1]⟩

lemma block_le (k) (m : y_kind t < 2) (hz : z - 15 < I.inLen a) : let x := I.y_ulp t a 0 - I.depth t k a (z - 15) + if z < 16 then 0 else 128
    Fam (range (y_span z)) (2 - y_kind t) (I.y_rows t) (fun i s => I.miss t k a s (y_edge z + i))
      (val (if I.y_cutOf t k a 0 ≤ z - 15 then I.y_strip (y_kind t) a z else if y_kind t = 0 then I.y_loose (a * I.y_zones + z) - I.depth t k a (z - 15) else y_plus x (I.y_strip 2 a z))) := by
  have c (i) (hi : i < y_span z) (s hs) := h.kept_le (s := s) (e := y_edge z + i) (c := z - 15) ht ha hm k hs
    (by have := zone_div hi; have := h.sums.len_le ha; rw [width, if_pos m, zN]; omega) (by simp [m, zone_div hi])
  --> c : ∀ i < y_span z, ∀ s < I.y_rows t, if I.y_cutOf t k a 0 ≤ z - 15 then |I.miss t k a s (y_edge z + i)| ≤ |I.mat (y_kind t) a s (y_edge z + i)| else have x := |I.scaled (y_kind t) a s (y_edge z + i) * half (I.y_unitExp (y_kind t) a) - I.kept t k a s (y_edge z + i)|; x ≤ pw (-62 - ↑(I.depth t k a (z - 15))) * half (I.y_unitExp (y_kind t) a) ∧ ∀ (z_1 : ℤ), I.scaled (y_kind t) a s (y_edge z + i) = ↑z_1 → x = 0
  have q : I.y_rows t = if y_kind t = 0 then 16 * I.inD else I.inQ := by simp [y_rows, (fit_pass (live ht) m).1]
  intro x
  --> x : ℕ
  --> ⊢ Fam (range (y_span z)) (2 - y_kind t) (I.y_rows t) (fun i s => I.miss t k a s (y_edge z + i)) (val (if I.y_cutOf t k a 0 ≤ z - 15 then I.y_strip (y_kind t) a z else if y_kind t = 0 then I.y_loose (a * I.y_zones + z) - I.depth t k a (z - 15) else y_plus x (I.y_strip 2 a z)))
  split at c <;> rename_i l <;> simp only [l, if_true, if_false]
  --> l : I.y_cutOf t k a 0 ≤ z - 15
  --> c : ∀ i < y_span z, ∀ s < I.y_rows t, |I.miss t k a s (y_edge z + i)| ≤ |I.mat (y_kind t) a s (y_edge z + i)|
  --> ⊢ Fam (range (y_span z)) (2 - y_kind t) (I.y_rows t) … (val (I.y_strip (y_kind t) a z))
  · obtain ⟨u, b, l⟩ := h.strip_le ha (y_kind t) hz
    --> u : ℕ → ℝ
    --> b : ∀ i ∈ range (y_span z), Bd (2 - min (y_kind t) 1) (if y_kind t = 0 then 16 * I.inD else I.inQ) ((fun i s => have b := y_edge z + i; if y_kind t = 2 then I.H a b s - I.Y a b s * half (I.y_unitExp 1 a) else I.mat (y_kind t) a s b) i) (u i)
    --> l : √(∑ i ∈ range (y_span z), u i ^ 2) ≤ val (I.y_strip (y_kind t) a z)
    simp only [m.ne, if_false, ← q, min_eq_left (Nat.le_of_lt_succ m)] at b
    --> b : ∀ i ∈ range (y_span z), Bd (2 - y_kind t) (I.y_rows t) (fun s => I.mat (y_kind t) a s (y_edge z + i)) (u i)
    exact ⟨u, fun i hi => (b i hi).mono (c i (mem_range.1 hi)) le_rfl, l⟩
  --> l : ¬I.y_cutOf t k a 0 ≤ z - 15;  c : ∀ i < y_span z, ∀ s < I.y_rows t, …
  --> ⊢ Fam (range (y_span z)) (2 - y_kind t) (I.y_rows t) … (val (if y_kind t = 0 then … else y_plus x (I.y_strip 2 a z)))
  obtain e | e : y_kind t = 1 ∨ y_kind t = 0 := by omega
  all_goals simp only [e, one_ne_zero, if_true, if_false] at c q ⊢
  --> c : ∀ i < y_span z, ∀ s < I.y_rows t, |I.scaled 1 a s (y_edge z + i) * half (I.y_unitExp 1 a) - I.kept t k a s (y_edge z + i)| ≤ … * half (I.y_unitExp 1 a) ∧ ∀ (z_1 : ℤ), I.scaled 1 a s (y_edge z + i) = ↑z_1 → |I.scaled 1 a s (y_edge z + i) * half (I.y_unitExp 1 a) - I.kept t k a s (y_edge z + i)| = 0
  --> q : I.y_rows t = I.inQ
  --> ⊢ Fam (range (y_span z)) (2 - 1) (I.y_rows t) … (val (y_plus x (I.y_strip 2 a z)))
  · refine (Fam.const (b := val x) (if z < 16 then 0 else 128 : ℕ) ?_ (c · · · · |>.1) ?_).plus (q ▸ h.strip_le ha 2 hz) (by simp [Plan.miss, e, scaled, mat])
    --> ⊢ ↑(y_span z) ≤ pw ↑(if z < 16 then 0 else 128) ^ 2
    · rw [y_span, pw_pow]; split; simp [pw]; /-> h✝ : ¬z < 16  ⊢ ↑16 ≤ pw (↑2 * ↑128) -/ exact le_of_le_of_eq (by norm_num) (two_pow_eq 4)
    --> ⊢ pw ↑(if z < 16 then 0 else 128) * (pw (-62 - ↑(I.depth t k a (z - 15))) * half (I.y_unitExp 1 a) * pw ↑(y_quarter (I.y_rows t) * (2 - 1))) ≤ val x
    simp only [x, y_ulp, y_ones, e, Nat.reduceLT, Nat.reduceSub, if_true]; /-> ⊢ pw ↑(if z < 16 then 0 else 128) * (… * pw ↑(y_quarter (I.y_rows t) * 1)) ≤ val (16322 + y_quarter (I.y_rows t) * 1 - 64 * (22 * 0 + I.y_unitExp 1 a) - I.depth t k a (z - 15) + if z < 16 then 0 else 128) -/ logs
  --> e : y_kind t = 0
  --> c : ∀ i < y_span z, ∀ s < I.y_rows t, |I.scaled 0 a s (y_edge z + i) * half (I.y_unitExp 0 a) - I.kept t k a s (y_edge z + i)| ≤ … * half (I.y_unitExp 0 a) ∧ ∀ (z_1 : ℤ), I.scaled 0 a s (y_edge z + i) = ↑z_1 → |I.scaled 0 a s (y_edge z + i) * half (I.y_unitExp 0 a) - I.kept t k a s (y_edge z + i)| = 0
  --> q : I.y_rows t = 16 * I.inD
  --> ⊢ Fam (range (y_span z)) (2 - 0) (I.y_rows t) … (val (I.y_loose (a * I.y_zones + z) - I.depth t k a (z - 15)))
  simp only [div_mul_cancel₀ _ (half_pos _).ne', show ∀ s b, I.scaled 0 a s b = I.mat 0 a s b / half (I.y_unitExp 0 a) from fun _ _ => rfl] at c
  --> c : ∀ i < y_span z, ∀ s < I.y_rows t, |I.mat 0 a s (y_edge z + i) - I.kept t k a s (y_edge z + i)| ≤ … ∧ ∀ (z_1 : ℤ), I.mat 0 a s (y_edge z + i) / half (I.y_unitExp 0 a) = ↑z_1 → |I.mat 0 a s (y_edge z + i) - I.kept t k a s (y_edge z + i)| = 0
  generalize hu : pw _ * half _ = u at c
  --> u : ℝ;  hu : pw (-62 - ↑(I.depth t k a (z - 15))) * half (I.y_unitExp 0 a) = u
  --> c : ∀ i < y_span z, ∀ s < I.y_rows t, … ≤ u ∧ …
  refine ⟨fun i => √(I.y_off a (I.zSlot (a * I.zN + (y_edge z + i))) * u ^ 2), fun i hi => .of (le_trans le_two (sqrt_le_sqrt ?_)), sqrt_le_iff.2 ⟨by signs, ?_⟩⟩
  --> i : ℕ;  hi : i ∈ range (y_span z)
  --> ⊢ ∑ s ∈ range (I.y_rows t), … i s ^ 2 ≤ ↑(I.y_off a (I.zSlot (a * I.zN + (y_edge z + i)))) * u ^ 2
  · obtain ⟨o, l⟩ := off_int (I := I) a (y_edge z + i)
    --> o : ℕ
    --> l : ∀ s ∉ Ico o (o + I.y_off a (I.zSlot (a * I.zN + (y_edge z + i)))), ∃ z_1, I.scaled 0 a s (y_edge z + i) = ↑z_1
    generalize I.y_off a _ = n at l ⊢
    --> n : ℕ;  l : ∀ s ∉ Ico o (o + n), ∃ z_1, I.scaled 0 a s (y_edge z + i) = ↑z_1
    --> ⊢ ∑ s ∈ range (I.y_rows t), (fun i s => I.miss t k a s (y_edge z + i)) i s ^ 2 ≤ ↑n * u ^ 2
    refine (sum_le_sum (g := fun s => if s ∈ Ico o (o + n) then u ^ 2 else 0) fun s hs => ?_).trans (by grw [sum_ite_mem, inter_subset_right]; /-> ⊢ ∑ i ∈ Ico o (o + n), u ^ 2 ≤ ↑n * u ^ 2 -/ simp)
    --> s : ℕ;  hs : s ∈ range (I.y_rows t)
    --> ⊢ (fun i s => I.miss t k a s (y_edge z + i)) i s ^ 2 ≤ if s ∈ Ico o (o + n) then u ^ 2 else 0
    obtain ⟨x, y⟩ := c i (mem_range.1 hi) s (mem_range.1 hs)
    --> x : |I.mat 0 a s (y_edge z + i) - I.kept t k a s (y_edge z + i)| ≤ u
    --> y : ∀ (z_1 : ℤ), I.mat 0 a s (y_edge z + i) / half (I.y_unitExp 0 a) = ↑z_1 → |I.mat 0 a s (y_edge z + i) - I.kept t k a s (y_edge z + i)| = 0
    simp only [Plan.miss, e]; rw [← sq_abs]
    --> ⊢ |I.mat 0 a s (y_edge z + i) - I.kept t k a s (y_edge z + i)| ^ 2 ≤ if s ∈ Ico o (o + n) then u ^ 2 else 0
    split; /-> h✝ : s ∈ Ico o (o + n)  ⊢ |I.mat 0 a s (y_edge z + i) - I.kept t k a s (y_edge z + i)| ^ 2 ≤ u ^ 2 -/ exacts [by grw [x], by simp only [(l s ‹_›).elim y]; /-> h✝ : s ∉ Ico o (o + n)  ⊢ 0 ^ 2 ≤ 0 -/ simp]
  --> ⊢ ∑ i ∈ range (y_span z), (fun i => √(↑(I.y_off a (I.zSlot (a * I.zN + (y_edge z + i)))) * u ^ 2)) i ^ 2 ≤ val … ^ 2
  rw [sum_eq fun _ _ => sq_sqrt (by positivity), ← sum_mul, ← Nat.cast_sum]
  --> ⊢ ↑(∑ x ∈ range (y_span z), I.y_off a (I.zSlot (a * I.zN + (y_edge z + x)))) * u ^ 2 ≤ …
  simp only [y_loose, index (show z < I.y_zones by have := h.sums.len_le ha; rw [y_zones]; omega), hz, if_true]
  --> ⊢ … ≤ val ((if ∑ x ∈ range (y_span z), I.y_off a (I.zSlot (a * I.zN + (y_edge z + x))) = 0 then 0 else 16323 + y_lg (∑ x ∈ range (y_span z), I.y_off a (I.zSlot (a * I.zN + (y_edge z + x)))) / 2 - 64 * I.y_eUnit a) - I.depth t k a (z - 15)) ^ 2
  split; simp only [‹_ = 0›]; /-> h✝ : ∑ x ∈ range (y_span z), I.y_off a (I.zSlot (a * I.zN + (y_edge z + x))) = 0  ⊢ ↑0 * u ^ 2 ≤ val (0 - I.depth t k a (z - 15)) ^ 2 -/ simp [sq_nonneg]
  --> h✝ : ¬∑ x ∈ range (y_span z), I.y_off a (I.zSlot (a * I.zN + (y_edge z + x))) = 0
  --> ⊢ … ≤ val (… - I.depth t k a (z - 15)) ^ 2
  grw [le_lg, ← hu, y_unitExp, if_pos rfl]; /-> ⊢ pw ↑(y_lg …) * (pw (-62 - ↑(I.depth t k a (z - 15))) * half (I.y_eUnit a)) ^ 2 ≤ … -/ logs

theorem op_le (k) (m : ¬y_kind t < 2) (hg : Bd (y_order (y_src t)) (I.y_rows (y_src t)) g u) : Bd (y_order t) (I.y_rows t) (∑ e ∈ range (I.y_rows (y_src t)), g e * I.miss t k a · e)
    (u * val (if I.y_cutOf t k a 0 = 0 then I.y_opNorm (y_kind t) else I.y_ulp t a 0 - I.depth t k a 0)) := by
  have := hg.1
  --> this : 0 ≤ u
  split <;> rename_i n; swap
  --> n : ¬I.y_cutOf t k a 0 = 0
  --> ⊢ Bd (y_order t) (I.y_rows t) … (u * val (I.y_ulp t a 0 - I.depth t k a 0))
  · have c (s hs e) (he : e < I.y_rows (y_src t)) := cast (if_neg (by omega)) (h.kept_le (s := s) (e := e) ht ha hm k hs (by rwa [width, if_neg m]) (if_neg m).symm)
    --> c : ∀ s < I.y_rows t, ∀ e < I.y_rows (y_src t), have x := |I.scaled (y_kind t) a s e * half (I.y_unitExp (y_kind t) a) - I.kept t k a s e|; x ≤ pw (-62 - ↑(I.depth t k a 0)) * half (I.y_unitExp (y_kind t) a) ∧ ∀ (z : ℤ), I.scaled (y_kind t) a s e = ↑z → x = 0
    refine (Bd.const fun s hs => ((hg.change le_rfl).scale (c s hs · · |>.1) (by signs)).sum_le).congr (by simp [Plan.miss, scaled, (half_pos _).ne', show y_kind t ≠ 1 by omega]) ?_
    --> ⊢ u * pw ↑(y_quarter (I.y_rows (y_src t)) * (4 - y_order (y_src t))) * (pw (-62 - ↑(I.depth t k a 0)) * half (I.y_unitExp (y_kind t) a)) * pw ↑(y_quarter (I.y_rows t) * y_order t) ≤ u * …
    simp only [mul_assoc u, y_ulp, y_ones, m, if_false]
    --> ⊢ u * (… * … * …) ≤ u * val (16322 + (y_quarter (I.y_rows t) * y_order t + y_quarter (I.y_rows (y_src t)) * (4 - y_order (y_src t))) - 64 * (22 * 0 + I.y_unitExp (y_kind t) a) - I.depth t k a 0)
    gcongr; /-> ⊢ pw ↑(y_quarter (I.y_rows (y_src t)) * (4 - y_order (y_src t))) * (pw (-62 - ↑(I.depth t k a 0)) * half (I.y_unitExp (y_kind t) a)) * pw ↑(y_quarter (I.y_rows t) * y_order t) ≤ val (16322 + (y_quarter (I.y_rows t) * y_order t + y_quarter (I.y_rows (y_src t)) * (4 - y_order (y_src t))) - 64 * (22 * 0 + I.y_unitExp (y_kind t) a) - I.depth t k a 0) -/ logs
  --> n : I.y_cutOf t k a 0 = 0  ⊢ Bd (y_order t) (I.y_rows t) … (u * val (I.y_opNorm (y_kind t)))
  have z (s e) : I.kept t k a s e = 0 := by
    have c (j hj n) := (h.cut (j := j) ht ha hm k hj n).1
    --> c : ∀ j < 3, I.y_cutOf t k a j ≠ 0 → I.y_cutOf t k a j ≤ I.y_cutOf t k a (j - 1)
    have : I.y_cutOf t k a 1 = 0 ∧ I.y_cutOf t k a 2 = 0 := by have := c 1 (by simp); have := c 2 (by simp); /-> this✝ : I.y_cutOf t k a 1 ≠ 0 → I.y_cutOf t k a 1 ≤ I.y_cutOf t k a (1 - 1);  this : I.y_cutOf t k a 2 ≠ 0 → I.y_cutOf t k a 2 ≤ I.y_cutOf t k a (2 - 1) -/ grind
    simp [kept, dK, sum_range_succ, n, this]
  simp only [Plan.miss, z, sub_zero, y_rows, fit_rows (live ht) m hm] at hg ⊢
  --> hg : Bd (y_kind t) (if 1 + y_kind t % 2 = 0 then 1 else if 1 + y_kind t % 2 = 1 then 16 * I.inD else I.inQ) g u
  --> ⊢ Bd ((y_kind t - 1) % 3) (if 4 - y_kind t = 0 then 1 else if 4 - y_kind t = 1 then 16 * I.inD else I.inQ) (fun x => ∑ x_1 ∈ range (if 1 + y_kind t % 2 = 0 then 1 else if 1 + y_kind t % 2 = 1 then 16 * I.inD else I.inQ), g x_1 * I.mat (y_kind t) a x x_1) (u * val (I.y_opNorm (y_kind t)))
  interval_cases y_kind t
  --> hm : 2 < 5;  m : ¬2 < 2
  --> hg : Bd 2 (if 1 + 2 % 2 = 0 then 1 else if 1 + 2 % 2 = 1 then 16 * I.inD else I.inQ) g u
  --> ⊢ Bd ((2 - 1) % 3) (if 4 - 2 = 0 then 1 else if 4 - 2 = 1 then 16 * I.inD else I.inQ) (fun x => ∑ x_1 ∈ range (if 1 + 2 % 2 = 0 then 1 else if 1 + 2 % 2 = 1 then 16 * I.inD else I.inQ), g x_1 * I.mat 2 a x x_1) (u * val (I.y_opNorm 2))
  · exact (h.A_le hg).mono (by simp [mat, mul_left_comm (g _), ← mul_sum]) le_rfl
  --> hm : 3 < 5;  m : ¬3 < 2
  --> hg : Bd 3 (if 1 + 3 % 2 = 0 then 1 else if 1 + 3 % 2 = 1 then 16 * I.inD else I.inQ) g u
  --> ⊢ Bd ((3 - 1) % 3) (if 4 - 3 = 0 then 1 else if 4 - 3 = 1 then 16 * I.inD else I.inQ) (fun x => ∑ x_1 ∈ range (if 1 + 3 % 2 = 0 then 1 else if 1 + 3 % 2 = 1 then 16 * I.inD else I.inQ), g x_1 * I.mat 3 a x x_1) (u * val (I.y_opNorm 3))
  · exact (h.AT_le (hg.mono (g := fun e => g e * I.sign e a) (by simp) le_rfl)).congr (by simp [mat, mul_assoc]) le_rfl
  --> hm : 4 < 5;  m : ¬4 < 2
  --> hg : Bd 4 (if 1 + 4 % 2 = 0 then 1 else if 1 + 4 % 2 = 1 then 16 * I.inD else I.inQ) g u
  --> ⊢ Bd ((4 - 1) % 3) (if 4 - 4 = 0 then 1 else if 4 - 4 = 1 then 16 * I.inD else I.inQ) (fun x => ∑ x_1 ∈ range (if 1 + 4 % 2 = 0 then 1 else if 1 + 4 % 2 = 1 then 16 * I.inD else I.inQ), g x_1 * I.mat 4 a x x_1) (u * val (I.y_opNorm 4))
  exact (Bd.const fun _ _ => Bd.sum_le hg).congr (by simp [mat]) (by simp [y_opNorm, val])

end In.Good
end
end Ising.Pass
end

section -- Pass.Tape
/-! What the tape holds: `out_le` for a product, `out_sub` for a difference and `out_probe` for a probe. -/

namespace Ising.Pass
open Finset Real Sums
set_option maxHeartbeats 200000
noncomputable section
open Plan In

@[simp] lemma Plan.factor_two {I : Plan} {a} : I.y_factor 2 a = 1 := by simp [y_factor, y_root, (I.c_pos a).le, (I.c_pos a).ne']

namespace In
variable (I : In) (t p a s k j : ℕ)

def lo : ℕ := if I.y_index t s a p < I.y_count (12 * t + 9) then I.y_cell (12 * t + 9) (I.y_index t s a p) % 𝐁 * 256 else 0

def number : ℝ := I.y_cell (12 * t + 10) (I.y_index t s a p) - 𝐌 + I.lo t p a s / 𝐊

def dN : ℕ := y_digit k (I.y_cell (12 * y_src t + 10) (I.y_index (y_src t) s a p)) (I.lo (y_src t) p a s) (I.y_cell (12 * t + 1) (2 * a)) (I.y_cell (12 * t + 1) (2 * a + 1))

def dV : ℤ := I.dN t p a s k - (𝐌 + 𝐎)

def dL : ℤ := fold (I.y_late t a) (I.dV t p a s) k

def U : ℝ := y_real2 (I.y_unit t a) 0

def ratio : ℝ := half (I.y_unitExp (y_kind (y_src t)) a) * I.U (y_src t) a * I.y_factor (y_expo t) a / I.U t a

def layer : Vec := fun a s => I.dL t p a s k * half (22 * k) * I.U t a

def out : Vec := fun a s => if y_kind t = 5 then I.layer t p 0 a s + I.layer t p 1 a s else I.number t p a s * (half (I.y_unitExp (y_kind t) a) * I.U t a)

def inner : ℤ := ∑ e ∈ range (I.width t), I.dK t k a s e j * I.dL t p (col t a e) (I.row t s e) k

def slot (l : ℕ) : ℕ := (𝐘 + I.inner t p a s (l / 3) (l % 3)).toNat

lemma lo_lt : I.lo t p a s < 𝐊 := by unfold lo; /-> ⊢ (if I.y_index t s a p < I.y_count (12 * t + 9) then I.y_cell (12 * t + 9) (I.y_index t s a p) % 4194304 * 256 else 0) < 1073741824 -/ split <;> omega

lemma late_lt : I.y_late t a < 2 := by rw [y_late]; /-> ⊢ (if I.y_split t ≤ a then 1 else 0) < 2 -/ split <;> simp

lemma layer_sum (l : I.y_late t a ≤ k) (x) : x * I.U t a - ∑ j ∈ range (k + 1), I.layer t p j a s = left x (I.dV t p a s) (k + 1) * I.U t a := by
  rw [← left_fold (I.late_lt t a) l, left, sub_mul, sum_mul]; /-> ⊢ … = x * I.U t a - ∑ i ∈ range (k + 1), ↑(fold (I.y_late t a) (I.dV t p a s) i) * half (22 * i) * I.U t a -/ rfl

@[simp] lemma U_pos : 0 < I.U t a := real2_pos ..

variable {I t p a s j k} {b c e g l r pos : ℕ}

lemma old_eq (h : l < pos) : I.y_old pos l = I.y_tape l := if_pos h

lemma index_lt (hs : s < I.y_rows t) (hp : p < I.y_probes t) (ha : a < g) : I.y_index t s a p < I.y_upto t g := by
  have l {a b n m : ℕ} (h : a < n) (k : b < m) : a * m + b < n * m := Nat.lt_mul_of_div_lt ((index k a).1.trans_lt h) k.bot_lt
  have n := show 0 < 16 by simp
  --> n : 0 < 16
  exact l (l (l ((Nat.add_div_right a n).ge.trans (Nat.div_le_div_right (by omega))) hs) (Nat.mod_lt _ n)) hp

lemma index_inv {I : Plan} (hs : s < I.y_rows t) (hp : p < I.y_probes t) (a) : let x := I.y_index t s a p / I.y_probes t
    x / 16 % I.y_rows t = s ∧ x / 16 / I.y_rows t * 16 + x % 16 = a ∧ I.y_index t s a p % I.y_probes t = p := by
  simp only [y_index, index hs, index hp, index (Nat.mod_lt a (show 0 < 16 by simp)), Nat.div_add_mod', and_self]

lemma index_eq (o) : o + I.y_index t 0 a 0 + 16 * I.y_probes t * s + p = o + I.y_index t s a p := by unfold y_index; /-> ⊢ o + (((a / 16 * I.y_rows t + 0) * 16 + a % 16) * I.y_probes t + 0) + 16 * I.y_probes t * s + p = o + (((a / 16 * I.y_rows t + s) * 16 + a % 16) * I.y_probes t + p) -/ ring

lemma inner_zero (h : I.y_cutOf t k a j = 0) : I.inner t p a s k j = 0 := by simp [inner, dK, h]

lemma fit_sub : ∀ t < 63, y_kind t = 6 → 2 ≤ t ∧ ∀ u ∈ [t - 2, t - 1], y_kind u = 5 ∧ y_app u = y_app t ∧ y_wide u = y_wide t ∧ y_wide (y_src u) = y_wide t ∧ y_order u = y_order t := by
  decide +kernel

namespace Good
variable (h : I.Good) (ht : t < I.y_T) (hp : p < I.y_probes t) (ha : a < I.zN) (hs : s < I.y_rows t)
include h

lemma page_le (r l) (hr : r < l ∧ l ≤ 12 * I.y_T := by omega) : 64 * I.y_page r + I.y_count r ≤ 64 * I.y_page l := by
  obtain ⟨hr, hl⟩ := hr
  --> hr : r < l;  hl : l ≤ 12 * I.y_T
  induction l, hr using Nat.le_induction with
  --> hl : r.succ ≤ 12 * I.y_T  ⊢ 64 * I.y_page r + I.y_count r ≤ 64 * I.y_page r.succ
  | base => exact (h.all.2.2.1 r hl).1
  --> hmn✝ : r.succ ≤ l;  ih : l ≤ 12 * I.y_T → 64 * I.y_page r + I.y_count r ≤ 64 * I.y_page l
  --> hl : l + 1 ≤ 12 * I.y_T  ⊢ 64 * I.y_page r + I.y_count r ≤ 64 * I.y_page (l + 1)
  | succ l _ ih => exact (ih (by omega)).trans (le_self_add.trans (h.all.2.2.1 l hl).1)

lemma get_eq (hp : 64 * I.y_page c ≤ pos) (hl : l < I.y_count r) (hr : r < c ∧ c ≤ 12 * I.y_T := by omega) : I.y_old pos (64 * I.y_page r + l) = I.y_cell r l :=
  old_eq (by have := h.page_le r c hr; /-> this : 64 * I.y_page r + I.y_count r ≤ 64 * I.y_page c  ⊢ 64 * I.y_page r + l < pos -/ omega)

include ha in
lemma col_lt (he : e < I.width t) (s) : col t a e < I.zN ∧ I.row t s e < I.y_rows (y_src t) := by
  have := h.rows_pos (y_src t)
  --> this : 0 < I.y_rows (y_src t)
  unfold width col Plan.row at *
  --> he : e < if y_kind t < 2 then I.zN else I.y_rows (y_src t)
  --> ⊢ (if y_kind t < 2 then e else a) < I.zN ∧ (if y_kind t < 2 then min s (I.y_rows (y_src t) - 1) else e) < I.y_rows (y_src t)
  split_ifs at he ⊢ <;> omega

include ha in
lemma factor_le (hk : k < 9) : |I.y_factor k a| ≤ val (I.y_lgFactor (k * I.zN + a)) := by
  have e := (h.all4.2.2.1 (k * I.zN + a) (by grw [Nat.le_of_lt_succ hk]; omega)).2.2
  --> e : I.y_low (k * I.zN + a) < 17592186044416 ∧ |I.y_lifted (k * I.zN + a) - (17592186044416 * ↑(I.y_high (k * I.zN + a)) + ↑(I.y_low (k * I.zN + a)))| ≤ 1
  replace e : |I.y_lifted (k * I.zN + a)| ≤ 2 ^ 44 * (I.y_high (k * I.zN + a) + 2 : ℕ) := by
    rify [abs_le] at e ⊢; /-> e : ↑(I.y_low (k * I.zN + a)) < 17592186044416 ∧ -1 ≤ … ∧ I.y_lifted (k * I.zN + a) - (17592186044416 * ↑(I.y_high (k * I.zN + a)) + ↑(I.y_low (k * I.zN + a))) ≤ 1  ⊢ -(2 ^ 44 * (↑(I.y_high (k * I.zN + a)) + 2)) ≤ I.y_lifted (k * I.zN + a) ∧ I.y_lifted (k * I.zN + a) ≤ 2 ^ 44 * (↑(I.y_high (k * I.zN + a)) + 2) -/ constructor <;> linarith only [e]
  simp only [y_lifted, index ha, abs_div, abs_mul, abs_of_pos, half_pos, div_le_iff₀] at e
  --> e : |I.y_factor k a| * half (I.y_point (k * I.zN + a)) ≤ 2 ^ 44 * ↑(I.y_high (k * I.zN + a) + 2) * half 343
  refine le_of_mul_le_mul_right (e.trans ?_) (half_pos _)
  --> ⊢ 2 ^ 44 * ↑(I.y_high (k * I.zN + a) + 2) * half 343 ≤ val (I.y_lgFactor (k * I.zN + a)) * half (I.y_point (k * I.zN + a))
  unfold y_lgFactor; grw [le_lg]; /-> ⊢ 2 ^ 44 * pw ↑(y_lg (I.y_high (k * I.zN + a) + 2)) * half 343 ≤ val (y_lg (I.y_high (k * I.zN + a) + 2) + 64 * I.y_point (k * I.zN + a) - 2752) * half (I.y_point (k * I.zN + a)) -/ logs

include ht

lemma cell_eq (hl : l < I.y_count (12 * t + k)) (hk : k < 12 := by omega) : ∃ pos, pos = 64 * I.y_page (12 * t + k) + l ∧ I.y_cell (12 * t + k) l =
    if k = 0 then I.y_units pos t l else if k = 1 then I.y_multiplier pos t (l % 2) (l / 2) else if k < 8 then I.y_pack pos t (12 * t + k) l else if k = 8 then I.y_sums pos t l else
    if k < 11 then I.y_word pos t (10 - k) l else I.y_magnitude pos t l := by
  have e (pos) : I.y_tape pos = I.y_qEntry pos (I.y_region (pos / 64)) := h.y_tape pos
  refine ⟨_, rfl, (e _).trans ?_⟩
  rw [Nat.mul_add_div (by simp), (h.all.2.2.1 _ (by omega)).2 _ (by omega), I.quick _ (Nat.add_sub_cancel_left ..) hl]
  simp only [mul_comm t 12 ▸ index hk t]

def writes (hm : y_kind t ≠ 5) := (h.stage ht).2.2.1.resolve_left hm
def reads (hm : y_kind t < 6) := (h.stage ht).2.2.2.1.resolve_left (Nat.le_of_lt_succ hm).not_gt

include ha

lemma code_eq (hq : 64 * I.y_page c ≤ pos) (hc : 12 * t < c ∧ c ≤ 12 * I.y_T := by omega) : I.y_code pos t a = I.y_unit t a :=
  ite_congr rfl (fun m => h.get_eq hq (by have := (h.reads ht (by omega)).1; rw [y_unitAt]; split <;> omega)) fun _ => rfl

lemma number_le (hm : y_kind t ≠ 5) : (∀ p < I.y_probes t, Bd 1 (I.y_rows t) (I.number t p a) (pw (I.y_cell (12 * t + 11) a))) ∧
    ∀ k ≤ 4, Fam (range (I.y_probes t)) k (I.y_rows t) (I.number t · a) (pw (I.y_cell (12 * t + 11) a) * pw (I.y_many t * 1 : ℕ) * pw (I.y_ones t * (k - 1) : ℕ)) := by
  obtain ⟨c, l, -⟩ := h.writes ht hm
  --> c : I.y_upto t I.zN ≤ I.y_count (12 * t + 10);  l : I.zN ≤ I.y_count (12 * t + 11)
  obtain ⟨pos, hq, e⟩ := h.cell_eq ht (ha.trans_le l)
  --> pos : ℕ;  hq : pos = 64 * I.y_page (12 * t + 11) + a
  --> e : I.y_cell (12 * t + 11) a = if 11 = 0 then I.y_units pos t a else if 11 = 1 then I.y_multiplier pos t (a % 2) (a / 2) else if 11 < 8 then I.y_pack pos t (12 * t + 11) a else if 11 = 8 then I.y_sums pos t a else if 11 < 11 then I.y_word pos t (10 - 11) a else I.y_magnitude pos t a
  simp only [Nat.reduceEqDiff, Nat.reduceLT, if_false, y_magnitude, index_eq] at e
  refine moment e (Nat.add_pos_right _ (by simp)) fun p hp s hs => ?_
  --> p : ℕ;  hp : p < I.y_probes t;  s : ℕ;  hs : s < I.y_rows t
  --> ⊢ |I.number t p a s| ≤ ↑(zDist (I.y_old pos (64 * I.y_page (12 * t + 10) + I.y_index t s a p)) 1152921504606846976) + 1
  clear e
  grw [h.get_eq (le_self_add.trans hq.ge) ((index_lt hs hp ha).trans_le c), number, abs_add_le, zDist_cast, abs_div, Nat.abs_cast, lo_lt]
  --> ⊢ |↑(I.y_cell (12 * t + 10) (I.y_index t s a p)) - 1152921504606846976| + ↑1073741824 / |1073741824| ≤ |↑(I.y_cell (12 * t + 10) (I.y_index t s a p)) - ↑1152921504606846976| + 1
  simp

section
variable (h6 : y_kind t < 6)
include h6

lemma ratio_le : pw (I.y_cell (12 * y_src t + 11) a) * |I.ratio t a| ≤ val (I.y_big t a) := by
  simp only [ratio, abs_div, abs_mul, abs_of_pos, U_pos, half_pos, mul_div, div_le_iff₀, y_big, y_bigs, index ha, h6, if_true]
  --> ⊢ … * (half (I.y_unitExp (y_kind (y_src t)) a) * I.U (y_src t) a * |I.y_factor (y_expo t) a|) ≤ val (I.y_cell (12 * y_src t + 11) a + I.y_unit (y_src t) a + I.y_lgFactor (y_expo t * I.zN + a) + 1 - (I.y_unit t a + 64 * I.y_unitExp (y_kind (y_src t)) a)) * I.U t a
  grw [U, real2_le, U, ← le_real2, h.factor_le ha (fit (live ht) h6).2.2.1]; /-> ⊢ … * (… * val (I.y_unit (y_src t) a) * val (I.y_lgFactor (y_expo t * I.zN + a))) ≤ … * pw (↑(I.y_unit t a) - 16385) -/ logs

include hp

lemma big_le (hs : s < I.y_rows (y_src t)) : |I.number (y_src t) p a s * I.ratio t a| ≤ val (I.y_big t a) := by
  grw [abs_mul, ((h.number_le (src_live ht) ha (fit (live ht) h6).2.1).1 p (probes_src (live ht) ▸ hp)).abs_le hs, h.ratio_le ht ha h6]

lemma V_left (hs : s < I.y_rows (y_src t)) (hk : k < 3 ∧ (y_kind t = 5 → k < 2)) :
    |left (I.number (y_src t) p a s * I.ratio t a) (I.dV t p a s) (k + 1)| ≤ 0.51 * half (22 * k) := by
  obtain ⟨_, y, f, -⟩ := fit (live ht) h6
  --> left✝ : y_src t < t;  y : y_kind (y_src t) ≠ 5;  f : y_expo t < 9
  have := (h.reads ht h6).2.1
  --> this : 2 * I.zN ≤ I.y_count (12 * t + 1)
  obtain ⟨z, b⟩ := ((h.reads ht h6).2.2 a ha).imp_right le_self_add.trans
  --> z : 0 < I.y_shift t a (I.y_unit (y_src t) a) (I.y_unit t a)
  --> b : I.y_big t a ≤ 16384 + 64 * if y_kind t = 5 then 52 else 29
  have m (j) (hj : j < 2) : I.y_cell (12 * t + 1) (2 * a + j) = y_shifted j (I.y_high (y_expo t * I.zN + a)) (I.y_low (y_expo t * I.zN + a))
      (y_mant (I.y_unit (y_src t) a)) (y_mant (I.y_unit t a)) (I.y_shift t a (I.y_unit (y_src t) a) (I.y_unit t a) - 1) := by
    obtain ⟨pos, hq, e⟩ := h.cell_eq ht (k := 1) (l := 2 * a + j) (by omega)
    --> pos : ℕ;  hq : pos = 64 * I.y_page (12 * t + 1) + (2 * a + j)
    --> e : I.y_cell (12 * t + 1) (2 * a + j) = if 1 = 0 then I.y_units pos t (2 * a + j) else if 1 = 1 then I.y_multiplier pos t ((2 * a + j) % 2) ((2 * a + j) / 2) else if 1 < 8 then I.y_pack pos t (12 * t + 1) (2 * a + j) else if 1 = 8 then I.y_sums pos t (2 * a + j) else if 1 < 11 then I.y_word pos t (10 - 1) (2 * a + j) else I.y_magnitude pos t (2 * a + j)
    replace hq := le_self_add.trans hq.ge
    --> hq : 64 * I.y_page (12 * t + 1) ≤ pos
    simpa only [one_ne_zero, if_true, if_false, mul_comm a 2 ▸ index hj a, y_multiplier, h.code_eq ht ha hq, h.code_eq (src_live ht) ha hq] using e
  have l := shifted_le (e := I.y_unit (y_src t) a) (k := I.y_unit t a) (I.y_shift t a (I.y_unit (y_src t) a) (I.y_unit t a) - 1) (h.all4.2.2.1 (y_expo t * I.zN + a) (by grw [Nat.le_of_lt_succ f]; /-> ⊢ 8 * I.zN + a < 9 * I.zN -/ omega))
  simp only [← m 0 two_pos, ← m 1 one_lt_two, add_zero] at l
  rw [show I.y_lifted _ * _ * _ = I.ratio t a from ?_] at l
  --> l : |I.ratio t a - ↑(I.y_cell (12 * t + 1) (2 * a) % 1152921504606846976 * 1152921504606846976 + I.y_cell (12 * t + 1) (2 * a + 1) % 1152921504606846976) * half 120| ≤ |I.ratio t a| * half 82 + half 120
  · refine digits (I.lo_lt ..) hk.1 ?_
    --> ⊢ |I.number (y_src t) p a s * I.ratio t a - (↑(I.y_cell (12 * y_src t + 10) (I.y_index (y_src t) s a p)) - 1152921504606846976 + ↑(I.lo (y_src t) p a s) / 1073741824) * (↑(I.y_cell (12 * t + 1) (2 * a) % 1152921504606846976 * 1152921504606846976 + I.y_cell (12 * t + 1) (2 * a + 1) % 1152921504606846976) * half 120)| ≤ half (22 * k + 7)
    grw [← number, ← mul_sub, abs_mul, l, mul_add, ← mul_assoc, ← abs_mul, h.big_le ht hp ha h6 hs, ((h.number_le (src_live ht) ha y).1 p (probes_src (live ht) ▸ hp)).abs_le hs]
    --> ⊢ val (I.y_big t a) * half 82 + pw ↑(I.y_cell (12 * y_src t + 11) a) * half 120 ≤ half (22 * k + 7)
    have := (h.writes (src_live ht) y).2.2 a ha
    --> this : I.y_cell (12 * y_src t + 11) a ≤ 64 * if y_kind (y_src t) = 6 then 58 else 63
    exact (add_le_add (b := half (22 * k + 8)) (d := half (22 * k + 8)) (by split at b <;> logs) (by split at this <;> logs)).trans_eq (by unfold half; /-> ⊢ (1 / 2) ^ (22 * k + 8) + (1 / 2) ^ (22 * k + 8) = (1 / 2) ^ (22 * k + 7) -/ ring)
  --> ⊢ I.y_lifted (y_expo t * I.zN + a) * (↑(y_mant (I.y_unit (y_src t) a)) / ↑(y_mant (I.y_unit t a))) * half (I.y_shift t a (I.y_unit (y_src t) a) (I.y_unit t a) - 1 + 89) = I.ratio t a
  simp only [y_lifted, index ha, ratio, U, y_real2, add_zero, y_shift] at z ⊢
  --> z : 0 < 345 + I.y_unit t a / 64 + I.y_unitExp (y_kind (y_src t)) a - (90 + I.y_point (y_expo t * I.zN + a) + I.y_unit (y_src t) a / 64)
  --> ⊢ (long)
  generalize I.y_unit (y_src t) a = x, I.y_unit t a = y, I.y_point _ = p, I.y_unitExp _ a = u at z ⊢
  --> hp : p✝ < I.y_probes t;  x y u : ℕ;  z : 0 < 345 + y / 64 + u - (90 + p + x / 64)
  --> ⊢ I.y_factor (y_expo t) a * half p / half 343 * (↑(y_mant x) / ↑(y_mant y)) * half (345 + y / 64 + u - (90 + p + x / 64) - 1 + 89) = half u * (↑(y_mant x) * 2 ^ (x / 64) * half 265) * I.y_factor (y_expo t) a / (↑(y_mant y) * 2 ^ (y / 64) * half 265)
  clear * - z
  obtain ⟨d, e, l⟩ : ∃ d, 345 + y / 64 + u - (90 + p + x / 64) - 1 + 89 = d ∧ d + p + x / 64 = 343 + y / 64 + u := ⟨_, rfl, by omega⟩
  replace l := congrArg half l
  --> l : half (d + p + x / 64) = half (343 + y / 64 + u)
  simp only [e, half_add, ← inv_eq_iff_eq_inv.2 (half_eq _)] at l ⊢
  --> l : half d * half p * half (x / 64) = half 343 * half (y / 64) * half u
  --> ⊢ … * half d = half u * (↑(y_mant x) * (half (x / 64))⁻¹ * half 265) * I.y_factor (y_expo t) a / (↑(y_mant y) * (half (y / 64))⁻¹ * half 265)
  field_simp [(half_pos _).ne']
  --> ⊢ I.y_factor (y_expo t) a * half p * ↑(y_mant x) * half d * half (x / 64) / ↑(y_mant y) = I.y_factor (y_expo t) a * half 343 * ↑(y_mant x) * half u * half (y / 64) / ↑(y_mant y)
  linear_combination I.y_factor (y_expo t) a * y_mant x / y_mant y * l

omit ha in
lemma dig_eq (hq : 64 * I.y_page (12 * t + 2) ≤ pos) (hb : b < I.zN ∧ s < I.y_rows (y_src t)) (k) : I.y_dig pos t k s b p = I.dN t p b s k := by
  obtain ⟨_, y, -⟩ := fit (live ht) h6
  --> left✝ : y_src t < t;  y : y_kind (y_src t) ≠ 5
  have := (h.reads ht h6).2.1
  --> this : 2 * I.zN ≤ I.y_count (12 * t + 1)
  have i := (index_lt (a := b) hb.2 (probes_src (live ht) ▸ hp) hb.1).trans_le (h.writes (src_live ht) y).1
  --> i : I.y_index (y_src t) s b p < I.y_count (12 * y_src t + 10)
  simp only [y_dig, y_get, dN, lo, add_assoc]
  rw [h.get_eq hq i, h.get_eq hq (l := 2 * b) (by omega), h.get_eq hq (l := 2 * b + 1) (by omega)]
  split_ifs with e
  --> e : I.y_index (y_src t) s b p < I.y_count (12 * y_src t + 9)  ⊢ (long)
  exacts [by rw [h.get_eq hq e], rfl]

end

section
variable (hm : y_kind t < 5) (hq : 64 * I.y_page (12 * t + 9) ≤ pos)
include hm hp

lemma V_digits (hs : s < I.y_rows (y_src t)) : Digits (I.number (y_src t) p a s * I.ratio t a) (I.dV t p a s) := fun _ _ => h.V_left ht hp ha (by omega) hs (by omega)

lemma L_le (hs : s < I.y_rows (y_src t)) (hk : k < 3) : let x := |I.number (y_src t) p a s * I.ratio t a| * 2 ^ (22 * I.y_late t a)
    x ≤ val (I.y_top t a) ∧ |(I.dL t p a s k : ℝ)| ≤ x + 2139096 ∧ |I.dL t p a s k| ≤ 𝐎 := by
  intro x
  --> x : ℝ  ⊢ x ≤ val (I.y_top t a) ∧ |↑(I.dL t p a s k)| ≤ x + 2139096 ∧ |I.dL t p a s k| ≤ 536870912
  have d : |(I.dL t p a s k : ℝ)| ≤ max _ (x + _) := (h.V_digits ht hp ha hm hs).fold_le (I.late_lt t a) hk
  --> d : |↑(I.dL t p a s k)| ≤ max 2139096 (x + 0.51)
  have l : x ≤ val (I.y_top t a) := by unfold x y_top; grw [h.big_le ht hp ha (by omega) hs]; /-> ⊢ val (I.y_big t a) * 2 ^ (22 * I.y_late t a) ≤ val (I.y_big t a + 1408 * I.y_late t a) -/ logs
  have := if_neg hm.ne ▸ ((h.reads ht (by omega)).2.2 _ ha).2
  --> this : I.y_top t a ≤ 16384 + 64 * 29
  refine ⟨l, d.trans (max_le (le_add_of_nonneg_left (by positivity)) (by norm_num)), Int.le_of_lt_add_one ?_⟩
  --> ⊢ |I.dL t p a s k| < 536870912 + 1
  rify; grw [d, l.trans (c := 2 ^ 29) (by logs)]; /-> ⊢ max 2139096 (2 ^ 29 + 0.51) < 536870912 + 1 -/ norm_num

include hs in
lemma inner_lt (k) (hj : j < 3) : |I.inner t p a s k j| < 𝐘 := by
  by_cases n : I.y_cutOf t k a j = 0; simp [inner_zero n]
  --> n : ¬I.y_cutOf t k a j = 0
  have := (ite_ne_right_iff.1 n).1
  --> this : 3 * k + j < 8
  obtain ⟨-, -, -, -, z, -, r, l⟩ := h.dots ht hm
  --> z : y_kind t < 2 ∧ y_first t ≠ 1 ∨ I.zN ≤ I.y_split t
  --> r : 16 * I.y_rowNorm (y_kind t) * (y_up (I.y_room (y_kind t)) + I.y_slack (if y_kind t < 2 then I.zN else I.y_rows (y_src t))) < 576460752303423488
  --> l : if y_kind t < 2 then ∑ b ∈ range I.zN, y_up (I.y_top t b - 16384) ^ 2 ≤ y_up (I.y_room (y_kind t)) ^ 2 else ∀ b < I.zN, I.y_big t b + I.y_ones (y_src t) ≤ 16384 + I.y_room (y_kind t)
  have c {e} he := have c := h.col_lt (t := t) (e := e) ha he s; h.L_le (k := k) ht hp c.1 hm c.2 (by omega)
  --> c : ∀ {e : ℕ}, e < I.width t → have x := |I.number (y_src t) p (col t a e) (I.row t s e) * I.ratio t (col t a e)| * 2 ^ (22 * I.y_late t (col t a e)); x ≤ val (I.y_top t (col t a e)) ∧ |↑(I.dL t p (col t a e) (I.row t s e) k)| ≤ x + 2139096 ∧ |I.dL t p (col t a e) (I.row t s e) k| ≤ 536870912
  refine lt_of_le_of_lt (mod_cast ((Bd.of (h.M_le ht ha hm hs hj n).1).mul (.of ((Le.add (a := y_up (I.y_room (y_kind t))) ?_
    (.const (r := y_up (2 * y_quarter (I.width t))) (by simp) (by grw [← le_up, le_quarter (I.width t)]; logs) (abs_nonneg _) fun _ _ => le_rfl)).mono
    (b := (y_up (I.y_room (y_kind t)) + I.y_slack (I.width t) : ℕ)) (fun _ he => (c he).2.1.trans (le_abs_self _)) (by simp [y_slack, mul_comm])))).sum_le) (Nat.cast_lt.2 r)
  --> ⊢ Le 2 (I.width t) (fun x => |I.number (y_src t) p (col t a x) (I.row t s x) * I.ratio t (col t a x)| * 2 ^ (22 * I.y_late t (col t a x))) ↑(y_up (I.y_room (y_kind t)))
  clear r
  have h6 := Nat.lt_succ_of_lt hm
  --> h6 : y_kind t < Nat.succ 5
  split_ifs at l with m <;> simp only [width, col, Plan.row, m, if_true, if_false] at c ⊢
  --> m : y_kind t < 2
  --> l : ∑ b ∈ range I.zN, y_up (I.y_top t b - 16384) ^ 2 ≤ y_up (I.y_room (y_kind t)) ^ 2
  --> c : ∀ {e : ℕ}, e < I.zN → |I.number (y_src t) p e (min s (I.y_rows (y_src t) - 1)) * I.ratio t e| * 2 ^ (22 * I.y_late t e) ≤ val (I.y_top t e) ∧ |↑(I.dL t p e (min s (I.y_rows (y_src t) - 1)) k)| ≤ |I.number (y_src t) p e (min s (I.y_rows (y_src t) - 1)) * I.ratio t e| * 2 ^ (22 * I.y_late t e) + 2139096 ∧ |I.dL t p e (min s (I.y_rows (y_src t) - 1)) k| ≤ 536870912
  --> ⊢ Le 2 I.zN (fun x => |I.number (y_src t) p x (min s (I.y_rows (y_src t) - 1)) * I.ratio t x| * 2 ^ (22 * I.y_late t x)) ↑(y_up (I.y_room (y_kind t)))
  · refine .mono (f := fun b => y_up (I.y_top t b - 16384)) (le_iff.2 ⟨by simp, mod_cast l⟩) (fun e he => ?_) le_rfl
    --> e : ℕ;  he : e < I.zN
    --> ⊢ ||I.number (y_src t) p e (min s (I.y_rows (y_src t) - 1)) * I.ratio t e| * 2 ^ (22 * I.y_late t e)| ≤ |↑(y_up (I.y_top t e - 16384))|
    grw [abs_of_nonneg (by positivity), (c he).1, Nat.abs_cast, ← le_up]; /-> ⊢ val (I.y_top t e) ≤ pw ↑(I.y_top t e - 16384) -/ logs
  --> m : ¬y_kind t < 2;  l : ∀ b < I.zN, I.y_big t b + I.y_ones (y_src t) ≤ 16384 + I.y_room (y_kind t)
  --> c : ∀ {e : ℕ}, e < I.y_rows (y_src t) → |I.number (y_src t) p a e * I.ratio t a| * 2 ^ (22 * I.y_late t a) ≤ val (I.y_top t a) ∧ |↑(I.dL t p a e k)| ≤ |I.number (y_src t) p a e * I.ratio t a| * 2 ^ (22 * I.y_late t a) + 2139096 ∧ |I.dL t p a e k| ≤ 536870912
  --> ⊢ Le 2 (I.y_rows (y_src t)) (fun x => |I.number (y_src t) p a x * I.ratio t a| * 2 ^ (22 * I.y_late t a)) ↑(y_up (I.y_room (y_kind t)))
  refine (((h.number_le (src_live ht) ha (fit (live ht) h6).2.1).1 p (probes_src (live ht) ▸ hp)).scale (g := fun _ => I.ratio t a) (fun _ _ => le_rfl) (abs_nonneg _) |>.change (by simp)).two.mono
    (by simp [show I.y_late t a = 0 from if_neg (by omega)]) ?_
  --> ⊢ pw ↑(I.y_cell (12 * y_src t + 11) a) * |I.ratio t a| * pw ↑(y_quarter (I.y_rows (y_src t)) * (2 - 1)) ≤ ↑(y_up (I.y_room (y_kind t)))
  have := l a ha
  --> this : I.y_big t a + I.y_ones (y_src t) ≤ 16384 + I.y_room (y_kind t)
  grw [h.ratio_le ht ha h6, ← le_up, ← y_ones]; /-> ⊢ val (I.y_big t a) * pw ↑(I.y_ones (y_src t) * (2 - 1)) ≤ pw ↑(I.y_room (y_kind t)) -/ logs

include hq

lemma V_stored {y} (hk : k < 3) (hr : r = 12 * t + (2 + 2 * k + I.side t a s)) (hb : b ≤ I.y_line r) (hw : ¬y_kind t < 2 → 16 * b ≤ I.y_rows (y_src t))
    (hc : (if y_kind t < 2 then I.y_rows (y_src t) else a + 1) * I.y_probes t * (8 * I.y_line r) ≤ I.y_count r)
    (hy : y = 8 * I.y_page r + (I.row t s a * I.y_probes t + p) * I.y_line r) :
    Checks (I.y_old pos) (I.y_old pos) y (64 * I.y_page (12 * t + 8) - 8 * I.y_page (12 * t + 2) + y) b ∧ ∀ l < 16 * b, let e := I.pick t a s l
      let x := if e < I.width t then I.dL t p (col t a e) (I.row t s e) k else 0
      digit (I.y_old pos) y l = x ∧ |x| ≤ 𝐎 := by
  generalize hx : _ * I.y_probes t + p = x at hy
  --> x : ℕ;  hx : I.row t s a * I.y_probes t + p = x;  hy : y = 8 * I.y_page r + x * I.y_line r
  replace hc : (x + 1) * (8 * I.y_line r) ≤ _ := hc.trans' <| Nat.mul_le_mul_right _ <| by
    --> ⊢ x + 1 ≤ (if y_kind t < 2 then I.y_rows (y_src t) else a + 1) * I.y_probes t
    grw [← hx, add_assoc, Nat.add_one_le_of_lt hp, ← add_one_mul, Plan.row]
    --> ⊢ ((if y_kind t < 2 then min s (I.y_rows (y_src t) - 1) else a) + 1) * I.y_probes t ≤ …
    have := h.rows_pos (y_src t)
    --> this : 0 < I.y_rows (y_src t)
    gcongr; /-> ⊢ … + 1 ≤ if y_kind t < 2 then I.y_rows (y_src t) else a + 1 -/ split <;> omega
  --> hc : (x + 1) * (8 * I.y_line r) ≤ I.y_count r
  rw [add_mul, mul_left_comm] at hc
  --> hc : 8 * (x * I.y_line r) + 1 * (8 * I.y_line r) ≤ I.y_count r
  have v : I.side t a s < 2 := by rw [side]; split; /-> h✝ : y_kind t = 0  ⊢ I.y_side (s / 16) a < 2 -/ exacts [I.side_lt .., two_pos]
  have p2 : I.y_page (12 * t + 2) ≤ I.y_page r := (em (r = 12 * t + 2)).elim (· ▸ le_rfl) fun _ => by have := h.page_le (12 * t + 2) r; /-> x✝ : ¬r = 12 * t + 2;  this : 64 * I.y_page (12 * t + 2) + I.y_count (12 * t + 2) ≤ 64 * I.y_page r  ⊢ I.y_page (12 * t + 2) ≤ I.y_page r -/ omega
  have p5 := h.page_le r (12 * t + 8)
  --> p5 : 64 * I.y_page r + I.y_count r ≤ 64 * I.y_page (12 * t + 8)
  have p6 := h.page_le (12 * t + 8) (12 * t + 9)
  --> p6 : 64 * I.y_page (12 * t + 8) + I.y_count (12 * t + 8) ≤ 64 * I.y_page (12 * t + 9)
  have c5 := (h.dots ht hm).1
  --> c5 : 8 * I.y_page (12 * t + 8) < 8 * I.y_page (12 * t + 2) + I.y_count (12 * t + 8)
  constructor
  --> ⊢ Checks (I.y_old pos) (I.y_old pos) y (64 * I.y_page (12 * t + 8) - 8 * I.y_page (12 * t + 2) + y) b
  · refine .of fun l hl => ?_
    --> l : ℕ;  hl : l < b
    --> ⊢ I.y_old pos (… + y + (l + 1)) = (I.y_old pos (64 * I.y_page (12 * t + 8) - 8 * I.y_page (12 * t + 2) + y + l) + check (I.y_old pos) (y + l)) % 1152921504606846976
    obtain ⟨z, hz⟩ := exists_add_of_le (show 8 * I.y_page (12 * t + 2) ≤ y by omega)
    --> z : ℕ;  hz : y = 8 * I.y_page (12 * t + 2) + z
    obtain ⟨q, _, e⟩ := h.cell_eq ht (k := 8) (l := z + (l + 1)) (by omega)
    --> q : ℕ;  left✝ : q = 64 * I.y_page (12 * t + 8) + (z + (l + 1))
    --> e : I.y_cell (12 * t + 8) (z + (l + 1)) = if 8 = 0 then I.y_units q t (z + (l + 1)) else if 8 = 1 then I.y_multiplier q t ((z + (l + 1)) % 2) ((z + (l + 1)) / 2) else if 8 < 8 then I.y_pack q t (12 * t + 8) (z + (l + 1)) else if 8 = 8 then I.y_sums q t (z + (l + 1)) else if 8 < 11 then I.y_word q t (10 - 8) (z + (l + 1)) else I.y_magnitude q t (z + (l + 1))
    rw [show 64 * I.y_page (12 * t + 8) - 8 * I.y_page (12 * t + 2) + y = 64 * I.y_page (12 * t + 8) + z by omega, add_assoc, h.get_eq hq (by omega), add_assoc]
    --> ⊢ I.y_cell (12 * t + 8) (z + (l + 1)) = (I.y_old pos (64 * I.y_page (12 * t + 8) + (z + l)) + check (I.y_old pos) (y + l)) % 1152921504606846976
    refine e.trans (show (I.y_old q (_ + (z + l)) + check (I.y_old q) (_ + (z + l))) % 𝐌 = _ from ?_)
    --> ⊢ (I.y_old q … + check (I.y_old q) (8 * I.y_page (12 * t + 2) + (z + l))) % 1152921504606846976 = (I.y_old pos (64 * I.y_page (12 * t + 8) + (z + l)) + check (I.y_old pos) (y + l)) % 1152921504606846976
    have o (q) (hq : 64 * I.y_page (12 * t + 8) ≤ q := by omega) : check (I.y_old q) (y + l) = check I.y_tape (y + l) := by
      have o (k) (hk : k < 8) := @old_eq I (8 * (y + l) + k) q (by omega)
      --> o : ∀ k < 8, I.y_old q (8 * (y + l) + k) = I.y_tape (8 * (y + l) + k)
      simp only [check, o, add_zero (8 * (y + l)) ▸ o 0, Nat.reduceLT]
    rw [old_eq (by omega), old_eq (by omega), ← add_assoc (8 * _), ← hz, o q, o pos]
  --> ⊢ ∀ l < 16 * b, let e := I.pick t a s l; let x := if e < I.width t then I.dL t p (col t a e) (I.row t s e) k else 0; digit (I.y_old pos) y l = x ∧ |x| ≤ 536870912
  have L (e) : |if e < I.width t then I.dL t p (col t a e) (I.row t s e) k else 0| ≤ 𝐎 := by
    split; swap; /-> h✝ : ¬e < I.width t  ⊢ |0| ≤ 536870912 -/ simp
    --> h✝ : e < I.width t  ⊢ |I.dL t p (col t a e) (I.row t s e) k| ≤ 536870912
    obtain ⟨x, y⟩ := h.col_lt ha ‹_› s
    --> hx : I.row t s a * I.y_probes t + p = x✝;  hy : y✝ = 8 * I.y_page r + x✝ * I.y_line r
    --> hc : 8 * (x✝ * I.y_line r) + 1 * (8 * I.y_line r) ≤ I.y_count r;  x : col t a e < I.zN
    --> y : I.row t s e < I.y_rows (y_src t)
    exact (h.L_le ht hp x hm y hk).2.2
  refine fun l hl => ⟨digit_pack _ (fun l _ => L (I.pick t a s l)) (fun w hl => ?_) l hl, L _⟩
  --> l : ℕ;  hl✝ : l < 16 * b;  w : ℕ;  hl : w < 8 * b
  --> ⊢ ↑(I.y_old pos (8 * y + w)) = ((if I.pick t a s (2 * w) < I.width t then I.dL t p (col t a (I.pick t a s (2 * w))) (I.row t s (I.pick t a s (2 * w))) k else 0) + 536870912) * 4294967296 + ((if I.pick t a s (2 * w + 1) < I.width t then I.dL t p (col t a (I.pick t a s (2 * w + 1))) (I.row t s (I.pick t a s (2 * w + 1))) k else 0) + 536870912)
  have i : x * (8 * I.y_line r) + w < I.y_count r := by rw [mul_left_comm]; /-> ⊢ 8 * (x * I.y_line r) + w < I.y_count r -/ omega
  obtain ⟨q, eq, e⟩ := h.cell_eq ht (i.trans_eq (congrArg _ hr))
  --> q : ℕ;  eq : q = 64 * I.y_page (12 * t + (2 + 2 * k + I.side t a s)) + (x * (8 * I.y_line r) + w)
  rw [← hr] at e eq
  --> eq : q = 64 * I.y_page r + (x * (8 * I.y_line r) + w)
  rw [show 8 * y + w = 64 * I.y_page r + (x * (8 * I.y_line r) + w) by rw [hy]; ring, h.get_eq hq i, e, if_neg (by omega), if_neg (by omega), if_pos (by omega)]
  --> ⊢ ↑(I.y_pack q t r (x * (8 * I.y_line r) + w)) = …
  unfold y_pack
  extract_lets n u lane
  --> n u : ℕ;  lane : ℕ → ℕ
  --> ⊢ ↑(4294967296 * lane (2 * ((x * (8 * I.y_line r) + w) % n)) + lane (2 * ((x * (8 * I.y_line r) + w) % n) + 1)) = …
  suffices ∀ l < 16 * b, (lane l - 𝐎 : ℤ) = let e := I.pick t a s l; if e < I.width t then I.dL t p (col t a e) (I.row t s e) k else 0 by
    --> this : ∀ l < 16 * b, ↑(lane l) - 536870912 = let e := I.pick t a s l; if e < I.width t then I.dL t p (col t a e) (I.row t s e) k else 0
    rw [← this _ (by omega), ← this _ (by omega), (index (show w < n by omega) x).2]; push_cast; /-> ⊢ 4294967296 * ↑(lane (2 * w)) + ↑(lane (2 * w + 1)) = (↑(lane (2 * w)) - 536870912 + 536870912) * 4294967296 + (↑(lane (2 * w + 1)) - 536870912 + 536870912) -/ ring
  intro l _
  --> hl✝ : l✝ < 16 * b
  have d (e) (he : e < I.width t) : I.y_fold q t k (I.row t s e) (col t a e) p - 𝐎 = I.dL t p (col t a e) (I.row t s e) k := by
    simp only [y_fold, h.dig_eq (pos := q) ht hp (by omega) (by omega) (h.col_lt ha he s)]; /-> ⊢ ↑(if k < I.y_late t (col t a e) then 536870912 else (I.dN t p (col t a e) (I.row t s e) k + if k * I.y_late t (col t a e) = 1 then I.dN t p (col t a e) (I.row t s e) 0 % 1024 * 4194304 else 0) % 4294967296) - 536870912 = … -/ exact digitOf_mod (if_pos he ▸ L e :)
  simp only [lane, u, n, index (show w < 8 * I.y_line r by omega), ← hx, index hp, show r % 2 = I.side t a s ∧ r % 12 / 2 - 1 = k by omega]
  obtain m | m | m : y_kind t = 0 ∨ y_kind t = 1 ∨ ¬y_kind t < 2 ∧ y_kind t ≠ 0 ∧ y_kind t ≠ 1 ∧ l < I.y_rows (y_src t) := by omega
  all_goals
    simp only [pick, width, col, Plan.row, m, Nat.reduceLT, one_ne_zero, if_true, if_false, ha] at d ⊢
    simp +contextual only [Nat.cast_ite, ite_sub, d, m, Nat.cast_ofNat, sub_self]

include hs

lemma total_eq (o n) (hn : o + n ≤ 8) : I.y_total pos t o n s a p = tot (I.slot t p a s) o n := by
  let P (k j c) := (if y_kind t = 1 then I.y_productF else I.y_productW) pos t k j c s a (I.side t a s) (I.y_sheet (y_kind t) a) (I.row t s a * I.y_probes t + p)
  suffices ∀ l < 8, let c := I.y_cuts (8 * (t * I.zN + a) + l); I.slot t p a s l = if c = 0 then 𝐘 else P (l / 3) (l % 3) c by
    --> this : ∀ l < 8, let c := I.y_cuts (8 * (t * I.zN + a) + l); I.slot t p a s l = if c = 0 then 576460752303423488 else P (l / 3) (l % 3) c
    rw [tot, sum_eq fun l hl => by rw [this _ (by omega), apply_ite (y_lower · _), lower_zero], y_total]
    --> ⊢ (if y_kind t = 1 then I.y_totalF pos t o n s a p else I.y_totalW pos t o n s a p) = 576460752303423488 * (8 - n) + ∑ s ∈ range n, if I.y_cuts (8 * (t * I.zN + a) + (o + s)) = 0 then 576460752303423488 else y_lower (P ((o + s) / 3) ((o + s) % 3) (I.y_cuts (8 * (t * I.zN + a) + (o + s)))) ((o + s) / 3 + (o + s) % 3 - o)
    unfold P
    --> ⊢ … = 576460752303423488 * (8 - n) + ∑ s_1 ∈ range n, if I.y_cuts (8 * (t * I.zN + a) + (o + s_1)) = 0 then 576460752303423488 else y_lower ((if y_kind t = 1 then I.y_productF else I.y_productW) pos t ((o + s_1) / 3) ((o + s_1) % 3) (I.y_cuts (8 * (t * I.zN + a) + (o + s_1))) s a (I.side t a s) (I.y_sheet (y_kind t) a) (I.row t s a * I.y_probes t + p)) ((o + s_1) / 3 + (o + s_1) % 3 - o)
    split; rw [side, if_neg (c := _ = 0) (by omega)]
    --> h✝ : y_kind t = 1
    --> ⊢ I.y_totalF pos t o n s a p = 576460752303423488 * (8 - n) + ∑ x ∈ range n, if I.y_cuts (8 * (t * I.zN + a) + (o + x)) = 0 then 576460752303423488 else y_lower (I.y_productF pos t ((o + x) / 3) ((o + x) % 3) (I.y_cuts (8 * (t * I.zN + a) + (o + x))) s a 0 (I.y_sheet (y_kind t) a) (I.row t s a * I.y_probes t + p)) ((o + x) / 3 + (o + x) % 3 - o)
    all_goals rfl
  intro l hl
  --> l : ℕ;  hl : l < 8
  rw [show I.y_cuts _ = I.y_cutOf t (l / 3) a (l % 3) by rw [y_cutOf, Nat.div_add_mod, if_pos hl], slot]
  --> ⊢ let c := I.y_cutOf t (l / 3) a (l % 3); (576460752303423488 + I.inner t p a s (l / 3) (l % 3)).toNat = …
  obtain ⟨hk, hj⟩ : l / 3 < 3 ∧ l % 3 < 3 := by omega
  generalize l / 3 = k, l % 3 = j at hk hj ⊢
  --> k j : ℕ;  hk : k < 3;  hj : j < 3
  --> ⊢ let c := I.y_cutOf t k a j; (576460752303423488 + I.inner t p a s k j).toNat = if c = 0 then 576460752303423488 else P k j c
  clear hl hn
  intro c
  --> c : ℕ
  --> ⊢ (576460752303423488 + I.inner t p a s k j).toNat = if c = 0 then 576460752303423488 else P k j c
  split <;> rename_i n; rw [inner_zero n]; /-> n : c = 0  ⊢ (576460752303423488 + 0).toNat = 576460752303423488 -/ rfl
  --> n : ¬c = 0  ⊢ (576460752303423488 + I.inner t p a s k j).toNat = P k j c
  obtain ⟨-, -, sp, f⟩ := h.cut ht ha hm k hj n
  --> sp : I.Span t a j (I.y_cutOf t k a j)
  --> f : ∀ v ≤ 1 - y_kind t, have r := 12 * t + (2 + 2 * k + v); (if y_kind t = 0 then I.y_blocks v (I.y_cutOf t k a j) else I.y_cutOf t k a j) ≤ I.y_line r ∧ (if y_kind t < 2 then I.y_rows (y_src t) else a + 1) * I.y_probes t * (8 * I.y_line r) ≤ I.y_count r
  have v := I.side_lt a (s / 16)
  --> v : I.y_side (s / 16) a < 2
  obtain ⟨l, cnt⟩ := f (I.side t a s) (by rw [side]; /-> ⊢ (if y_kind t = 0 then I.y_side (s / 16) a else 0) ≤ 1 - y_kind t -/ split <;> omega)
  --> l : (if y_kind t = 0 then I.y_blocks (I.side t a s) (I.y_cutOf t k a j) else I.y_cutOf t k a j) ≤ I.y_line (12 * t + (2 + 2 * k + I.side t a s))
  --> cnt : (if y_kind t < 2 then I.y_rows (y_src t) else a + 1) * I.y_probes t * (8 * I.y_line (12 * t + (2 + 2 * k + I.side t a s))) ≤ I.y_count (12 * t + (2 + 2 * k + I.side t a s))
  have w := (h.dots ht hm).2.2.2.1
  --> w : (if y_kind t < 2 then I.zN else I.y_rows (y_src t)) ≤ 5488
  have g := h.sums.len_le ha
  --> g : I.inLen a ≤ I.inG
  have e := h.reindex (s := s) (c := c) (x := fun e => I.dL t p (col t a e) (I.row t s e) k) ht ha hm hj n le_rfl (.inl rfl)
  --> e : (∑ l ∈ range (16 * I.rowLen t a s j c), if I.pick t a s l < I.width t then I.dM (y_kind t) a s (I.pick t a s l) j * I.dL t p (col t a (I.pick t a s l)) (I.row t s (I.pick t a s l)) k else 0) = ∑ e ∈ range (I.width t), I.dK t k a s e j * I.dL t p (col t a e) (I.row t s e) k
  have hx := (h.M_le ht ha hm hs hj n).2 c le_rfl
  --> hx : ∀ l < 16 * I.rowLen t a s j c, have x := if I.pick t a s l < I.width t then I.dM (y_kind t) a s (I.pick t a s l) j else 0; have v := I.y_item (I.y_sheet (y_kind t) a) (s / 16) j; (if y_kind t = 1 then digit I.zF (I.zRep s * I.zSlice + I.zStart (5 * a + j)) l else digit I.y_W (16 * I.y_start v + s % 16 * I.y_len v) l) = x ∧ |x| ≤ 536870912
  have hb : let b := I.rowLen t a s j c; b ≤ (if y_kind t = 0 then I.y_blocks (I.side t a s) c else c) ∧ b ≤ 343 ∧ (¬y_kind t < 2 → 16 * b ≤ I.y_rows (y_src t)) := by
    by_cases m : y_kind t = 0 <;> simp only [Span, rowLen, side, m, two_pos, if_true, if_false, zN] at sp w ⊢
    swap; /-> sp : if y_kind t < 2 then I.y_cutOf t k a j ≤ I.inLen a ∧ I.y_cutOf t k a j ≤ if y_kind t = 1 then I.zEnd (5 * a + j) else I.y_most (6 * a + j) else 16 * I.y_cutOf t k a j = I.y_rows (y_src t);  w : (if y_kind t < 2 then 16 * I.inG else I.y_rows (y_src t)) ≤ 5488;  m : ¬y_kind t = 0  ⊢ c ≤ c ∧ c ≤ 343 ∧ (¬y_kind t < 2 → 16 * c ≤ I.y_rows (y_src t)) -/ split_ifs at sp w <;> omega
    --> m : y_kind t = 0
    --> sp : I.y_cutOf t k a j ≤ I.inLen a ∧ I.y_cutOf t k a j ≤ if 0 = 1 then I.zEnd (5 * a + j) else I.y_most (6 * a + j)
    --> w : 16 * I.inG ≤ 5488
    --> ⊢ min (I.y_blocks (I.y_side (s / 16) a) c) (I.y_len (I.y_item (I.y_sheet 0 a) (s / 16) j)) ≤ I.y_blocks (I.y_side (s / 16) a) c ∧ min (I.y_blocks (I.y_side (s / 16) a) c) (I.y_len (I.y_item (I.y_sheet 0 a) (s / 16) j)) ≤ 343 ∧ (¬True → 16 * min (I.y_blocks (I.y_side (s / 16) a) c) (I.y_len (I.y_item (I.y_sheet 0 a) (s / 16) j)) ≤ I.y_rows (y_src t))
    have := h.blocks_le (b := c) v (sp.1.trans g) le_rfl; have := (h.all4.1 _ v).2.1
    --> this✝ : I.y_blocks (I.y_side (s / 16) a) c ≤ I.y_blocks (I.y_side (s / 16) a) I.inG
    --> this : I.y_blocks (I.y_side (s / 16) a) I.inG < 344
    exact ⟨by omega, by omega, nofun⟩
  obtain ⟨cy, hy⟩ := h.V_stored ht hp ha hm hq hk rfl (hb.1.trans l) hb.2.2 cnt rfl
  --> cy : Checks (I.y_old pos) (I.y_old pos) (8 * I.y_page (12 * t + (2 + 2 * k + I.side t a s)) + (I.row t s a * I.y_probes t + p) * I.y_line (12 * t + (2 + 2 * k + I.side t a s))) (64 * I.y_page (12 * t + 8) - 8 * I.y_page (12 * t + 2) + (8 * I.y_page (12 * t + (2 + 2 * k + I.side t a s)) + (I.row t s a * I.y_probes t + p) * I.y_line (12 * t + (2 + 2 * k + I.side t a s)))) (I.rowLen t a s j c)
  --> hy : ∀ l < 16 * I.rowLen t a s j c, have e := I.pick t a s l; have x := if e < I.width t then I.dL t p (col t a e) (I.row t s e) k else 0; digit (I.y_old pos) (8 * I.y_page (12 * t + (2 + 2 * k + I.side t a s)) + (I.row t s a * I.y_probes t + p) * I.y_line (12 * t + (2 + 2 * k + I.side t a s))) l = x ∧ |x| ≤ 536870912
  have i := abs_lt.1 (h.inner_lt ht hp ha hs hm k hj)
  --> i : -576460752303423488 < I.inner t p a s k j ∧ I.inner t p a s k j < 576460752303423488
  have K {X S i} (cx : Checksum X S) hx := Adds.kernel_eq (c := 2882303761517117440) (X := X) (i := i) (k := if I.rowLen t a s j c < 50 then 49 else 343)
    (d := fun i y b => if I.rowLen t a s j c < 50 then loop 7 (dot7 X (I.y_old pos)) i y b else loop 49 (loop 7 (dot7 X (I.y_old pos))) i y b)
    (x := fun l => if I.pick t a s l < I.width t then I.dM (y_kind t) a s (I.pick t a s l) j else 0)
    (by split; exacts [adds7.loop, adds7.loop.loop]) (.all cx) cy (by split; omega; exact hb.2.1) hx hy
  simp only [ite_zero_mul_ite_zero, and_self, e, ← inner.eq_1] at K
  obtain ⟨x, k, l⟩ : ∃ x : ℕ, x = (2882303761517117440 + I.inner t p a s k j) % 𝐌 ∧ P k j c = if I.rowLen t a s j c = 0 then 𝐘 else x := by
    unfold P
    --> ⊢ ∃ x, … ∧ (if y_kind t = 1 then I.y_productF else I.y_productW) pos t k j c s a (I.side t a s) (I.y_sheet (y_kind t) a) (I.row t s a * I.y_probes t + p) = …
    split <;> rename_i m
    --> m : y_kind t = 1
    --> ⊢ ∃ x, … ∧ I.y_productF pos t k j c s a (I.side t a s) (I.y_sheet (y_kind t) a) (I.row t s a * I.y_probes t + p) = …
    · simp only [if_pos m, rowLen, show y_kind t ≠ 0 by omega, if_false] at hx K ⊢
      --> hx : ∀ l < 16 * c, (… = if I.pick t a s l < I.width t then I.dM (y_kind t) a s (I.pick t a s l) j else 0) ∧ |if I.pick t a s l < I.width t then I.dM (y_kind t) a s (I.pick t a s l) j else 0| ≤ 536870912
      --> ⊢ ∃ x, … ∧ … = if c = 0 then 576460752303423488 else x
      exact ⟨_, K h.zFSum hx, rfl⟩
    --> m : ¬y_kind t = 1
    --> ⊢ ∃ x, … ∧ I.y_productW pos t k j c s a (I.side t a s) (I.y_sheet (y_kind t) a) (I.row t s a * I.y_probes t + p) = …
    exact ⟨_, K h.y_WSum (by simpa only [if_neg m] using hx), rfl⟩
  --> ⊢ (576460752303423488 + I.inner t p a s k✝ j).toNat = P k✝ j c
  rw [l]
  --> ⊢ (576460752303423488 + I.inner t p a s k✝ j).toNat = if I.rowLen t a s j c = 0 then 576460752303423488 else x
  split; rw [inner, ← e, ‹I.rowLen t a s j c = 0›]; /-> h✝ : I.rowLen t a s j c = 0  ⊢ (576460752303423488 + ∑ l ∈ range (16 * 0), if I.pick t a s l < I.width t then I.dM (y_kind t) a s (I.pick t a s l) j * I.dL t p (col t a (I.pick t a s l)) (I.row t s (I.pick t a s l)) k✝ else 0).toNat = 576460752303423488 -/ rfl
  --> h✝ : ¬I.rowLen t a s j c = 0  ⊢ (576460752303423488 + I.inner t p a s k✝ j).toNat = x
  clear * - k i; omega

end

include hp hs

omit ha in
lemma word_eq (k o) (hl : I.y_index t s a p < I.y_count (12 * t + k)) (hk : k + o = 10 ∧ o < 2 := by simp) : ∃ pos, 64 * I.y_page (12 * t + k) ≤ pos ∧
    I.y_cell (12 * t + k) (I.y_index t s a p) = if y_kind t < 5 then I.y_output pos t o (I.y_index t s a p) s a p else if y_kind t = 6 then I.y_minus pos t s a p else
      I.y_random (Chance.part I.inDraw (if y_app t = 0 then 0 else if y_app t = 2 then 1 else 2)) (I.y_index t s a p) := by
  obtain ⟨q, hq, e⟩ := h.cell_eq ht hl
  --> q : ℕ;  hq : q = 64 * I.y_page (12 * t + k) + I.y_index t s a p
  --> e : I.y_cell (12 * t + k) (I.y_index t s a p) = if k = 0 then I.y_units q t (I.y_index t s a p) else if k = 1 then I.y_multiplier q t (I.y_index t s a p % 2) (I.y_index t s a p / 2) else if k < 8 then I.y_pack q t (12 * t + k) (I.y_index t s a p) else if k = 8 then I.y_sums q t (I.y_index t s a p) else if k < 11 then I.y_word q t (10 - k) (I.y_index t s a p) else I.y_magnitude q t (I.y_index t s a p)
  refine ⟨q, by omega, ?_⟩
  --> ⊢ … = if y_kind t < 5 then I.y_output q t o (I.y_index t s a p) s a p else if y_kind t = 6 then I.y_minus q t s a p else …
  rw [e, if_neg (by omega), if_neg (by omega), if_neg (by omega), if_neg (by omega), if_pos (by omega), show 10 - k = o by omega]
  --> ⊢ I.y_word q t o (I.y_index t s a p) = …
  simp only [y_word, index_inv hs hp a, apply_ite fun k => I.y_random (Chance.part I.inDraw k) (I.y_index t s a p), y_d0, y_d1, y_d2]

def high (hm : y_kind t ≠ 5) := h.word_eq ht hp hs 10 0 ((index_lt hs hp ha).trans_le (h.writes ht hm).1)

theorem out_le (hm : y_kind t < 5) : |∑ k ∈ range 3, I.app t (I.kept t k) (I.layer t p k) a s - I.out t p a s|
    ≤ 8 * half (if I.y_upto t (a + 1) ≤ I.y_count (12 * t + 9) then 22 else 0) * (half (I.y_unitExp (y_kind t) a) * I.U t a) := by
  have u := mul_pos (half_pos (I.y_unitExp (y_kind t) a)) (I.U_pos t a)
  --> u : 0 < half (I.y_unitExp (y_kind t) a) * I.U t a
  have e (k) : I.app t (I.kept t k) (I.layer t p k) a s = (∑ j ∈ range 3, I.inner t p a s k j * half (22 * j + 22 * k)) * (half (I.y_unitExp (y_kind t) a) * I.U t a) := by
    simp only [app, kept, inner, Int.cast_sum, sum_mul, mul_sum]
    --> ⊢ ∑ x ∈ range (I.width t), ∑ i ∈ range 3, I.layer t p k (col t a x) (I.row t s x) * (↑(I.dK t k a s x i) * half (22 * i) * half (I.y_unitExp (y_kind t) a)) = ∑ x ∈ range 3, ∑ i ∈ range (I.width t), ↑(I.dK t k a s i x * I.dL t p (col t a i) (I.row t s i) k) * half (22 * x + 22 * k) * …
    refine sum_comm.trans (sum_eq fun j _ => sum_eq fun e _ => ?_)
    --> j : ℕ;  x✝¹ : j < 3;  e : ℕ;  x✝ : e < I.width t
    --> ⊢ I.layer t p k (col t a e) (I.row t s e) * (↑(I.dK t k a s e j) * half (22 * j) * half (I.y_unitExp (y_kind t) a)) = ↑(I.dK t k a s e j * I.dL t p (col t a e) (I.row t s e) k) * half (22 * j + 22 * k) * …
    simp +contextual only [layer, U, y_unit, y_unitAt, col, if_false, half_add, Int.cast_mul]; ring
  rw [sum_eq fun k _ => e k, out, if_neg hm.ne, ← sum_mul, ← sub_mul, abs_mul, abs_of_pos u]
  --> ⊢ |∑ i ∈ range 3, ∑ j ∈ range 3, ↑(I.inner t p a s i j) * half (22 * j + 22 * i) - I.number t p a s| * … ≤ 8 * half (if I.y_upto t (a + 1) ≤ I.y_count (12 * t + 9) then 22 else 0) * (half (I.y_unitExp (y_kind t) a) * I.U t a)
  refine mul_le_mul_of_nonneg_right (tot_le (x := I.slot t p a s) (inner_zero rfl) (fun l _ => ?_) ?_) u.le
  --> l : ℕ;  x✝ : l < 8
  --> ⊢ I.slot t p a s l < 1152921504606846976 ∧ ↑(I.slot t p a s l) = 576460752303423488 + I.inner t p a s (l / 3) (l % 3)
  · have := abs_lt.1 (h.inner_lt (j := l % 3) ht hp ha hs hm (l / 3) (by omega))
    --> this : -576460752303423488 < I.inner t p a s (l / 3) (l % 3) ∧ I.inner t p a s (l / 3) (l % 3) < 576460752303423488
    rw [slot]; /-> ⊢ (576460752303423488 + I.inner t p a s (l / 3) (l % 3)).toNat < 1152921504606846976 ∧ ↑(576460752303423488 + I.inner t p a s (l / 3) (l % 3)).toNat = … -/ omega
  --> ⊢ I.y_cell (12 * t + 10) (I.y_index t s a p) = tot (I.slot t p a s) 0 1 + tot (I.slot t p a s) 1 7 / 4194304 - 3458765613332168704 ∧ I.lo t p a s = tot (I.slot t p a s) 1 7 % 4194304 * 256 ∧ … ≤ 22 ∨ I.y_cell (12 * t + 10) (I.y_index t s a p) = tot (I.slot t p a s) 0 8 + 1099511627776 - 3458765613332168704 ∧ I.lo t p a s = 0 ∧ (if I.y_upto t (a + 1) ≤ I.y_count (12 * t + 9) then 22 else 0) = 0
  have n := (h.dots ht hm).2.2.1 a ha
  --> n : I.y_slots (t * I.zN + a) < 9
  have T {pos} (hq o k) (ho : o < 2 ∧ o + k = 8 := by simp) := (h.total_eq (pos := pos) ht hp ha hs hm hq o (I.y_slots (t * I.zN + a) - o) (by omega)).trans <| tot_eq (k := k)
    (fun l _ => by rw [slot, inner_zero (by_contra fun n => (h.cut ht ha hm _ (by omega) n).2.1.not_ge (by omega))]; rfl) (by omega)
  --> T : ∀ {pos : ℕ}, 64 * I.y_page (12 * t + 9) ≤ pos → ∀ (o k : ℕ), autoParam (o < 2 ∧ o + k = 8) out_le._auto_1_12 → I.y_total pos t o (I.y_slots (t * I.zN + a) - o) s a p = tot (I.slot t p a s) o k
  obtain ⟨q, hq, e⟩ := h.high ht hp ha hs hm.ne
  --> q : ℕ;  hq : 64 * I.y_page (12 * t + 10) ≤ q
  --> e : I.y_cell (12 * t + 10) (I.y_index t s a p) = if y_kind t < 5 then I.y_output q t 0 (I.y_index t s a p) s a p else if y_kind t = 6 then I.y_minus q t s a p else I.y_random (Chance.part I.inDraw (if y_app t = 0 then 0 else if y_app t = 2 then 1 else 2)) (I.y_index t s a p)
  have q9 := le_self_add.trans ((h.page_le (12 * t + 9) (12 * t + 10)).trans hq)
  --> q9 : 64 * I.y_page (12 * t + 9) ≤ q
  rw [e, lo, if_pos hm, y_output]
  by_cases l : I.y_index t s a p < I.y_count (12 * t + 9) <;> simp only [l, true_and, if_true, if_false, zero_ne_one]
  --> l : I.y_index t s a p < I.y_count (12 * t + 9)
  --> ⊢ I.y_total q t 0 1 s a p + I.y_get q (12 * t + 9) (I.y_index t s a p) / 4194304 - 3458765613332168704 = … ∧ I.y_cell (12 * t + 9) (I.y_index t s a p) % 4194304 * 256 = … ∧ … ∨ I.y_total q t 0 1 s a p + I.y_get q (12 * t + 9) (I.y_index t s a p) / 4194304 - 3458765613332168704 = … ∧ I.y_cell (12 * t + 9) (I.y_index t s a p) % 4194304 * 256 = 0 ∧ …
  · obtain ⟨_, k, e⟩ := h.word_eq ht hp hs 9 1 l
    --> k : 64 * I.y_page (12 * t + 9) ≤ w✝
    --> e : I.y_cell (12 * t + 9) (I.y_index t s a p) = if y_kind t < 5 then I.y_output w✝ t 1 (I.y_index t s a p) s a p else if y_kind t = 6 then I.y_minus w✝ t s a p else …
    simp only [hm, y_output, one_ne_zero, zero_ne_one, false_and, if_true, if_false, T k 1 7] at e
    --> e : I.y_cell (12 * t + 9) (I.y_index t s a p) = tot (I.slot t p a s) 1 7
    rw [y_get, h.get_eq hq l, e, h.total_eq ht hp ha hs hm q9 0 1 (by simp)]
    --> ⊢ … = tot (I.slot t p a s) 0 1 + tot (I.slot t p a s) 1 7 / 4194304 - 3458765613332168704 ∧ … = tot (I.slot t p a s) 1 7 % 4194304 * 256 ∧ … ∨ tot (I.slot t p a s) 0 1 + tot (I.slot t p a s) 1 7 / 4194304 - 3458765613332168704 = … ∧ tot (I.slot t p a s) 1 7 % 4194304 * 256 = 0 ∧ …
    exact .inl ⟨rfl, rfl, by split <;> simp⟩
  --> l : ¬I.y_index t s a p < I.y_count (12 * t + 9)
  --> ⊢ I.y_total q t 0 (I.y_slots (t * I.zN + a) - 0) s a p + 1099511627776 - 3458765613332168704 = … ∧ 0 = … ∧ … ∨ I.y_total q t 0 (I.y_slots (t * I.zN + a) - 0) s a p + 1099511627776 - 3458765613332168704 = … ∧ …
  exact .inr ⟨by rw [T q9 0 8], if_neg fun e => l ((index_lt hs hp (by simp)).trans_le e)⟩

omit hp ha hs in
lemma number_eq (hm : ¬y_kind t < 5) : I.number t p a s = I.y_cell (12 * t + 10) (I.y_index t s a p) - 𝐌 := by
  simp [number, lo, cast (if_neg hm) (h.stage ht).2.2.2.2]

theorem out_probe (hm : y_kind t = 7) : I.out t p a s = I.y_sigma * Probe.entry (Chance.part I.inDraw (y_app t / 2)) (I.y_index t s a p) := by
  obtain ⟨q, -, e⟩ := h.high ht hp ha hs (by omega)
  --> q : ℕ
  --> e : I.y_cell (12 * t + 10) (I.y_index t s a p) = if y_kind t < 5 then I.y_output q t 0 (I.y_index t s a p) s a p else if y_kind t = 6 then I.y_minus q t s a p else I.y_random (Chance.part I.inDraw (if y_app t = 0 then 0 else if y_app t = 2 then 1 else 2)) (I.y_index t s a p)
  have d (x) : Probe.fine x = probeDigits x := by simp [Probe.fine, Nat.div_div_eq_div_mul, Probe.digitSum, probeDigits, sum_range_succ]
  rw [out, h.number_eq ht (by omega), e, (by decide +kernel : ∀ t < 63, y_kind t = 7 → (if y_app t = 0 then 0 else if y_app t = 2 then 1 else 2) = y_app t / 2) t (live ht) hm,
    show I.U t a = 1 by simp [U, y_unit, hm, y_real2, y_mant, half_add 256 9, half_eq 256, half_eq 9]; /-> ⊢ 512 * 2 ^ 256 * ((2 ^ 256)⁻¹ * (2 ^ 9)⁻¹) = 1 -/ norm_num]
  --> ⊢ (if y_kind t = 5 then I.layer t p 0 a s + I.layer t p 1 a s else (↑(if y_kind t < 5 then I.y_output q t 0 (I.y_index t s a p) s a p else if y_kind t = 6 then I.y_minus q t s a p else I.y_random … (I.y_index t s a p)) - 1152921504606846976) * (half (I.y_unitExp (y_kind t) a) * 1)) = I.y_sigma * Probe.entry (Chance.part I.inDraw (y_app t / 2)) (I.y_index t s a p)
  simp [hm, y_unitExp, y_random, half, y_sigma, Probe.entry, d, sum_range_succ]; field

theorem out_sub (hm : y_kind t = 6) : I.out t p a s = I.out (t - 2) p a s - I.out (t - 1) p a s ∧
    I.out t p a s = half 22 * y_real2 (I.y_fixed (y_app t)) 0 * ((I.y_cell (12 * t + 10) (I.y_index t s a p) / 67108864 : ℕ) - 17179869184) := by
  obtain ⟨q, hq, e⟩ := h.high ht hp ha hs (by omega)
  --> q : ℕ;  hq : 64 * I.y_page (12 * t + 10) ≤ q
  --> e : I.y_cell (12 * t + 10) (I.y_index t s a p) = if y_kind t < 5 then I.y_output q t 0 (I.y_index t s a p) s a p else if y_kind t = 6 then I.y_minus q t s a p else I.y_random (Chance.part I.inDraw (if y_app t = 0 then 0 else if y_app t = 2 then 1 else 2)) (I.y_index t s a p)
  obtain ⟨_, f⟩ := fit_sub t (live ht) hm
  --> left✝ : 2 ≤ t
  --> f : ∀ u ∈ [t - 2, t - 1], y_kind u = 5 ∧ y_app u = y_app t ∧ y_wide u = y_wide t ∧ y_wide (y_src u) = y_wide t ∧ y_order u = y_order t
  have d (u hu) (l : u < t) := h.dig_eq (pos := q) (s := s) (l.trans ht) (by rwa [y_probes, (f u hu).2.1]) (by simp [f u hu])
    (by have := h.page_le (12 * u + 2) (12 * t + 10); omega) ⟨ha, by rwa [y_rows, (f u hu).2.2.2.1]⟩
  --> d : ∀ u ∈ [t - 2, t - 1], u < t → ∀ (k : ℕ), I.y_dig q u k s a p = I.dN u p a s k
  have l : _ ≤ (2 : ℝ) ^ 58 := (((h.number_le ht ha (by omega)).1 p hp).abs_le hs).trans (by have := if_pos hm ▸ (h.writes ht (by omega)).2.2 a ha; /-> this : I.y_cell (12 * t + 11) a ≤ 64 * 58  ⊢ pw ↑(I.y_cell (12 * t + 11) a) ≤ 2 ^ 58 -/ logs)
  --> l : |I.number t p a s| ≤ 2 ^ 58
  rw [if_neg (by omega), if_pos hm, y_minus] at e
  --> e : … = (8589934592 + (4194304 * (2048 + I.y_dig q (t - 2) 0 s a p - I.y_dig q (t - 1) 0 s a p) + I.y_dig q (t - 2) 1 s a p - I.y_dig q (t - 1) 1 s a p)) * 67108864
  simp only [d (t - 2) (by simp) (by omega), d (t - 1) (by simp) (by omega)] at e
  --> e : … = (8589934592 + (4194304 * (2048 + I.dN (t - 2) p a s 0 - I.dN (t - 1) p a s 0) + I.dN (t - 2) p a s 1 - I.dN (t - 1) p a s 1)) * 67108864
  rw [out, if_neg (by omega)]
  --> ⊢ I.number t p a s * (half (I.y_unitExp (y_kind t) a) * I.U t a) = … ∧ I.number t p a s * (half (I.y_unitExp (y_kind t) a) * I.U t a) = …
  rw [h.number_eq ht (by omega)] at l ⊢
  --> l : |↑(I.y_cell (12 * t + 10) (I.y_index t s a p)) - 1152921504606846976| ≤ 2 ^ 58
  --> ⊢ (↑(I.y_cell (12 * t + 10) (I.y_index t s a p)) - 1152921504606846976) * … = … ∧ (↑(I.y_cell (12 * t + 10) (I.y_index t s a p)) - 1152921504606846976) * … = …
  generalize I.y_cell _ _ = x at l e
  --> x : ℕ;  l : |↑x - 1152921504606846976| ≤ 2 ^ 58
  --> e : x = (8589934592 + (4194304 * (2048 + I.dN (t - 2) p a s 0 - I.dN (t - 1) p a s 0) + I.dN (t - 2) p a s 1 - I.dN (t - 1) p a s 1)) * 67108864
  --> ⊢ (↑x - 1152921504606846976) * … = … ∧ (↑x - 1152921504606846976) * … = … * (↑(x / 67108864) - 17179869184)
  replace l : |(x - 𝐌 : ℤ)| ≤ 2 ^ 58 := by rify; exact l
  obtain ⟨y, rfl, k⟩ : ∃ y, x = 67108864 * y ∧ (y : ℤ) = 2 ^ 34 + (𝐁 * (I.dV (t - 2) p a s 0 - I.dV (t - 1) p a s 0) + I.dV (t - 2) p a s 1 - I.dV (t - 1) p a s 1) := by
    have b (u) : |I.dV u p a s 1| ≤ _ := (digitOf_int _ _ _ _ (I.lo_lt ..)).1
    --> b : ∀ (u : ℕ), |I.dV u p a s 1| ≤ 2 ^ 21
    have b1 := b (t - 1); have b2 := b (t - 2)
    --> b1 : |I.dV (t - 1) p a s 1| ≤ 2 ^ 21;  b2 : |I.dV (t - 2) p a s 1| ≤ 2 ^ 21
    simp only [dV, abs_le] at l b1 b2 ⊢
    --> l : -2 ^ 58 ≤ ↑x - 1152921504606846976 ∧ ↑x - 1152921504606846976 ≤ 2 ^ 58
    --> b1 : -2 ^ 21 ≤ ↑(I.dN (t - 1) p a s 1) - (1152921504606846976 + 536870912) ∧ ↑(I.dN (t - 1) p a s 1) - (1152921504606846976 + 536870912) ≤ 2 ^ 21
    --> b2 : -2 ^ 21 ≤ ↑(I.dN (t - 2) p a s 1) - (1152921504606846976 + 536870912) ∧ ↑(I.dN (t - 2) p a s 1) - (1152921504606846976 + 536870912) ≤ 2 ^ 21
    --> ⊢ ∃ y, x = 67108864 * y ∧ ↑y = 2 ^ 34 + (4194304 * (↑(I.dN (t - 2) p a s 0) - (1152921504606846976 + 536870912) - (↑(I.dN (t - 1) p a s 0) - (1152921504606846976 + 536870912))) + (↑(I.dN (t - 2) p a s 1) - (1152921504606846976 + 536870912)) - (↑(I.dN (t - 1) p a s 1) - (1152921504606846976 + 536870912)))
    exact ⟨x / 67108864, by omega⟩
  --> ⊢ (↑(67108864 * y) - 1152921504606846976) * … = … ∧ (↑(67108864 * y) - 1152921504606846976) * … = … * (↑(67108864 * y / 67108864) - 17179869184)
  rify at k
  --> k : ↑y = 2 ^ 34 + (4194304 * (↑(I.dV (t - 2) p a s 0) - ↑(I.dV (t - 1) p a s 0)) + ↑(I.dV (t - 2) p a s 1) - ↑(I.dV (t - 1) p a s 1))
  simp only [List.forall_mem_cons] at f
  --> f : (y_kind (t - 2) = 5 ∧ y_app (t - 2) = y_app t ∧ y_wide (t - 2) = y_wide t ∧ y_wide (y_src (t - 2)) = y_wide t ∧ y_order (t - 2) = y_order t) ∧ (y_kind (t - 1) = 5 ∧ y_app (t - 1) = y_app t ∧ y_wide (t - 1) = y_wide t ∧ y_wide (y_src (t - 1)) = y_wide t ∧ y_order (t - 1) = y_order t) ∧ ∀ x ∈ [], y_kind x = 5 ∧ y_app x = y_app t ∧ y_wide x = y_wide t ∧ y_wide (y_src x) = y_wide t ∧ y_order x = y_order t
  have o (u) : I.layer u p 0 a s + I.layer u p 1 a s = -(left 0 (I.dV u p a s) 2 * I.U u a) := by
    simp [← I.layer_sum u p a s 1 (Nat.le_of_lt_succ (I.late_lt ..)), sum_range_succ]
  simp [k, out, o, left, sum_range_succ, U, y_unit, y_unitExp, f, hm, half]
  constructor <;> ring

lemma out_int (hm : 5 < y_kind t) : ∃ z : ℤ, I.out t p a s = half 22 * I.U t a * z := by
  by_cases m : y_kind t = 6
  --> m : y_kind t = 6
  · exact ⟨(_ : ℕ) - 17179869184, by rw [(h.out_sub ht hp ha hs m).2, U, y_unit, m, Int.cast_sub, Int.cast_natCast, Int.cast_ofNat]; /-> ⊢ half 22 * y_real2 (I.y_fixed (y_app t)) 0 * (↑(I.y_cell (12 * t + 10) (I.y_index t s a p) / 67108864) - 17179869184) = half 22 * y_real2 (if 6 < 5 then I.y_cell (12 * t) (I.y_unitAt t a) else if 6 = 7 then 16384 else I.y_fixed (y_app t)) 0 * (↑?m.72 - 17179869184) -/ rfl⟩
  --> m : ¬y_kind t = 6
  obtain ⟨q, -, e⟩ := h.high ht hp ha hs hm.ne'
  --> q : ℕ
  --> e : I.y_cell (12 * t + 10) (I.y_index t s a p) = if y_kind t < 5 then I.y_output q t 0 (I.y_index t s a p) s a p else if y_kind t = 6 then I.y_minus q t s a p else I.y_random (Chance.part I.inDraw (if y_app t = 0 then 0 else if y_app t = 2 then 1 else 2)) (I.y_index t s a p)
  simp (disch := omega) only [out, h.number_eq ht, e, y_unitExp, y_random, if_neg]
  --> ⊢ ∃ z, (↑(837792916511391744 + 120259084288 * ∑ i ∈ range 4, probeDigits (Chance.randint (Chance.part I.inDraw (if y_app t = 0 then 0 else if y_app t = 2 then 1 else 2)) (4 * I.y_index t s a p + i) 4611686018427387904)) - 1152921504606846976) * (half 55 * I.U t a) = half 22 * I.U t a * ↑z
  generalize ∑ _ ∈ range 4, probeDigits _ = x
  --> x : ℕ
  --> ⊢ ∃ z, (↑(837792916511391744 + 120259084288 * x) - 1152921504606846976) * (half 55 * I.U t a) = half 22 * I.U t a * ↑z
  exact ⟨14 * (x - 2620414), by push_cast [half]; /-> ⊢ (837792916511391744 + 120259084288 * ↑x - 1152921504606846976) * ((1 / 2) ^ 55 * I.U t a) = (1 / 2) ^ 22 * I.U t a * (14 * (↑x - 2620414)) -/ ring⟩

omit hs in
lemma exact_int (hs : s < I.y_rows (y_src t)) (e : I.y_exact t a = 1) : ∃ z : ℤ, I.number (y_src t) p a s * I.ratio t a = z := by
  obtain ⟨m, f, l, k⟩ := of_ite e
  --> m : 5 < y_kind (y_src t);  f : y_expo t = 2;  l : I.y_unit t a + 1408 ≤ I.y_unit (y_src t) a
  --> k : I.y_unit (y_src t) a % 64 = I.y_unit t a % 64
  obtain ⟨z, e⟩ := h.out_int (src_live ht) (probes_src (live ht) ▸ hp) ha hs m
  --> z : ℤ;  e : I.out (y_src t) p a s = half 22 * I.U (y_src t) a * ↑z
  obtain ⟨d, l⟩ := exists_add_of_le (show I.y_unit t a / 64 + 22 ≤ I.y_unit (y_src t) a / 64 by omega)
  --> d : ℕ;  l : I.y_unit (y_src t) a / 64 = I.y_unit t a / 64 + 22 + d
  refine ⟨z * 2 ^ d, ?_⟩
  --> ⊢ I.number (y_src t) p a s * I.ratio t a = ↑(z * 2 ^ d)
  rw [ratio, f, factor_two, mul_one, mul_div, (if_neg m.ne').symm.trans e, div_eq_iff (I.U_pos ..).ne']
  --> ⊢ half 22 * I.U (y_src t) a * ↑z = ↑(z * 2 ^ d) * I.U t a
  simp only [U, y_real2, y_mant, k, l, half.eq_1 22, Int.cast_mul, Int.cast_pow]; /-> ⊢ (1 / 2) ^ 22 * (↑(512 + I.y_unit t a % 64 * (364000 + I.y_unit t a % 64 * (1853 + 10 * (I.y_unit t a % 64))) / 65536 + 0) * 2 ^ (I.y_unit t a / 64 + 22 + d) * half 265) * ↑z = ↑z * ↑2 ^ d * (↑(512 + I.y_unit t a % 64 * (364000 + I.y_unit t a % 64 * (1853 + 10 * (I.y_unit t a % 64))) / 65536 + 0) * 2 ^ (I.y_unit t a / 64) * half 265) -/ ring

end Good
end In
end
end Ising.Pass
end

section -- Pass.Step
/-! The tape follows a linear map, `chain 1`, which is close to the exact one, `chain 0`. -/

namespace Ising.Pass
open Finset Real Sums
set_option maxHeartbeats 200000
noncomputable section
open Plan In

variable {t k a b n p r s u w pos : ℕ} {f : ℕ → ℝ} {ι : Type} {S : Finset ι}

def shard (y : ℝ) (l : ℕ → ℝ) (f k : ℕ) : ℝ := if k = 3 then y - ∑ j ∈ range 3, l j else l k - if k = 0 then f * y else 0

def unitVec (y : ℕ × ℕ) : Vec := fun a s => if (s, a) = y then 1 else 0

/-- The input of application `u`. -/
def origin (u : ℕ) : ℕ := if u % 2 = 1 then y_final (u - 1) else 29 * (u % 3) - 16

lemma fit_chain : ∀ t < 63, y_kind t < 6 → (if 5 < y_kind (y_src t) then origin (y_app t) = y_src t else y_app (y_src t) = y_app t) ∧
    (y_kind t = 5 → y_wide (y_src t) = y_wide t ∧ y_order (y_src t) = y_order t) ∧ (y_first t < 2 → 5 < y_kind (y_src t) ∨ y_first (y_src t) = 0) ∧ y_first t < 3 := by decide +kernel

lemma fit_first : ∀ t < 63, y_first t = 1 → y_kind t < 2 ∧ (y_kind (y_src t) = 7 ∧ origin (y_app t) = y_src t ∨
    y_kind (y_src t) = 2 ∧ y_kind (y_src (y_src t)) = 7 ∧ origin (y_app t) = y_src (y_src t) ∧ y_expo (y_src t) = 2) := by decide +kernel

lemma fit_final : ∀ u < 6, y_final u < 63 ∧ y_kind (y_final u) = 6 ∧ y_app (y_final u) = u ∧ (y_wide (y_final u) = 0 ∨ y_order (y_final u) = 2) := by decide +kernel

namespace Plan
variable (I : Plan)

def act (t : ℕ) (M : ℕ → Vec) (x : Vec) : Vec := fun a s => if y_kind t = 5 then x a s else I.app t M x a s

/-- If `w = 1`, a first stage has only the part of its matrix that is kept. -/
@[simps] def step (w t : ℕ) : Vec →ₗ[ℝ] Vec where
  toFun x := I.act t (fun a s e => I.mat (y_kind t) a s e - w * (y_first t % 2 : ℕ) * I.miss t 0 a s e) fun a s => x a s * I.y_factor (y_expo t) a
  map_add' x y := by ext; simp [act, app, add_mul, sum_add_distrib, ite_add_ite]
  map_smul' c x := by ext; /-> ⊢ I.act t (fun a s e => I.mat (y_kind t) a s e - ↑w * ↑(y_first t % 2) * I.miss t 0 a s e) (fun a s => (c • x) a s * I.y_factor (y_expo t) a) x✝¹ x✝ = ((RingHom.id ℝ) c • I.act t (fun a s e => I.mat (y_kind t) a s e - ↑w * ↑(y_first t % 2) * I.miss t 0 a s e) fun a s => x a s * I.y_factor (y_expo t) a) x✝¹ x✝ -/ simp [act, app, mul_sum, mul_assoc]

def chain (w t : ℕ) : Vec →ₗ[ℝ] Vec := if y_kind t < 6 ∧ y_src t < t then I.step w t ∘ₗ chain w (y_src t) else .id
termination_by t
decreasing_by omega

def resid (w u : ℕ) : Vec →ₗ[ℝ] Vec := I.chain w (y_final u - 2) - I.chain w (y_final u - 1)

def space (t : ℕ) : Finset (ℕ × ℕ) := range (I.y_rows t) ×ˢ range I.zN

variable {I}

lemma miss_eq (h : 2 < k) : I.miss t k = I.mat (y_kind t) := by ext; /-> ⊢ I.miss t k x✝² x✝¹ x✝ = I.mat (y_kind t) x✝² x✝¹ x✝ -/ simp [miss, kept, dK, y_cutOf, show ∀ j, ¬3 * k + j < 8 by omega]

lemma chain_step (ht : t < 63) (h6 : y_kind t < 6) (x) : I.chain w t x = I.step w t (I.chain w (y_src t) x) := by
  rw [chain, if_pos ⟨h6, (fit ht h6).1⟩]; /-> ⊢ (I.step w t ∘ₗ I.chain w (y_src t)) x = (I.step w t) ((I.chain w (y_src t)) x) -/ rfl

lemma chain_start (h : 5 < y_kind t) (x) : I.chain w t x = x := by rw [chain, if_neg (by omega)]; /-> ⊢ LinearMap.id x = x -/ rfl

lemma chain_exact (ht : t < 63) (h : 5 < y_kind t ∨ y_first t = 0) (x) : I.chain 1 t x = I.chain 0 t x := by
  induction t using Nat.strong_induction_on with | _ t ih
  --> ih : ∀ m < t, m < 63 → 5 < y_kind m ∨ y_first m = 0 → (I.chain 1 m) x = (I.chain 0 m) x
  obtain m | m := lt_or_ge (y_kind t) 6
  --> m : y_kind t < 6
  · simp [chain_step ht m, ih _ (fit ht m).1 (src_lt ht) ((fit_chain t ht m).2.2.1 (by omega)), show y_first t = 0 by omega, step]
  --> m : 6 ≤ y_kind t
  simp only [chain_start m]

end Plan

namespace In
variable {I : In}

def E (I : In) (r a : ℕ) : ℕ := I.y_err (r * I.y_N + a)

lemma past_eq (h : r < pos / I.y_N ∧ a ≤ I.zN) : I.y_past pos r a = I.E r a :=
  if_pos (Nat.lt_of_div_lt_div ((index (Nat.lt_succ_of_le h.2) r).1.trans_lt h.1))

lemma grain_le {x : ℕ → ℕ → ℝ} {c : ℤ} (h : ∀ p < I.y_probes r, ∀ s < I.y_rows r, |x p s| ≤ pw c) (l : I.y_unit t a + I.y_grain r + c ≤ n + 16322) :
    Fam (range (I.y_probes r)) (y_order r) (I.y_rows r) (x · · * I.U t a) (val n) :=
  .const (a := pw c * val (I.y_unit t a)) (2 * I.y_many r) ((le_quarter _).trans (by rw [y_many]; /-> ⊢ pw ↑(y_quarter (I.y_probes r)) ^ 4 ≤ pw (2 * ↑(y_quarter (I.y_probes r))) ^ 2 -/ logs))
    (fun p hp s hs => by grw [abs_mul, h p hp s hs, abs_of_pos (I.U_pos ..), U, real2_le]) (by rw [y_grain, y_ones] at l; /-> l : ↑(I.y_unit t a) + ↑(2 * I.y_many r + y_quarter (I.y_rows r) * y_order r + 16322) + c ≤ ↑n + 16322  ⊢ pw (2 * ↑(I.y_many r)) * (pw c * val (I.y_unit t a) * pw ↑(y_quarter (I.y_rows r) * y_order r)) ≤ val n -/ logs)

namespace Good
variable (h : I.Good) (ht : t < I.y_T) (h6 : y_kind t < 6) (ha : a < I.zN)
include h

lemma E_eq (t k a) (hk : k < 12 ∧ a ≤ I.zN := by omega) : ∃ pos, pos / I.y_N = 12 * t + k ∧ I.E (12 * t + k) a = I.y_bound pos t k a := by
  have e (pos) : I.y_err pos = I.y_bound pos (pos / I.y_N / 12) (pos / I.y_N % 12) (pos % I.y_N) := h.y_err pos
  exact ⟨(12 * t + k) * I.y_N + a, by simp only [E, e, index (n := I.y_N) (Nat.lt_succ_of_le hk.2), mul_comm 12, index hk.1, and_self]⟩

include ht h6 ha

lemma row_le {x : ℕ → ι → ℕ → ℝ} (m : y_kind t < 2) (hq : r < pos / I.y_N) (hx : ∀ b < I.zN, Fam S (y_order (y_src t)) (I.y_rows t) (x b) (f b))
    (hz : ∀ z < I.y_zones, Le (if p = 2 then 8 else 2) (y_span z) (f <| y_edge z + ·) (val (I.E r z))) (hp : p = 1 ∨ p = 2 ∧ ∀ i, ∃ c, ∀ b ≠ c, ∀ s, x b i s = 0) :
    Fam S (y_order t) (I.y_rows t) (fun i s => ∑ b ∈ range I.zN, x b i s * I.miss t k a s b) (val (I.y_row pos p r t k a)) := by
  have g := h.sums.len_le ha
  --> g : I.inLen a ≤ I.inG
  have hm : y_kind t < 5 := by omega
  refine Fam.congr ?_ (fun i _ s hs => .symm <| sum_cut (Nat.mul_le_mul_left 16 g) fun b hb l => ?_) le_rfl
  swap
  --> i : ι;  x✝ : i ∈ S;  s : ℕ;  hs : s < I.y_rows t;  b : ℕ;  hb : b < I.zN;  l : 16 * I.inLen a ≤ b
  --> ⊢ x b i s * I.miss t k a s b = 0
  · have := h.kept_le ht ha hm k hs (hb.trans_eq (if_pos m).symm) (if_pos m).symm
    --> this : if I.y_cutOf t k a 0 ≤ b / 16 then |I.miss t k a s b| ≤ |I.mat (y_kind t) a s b| else have x := |I.scaled (y_kind t) a s b * half (I.y_unitExp (y_kind t) a) - I.kept t k a s b|; x ≤ pw (-62 - ↑(I.depth t k a (b / 16))) * half (I.y_unitExp (y_kind t) a) ∧ ∀ (z : ℤ), I.scaled (y_kind t) a s b = ↑z → x = 0
    rw [if_pos (by have _ (n) := (cast (if_pos m) (h.cut ht ha hm k (j := 0) (by simp) n).2.2.1).1; /-> x✝ : I.y_cutOf t k a 0 ≠ 0 → I.y_cutOf t k a 0 ≤ I.inLen a  ⊢ I.y_cutOf t k a 0 ≤ b / 16 -/ omega),
      show I.mat _ a s b = 0 by interval_cases y_kind t; exacts [h.sums.entry_zero (I.slot_zero hb l) s, h.sums.H_zero (I.slot_zero hb l) s], abs_zero] at this
    --> this : |I.miss t k a s b| ≤ 0
    rw [abs_nonpos_iff.1 this, mul_zero]
  --> ⊢ Fam S (y_order t) (I.y_rows t) (fun i s => ∑ k_1 ∈ range (16 * I.inLen a), x k_1 i s * I.miss t k a s k_1) (val (I.y_row pos p r t k a))
  obtain e | e := (I.inLen a).eq_zero_or_pos
  --> e : I.inLen a = 0
  · exact .zero (by simp [e])
  --> e : I.inLen a > 0
  have : NeZero p := ⟨by omega⟩
  have o := (fit_pass (live ht) m).2.1
  --> o : y_order t = y_order (y_src t) + (2 - y_kind t)
  simp only [sum_zones e, o]
  --> ⊢ Fam S (y_order (y_src t) + (2 - y_kind t)) (I.y_rows t) (fun i s => ∑ z ∈ range (I.inLen a + 15), ∑ i_1 ∈ range (y_span z), x (y_edge z + i_1) i s * I.miss t k a s (y_edge z + i_1)) (val (I.y_row pos p r t k a))
  unfold y_row
  extract_lets _ _ _ _ _ term
  --> term step✝ : ℕ → ℕ
  --> ⊢ Fam S … (I.y_rows t) … (val (step✝ (step✝ (step✝ (step✝ (2 * (I.y_past pos r I.y_zones + 1920 - 64 * I.y_unitExp m✝ a))))) / 2))
  refine .sum (fun z l => ?_) (norm_le (p := p) (x := term) fun _ => rfl) (hp.imp_right <| .imp_right fun k i => (k i).elim fun c k => ?_)
  swap; /-> k✝ : ∀ (i : ι), ∃ c, ∀ (b : ℕ), b ≠ c → ∀ (s : ℕ), x b i s = 0;  i : ι;  c : ℕ;  k : ∀ (b : ℕ), b ≠ c → ∀ (s : ℕ), x b i s = 0  ⊢ ∃ c, ∀ b < I.inLen a + 15, b ≠ c → ∀ (s : ℕ), ∑ i_1 ∈ range (y_span b), x (y_edge b + i_1) i s * I.miss t k✝¹ a s (y_edge b + i_1) = 0 -/ exact ⟨if c < 16 then c else c / 16 + 15, fun z _ n s => sum_eq_zero fun e he => by rw [k _ (by clear * - n he; grind [y_span, y_edge]), zero_mul]⟩
  --> z : ℕ;  l : z < I.inLen a + 15  ⊢ Fam S … (I.y_rows t) (fun i s => …) (val (term z))
  refine ((h.block_le (z := z) ht ha hm k m (by omega)).dot (fun i hi => hx _ (by have := zone_div hi; rw [zN]; omega)) (o ▸ (fit (live ht) h6).2.2.2.2) (hz z (by rw [y_zones]; /-> ⊢ z < I.inG + 15 -/ omega))
    (hp.imp_right <| .imp_right fun k i => (k i).elim fun c k => ⟨c - y_edge z, fun _ _ _ _ => by rw [k _ (by omega), zero_mul]⟩)).congr (l := ?_)
  --> ⊢ val (if I.y_cutOf t k a 0 ≤ z - 15 then I.y_strip (y_kind t) a z else if y_kind t = 0 then I.y_loose (a * I.y_zones + z) - I.depth t k a (z - 15) else y_plus (I.y_ulp t a 0 - I.depth t k a (z - 15) + if z < 16 then 0 else 128) (I.y_strip 2 a z)) * val (I.E r z) ≤ val (term z)
  simp +zetaDelta only [past_eq (a := z) ⟨hq, by rw [zN]; omega⟩, depth]; logs

theorem effect_le {x : ι → Vec} (k) (hq : 12 * t + 10 ≤ pos / I.y_N ∧ k < 5) (hp : k = 4 ∧ y_first t = 1 → ∀ i, ∃ c, ∀ b ≠ c, ∀ s, x i b s = 0)
    (hx : ∀ b < I.zN, ∀ q, 12 * t ≤ q / I.y_N → Fam S (y_order (y_src t)) (I.y_rows (y_src t)) (x · b) (val (I.y_piece q t k b))) :
    Fam S (y_order t) (I.y_rows t) (fun i => I.act t (I.miss t (if k = 4 ∧ y_first t = 1 then 0 else k)) (x i) a) (val (I.y_effect pos t k a)) := by
  replace hx (b) (hb : b < I.zN) : Fam S (y_order (y_src t)) (I.y_rows (y_src t)) (x · b) (val (I.E (12 * t + k) b)) := by
    obtain ⟨q, _, e⟩ := h.E_eq t k b
    --> q : ℕ;  left✝ : q / I.y_N = 12 * t + k;  e : I.E (12 * t + k) b = I.y_bound q t k b
    rw [e, y_bound, if_neg (by omega), if_neg hb.ne, if_neg (by omega), if_pos h6]
    --> ⊢ Fam S (y_order (y_src t)) (I.y_rows (y_src t)) (fun x_1 => x x_1 b) (val (I.y_piece q t k b))
    exact hx b hb q (by omega)
  unfold act app
  --> ⊢ Fam S (y_order t) (I.y_rows t) (fun i s => if y_kind t = 5 then x i a s else ∑ e ∈ range (I.width t), x i (col t a e) (I.row t s e) * I.miss t … a s e) (val (I.y_effect pos t k a))
  by_cases m : y_kind t < 2 <;> simp only [y_effect, past_eq (pos := pos) (r := 12 * t + k) ⟨by omega, ha.le⟩, width, col, Plan.row, m, if_true, if_false]
  swap
  --> m : ¬y_kind t < 2
  --> ⊢ Fam S (y_order t) (I.y_rows t) (fun i s => if y_kind t = 5 then x i a s else ∑ x_1 ∈ range (I.y_rows (y_src t)), x i a x_1 * I.miss t … a s x_1) (val (if y_kind t = 5 then I.E (12 * t + k) a else (if I.y_cutOf t k a 0 = 0 then I.y_opNorm (y_kind t) else I.y_ulp t a 0 - if 0 < I.y_cutOf t k a 2 then 2816 else if 0 < I.y_cutOf t k a 1 then 1408 else 0) + I.E (12 * t + k) a - 16384))
  · by_cases e : y_kind t = 5 <;> simp only [e, if_true, if_false]
    --> e : y_kind t = 5  ⊢ Fam S (y_order t) (I.y_rows t) (fun i s => x i a s) (val (I.E (12 * t + k) a))
    · simpa only [y_rows, (fit_chain t (live ht) h6).2.1 e] using hx a ha
    --> e : ¬y_kind t = 5  ⊢ Fam S (y_order t) (I.y_rows t) (fun i s => …) (val (… - 16384))
    rw [if_neg (c := _ ∧ _) fun e => m (fit_first t (live ht) e.2).1]
    --> ⊢ Fam S (y_order t) (I.y_rows t) (fun i s => ∑ x_1 ∈ range (I.y_rows (y_src t)), x i a x_1 * I.miss t k a s x_1) …
    exact (hx a ha).map _ (fun _ _ => h.op_le ht ha (by omega) k m) (by rw [depth]; /-> ⊢ val (I.E (12 * t + k) a) * val … ≤ val ((if I.y_cutOf t k a 0 = 0 then I.y_opNorm (y_kind t) else I.y_ulp t a 0 - if 0 < I.y_cutOf t k a 2 then 2816 else if 0 < I.y_cutOf t k a 1 then 1408 else 0) + I.E (12 * t + k) a - 16384) -/ logs)
  --> m : y_kind t < 2
  --> ⊢ Fam S (y_order t) (I.y_rows t) (fun i s => if y_kind t = 5 then x i a s else ∑ x_1 ∈ range I.zN, x i x_1 (min s (I.y_rows (y_src t) - 1)) * I.miss t … a s x_1) (val (I.y_row pos (if k = 4 ∧ y_first t = 1 then 2 else 1) (12 * t + (5 + k)) t (if (if k = 4 ∧ y_first t = 1 then 2 else 1) = 2 then 0 else k) a))
  have e : (if k = 4 ∧ y_first t = 1 then 2 else 1) = 2 ↔ k = 4 ∧ y_first t = 1 := by simp
  simp only [show y_kind t ≠ 5 by omega, if_false, e]
  --> ⊢ Fam S (y_order t) (I.y_rows t) (fun i s => …) (val (I.y_row pos … (12 * t + (5 + k)) t (if k = 4 ∧ y_first t = 1 then 0 else k) a))
  refine h.row_le (f := (val <| I.E (12 * t + k) ·)) ht h6 ha m (by omega) (fun b hb => (hx b hb).map 1 (fun _ _ l => ?_) (by simp)) (fun z hz => ?_) ?_
  --> b : ℕ;  hb : b < I.zN;  x✝¹ : ι;  x✝ : ℝ
  --> l : Bd (y_order (y_src t)) (I.y_rows (y_src t)) (x x✝¹ b) x✝
  --> ⊢ Bd (y_order (y_src t)) (I.y_rows t) (fun s => x x✝¹ b (min s (I.y_rows (y_src t) - 1))) (x✝ * 1)
  · have := h.rows_pos (y_src t)
    --> this : 0 < I.y_rows (y_src t)
    obtain e | e := (fit_pass (live ht) m).2.2
    --> e : y_order (y_src t) = 0
    · exact (Bd.const (fun _ _ => l.abs_le (by omega)) l.1).congr (fun _ _ => rfl) (by simp [e, pw])
    --> e : y_wide (y_src t) = y_wide t
    rw [y_rows, ← e, ← y_rows]
    --> ⊢ Bd (y_order (y_src t)) (I.y_rows (y_src t)) (fun s => x x✝¹ b (min s (I.y_rows (y_src t) - 1))) (x✝ * 1)
    exact l.congr (fun _ _ => by congr; omega) (by simp)
  --> z : ℕ;  hz : z < I.y_zones
  --> ⊢ Le (if … = 2 then 8 else 2) (y_span z) (fun x => val (I.E (12 * t + k) (y_edge z + x))) (val (I.E (12 * t + (5 + k)) z))
  · obtain ⟨q, _, l⟩ := h.E_eq t (5 + k) z (by unfold y_zones zN at *; /-> ha : a < 16 * I.inG;  hx : ∀ b < 16 * I.inG, …;  hz : z < I.inG + 15  ⊢ 5 + k < 12 ∧ z ≤ 16 * I.inG -/ omega)
    --> q : ℕ;  left✝ : q / I.y_N = 12 * t + (5 + k);  l : I.E (12 * t + (5 + k)) z = I.y_bound q t (5 + k) z
    rw [l, y_bound, if_pos (c := _ = 1) (by omega), if_pos (And.intro hz.le m), if_pos hz]
    --> ⊢ Le … (y_span z) … (val (I.y_zone q (if 5 + k = 9 ∧ y_first t = 1 then 8 else 2) (12 * t + (5 + k - 5)) (y_edge z) (y_span z)))
    simp only [e, Nat.add_sub_cancel_left, show 5 + k = 9 ↔ k = 4 by omega]
    --> ⊢ Le (if k = 4 ∧ y_first t = 1 then 8 else 2) (y_span z) … (val (I.y_zone q (if k = 4 ∧ y_first t = 1 then 8 else 2) (12 * t + k) (y_edge z) (y_span z)))
    have : NeZero (if k = 4 ∧ y_first t = 1 then 8 else 2) := by split <;> infer_instance
    unfold y_zone
    --> ⊢ Le … (y_span z) … (val (have term := fun i => I.y_past q (12 * t + k) (y_edge z + i); have step := fun y => if y % 2 = 1 then y else y_refine … y (∑ i ∈ range (y_span z), y_up ((if k = 4 ∧ y_first t = 1 then 8 else 2) * (term i - y_floor (if k = 4 ∧ y_first t = 1 then 8 else 2) y))); step (step (step (step (2 * (5 * y_lg (∑ i ∈ range (y_span z), y_up (term i / 5))))))) / 2))
    extract_lets term
    --> term step✝ : ℕ → ℕ  ⊢ Le … (y_span z) … (val (step✝ (step✝ (step✝ (step✝ …))) / 2))
    refine (norm_le (x := term) fun _ => rfl).congr (fun i hi => congrArg _ (past_eq ?_).symm) le_rfl
    --> i : ℕ;  hi : i < y_span z  ⊢ 12 * t + k < q / I.y_N ∧ y_edge z + i ≤ I.zN
    have := zone_div hi; unfold y_zones zN at *; /-> ha : a < 16 * I.inG;  hx : ∀ b < 16 * I.inG, …;  hz : z < I.inG + 15;  this : (y_edge z + i) / 16 = z - 15  ⊢ 12 * t + k < q / I.y_N ∧ y_edge z + i ≤ 16 * I.inG -/ omega
  --> ⊢ … = 1 ∨ (if k = 4 ∧ y_first t = 1 then 2 else 1) = 2 ∧ ∀ (i : ι), ∃ c, ∀ (b : ℕ), b ≠ c → ∀ (s : ℕ), x i b (min s (I.y_rows (y_src t) - 1)) = 0
  split; swap; /-> h✝ : ¬(k = 4 ∧ y_first t = 1)  ⊢ 1 = 1 ∨ 1 = 2 ∧ ∀ (i : ι), ∃ c, ∀ (b : ℕ), b ≠ c → ∀ (s : ℕ), x i b (min s (I.y_rows (y_src t) - 1)) = 0 -/ simp
  --> h✝ : k = 4 ∧ y_first t = 1
  --> ⊢ 2 = 1 ∨ 2 = 2 ∧ ∀ (i : ι), ∃ c, ∀ (b : ℕ), b ≠ c → ∀ (s : ℕ), x i b (min s (I.y_rows (y_src t) - 1)) = 0
  exact .inr ⟨rfl, fun i => (hp ‹_› i).imp fun _ k b n _ => k b n _⟩

lemma carried_le {x : ι → ℕ → ℝ} (w) (hq : 12 * t ≤ pos / I.y_N ∧ w < 2) (z : 5 < y_kind (y_src t) → ∀ i ∈ S, ∀ s < r, x i s = 0)
    (ih : y_kind (y_src t) < 6 → Fam S n r x (val (I.E (12 * y_src t + (10 + w)) a))) : Fam S n r (x · · * I.y_factor (y_expo t) a) (val (I.y_carried pos t w a)) := by
  obtain ⟨_, -, f, -⟩ := fit (live ht) h6
  --> left✝ : y_src t < t;  f : y_expo t < 9
  rw [y_carried, past_eq (by omega)]
  --> ⊢ Fam S n r … (val (if 5 < y_kind (y_src t) then 0 else I.E (12 * y_src t + (10 + w)) a + I.y_lgFactor (y_expo t * I.zN + a) - 16384))
  split; /-> h✝ : 5 < y_kind (y_src t)  ⊢ Fam S n r (fun x1 x2 => x x1 x2 * I.y_factor (y_expo t) a) (val 0) -/ exact .zero (by simp +contextual [z ‹_›])
  --> h✝ : ¬5 < y_kind (y_src t)  ⊢ Fam S n r … (val (… - 16384))
  exact (ih (by omega)).map _ fun _ _ l => l.scale (fun _ _ => h.factor_le ha f) (by signs)

lemma piece_le {x : ℕ → ℕ → ℝ} (hk : k = 3 ∨ k < 3 ∧ y_kind t < 5)
    (c : Fam (range (I.y_probes t)) (y_order (y_src t)) (I.y_rows (y_src t)) (fun p s => (x p s - I.out (y_src t) p a s) * I.y_factor (y_expo t) a) (val (I.y_carried pos t 1 a))) :
    Fam (range (I.y_probes t)) (y_order (y_src t)) (I.y_rows (y_src t))
      (fun p s => shard (x p s * I.y_factor (y_expo t) a) (I.layer t p · a s) (y_first t % 2) k + if y_kind t = 5 then I.layer t p 2 a s else 0) (val (I.y_piece pos t k a)) := by
  obtain ⟨-, y, -, o, -⟩ := fit (live ht) h6
  --> y : y_kind (y_src t) ≠ 5;  o : y_order (y_src t) ≤ 4
  have f := (fit_chain t (live ht) h6).2.2.2
  --> f : y_first t < 3
  have e (p s) : I.out (y_src t) p a s * I.y_factor (y_expo t) a = I.number (y_src t) p a s * I.ratio t a * I.U t a := by rw [out, if_neg y, ratio]; /-> ⊢ I.number (y_src t) p a s * (half (I.y_unitExp (y_kind (y_src t)) a) * I.U (y_src t) a) * I.y_factor (y_expo t) a = I.number (y_src t) p a s * (half (I.y_unitExp (y_kind (y_src t)) a) * I.U (y_src t) a * I.y_factor (y_expo t) a / I.U t a) * I.U t a -/ field [(I.U_pos t a).ne']
  have G {x : ℕ → ℕ → ℝ} (k : ℕ) (l : ∀ p < I.y_probes t, ∀ s < I.y_rows (y_src t), |x p s| ≤ pw (-62 - 1408 * k) ∧ (I.y_exact t a = 1 → x p s = 0)) :
      Fam (range (I.y_probes t)) (y_order (y_src t)) (I.y_rows (y_src t)) (x · · * I.U t a) (val (I.y_rest pos t k a)) := by
    rw [← probes_src (live ht)] at l ⊢
    --> l : ∀ p < I.y_probes (y_src t), …
    --> ⊢ Fam (range (I.y_probes (y_src t))) (y_order (y_src t)) (I.y_rows (y_src t)) (fun x1 x2 => x x1 x2 * I.U t a) (val (I.y_rest pos t k a))
    rw [y_rest]; split
    --> h✝ : I.y_exact t a = 1
    --> ⊢ Fam (range (I.y_probes (y_src t))) (y_order (y_src t)) (I.y_rows (y_src t)) (fun x1 x2 => x x1 x2 * I.U t a) (val 0)
    exacts [.zero fun p hp s hs => by simp [(l p (mem_range.1 hp) s hs).2 ‹_›], grain_le (l · · · · |>.1) (by omega)]
  have N := (h.number_le (src_live ht) ha y).2 _ o
  --> N : Fam (range (I.y_probes (y_src t))) (y_order (y_src t)) (I.y_rows (y_src t)) (fun x => I.number (y_src t) x a) (pw ↑(I.y_cell (12 * y_src t + 11) a) * pw ↑(I.y_many (y_src t) * 1) * pw ↑(I.y_ones (y_src t) * (y_order (y_src t) - 1)))
  rw [probes_src (live ht)] at N
  --> N : Fam (range (I.y_probes t)) (y_order (y_src t)) (I.y_rows (y_src t)) (fun x => I.number (y_src t) x a) …
  have Z {p s} (hp : p < I.y_probes t) (hs : s < I.y_rows (y_src t)) (e : I.y_exact t a = 1) {k} (hk : k < 3) :
      left (I.number (y_src t) p a s * I.ratio t a) (I.dV t p a s) (k + 1) = 0 := (h.exact_int ht hp ha hs e).elim fun _ l => (h.V_digits ht hp ha
    ((by decide +kernel : ∀ t < 63, y_kind t < 6 → y_expo t = 2 → y_kind t < 5) t (live ht) h6 (of_ite e).2.1) hs).int l hk
  have R (k hk) := G k fun p hp s hs => ⟨left_le (h.V_left ht hp ha h6 hs hk), (Z hp hs · hk.1)⟩
  --> R : ∀ (k : ℕ), k < 3 ∧ (y_kind t = 5 → k < 2) → Fam (range (I.y_probes t)) (y_order (y_src t)) (I.y_rows (y_src t)) (fun x1 x2 => left (I.number (y_src t) x1 a x2 * I.ratio t a) (I.dV t x1 a x2) (k + 1) * I.U t a) (val (I.y_rest pos t k a))
  have z := I.late_lt t a
  --> z : I.y_late t a < 2
  rw [y_piece, if_neg (c := k = 4) (by omega)]
  by_cases l : k = 3 ∨ k = 0 ∧ y_first t = 1
  --> l : k = 3 ∨ k = 0 ∧ y_first t = 1  ⊢ (long)
  · rw [if_pos l]
    --> ⊢ Fam (range (I.y_probes t)) (y_order (y_src t)) (I.y_rows (y_src t)) … (val (y_plus (I.y_carried pos t 1 a) (I.y_rest pos t (if k = 0 then 0 else if y_kind t = 5 then 1 else 2) a)))
    refine (c.plus (R _ (by clear * -; grind)) fun _ _ _ _ => rfl).map 1 (fun p _ b => b.mono (fun s _ => sq_le_sq.1 (le_of_eq ?_)) (by simp)) (mul_one _).le
    --> p : ℕ;  x✝¹ : ℝ
    --> b : Bd (y_order (y_src t)) (I.y_rows (y_src t)) (fun x_1 => (x p x_1 - I.out (y_src t) p a x_1) * I.y_factor (y_expo t) a + left (I.number (y_src t) p a x_1 * I.ratio t a) (I.dV t p a x_1) ((if k = 0 then 0 else if y_kind t = 5 then 1 else 2) + 1) * I.U t a) x✝¹
    --> s : ℕ;  x✝ : s < I.y_rows (y_src t)
    --> ⊢ (… + …) ^ 2 = ((x p s - I.out (y_src t) p a s) * I.y_factor (y_expo t) a + left (I.number (y_src t) p a s * I.ratio t a) (I.dV t p a s) (… + 1) * I.U t a) ^ 2
    rw [sub_mul (x ..), e, ← layer_sum]; swap
    --> ⊢ I.y_late t a ≤ if k = 0 then 0 else if y_kind t = 5 then 1 else 2
    · split_ifs <;> try omega
      --> h✝ : k = 0  ⊢ I.y_late t a ≤ 0
      have := (h.dots ht (by omega)).2.2.2.2.1
      --> this : y_kind t < 2 ∧ y_first t ≠ 1 ∨ I.zN ≤ I.y_split t
      exact (if_neg (by omega)).le
    --> ⊢ … = (x p s * I.y_factor (y_expo t) a - I.number (y_src t) p a s * I.ratio t a * I.U t a + (I.number (y_src t) p a s * I.ratio t a * I.U t a - ∑ j ∈ range …, I.layer t p j a s)) ^ 2
    obtain rfl | ⟨rfl, l⟩ := l
    --> hk : 3 = 3 ∨ 3 < 3 ∧ y_kind t < 5
    --> b : Bd (y_order (y_src t)) (I.y_rows (y_src t)) (fun x_1 => … + left … (I.dV t p a x_1) ((if 3 = 0 then 0 else if y_kind t = 5 then 1 else 2) + 1) * I.U t a) x✝¹
    --> ⊢ (shard (x p s * I.y_factor (y_expo t) a) (fun x => I.layer t p x a s) (y_first t % 2) 3 + …) ^ 2 = (… + (… - ∑ j ∈ range ((if 3 = 0 then 0 else if y_kind t = 5 then 1 else 2) + 1), I.layer t p j a s)) ^ 2
    by_cases l : y_kind t = 5
    on_goal 3 => replace l := And.intro l (show y_kind t ≠ 5 by omega)
    --> l : y_kind t = 5
    all_goals simp [shard, l, sum_range_succ] <;> ring
  --> l : ¬(k = 3 ∨ k = 0 ∧ y_first t = 1)  ⊢ (long)
  obtain ⟨hk, m⟩ : k < 3 ∧ y_kind t < 5 := by omega
  simp +contextual only [shard, hk.ne, m.ne, show k = 0 → y_first t % 2 = 0 by omega, Nat.cast_zero, zero_mul, ite_self, if_false, sub_zero, add_zero, false_or, not_or.1 l]
  --> ⊢ Fam (range (I.y_probes t)) (y_order (y_src t)) (I.y_rows (y_src t)) (fun p s => I.layer t p k a s) (val (if I.y_late t a < k then I.y_rest pos t (k - 1) a else if k < I.y_late t a then 0 else y_plus (I.y_big t a + I.y_many (y_src t) + I.y_ones (y_src t) * (y_order (y_src t) - 1) + I.y_unit t a - 16384) (I.y_rest pos t k a)))
  have L {j} (l : j < I.y_late t a) (p s) : I.layer t p j a s = 0 := by simp [layer, dL, fold, l]
  split_ifs with l1 l2
  --> l1 : I.y_late t a < k
  --> ⊢ Fam (range (I.y_probes t)) (y_order (y_src t)) (I.y_rows (y_src t)) (fun p s => I.layer t p k a s) (val (I.y_rest pos t (k - 1) a))
  · simp only [layer, dL, fold_eq z l1]
    --> ⊢ Fam (range (I.y_probes t)) (y_order (y_src t)) (I.y_rows (y_src t)) (fun p s => ↑(I.dV t p a s k) * half (22 * k) * I.U t a) (val (I.y_rest pos t (k - 1) a))
    obtain ⟨k, rfl⟩ := Nat.exists_eq_add_one.2 l1.bot_lt
    --> hk✝ : k + 1 = 3 ∨ k + 1 < 3 ∧ y_kind t < 5;  l : ¬(k + 1 = 3 ∨ k + 1 = 0 ∧ y_first t = 1)
    --> hk : k + 1 < 3;  l1 : I.y_late t a < k + 1
    --> ⊢ Fam (range (I.y_probes t)) (y_order (y_src t)) (I.y_rows (y_src t)) (fun p s => ↑(I.dV t p a s (k + 1)) * half (22 * (k + 1)) * I.U t a) (val (I.y_rest pos t (k + 1 - 1) a))
    refine G k fun p hp s hs => ⟨le_grain ?_, fun e => ?_⟩
    --> p : ℕ;  hp : p < I.y_probes t;  s : ℕ;  hs : s < I.y_rows (y_src t)
    --> ⊢ |↑(I.dV t p a s (k + 1)) * half (22 * (k + 1))| ≤ 0.5101 * half (22 * k)
    · grw [abs_mul, (h.V_digits ht hp ha m hs).succ (by omega), abs_of_pos (half_pos _), mul_add, half_add, half.eq_1 (22 * 1)]
      --> ⊢ 2139096 * (half (22 * k) * (1 / 2) ^ (22 * 1)) ≤ 0.5101 * half (22 * k)
      linarith only [half_pos (22 * k)]
    --> p : ℕ;  hp : p < I.y_probes t;  s : ℕ;  hs : s < I.y_rows (y_src t);  e : I.y_exact t a = 1
    --> ⊢ ↑(I.dV t p a s (k + 1)) * half (22 * (k + 1)) = 0
    have := Z hp hs e hk
    --> this : left (I.number (y_src t) p a s * I.ratio t a) (I.dV t p a s) (k + 1 + 1) = 0
    rwa [left, sum_range_succ, ← sub_sub, ← left, Z hp hs e (by omega), zero_sub, neg_eq_zero] at this
  --> l1 : ¬I.y_late t a < k;  l2 : k < I.y_late t a
  --> ⊢ Fam (range (I.y_probes t)) (y_order (y_src t)) (I.y_rows (y_src t)) (fun p s => I.layer t p k a s) (val 0)
  · exact .zero fun p _ s _ => L l2 p s
  --> l1 : ¬I.y_late t a < k;  l2 : ¬k < I.y_late t a
  --> ⊢ Fam (range (I.y_probes t)) (y_order (y_src t)) (I.y_rows (y_src t)) (fun p s => I.layer t p k a s) (val (y_plus … (I.y_rest pos t k a)))
  refine (N.map _ (fun _ _ l => l.scale (g := fun _ => I.ratio t a * I.U t a) (fun _ _ => le_rfl) (abs_nonneg _)) ?_).plus (R k (by omega)).neg fun p hp s hs => ?_
  --> ⊢ pw ↑(I.y_cell (12 * y_src t + 11) a) * pw ↑(I.y_many (y_src t) * 1) * pw ↑(I.y_ones (y_src t) * (y_order (y_src t) - 1)) * |I.ratio t a * I.U t a| ≤ val …
  · grw [abs_mul, abs_of_pos (I.U_pos ..), U, real2_le, mul_assoc (pw _), mul_mul_mul_comm, h.ratio_le ht ha h6]; /-> ⊢ val (I.y_big t a) * (pw ↑(I.y_many (y_src t) * 1) * … * val (I.y_unit t a)) ≤ … -/ logs
  --> p : ℕ;  hp : p ∈ range (I.y_probes t);  s : ℕ;  hs : s < I.y_rows (y_src t)
  --> ⊢ I.layer t p k a s = I.number (y_src t) p a s * (I.ratio t a * I.U t a) + -(left (I.number (y_src t) p a s * I.ratio t a) (I.dV t p a s) (k + 1) * I.U t a)
  rw [← layer_sum _ _ _ _ _ _ (not_lt.1 l2), sum_range_succ, sum_eq_zero fun j hj => L ((mem_range.1 hj).trans_le (not_lt.1 l1)) p s]; /-> ⊢ I.layer t p k a s = … + -(I.number (y_src t) p a s * I.ratio t a * I.U t a - (0 + I.layer t p k a s)) -/ ring

def start (I : In) (u p : ℕ) : Vec := ∑ y ∈ I.space (origin u), I.out (origin u) p y.2 y.1 • unitVec y

theorem follows : Fam (range (I.y_probes t)) (y_order t) (I.y_rows t) (fun p s => I.chain 1 t (start I (y_app t) p) a s - I.out t p a s) (val (I.E (12 * t + 11) a)) := by
  induction t using Nat.strong_induction_on generalizing a with | _ t ih
  --> ih : ∀ m < t, ∀ {a : ℕ}, m < I.y_T → y_kind m < 6 → a < I.zN → Fam (range (I.y_probes m)) (y_order m) (I.y_rows m) (fun p s => (I.chain 1 m) (start I (y_app m) p) a s - I.out m p a s) (val (I.E (12 * m + 11) a))
  obtain ⟨pos, _, e⟩ := h.E_eq t 11 a
  --> pos : ℕ;  left✝ : pos / I.y_N = 12 * t + 11;  e : I.E (12 * t + 11) a = I.y_bound pos t 11 a
  have f := (fit_chain t (live ht) h6).1
  --> f : if 5 < y_kind (y_src t) then origin (y_app t) = y_src t else y_app (y_src t) = y_app t
  have M (k) (hk : k = 3 ∨ k < 3 ∧ y_kind t < 5 := by omega) := h.effect_le (pos := pos) ht h6 ha k (by omega) (fun _ => by omega) fun b hb q hq =>
    h.piece_le (x := fun p => I.chain 1 (y_src t) (start I (y_app t) p) b) ht h6 hb hk <| h.carried_le ht h6 hb 1 ⟨hq, one_lt_two⟩
      (fun m _ _ s hs => by simp [chain_start m, start, cast (if_pos m) f, unitVec, space, hs, hb])
      fun m => by simpa only [cast (if_neg (by omega)) f, probes_src (live ht)] using ih _ (fit (live ht) h6).1 (src_live ht) m hb
  --> M : ∀ (k : ℕ), autoParam (k = 3 ∨ k < 3 ∧ y_kind t < 5) follows._auto_1_2 → Fam (range (I.y_probes t)) (y_order t) (I.y_rows t) (fun i => I.act t (I.miss t (if k = 4 ∧ y_first t = 1 then 0 else k)) (fun b s => shard ((I.chain 1 (y_src t)) (start I (y_app t) i) b s * I.y_factor (y_expo t) b) (fun x => I.layer t i x b s) (y_first t % 2) k + if y_kind t = 5 then I.layer t i 2 b s else 0) a) (val (I.y_effect pos t k a))
  rw [e, y_bound, if_neg (by simp), if_neg ha.ne, if_pos (by simp), y_error, if_neg (by omega), if_neg h6.ne]
  --> ⊢ Fam (range (I.y_probes t)) (y_order t) (I.y_rows t) … (val (if 11 - 10 = 0 ∨ y_kind t = 5 then I.y_effect pos t (4 - (11 - 10)) a else y_plus (y_plus (y_plus (I.y_effect pos t 2 a) (I.y_rounding pos t a)) (y_plus (I.y_effect pos t 0 a) (I.y_effect pos t 1 a))) (I.y_effect pos t 3 a)))
  by_cases m : y_kind t = 5 <;> simp only [m, Nat.reduceSub, one_ne_zero, false_or, if_true, if_false, chain_step (live ht) h6, step_apply]
  --> m : y_kind t = 5
  --> ⊢ Fam (range (I.y_probes t)) (y_order t) (I.y_rows t) (fun p s => I.act t (fun a s e => I.mat 5 a s e - ↑1 * ↑(y_first t % 2) * I.miss t 0 a s e) (fun a s => (I.chain 1 (y_src t)) (start I (y_app t) p) a s * I.y_factor (y_expo t) a) a s - I.out t p a s) (val (I.y_effect pos t 3 a))
  · exact (M 3).congr fun _ _ _ _ => by simp [act, m, shard, out, sum_range_succ]; /-> x✝² : x✝³ ∈ range (I.y_probes t);  x✝ : x✝¹ < I.y_rows t  ⊢ (I.chain 1 (y_src t)) (start I (y_app t) x✝³) a x✝¹ * I.y_factor (y_expo t) a - (I.layer t x✝³ 0 a x✝¹ + I.layer t x✝³ 1 a x✝¹) = (I.chain 1 (y_src t)) (start I (y_app t) x✝³) a x✝¹ * I.y_factor (y_expo t) a - (I.layer t x✝³ 0 a x✝¹ + I.layer t x✝³ 1 a x✝¹ + I.layer t x✝³ 2 a x✝¹) + I.layer t x✝³ 2 a x✝¹ -/ ring
  --> m : ¬y_kind t = 5
  --> ⊢ Fam (range (I.y_probes t)) (y_order t) (I.y_rows t) (fun p s => I.act t (fun a s e => I.mat (y_kind t) a s e - ↑1 * ↑(y_first t % 2) * I.miss t 0 a s e) (fun a s => (I.chain 1 (y_src t)) (start I (y_app t) p) a s * I.y_factor (y_expo t) a) a s - I.out t p a s) (val (y_plus … (I.y_effect pos t 3 a)))
  have R := grain_le (r := t) (t := t) (a := a) (I := I) (n := I.y_rounding pos t a) (x := fun p s => (∑ k ∈ range 3, I.app t (I.kept t k) (I.layer t p k) a s - I.out t p a s) / I.U t a)
    (c := 192 - 64 * (I.y_unitExp (y_kind t) a + if I.y_upto t (a + 1) ≤ I.y_count (12 * t + 9) then 22 else 0 : ℕ)) (fun p hp s hs => by
      --> p : ℕ;  hp : p < I.y_probes t;  s : ℕ;  hs : s < I.y_rows t
      --> ⊢ |(∑ k ∈ range 3, I.app t (I.kept t k) (I.layer t p k) a s - I.out t p a s) / I.U t a| ≤ pw (192 - 64 * ↑(I.y_unitExp (y_kind t) a + if I.y_upto t (a + 1) ≤ I.y_count (12 * t + 9) then 22 else 0))
      have u := I.U_pos t a
      --> u : 0 < I.U t a
      grw [abs_div, h.out_le ht hp ha hs (by omega), abs_of_pos u, ← mul_assoc, mul_div_cancel_right₀ _ u.ne', show (8 : ℝ) = 2 ^ 3 by norm_num]; logs) (by rw [y_rounding]; /-> ⊢ ↑(I.y_unit t a) + ↑(I.y_grain t) + (192 - 64 * ↑(I.y_unitExp (y_kind t) a + if I.y_upto t (a + 1) ≤ I.y_count (12 * t + 9) then 22 else 0)) ≤ ↑(I.y_unit t a + I.y_grain t + 256 - 16384 - 64 * (I.y_unitExp (y_kind t) a + if I.y_upto t (a + 1) ≤ I.y_count (12 * t + 9) then 22 else 0)) + 16322 -/ omega)
  --> R : Fam (range (I.y_probes t)) (y_order t) (I.y_rows t) (fun x1 x2 => (∑ k ∈ range 3, I.app t (I.kept t k) (I.layer t x1 k) a x2 - I.out t x1 a x2) / I.U t a * I.U t a) (val (I.y_rounding pos t a))
  refine (((M 2).plus R fun _ _ _ _ => rfl).plus ((M 0).plus (M 1) fun _ _ _ _ => rfl) fun _ _ _ _ => rfl).plus (M 3) fun p _ s _ => ?_
  --> p : ℕ;  x✝¹ : p ∈ range (I.y_probes t);  s : ℕ;  x✝ : s < I.y_rows t  ⊢ (long)
  simp only [act, m, app, Nat.reduceEqDiff, false_and, if_false, div_mul_cancel₀ _ (I.U_pos t a).ne', sum_range_succ, sum_range_zero, zero_add, add_sub, sub_add_eq_add_sub, sub_left_inj,
    ← sum_add_distrib, miss_eq (k := 3) (by simp)]
  refine sum_eq fun e _ => ?_
  --> e : ℕ;  x✝ : e < I.width t  ⊢ (long)
  simp [shard, Plan.miss, sum_range_succ]; ring

lemma first_le (f : y_first t = 1) : (∀ y : ℕ × ℕ, ∀ b ≠ y.2, ∀ s, I.chain 0 (y_src t) (unitVec y) b s = 0) ∧
    Fam (I.space (origin (y_app t))) (y_order (y_src t)) (I.y_rows (y_src t)) (fun y s => I.chain 0 (y_src t) (unitVec y) a s * I.y_factor (y_expo t) a) (val (I.y_piece pos t 4 a)) := by
  have K {n q r k e} {x : ℕ → ℕ → ℝ} {c : ℕ → ℝ} (hx : ∀ j < r, Bd n q (x j) (c j)) (hk : k < 9) (l : (∑ j ∈ range r, c j ^ 2) * val (I.y_lgFactor (k * I.zN + a)) ^ 2 ≤ val e ^ 2) :
      Fam (range r ×ˢ range I.zN) n q (fun y s => x y.1 s * if a = y.2 then I.y_factor k a else 0) (val e) :=
    ⟨_, fun y hy => (hx _ (mem_range.1 (mem_product.1 hy).1)).scale (b := if a = y.2 then val (I.y_lgFactor (k * I.zN + a)) else 0) (by split <;> simp [h.factor_le ha hk]) (by signs),
      sqrt_le_iff.2 ⟨by signs, by simpa [sum_product, ha, mul_pow, sum_mul] using l⟩⟩
  obtain m | m := (fit_first t (live ht) f).2
  --> m : y_kind (y_src t) = 7 ∧ origin (y_app t) = y_src t
  · simp +contextual [chain_start, m, unitVec, y_piece, f, Prod.ext_iff]
    --> ⊢ Fam (I.space (y_src t)) (y_order (y_src t)) (I.y_rows (y_src t)) (fun y s => if s = y.1 ∧ a = y.2 then I.y_factor (y_expo t) y.2 else 0) (val (I.y_lgFactor (y_expo t * I.zN + a) + 2 * I.y_ones (y_src t)))
    refine (K (x := fun j s => if s = j then 1 else 0) (fun j hj => ((bd_iff (n := 4) (p := 1) (a := 1) rfl).2 (by simp [le_iff, apply_ite abs, hj])).change (fit (live ht) h6).2.2.2.1)
      (fit (live ht) h6).2.2.1 ?_).congr (by grind) le_rfl
    --> ⊢ (∑ j ∈ range (I.y_rows (y_src t)), (1 * pw ↑(y_quarter (I.y_rows (y_src t)) * (y_order (y_src t) - 4))) ^ 2) * val (I.y_lgFactor (y_expo t * I.zN + a)) ^ 2 ≤ val … ^ 2
    grw [sum_const, card_range, nsmul_eq_mul, le_quarter, one_mul, Nat.sub_eq_zero_of_le (fit (live ht) h6).2.2.2.1, y_ones]; /-> ⊢ pw ↑(y_quarter (I.y_rows (y_src t))) ^ 4 * pw ↑(y_quarter (I.y_rows (y_src t)) * 0) ^ 2 * … ≤ val (I.y_lgFactor (y_expo t * I.zN + a) + 2 * y_quarter (I.y_rows (y_src t))) ^ 2 -/ logs
  --> m : y_kind (y_src t) = 2 ∧ y_kind (y_src (y_src t)) = 7 ∧ origin (y_app t) = y_src (y_src t) ∧ y_expo (y_src t) = 2
  have r := fit_rows (live (src_live ht)) (by omega) (by omega)
  --> r : y_wide (y_src (y_src t)) = 1 + y_kind (y_src t) % 2 ∧ y_wide (y_src t) = 4 - y_kind (y_src t) ∧ y_order (y_src (y_src t)) = y_kind (y_src t) ∧ y_order (y_src t) = (y_kind (y_src t) - 1) % 3
  simp +contextual [chain_step (live (src_live ht)), chain_start, m, unitVec, y_piece, f, Prod.ext_iff, act, app, col, Plan.row, width, space, y_rows, r, mat]
  --> ⊢ Fam (range (16 * I.inD) ×ˢ range I.zN) 1 I.inQ (fun y s => (∑ x ∈ range (16 * I.inD), if x = y.1 ∧ a = y.2 then I.sign s y.2 * I.inA s y.1 else 0) * I.y_factor (y_expo t) a) (val (I.y_lgFactor (y_expo t * I.zN + a) + (I.y_lgColumns / 2 - 8191)))
  refine (K (x := fun j s => I.sign s a * I.inA s j) (c := fun j => √√(∑ s ∈ range I.inQ, I.inA s j ^ 4)) (fun j _ => .four ?_)
    (fit (live ht) h6).2.2.1 ?_).congr (by simp +contextual [ite_and, mul_comm]) le_rfl
  --> j : ℕ;  x✝ : j < 16 * I.inD
  --> ⊢ Le 4 I.inQ (fun s => I.sign s a * I.inA s j) √√(∑ s ∈ range I.inQ, I.inA s j ^ 4)
  · simp [le_iff, pow_mul _ 2 2, sq_sqrt']
  --> ⊢ (∑ j ∈ range (16 * I.inD), √√(∑ s ∈ range I.inQ, I.inA s j ^ 4) ^ 2) * val (I.y_lgFactor (y_expo t * I.zN + a)) ^ 2 ≤ val … ^ 2
  simp only [sq_sqrt (sqrt_nonneg _)]
  --> ⊢ (∑ x ∈ range (16 * I.inD), √(∑ s ∈ range I.inQ, I.inA s x ^ 4)) * … ≤ …
  grw [← y_columns, h.all4.2.2.2.2, real2_le]; /-> ⊢ val I.y_lgColumns * … ≤ … -/ logs

theorem close : Fam (I.space (origin (y_app t))) (y_order t) (I.y_rows t) (fun y s => I.chain 1 t (unitVec y) a s - I.chain 0 t (unitVec y) a s) (val (I.E (12 * t + 10) a)) := by
  induction t using Nat.strong_induction_on generalizing a with | _ t ih
  --> ih : ∀ m < t, ∀ {a : ℕ}, m < I.y_T → y_kind m < 6 → a < I.zN → Fam (I.space (origin (y_app m))) (y_order m) (I.y_rows m) (fun y s => (I.chain 1 m) (unitVec y) a s - (I.chain 0 m) (unitVec y) a s) (val (I.E (12 * m + 10) a))
  by_cases z : y_first t = 0
  --> z : y_first t = 0
  · exact .zero (by simp [chain_exact (live ht) (.inr z)])
  --> z : ¬y_first t = 0
  obtain ⟨pos, _, e⟩ := h.E_eq t 10 a
  --> pos : ℕ;  left✝ : pos / I.y_N = 12 * t + 10;  e : I.E (12 * t + 10) a = I.y_bound pos t 10 a
  obtain ⟨f, -, l, _⟩ := fit_chain t (live ht) h6
  --> f : if 5 < y_kind (y_src t) then origin (y_app t) = y_src t else y_app (y_src t) = y_app t
  --> l : y_first t < 2 → 5 < y_kind (y_src t) ∨ y_first (y_src t) = 0;  right✝ : y_first t < 3
  rw [e, y_bound, if_neg (by simp), if_neg ha.ne, if_pos (by simp), y_error, if_neg (by omega), if_neg h6.ne, if_pos (.inl rfl)]
  --> ⊢ Fam (I.space (origin (y_app t))) (y_order t) (I.y_rows t) … (val (I.y_effect pos t (4 - (10 - 10)) a))
  by_cases o : y_first t = 1
  --> o : y_first t = 1
  · refine (h.effect_le (pos := pos) (x := fun y b s => I.chain 0 (y_src t) (unitVec y) b s * I.y_factor (y_expo t) b) ht h6 ha 4 (by omega)
      (fun _ y => ⟨y.2, fun b n s => ?_⟩) fun b hb q _ => (h.first_le ht h6 hb o).2).neg.congr ?_
    --> x✝ : 4 = 4 ∧ y_first t = 1;  y : ℕ × ℕ;  b : ℕ;  n : b ≠ y.2;  s : ℕ
    --> ⊢ (I.chain 0 (y_src t)) (unitVec y) b s * I.y_factor (y_expo t) b = 0
    · exact mul_eq_zero_of_left ((h.first_le (pos := 0) ht h6 ha o).1 y b n s) _
    --> ⊢ ∀ i ∈ I.space (origin (y_app t)), ∀ s < I.y_rows t, (I.chain 1 t) (unitVec i) a s - (I.chain 0 t) (unitVec i) a s = -I.act t (I.miss t (if 4 = 4 ∧ y_first t = 1 then 0 else 4)) (fun b s => (I.chain 0 (y_src t)) (unitVec i) b s * I.y_factor (y_expo t) b) a s
    simp [chain_step (live ht) h6, chain_exact (live (src_live ht)) (l (by omega)), act, o, app, mul_sub, show y_kind t ≠ 5 by have := (fit_first t (live ht) o).1; /-> this : y_kind t < 2 -/ omega]
  --> o : ¬y_first t = 1
  refine (h.effect_le (pos := pos) (x := fun y b s => (I.chain 1 (y_src t) (unitVec y) b s - I.chain 0 (y_src t) (unitVec y) b s) * I.y_factor (y_expo t) b) ht h6 ha 4 (by omega)
    (fun _ => by omega) fun b hb q hq => by
      --> b : ℕ;  hb : b < I.zN;  q : ℕ;  hq : 12 * t ≤ q / I.y_N
      --> ⊢ Fam (I.space (origin (y_app t))) (y_order (y_src t)) (I.y_rows (y_src t)) (fun x s => ((I.chain 1 (y_src t)) (unitVec x) b s - (I.chain 0 (y_src t)) (unitVec x) b s) * I.y_factor (y_expo t) b) (val (I.y_piece q t 4 b))
      rw [y_piece, if_pos rfl, if_neg o]; exact h.carried_le ht h6 hb 0 ⟨hq, two_pos⟩ (by simp +contextual [chain_start])
        fun m => cast (if_neg (by omega)) f ▸ ih _ (fit (live ht) h6).1 (src_live ht) m hb).congr fun _ _ _ _ => ?_
  --> x✝³ : ℕ × ℕ;  x✝² : x✝³ ∈ I.space (origin (y_app t));  x✝ : x✝¹ < I.y_rows t
  --> ⊢ (I.chain 1 t) (unitVec x✝³) a x✝¹ - (I.chain 0 t) (unitVec x✝³) a x✝¹ = I.act t (I.miss t (if 4 = 4 ∧ y_first t = 1 then 0 else 4)) (fun b s => ((I.chain 1 (y_src t)) (unitVec x✝³) b s - (I.chain 0 (y_src t)) (unitVec x✝³) b s) * I.y_factor (y_expo t) b) a x✝¹
  simp [chain_step (live ht) h6, act, o, app, sub_mul, miss_eq, show y_first t % 2 = 0 by omega, ite_sub_ite]

omit ht h6 ha

theorem final_le {x : ℕ → ι → Vec} (w) (hu : u < 6) (ht : y_final u < I.y_T) (hw : w < 2 ∧ w + y_first (y_final u) ≠ 0)
    (hx : ∀ t < I.y_T, y_kind t < 6 → y_app t = u → ∀ a < I.zN, Fam S (y_order t) (I.y_rows t) (x t · a) (val (I.E (12 * t + (10 + w)) a))) :
    √(∑ i ∈ S, ∑ y ∈ I.space (y_final u), (x (y_final u - 2) i y.2 y.1 - x (y_final u - 1) i y.2 y.1) ^ 2) ≤ y_real2 (I.y_lgError w u) 2 := by
  have l : Le 2 I.zN (val <| I.E (12 * y_final u + (10 + w)) ·) (val (I.y_lgError w u)) := by unfold y_lgError; extract_lets x; /-> hx : ∀ t < I.y_T, y_kind t < 6 → y_app t = u → ∀ a < I.zN, Fam S (y_order t) (I.y_rows t) (fun x => x✝ t x a) (val (I.E (12 * t + (10 + w)) a));  x step✝ : ℕ → ℕ  ⊢ Le 2 I.zN … (val (step✝ (step✝ (step✝ (step✝ (2 * (5 * y_lg (∑ i ∈ range I.zN, y_up (x i / 5))))))) / 2)) -/ exact (norm_le (x := x) fun _ => rfl).congr (fun _ _ => congrArg _ (if_pos ht).symm) le_rfl
  obtain ⟨-, m, e, o⟩ := fit_final u hu
  --> m : y_kind (y_final u) = 6;  e : y_app (y_final u) = u
  --> o : y_wide (y_final u) = 0 ∨ y_order (y_final u) = 2
  generalize y_final u = t at *
  --> t : ℕ;  ht : t < I.y_T;  hw : w < 2 ∧ w + y_first t ≠ 0
  --> l : Le 2 I.zN (fun x => val (I.E (12 * t + (10 + w)) x)) (val (I.y_lgError w u));  m : y_kind t = 6
  --> e : y_app t = u;  o : y_wide t = 0 ∨ y_order t = 2
  --> ⊢ √(∑ i ∈ S, ∑ y ∈ I.space t, (x (t - 2) i y.2 y.1 - x (t - 1) i y.2 y.1) ^ 2) ≤ y_real2 (I.y_lgError w u) 2
  obtain ⟨_, f⟩ := fit_sub t (live ht) m
  --> left✝ : 2 ≤ t
  --> f : ∀ u ∈ [t - 2, t - 1], y_kind u = 5 ∧ y_app u = y_app t ∧ y_wide u = y_wide t ∧ y_wide (y_src u) = y_wide t ∧ y_order u = y_order t
  grw [← val_le, ← l.sqrt_le]
  --> ⊢ … ≤ √(∑ s ∈ range I.zN, val (I.E (12 * t + (10 + w)) s) ^ 2)
  simp only [space, sum_product_right]
  --> ⊢ √(∑ i ∈ S, ∑ x_1 ∈ range I.zN, ∑ x_2 ∈ range (I.y_rows t), (x (t - 2) i x_1 x_2 - x (t - 1) i x_1 x_2) ^ 2) ≤ …
  rw [sum_comm]
  --> ⊢ √(∑ y ∈ range I.zN, ∑ x_1 ∈ S, ∑ x_2 ∈ range (I.y_rows t), (x (t - 2) x_1 y x_2 - x (t - 1) x_1 y x_2) ^ 2) ≤ …
  gcongr with a ha
  --> a : ℕ;  ha : a ∈ range I.zN
  --> ⊢ ∑ x_1 ∈ S, ∑ x_2 ∈ range (I.y_rows t), (x (t - 2) x_1 a x_2 - x (t - 1) x_1 a x_2) ^ 2 ≤ val (I.E (12 * t + (10 + w)) a) ^ 2
  rw [mem_range] at ha
  --> ha : a < I.zN
  have g (v) (hv : v ∈ [t - 2, t - 1] := by simp) : Fam S (y_order t) (I.y_rows t) (x v · a) (val (I.E (12 * v + (10 + w)) a)) := by
    simpa only [y_rows, f v hv] using hx v (by simp at hv; omega) (by simp [f v hv]) ((f v hv).2.1.trans e) a ha
  obtain ⟨pos, _, e⟩ := h.E_eq t (10 + w) a
  --> pos : ℕ;  left✝ : pos / I.y_N = 12 * t + (10 + w)
  --> e : I.E (12 * t + (10 + w)) a = I.y_bound pos t (10 + w) a
  obtain ⟨c, b, l⟩ := (g (t - 2)).plus (g (t - 1)).neg fun _ _ _ _ => sub_eq_add_neg ..
  --> c : ι → ℝ
  --> b : ∀ i ∈ S, Bd (y_order t) (I.y_rows t) ((fun x_1 x_2 => x (t - 2) x_1 a x_2 - x (t - 1) x_1 a x_2) i) (c i)
  --> l : √(∑ i ∈ S, c i ^ 2) ≤ val (y_plus (I.E (12 * (t - 2) + (10 + w)) a) (I.E (12 * (t - 1) + (10 + w)) a))
  simp (disch := omega) only [e, y_bound, y_error, if_neg, if_pos, past_eq, Nat.add_sub_cancel_left]
  --> ⊢ … ≤ val (y_plus (I.E (12 * (t - 2) + (10 + w)) a) (I.E (12 * (t - 1) + (10 + w)) a)) ^ 2
  refine (sum_le_sum fun i hi => ?_).trans (sqrt_le_iff.1 l).2
  --> i : ι;  hi : i ∈ S
  --> ⊢ ∑ x_1 ∈ range (I.y_rows t), (x (t - 2) i a x_1 - x (t - 1) i a x_1) ^ 2 ≤ c i ^ 2
  obtain o | o := o
  --> o : y_wide t = 0
  · simpa [y_rows, o] using sq_le_sq.2 (((b i hi).abs_le (h.rows_pos t)).trans (le_abs_self _))
  --> o : y_order t = 2
  exact (sqrt_le_iff.1 (o ▸ b i hi).two.sqrt_le).2

end Good
end In
end
end Ising.Pass
end

section -- Pass.Tests
/-! The exact chains are the residuals of `Ctm`, and their outputs are what `Probe` needs to see. -/

namespace Ising.Pass
open Finset Real Sums
set_option maxHeartbeats 200000
noncomputable section
open Plan In Probe

variable {t k a m w e o i n p u v : ℕ} {X : Vec}

def Is (t m w e : ℕ) : Prop := (t / 63, y_kind t, y_wide (y_src t), y_expo t) = (0, m, w, e) deriving Decidable

/-- The stages after `back o i t` up to `t` apply `block o i` to a vector with exponent `n`. -/
def Block (o i n t : ℕ) : Prop := o < 2 ∧ i < 2 ∧ n + 2 * i < 5 ∧ if i = 0 then o = 0 ∨ Is t 0 0 n else if o = 0 then Is t 4 1 2 ∧ Is (y_src t) 0 1 (n + 2) else
  Is t 3 2 2 ∧ Is (y_src t) 1 2 2 ∧ Is (y_src (y_src t)) 1 2 n ∧ Is (y_src (y_src (y_src t))) 2 1 2 deriving Decidable

def back (o i : ℕ) : ℕ → ℕ := y_src^[o + (2 + o) * i]

def next (o i n : ℕ) : ℕ := (1 - i) * ((1 - o) * n + 2)

set_option synthInstance.maxSize 999 in
lemma fit_resid : ∀ u < 6, ∀ k < 2, let o := y_wide (y_final u); let i := y_wide (origin u); let t := y_final u - (k + 1); let n := next o k (next k i 1)
    Block o k (next k i 1) (y_src t) ∧ Block k i 1 (back o k (y_src t)) ∧ 5 < y_kind (back k i (back o k (y_src t))) ∧ t < 63 ∧
    (y_kind t, k, n, y_expo t) ∈ [(5, 1, 0, o + i + 6), (5, 0, 2, 3), (5, 0, 5, 5)] := by decide +kernel

lemma fit_test : ∀ k < 3, let t := origin (2 * k); (y_kind t, y_app t, y_wide t, y_wide (y_final (2 * k)), y_wide (y_final (2 * k + 1))) = (7, 2 * k, k / 2, (k + 1) / 2, k / 2) ∧
    y_first (y_final (2 * k)) ≠ 0 ∧ origin (2 * k + 1) = y_final (2 * k) ∧ ∀ j < 3, y_first (y_final (2 * k + 1) - j) = 0 := by decide +kernel

namespace Plan
variable (I : Plan)

def matrix (k : ℕ) (x y : ℕ × ℕ) : ℝ := I.resid 1 (2 * k) (unitVec y) x.2 x.1

def addr (k p : ℕ) (y : ℕ × ℕ) : ℕ := I.y_index (origin (2 * k)) y.1 y.2 p

abbrev C := I.cert I.inQ 1 I.inA

def r (a : ℕ) := √(I.zC a)

lemma r_ne (a) : I.r a ≠ 0 := (sqrt_pos.2 (I.c_pos a)).ne'

lemma c_eq (a) : I.zC a = I.r a ^ 2 := (sq_sqrt (I.c_pos a).le).symm

def Shows (i n : ℕ) (x : Vec) (v : ℕ × ℕ → ℝ) : Prop := ∀ a < I.zN, ∀ s < if i = 0 then 1 else 16 * I.inD, x a s = v (s, a) * I.r a / I.r a ^ n

variable {I}

lemma test_live (hk : k < 3) (h : 2 * k % 3 < I.y_tests) : origin (2 * k) < I.y_T ∧ y_final (2 * k) < I.y_T ∧ y_final (2 * k + 1) < I.y_T := by
  have l : min (29 * (2 * k % 3) + 13) 63 ≤ I.y_T := by rw [y_T]; /-> ⊢ min (29 * (2 * k % 3) + 13) 63 ≤ min (29 * I.y_tests - 16) 63 -/ omega
  and_intros <;> refine l.trans_lt' ?_ <;> clear h l <;> revert k <;> decide +kernel

lemma space_eq (e : y_wide t = i) (l : i < 2 := by omega) : I.space t = I.C.space i := by rw [space, y_rows, e]; /-> ⊢ range (if i = 0 then 1 else if i = 1 then 16 * I.inD else I.inQ) ×ˢ range I.zN = I.C.space i -/ interval_cases i <;> rfl

lemma chain_is (f : Is t m w e) (X a s) (l : m < 5 ∧ e < 5 := by omega) : I.chain 0 t X a s =
    let q := if w = 0 then 1 else if w = 1 then 16 * I.inD else I.inQ
    let x (a s) := I.chain 0 (y_src t) X a s * (I.r a ^ e / I.r a ^ 2)
    if m < 2 then ∑ b ∈ range I.zN, x b (min s (q - 1)) * I.mat m a s b else ∑ j ∈ range q, x a j * I.mat m a s j := by
  simp [Is] at f
  --> f : t < 63 ∧ y_kind t = m ∧ y_wide (y_src t) = w ∧ y_expo t = e
  by_cases z : m < 2 <;> simp [chain_step f.1 (by omega), act, app, width, col, row, y_rows, y_factor, y_root, ← c_eq, ← r.eq_1, f, l, l.1.ne, z, -Order.lt_two_iff]

lemma res_symm {x y : ℕ × ℕ} (hx : x ∈ I.C.space o) (hy : y ∈ I.C.space i) (z) : I.C.res z o i x y = I.C.res z i o y x := by
  have e {o i x y} (hx : x ∈ I.C.space o) (hy : y ∈ I.C.space i) : I.C.block o i x y = I.C.block i o y x := by
    simp [Ctm.Cert.space] at hx hy
    --> hx : (x.1 < if o = 0 then 1 else 16 * I.inD) ∧ x.2 < I.zN
    --> hy : (y.1 < if i = 0 then 1 else 16 * I.inD) ∧ y.2 < I.zN
    cases o <;> cases i <;> simp only [Ctm.Cert.block]
    --> hx✝ : x✝ ∈ I.C.space o;  hy✝ : y✝ ∈ I.C.space i
    --> hx : (x.1 < if 0 = 0 then 1 else 16 * I.inD) ∧ x.2 < I.zN
    --> hy : (y.1 < if 0 = 0 then 1 else 16 * I.inD) ∧ y.2 < I.zN
    --> ⊢ (if x.2 = y.2 then I.C.c x.2 else 0) = if y.2 = x.2 then I.C.c y.2 else 0
    · clear * -; grind
    --> hx✝ : x✝ ∈ I.C.space o;  hy✝ : y✝ ∈ I.C.space i
    --> hx : (x.1 < if n✝¹ + 1 = 0 then 1 else 16 * I.inD) ∧ x.2 < I.zN
    --> hy : (y.1 < if n✝ + 1 = 0 then 1 else 16 * I.inD) ∧ y.2 < I.zN  ⊢ I.C.Q x y = I.C.Q y x
    refine sum_eq fun _ _ => congrArg _ (congrArg₂ _ (mul_comm ..) (sum_eq fun b hb => ?_))
    --> hx✝ : x✝² ∈ I.C.space o;  x✝ : x✝¹ < I.C.q;  b : ℕ;  hb : b < I.C.χ
    --> ⊢ I.C.F x✝¹ x.2 b * I.C.c b * I.C.F x✝¹ b y.2 = I.C.F x✝¹ y.2 b * I.C.c b * I.C.F x✝¹ b x.2
    simp [Ctm.Cert.F, I.E_symm _ hb hx.2, I.E_symm _ hb hy.2]; /-> ⊢ (∑ x_1 ∈ range (16 * I.inD), I.inA x✝¹ x_1 * I.zE x_1 x.2 b) * I.zC b * ∑ x ∈ range (16 * I.inD), I.inA x✝¹ x * I.zE x y.2 b = (∑ x ∈ range (16 * I.inD), I.inA x✝¹ x * I.zE x y.2 b) * I.zC b * ∑ x_1 ∈ range (16 * I.inD), I.inA x✝¹ x_1 * I.zE x_1 x.2 b -/ ring
  simp only [Ctm.Cert.res, add_comm o]
  --> ⊢ I.C.scale z (i + o) * ∑ u ∈ I.C.space 1, I.C.block o 1 x u * I.C.block 1 i u y - ∑ u ∈ I.C.space 0, I.C.block o 0 x u * I.C.block 0 i u y = I.C.scale z (i + o) * ∑ u ∈ I.C.space 1, I.C.block i 1 y u * I.C.block 1 o u x - ∑ u ∈ I.C.space 0, I.C.block i 0 y u * I.C.block 0 o u x
  refine congrArg₂ _ (congrArg _ ?_) ?_ <;> exact sum_congr rfl fun u hu => by rw [e hx hu, e hu hy, mul_comm]

lemma fresh (hk : k < 3) : Fresh (I.inProbes k) (I.C.space (k / 2)) (I.addr k) := by
  have f := fit_test k hk
  --> f : have t := origin (2 * k); (y_kind t, y_app t, y_wide t, y_wide (y_final (2 * k)), y_wide (y_final (2 * k + 1))) = (7, 2 * k, k / 2, (k + 1) / 2, k / 2) ∧ y_first (y_final (2 * k)) ≠ 0 ∧ origin (2 * k + 1) = y_final (2 * k) ∧ ∀ j < 3, y_first (y_final (2 * k + 1) - j) = 0
  simp at f
  --> f : (y_kind (origin (2 * k)) = 7 ∧ y_app (origin (2 * k)) = 2 * k ∧ y_wide (origin (2 * k)) = k / 2 ∧ y_wide (y_final (2 * k)) = (k + 1) / 2 ∧ y_wide (y_final (2 * k + 1)) = k / 2) ∧ ¬y_first (y_final (2 * k)) = 0 ∧ …
  rw [← space_eq f.1.2.2.1, show I.inProbes k = I.y_probes (origin (2 * k)) by simp [y_probes, f]]
  --> ⊢ Fresh (I.y_probes (origin (2 * k))) (I.space (origin (2 * k))) (I.addr k)
  intro p hp u hu x hx y hy e
  --> p : ℕ;  hp : p < I.y_probes (origin (2 * k));  u : ℕ;  hu : u < I.y_probes (origin (2 * k))
  --> x : ℕ × ℕ;  hx : x ∈ I.space (origin (2 * k));  y : ℕ × ℕ;  hy : y ∈ I.space (origin (2 * k))
  --> e : I.addr k p x = I.addr k u y  ⊢ p = u ∧ x = y
  unfold addr at e
  --> e : I.y_index (origin (2 * k)) x.1 x.2 p = I.y_index (origin (2 * k)) y.1 y.2 u
  have a := index_inv (mem_range.1 (mem_product.1 hx).1) hp x.2
  --> a : have x_1 := I.y_index (origin (2 * k)) x.1 x.2 p / I.y_probes (origin (2 * k)); x_1 / 16 % I.y_rows (origin (2 * k)) = x.1 ∧ x_1 / 16 / I.y_rows (origin (2 * k)) * 16 + x_1 % 16 = x.2 ∧ I.y_index (origin (2 * k)) x.1 x.2 p % I.y_probes (origin (2 * k)) = p
  simp only [e, index_inv (mem_range.1 (mem_product.1 hy).1) hu y.2] at a
  --> a : y.1 = x.1 ∧ y.2 = x.2 ∧ u = p
  simp [Prod.ext_iff, a]

end Plan

def In.answer (I : In) (t p : ℕ) (x : ℕ × ℕ) : ℝ := I.out t p x.2 x.1 / I.y_sigma

namespace In.Good
variable {I : In} (h : I.Good) (hu : u < 6) (hk : k < 3)

lemma block_eq {v} (f : Block o i n t) (hx : I.Shows i n (I.chain 0 (back o i t) X) v) :
    I.Shows o (next o i n) (I.chain 0 t X) fun x => ∑ y ∈ I.C.space i, I.C.block o i x y * v y := fun a ha s hs => by
  --> ⊢ (I.chain 0 t) X a s = (fun x => ∑ y ∈ I.C.space i, I.C.block o i x y * v y) (s, a) * I.r a / I.r a ^ next o i n
  obtain ⟨_, _, _, f⟩ := f
  --> left✝² : o < 2;  left✝¹ : i < 2;  left✝ : n + 2 * i < 5
  --> f : if i = 0 then o = 0 ∨ Is t 0 0 n else if o = 0 then Is t 4 1 2 ∧ Is (y_src t) 0 1 (n + 2) else Is t 3 2 2 ∧ Is (y_src t) 1 2 2 ∧ Is (y_src (y_src t)) 1 2 n ∧ Is (y_src (y_src (y_src t))) 2 1 2
  have m {s q} (h : s < q) := min_eq_left (Nat.le_sub_one_of_lt h)
  --> m : ∀ {s q : ℕ}, s < q → min s (q - 1) = s
  interval_cases o <;> interval_cases i <;> simp [Shows, back, next, Ctm.Cert.space, Ctm.Cert.block, sum_product] at f hx hs ⊢
  --> left✝² left✝¹ : 0 < 2;  left✝ : n + 2 * 0 < 5;  f : True
  --> hx : ∀ a < I.zN, (I.chain 0 t) X a 0 = v (0, a) * I.r a / I.r a ^ n;  hs : s = 0
  --> ⊢ (I.chain 0 t) X a s = (if a < I.zN then I.zC a * v (0, a) * I.r a else 0) / I.r a ^ (n + 2)
  · simp [hs, hx, ha, c_eq]; /-> ⊢ v (0, a) * I.r a / I.r a ^ n = I.r a ^ 2 * v (0, a) * I.r a / I.r a ^ (n + 2) -/ field [I.r_ne a]
  on_goal 3 =>
    --> left✝² left✝¹ : 1 < 2;  left✝ : n + 2 * 1 < 5
    --> f : Is t 3 2 2 ∧ Is (y_src t) 1 2 2 ∧ Is (y_src (y_src t)) 1 2 n ∧ Is (y_src (y_src (y_src t))) 2 1 2
    --> hx : ∀ a < I.zN, ∀ s < 16 * I.inD, (I.chain 0 (y_src (y_src (y_src (y_src t))))) X a s = v (s, a) * I.r a / I.r a ^ n
    --> hs : s < 16 * I.inD
    --> ⊢ (I.chain 0 t) X a s = (∑ x ∈ range (16 * I.inD), ∑ y ∈ range I.zN, I.C.Q (s, a) (x, y) * v (x, y)) * I.r a
    simp +contextual only [Ctm.Cert.Q, sum_mul, mul_sum, Sums.In.cert_χ, Sums.In.cert_q, sum_comm (t := range I.inQ)]
    --> ⊢ (I.chain 0 t) X a s = ∑ x ∈ range I.inQ, ∑ x_1 ∈ range (16 * I.inD), ∑ x_2 ∈ range I.zN, ∑ i ∈ range I.zN, I.C.w x * (I.C.R x s * I.C.R x x_1 * (I.C.F x a i * I.C.c i * I.C.F x i x_2)) * v (x_1, x_2) * I.r a
    simp [chain_is f.1, chain_is f.2.1, chain_is f.2.2.1, chain_is f.2.2.2, mat, sum_mul]
    refine sum_eq fun j hj => (sum_comm_cycle.trans (sum_eq fun _ _ => sum_comm)).trans (sum_eq fun i hi => sum_eq fun c hc => sum_eq fun b hb => ?_)
    --> j : ℕ;  hj : j < I.inQ;  hi : i < 16 * I.inD;  c : ℕ;  hc : c < I.zN;  b : ℕ;  hb : b < I.zN
    --> ⊢ (I.chain 0 (y_src (y_src (y_src (y_src t))))) X c i * (I.r c ^ 2 / I.r c ^ 2) * (I.sign (min j (I.inQ - 1)) c * I.inA (min j (I.inQ - 1)) i) * (I.r c ^ n / I.r c ^ 2) * I.H b c (min j (I.inQ - 1)) * (I.r b ^ 2 / I.r b ^ 2) * I.H a b j * (I.r a ^ 2 / I.r a ^ 2) * (I.sign j a * I.inA j s) = I.inA j s * I.inA j i * (I.C.F j a b * I.zC b * I.C.F j b c) * v (i, c) * I.r a
    simp only [Sums.In.F_eq, m hj, hx c hc i hi, ← r.eq_1]
    --> ⊢ v (i, c) * I.r c / I.r c ^ n * (I.r c ^ 2 / I.r c ^ 2) * (I.sign j c * I.inA j i) * (I.r c ^ n / I.r c ^ 2) * I.H b c j * (I.r b ^ 2 / I.r b ^ 2) * I.H a b j * (I.r a ^ 2 / I.r a ^ 2) * (I.sign j a * I.inA j s) = I.inA j s * I.inA j i * (I.sign j a * I.sign j b * I.H a b j / (I.r a * I.r b) * I.zC b * (I.sign j b * I.sign j c * I.H b c j / (I.r b * I.r c))) * v (i, c) * I.r a
    simp only [c_eq]; field_simp [I.r_ne]; /-> ⊢ v (i, c) * I.sign j c * I.inA j i * I.H b c j * I.H a b j * I.sign j a * I.inA j s = v (i, c) * I.sign j c * I.inA j i * I.H b c j * I.H a b j * I.sign j a * I.inA j s * I.sign j b ^ 2 -/ simp
  --> left✝² : 0 < 2;  left✝¹ : 1 < 2;  left✝ : n + 2 * 1 < 5;  f : Is t 4 1 2 ∧ Is (y_src t) 0 1 (n + 2)
  --> hx : ∀ a < I.zN, ∀ s < 16 * I.inD, (I.chain 0 (y_src (y_src t))) X a s = v (s, a) * I.r a / I.r a ^ n
  --> hs : s = 0
  --> ⊢ (I.chain 0 t) X a s = (∑ x ∈ range (16 * I.inD), ∑ y ∈ range I.zN, I.C.Y (x, y) a * v (x, y)) * I.r a
  rw [chain_is f.1]; simp [chain_is f.2, sum_mul]; refine sum_eq fun i hi => ?_
  on_goal 2 => simp [chain_is f, sum_mul, sum_div]
  --> hi : i < 16 * I.inD
  --> ⊢ ∑ i_1 ∈ range I.zN, (I.chain 0 (y_src (y_src t))) X i_1 (min i (16 * I.inD - 1)) * (I.r i_1 ^ (n + 2) / I.r i_1 ^ 2) * I.mat 0 a i i_1 * (I.r a ^ 2 / I.r a ^ 2) * I.mat 4 a s i = ∑ i_1 ∈ range I.zN, I.C.Y (i, i_1) a * v (i, i_1) * I.r a
  all_goals
    refine sum_eq fun b hb => ?_
    simp (disch := assumption) [mat, hx, m, Ctm.Cert.Y, zE, entry_eq, I.slot_symm ha hb, sqrt_mul (I.c_pos _).le, ← r.eq_1]
    simp only [c_eq]; field [I.r_ne]

include h hu

lemma resid_eq {x y} (hx : x ∈ I.space (y_final u)) (hy : y ∈ I.space (origin u)) :
    I.resid 0 u (unitVec y) x.2 x.1 = I.C.res I.zZ11 (y_wide (y_final u)) (y_wide (origin u)) x y := by
  suffices ∀ k < 2, I.chain 0 (y_final u - (k + 1)) (unitVec y) x.2 x.1 = I.C.scale I.zZ11 (y_wide (y_final u) + y_wide (origin u)) ^ k *
      ∑ v ∈ I.C.space k, I.C.block (y_wide (y_final u)) k x v * I.C.block k (y_wide (origin u)) v y by
    --> this : ∀ k < 2, (I.chain 0 (y_final u - (k + 1))) (unitVec y) x.2 x.1 = I.C.scale I.zZ11 (y_wide (y_final u) + y_wide (origin u)) ^ k * ∑ v ∈ I.C.space k, I.C.block (y_wide (y_final u)) k x v * I.C.block k (y_wide (origin u)) v y
    simpa using! congrArg₂ (· - ·) (this 1 one_lt_two |>.trans (by rw [pow_one])) (this 0 two_pos |>.trans (one_mul _))
  intro k hk
  --> k : ℕ;  hk : k < 2
  obtain ⟨a, b, c, ht, f⟩ := fit_resid u hu k hk
  --> a : Block (y_wide (y_final u)) k (next k (y_wide (origin u)) 1) (y_src (y_final u - (k + 1)))
  --> b : Block k (y_wide (origin u)) 1 (back (y_wide (y_final u)) k (y_src (y_final u - (k + 1))))
  --> c : 5 < y_kind (back k (y_wide (origin u)) (back (y_wide (y_final u)) k (y_src (y_final u - (k + 1)))))
  --> ht : y_final u - (k + 1) < 63
  --> f : (y_kind (y_final u - (k + 1)), k, next (y_wide (y_final u)) k (next k (y_wide (origin u)) 1), y_expo (y_final u - (k + 1))) ∈ [(5, 1, 0, y_wide (y_final u) + y_wide (origin u) + 6), (5, 0, 2, 3), (5, 0, 5, 5)]
  simp only [space_eq rfl a.1, space_eq rfl b.2.1] at hx hy
  --> hx : x ∈ I.C.space (y_wide (y_final u));  hy : y ∈ I.C.space (y_wide (origin u))
  have e := block_eq a (block_eq (X := unitVec y) (v := (if · = y then 1 else 0)) b fun _ _ _ _ => by simp [chain_start c, unitVec, r_ne, -ite_mul])
    _ (mem_range.1 (mem_product.1 hx).2) _ (mem_range.1 (mem_product.1 hx).1)
  --> e : (I.chain 0 (y_src (y_final u - (k + 1)))) (unitVec y) x.2 x.1 = (fun x => ∑ y_1 ∈ I.C.space k, I.C.block (y_wide (y_final u)) k x y_1 * ∑ y_2 ∈ I.C.space (y_wide (origin u)), I.C.block k (y_wide (origin u)) y_1 y_2 * if y_2 = y then 1 else 0) (x.1, x.2) * I.r x.2 / I.r x.2 ^ next (y_wide (y_final u)) k (next k (y_wide (origin u)) 1)
  simp at f
  --> f : y_kind (y_final u - (k + 1)) = 5 ∧ k = 1 ∧ … = 0 ∧ y_expo (y_final u - (k + 1)) = … ∨ y_kind (y_final u - (k + 1)) = 5 ∧ k = 0 ∧ next (y_wide (y_final u)) k (next k (y_wide (origin u)) 1) = 2 ∧ y_expo (y_final u - (k + 1)) = 3 ∨ y_kind (y_final u - (k + 1)) = 5 ∧ k = 0 ∧ next (y_wide (y_final u)) k (next k (y_wide (origin u)) 1) = 5 ∧ y_expo (y_final u - (k + 1)) = 5
  obtain ⟨m, rfl, f⟩ | ⟨m, rfl, f⟩ | ⟨m, rfl, f⟩ := f <;> simp [chain_step ht, act, m, e, f, hy, y_factor, y_root, ← r.eq_1, Ctm.Cert.scale, h.sums.Z01_eq, y_scale, Sums.In.Z00_eq, show ∀ n, ¬n + 6 < 5 by omega]
  --> hk : 1 < 2
  --> a : Block (y_wide (y_final u)) 1 (next 1 (y_wide (origin u)) 1) (y_src (y_final u - (1 + 1)))
  --> b : Block 1 (y_wide (origin u)) 1 (back (y_wide (y_final u)) 1 (y_src (y_final u - (1 + 1))))
  --> c : 5 < y_kind (back 1 (y_wide (origin u)) (back (y_wide (y_final u)) 1 (y_src (y_final u - (1 + 1)))))
  --> ht : y_final u - (1 + 1) < 63
  --> e : (I.chain 0 (y_src (y_final u - (1 + 1)))) (unitVec y) x.2 x.1 = (fun x => ∑ y_1 ∈ I.C.space 1, I.C.block (y_wide (y_final u)) 1 x y_1 * ∑ y_2 ∈ I.C.space (y_wide (origin u)), I.C.block 1 (y_wide (origin u)) y_1 y_2 * if y_2 = y then 1 else 0) (x.1, x.2) * I.r x.2 / I.r x.2 ^ next (y_wide (y_final u)) 1 (next 1 (y_wide (origin u)) 1)
  --> m : y_kind (y_final u - (1 + 1)) = 5
  --> f : next (y_wide (y_final u)) 1 (next 1 (y_wide (origin u)) 1) = 0 ∧ y_expo (y_final u - (1 + 1)) = …
  --> ⊢ (∑ x_1 ∈ I.C.space 1, I.C.block (y_wide (y_final u)) 1 x x_1 * I.C.block 1 (y_wide (origin u)) x_1 y) * I.r x.2 * (I.zZ00 / I.zZ01 * (I.zZ01 ^ 2 / (I.zZ11 * I.zZ00)) ^ … / I.r x.2) = I.zZ00 / I.zZ01 * (I.zZ01 ^ 2 / (I.zZ11 * I.zZ00)) ^ (y_wide (y_final u) + y_wide (origin u)) * ∑ x_1 ∈ I.C.space 1, I.C.block (y_wide (y_final u)) 1 x x_1 * I.C.block 1 (y_wide (origin u)) x_1 y
  all_goals (try rw [c_eq]); field [I.r_ne]

lemma answer_le (ht : y_final u < I.y_T) : (u % 2 = 1 → OutBound (I.inProbes (u / 2)) (I.space (y_final u)) (I.answer (y_final u)) (I.y_frob u) (I.y_outUnit u * gramOp (I.inProbes (u / 2)) (I.y_gram u))) ∧
    √(∑ p ∈ range (I.inProbes (u / 2)), ∑ x ∈ I.space (y_final u), I.answer (y_final u) p x ^ 2) = I.y_frob u := by
  obtain ⟨-, m, f, -⟩ := fit_final u hu
  --> m : y_kind (y_final u) = 6;  f : y_app (y_final u) = u
  rw [y_frob, show I.inProbes (u / 2) = I.y_probes (y_final u) by rw [y_probes, f]]
  --> ⊢ (u % 2 = 1 → OutBound (I.y_probes (y_final u)) (I.space (y_final u)) (I.answer (y_final u)) (I.y_outUnit u * √(∑ p ∈ range (I.y_probes (y_final u)), I.y_gram u p p)) (I.y_outUnit u * gramOp (I.y_probes (y_final u)) (I.y_gram u))) ∧ √(∑ p ∈ range (I.y_probes (y_final u)), …) = I.y_outUnit u * √(∑ p ∈ range (I.y_probes (y_final u)), I.y_gram u p p)
  obtain ⟨z, hz⟩ : ∃ z : ℕ → ℕ × ℕ → ℝ, ∀ p s a, (I.y_cell (12 * y_final u + 10) (I.y_index (y_final u) s a p) / 67108864 : ℕ) = z p (s, a) + 17179869184 :=
    ⟨fun p x => (I.y_cell (12 * y_final u + 10) (I.y_index (y_final u) x.1 x.2 p) / 67108864 : ℕ) - 17179869184, by simp⟩
  have e (p) (hp : p < I.y_probes (y_final u)) (x) (hx : x ∈ I.space (y_final u)) : I.answer (y_final u) p x = I.y_outUnit u * z p x := by
    simp [space] at hx
    --> hx : x.1 < I.y_rows (y_final u) ∧ x.2 < I.zN
    rw [answer, (h.out_sub ht hp hx.2 hx.1 m).2, hz, f, y_outUnit]; /-> ⊢ half 22 * y_real2 (I.y_fixed u) 0 * (z p (x.1, x.2) + 17179869184 - 17179869184) / I.y_sigma = half 22 * y_real2 (I.y_fixed u) 0 / I.y_sigma * z p x -/ ring
  have d {p v} (l : v ≤ p) (hp : p < I.y_probes (y_final u)) (o : p = v ∨ u % 2 = 1) : I.y_apart u p v = ∑ x ∈ I.space (y_final u), (z p x - if p = v then 0 else z v x) ^ 2 := by
    simp only [y_apart, ht, l, hp, o, and_self, if_true, space, sum_product, zN, mul_comm I.inG, sum_blocks, Nat.cast_sum, add_assoc, ← y_cell.eq_1]
    refine sum_comm.trans (sum_eq fun s _ => sum_eq fun g _ => sum_eq fun i hi => ?_)
    --> s : ℕ;  x✝¹ : s < I.y_rows (y_final u);  g : ℕ;  x✝ : g < I.inG;  i : ℕ;  hi : i < 16
    --> ⊢ ↑(zDist (I.y_cell (12 * y_final u + 10) ((16 * (I.y_rows (y_final u) * g + s) + i) * I.y_probes (y_final u) + p) / 67108864) (if p = v then 17179869184 else I.y_cell (12 * y_final u + 10) ((16 * (I.y_rows (y_final u) * g + s) + i) * I.y_probes (y_final u) + v) / 67108864) ^ 2) = (z p (s, 16 * g + i) - if p = v then 0 else z v (s, 16 * g + i)) ^ 2
    have e (p) : (16 * (I.y_rows (y_final u) * g + s) + i) * I.y_probes (y_final u) + p = I.y_index (y_final u) s (16 * g + i) p := by simp only [y_index, mul_comm 16, index hi, mul_comm g (I.y_rows _)]
    split <;> simp [zDist_cast, e, hz]
  generalize I.y_probes _ = n at *
  --> n : ℕ;  e : ∀ p < n, ∀ x ∈ I.space (y_final u), I.answer (y_final u) p x = I.y_outUnit u * z p x
  --> d : ∀ {p v : ℕ}, v ≤ p → p < n → …
  --> ⊢ (u % 2 = 1 → OutBound n (I.space (y_final u)) (I.answer (y_final u)) (I.y_outUnit u * √(∑ p ∈ range n, I.y_gram u p p)) (I.y_outUnit u * gramOp n (I.y_gram u))) ∧ √(∑ p ∈ range n, …) = I.y_outUnit u * √(∑ p ∈ range n, I.y_gram u p p)
  have g (p) (hp : p < n) (v) (hv : v < n) (o : p = v ∨ u % 2 = 1) : I.y_gram u p v = ∑ x ∈ I.space (y_final u), z p x * z v x := by
    rw [y_gram, d le_rfl hp (.inl rfl), d le_rfl hv (.inl rfl)]
    --> ⊢ (∑ x ∈ I.space (y_final u), (z p x - if p = p then 0 else z p x) ^ 2 + ∑ x ∈ I.space (y_final u), (z v x - if v = v then 0 else z v x) ^ 2 - ↑(if p = v then 0 else I.y_apart u (max p v) (min p v))) / 2 = …
    obtain l | rfl | l := lt_trichotomy p v
    on_goal 2 => simp [sq]
    --> l : p < v
    all_goals
      simp (disch := omega) only [if_neg, if_true, max_eq_left, max_eq_right, min_eq_left, min_eq_right, d, ← sum_add_distrib, ← sum_sub_distrib, sum_div]
      congr! 1; ring
  have c : 0 ≤ I.y_outUnit u := by unfold y_outUnit y_sigma y_real2; /-> ⊢ 0 ≤ half 22 * (↑(y_mant (I.y_fixed u) + 0) * 2 ^ (I.y_fixed u / 64) * half 265) / (√114532439381 * 14 / 4194304) -/ signs
  refine ⟨fun o => abs_of_nonneg c ▸ ((OutBound.of_gram (g · · · · (.inr o))).smul _).congr e, ?_⟩
  --> ⊢ √(∑ p ∈ range n, ∑ x ∈ I.space (y_final u), I.answer (y_final u) p x ^ 2) = I.y_outUnit u * √(∑ p ∈ range n, I.y_gram u p p)
  simp +contextual only [fun p hp => e p (mem_range.1 hp), fun p hp => g p (mem_range.1 hp) p (mem_range.1 hp) (.inl rfl), mul_pow, ← mul_sum, ← sq, sqrt_mul (sq_nonneg _), sqrt_sq c]

lemma near (ht : y_final u < I.y_T) : √(∑ p ∈ range (I.inProbes (u / 2)), ∑ x ∈ I.space (y_final u),
    (∑ y ∈ I.space (origin u), I.resid 1 u (unitVec y) x.2 x.1 * I.answer (origin u) p y - I.answer (y_final u) p x) ^ 2) ≤ I.y_slip 1 u := by
  have l := h.final_le (S := range (I.inProbes (u / 2))) (x := fun t p a s => I.chain 1 t (start I u p) a s - I.out t p a s) 1 hu ht (by simp) fun t ht h6 e a ha => e ▸ h.follows ht h6 ha
  --> l : √(∑ i ∈ range (I.inProbes (u / 2)), ∑ y ∈ I.space (y_final u), ((I.chain 1 (y_final u - 2)) (start I u i) y.2 y.1 - I.out (y_final u - 2) i y.2 y.1 - ((I.chain 1 (y_final u - 1)) (start I u i) y.2 y.1 - I.out (y_final u - 1) i y.2 y.1)) ^ 2) ≤ y_real2 (I.y_lgError 1 u) 2
  obtain ⟨-, m, f, -⟩ := fit_final u hu
  --> m : y_kind (y_final u) = 6;  f : y_app (y_final u) = u
  grw [y_slip, pow_one, ← sqrt_sq (x := I.y_sigma) (by unfold y_sigma; positivity), ← l, ← sqrt_div' _ (sq_nonneg _)]
  --> ⊢ … ≤ √((∑ i ∈ range (I.inProbes (u / 2)), ∑ y ∈ I.space (y_final u), ((I.chain 1 (y_final u - 2)) (start I u i) y.2 y.1 - I.out (y_final u - 2) i y.2 y.1 - ((I.chain 1 (y_final u - 1)) (start I u i) y.2 y.1 - I.out (y_final u - 1) i y.2 y.1)) ^ 2) / I.y_sigma ^ 2)
  simp only [sum_div]
  --> ⊢ … ≤ √(∑ x ∈ range (I.inProbes (u / 2)), ∑ i ∈ I.space (y_final u), ((I.chain 1 (y_final u - 2)) (start I u x) i.2 i.1 - I.out (y_final u - 2) x i.2 i.1 - ((I.chain 1 (y_final u - 1)) (start I u x) i.2 i.1 - I.out (y_final u - 1) x i.2 i.1)) ^ 2 / I.y_sigma ^ 2)
  refine (congrArg _ <| sum_eq fun p hp => sum_congr rfl fun x hx => ?_).le
  --> p : ℕ;  hp : p < I.inProbes (u / 2);  x : ℕ × ℕ;  hx : x ∈ I.space (y_final u)
  --> ⊢ … = ((I.chain 1 (y_final u - 2)) (start I u p) x.2 x.1 - I.out (y_final u - 2) p x.2 x.1 - ((I.chain 1 (y_final u - 1)) (start I u p) x.2 x.1 - I.out (y_final u - 1) p x.2 x.1)) ^ 2 / I.y_sigma ^ 2
  simp [space] at hx
  --> hx : x.1 < I.y_rows (y_final u) ∧ x.2 < I.zN
  simp [answer, (h.out_sub (p := p) ht (by rwa [y_probes, f]) hx.2 hx.1 m).1, start, resid, mul_div, ← sum_div, sub_mul, mul_comm (I.out ..)]; ring

omit hu
include hk

lemma drop (ht : y_final (2 * k) < I.y_T) : √(∑ x ∈ I.C.space ((k + 1) / 2), ∑ y ∈ I.C.space (k / 2), (I.matrix k x y - I.C.res I.zZ11 ((k + 1) / 2) (k / 2) x y) ^ 2) ≤ I.y_slip 0 (2 * k) := by
  obtain ⟨f, n, -⟩ := fit_test k hk
  --> f : (y_kind (origin (2 * k)), y_app (origin (2 * k)), y_wide (origin (2 * k)), y_wide (y_final (2 * k)), y_wide (y_final (2 * k + 1))) = (7, 2 * k, k / 2, (k + 1) / 2, k / 2)
  --> n : y_first (y_final (2 * k)) ≠ 0
  have hu : 2 * k < 6 := by omega
  simp at f
  --> f : y_kind (origin (2 * k)) = 7 ∧ y_app (origin (2 * k)) = 2 * k ∧ y_wide (origin (2 * k)) = k / 2 ∧ y_wide (y_final (2 * k)) = (k + 1) / 2 ∧ y_wide (y_final (2 * k + 1)) = k / 2
  grw [y_slip, pow_zero, div_one, ← h.final_le (S := I.space (origin (2 * k))) (x := fun t y a s => I.chain 1 t (unitVec y) a s - I.chain 0 t (unitVec y) a s) 0 hu ht (by simpa)
    fun t ht h6 e a ha => e ▸ h.close ht h6 ha, sum_comm, ← space_eq f.2.2.1, ← space_eq f.2.2.2.1]
  --> ⊢ √(∑ y ∈ I.space (origin (2 * k)), ∑ x ∈ I.space (y_final (2 * k)), …) ≤ √(∑ i ∈ I.space (origin (2 * k)), ∑ y ∈ I.space (y_final (2 * k)), ((I.chain 1 (y_final (2 * k) - 2)) (unitVec i) y.2 y.1 - (I.chain 0 (y_final (2 * k) - 2)) (unitVec i) y.2 y.1 - ((I.chain 1 (y_final (2 * k) - 1)) (unitVec i) y.2 y.1 - (I.chain 0 (y_final (2 * k) - 1)) (unitVec i) y.2 y.1)) ^ 2)
  refine (congrArg _ <| sum_congr rfl fun y hy => sum_congr rfl fun x hx => ?_).le
  --> y : ℕ × ℕ;  hy : y ∈ I.space (origin (2 * k));  x : ℕ × ℕ;  hx : x ∈ I.space (y_final (2 * k))
  --> ⊢ … = ((I.chain 1 (y_final (2 * k) - 2)) (unitVec y) x.2 x.1 - (I.chain 0 (y_final (2 * k) - 2)) (unitVec y) x.2 x.1 - ((I.chain 1 (y_final (2 * k) - 1)) (unitVec y) x.2 x.1 - (I.chain 0 (y_final (2 * k) - 1)) (unitVec y) x.2 x.1)) ^ 2
  rw [← f.2.2.1, ← f.2.2.2.1, ← h.resid_eq hu hx hy, sub_sub_sub_comm]; /-> ⊢ (I.matrix k x y - (I.resid 0 (2 * k)) (unitVec y) x.2 x.1) ^ 2 = (… - … - ((I.chain 0 (y_final (2 * k) - 2)) (unitVec y) x.2 x.1 - …)) ^ 2 -/ rfl

theorem seen {A} (hm : 2 * k % 3 < I.y_tests) (l : exp (41.46 / I.inProbes k + 1.01) * ((I.y_op k + I.y_blur k) / A + I.y_slip 1 (2 * k) / √A) ^ 2 ≤ I.inProbes k) :
    Seen (I.inProbes k) (I.C.space ((k + 1) / 2)) (I.C.space (k / 2)) (I.matrix k) (I.addr k) A (Chance.part I.inDraw k) (I.y_frob (2 * k)) (I.y_slip 1 (2 * k)) (I.y_frob (2 * k + 1) + I.y_blur k) := by
  obtain ⟨ht, tu, tv⟩ := test_live hk hm
  --> ht : origin (2 * k) < I.y_T;  tu : y_final (2 * k) < I.y_T;  tv : y_final (2 * k + 1) < I.y_T
  obtain ⟨f, -, o, z⟩ := fit_test k hk
  --> f : (y_kind (origin (2 * k)), y_app (origin (2 * k)), y_wide (origin (2 * k)), y_wide (y_final (2 * k)), y_wide (y_final (2 * k + 1))) = (7, 2 * k, k / 2, (k + 1) / 2, k / 2)
  --> o : origin (2 * k + 1) = y_final (2 * k);  z : ∀ j < 3, y_first (y_final (2 * k + 1) - j) = 0
  obtain ⟨hu, hv, e⟩ : 2 * k < 6 ∧ 2 * k + 1 < 6 ∧ 2 * k / 2 = k ∧ (2 * k + 1) / 2 = k := by omega
  have a := (h.answer_le hu tu).2; have b := (h.answer_le hv tv).1 (by simp); have c := h.near hu tu; have d := h.near hv tv
  --> a : √(∑ p ∈ range (I.inProbes (2 * k / 2)), ∑ x ∈ I.space (y_final (2 * k)), I.answer (y_final (2 * k)) p x ^ 2) = I.y_frob (2 * k)
  --> b : OutBound (I.inProbes ((2 * k + 1) / 2)) (I.space (y_final (2 * k + 1))) (I.answer (y_final (2 * k + 1))) (I.y_frob (2 * k + 1)) (I.y_outUnit (2 * k + 1) * gramOp (I.inProbes ((2 * k + 1) / 2)) (I.y_gram (2 * k + 1)))
  --> c : √(∑ p ∈ range (I.inProbes (2 * k / 2)), ∑ x ∈ I.space (y_final (2 * k)), (∑ y ∈ I.space (origin (2 * k)), (I.resid 1 (2 * k)) (unitVec y) x.2 x.1 * I.answer (origin (2 * k)) p y - I.answer (y_final (2 * k)) p x) ^ 2) ≤ I.y_slip 1 (2 * k)
  --> d : √(∑ p ∈ range (I.inProbes ((2 * k + 1) / 2)), ∑ x ∈ I.space (y_final (2 * k + 1)), (∑ y ∈ I.space (origin (2 * k + 1)), (I.resid 1 (2 * k + 1)) (unitVec y) x.2 x.1 * I.answer (origin (2 * k + 1)) p y - I.answer (y_final (2 * k + 1)) p x) ^ 2) ≤ I.y_slip 1 (2 * k + 1)
  simp at f
  --> f : y_kind (origin (2 * k)) = 7 ∧ y_app (origin (2 * k)) = 2 * k ∧ y_wide (origin (2 * k)) = k / 2 ∧ y_wide (y_final (2 * k)) = (k + 1) / 2 ∧ y_wide (y_final (2 * k + 1)) = k / 2
  simp only [e, o, space_eq f.2.2.1, space_eq f.2.2.2.1, space_eq f.2.2.2.2] at a b c d
  --> a : √(∑ x ∈ range (I.inProbes k), ∑ x_1 ∈ I.C.space ((k + 1) / 2), I.answer (y_final (2 * k)) x x_1 ^ 2) = I.y_frob (2 * k)
  --> b : OutBound (I.inProbes k) (I.C.space (k / 2)) (I.answer (y_final (2 * k + 1))) (I.y_frob (2 * k + 1)) (I.y_outUnit (2 * k + 1) * gramOp (I.inProbes k) (I.y_gram (2 * k + 1)))
  --> c : √(∑ x ∈ range (I.inProbes k), ∑ x_1 ∈ I.C.space ((k + 1) / 2), (∑ x_2 ∈ I.C.space (k / 2), (I.resid 1 (2 * k)) (unitVec x_2) x_1.2 x_1.1 * I.answer (origin (2 * k)) x x_2 - I.answer (y_final (2 * k)) x x_1) ^ 2) ≤ I.y_slip 1 (2 * k)
  --> d : √(∑ x ∈ range (I.inProbes k), ∑ x_1 ∈ I.C.space (k / 2), (∑ x_2 ∈ I.C.space ((k + 1) / 2), (I.resid 1 (2 * k + 1)) (unitVec x_2) x_1.2 x_1.1 * I.answer (y_final (2 * k)) x x_2 - I.answer (y_final (2 * k + 1)) x x_1) ^ 2) ≤ I.y_slip 1 (2 * k + 1)
  refine ⟨_, _, a, c.trans_eq' (congrArg _ <| sum_eq fun p hp => ?_), (b.add ((OutBound.of_frob d).add (.of_frob (y := fun p y =>
    ∑ x ∈ I.C.space ((k + 1) / 2), (I.matrix k x y - I.C.res I.zZ11 ((k + 1) / 2) (k / 2) x y) * I.answer (y_final (2 * k)) p x) ?_))).congr fun p _ y hy => ?_, l⟩
  --> p : ℕ;  hp : p < I.inProbes k
  --> ⊢ ∑ x ∈ I.C.space ((k + 1) / 2), (∑ x_1 ∈ I.C.space (k / 2), (I.resid 1 (2 * k)) (unitVec x_1) x.2 x.1 * I.answer (origin (2 * k)) p x_1 - I.answer (y_final (2 * k)) p x) ^ 2 = ∑ r ∈ I.C.space ((k + 1) / 2), (∑ n ∈ I.C.space (k / 2), I.matrix k r n * Probe.entry (Chance.part I.inDraw k) (I.addr k p n) - I.answer (y_final (2 * k)) p r) ^ 2
  · congr! 5 with x _ y hy
    --> x : ℕ × ℕ;  a✝ : x ∈ I.C.space ((k + 1) / 2);  y : ℕ × ℕ;  hy : y ∈ I.C.space (k / 2)
    --> ⊢ I.answer (origin (2 * k)) p y = Probe.entry (Chance.part I.inDraw k) (I.addr k p y)
    simp [← space_eq f.2.2.1, space] at hy
    --> hy : y.1 < I.y_rows (origin (2 * k)) ∧ y.2 < I.zN
    rw [answer, h.out_probe ht (by rwa [y_probes, f.2.1, e.1]) hy.2 hy.1 f.1, f.2.1, e.1, mul_div_cancel_left₀ _ (by unfold y_sigma; positivity), addr]
  --> ⊢ √(∑ j ∈ range (I.inProbes k), ∑ r ∈ I.C.space (k / 2), (∑ x ∈ I.C.space ((k + 1) / 2), (I.matrix k x r - I.C.res I.zZ11 ((k + 1) / 2) (k / 2) x r) * I.answer (y_final (2 * k)) j x) ^ 2) ≤ I.y_slip 0 (2 * k) * I.y_frob (2 * k)
  · grw [← a, ← h.drop hk tu, ← sqrt_mul (by positivity), mul_sum]
    --> ⊢ … ≤ √(∑ i ∈ range (I.inProbes k), (∑ x ∈ I.C.space ((k + 1) / 2), ∑ y ∈ I.C.space (k / 2), (I.matrix k x y - I.C.res I.zZ11 ((k + 1) / 2) (k / 2) x y) ^ 2) * ∑ x ∈ I.C.space ((k + 1) / 2), I.answer (y_final (2 * k)) i x ^ 2)
    gcongr √(∑ _ ∈ _, ?_)
    --> a✝ : x✝ ∈ range (I.inProbes k)
    --> ⊢ ∑ r ∈ I.C.space (k / 2), (∑ x ∈ I.C.space ((k + 1) / 2), … * I.answer (y_final (2 * k)) x✝ x) ^ 2 ≤ … * ∑ x ∈ I.C.space ((k + 1) / 2), I.answer (y_final (2 * k)) x✝ x ^ 2
    exact (Bounded.frob ..).transpose.2 _
  --> p : ℕ;  x✝ : p < I.inProbes k;  y : ℕ × ℕ;  hy : y ∈ I.C.space (k / 2)
  --> ⊢ ∑ r ∈ I.C.space ((k + 1) / 2), I.matrix k r y * I.answer (y_final (2 * k)) p r = I.answer (y_final (2 * k + 1)) p y + (∑ x ∈ I.C.space ((k + 1) / 2), (I.resid 1 (2 * k + 1)) (unitVec x) y.2 y.1 * I.answer (y_final (2 * k)) p x - I.answer (y_final (2 * k + 1)) p y + ∑ x ∈ I.C.space ((k + 1) / 2), (I.matrix k x y - I.C.res I.zZ11 ((k + 1) / 2) (k / 2) x y) * I.answer (y_final (2 * k)) p x)
  rw [← add_assoc, add_sub_cancel, ← sum_add_distrib]
  --> ⊢ … = ∑ x ∈ I.C.space ((k + 1) / 2), (… + …)
  refine sum_congr rfl fun x hx => ?_
  --> x : ℕ × ℕ;  hx : x ∈ I.C.space ((k + 1) / 2)
  --> ⊢ I.matrix k x y * I.answer (y_final (2 * k)) p x = … + …
  have r := h.resid_eq (x := y) (y := x) hv (by rwa [space_eq f.2.2.2.2]) (by rwa [o, space_eq f.2.2.2.1])
  --> r : (I.resid 0 (2 * k + 1)) (unitVec x) y.2 y.1 = I.C.res I.zZ11 (y_wide (y_final (2 * k + 1))) (y_wide (origin (2 * k + 1))) y x
  have c (j hj) := chain_exact (I := I.toPlan) (Nat.sub_lt_of_lt (fit_final _ hv).1) (.inr (z j hj))
  --> c : ∀ j < 3, ∀ (x : Vec), (I.chain 1 (y_final (2 * k + 1) - j)) x = (I.chain 0 (y_final (2 * k + 1) - j)) x
  simp only [f, o] at r
  --> r : (I.resid 0 (2 * k + 1)) (unitVec x) y.2 y.1 = I.C.res I.zZ11 (k / 2) ((k + 1) / 2) y x
  simp [res_symm hx hy, ← r, resid, c]; /-> ⊢ … = ((I.chain 0 (y_final (2 * k + 1) - 2)) (unitVec x) y.2 y.1 - (I.chain 0 (y_final (2 * k + 1) - 1)) (unitVec x) y.2 y.1) * I.answer (y_final (2 * k)) p x + (I.matrix k x y - ((I.chain 0 (y_final (2 * k + 1) - 2)) (unitVec x) y.2 y.1 - (I.chain 0 (y_final (2 * k + 1) - 1)) (unitVec x) y.2 y.1)) * I.answer (y_final (2 * k)) p x -/ ring

end In.Good
end
end Ising.Pass
end

section -- Sums.Luck
/-! `zZ11` is close to `Z11` (`log_le`), and `zLuck` is a sound bound on the difference (`luck`). -/

namespace Ising.Sums
open Finset Real Probe Chance MeasureTheory
set_option maxHeartbeats 200000
noncomputable section
variable {a j l n : ℕ}

lemma logEValue_randint {f : ℕ → ℝ} {m} (hn : 0 < n) (h : ∀ r < n, 0 < f r) (e : ∑ r ∈ range n, f r = n * (m + 1)) : LogEValue fun d => log (f (randint d 0 n)) - m := by
  have l := integral_randint (f ·) 0 hn
  --> l : ∫ (d : Draw), ↑(f (randint d 0 n)) ∂law = (∑ r ∈ range n, ↑(f r)) / ↑n
  norm_cast at l
  --> l : ∫ (x : Draw), f (randint x 0 n) ∂law = (∑ i ∈ range n, f i) / ↑n
  have M (g : ℕ → ℝ) : Measurable (g <| randint · 0 n) := by fun_prop
  have p (d) := h _ (randint_lt d 0 hn)
  --> p : ∀ (d : Draw), 0 < f (randint d 0 n)
  have i : Integrable _ law := .of_mem_Icc 0 _ (M f).aemeasurable <| ae_of_all _ fun d =>
    ⟨(p d).le, single_le_sum (fun r hr => (h r (mem_range.1 hr)).le) (mem_range.2 (randint_lt d 0 hn))⟩
  --> i : Integrable (fun x => f (randint x 0 n)) law
  refine ⟨M fun r => log (f r) - m, ?_⟩
  --> ⊢ ∫⁻ (d : Draw), ENNReal.ofReal (rexp ((fun d => log (f (randint d 0 n)) - m) d)) ∂law ≤ 1
  simp only [exp_sub, exp_log (p _)]
  --> ⊢ ∫⁻ (d : Draw), ENNReal.ofReal (f (randint d 0 n) / rexp m) ∂law ≤ 1
  rw [← ofReal_integral_eq_lintegral_ofReal (i.div_const _) (ae_of_all _ fun d => (div_pos (p d) (exp_pos m)).le)]
  --> ⊢ ENNReal.ofReal (∫ (x : Draw), f (randint x 0 n) / rexp m ∂law) ≤ 1
  simp [integral_div, l, e, hn.ne', div_le_one, exp_pos, add_one_le_exp]

lemma abs_log_sub {x z e : ℝ} (h : |x - z| ≤ e) (l : 2 * e < z) : 0 < x ∧ 0 < z ∧ |log x - log z| ≤ 2 * e / z ∧ |log x - log z - (x - z) / z| ≤ 2 * (e / z) ^ 2 := by
  obtain ⟨x0, z0, e0, k⟩ : 0 < x ∧ 0 < z ∧ 0 ≤ e ∧ z / 2 ≤ x := by and_intros <;> linarith [abs_le.1 h]
  suffices m : _ by
    --> m : ?m.220
    refine ⟨x0, z0, ?_, m⟩
    --> m : |log x - log z - (x - z) / z| ≤ 2 * (e / z) ^ 2  ⊢ |log x - log z| ≤ 2 * e / z
    have := (abs_sub_abs_le_abs_sub ..).trans m
    --> this : |log x - log z| - |(x - z) / z| ≤ 2 * (e / z) ^ 2
    grw [abs_div, h, abs_of_pos z0] at this
    --> this : |log x - log z| - e / z ≤ 2 * (e / z) ^ 2
    linear_combination this + e / z * (div_le_one z0).2 l.le
  --> ⊢ |log x - log z - (x - z) / z| ≤ 2 * (e / z) ^ 2
  rw [← log_div x0.ne' z0.ne', ← div_sub_one z0.ne', abs_of_nonpos (sub_nonpos.2 (log_le_sub_one_of_pos (div_pos x0 z0)))]
  --> ⊢ -(log (x / z) - (x / z - 1)) ≤ 2 * (e / z) ^ 2
  grw [← one_sub_inv_le_log_of_pos (div_pos x0 z0), show -_ = |x - z| ^ 2 / z / x by rw [sq_abs]; field, h, ← k]
  --> ⊢ e ^ 2 / z / (z / 2) ≤ 2 * (e / z) ^ 2
  exact le_of_eq (by ring)

namespace In

def job (I : In) (l : ℕ) : ℝ := ∑ s ∈ range I.inQ, factor (I.zJobA l) (I.zJobJ l) * I.P (I.zJobA l) (I.zJobJ l) s ^ 2

lemma sum_residues (I : In) (hn : 0 < n) (f : ℕ → ℝ) : ∑ r ∈ range n, ∑ s ∈ range I.inQ with I.zRep s % n = r, f s = ∑ s ∈ range I.inQ, f s :=
  sum_fiberwise_of_maps_to (by simp [Nat.mod_lt, hn]) f

namespace Ok
variable {I : In} (h : I.Ok)
include h

lemma P_eq (ha : a < I.zN) (s) : factor a j * (∑ c ∈ range I.zN, weight a j c * (I.H a c s * I.H (other a j) c s)) ^ 2 = factor a j * I.P a j s ^ 2 := by
  by_cases e : j / 16 < a / 16
  --> e : j / 16 < a / 16
  · simp [factor, e]
  --> e : ¬j / 16 < a / 16
  have := (I.stop_le a j).1.1.trans (h.len_le ha)
  --> this : I.zStop a j ≤ I.inG
  rw [P, span, sum_subset (s₁ := Ico _ _) (s₂ := range I.zN) (fun c => by simp [zN]; omega) fun c hc k => ?_]
  --> c : ℕ;  hc : c ∈ range I.zN;  k : c ∉ Ico (16 * (a / 16)) (16 * I.zStop a j)
  --> ⊢ weight a j c * (I.H a c s * I.H (other a j) c s) = 0
  simp only [mem_range, mem_Ico, zStop, e, if_false] at hc k
  --> hc : c < I.zN
  --> k : ¬(16 * (a / 16) ≤ c ∧ c < 16 * min (min (I.inLen a) (I.inLen (other a j))) (if a < j then I.inG else a / 16 + 1))
  have z (b) := mt fun e => h.H_zero (a := b) (slot_zero hc e) s
  --> z : ∀ (b : ℕ), ¬I.H b c s = 0 → ¬16 * I.inLen b ≤ c
  by_contra n
  --> n : ¬weight a j c * (I.H a c s * I.H (other a j) c s) = 0  ⊢ False
  simp only [mul_eq_zero, not_or, weight, stair] at n
  --> n : ¬(if c / 16 < a / 16 then 0 else if a / 16 < c / 16 then if a < j then ↑(times a j) else 0 else ↑(times a j) - 1) = 0 ∧ ¬I.H a c s = 0 ∧ ¬I.H (other a j) c s = 0
  have := z _ n.2.1; have := z _ n.2.2
  --> this✝ : ¬16 * I.inLen a ≤ c;  this : ¬16 * I.inLen (other a j) ≤ c
  replace n := n.1
  --> n : ¬(if c / 16 < a / 16 then 0 else if a / 16 < c / 16 then if a < j then ↑(times a j) else 0 else ↑(times a j) - 1) = 0
  unfold zN at hc
  --> hc : c < 16 * I.inG
  split_ifs at k n <;> first | exact n rfl | omega

lemma Z11_eq : (I.cert I.inQ 1 I.inA).Z11 = ∑ l ∈ range I.zJobs, I.job l := by
  refine (sum_congr rfl fun s _ => ?_).trans sum_comm
  --> s : ℕ;  x✝ : s ∈ range (I.cert I.inQ 1 I.inA).q
  --> ⊢ (I.cert I.inQ 1 I.inA).w s * ∑ α ∈ range (I.cert I.inQ 1 I.inA).χ, ∑ γ ∈ range (I.cert I.inQ 1 I.inA).χ, (I.cert I.inQ 1 I.inA).c α * (I.cert I.inQ 1 I.inA).c γ * (∑ β ∈ range (I.cert I.inQ 1 I.inA).χ, (I.cert I.inQ 1 I.inA).F s α β * (I.cert I.inQ 1 I.inA).c β * (I.cert I.inQ 1 I.inA).F s β γ) ^ 2 = ∑ y ∈ range I.zJobs, factor (I.zJobA y) (I.zJobJ y) * I.P (I.zJobA y) (I.zJobJ y) s ^ 2
  refine .trans ?_ ((cycles (I.H · · s) I.zN fun _ ha _ hb => H_symm ha hb).symm.trans ?_)
  --> ⊢ … = ∑ a ∈ range I.zN, ∑ b ∈ range I.zN, (∑ c ∈ range I.zN, I.H a c s * I.H b c s) ^ 2
  · simp only [F_eq]
    --> ⊢ (I.cert I.inQ 1 I.inA).w s * ∑ x ∈ range (I.cert I.inQ 1 I.inA).χ, ∑ x_1 ∈ range (I.cert I.inQ 1 I.inA).χ, (I.cert I.inQ 1 I.inA).c x * (I.cert I.inQ 1 I.inA).c x_1 * (∑ x_2 ∈ range (I.cert I.inQ 1 I.inA).χ, I.sign s x * I.sign s x_2 * I.H x x_2 s / (√(I.zC x) * √(I.zC x_2)) * (I.cert I.inQ 1 I.inA).c x_2 * (I.sign s x_2 * I.sign s x_1 * I.H x_2 x_1 s / (√(I.zC x_2) * √(I.zC x_1)))) ^ 2 = …
    simp only [cert, Pi.one_apply, one_mul]
    --> ⊢ ∑ x ∈ range I.zN, ∑ x_1 ∈ range I.zN, I.zC x * I.zC x_1 * (∑ x_2 ∈ range I.zN, … * I.zC x_2 * …) ^ 2 = …
    congr! 2 with a _ b hb
    --> a : ℕ;  a✝ : a ∈ range I.zN;  b : ℕ;  hb : b ∈ range I.zN
    --> ⊢ I.zC a * I.zC b * (∑ x ∈ range I.zN, I.sign s a * I.sign s x * I.H a x s / (√(I.zC a) * √(I.zC x)) * I.zC x * (I.sign s x * I.sign s b * I.H x b s / (√(I.zC x) * √(I.zC b)))) ^ 2 = …
    have p (a) := (sqrt_pos.2 (I.c_pos a)).ne'
    --> p : ∀ (a : ℕ), √(I.zC a) ≠ 0
    have e (a) := sq_sqrt (I.c_pos a).le
    --> e : ∀ (a : ℕ), √(I.zC a) ^ 2 = I.zC a
    rw [show I.zC a * I.zC b = (I.sign s a * I.sign s b * √(I.zC a) * √(I.zC b)) ^ 2 by simp [mul_pow, e], ← mul_pow, mul_sum]
    --> ⊢ (∑ i ∈ range I.zN, I.sign s a * I.sign s b * √(I.zC a) * √(I.zC b) * (I.sign s a * I.sign s i * I.H a i s / (√(I.zC a) * √(I.zC i)) * I.zC i * (I.sign s i * I.sign s b * I.H i b s / (√(I.zC i) * √(I.zC b))))) ^ 2 = …
    congr! 2 with c hc
    --> c : ℕ;  hc : c ∈ range I.zN
    --> ⊢ … * (I.sign s a * I.sign s c * I.H a c s / (√(I.zC a) * √(I.zC c)) * I.zC c * (I.sign s c * I.sign s b * I.H c b s / (√(I.zC c) * √(I.zC b)))) = I.H a c s * I.H b c s
    rw [H_symm (mem_range.1 hb) (mem_range.1 hc)]
    --> ⊢ … = I.H a c s * I.H c b s
    field_simp [p]; /-> ⊢ I.sign s a ^ 2 * I.sign s b ^ 2 * I.sign s c ^ 2 * I.H a c s * I.zC c * I.H c b s = I.H a c s * √(I.zC c) ^ 2 * I.H c b s -/ simp [e]
  --> ⊢ ∑ a ∈ range I.zN, ∑ j ∈ range (I.zN + 1), factor a j * (∑ c ∈ range I.zN, weight a j c * (I.H a c s * I.H (other a j) c s)) ^ 2 = …
  rw [sum_congr rfl fun a ha => sum_congr rfl fun j _ => h.P_eq (mem_range.1 ha) s, ← sum_product']
  --> ⊢ ∑ x ∈ range I.zN ×ˢ range (I.zN + 1), factor x.1 x.2 * I.P x.1 x.2 s ^ 2 = …
  have p (l hl) := h.plan (mem_range.1 hl : l < _)
  --> p : ∀ l ∈ range I.zJobs, I.zJobA l < I.zN ∧ I.zJobJ l ≤ I.zN ∧ I.zIndex (I.zJobA l) (I.zJobJ l) = l ∧ I.zOdds l * (I.zWidth (2 * l) + I.zWidth (2 * l + 1)) ≤ I.zLimit ∧ (I.zPlan l 0 = 0 ∨ I.zBefore l < I.zBefore I.zJobs ∧ I.zBusy (I.zBefore l) = l)
  refine (sum_of_injOn (fun l => (I.zJobA l, I.zJobJ l)) (Set.LeftInvOn.injOn (f₁' := I.zIndex.uncurry) (p · · |>.2.2.1))
    (fun l hl => by simp [(p l hl).1, (p l hl).2.1]) (fun (a, j) m n => ?_) fun _ _ => rfl).symm
  --> x✝ : ℕ × ℕ;  a j : ℕ;  m : (a, j) ∈ range I.zN ×ˢ range (I.zN + 1)
  --> n : (a, j) ∉ (fun l => (I.zJobA l, I.zJobJ l)) '' ↑(range I.zJobs)
  --> ⊢ factor (a, j).1 (a, j).2 * I.P (a, j).1 (a, j).2 s ^ 2 = 0
  suffices I.zStop a j ≤ a / 16 by simp [P, span, this]
  simp only [mem_product, mem_range] at m
  --> m : a < I.zN ∧ j < I.zN + 1
  refine (h.row m.1).2.2.2.2.elim (le_trans (I.stop_le a j).1.1) fun k => (of_ite (k j m.2)).resolve_right fun k => n ?_
  --> k✝ : ∀ j < I.zN + 1, I.zJobOk a j = 1
  --> k : I.zIndex a j < I.zJobs ∧ I.zJobA (I.zIndex a j) = a ∧ I.zJobJ (I.zIndex a j) = j
  --> ⊢ (a, j) ∈ (fun l => (I.zJobA l, I.zJobJ l)) '' ↑(range I.zJobs)
  exact ⟨_, mem_range.2 k.1, by simp [k]⟩

lemma coarse (hl : l < I.zJobs) : |I.job l - I.zSample l 0 0 1| ≤ I.zWidth (2 * l) * half (I.inTol + 18) := by
  obtain ⟨f, b, e⟩ := h.sample hl two_pos
  --> f : ℕ → ℝ
  --> b : ∑ s ∈ range I.inQ, |f s - factor (I.zJobA l) (I.zJobJ l) * I.P (I.zJobA l) (I.zJobJ l) s ^ 2| ≤ ↑(I.zWidth (2 * l + 0)) * half (I.inTol + 18)
  --> e : ∀ (n r : ℕ), r < n → I.zSample l 0 r n = ∑ s ∈ range I.inQ with I.zRep s % n = r, f s
  simpa [e, job, Nat.mod_one, abs_sub_comm] using (abs_sum_le_sum_abs ..).trans b

lemma zZ11_eq : I.zZ11 = ∑ l ∈ range I.zJobs, I.zSample l 0 0 1 := by
  have p (u hu) := h.busy u (mem_range.1 hu)
  --> p : ∀ u ∈ range (I.zBefore I.zJobs), I.zBusy u < I.zJobs ∧ I.zBefore (I.zBusy u) = u
  refine sum_comm.trans (sum_of_injOn I.zBusy (Set.LeftInvOn.injOn (f₁' := I.zBefore) (p · · |>.2)) (fun u hu => mem_range.2 (p u hu).1) (fun l hl n => ?_) fun u hu => ?_)
  --> l : ℕ;  hl : l ∈ range I.zJobs;  n : l ∉ I.zBusy '' ↑(range (I.zBefore I.zJobs))
  --> ⊢ I.zSample l 0 0 1 = 0
  · simp [zSample, zLast, (h.plan (mem_range.1 hl)).2.2.2.2.resolve_right fun k => n ⟨_, mem_range.2 k.1, k.2⟩]
  --> u : ℕ;  hu : u ∈ range (I.zBefore I.zJobs)
  --> ⊢ ∑ x ∈ range (I.zSweeps + 1), I.zSample (I.zBusy u) 0 x (I.zSweeps + 1) = I.zSample (I.zBusy u) 0 0 1
  obtain ⟨f, -, e⟩ := h.sample (p u hu).1 two_pos
  --> f : ℕ → ℝ
  --> e : ∀ (n r : ℕ), r < n → I.zSample (I.zBusy u) 0 r n = ∑ s ∈ range I.inQ with I.zRep s % n = r, f s
  simp [sum_congr rfl fun r hr => e _ r (mem_range.1 hr), sum_residues, e, Nat.mod_one]

set_option linter.defProp false in
def log_le := abs_log_sub (x := (I.cert I.inQ 1 I.inA).Z11) (by
  --> ⊢ |(I.cert I.inQ 1 I.inA).Z11 - I.zZ11| ≤ I.zSlop
  grw [h.Z11_eq, h.zZ11_eq, ← sum_sub_distrib, abs_sum_le_sum_abs, zSlop, Nat.cast_sum, sum_mul]
  --> ⊢ ∑ i ∈ range I.zJobs, |I.job i - I.zSample i 0 0 1| ≤ ∑ i ∈ range I.zJobs, ↑(I.zWidth (2 * i)) * half (I.inTol + 18)
  exact sum_le_sum fun l hl => h.coarse (mem_range.1 hl)) h.all.2.2.2.2.1

lemma bet_eq : 0 < I.zRisk ∧ |1 - 2 * (I.inUp : ℝ)| = 1 :=
  ⟨h.all.2.2.2.1.trans_le' (by simp), by have := h.all.1.2.2.2.2.2.2.1; /-> this : I.inUp < 2  ⊢ |1 - 2 * ↑I.inUp| = 1 -/ interval_cases I.inUp <;> norm_num⟩

lemma fine (l) : ∃ m X, LogEValue X ∧ (l ∈ range I.zJobs → |I.job l - I.zSample l 0 0 1 - m| ≤ I.zWidth (2 * l + min (I.zOdds l) 1) * half (I.inTol + 18) ∧
    ∀ d, (if I.zOdds l = 0 then 1 else I.zFactor l (randint d 0 (I.zOdds l)) (I.zOdds l)) = exp (X d + I.zBet * m)) := by
  by_cases! k : l < I.zJobs → I.zOdds l = 0
  --> k : l < I.zJobs → I.zOdds l = 0
  · exact ⟨0, 0, ⟨measurable_const, by simp⟩, by simp +contextual [k, h.coarse]⟩
  --> k : l < I.zJobs ∧ I.zOdds l ≠ 0
  obtain ⟨hl, hn⟩ := k
  --> hl : l < I.zJobs;  hn : I.zOdds l ≠ 0
  obtain ⟨f, a, ef⟩ := h.sample hl two_pos
  --> f : ℕ → ℝ
  --> a : ∑ s ∈ range I.inQ, |f s - factor (I.zJobA l) (I.zJobJ l) * I.P (I.zJobA l) (I.zJobJ l) s ^ 2| ≤ ↑(I.zWidth (2 * l + 0)) * half (I.inTol + 18)
  --> ef : ∀ (n r : ℕ), r < n → I.zSample l 0 r n = ∑ s ∈ range I.inQ with I.zRep s % n = r, f s
  obtain ⟨g, b, eg⟩ := h.sample hl one_lt_two
  --> g : ℕ → ℝ
  --> b : ∑ s ∈ range I.inQ, |g s - factor (I.zJobA l) (I.zJobJ l) * I.P (I.zJobA l) (I.zJobJ l) s ^ 2| ≤ ↑(I.zWidth (2 * l + 1)) * half (I.inTol + 18)
  --> eg : ∀ (n r : ℕ), r < n → I.zSample l 1 r n = ∑ s ∈ range I.inQ with I.zRep s % n = r, g s
  have w := (h.plan hl).2.2.2.1
  --> w : I.zOdds l * (I.zWidth (2 * l) + I.zWidth (2 * l + 1)) ≤ I.zLimit
  generalize I.zOdds l = n at *
  --> n : ℕ;  hn : n ≠ 0;  w : n * (I.zWidth (2 * l) + I.zWidth (2 * l + 1)) ≤ I.zLimit
  --> ⊢ ∃ m X, LogEValue X ∧ (l ∈ range I.zJobs → |I.job l - I.zSample l 0 0 1 - m| ≤ ↑(I.zWidth (2 * l + min n 1)) * half (I.inTol + 18) ∧ ∀ (d : Draw), (if n = 0 then 1 else I.zFactor l (randint d 0 n) n) = rexp (X d + I.zBet * m))
  have n0 := Nat.pos_of_ne_zero hn
  --> n0 : 0 < n
  have e (r) (hr : r < n) : I.zFactor l r n = 1 + I.zBet * n * ∑ s ∈ range I.inQ with I.zRep s % n = r, (g s - f s) := by
    have m (s hs) := (h.spin (mem_range.1 hs : s < _)).1
    --> m : ∀ s ∈ range I.inQ, I.zRep s < I.zReps
    rw [zFactor]; split
    --> h✝ : r < I.zReps
    --> ⊢ 1 + I.zBet * ↑n * (I.zSample l 1 r (min n I.zReps) - I.zSample l 0 r (min n I.zReps)) = …
    · rw [ef _ _ (by omega), eg _ _ (by omega), ← sum_sub_distrib]
      --> ⊢ 1 + I.zBet * ↑n * ∑ x ∈ range I.inQ with I.zRep x % min n I.zReps = r, (g x - f x) = …
      congr! 5 with s hs
      --> s : ℕ;  hs : s ∈ range I.inQ  ⊢ I.zRep s % min n I.zReps = I.zRep s % n
      obtain k | k := le_total n I.zReps; /-> k : n ≤ I.zReps -/ simp [k]
      --> k : I.zReps ≤ n
      simp [k, Nat.mod_eq_of_lt, m s hs, (m s hs).trans_le k]
    --> h✝ : ¬r < I.zReps  ⊢ 1 = 1 + I.zBet * ↑n * ∑ s ∈ range I.inQ with I.zRep s % n = r, (g s - f s)
    rw [filter_false_of_mem fun s hs => by have := Nat.mod_lt_of_lt (b := n) (m s hs); omega]; /-> ⊢ 1 = 1 + I.zBet * ↑n * ∑ s ∈ ∅, (g s - f s) -/ simp
  have p (r) (hr : r < n) : 0 < I.zFactor l r n := by
    rw [e r hr, ← neg_lt_iff_pos_add']
    --> ⊢ -1 < I.zBet * ↑n * ∑ s ∈ range I.inQ with I.zRep s % n = r, (g s - f s)
    apply neg_lt_of_abs_lt
    --> ⊢ |I.zBet * ↑n * ∑ s ∈ range I.inQ with I.zRep s % n = r, (g s - f s)| < 1
    rw [mul_assoc, abs_mul, zBet, abs_div, h.bet_eq.2, abs_of_pos h.bet_eq.1, one_div_mul_eq_div, div_lt_one h.bet_eq.1]
    --> ⊢ |↑n * ∑ s ∈ range I.inQ with I.zRep s % n = r, (g s - f s)| < I.zRisk
    refine h.all.2.2.2.1.trans_le' ?_
    --> ⊢ |↑n * ∑ s ∈ range I.inQ with I.zRep s % n = r, (g s - f s)| ≤ ↑I.zLimit * half (I.inTol + 18)
    rw [add_zero] at a
    --> a : … ≤ ↑(I.zWidth (2 * l)) * half (I.inTol + 18)
    have := half_pos (I.inTol + 18)
    --> this : 0 < half (I.inTol + 18)
    grw [← w, abs_mul, Nat.abs_cast, Nat.cast_mul, mul_assoc, Nat.cast_add, add_mul, ← a, ← b, ← sum_add_distrib, abs_sum_le_sum_abs, filter_subset]
    --> ⊢ ↑n * ∑ i ∈ range I.inQ, |g i - f i| ≤ ↑n * ∑ x ∈ range I.inQ, (|f x - factor (I.zJobA l) (I.zJobJ l) * I.P (I.zJobA l) (I.zJobJ l) x ^ 2| + |g x - factor (I.zJobA l) (I.zJobJ l) * I.P (I.zJobA l) (I.zJobJ l) x ^ 2|)
    gcongr
    --> i : ℕ;  a✝ : i ∈ range I.inQ
    --> ⊢ |g i - f i| ≤ |f i - factor (I.zJobA l) (I.zJobJ l) * I.P (I.zJobA l) (I.zJobJ l) i ^ 2| + |g i - factor (I.zJobA l) (I.zJobJ l) * I.P (I.zJobA l) (I.zJobJ l) i ^ 2|
    grw [← abs_sub, sub_sub_sub_cancel_right, abs_sub_comm]
  refine ⟨_, _, logEValue_randint (m := I.zBet * ∑ s ∈ range I.inQ, (g s - f s)) n0 p ?_, fun _ => ⟨?_, fun d => by
    --> x✝ : l ∈ range I.zJobs;  d : Draw
    --> ⊢ … = rexp (log (I.zFactor l (randint d 0 n) n) - I.zBet * ∑ s ∈ range I.inQ, (g s - f s) + I.zBet * ?m.989)
    rw [if_neg hn, sub_add_cancel, exp_log (p _ (randint_lt d 0 n0))]⟩⟩
  --> ⊢ ∑ r ∈ range n, I.zFactor l r n = ↑n * (I.zBet * ∑ s ∈ range I.inQ, (g s - f s) + 1)
  · rw [sum_congr rfl fun r hr => e r (mem_range.1 hr), sum_add_distrib, ← mul_sum, I.sum_residues n0]; simp; /-> ⊢ ↑n + I.zBet * ↑n * (∑ x ∈ range I.inQ, g x - ∑ x ∈ range I.inQ, f x) = ↑n * (I.zBet * (∑ x ∈ range I.inQ, g x - ∑ x ∈ range I.inQ, f x) + 1) -/ ring
  --> x✝ : l ∈ range I.zJobs  ⊢ |I.job l - I.zSample l 0 0 1 - ∑ s ∈ range I.inQ, (g s - f s)| ≤ …
  simpa [ef, job, Nat.mod_one, abs_sub_comm, Nat.one_le_iff_ne_zero, hn] using (abs_sum_le_sum_abs ..).trans b

theorem luck : Sound I.inAllow ((2 * I.inUp - 1) * (log (I.cert I.inQ 1 I.inA).Z11 - log I.zZ11)) (I.zLuck · ≤ ·) := by
  choose m X E b e using h.fine
  --> m : ℕ → ℝ;  X : ℕ → Draw → ℝ;  E : ∀ (l : ℕ), LogEValue (X l)
  --> b : ∀ l ∈ range I.zJobs, |I.job l - I.zSample l 0 0 1 - m l| ≤ ↑(I.zWidth (2 * l + min (I.zOdds l) 1)) * half (I.inTol + 18)
  --> e : ∀ l ∈ range I.zJobs, ∀ (d : Draw), (if I.zOdds l = 0 then 1 else I.zFactor l (randint d 0 (I.zOdds l)) (I.zOdds l)) = rexp (X l d + I.zBet * m l)
  obtain ⟨-, z, -, l⟩ := h.log_le
  --> z : 0 < I.zZ11
  --> l : |log (I.cert I.inQ 1 I.inA).Z11 - log I.zZ11 - ((I.cert I.inQ 1 I.inA).Z11 - I.zZ11) / I.zZ11| ≤ 2 * (I.zSlop / I.zZ11) ^ 2
  obtain ⟨r, s⟩ := h.bet_eq
  --> r : 0 < I.zRisk;  s : |1 - 2 * ↑I.inUp| = 1
  have B : 0 < I.inAllow := by norm_num [zRisk, z] at r; /-> r : 0 < I.inAllow -/ exact r
  replace b := div_le_div_of_nonneg_right ((abs_sum_le_sum_abs ..).trans (sum_le_sum b)) (abs_nonneg I.zZ11)
  --> b : |∑ i ∈ range I.zJobs, (I.job i - I.zSample i 0 0 1 - m i)| / |I.zZ11| ≤ (∑ i ∈ range I.zJobs, ↑(I.zWidth (2 * i + min (I.zOdds i) 1)) * half (I.inTol + 18)) / |I.zZ11|
  rw [← abs_div, abs_of_pos z, sum_sub_distrib, sum_sub_distrib, ← h.Z11_eq, ← h.zZ11_eq, ← sum_mul, ← Nat.cast_sum, ← zSlack] at b
  --> b : |((I.cert I.inQ 1 I.inA).Z11 - I.zZ11 - ∑ x ∈ range I.zJobs, m x) / I.zZ11| ≤ I.zSlack / I.zZ11
  have k {x y} (k : |x| ≤ y) := neg_le_of_abs_le (show |(1 - 2 * I.inUp : ℝ) * x| ≤ y by simpa [s])
  --> k : ∀ {x y : ℝ}, |x| ≤ y → -y ≤ (1 - 2 * ↑I.inUp) * x
  refine .of_fixed (.sum E (range I.zJobs)) B.le fun d a ha => ?_
  --> d : Draw;  a : ℝ;  ha : I.zLuck d ≤ a
  --> ⊢ 20.73 * ((2 * ↑I.inUp - 1) * … - a) ≤ I.inAllow * ∑ k ∈ range I.zJobs, X k (part d k)
  simp only [zLuck, prod_congr rfl (e · · _), ← exp_sum, log_exp, sum_add_distrib, ← mul_sum, zBet, zRisk] at ha
  --> ha : (I.zSlack - I.inAllow * I.zZ11 / 20.73 * (∑ x ∈ range I.zJobs, X x (part d x) + (1 - 2 * ↑I.inUp) / (I.inAllow * I.zZ11 / 20.73) * ∑ i ∈ range I.zJobs, m i)) / I.zZ11 + 2 * (I.zSlop / I.zZ11) ^ 2 ≤ a
  linear_combination (norm := exact le_of_eq (by field)) 20.73 * (ha + k b + k l)

end Ok
end In
end
end Ising.Sums
end

section -- Pass.Result
/-! `result` is a sound bound on the free energy. -/

namespace Ising.Pass
open Finset Real Sums
set_option maxHeartbeats 200000
noncomputable section
open Plan In Probe Ctm

variable {q k : ℕ} {w m : ℕ → ℝ} {R : ℕ → ℕ → ℝ} {P : Plan}

lemma cert_eq (hq : q ≤ P.inQ) (hA : ∀ s i, P.inA s i = m s * R s i) (hm : ∀ s, m s ^ 4 = if s < q then w s else 0) :
    (P.cert q w R).Z11 = P.C.Z11 ∧ (P.cert q w R).Q = P.C.Q := by
  have e {f g : ℕ → ℝ} (h : ∀ s, g s = m s ^ 4 * f s) : ∑ s ∈ range q, w s * f s = ∑ s ∈ range P.inQ, 1 * g s := by
    rw [← sum_cut hq fun s _ l => by simp [h, hm, l.not_gt]]
    --> ⊢ ∑ s ∈ range q, w s * f s = ∑ k ∈ range q, 1 * g k
    exact sum_eq fun s l => by simp [h, hm, l]
  have F (s a b) : P.C.F s a b = m s * (P.cert q w R).F s a b := by simp [Cert.F, hA, mul_sum, mul_assoc]
  refine ⟨e fun s => ?_, funext₂ fun x y => e fun s => ?_⟩ <;> simp only [F, hA, Sums.In.cert_R, Sums.In.cert_c, Sums.In.cert_χ,
    mul_assoc (m s), mul_left_comm ((P.cert q w R).F .. * _) (m s), ← mul_sum, mul_pow, mul_left_comm _ (m s ^ 2)] <;> ring

/-- The plan is for the model with weights `w` and `R Rᵀ`, and its other inputs are true. -/
structure Plan.For (P : Plan) (q : ℕ) (w : ℕ → ℝ) (R : ℕ → ℕ → ℝ) : Prop where
  loop : P.ctmLoop = Ctm.loop
  q_le : q ≤ P.inQ
  A_eq : ∀ s i, P.inA s i = if s < q then √√(w s) * R s i else 0
  w_pos : ∀ s < q, 0 < w s
  V_pos : ∀ s < q, ∀ x < q, 0 < (P.cert q w R).V s x
  mixing : Mixing (fun s : Fin q => w s) (fun s x => (P.cert q w R).V s x) P.inK P.inRho
  K_pos : 0 < P.inK
  rho_pos : 0 < P.inRho
  rho_lt : P.inRho < 1
  prior : freeEnergy (fun s : Fin q => w s) (fun s x => (P.cert q w R).V s x) ≤ P.inPrior

def Plan.Run (P : Plan) (d : Chance.Draw) (I : In) : Prop := I.toPlan = P ∧ I.inDraw = d ∧ I.Good ∧ ∀ k < 3, I.y_testOk k = 1

lemma test_sound (hl : Likely (∃ I, P.Run · I)) (hk : k < 3) (hm : 2 * k % 3 < P.y_tests) (hω : 0 < P.y_omega k) :
    P.C.weighed k (P.C.res P.zZ11 ((k + 1) / 2) (k / 2)) ≤ (if P.y_tests = 2 then 0.158 else 0.99) * P.y_cap ∧
    ∀ X, 0 < P.inAllow → 0 ≤ P.y_gaps 0 → P.y_gaps 0 ≤ 0.95 →
      P.C.Bound P.zZ11 k (P.y_gaps 0) P.y_cap (P.y_coef k 0) (P.y_coef k 1) (√P.zTotal ^ (2 - k) * √P.y_grown ^ k) (√P.y_total2 ^ (2 - k) * √P.y_grown2 ^ k) X →
      Sound P.inAllow X fun e b => ∃ d I, P.Run d I ∧ Chance.part d k = e ∧ I.y_cost k = b := by
  obtain ⟨_, I, e, -, G, ok⟩ := hl.exists
  --> w✝ : Chance.Draw;  I : In;  e : I.toPlan = P;  G : I.Good;  ok : ∀ k < 3, I.y_testOk k = 1
  obtain ⟨κ, A0, A1, B, -⟩ := (of_ite (ok k hk)).resolve_left (e ▸ hm.not_ge)
  --> κ : I.y_par k 6 ≤ 1;  A0 : 0 < I.y_limit k;  A1 : 0 < I.y_spare k
  --> B : spread (I.y_alpha k) (I.y_beta k) (I.y_limit k) (I.y_spare k) ≤ I.inAllow
  have f := fit_final (2 * k) (by omega)
  --> f : y_final (2 * k) < 63 ∧ y_kind (y_final (2 * k)) = 6 ∧ y_app (y_final (2 * k)) = 2 * k ∧ (y_wide (y_final (2 * k)) = 0 ∨ y_order (y_final (2 * k)) = 2)
  have ht := (test_live hk hm).2.1
  --> ht : y_final (2 * k) < P.y_T
  obtain ⟨s3, s11, -⟩ := G.stage (e ▸ ht)
  --> s3 : 1 < I.y_probes (y_final (2 * k));  s11 : I.y_probes (y_final (2 * k)) < 12
  have eω : I.C.ω k = I.y_omega k ∧ I.C.scale I.zZ11 k = I.y_scale k := by rw [Cert.ω, Cert.scale, G.sums.Z01_eq]; /-> ⊢ (I.C.Z00 / I.zZ01) ^ k / I.C.Z00 = I.y_omega k ∧ I.C.Z00 / I.zZ01 * (I.zZ01 ^ 2 / (I.zZ11 * I.C.Z00)) ^ k = I.y_scale k -/ exact ⟨rfl, rfl⟩
  simp only [e, y_probes, f.2.2.1, Nat.mul_div_cancel_left k two_pos] at κ A0 A1 B s3 s11 eω
  --> κ : P.y_par k 6 ≤ 1;  A0 : 0 < P.y_limit k;  A1 : 0 < P.y_spare k
  --> B : spread (P.y_alpha k) (P.y_beta k) (P.y_limit k) (P.y_spare k) ≤ P.inAllow;  s3 : 1 < P.inProbes k
  --> s11 : P.inProbes k < 12;  eω : P.C.ω k = P.y_omega k ∧ P.C.scale P.zZ11 k = P.y_scale k
  have p (j) : 0 < P.y_par k j := real2_pos ..
  have S {d I} (r : P.Run d I) := r.2.1 ▸ r.2.2.1.seen hk (r.1 ▸ hm) ((of_ite (r.2.2.2 k hk)).resolve_left (r.1 ▸ hm.not_ge)).2.2.2.2.1
  --> S : ∀ {d : Chance.Draw} {I : In}, P.Run d I → Seen (I.inProbes k) (I.C.space ((k + 1) / 2)) (I.C.space (k / 2)) (I.matrix k) (I.addr k) (I.y_limit k) (Chance.part d k) (I.y_frob (2 * k)) (I.y_slip 1 (2 * k)) (I.y_frob (2 * k + 1) + I.y_blur k)
  obtain ⟨D, n, M⟩ := measures (M := P.matrix k) (rows := P.C.space ((k + 1) / 2)) s3 (by omega) (fresh hk) A0 (p 4) (hl.of_part k fun d ⟨I, r⟩ => ⟨_, _, _, r.1 ▸ S r⟩)
  --> D : ℝ;  n : Near (P.C.space ((k + 1) / 2)) (P.C.space (k / 2)) (P.matrix k) (P.y_par k 4) D
  --> M : ∀ (α β A' B : ℝ), 0 ≤ β → 0 < A' → 0 < B → spread α β (P.y_limit k) A' ≤ B → Sound B (α * ∑ r ∈ P.C.space ((k + 1) / 2), ∑ n ∈ P.C.space (k / 2), P.matrix k r n ^ 2 + β * D) fun d b => ∃ t δ t2, Seen (P.inProbes k) (P.C.space ((k + 1) / 2)) (P.C.space (k / 2)) (P.matrix k) (P.addr k) (P.y_limit k) d t δ t2 ∧ price (P.inProbes k) (P.y_limit k) A' (P.y_par k 4) α β t δ t2 ≤ b
  constructor
  --> ⊢ P.C.weighed k (P.C.res P.zZ11 ((k + 1) / 2) (k / 2)) ≤ (if P.y_tests = 2 then 0.158 else 0.99) * P.y_cap
  · have l {d I} (r : P.Run d I) : √(I.y_price k 1 0 + P.y_limit k) ≤ √((if P.y_tests = 2 then 0.158 else 0.99) * P.y_cap / P.y_omega k) -
        √(∑ x ∈ P.C.space ((k + 1) / 2), ∑ y ∈ P.C.space (k / 2), (P.matrix k x y - P.C.res P.zZ11 ((k + 1) / 2) (k / 2) x y) ^ 2) := by
      obtain rfl := r.1
      --> hl : Likely fun x => ∃ I_1, I.Run x I_1;  hm : 2 * k % 3 < I.y_tests;  hω : 0 < I.y_omega k
      --> e : I✝.toPlan = I.toPlan;  ht : y_final (2 * k) < I.y_T;  κ : I.y_par k 6 ≤ 1;  A0 : 0 < I.y_limit k
      --> A1 : 0 < I.y_spare k;  B : spread (I.y_alpha k) (I.y_beta k) (I.y_limit k) (I.y_spare k) ≤ I.inAllow
      --> s3 : 1 < I.inProbes k;  s11 : I.inProbes k < 12
      --> eω : I.C.ω k = I.y_omega k ∧ I.C.scale I.zZ11 k = I.y_scale k;  p : ∀ (j : ℕ), 0 < I.y_par k j
      --> S : ∀ {d : Chance.Draw} {I_1 : In}, I.Run d I_1 → Seen (I_1.inProbes k) (I_1.C.space ((k + 1) / 2)) (I_1.C.space (k / 2)) (I_1.matrix k) (I_1.addr k) (I_1.y_limit k) (Chance.part d k) (I_1.y_frob (2 * k)) (I_1.y_slip 1 (2 * k)) (I_1.y_frob (2 * k + 1) + I_1.y_blur k)
      --> n : Near (I.C.space ((k + 1) / 2)) (I.C.space (k / 2)) (I.matrix k) (I.y_par k 4) D
      --> M : ∀ (α β A' B : ℝ), 0 ≤ β → 0 < A' → 0 < B → spread α β (I.y_limit k) A' ≤ B → Sound B (α * ∑ r ∈ I.C.space ((k + 1) / 2), ∑ n ∈ I.C.space (k / 2), I.matrix k r n ^ 2 + β * D) fun d b => ∃ t δ t2, Seen (I.inProbes k) (I.C.space ((k + 1) / 2)) (I.C.space (k / 2)) (I.matrix k) (I.addr k) (I.y_limit k) d t δ t2 ∧ price (I.inProbes k) (I.y_limit k) A' (I.y_par k 4) α β t δ t2 ≤ b
      --> r : I.Run d I
      --> ⊢ √(I.y_price k 1 0 + I.y_limit k) ≤ √((if I.y_tests = 2 then 0.158 else 0.99) * I.y_cap / I.y_omega k) - √(∑ x ∈ I.C.space ((k + 1) / 2), ∑ y ∈ I.C.space (k / 2), (I.matrix k x y - I.C.res I.zZ11 ((k + 1) / 2) (k / 2) x y) ^ 2)
      grw [r.2.2.1.drop hk ht, ← le_sqrt_of_sq_le ((le_div_iff₀' hω).2 ((of_ite (r.2.2.2 k hk)).resolve_left hm.not_ge).2.2.2.2.2), add_sub_cancel_right]
    have c := sqrt_le_iff.2 ⟨(sqrt_le_iff.1 (l ⟨e, rfl, G, ok⟩)).1, ((M 1 0 _ _ le_rfl A1 A0 (by simp [spread])).part k).le A0.le hl fun d ⟨J, r⟩ => by
      --> d : Chance.Draw;  x✝ : ∃ I, P.Run d I;  J : In;  r : P.Run d J
      --> ⊢ ∃ a, (∃ t δ t2, Seen (P.inProbes k) (P.C.space ((k + 1) / 2)) (P.C.space (k / 2)) (P.matrix k) (P.addr k) (P.y_limit k) (Chance.part d k) t δ t2 ∧ price (P.inProbes k) (P.y_limit k) (P.y_spare k) (P.y_par k 4) 1 0 t δ t2 ≤ a) ∧ a + P.y_limit k ≤ (√(… / P.y_omega k) - √(∑ x ∈ P.C.space ((k + 1) / 2), ∑ y ∈ P.C.space (k / 2), (P.matrix k x y - P.C.res P.zZ11 ((k + 1) / 2) (k / 2) x y) ^ 2)) ^ 2
      obtain rfl := r.1; exact ⟨_, ⟨_, _, _, S r, le_rfl⟩, (sqrt_le_iff.1 (l r)).2⟩⟩
    --> c : √(1 * ∑ r ∈ P.C.space ((k + 1) / 2), ∑ n ∈ P.C.space (k / 2), P.matrix k r n ^ 2 + 0 * D) ≤ √((if P.y_tests = 2 then 0.158 else 0.99) * P.y_cap / P.y_omega k) - √(∑ x ∈ P.C.space ((k + 1) / 2), ∑ y ∈ P.C.space (k / 2), (P.matrix k x y - P.C.res P.zZ11 ((k + 1) / 2) (k / 2) x y) ^ 2)
    rw [one_mul, zero_mul, add_zero, le_sub_iff_add_le] at c
    --> c : √(∑ r ∈ P.C.space ((k + 1) / 2), …) + … ≤ √((if P.y_tests = 2 then 0.158 else 0.99) * P.y_cap / P.y_omega k)
    rw [Cert.weighed, eω.1, ← le_div_iff₀' hω, ← sqrt_le_sqrt_iff (by unfold y_cap y_par y_real2; /-> ⊢ 0 ≤ … * max (↑(y_mant (P.inPar (8 * 0 + 7)) + 0) * 2 ^ (P.inPar (8 * 0 + 7) / 64) * half 265) (2 * P.zSlop / P.zZ11) / P.y_omega k -/ signs)]
    --> ⊢ √(∑ x ∈ P.C.space ((k + 1) / 2), ∑ y ∈ P.C.space (k / 2), P.C.res P.zZ11 ((k + 1) / 2) (k / 2) x y ^ 2) ≤ √(… / P.y_omega k)
    exact c.trans' (sqrt_sum_sum_le fun _ _ => by grw [← abs_sub, sub_sub_cancel])
  --> ⊢ ∀ (X : ℝ), 0 < P.inAllow → 0 ≤ P.y_gaps 0 → P.y_gaps 0 ≤ 0.95 → P.C.Bound P.zZ11 k (P.y_gaps 0) P.y_cap (P.y_coef k 0) (P.y_coef k 1) (√P.zTotal ^ (2 - k) * √P.y_grown ^ k) (√P.y_total2 ^ (2 - k) * √P.y_grown2 ^ k) X → Sound P.inAllow X fun e b => ∃ d I, P.Run d I ∧ Chance.part d k = e ∧ I.y_cost k = b
  intro X a0 h0 h1 b
  --> X : ℝ;  a0 : 0 < P.inAllow;  h0 : 0 ≤ P.y_gaps 0;  h1 : P.y_gaps 0 ≤ 0.95
  --> b : P.C.Bound P.zZ11 k (P.y_gaps 0) P.y_cap (P.y_coef k 0) (P.y_coef k 1) (√P.zTotal ^ (2 - k) * √P.y_grown ^ k) (√P.y_total2 ^ (2 - k) * √P.y_grown2 ^ k) X
  have β : 0 ≤ Ctm.slope (P.y_gaps 0) (P.y_par k 6) (P.y_coef k 1) := by
    have := p 6; have : 0 < 1 - P.y_gaps 0 := by linarith only [h1]
    exact le_max_iff.2 ((le_total 0 (P.y_coef k 1)).imp (fun _ => by positivity) fun h => by positivity [neg_nonneg.2 h])
  refine (M _ _ _ _ (by unfold y_beta; positivity [p 5]) A1 a0 B).mono ?_
  rintro _ _ ⟨d, J, r, rfl, rfl⟩
  --> d : Chance.Draw;  J : In;  r : P.Run d J
  --> ⊢ ∃ a, (∃ t δ t2, Seen (P.inProbes k) (P.C.space ((k + 1) / 2)) (P.C.space (k / 2)) (P.matrix k) (P.addr k) (P.y_limit k) (Chance.part d k) t δ t2 ∧ price (P.inProbes k) (P.y_limit k) (P.y_spare k) (P.y_par k 4) (P.y_alpha k) (P.y_beta k) t δ t2 ≤ a) ∧ X - J.y_cost k ≤ P.y_alpha k * ∑ r ∈ P.C.space ((k + 1) / 2), ∑ n ∈ P.C.space (k / 2), P.matrix k r n ^ 2 + P.y_beta k * D - a
  obtain rfl := r.1
  --> hl : Likely fun x => ∃ I, J.Run x I;  hm : 2 * k % 3 < J.y_tests;  hω : 0 < J.y_omega k
  --> e : I.toPlan = J.toPlan;  ht : y_final (2 * k) < J.y_T;  κ : J.y_par k 6 ≤ 1;  A0 : 0 < J.y_limit k
  --> A1 : 0 < J.y_spare k;  B : spread (J.y_alpha k) (J.y_beta k) (J.y_limit k) (J.y_spare k) ≤ J.inAllow
  --> s3 : 1 < J.inProbes k;  s11 : J.inProbes k < 12
  --> eω : J.C.ω k = J.y_omega k ∧ J.C.scale J.zZ11 k = J.y_scale k;  p : ∀ (j : ℕ), 0 < J.y_par k j
  --> S : ∀ {d : Chance.Draw} {I : In}, J.Run d I → …
  --> n : Near (J.C.space ((k + 1) / 2)) (J.C.space (k / 2)) (J.matrix k) (J.y_par k 4) D
  --> M : ∀ (α β A' B : ℝ), 0 ≤ β → 0 < A' → 0 < B → spread α β (J.y_limit k) A' ≤ B → Sound B (α * ∑ r ∈ J.C.space ((k + 1) / 2), ∑ n ∈ J.C.space (k / 2), J.matrix k r n ^ 2 + β * D) fun d b => ∃ t δ t2, Seen (J.inProbes k) (J.C.space ((k + 1) / 2)) (J.C.space (k / 2)) (J.matrix k) (J.addr k) (J.y_limit k) d t δ t2 ∧ price (J.inProbes k) (J.y_limit k) A' (J.y_par k 4) α β t δ t2 ≤ b
  --> a0 : 0 < J.inAllow;  h0 : 0 ≤ J.y_gaps 0;  h1 : J.y_gaps 0 ≤ 0.95
  --> b : J.C.Bound J.zZ11 k (J.y_gaps 0) J.y_cap (J.y_coef k 0) (J.y_coef k 1) (√J.zTotal ^ (2 - k) * √J.y_grown ^ k) (√J.y_total2 ^ (2 - k) * √J.y_grown2 ^ k) X
  --> β : 0 ≤ Ctm.slope (J.y_gaps 0) (J.y_par k 6) (J.y_coef k 1);  r : J.Run d J
  --> ⊢ ∃ a, (∃ t δ t2, Seen (J.inProbes k) (J.C.space ((k + 1) / 2)) (J.C.space (k / 2)) (J.matrix k) (J.addr k) (J.y_limit k) (Chance.part d k) t δ t2 ∧ price (J.inProbes k) (J.y_limit k) (J.y_spare k) (J.y_par k 4) (J.y_alpha k) (J.y_beta k) t δ t2 ≤ a) ∧ X - J.y_cost k ≤ J.y_alpha k * ∑ r ∈ J.C.space ((k + 1) / 2), ∑ n ∈ J.C.space (k / 2), J.matrix k r n ^ 2 + J.y_beta k * D - a
  refine ⟨_, ⟨_, _, _, S r, le_rfl⟩, ?_⟩
  --> ⊢ X - J.y_cost k ≤ … - price (J.inProbes k) (J.y_limit k) (J.y_spare k) (J.y_par k 4) (J.y_alpha k) (J.y_beta k) (J.y_frob (2 * k)) (J.y_slip 1 (2 * k)) (J.y_frob (2 * k + 1) + J.y_blur k)
  have := b (p 6) κ (p 5) n (mul_le_mul_of_nonneg_left (sqrt_le_iff.1 (r.2.2.1.drop hk ht)).2 (eω.1 ▸ hω.le))
  simp only [Cert.weighed, eω, y_cost, if_pos hm, y_price, y_alpha, y_beta] at this ⊢
  linear_combination this

lemma In.Good.norms {I : In} (G : I.Good) (h : I.For q w R) : (I.cert q w R).Sizes I.zTotal I.y_total2 I.y_grown I.y_grown2 := by
  have e (s) (hs : s ∈ range q) (i) : (I.cert q w R).A s i = I.inA s i := by simp [Cert.A, h.A_eq, mem_range.1 hs]
  have l := h.q_le
  --> l : q ≤ I.inQ
  have lt {s} (hs : s ∈ range q) := (mem_range.1 hs).trans_le l
  --> lt : ∀ {s : ℕ}, s ∈ range q → s < I.inQ
  refine ⟨G.sums.total, (I.cert q w R).squares_le (Nat.mul_pos (by simp) G.sizes.2.1) (Nat.mul_pos (by simp) G.sizes.2.2.2.1) G.sums.blocks.1 G.sums.blocks.2 G.sums.total, ?_,
    y_real2 I.y_lgK 0, I.y_perron, fun s hs => ?_, ?_⟩ <;> simp +contextual only [Sums.In.cert_q, Sums.In.cert_χ, Cert.K, Cert.G, e]
  swap; /-> s : ℕ;  hs : s < (I.cert q w R).q  ⊢ 0 < I.y_perron s ∧ ∑ x ∈ range q, (∑ x_1 ∈ range (I.cert q w R).D, (I.cert q w R).A s x_1 * I.inA x x_1) ^ 2 * I.y_perron x ≤ y_real2 I.y_lgK 0 * I.y_perron s -/ simpa only [e s (mem_range.2 hs)] using! G.schur_le (hs.trans_le l) l
  swap; /-> ⊢ y_real2 I.y_lgK 0 ^ 3 * ∑ x ∈ range I.zN, ∑ x_1 ∈ range I.zN, ∑ x_2 ∈ range q, (∑ x_3 ∈ range I.zN, (∑ x ∈ range (I.cert q w R).D, I.inA x_2 x * (I.cert q w R).E x x_1 x_3) * ∑ x_4 ∈ range (I.cert q w R).D, I.inA x_2 x_4 * (I.cert q w R).E x_4 x x_3) ^ 2 ≤ I.y_grown2 -/ exact mul_le_mul_of_nonneg_left (by grw [← G.sums.squares4, ← l]; rfl) (pow_pos (real2_pos ..) 3).le
  --> ⊢ ∑ x ∈ range I.zN, ∑ x_1 ∈ range I.zN, ∑ x_2 ∈ range q, ∑ x_3 ∈ range q, (∑ x ∈ range (I.cert q w R).D, I.inA x_2 x * I.inA x_3 x) ^ 3 * ((∑ x_4 ∈ range (I.cert q w R).D, I.inA x_2 x_4 * (I.cert q w R).E x_4 x_1 x) * ∑ x_4 ∈ range (I.cert q w R).D, I.inA x_3 x_4 * (I.cert q w R).E x_4 x_1 x) ≤ I.y_grown
  grw [y_grown, ← G.sums.total4, sum_comm]
  simp only [mul_sum _ _ √_]
  gcongr 2 with a _ b
  --> a : ℕ;  a✝¹ : a ∈ range I.zN;  b : ℕ;  a✝ : b ∈ range I.zN
  --> ⊢ ∑ x ∈ range q, ∑ x_1 ∈ range q, (∑ x_2 ∈ range (I.cert q w R).D, I.inA x x_2 * I.inA x_1 x_2) ^ 3 * ((∑ x_2 ∈ range (I.cert q w R).D, I.inA x x_2 * (I.cert q w R).E x_2 a b) * ∑ x ∈ range (I.cert q w R).D, I.inA x_1 x * (I.cert q w R).E x a b) ≤ √(∑ s ∈ range I.inQ, ((∑ u ∈ range I.inQ, √(I.y_K s u) ^ 3 * √(I.y_perron u)) / √(I.y_perron s)) ^ 2) * I.fam 2 0 a b ^ 2
  grw [le_of_abs_le (form_le (u := fun s => √(I.y_perron s)) _ _ (fun s hs => sqrt_pos.2 (G.schur_le (lt hs) l).1) (by simp [mul_comm])), sq (I.fam ..),
    ← ((I.G_le a b).mul (I.G_le a b)).sqrt_le, ← sum_mul_le_sqrt_mul_sqrt]
  --> ⊢ ∑ β ∈ range q, (∑ γ ∈ range q, |(∑ x ∈ range (I.cert q w R).D, I.inA β x * I.inA γ x) ^ 3| * √(I.y_perron γ)) * ((∑ x ∈ range (I.cert q w R).D, I.inA β x * (I.cert q w R).E x a b) ^ 2 / √(I.y_perron β)) ≤ ∑ i ∈ range I.inQ, (∑ u ∈ range I.inQ, √(I.y_K i u) ^ 3 * √(I.y_perron u)) / √(I.y_perron i) * (I.G a b i * I.G a b i)
  simp only [← sq, div_mul_eq_mul_div, mul_div]
  --> ⊢ ∑ x ∈ range q, (∑ γ ∈ range q, |(∑ x_1 ∈ range (I.cert q w R).D, I.inA x x_1 * I.inA γ x_1) ^ 3| * √(I.y_perron γ)) * (∑ x_1 ∈ range (I.cert q w R).D, I.inA x x_1 * (I.cert q w R).E x_1 a b) ^ 2 / √(I.y_perron x) ≤ ∑ x ∈ range I.inQ, (∑ u ∈ range I.inQ, √(I.y_K x u) ^ 3 * √(I.y_perron u)) * I.G a b x ^ 2 / √(I.y_perron x)
  grw [← l, ← l]
  --> ⊢ … ≤ ∑ x ∈ range q, (∑ u ∈ range q, √(I.y_K x u) ^ 3 * √(I.y_perron u)) * I.G a b x ^ 2 / √(I.y_perron x)
  refine sum_le_sum fun s hs => div_le_div_of_nonneg_right (mul_le_mul_of_nonneg_right (sum_le_sum fun u hu => ?_) (sq_nonneg _)) (sqrt_nonneg _)
  --> s : ℕ;  hs : s ∈ range q;  u : ℕ;  hu : u ∈ range q
  --> ⊢ |(∑ x ∈ range (I.cert q w R).D, I.inA s x * I.inA u x) ^ 3| * √(I.y_perron u) ≤ √(I.y_K s u) ^ 3 * √(I.y_perron u)
  grw [← abs_le_sqrt (G.K_le (lt hs) (lt hu)), abs_pow]; /-> ⊢ |∑ x ∈ range (I.cert q w R).D, I.inA s x * I.inA u x| ^ 3 * √(I.y_perron u) ≤ |∑ i ∈ range (16 * I.inD), I.inA s i * I.inA u i| ^ 3 * √(I.y_perron u) -/ rfl

theorem result_sound (h : P.For q w R) {val : Chance.Draw → ℝ} (hl : Likely (val · < 100))
    (hv : ∀ d, val d < 100 → ∃ I : In, I.toPlan = P ∧ I.inDraw = d ∧ I.Eqs ∧ val d = I.y_result) :
    Sound P.inAllow ((if P.inUp = 1 then 1 else -1) * (P.cert q w R).f) fun d a => val d < 100 ∧ val d ≤ a := by
  replace hv (d) (hd : val d < 100) : ∃ I, P.Run d I ∧ (0 < I.zZ01 ∧ 0 < I.inAllow ∧ I.zRate < 1 ∧ I.y_cap ≤ 0.001 ∧ I.y_gaps 0 ≤ 0.95 ∧ I.y_gaps 1 < 1 ∧ I.inUp < I.y_tests) ∧
      val d = I.y_sign * I.y_phi + I.zLuck (Chance.part d 3) + ∑ k ∈ range 3, I.y_cost k + I.y_gaps 2 / (1 - I.inUp * I.y_gaps 1) := by
    obtain ⟨I, rfl, rfl, h, e⟩ := hv d hd
    --> I : In;  h✝ : I.For q w R
    --> hv : ∀ (d : Chance.Draw), val d < 100 → ∃ I_1, I_1.toPlan = I.toPlan ∧ I_1.inDraw = d ∧ I_1.Eqs ∧ val d = I_1.y_result
    --> hd : val I.inDraw < 100;  h : I.Eqs;  e : val I.inDraw = I.y_result
    --> ⊢ ∃ I_1, I.Run I.inDraw I_1 ∧ (0 < I_1.zZ01 ∧ 0 < I_1.inAllow ∧ I_1.zRate < 1 ∧ I_1.y_cap ≤ 1e-3 ∧ I_1.y_gaps 0 ≤ 0.95 ∧ I_1.y_gaps 1 < 1 ∧ I_1.inUp < I_1.y_tests) ∧ val I.inDraw = I_1.y_sign * I_1.y_phi + I_1.zLuck (Chance.part I.inDraw 3) + ∑ k ∈ range 3, I_1.y_cost k + I_1.y_gaps 2 / (1 - ↑I_1.inUp * I_1.y_gaps 1)
    rw [y_result] at e
    --> e : val I.inDraw = if I.zOk = 1 ∧ I.y_ok = 1 ∧ 0 < I.zZ01 ∧ 0 < I.inAllow ∧ I.zRate < 1 ∧ I.y_cap ≤ 1e-3 ∧ I.y_gaps 0 ≤ 0.95 ∧ I.y_gaps 1 < 1 ∧ I.inUp < I.y_tests ∧ ∀ k < 3, I.y_testOk k = 1 then I.y_sign * I.y_phi + I.zLuck (Chance.part I.inDraw 3) + ∑ k ∈ range 3, I.y_cost k + I.y_gaps 2 / (1 - ↑I.inUp * I.y_gaps 1) else 100
    split_ifs at e with p
    --> p : I.zOk = 1 ∧ I.y_ok = 1 ∧ 0 < I.zZ01 ∧ 0 < I.inAllow ∧ I.zRate < 1 ∧ I.y_cap ≤ 1e-3 ∧ I.y_gaps 0 ≤ 0.95 ∧ I.y_gaps 1 < 1 ∧ I.inUp < I.y_tests ∧ ∀ k < 3, I.y_testOk k = 1
    --> e : val I.inDraw = …
    exacts [⟨I, ⟨rfl, rfl, ⟨h, p.1, p.2.1⟩, p.2.2.2.2.2.2.2.2.2⟩, by simp only [p, and_self], e⟩, (hd.ne e).elim]
  obtain ⟨d, hd⟩ := hl.exists
  --> d : Chance.Draw;  hd : val d < 100
  obtain ⟨I, ⟨rfl, -, G, -⟩, ⟨z1, a0, hg, cap, h1, b1, hm⟩, -⟩ := hv d hd
  --> I : In;  h : I.For q w R
  --> hv : ∀ (d : Chance.Draw), val d < 100 → ∃ I_1, I.Run d I_1 ∧ (0 < I_1.zZ01 ∧ 0 < I_1.inAllow ∧ I_1.zRate < 1 ∧ I_1.y_cap ≤ 1e-3 ∧ I_1.y_gaps 0 ≤ 0.95 ∧ I_1.y_gaps 1 < 1 ∧ I_1.inUp < I_1.y_tests) ∧ val d = I_1.y_sign * I_1.y_phi + I_1.zLuck (Chance.part d 3) + ∑ k ∈ range 3, I_1.y_cost k + I_1.y_gaps 2 / (1 - ↑I_1.inUp * I_1.y_gaps 1)
  --> G : I.Good;  z1 : 0 < I.zZ01;  a0 : 0 < I.inAllow;  hg : I.zRate < 1;  cap : I.y_cap ≤ 1e-3
  --> h1 : I.y_gaps 0 ≤ 0.95;  b1 : I.y_gaps 1 < 1;  hm : I.inUp < I.y_tests
  --> ⊢ Sound I.inAllow ((if I.inUp = 1 then 1 else -1) * (I.cert q w R).f) fun d a => val d < 100 ∧ val d ≤ a
  have z0 : 0 < I.zZ00 := sum_pos (by simp) (by simpa [Sums.In.zN] using G.sizes.2.2.2.1.ne')
  have T (k hk hm) := test_sound (k := k) (hl.mono fun d hd => (hv d hd).imp fun _ => And.left) hk hm (by unfold y_omega; /-> k : ℕ;  hk : k < 3;  hm : 2 * k % 3 < I.y_tests  ⊢ 0 < (I.zZ00 / I.zZ01) ^ k / I.zZ00 -/ positivity)
  obtain ⟨eZ, eQ⟩ := cert_eq (R := R) (w := w) (m := fun s => if s < q then √√(w s) else 0) h.q_le (by simp [h.A_eq]) fun s => by
    --> s : ℕ  ⊢ (if s < q then √√(w s) else 0) ^ 4 = if s < q then w s else 0
    simp +contextual [pow_mul _ 2 2, (h.w_pos s _).le]
  --> eZ : (I.cert q w R).Z11 = I.C.Z11;  eQ : (I.cert q w R).Q = I.C.Q
  obtain ⟨Z, z, l, -⟩ := eZ ▸ G.sums.log_le
  --> Z : 0 < (I.cert q w R).Z11;  z : 0 < I.zZ11
  --> l : |log (I.cert q w R).Z11 - log I.zZ11| ≤ 2 * I.zSlop / I.zZ11
  replace l : _ ≤ I.y_cap := le_max_of_le_right l
  --> l : |log (I.cert q w R).Z11 - log I.zZ11| ≤ I.y_cap
  have eR : (I.cert q w R).res = I.C.res := by unfold Cert.res Cert.block; rw [eQ]; rfl
  have eΦ : (I.cert q w R).Φ = I.y_phi + (log (I.cert q w R).Z11 - log I.zZ11) := by
    simp (disch := positivity) only [Cert.Φ, G.sums.Z01_eq, Sums.In.Z00_eq, y_phi, log_div, log_mul]; /-> ⊢ log (I.cert q w R).Z11 + log I.zZ00 - log (I.zZ01 ^ 2) = log I.zZ11 + log I.zZ00 - log (I.zZ01 ^ 2) + … -/ ring
  have ok : (I.cert q w R).Ok (I.zZ01 / I.zZ00) I.zRate := ⟨h.w_pos, h.V_pos, fun a _ => (I.c_pos a).le, fun i _ _ ha _ => I.E_symm i ha, div_pos z1 z0,
    (div_mul_cancel₀ _ z0.ne').trans_le G.sums.Z01_eq.ge, Z, G.sums.gap (div_pos z1 z0), hg⟩
  have u := G.sizes.2.2.2.2.2.2.1
  --> u : I.inUp < 2
  obtain ⟨h0, X, b, f⟩ := ok.bound (G := I.y_gaps) (n := 12) (G.norms h) h.mixing h.K_pos h.rho_pos h.rho_lt z l cap (fun k hk hm => eR ▸ (T k hk hm).1)
    (le_max_right (I.inPrior - I.y_phi + I.y_cap) 0) (h.prior.trans (by grw [← le_max_left]; linarith only [eΦ, abs_le.1 l])) (by rw [← h.loop]; rfl) h1 b1 u hm
  --> h0 : 0 ≤ I.y_gaps 0;  X : ℕ → ℝ
  --> f : (2 * ↑I.inUp - 1) * ((I.cert q w R).f - (I.cert q w R).Φ) ≤ ∑ k ∈ range 3, X k + I.y_gaps 2 / (1 - ↑I.inUp * I.y_gaps 1)
  simp only [Cert.Bound, eR] at b
  refine (Sound.sum (S := range 4) (V := fun k => if k < 3 then X k else I.y_sign * (log I.C.Z11 - log I.zZ11))
    (R := fun k e b => if k < 3 then ∃ d J, I.Run d J ∧ Chance.part d k = e ∧ J.y_cost k = b else I.zLuck e ≤ b) fun k _ => ?_).mono fun d a ⟨hd, ha⟩ => ?_
  --> k : ℕ;  x✝ : k ∈ range 4
  --> ⊢ Sound I.inAllow (if k < 3 then X k else I.y_sign * (log I.C.Z11 - log I.zZ11)) fun e b => if k < 3 then ∃ d J, I.Run d J ∧ Chance.part d k = e ∧ J.y_cost k = b else I.zLuck e ≤ b
  · split <;> rename_i hk; swap; /-> hk : ¬k < 3  ⊢ Sound I.inAllow (I.y_sign * (log I.C.Z11 - log I.zZ11)) fun e b => I.zLuck e ≤ b -/ exact G.sums.luck
    --> hk : k < 3
    --> ⊢ Sound I.inAllow (X k) fun e b => ∃ d J, I.Run d J ∧ Chance.part d k = e ∧ J.y_cost k = b
    replace b := b k hk
    split at b <;> rename_i hm; /-> hm : 2 * k % 3 < I.y_tests -/ exact (T k hk hm).2 _ a0 h0 h1 b
    --> hm : ¬2 * k % 3 < I.y_tests
    --> b : X k ≤ 70 * lost (2 * ↑I.inUp - 1) (↑I.inUp * I.y_gaps 1) (I.y_gaps 0) I.y_tests * I.y_cap ^ 2
    refine .of_le fun _ _ ⟨_, J, r, _, e⟩ => ?_
    --> x✝¹ : ℝ;  x✝ : ∃ d J, I.Run d J ∧ Chance.part d k = x✝² ∧ J.y_cost k = x✝¹;  J : In;  r : I.Run w✝ J
    --> left✝ : Chance.part w✝ k = x✝²;  e : J.y_cost k = x✝¹  ⊢ X k ≤ x✝¹
    rwa [← e, y_cost, r.1, if_neg hm]
  --> hd✝ : val d✝ < 100;  a : ℝ;  x✝ : val d < 100 ∧ val d ≤ a;  ha : val d ≤ a
  --> ⊢ ∃ a_1, (∃ b, (∀ k ∈ range 4, if k < 3 then ∃ d_1 J, I.Run d_1 J ∧ Chance.part d_1 k = Chance.part d k ∧ J.y_cost k = b k else I.zLuck (Chance.part d k) ≤ b k) ∧ ∑ k ∈ range 4, b k ≤ a_1) ∧ (if I.inUp = 1 then 1 else -1) * (I.cert q w R).f - a ≤ (∑ k ∈ range 4, if k < 3 then X k else I.y_sign * (log I.C.Z11 - log I.zZ11)) - a_1
  obtain ⟨J, r, -, e⟩ := hv d hd
  --> J : In;  r : I.Run d J
  --> e : val d = J.y_sign * J.y_phi + J.zLuck (Chance.part d 3) + ∑ k ∈ range 3, J.y_cost k + J.y_gaps 2 / (1 - ↑J.inUp * J.y_gaps 1)
  refine ⟨_, ⟨fun k => if k < 3 then J.y_cost k else I.zLuck (Chance.part d k), fun k _ => ?_, le_rfl⟩, ?_⟩
  --> k : ℕ;  x✝ : k ∈ range 4
  --> ⊢ if k < 3 then ∃ d_1 J_1, I.Run d_1 J_1 ∧ Chance.part d_1 k = Chance.part d k ∧ J_1.y_cost k = (fun k => if k < 3 then J.y_cost k else I.zLuck (Chance.part d k)) k else I.zLuck (Chance.part d k) ≤ (fun k => if k < 3 then J.y_cost k else I.zLuck (Chance.part d k)) k
  · dsimp only; split; /-> h✝ : k < 3  ⊢ ∃ d_1 J_1, I.Run d_1 J_1 ∧ Chance.part d_1 k = Chance.part d k ∧ J_1.y_cost k = J.y_cost k -/ exacts [⟨d, J, r, rfl, rfl⟩, le_rfl]
  --> ⊢ … ≤ … - ∑ k ∈ range 4, (fun k => if k < 3 then J.y_cost k else I.zLuck (Chance.part d k)) k
  rw [show (if I.inUp = 1 then 1 else -1) = I.y_sign by rw [y_sign]; /-> ⊢ (if I.inUp = 1 then 1 else -1) = 2 * ↑I.inUp - 1 -/ interval_cases I.inUp <;> norm_num]
  --> ⊢ I.y_sign * (I.cert q w R).f - a ≤ …
  simp only [sum_range_succ, sum_range_zero, Nat.reduceLT, if_true, if_false, r.1, y_sign, eΦ, eZ] at e f ⊢
  --> e : val d = (2 * ↑I.inUp - 1) * I.y_phi + I.zLuck (Chance.part d 3) + (0 + J.y_cost 0 + J.y_cost 1 + J.y_cost 2) + I.y_gaps 2 / (1 - ↑I.inUp * I.y_gaps 1)
  --> f : (2 * ↑I.inUp - 1) * ((I.cert q w R).f - (I.y_phi + (log I.C.Z11 - log I.zZ11))) ≤ 0 + X 0 + X 1 + X 2 + …
  --> ⊢ (2 * ↑I.inUp - 1) * (I.cert q w R).f - a ≤ 0 + X 0 + X 1 + X 2 + (2 * ↑I.inUp - 1) * (log I.C.Z11 - log I.zZ11) - (0 + J.y_cost 0 + J.y_cost 1 + J.y_cost 2 + I.zLuck (Chance.part d 3))
  linear_combination ha - e + f

end
end Ising.Pass
end

section -- Pass.Main
/-! `engRun` is sound. -/

namespace Ising.Pass
open Finset Real Sums
set_option maxHeartbeats 200000
noncomputable section
open Ctm Probe Numerics

lemma ctmLoop_eq : ctmLoop = Ctm.loop := by
  ext K ρ g N v η n k
  --> K ρ g N v η : ℝ;  n k : ℕ  ⊢ ctmLoop K ρ g N v η n k = Ctm.loop K ρ g N v η n k
  induction n using Nat.strong_induction_on generalizing η with | _ n ih
  --> ih : ∀ m < n, ∀ (η : ℝ), ctmLoop K ρ g N v η m k = Ctm.loop K ρ g N v η m k
  rw [ctmLoop, Ctm.loop]
  exact ite_congr rfl (fun h => ih _ (Nat.sub_lt h.1 one_pos) _) fun _ => rfl

/-- What the engine assumes about run `r`. -/
structure Given (r : ℕ) : Prop where
  w_pos : ∀ s < runQ r, 0 < runW r s
  V_pos : ∀ s < runQ r, ∀ x < runQ r, 0 < ∑ i ∈ range (runD r), runR r s i * runR r x i
  mixing : Mixing (fun s : Fin (runQ r) => runW r s) (fun s x => ∑ i ∈ range (runD r), runR r s i * runR r x i) (mixK r) (mixRho r)
  K_pos : 0 < mixK r
  rho_pos : 0 < mixRho r
  rho_lt : mixRho r < 1
  prior : freeEnergy (fun s : Fin (runQ r) => runW r s) (fun s x => ∑ i ∈ range (runD r), runR r s i * runR r x i) ≤ runPrior r

lemma engColumn_eq {r} (h : engOk r = 1) (s x) :
    ∑ i ∈ range (16 * engD r), engColumn r s i * engColumn r x i = ∑ j ∈ range (runD r), runR r s j * runR r x j := by
  replace h := of_ite h
  --> h : ∀ y_j < runD r, (∑ y_i ∈ range (16 * engD r), if engCol r y_i = y_j then 1 else 0) = 1 ∧ ∀ y_l < engLayers r, engMate r y_l y_j < runD r ∧ engMate r y_l (engMate r y_l y_j) = y_j
  trans ∑ j ∈ range (runD r), (∑ i ∈ range (16 * engD r), if engCol r i = j then 1 else 0) • (engR r s (engLayers r) j * engR r x (engLayers r) j)
  --> ⊢ … = ∑ j ∈ range (runD r), (∑ i ∈ range (16 * engD r), if engCol r i = j then 1 else 0) • (engR r s (engLayers r) j * engR r x (engLayers r) j)
  · simp only [sum_smul]
    --> ⊢ … = ∑ x_1 ∈ range (runD r), ∑ i ∈ range (16 * engD r), (if engCol r i = x_1 then 1 else 0) • (engR r s (engLayers r) x_1 * engR r x (engLayers r) x_1)
    rw [sum_comm]
    --> ⊢ … = ∑ y ∈ range (16 * engD r), ∑ x_1 ∈ range (runD r), (if engCol r y = x_1 then 1 else 0) • …
    simp +contextual [engColumn]
  --> ⊢ ∑ j ∈ range (runD r), (∑ i ∈ range (16 * engD r), if engCol r i = j then 1 else 0) • (engR r s (engLayers r) j * engR r x (engLayers r) j) = …
  rw [sum_eq fun j hj => by rw [(h j hj).1, one_smul], ← sub_eq_zero]
  --> ⊢ ∑ s_1 ∈ range (runD r), engR r s (engLayers r) s_1 * engR r x (engLayers r) s_1 - … = 0
  refine (sum_range_sub (fun l => ∑ j ∈ range (runD r), engR r s l j * engR r x l j) _).symm.trans (sum_eq_zero fun l hl => ?_)
  --> l : ℕ;  hl : l ∈ range (engLayers r)
  --> ⊢ ∑ j ∈ range (runD r), engR r s (l + 1) j * engR r x (l + 1) j - ∑ j ∈ range (runD r), engR r s l j * engR r x l j = 0
  replace h (j hj) := (h j (mem_range.1 hj)).2 l (mem_range.1 hl)
  --> h : ∀ j ∈ range (runD r), engMate r l j < runD r ∧ engMate r l (engMate r l j) = j
  have e (s j) : engR r s (l + 1) j = _ * engR r s l j + _ * engR r s l _ := rfl
  --> e : ∀ (s j : ℕ), engR r s (l + 1) j = engTurn r l j 0 * engR r s l j + engTurn r l j 1 * engR r s l (engMate r l j)
  simp only [← sum_sub_distrib, e, engTurn]
  refine sum_involution (fun j _ => engMate r l j) (fun j hj => ?_) (fun j _ => mt fun e => by simp [e]) (fun j hj => mem_range.2 (h j hj).1) (h · · |>.2)
  --> j : ℕ;  hj : j ∈ range (runD r)  ⊢ (long)
  rw [(h j hj).2, ← neg_sub (engAngle r l j), neg_mul_neg]
  generalize engAngle r l j - _ = t
  --> t : ℝ  ⊢ (long)
  have : 0 < 1 + t ^ 2 := by positivity
  field_simp
  --> ⊢ (engR r s l j + -(t * engR r s l (engMate r l j))) * (engR r x l j + -(t * engR r x l (engMate r l j))) - √(1 + t ^ 2) ^ 2 * engR r s l j * engR r x l j + ((engR r s l (engMate r l j) + t * engR r s l j) * (engR r x l (engMate r l j) + t * engR r x l j) - √(1 + t ^ 2) ^ 2 * engR r s l (engMate r l j) * engR r x l (engMate r l j)) = √(1 + t ^ 2) ^ 2 * 0
  rw [sq_sqrt this.le]
  --> ⊢ … - (1 + t ^ 2) * engR r s l j * engR r x l j + (… - (1 + t ^ 2) * engR r s l (engMate r l j) * engR r x l (engMate r l j)) = (1 + t ^ 2) * 0
  ring

theorem engRun_sound {r} (h : Given r) (hl : Likely (engRun · r < 100)) :
    Sound (runAllow r) (runSign r * freeEnergy (fun s : Fin (runQ r) => runW r s) fun s x => ∑ i ∈ range (runD r), runR r s i * runR r x i)
      fun d a => engRun d r < 100 ∧ engRun d r ≤ a := by
  obtain ⟨P, e, l⟩ := link r
  --> P : Plan
  --> e : P.ctmLoop = ctmLoop ∧ P.inQ = (runQ r + 15) / 16 * 16 ∧ P.inD = engD r ∧ P.inUp = runUp r ∧ P.inK = mixK r ∧ P.inRho = mixRho r ∧ P.inPrior = runPrior r ∧ P.inAllow = runAllow r ∧ P.inA = fun s i => if s < runQ r then √√(runW r s) * engColumn r s i else 0
  --> l : ∀ (d : Chance.Draw), ∃ I, I.toPlan = P ∧ I.inDraw = d ∧ I.Eqs ∧ (fun d => engRun d r) d = if engOk r = 1 then I.y_result else 100
  have v (d) (hd : engRun d r < 100) : engOk r = 1 := by
    obtain ⟨_, -, -, -, e⟩ := l d
    --> w✝ : In;  e : (fun d => engRun d r) d = if engOk r = 1 then w✝.y_result else 100
    exact by_contra fun n => hd.ne (e.trans (if_neg n))
  replace v := hl.exists.elim v
  --> v : engOk r = 1
  have V := engColumn_eq v
  --> V : ∀ (s x : ℕ), ∑ i ∈ range (16 * engD r), engColumn r s i * engColumn r x i = ∑ j ∈ range (runD r), runR r s j * runR r x j
  simpa only [e, Cert.f, Cert.V, Sums.In.cert, V, runSign] using! result_sound (P := P) (q := runQ r) (w := runW r) (R := engColumn r) (by
    --> ⊢ P.For (runQ r) (runW r) (engColumn r)
    constructor <;> try simp only [e, Cert.V, Sums.In.cert, V, implies_true, ctmLoop_eq]
    --> ⊢ runQ r ≤ (runQ r + 15) / 16 * 16
    exacts [by omega, h.w_pos, h.V_pos, h.mixing, h.K_pos, h.rho_pos, h.rho_lt, h.prior])
    hl fun d _ => by simpa only [if_pos v] using l d

end
end Ising.Pass
end

section -- Top.Slab
/-! Trial states for the layer transfer matrix, whose matrix elements are partition functions of slabs. -/

namespace Ising.Top
open Finset A
noncomputable section

/-- A layer of hidden variables `s < q`, with site weight `w`, bond weight `R Rᵀ` and field `u`. -/
structure Atom where
  (q D : ℕ) (w u : ℕ → ℝ) (R : ℕ → ℕ → ℝ)

def Atom.V (a : Atom) (s s' : ℕ) : ℝ := ∑ i ∈ range a.D, a.R s i * a.R s' i

/-- `a` on top of `b`. -/
def Atom.join (a b : Atom) : Atom :=
  ⟨a.q * b.q, a.D * b.D, fun s => a.w (s % a.q) * b.w (s / a.q) * (1 + tt * (a.u (s % a.q) * b.u (s / a.q))),
    fun s => a.u (s % a.q), fun s i => a.R (s % a.q) (i % a.D) * b.R (s / a.q) (i / a.D)⟩

def spin : Atom :=
  ⟨2, 2, fun _ => 0.5, fun s => if s = 0 then 1 else -1, fun s i => if i = 0 then 1 else √tt * if s = 0 then 1 else -1⟩

def slab (a b : Atom) (k : ℕ) : Atom := a.join (spin.join^[k] b)

def Atom.Z (a : Atom) (L : Shape) : ℝ := Mix.planeZ (Tor L) (fun s : Fin a.q => a.w s) fun s s' => a.V s s'

def Atom.f (a : Atom) : ℝ := freeEnergy (fun s : Fin a.q => a.w s) fun s s' => a.V s s'

def Mirror (a b : Atom) : Prop :=
  b.q = a.q ∧ b.D = a.D ∧ ∀ s < a.q, b.w (a.q - (s + 1)) = a.w s ∧ b.u (a.q - (s + 1)) = -a.u s ∧
    ∀ x < a.q, ∀ i < a.D, b.R (a.q - (s + 1)) i * b.R (a.q - (x + 1)) i = a.R s i * a.R x i

lemma sum_digits (m n : ℕ) (f : ℕ → ℕ → ℝ) :
    ∑ i ∈ range (m * n), f (i % m) (i / m) = ∑ i ∈ range m, ∑ j ∈ range n, f i j := by
  rw [mul_comm, sum_comm]
  simp only [sum_range, ← Fintype.sum_prod_type']
  exact finProdFinEquiv.symm.sum_comp fun x => f x.2 x.1

lemma join_V (a b : Atom) (s s' : ℕ) : (a.join b).V s s' = a.V (s % a.q) (s' % a.q) * b.V (s / a.q) (s' / a.q) := by
  simp only [Atom.V, sum_mul_sum, ← sum_digits]
  --> ⊢ ∑ i ∈ range (a.join b).D, (a.join b).R s i * (a.join b).R s' i = ∑ i ∈ range (a.D * b.D), a.R (s % a.q) (i % a.D) * a.R (s' % a.q) (i % a.D) * (b.R (s / a.q) (i / a.D) * b.R (s' / a.q) (i / a.D))
  exact sum_congr rfl fun i _ => mul_mul_mul_comm ..

lemma spin_V (s s' : ℕ) : spin.V s s' = 1 + tt * (spin.u s * spin.u s') := by
  rw [← Real.mul_self_sqrt tt_pos.le, mul_mul_mul_comm]
  --> ⊢ spin.V s s' = 1 + √tt * spin.u s * (√tt * spin.u s')
  exact (sum_range_succ _ 1).trans (congrArg₂ _ ((sum_range_one _).trans (one_mul _)) rfl)

variable {L : Shape} {a b : Atom} {ψ φ : Layer L → ℝ}

/-- The unnormalised mean of a function of the field. -/
def Atom.mean (a : Atom) (F : (Tor L → ℝ) → ℝ) : ℝ :=
  ∑ s : Tor L → Fin a.q, (∏ x, a.w (s x) * (a.V (s x) (s (x + ex)) * a.V (s x) (s (x + ey)))) * F fun x => a.u (s x)

def link (K : ℝ) (u v : Tor L → ℝ) : ℝ := ∏ x, (1 + K * (u x * v x))

lemma link_comm (K : ℝ) (u v : Tor L → ℝ) : link K u v = link K v u := by simp only [link, mul_comm]

lemma mean_join (a b : Atom) (F : (Tor L → ℝ) → ℝ) : (a.join b).mean F = a.mean fun u => F u * b.mean (link tt u) := by
  simp only [Atom.mean, mul_sum, ← Fintype.sum_prod_type_right', join_V]
  refine Fintype.sum_equiv ((Equiv.piCongrRight fun _ => (finCongr (mul_comm a.q b.q)).trans finProdFinEquiv.symm).trans
    (Equiv.arrowProdEquivProdArrow ..)) _ _ fun s => ?_
  --> s : Tor L → Fin (a.q * b.q)  ⊢ (long)
  have e (p q r f : ℝ) : p * (f * (q * r)) = p * q * r * f := by ring
  rw [e, link, ← prod_mul_distrib, ← prod_mul_distrib]
  have e (a b c d e f g : ℝ) : a * b * c * (d * e * (f * g)) = a * (d * f) * (b * (e * g)) * c := by ring
  exact congrArg₂ _ (prod_congr rfl fun x _ => e ..) rfl

lemma mean_spin (F : (Tor L → ℝ) → ℝ) :
    2 ^ Fintype.card (Tor L) * spin.mean F = ∑ σ : Layer L, layerW tt σ * F fun x => sgn (σ x) := by
  have hu (s : Fin 2) : spin.u s = sgn (finTwoEquiv s) := by fin_cases s <;> rfl
  rw [Atom.mean, mul_sum]
  --> ⊢ ∑ i, 2 ^ Fintype.card (Tor L) * ((∏ x, spin.w ↑(i x) * (spin.V ↑(i x) ↑(i (x + ex)) * spin.V ↑(i x) ↑(i (x + ey)))) * F fun x => spin.u ↑(i x)) = …
  refine Fintype.sum_equiv (Equiv.piCongrRight fun _ => finTwoEquiv) _ _ fun (s : _ → Fin 2) => ?_
  --> s : Tor L → Fin 2
  --> ⊢ 2 ^ Fintype.card (Tor L) * ((∏ x, spin.w ↑(s x) * (spin.V ↑(s x) ↑(s (x + ex)) * spin.V ↑(s x) ↑(s (x + ey)))) * F fun x => spin.u ↑(s x)) = layerW tt ((Equiv.piCongrRight fun x => finTwoEquiv) s) * F fun x => sgn ((Equiv.piCongrRight fun x => finTwoEquiv) s x)
  rw [← mul_assoc, ← card_univ, pow_card_mul_prod]
  --> ⊢ ((∏ a, 2 * (spin.w ↑(s a) * (spin.V ↑(s a) ↑(s (a + ex)) * spin.V ↑(s a) ↑(s (a + ey))))) * F fun x => spin.u ↑(s x)) = …
  refine congrArg₂ _ (prod_congr rfl fun x _ => ?_) (congrArg F (funext fun x => hu _))
  --> x : Tor L;  x✝ : x ∈ univ
  --> ⊢ 2 * (spin.w ↑(s x) * (spin.V ↑(s x) ↑(s (x + ex)) * spin.V ↑(s x) ↑(s (x + ey)))) = (1 + tt * (… * sgn ((Equiv.piCongrRight fun x => finTwoEquiv) s (x + ex)))) * (1 + tt * (sgn ((Equiv.piCongrRight fun x => finTwoEquiv) s x) * sgn ((Equiv.piCongrRight fun x => finTwoEquiv) s (x + ey))))
  simp only [spin_V, Equiv.piCongrRight_apply, Pi.map_apply, ← hu]
  --> ⊢ 2 * (spin.w ↑(s x) * ((1 + tt * (spin.u ↑(s x) * spin.u ↑(s (x + ex)))) * (1 + tt * (spin.u ↑(s x) * spin.u ↑(s (x + ey)))))) = (1 + tt * (spin.u ↑(s x) * spin.u ↑(s (x + ex)))) * (1 + tt * (spin.u ↑(s x) * spin.u ↑(s (x + ey))))
  rw [← mul_assoc, show 2 * spin.w _ = 1 by norm_num [spin], one_mul]

lemma sum_link (K : ℝ) (u v : Tor L → ℝ) :
    ∑ σ : Layer L, link K u (fun x => sgn (σ x)) * link 1 (fun x => sgn (σ x)) v = 2 ^ Fintype.card (Tor L) * link K u v := by
  simp only [link, ← prod_mul_distrib]
  --> ⊢ ∑ x, ∏ x_1, (1 + K * (u x_1 * sgn (x x_1))) * (1 + 1 * (sgn (x x_1) * v x_1)) = 2 ^ Fintype.card (Tor L) * ∏ x, (1 + K * (u x * v x))
  rw [← card_univ, pow_card_mul_prod, ← Fintype.prod_sum fun x b => (1 + K * (u x * sgn b)) * (1 + 1 * (sgn b * v x))]
  --> ⊢ ∏ i, ∑ j, (1 + K * (u i * sgn j)) * (1 + 1 * (sgn j * v i)) = ∏ a, 2 * (1 + K * (u a * v a))
  exact prod_congr rfl fun x _ => by simp [sgn]; /-> x : Tor L;  x✝ : x ∈ univ  ⊢ (1 + -(K * u x)) * (1 + -v x) + (1 + K * u x) * (1 + v x) = 2 * (1 + K * (u x * v x)) -/ ring

lemma sum_mean {F : Layer L → (Tor L → ℝ) → ℝ} {G : (Tor L → ℝ) → ℝ} {c : ℝ} (h : ∀ v, ∑ σ, ψ σ * F σ v = c * G v) :
    ∑ σ, ψ σ * a.mean (F σ) = c * a.mean G := by
  simp only [Atom.mean, mul_sum, mul_left_comm c, ← h, mul_left_comm (ψ _)]
  --> ⊢ ∑ σ, ∑ x, (∏ x_1, a.w ↑(x x_1) * (a.V ↑(x x_1) ↑(x (x_1 + ex)) * a.V ↑(x x_1) ↑(x (x_1 + ey)))) * (ψ σ * F σ fun x_1 => a.u ↑(x x_1)) = ∑ x, ∑ i, (∏ x_1, a.w ↑(x x_1) * (a.V ↑(x x_1) ↑(x (x_1 + ex)) * a.V ↑(x x_1) ↑(x (x_1 + ey)))) * (ψ i * F i fun x_1 => a.u ↑(x x_1))
  exact sum_comm

def Atom.psi (a : Atom) (σ : Layer L) : ℝ := a.mean (link 1 fun x => sgn (σ x))

/-- `ψ` is `a.psi`, in the form that is used. -/
def Atom.Is (a : Atom) (ψ : Layer L → ℝ) : Prop :=
  ∀ v, ∑ σ, link tt v (fun x => sgn (σ x)) * ψ σ = 2 ^ Fintype.card (Tor L) * a.mean (link tt v)

lemma Atom.is_psi (a : Atom) : a.Is (a.psi (L := L)) := fun v => sum_mean (sum_link tt v)

lemma Atom.Is.linT (h : a.Is ψ) (σ : Layer L) : linT ψ σ = layerW tt σ * a.mean (link tt fun x => sgn (σ x)) := by
  simp only [linT_apply, layerV, prod_div_distrib, prod_const, card_univ, div_mul_eq_mul_div, ← sum_div]
  --> ⊢ layerW tt σ * ((∑ i, (∏ x, (1 + tt * (sgn (σ x) * sgn (i x)))) * ψ i) / 2 ^ Fintype.card (Tor L)) = …
  exact congrArg _ (div_eq_of_eq_mul (by positivity) ((h _).trans (mul_comm ..)))

lemma Atom.Is.pow (h : a.Is ψ) : ∀ k, (spin.join^[k] a).Is ((A.linT ^ k : Module.End ℝ _) ψ)
  | 0 => h
  | k + 1 => fun v => by
    --> ⊢ ∑ σ, (link tt v fun x => sgn (σ x)) * (A.linT ^ (k + 1)) ψ σ = 2 ^ Fintype.card (Tor L) * (spin.join^[k + 1] a).mean (link tt v)
    rw [Function.iterate_succ_apply', mean_join, mean_spin, pow_succ']
    --> ⊢ ∑ σ, (link tt v fun x => sgn (σ x)) * (A.linT * A.linT ^ k) ψ σ = ∑ σ, layerW tt σ * ((link tt v fun x => sgn (σ x)) * (spin.join^[k] a).mean (link tt fun x => sgn (σ x)))
    simp only [Module.End.mul_apply, (h.pow k).linT, mul_left_comm]

def gram (n : ℕ) (ψ φ : Layer L → ℝ) : ℝ := ∑ σ, ψ σ * (linT ^ n : Module.End ℝ _) φ σ / layerW tt σ

lemma gram_linT (n : ℕ) (ψ φ : Layer L → ℝ) : gram n (linT ψ) φ = gram (n + 1) ψ φ := by
  simp only [gram, pow_succ', Module.End.mul_apply, linT_apply, mul_sum, sum_mul, sum_div]
  --> ⊢ ∑ x, ∑ i, layerW tt x * (layerV tt x i * ψ i) * (linT ^ n) φ x / layerW tt x = ∑ x, ∑ i, ψ x * (layerW tt x * (layerV tt x i * (linT ^ n) φ i)) / layerW tt x
  rw [sum_comm]
  --> ⊢ ∑ y, ∑ x, layerW tt x * (layerV tt x y * ψ y) * (linT ^ n) φ x / layerW tt x = …
  refine sum_congr rfl fun σ _ => sum_congr rfl fun τ _ => ?_
  --> σ : Layer L;  x✝¹ : σ ∈ univ;  τ : Layer L;  x✝ : τ ∈ univ
  --> ⊢ layerW tt τ * (layerV tt τ σ * ψ σ) * (linT ^ n) φ τ / layerW tt τ = ψ σ * (layerW tt σ * (layerV tt σ τ * (linT ^ n) φ τ)) / layerW tt σ
  rw [div_eq_div_iff (W_pos _).ne' (W_pos _).ne', show layerV tt τ σ = layerV tt σ τ by simp only [layerV, mul_comm]]
  --> ⊢ layerW tt τ * (layerV tt σ τ * ψ σ) * (linT ^ n) φ τ * layerW tt σ = … * layerW tt τ
  ring

lemma gram_pow (i j n : ℕ) (ψ φ : Layer L → ℝ) :
    gram n ((linT ^ i : Module.End ℝ _) ψ) ((linT ^ j : Module.End ℝ _) φ) = gram (i + j + n) ψ φ := by
  induction i generalizing n with
  --> ⊢ gram n ((linT ^ 0) ψ) ((linT ^ j) φ) = gram (0 + j + n) ψ φ
  | zero => rw [zero_add, add_comm, gram, gram, pow_add]; /-> ⊢ ∑ σ, (linT ^ 0) ψ σ * (linT ^ n) ((linT ^ j) φ) σ / layerW tt σ = ∑ σ, ψ σ * (linT ^ n * linT ^ j) φ σ / layerW tt σ -/ rfl
  --> ih : ∀ (n : ℕ), gram n ((linT ^ i) ψ) ((linT ^ j) φ) = gram (i + j + n) ψ φ
  --> ⊢ gram n ((linT ^ (i + 1)) ψ) ((linT ^ j) φ) = gram (i + 1 + j + n) ψ φ
  | succ i ih => rw [pow_succ', Module.End.mul_apply, gram_linT, ih]; congr 1; /-> ⊢ i + j + (n + 1) = i + 1 + j + n -/ omega

lemma gram_comm (n : ℕ) (ψ φ : Layer L → ℝ) : gram n ψ φ = gram n φ ψ :=
  (gram_pow n 0 0 ψ φ).symm.trans (sum_congr rfl fun _ _ => congrArg (· / _) (mul_comm ..))

def flp (ψ : Layer L → ℝ) (σ : Layer L) : ℝ := ψ fun x => !σ x

lemma flp_flp (ψ : Layer L → ℝ) : flp (flp ψ) = ψ := by ext; /-> x✝ : Layer L  ⊢ flp (flp ψ) x✝ = ψ x✝ -/ simp [flp]

lemma layerW_not (σ : Layer L) : layerW tt (fun x => !σ x) = layerW tt σ := by simp only [layerW, sgn_not, neg_mul_neg]

lemma pow_flp (n : ℕ) (ψ : Layer L → ℝ) : (linT ^ n : Module.End ℝ _) (flp ψ) = flp ((linT ^ n : Module.End ℝ _) ψ) := by
  rw [Module.End.coe_pow]
  --> ⊢ (⇑linT)^[n] (flp ψ) = flp ((⇑linT)^[n] ψ)
  refine Function.Commute.iterate_left (fun ψ => funext fun σ => ?_) n ψ
  --> σ : Layer L  ⊢ linT (flp ψ) σ = flp (linT ψ) σ
  rw [flp, linT_apply, linT_apply, layerW_not, ← A.sum_flip]
  --> ⊢ (layerW tt σ * ∑ σ_1, (layerV tt σ fun x => !σ_1 x) * flp ψ fun x => !σ_1 x) = layerW tt σ * ∑ τ, layerV tt (fun x => !σ x) τ * ψ τ
  simp only [flp, layerV, sgn_not, Bool.not_not, neg_mul, mul_neg]

lemma gram_flp (n : ℕ) (ψ φ : Layer L → ℝ) : gram n (flp ψ) φ = gram n ψ (flp φ) := by
  rw [gram, gram, pow_flp, ← A.sum_flip]
  --> ⊢ (∑ σ, ((flp ψ fun x => !σ x) * (linT ^ n) φ fun x => !σ x) / layerW tt fun x => !σ x) = ∑ σ, ψ σ * flp ((linT ^ n) φ) σ / layerW tt σ
  simp only [flp, layerW_not, Bool.not_not]

/-- A matrix element of the `n`-th power of the transfer matrix. -/
def mel (L : Shape) (a b : Atom) (n : ℕ) : ℝ := gram n (a.psi (L := L)) b.psi / 2 ^ Fintype.card (Tor L)

lemma mel_eq {n : ℕ} {x : ℝ} : mel L a b n = x ↔ gram n (a.psi (L := L)) b.psi = 2 ^ Fintype.card (Tor L) * x := by
  rw [mel, div_eq_iff (by positivity), mul_comm]

theorem mel_succ (a b : Atom) (k : ℕ) : mel L a b (k + 1) = (slab a b k).Z L := by
  rw [mel_eq]
  --> ⊢ gram (k + 1) a.psi b.psi = 2 ^ Fintype.card (Tor L) * (slab a b k).Z L
  rw [show (slab a b k).Z L = (slab a b k).mean (L := L) fun _ => 1 by simp only [Atom.mean, mul_one]; rfl, slab, mean_join]
  --> ⊢ gram (k + 1) a.psi b.psi = 2 ^ Fintype.card (Tor L) * a.mean fun u => 1 * (spin.join^[k] b).mean (link tt u)
  simp only [gram, pow_succ', Module.End.mul_apply, (b.is_psi.pow k).linT, mul_div_assoc, mul_div_cancel₀ _ (W_pos _).ne']
  --> ⊢ ∑ x, a.psi x * (spin.join^[k] b).mean (link tt fun x_1 => sgn (x x_1)) = …
  rw [sum_mean fun v => (sum_congr rfl fun σ _ => by rw [link_comm, mul_comm]).trans (a.is_psi v)]
  --> ⊢ (2 ^ Fintype.card (Tor L) * (spin.join^[k] b).mean fun v => a.mean (link tt v)) = …
  congr 1
  --> ⊢ ((spin.join^[k] b).mean fun v => a.mean (link tt v)) = a.mean fun u => 1 * (spin.join^[k] b).mean (link tt u)
  simp only [Atom.mean, one_mul, mul_sum]
  exact sum_comm.trans (sum_congr rfl fun _ _ => sum_congr rfl fun _ _ => by rw [mul_left_comm, link_comm])

lemma Mirror.psi (h : Mirror a b) : b.psi = flp (a.psi (L := L)) := by
  obtain ⟨q, D, w, u, R⟩ := b
  --> q D : ℕ;  w u : ℕ → ℝ;  R : ℕ → ℕ → ℝ;  h : Mirror a { q := q, D := D, w := w, u := u, R := R }
  --> ⊢ { q := q, D := D, w := w, u := u, R := R }.psi = flp a.psi
  obtain ⟨rfl, rfl, h⟩ := h
  --> h : ∀ s < a.q, { q := a.q, D := a.D, w := w, u := u, R := R }.w (a.q - (s + 1)) = a.w s ∧ { q := a.q, D := a.D, w := w, u := u, R := R }.u (a.q - (s + 1)) = -a.u s ∧ ∀ x < a.q, ∀ i < a.D, { q := a.q, D := a.D, w := w, u := u, R := R }.R (a.q - (s + 1)) i * { q := a.q, D := a.D, w := w, u := u, R := R }.R (a.q - (x + 1)) i = a.R s i * a.R x i
  --> ⊢ { q := a.q, D := a.D, w := w, u := u, R := R }.psi = flp a.psi
  dsimp only at h
  --> h : ∀ s < a.q, w (a.q - (s + 1)) = a.w s ∧ u (a.q - (s + 1)) = -a.u s ∧ ∀ x < a.q, ∀ i < a.D, R (a.q - (s + 1)) i * R (a.q - (x + 1)) i = a.R s i * a.R x i
  refine funext fun σ => (Fintype.sum_bijective _ Fin.rev_bijective.comp_left _ _ fun s => ?_).symm
  --> σ : Layer L;  s : Tor L → Fin { q := a.q, D := a.D, w := w, u := u, R := R }.q  ⊢ (long)
  have hV (s x : Fin a.q) := sum_congr rfl fun i hi => (h s s.2).2.2 x x.2 i (mem_range.1 hi)
  --> hV : ∀ (s x : Fin a.q), ∑ i ∈ range a.D, R (a.q - (↑s + 1)) i * R (a.q - (↑x + 1)) i = ∑ i ∈ range a.D, a.R (↑s) i * a.R (↑x) i
  --> ⊢ (long)
  simp only [Function.comp_apply, Fin.val_rev, Atom.V, hV, (h _ (Fin.isLt _)).1, (h _ (Fin.isLt _)).2.1, link, sgn_not,
    neg_mul, mul_neg]

lemma Atom.psi_shift (a : Atom) (y : Tor L) (σ : Layer L) : a.psi (fun x => σ (x + y)) = a.psi σ :=
  (Fintype.sum_bijective _ (AddGroup.addRight_bijective y).comp_right _ _ fun s => (congrArg₂ _
    (Fintype.prod_equiv (.addRight y) _ _ fun x => by simp [add_right_comm])
    (Fintype.prod_equiv (.addRight y) _ _ fun x => by rfl)).symm).symm

lemma mel_comm (a b : Atom) (n : ℕ) : mel L a b n = mel L b a n := by rw [mel, gram_comm, mel]

lemma mel_mirror {a' b' : Atom} (ha : Mirror a a') (hb : Mirror b b') (n : ℕ) : mel L a b' n = mel L b a' n := by
  rw [mel, mel, ha.psi, hb.psi, ← gram_flp, gram_comm]

lemma Mirror.mel (h : Mirror a b) (n : ℕ) : mel L b b n = mel L a a n := by rw [Top.mel, h.psi, gram_flp, flp_flp, Top.mel]

lemma gram_sum {ι : Type} (n : ℕ) (s : Finset ι) (c : ι → ℝ) (ψ : ι → Layer L → ℝ) (φ : Layer L → ℝ) :
    gram n (∑ i ∈ s, c i • ψ i) φ = ∑ i ∈ s, c i * gram n φ (ψ i) := by
  simp only [gram_comm n φ]
  --> ⊢ gram n (∑ i ∈ s, c i • ψ i) φ = ∑ x ∈ s, c x * gram n (ψ x) φ
  simp only [gram, Finset.sum_apply, Pi.smul_apply, smul_eq_mul, sum_mul, mul_sum, sum_div, mul_assoc, mul_div_assoc]
  --> ⊢ ∑ x, ∑ x_1 ∈ s, c x_1 * (ψ x_1 x * ((linT ^ n) φ x / layerW tt x)) = ∑ x ∈ s, ∑ i, c x * (ψ x i * ((linT ^ n) φ i / layerW tt i))
  rw [sum_comm]

/-- If a matrix polynomial in the transfer matrix has a positive mean, it is not negative at every eigenvalue. -/
theorem exists_eig {p : ℝ} (hp : p * p = 1) {n e : ℕ} {a : ℕ → ℕ → Atom} {C : ℕ → ℕ → ℕ → ℝ}
    (ha : ∀ i < n, Mirror (a i 0) (a i 1))
    (h : 0 < ∑ i ∈ range n, ∑ j ∈ range n, ∑ k ∈ range 3, ∑ o ∈ range 2, p ^ o * C k i j * mel L (a i 0) (a j o) (e + k)) :
    ∃ μ, Eig L p μ ∧ ∃ w : ℕ → ℝ, 0 < ∑ i ∈ range n, ∑ j ∈ range n, ∑ k ∈ range 3, C k i j * (w i * w j * μ ^ k) := by
  let φ (i) : Layer L → ℝ := ∑ o ∈ range 2, p ^ o • (a i o).psi
  have hφ (i) (hi : i ∈ range n) : Sector p (φ i) := by
    simp only [φ, sum_range_succ, sum_range_zero]
    --> ⊢ Sector p (0 + p ^ 0 • (a i 0).psi + p ^ 1 • (a i 1).psi)
    refine ⟨fun y σ => by simp [Atom.psi_shift], fun σ => ?_⟩
    --> σ : Layer L  ⊢ (… fun x => !σ x) = p * (0 + p ^ 0 • (a i 0).psi + p ^ 1 • (a i 1).psi) σ
    simp [(ha i (mem_range.1 hi)).psi, flp, mul_add, ← mul_assoc, hp, add_comm]
  obtain ⟨N, w, Λ, hΛ, hm⟩ := eigenbasis (L := L) p
  --> N : ℕ;  w : (Layer L → ℝ) → Fin N → ℝ;  Λ : Fin N → ℝ;  hΛ : ∀ (i : Fin N), Eig L p (Λ i)
  --> hm : ∀ (φ ψ : Layer L → ℝ), Sector p φ → Sector p ψ → ∀ (n : ℕ), ∑ σ, φ σ * (linT ^ n) ψ σ / layerW tt σ = ∑ i, w φ i * w ψ i * Λ i ^ n
  by_contra! H
  --> H : ∀ (μ : ℝ), Eig L p μ → ∀ (w : ℕ → ℝ), ∑ i ∈ range n, ∑ j ∈ range n, ∑ k ∈ range 3, C k i j * (w i * w j * μ ^ k) ≤ 0
  --> ⊢ False
  refine (mul_pos (by positivity : (0 : ℝ) < 2 * 2 ^ Fintype.card (Tor L)) h).not_ge (le_of_eq_of_le ?_
    (sum_nonpos (s := univ) fun l _ => mul_nonpos_of_nonneg_of_nonpos (pow_nonneg (hΛ l).nonneg e) (H _ (hΛ l) fun i => w (φ i) l)))
  --> ⊢ 2 * 2 ^ Fintype.card (Tor L) * ∑ i ∈ range n, ∑ j ∈ range n, ∑ k ∈ range 3, ∑ o ∈ range 2, p ^ o * C k i j * mel L (a i 0) (a j o) (e + k) = ∑ i, Λ i ^ e * ∑ i_1 ∈ range n, ∑ j ∈ range n, ∑ k ∈ range 3, C k i_1 j * (w (φ i_1) i * w (φ j) i * Λ i ^ k)
  simp only [mul_sum, sum_comm (s := (univ : Finset (Fin N)))]
  --> ⊢ ∑ x ∈ range n, ∑ x_1 ∈ range n, ∑ x_2 ∈ range 3, ∑ i ∈ range 2, 2 * 2 ^ Fintype.card (Tor L) * (p ^ i * C x_2 x x_1 * mel L (a x 0) (a x_1 i) (e + x_2)) = ∑ x ∈ range n, ∑ x_1 ∈ range n, ∑ y ∈ range 3, ∑ x_2, Λ x_2 ^ e * (C y x x_1 * (w (φ x) x_2 * w (φ x_1) x_2 * Λ x_2 ^ y))
  refine sum_congr rfl fun i hi => sum_congr rfl fun j hj => sum_congr rfl fun k _ => ?_
  --> i : ℕ;  hi : i ∈ range n;  j : ℕ;  hj : j ∈ range n;  k : ℕ;  x✝ : k ∈ range 3
  --> ⊢ ∑ i_1 ∈ range 2, 2 * 2 ^ Fintype.card (Tor L) * (p ^ i_1 * C k i j * mel L (a i 0) (a j i_1) (e + k)) = ∑ x, Λ x ^ e * (C k i j * (w (φ i) x * w (φ j) x * Λ x ^ k))
  trans C k i j * gram (e + k) (φ i) (φ j)
  --> ⊢ … = C k i j * gram (e + k) (φ i) (φ j)
  · have e0 := mel_eq.1 (Eq.refl (mel L (a i 0) (a j 0) (e + k)))
    --> e0 : gram (e + k) (a i 0).psi (a j 0).psi = 2 ^ Fintype.card (Tor L) * mel L (a i 0) (a j 0) (e + k)
    have e1 := mel_eq.1 (Eq.refl (mel L (a i 0) (a j 1) (e + k)))
    --> e1 : gram (e + k) (a i 0).psi (a j 1).psi = 2 ^ Fintype.card (Tor L) * mel L (a i 0) (a j 1) (e + k)
    simp only [φ, gram_sum]
    --> ⊢ … = C k i j * ∑ x ∈ range 2, p ^ x * ∑ i_1 ∈ range 2, p ^ i_1 * gram (e + k) (a i x).psi (a j i_1).psi
    simp only [sum_range_succ, sum_range_zero, (ha i (mem_range.1 hi)).psi, (ha j (mem_range.1 hj)).psi, gram_flp,
      flp_flp] at e1 ⊢
    --> e1 : gram (e + k) (a i 0).psi (flp (a j 0).psi) = 2 ^ Fintype.card (Tor L) * mel L (a i 0) (a j 1) (e + k)
    --> ⊢ 0 + 2 * 2 ^ Fintype.card (Tor L) * (p ^ 0 * C k i j * mel L (a i 0) (a j 0) (e + k)) + 2 * 2 ^ Fintype.card (Tor L) * (p ^ 1 * C k i j * mel L (a i 0) (a j 1) (e + k)) = C k i j * (0 + p ^ 0 * (0 + p ^ 0 * gram (e + k) (a i 0).psi (a j 0).psi + p ^ 1 * gram (e + k) (a i 0).psi (flp (a j 0).psi)) + p ^ 1 * (0 + p ^ 0 * gram (e + k) (a i 0).psi (flp (a j 0).psi) + p ^ 1 * gram (e + k) (a i 0).psi (a j 0).psi))
    linear_combination -C k i j * (2 * e0 + 2 * p * e1 + gram (L := L) (e + k) (a i 0).psi (a j 0).psi * hp)
  --> ⊢ C k i j * gram (e + k) (φ i) (φ j) = ∑ x, Λ x ^ e * (C k i j * (w (φ i) x * w (φ j) x * Λ x ^ k))
  · rw [gram, hm _ _ (hφ i hi) (hφ j hj), mul_sum]
    --> ⊢ ∑ i_1, C k i j * (w (φ i) i_1 * w (φ j) i_1 * Λ i_1 ^ (e + k)) = …
    exact sum_congr rfl fun _ _ => by ring

end
end Ising.Top
end

section -- Top.Bound
/-! From random bounds on free energies to the sign of a sum of partition functions, and from three tests to `value`. -/

namespace Ising.Top
open Finset Real Probe

variable {S : Finset ℕ} {τ : ℝ}

theorem excess_le {rep : Chance.Draw → ℕ → ℝ} {V c ω A : ℕ → ℝ} {B : ℝ} (hτ : 0 < τ) (hB : 0 ≤ B)
    (eng : ∀ r ∈ S, Likely (rep · r < 100) → Sound (A r) (V r) fun d a => rep d r < 100 ∧ rep d r ≤ a)
    (h : ∀ r ∈ S, τ ≤ ω r ∧ c r < 99 ∧ ω r * A r ≤ B)
    (hL : Likely fun d => ∑ r ∈ S, ω r * max (rep (Chance.part d r) r - c r) 0 + B ≤ τ) :
    ∑ r ∈ S, ω r * max (V r - c r) 0 ≤ τ := by
  have ω0 (r) (hr : r ∈ S) : 0 < ω r := hτ.trans_le (h r hr).1
  have p (r) (hr : r ∈ S) (x : ℝ) : 0 ≤ ω r * max x 0 := mul_nonneg (ω0 r hr).le (le_max_right ..)
  have cap (d) (hd : ∑ r ∈ S, ω r * max (rep (Chance.part d r) r - c r) 0 + B ≤ τ) (r) (hr : r ∈ S) :
      rep (Chance.part d r) r < 100 := by
    have := (single_le_sum (fun r hr => p r hr _) hr).trans (((le_add_of_nonneg_right hB).trans hd).trans (h r hr).1)
    --> this : ω r * max (rep (Chance.part d r) r - c r) 0 ≤ ω r
    linarith only [(le_max_left ..).trans ((mul_le_iff_le_one_right (ω0 r hr)).1 this), (h r hr).2.1]
  refine (Sound.sum (R := fun r d a => rep d r < 100 ∧ ω r * max (rep d r - c r) 0 ≤ a) fun r hr => ?_).le hB hL
    fun d hd => ⟨_, ⟨_, fun r hr => ⟨cap d hd r hr, le_rfl⟩, le_rfl⟩, hd⟩
  --> r : ℕ;  hr : r ∈ S
  --> ⊢ Sound B (ω r * max (V r - c r) 0) fun d a => rep d r < 100 ∧ ω r * max (rep d r - c r) 0 ≤ a
  rcases le_total (V r - c r) 0 with hV | hV
  --> hV : V r - c r ≤ 0
  · rw [max_eq_right hV, mul_zero]
    --> ⊢ Sound B 0 fun d a => rep d r < 100 ∧ ω r * max (rep d r - c r) 0 ≤ a
    exact .of_le fun d a ha => (p r hr _).trans ha.2
  --> hV : 0 ≤ V r - c r
  refine (eng r hr (hL.of_part r fun d hd => cap d hd r hr)).map (ω0 r hr).le (h r hr).2.2
    fun d a ha => ⟨_, ⟨ha.1, le_rfl⟩, ?_⟩
  --> d : Chance.Draw;  a : ℝ;  ha : rep d r < 100 ∧ ω r * max (rep d r - c r) 0 ≤ a
  --> ⊢ ω r * max (V r - c r) 0 - a ≤ ω r * (V r - rep d r)
  rw [max_eq_left hV]
  --> ⊢ ω r * (V r - c r) - a ≤ ω r * (V r - rep d r)
  linarith only [(mul_le_mul_of_nonneg_left (le_max_left ..) (ω0 r hr).le).trans ha.2]

theorem pos_of_excess {a y x Z : ℕ → ℝ} (hτ : 0 < τ) (x0 : ∀ r, 0 ≤ x r)
    (h1 : ∑ r ∈ S, (|a r * exp (y r)| + τ) * x r ≤ τ) (h2 : τ < ∑ r ∈ S, a r * exp (y r))
    (h : ∀ r ∈ S, a r ≤ 0 ∧ Z r ≤ exp (y r + x r) ∨ 0 ≤ a r ∧ exp (y r + -x r) ≤ Z r) : 0 < ∑ r ∈ S, a r * Z r := by
  refine (sub_pos.2 (h1.trans_lt h2)).trans_le ?_
  --> ⊢ ∑ r ∈ S, a r * rexp (y r) - ∑ r ∈ S, (|a r * rexp (y r)| + τ) * x r ≤ ∑ r ∈ S, a r * Z r
  rw [← sum_sub_distrib]
  --> ⊢ ∑ x_1 ∈ S, (a x_1 * rexp (y x_1) - (|a x_1 * rexp (y x_1)| + τ) * x x_1) ≤ ∑ r ∈ S, a r * Z r
  refine sum_le_sum fun r hr => ?_
  --> r : ℕ;  hr : r ∈ S  ⊢ a r * rexp (y r) - (|a r * rexp (y r)| + τ) * x r ≤ a r * Z r
  have cap := (single_le_sum (fun r _ => mul_nonneg (by positivity) (x0 r)) hr).trans h1
  --> cap : (|a r * rexp (y r)| + τ) * x r ≤ τ
  have e := add_one_le_exp (-x r)
  --> e : -x r + 1 ≤ rexp (-x r)
  have hx := mul_nonneg hτ.le (x0 r)
  --> hx : 0 ≤ τ * x r
  rcases h r hr with ⟨ha, hZ⟩ | ⟨ha, hZ⟩ <;> rw [exp_add] at hZ
  --> ha : a r ≤ 0;  hZ : Z r ≤ rexp (y r) * rexp (x r)
  · have hz := mul_nonpos_of_nonpos_of_nonneg ha (exp_nonneg (y r))
    --> hz : a r * rexp (y r) ≤ 0
    rw [abs_of_nonpos hz] at cap ⊢
    --> cap : (-(a r * rexp (y r)) + τ) * x r ≤ τ
    --> ⊢ a r * rexp (y r) - (-(a r * rexp (y r)) + τ) * x r ≤ a r * Z r
    rcases hz.eq_or_lt with hz | hz
    --> hz : a r * rexp (y r) = 0
    · obtain ha : a r = 0 := by simpa using hz
      simpa [ha] using hx
    --> hz : a r * rexp (y r) < 0
    have x1 : 0 < 1 - x r := pos_of_mul_pos_right (a := -(a r * exp (y r)) + τ) (by linarith) (by linarith)
    have e := mul_le_mul_of_nonneg_right e (exp_nonneg (x r))
    --> e : (-x r + 1) * rexp (x r) ≤ rexp (-x r) * rexp (x r)
    rw [← exp_add, neg_add_cancel, exp_zero] at e
    --> e : (-x r + 1) * rexp (x r) ≤ 1
    refine le_trans (le_of_mul_le_mul_left ?_ x1) (mul_le_mul_of_nonpos_left hZ ha)
    --> ⊢ (1 - x r) * (a r * rexp (y r) - (-(a r * rexp (y r)) + τ) * x r) ≤ (1 - x r) * (a r * (rexp (y r) * rexp (x r)))
    linarith only [mul_le_mul_of_nonpos_left e hz.le, mul_le_mul_of_nonneg_left cap (x0 r)]
  --> ha : 0 ≤ a r;  hZ : rexp (y r) * rexp (-x r) ≤ Z r
  · have hz := mul_nonneg ha (exp_nonneg (y r))
    --> hz : 0 ≤ a r * rexp (y r)
    rw [abs_of_nonneg hz]
    --> ⊢ a r * rexp (y r) - (a r * rexp (y r) + τ) * x r ≤ a r * Z r
    linarith only [mul_le_mul_of_nonneg_left hZ ha, mul_le_mul_of_nonneg_left e hz, hx]

/-- Temple's inequality, with the residual cut into `K + 1` pieces. -/
lemma temple_pieces {K : ℕ} {θ p q : ℕ → ℝ} {lo hi μ : ℝ} (θ0 : ∀ n < K + 1, 0 < θ n) (θ1 : ∑ n ∈ range (K + 1), θ n ≤ 1)
    (μ0 : 0 ≤ μ) (l0 : 0 ≤ lo) (hl : lo ≤ hi) (h : ∑ n ∈ range K, (hi * p n - μ * q n) ^ 2 / θ n
      + lo * μ * (∑ n ∈ range K, (q n - p n)) ^ 2 / θ K < (hi - lo) * (hi - μ) * (∑ n ∈ range K, p n) ^ 2) : lo < μ ∧ μ < hi := by
  have θK := θ0 K K.lt_succ_self
  --> θK : 0 < θ K
  refine And.symm ⟨?_, not_le.1 fun h1 => h.not_ge ?_⟩
  --> ⊢ μ < hi
  · contrapose! h
    --> h : hi ≤ μ
    --> ⊢ (hi - lo) * (hi - μ) * (∑ n ∈ range K, p n) ^ 2 ≤ ∑ n ∈ range K, (hi * p n - μ * q n) ^ 2 / θ n + lo * μ * (∑ n ∈ range K, (q n - p n)) ^ 2 / θ K
    exact (mul_nonpos_of_nonpos_of_nonneg (mul_nonpos_of_nonneg_of_nonpos (sub_nonneg.2 hl) (sub_nonpos.2 h)) (sq_nonneg _)).trans
      (add_nonneg (sum_nonneg fun n hn => div_nonneg (sq_nonneg _) (θ0 n (Nat.lt_succ_of_lt (mem_range.1 hn))).le) (by positivity))
  --> h1 : μ ≤ lo
  --> ⊢ (hi - lo) * (hi - μ) * (∑ n ∈ range K, p n) ^ 2 ≤ ∑ n ∈ range K, (hi * p n - μ * q n) ^ 2 / θ n + lo * μ * (∑ n ∈ range K, (q n - p n)) ^ 2 / θ K
  have cs := sq_sum_div_le_sum_sq_div (range (K + 1)) (fun n => if n = K then μ * ∑ n ∈ range K, (q n - p n) else hi * p n - μ * q n)
    fun n hn => θ0 n (mem_range.1 hn)
  --> cs : (∑ i ∈ range (K + 1), if i = K then μ * ∑ n ∈ range K, (q n - p n) else hi * p i - μ * q i) ^ 2 / ∑ i ∈ range (K + 1), θ i ≤ ∑ i ∈ range (K + 1), (if i = K then μ * ∑ n ∈ range K, (q n - p n) else hi * p i - μ * q i) ^ 2 / θ i
  replace cs := (le_div_self (sq_nonneg _) (sum_pos (fun n hn => θ0 n (mem_range.1 hn)) nonempty_range_add_one) θ1).trans cs
  --> cs : (∑ i ∈ range (K + 1), if i = K then μ * ∑ n ∈ range K, (q n - p n) else hi * p i - μ * q i) ^ 2 ≤ ∑ i ∈ range (K + 1), (if i = K then μ * ∑ n ∈ range K, (q n - p n) else hi * p i - μ * q i) ^ 2 / θ i
  have ne (n) (hn : n ∈ range K) : n ≠ K := (mem_range.1 hn).ne
  simp +contextual only [sum_range_succ, ne, if_true, if_false, sum_sub_distrib, ← mul_sum] at cs ⊢
  --> cs : (hi * ∑ i ∈ range K, p i - μ * ∑ i ∈ range K, q i + μ * (∑ i ∈ range K, q i - ∑ i ∈ range K, p i)) ^ 2 ≤ ∑ x ∈ range K, (hi * p x - μ * q x) ^ 2 / θ x + (μ * (∑ i ∈ range K, q i - ∑ i ∈ range K, p i)) ^ 2 / θ K
  --> ⊢ … ≤ … + lo * μ * (∑ x ∈ range K, q x - ∑ n ∈ range K, p n) ^ 2 / θ K
  have := sub_nonneg.2 (h1.trans hl)
  --> this : 0 ≤ hi - μ
  grw [← h1]
  --> ⊢ (hi - μ) * (hi - μ) * (∑ n ∈ range K, p n) ^ 2 ≤ … + μ * μ * … / θ K
  linear_combination cs

theorem locate {L : Shape} {lo hi : ℕ → ℝ} {two : ℕ → Prop} {b : ℝ} (hb : A.Gapped L b)
    (h : ∀ t < 3, ∃ μ, A.Eig L ((-1) ^ t) μ ∧ lo t < μ ∧ (two t → μ < hi t)) (t0 : two 0)
    (l0 : 0.10132 * exp (0.00228 * (L.area : ℝ)) ≤ lo 0) (l1 : b * hi 0 ≤ lo 1) (l2 : 0.10132 * hi 0 ≤ lo 2) :
    (two 1 → exp (-value) ≤ hi 1 / lo 2 + 147 * 0.3183 ^ L.side) ∧ (two 2 → lo 1 / hi 2 - 147 * 0.3183 ^ L.side ≤ exp (-value)) := by
  obtain ⟨Λ0, Λ1, p1, p0, hf, hη, ev, od⟩ := A.layerSpec L (.inr hb)
  --> Λ0 Λ1 : ℝ;  p1 : 0 < Λ1;  p0 : Λ1 ≤ 0.33 * Λ0;  hf : Λ0 ≤ rexp (228e-5 * ↑L.area)
  --> hη : |Λ1 / Λ0 - rexp (-value)| ≤ 147 * 0.3183 ^ L.side
  --> ev : ∀ (ψ : Layer L → ℝ) (μ : ℝ), ψ ≠ 0 → Sector 1 ψ → layerT ψ = μ • ψ → μ = Λ0 ∨ μ ≤ 0.10132 * Λ0
  --> od : ∀ (ψ : Layer L → ℝ) (μ : ℝ), ψ ≠ 0 → Sector (-1) ψ → layerT ψ = μ • ψ → μ = Λ1 ∨ μ ≤ b * Λ0
  obtain ⟨μ0, ⟨ψ0, n0, s0, e0⟩, a0, b0⟩ := h 0 (by norm_num)
  --> μ0 : ℝ;  ψ0 : Layer L → ℝ;  n0 : ψ0 ≠ 0;  s0 : Sector ((-1) ^ 0) ψ0;  e0 : A.linT ψ0 = μ0 • ψ0
  --> a0 : lo 0 < μ0;  b0 : two 0 → μ0 < hi 0
  obtain ⟨μ1, ⟨ψ1, n1, s1, e1⟩, a1, b1⟩ := h 1 (by norm_num)
  --> μ1 : ℝ;  ψ1 : Layer L → ℝ;  n1 : ψ1 ≠ 0;  s1 : Sector ((-1) ^ 1) ψ1;  e1 : A.linT ψ1 = μ1 • ψ1
  --> a1 : lo 1 < μ1;  b1 : two 1 → μ1 < hi 1
  obtain ⟨μ2, ⟨ψ2, n2, s2, e2⟩, a2, b2⟩ := h 2 (by norm_num)
  --> μ2 : ℝ;  ψ2 : Layer L → ℝ;  n2 : ψ2 ≠ 0;  s2 : Sector ((-1) ^ 2) ψ2;  e2 : A.linT ψ2 = μ2 • ψ2
  --> a2 : lo 2 < μ2;  b2 : two 2 → μ2 < hi 2
  replace b0 := b0 t0
  --> b0 : μ0 < hi 0
  obtain rfl := (ev ψ0 μ0 n0 (by simpa using s0) e0).resolve_right (by linarith)
  --> p0 : Λ1 ≤ 0.33 * μ0;  hf : μ0 ≤ rexp (228e-5 * ↑L.area)
  --> hη : |Λ1 / μ0 - rexp (-value)| ≤ 147 * 0.3183 ^ L.side
  --> ev : ∀ (ψ : Layer L → ℝ) (μ : ℝ), ψ ≠ 0 → Sector 1 ψ → layerT ψ = μ • ψ → μ = μ0 ∨ μ ≤ 0.10132 * μ0
  --> od : ∀ (ψ : Layer L → ℝ) (μ : ℝ), ψ ≠ 0 → Sector (-1) ψ → layerT ψ = μ • ψ → μ = Λ1 ∨ μ ≤ b * μ0
  obtain rfl := (od ψ1 μ1 n1 (by simpa using s1) e1).resolve_right (((mul_le_mul_of_nonneg_left b0.le (hb.1.trans' (by norm_num))).trans l1).trans_lt a1).not_ge
  --> p1 : 0 < μ1;  p0 : μ1 ≤ 0.33 * μ0;  hη : |μ1 / μ0 - rexp (-value)| ≤ 147 * 0.3183 ^ L.side
  --> od : ∀ (ψ : Layer L → ℝ) (μ : ℝ), ψ ≠ 0 → Sector (-1) ψ → layerT ψ = μ • ψ → μ = μ1 ∨ μ ≤ b * μ0
  obtain rfl := (ev ψ2 μ2 n2 (by simpa using s2) e2).resolve_right (by linarith)
  --> e0 : A.linT ψ0 = μ2 • ψ0;  a0 : lo 0 < μ2;  b0 : μ2 < hi 0;  hf : μ2 ≤ rexp (228e-5 * ↑L.area)
  --> ev : ∀ (ψ : Layer L → ℝ) (μ : ℝ), ψ ≠ 0 → Sector 1 ψ → layerT ψ = μ • ψ → μ = μ2 ∨ μ ≤ 0.10132 * μ2
  --> p0 : μ1 ≤ 0.33 * μ2;  hη : |μ1 / μ2 - rexp (-value)| ≤ 147 * 0.3183 ^ L.side
  --> od : ∀ (ψ : Layer L → ℝ) (μ : ℝ), ψ ≠ 0 → Sector (-1) ψ → layerT ψ = μ • ψ → μ = μ1 ∨ μ ≤ b * μ2
  rw [abs_le] at hη
  --> hη : -(147 * 0.3183 ^ L.side) ≤ μ1 / μ2 - rexp (-value) ∧ μ1 / μ2 - rexp (-value) ≤ 147 * 0.3183 ^ L.side
  constructor <;> intro t
  --> t : two 1  ⊢ rexp (-value) ≤ hi 1 / lo 2 + 147 * 0.3183 ^ L.side
  · linarith only [hη.1, div_le_div₀ (p1.trans (b1 t)).le (b1 t).le (by linarith) a2.le]
  --> t : two 2  ⊢ lo 1 / hi 2 - 147 * 0.3183 ^ L.side ≤ rexp (-value)
  · linarith only [hη.2, div_le_div₀ p1.le a1.le (by linarith) (b2 t).le]

end Ising.Top
end

section -- Top.Glue
/-! The zeroth matrix element, in which two atoms share a layer of spins, and crude bounds on the others. -/

namespace Ising.Top
open Finset A Real

variable {L : Shape} {a b : Atom} {S S' : Type} [Fintype S] [Fintype S'] {w : S → ℝ} {V V' : S → S → ℝ}

lemma planeZ_embed (f : S' → S) (hf : f.Injective) (h : ∀ s, w s ≠ 0 → ∃ x, f x = s) :
    Mix.planeZ (Tor L) (fun x => w (f x)) (fun x y => V (f x) (f y)) = Mix.planeZ (Tor L) w V := by
  refine Fintype.sum_of_injective _ hf.comp_left _ _ (fun σ hσ => ?_) fun _ => rfl
  --> σ : Tor L → S;  hσ : σ ∉ Set.range fun x => f ∘ x
  --> ⊢ ∏ x, w (σ x) * (V (σ x) (σ (x + ex)) * V (σ x) (σ (x + ey))) = 0
  contrapose! hσ
  --> hσ : ∏ x, w (σ x) * (V (σ x) (σ (x + ex)) * V (σ x) (σ (x + ey))) ≠ 0  ⊢ σ ∈ Set.range fun x => f ∘ x
  choose τ hτ using fun x => h _ (left_ne_zero_of_mul (prod_ne_zero_iff.1 hσ x (mem_univ x)))
  --> τ : Tor L → S';  hτ : ∀ (x : Tor L), f (τ x) = σ x
  exact ⟨τ, funext hτ⟩

lemma planeZ_near {ε : ℝ} (hw : ∀ s, 0 < w s) (hV : ∀ s s', 0 < V s s') (hV' : ∀ s s', 0 < V' s s')
    (h : ∀ s s', |log (V s s') - log (V' s s')| ≤ ε) : Mix.planeZ (Tor L) w V ≤ exp ((L.area : ℝ) * (2 * ε)) * Mix.planeZ (Tor L) w V' := by
  replace h (s s') : V s s' ≤ exp ε * V' s s' := by
    simpa only [exp_add, exp_log, hV, hV'] using exp_le_exp.2 (sub_le_iff_le_add.1 (abs_le.1 (h s s')).2)
  rw [show (L.area : ℝ) = #(univ : Finset (Tor L)) by simp, exp_nat_mul, Mix.planeZ, Mix.planeZ, mul_sum]
  --> ⊢ ∑ σ, ∏ x, w (σ x) * (V (σ x) (σ (x + ex)) * V (σ x) (σ (x + ey))) ≤ ∑ i, rexp (2 * ε) ^ #univ * ∏ x, w (i x) * (V' (i x) (i (x + ex)) * V' (i x) (i (x + ey)))
  refine sum_le_sum fun σ _ => ?_
  --> σ : Tor L → S;  x✝ : σ ∈ univ
  --> ⊢ … ≤ rexp (2 * ε) ^ #univ * ∏ x, w (σ x) * (V' (σ x) (σ (x + ex)) * V' (σ x) (σ (x + ey)))
  rw [pow_card_mul_prod]
  --> ⊢ … ≤ ∏ a, rexp (2 * ε) * (w (σ a) * (V' (σ a) (σ (a + ex)) * V' (σ a) (σ (a + ey))))
  refine prod_le_prod (fun x _ => (mul_pos (hw _) (mul_pos (hV ..) (hV ..))).le) fun x _ => ?_
  --> x : Tor L;  x✝ : x ∈ univ
  --> ⊢ … ≤ rexp (2 * ε) * (w (σ x) * (V' (σ x) (σ (x + ex)) * V' (σ x) (σ (x + ey))))
  rw [mul_left_comm (exp _), two_mul, exp_add, mul_mul_mul_comm]
  --> ⊢ … ≤ w (σ x) * (rexp ε * V' (σ x) (σ (x + ex)) * (rexp ε * V' (σ x) (σ (x + ey))))
  exact mul_le_mul_of_nonneg_left (mul_le_mul (h ..) (h ..) (hV ..).le ((hV ..).le.trans (h ..))) (hw _).le

lemma sum_link_one (τ : Layer L) (F : Layer L → ℝ) :
    ∑ σ, F σ * link 1 (fun x => sgn (σ x)) (fun x => sgn (τ x)) = 2 ^ Fintype.card (Tor L) * F τ := by
  have e (a b : Bool) : 1 + 1 * (sgn a * sgn b) = if a = b then 2 else 0 := by cases a <;> cases b <;> norm_num [sgn]
  simp only [link, e, Fintype.prod_ite_zero, ← funext_iff]
  --> ⊢ (∑ x, F x * if x = τ then ∏ i, 2 else 0) = 2 ^ Fintype.card (Tor L) * F τ
  simp [mul_comm]

theorem mel_zero (ha : ∀ s < a.q, a.u s = spin.u (s % 2)) (hb : ∀ s < b.q, b.u s = spin.u (s % 2)) (h2 : b.q % 2 = 0) :
    mel L a b 0 = letI y (s : ℕ) := s % a.q % 2 + 2 * (s / a.q)
      Mix.planeZ (Tor L) (fun s : Fin (a.q * (b.q / 2)) => a.w (s % a.q) * b.w (y s) * 2) (fun s s' =>
        a.V (s % a.q) (s' % a.q) * b.V (y s) (y s') / (1 + tt * (spin.u (s % a.q % 2) * spin.u (s' % a.q % 2)))) := by
  have hu (s : ℕ) : spin.u s = sgn (s != 0) := by simp [spin, sgn]
  trans Mix.planeZ (Tor L) (fun s : Fin a.q × Fin b.q => a.w s.1 * b.w s.2 * (1 + 1 * (spin.u (s.1 % 2) * spin.u (s.2 % 2))))
    (fun s s' => a.V s.1 s'.1 * b.V s.2 s'.2 / (1 + tt * (spin.u (s.1 % 2) * spin.u (s'.1 % 2))))
  --> ⊢ mel L a b 0 = Mix.planeZ (Tor L) (fun s => a.w ↑s.1 * b.w ↑s.2 * (1 + 1 * (spin.u (↑s.1 % 2) * spin.u (↑s.2 % 2)))) fun s s' => a.V ↑s.1 ↑s'.1 * b.V ↑s.2 ↑s'.2 / (1 + tt * (spin.u (↑s.1 % 2) * spin.u (↑s'.1 % 2)))
  · rw [mel_eq, Mix.planeZ, ← (Equiv.arrowProdEquivProdArrow ..).symm.sum_comp, Fintype.sum_prod_type, mul_sum]
    simp only [gram, pow_zero, Module.End.one_apply, mul_div_assoc _ _ (layerW ..)]
    simp only [Atom.psi.eq_1 a, Atom.mean, sum_mul]
    rw [sum_comm]
    refine sum_congr rfl fun s _ => ?_
    --> s : Tor L → Fin a.q;  x✝ : s ∈ univ  ⊢ (long)
    simp only [mul_assoc _ (link ..), mul_comm (link ..), ← mul_sum, ha _ (Fin.isLt _), hu, sum_link_one]
    rw [mul_left_comm, Atom.psi, Atom.mean, sum_div, mul_sum]
    refine congrArg _ (sum_congr rfl fun s' _ => ?_)
    --> s' : Tor L → Fin b.q;  x✝ : s' ∈ univ  ⊢ (long)
    simp only [link, layerW, ← prod_mul_distrib, ← prod_div_distrib, hb _ (Fin.isLt _), hu,
      Equiv.arrowProdEquivProdArrow_symm_apply, div_mul_eq_div_div]
    exact prod_congr rfl fun x _ => by ring
  --> ⊢ (Mix.planeZ (Tor L) (fun s => a.w ↑s.1 * b.w ↑s.2 * (1 + 1 * (spin.u (↑s.1 % 2) * spin.u (↑s.2 % 2)))) fun s s' => a.V ↑s.1 ↑s'.1 * b.V ↑s.2 ↑s'.2 / (1 + tt * (spin.u (↑s.1 % 2) * spin.u (↑s'.1 % 2)))) = …
  have q0 (s : Fin (a.q * (b.q / 2))) : 0 < a.q := Nat.pos_of_mul_pos_right s.pos
  rw [← planeZ_embed (fun s : Fin (a.q * (b.q / 2)) => (⟨s % a.q, Nat.mod_lt _ (q0 s)⟩,
    ⟨s % a.q % 2 + 2 * (s / a.q), by have := Nat.div_lt_of_lt_mul s.2; /-> s : Fin (a.q * (b.q / 2));  this : ↑s / a.q < b.q / 2  ⊢ ↑s % a.q % 2 + 2 * (↑s / a.q) < b.q -/ omega⟩))]
  · have e (s : ℕ) : 1 + 1 * (spin.u s * spin.u s) = 2 := by by_cases h : s = 0 <;> norm_num [spin, h]
    simp only [Nat.add_mul_mod_self_left, Nat.mod_mod, e]
  --> ⊢ Function.Injective fun s => (⟨↑s % a.q, ⋯⟩, ⟨↑s % a.q % 2 + 2 * (↑s / a.q), ⋯⟩)
  · intro s s' h
    --> s s' : Fin (a.q * (b.q / 2))
    --> h : (fun s => (⟨↑s % a.q, ⋯⟩, ⟨↑s % a.q % 2 + 2 * (↑s / a.q), ⋯⟩)) s = (fun s => (⟨↑s % a.q, ⋯⟩, ⟨↑s % a.q % 2 + 2 * (↑s / a.q), ⋯⟩)) s'
    --> ⊢ s = s'
    simp only [Prod.mk.injEq, Fin.mk.injEq] at h
    --> h : ↑s % a.q = ↑s' % a.q ∧ ↑s % a.q % 2 + 2 * (↑s / a.q) = ↑s' % a.q % 2 + 2 * (↑s' / a.q)
    exact Fin.ext (Nat.ext_div_mod (n := a.q) (by omega) h.1)
  --> ⊢ ∀ (s : Fin a.q × Fin b.q), … ≠ 0 → ∃ x, (⟨↑x % a.q, ⋯⟩, ⟨↑x % a.q % 2 + 2 * (↑x / a.q), ⋯⟩) = s
  · rintro ⟨x, y⟩ h
    --> x : Fin a.q;  y : Fin b.q
    --> h : a.w ↑(x, y).1 * b.w ↑(x, y).2 * (1 + 1 * (spin.u (↑(x, y).1 % 2) * spin.u (↑(x, y).2 % 2))) ≠ 0
    --> ⊢ ∃ x_1, (⟨↑x_1 % a.q, ⋯⟩, ⟨↑x_1 % a.q % 2 + 2 * (↑x_1 / a.q), ⋯⟩) = (x, y)
    have e : x.val % 2 = y % 2 := by
      rcases x.val.mod_two_eq_zero_or_one with e | e <;> rcases y.val.mod_two_eq_zero_or_one with e' | e' <;>
        simp [e, e', spin] at h ⊢
    refine ⟨⟨x + a.q * (y / 2), by linarith [x.2, Nat.mul_le_mul_left a.q (by omega : y / 2 + 1 ≤ b.q / 2)]⟩, ?_⟩
    --> ⊢ (⟨↑⟨↑x + a.q * (↑y / 2), ⋯⟩ % a.q, ⋯⟩, ⟨↑⟨↑x + a.q * (↑y / 2), ⋯⟩ % a.q % 2 + 2 * (↑⟨↑x + a.q * (↑y / 2), ⋯⟩ / a.q), ⋯⟩) = (x, y)
    simp [Nat.mod_eq_of_lt x.2, Nat.add_mul_div_left _ _ x.pos, Nat.div_eq_of_lt x.2, e, Nat.mod_add_div]

lemma gram_lin (n : ℕ) (ψ φ : Layer L → ℝ) (x : ℝ) :
    gram n (ψ + x • φ) (ψ + x • φ) = gram n ψ ψ + 2 * x * gram n ψ φ + x ^ 2 * gram n φ φ := by
  have e (χ : Layer L → ℝ) : gram n (ψ + x • φ) χ = gram n χ ψ + x * gram n χ φ := by
    simpa using gram_sum n univ ![1, x] ![ψ, φ] χ
  rw [e, e, e, gram_comm n φ ψ]; /-> ⊢ gram n ψ ψ + x * gram n ψ φ + x * (gram n ψ φ + x * gram n φ φ) = … -/ ring

lemma gram_growth {ψ : Layer L → ℝ} (h : ∀ (y : Tor L) (σ : Layer L), ψ (fun x => σ (x + y)) = ψ σ) (n k : ℕ) :
    0 ≤ gram n ψ ψ ∧ gram (n + k) ψ ψ ≤ gram n ψ ψ * exp (0.00228 * (L.area : ℝ)) ^ k := by
  obtain ⟨Λ0, Λ1, p1, p0, hf, -, ev, od⟩ := layerSpec L (.inl rfl)
  --> Λ0 Λ1 : ℝ;  p1 : 0 < Λ1;  p0 : Λ1 ≤ 0.33 * Λ0;  hf : Λ0 ≤ rexp (228e-5 * ↑L.area)
  --> ev : ∀ (ψ : Layer L → ℝ) (μ : ℝ), ψ ≠ 0 → Sector 1 ψ → layerT ψ = μ • ψ → μ = Λ0 ∨ μ ≤ 0.10132 * Λ0
  --> od : ∀ (ψ : Layer L → ℝ) (μ : ℝ), ψ ≠ 0 → Sector (-1) ψ → layerT ψ = μ • ψ → μ = Λ1 ∨ μ ≤ 1 * Λ0
  have key (p : ℝ) (hp : p = 1 ∨ p = -1) : letI φ := ψ + p • flp ψ
      0 ≤ gram n φ φ ∧ gram (n + k) φ φ ≤ gram n φ φ * exp (0.00228 * (L.area : ℝ)) ^ k := by
    obtain ⟨N, w, Λ, hΛ, hm⟩ := moments (p := p) (ψ := ψ + p • flp ψ)
      ⟨fun y σ => by simp [flp, h, h y fun x => !σ x], fun σ => by rcases hp with rfl | rfl <;> simp [flp, add_comm]⟩
    --> N : ℕ;  w Λ : Fin N → ℝ;  hΛ : ∀ (i : Fin N), Eig L p (Λ i)
    --> hm : ∀ (n : ℕ), ∑ σ, (ψ + p • flp ψ) σ * (linT ^ n) (ψ + p • flp ψ) σ / layerW tt σ = ∑ i, w i ^ 2 * Λ i ^ n
    simp only [gram, hm]
    --> ⊢ 0 ≤ ∑ i, w i ^ 2 * Λ i ^ n ∧ ∑ i, w i ^ 2 * Λ i ^ (n + k) ≤ (∑ i, w i ^ 2 * Λ i ^ n) * rexp (228e-5 * ↑L.area) ^ k
    refine ⟨sum_nonneg fun i _ => mul_nonneg (sq_nonneg _) (pow_nonneg (hΛ i).nonneg _), ?_⟩
    --> ⊢ ∑ i, w i ^ 2 * Λ i ^ (n + k) ≤ (∑ i, w i ^ 2 * Λ i ^ n) * rexp (228e-5 * ↑L.area) ^ k
    simp only [sum_mul, pow_add, mul_assoc]
    --> ⊢ ∑ x, w x ^ 2 * (Λ x ^ n * Λ x ^ k) ≤ ∑ x, w x ^ 2 * (Λ x ^ n * rexp (228e-5 * ↑L.area) ^ k)
    gcongr with i
    --> i : Fin N;  a✝ : i ∈ univ  ⊢ 0 ≤ Λ i ^ n
    · exact pow_nonneg (hΛ i).nonneg _
    --> i : Fin N;  a✝ : i ∈ univ  ⊢ 0 ≤ Λ i
    · exact (hΛ i).nonneg
    --> i : Fin N;  a✝ : i ∈ univ  ⊢ Λ i ≤ rexp (228e-5 * ↑L.area)
    obtain ⟨φ, h0, hs, he⟩ := hΛ i
    --> φ : Layer L → ℝ;  h0 : φ ≠ 0;  hs : Sector p φ;  he : linT φ = Λ i • φ
    rcases hp with rfl | rfl
    --> hΛ : ∀ (i : Fin N), Eig L 1 (Λ i)
    --> hm : ∀ (n : ℕ), ∑ σ, (ψ + 1 • flp ψ) σ * (linT ^ n) (ψ + 1 • flp ψ) σ / layerW tt σ = ∑ i, w i ^ 2 * Λ i ^ n
    --> hs : Sector 1 φ
    · rcases ev φ _ h0 hs he with e | e <;> linarith only [e, p0, p1, hf]
    --> hΛ : ∀ (i : Fin N), Eig L (-1) (Λ i)
    --> hm : ∀ (n : ℕ), ∑ σ, (ψ + -1 • flp ψ) σ * (linT ^ n) (ψ + -1 • flp ψ) σ / layerW tt σ = ∑ i, w i ^ 2 * Λ i ^ n
    --> hs : Sector (-1) φ
    · rcases od φ _ h0 hs he with e | e <;> linarith only [e, p0, p1, hf]
  have e := key 1 (.inl rfl)
  --> e : 0 ≤ gram n (ψ + 1 • flp ψ) (ψ + 1 • flp ψ) ∧ gram (n + k) (ψ + 1 • flp ψ) (ψ + 1 • flp ψ) ≤ gram n (ψ + 1 • flp ψ) (ψ + 1 • flp ψ) * rexp (228e-5 * ↑L.area) ^ k
  have o := key (-1) (.inr rfl)
  --> o : 0 ≤ gram n (ψ + -1 • flp ψ) (ψ + -1 • flp ψ) ∧ gram (n + k) (ψ + -1 • flp ψ) (ψ + -1 • flp ψ) ≤ gram n (ψ + -1 • flp ψ) (ψ + -1 • flp ψ) * rexp (228e-5 * ↑L.area) ^ k
  simp only [gram_lin, gram_flp, flp_flp] at e o
  --> e : 0 ≤ gram n ψ ψ + 2 * 1 * gram n ψ (flp ψ) + 1 ^ 2 * gram n ψ ψ ∧ gram (n + k) ψ ψ + 2 * 1 * gram (n + k) ψ (flp ψ) + 1 ^ 2 * gram (n + k) ψ ψ ≤ (gram n ψ ψ + 2 * 1 * gram n ψ (flp ψ) + 1 ^ 2 * gram n ψ ψ) * rexp (228e-5 * ↑L.area) ^ k
  --> o : 0 ≤ gram n ψ ψ + 2 * -1 * gram n ψ (flp ψ) + (-1) ^ 2 * gram n ψ ψ ∧ gram (n + k) ψ ψ + 2 * -1 * gram (n + k) ψ (flp ψ) + (-1) ^ 2 * gram (n + k) ψ ψ ≤ (gram n ψ ψ + 2 * -1 * gram n ψ (flp ψ) + (-1) ^ 2 * gram n ψ ψ) * rexp (228e-5 * ↑L.area) ^ k
  exact ⟨by linarith only [e.1, o.1], by linarith only [e.2, o.2]⟩

lemma mel_growth {m n : ℕ} {x : ℝ} (h : mel L a a m ≤ exp ((L.area : ℝ) * x)) (hn : m ≤ n) :
    mel L a a n ≤ exp ((L.area : ℝ) * (x + 0.00228 * (n - m : ℕ))) := by
  obtain ⟨k, rfl⟩ := Nat.exists_eq_add_of_le hn
  --> k : ℕ;  hn : m ≤ m + k  ⊢ mel L a a (m + k) ≤ rexp (↑L.area * (x + 228e-5 * ↑(m + k - m)))
  refine (div_le_div_of_nonneg_right (gram_growth a.psi_shift m k).2 (by positivity)).trans ?_
  --> ⊢ gram m a.psi a.psi * rexp (228e-5 * ↑L.area) ^ k / 2 ^ Fintype.card (Tor L) ≤ …
  grw [mul_div_right_comm, ← mel, h, ← exp_nat_mul, ← exp_add, Nat.add_sub_cancel_left]
  --> ⊢ rexp (↑L.area * x + ↑k * (228e-5 * ↑L.area)) ≤ rexp (↑L.area * (x + 228e-5 * ↑k))
  exact exp_le_exp.2 (by linarith)

lemma mel_cauchy {n : ℕ} {x y : ℝ} (ha : mel L a a n ≤ exp x) (hb : mel L b b n ≤ exp y) :
    mel L a b n ≤ exp ((x + y) / 2) := by
  obtain ⟨z, rfl⟩ : ∃ z, x = y + z + z := ⟨(x - y) / 2, by ring⟩
  --> ⊢ mel L a b n ≤ rexp ((y + z + z + y) / 2)
  have h := (gram_growth (L := L) (ψ := a.psi + (-exp z) • b.psi) (by simp [Atom.psi_shift]) n 0).1
  --> h : 0 ≤ gram n (a.psi + -rexp z • b.psi) (a.psi + -rexp z • b.psi)
  simp only [gram_lin, mel_eq.1 rfl, mul_left_comm _ ((2 : ℝ) ^ _), ← mul_add] at h
  --> h : 0 ≤ 2 ^ Fintype.card (Tor L) * (mel L a a n + 2 * -rexp z * mel L a b n + (-rexp z) ^ 2 * mel L b b n)
  replace h := nonneg_of_mul_nonneg_right h (by positivity)
  --> h : 0 ≤ mel L a a n + 2 * -rexp z * mel L a b n + (-rexp z) ^ 2 * mel L b b n
  rw [show (y + z + z + y) / 2 = y + z by ring]
  --> ⊢ mel L a b n ≤ rexp (y + z)
  simp only [exp_add] at ha ⊢
  --> ha : mel L a a n ≤ rexp y * rexp z * rexp z  ⊢ mel L a b n ≤ rexp y * rexp z
  exact le_of_mul_le_mul_left (by linarith only [h, ha, mul_le_mul_of_nonneg_left hb (sq_nonneg (exp z))]) (exp_pos z)

end Ising.Top
end

section -- Top.Runs
/-! The runs of runs.inc are slabs. They are mixing, and `runPrior` bounds their free energies. -/

namespace Ising.Top
open Finset Real Numerics
noncomputable section

def atom (a : ℕ) : Atom := ⟨atomQ a, atomD a, atomW a, atomU a, atomR a⟩

def run (r : ℕ) : Atom := ⟨runQ r, runD r, runW r, fun s => atomU (runA r) (s % atomQ (runA r)), runR r⟩

lemma tanhBeta_eq : tanhBeta = tt := by rw [tanhBeta, tt, Real.tanh_eq]; /-> ⊢ (rexp 0.15 - rexp (-0.15)) / (rexp 0.15 + rexp (-0.15)) = (rexp (3 / 20) - rexp (-(3 / 20))) / (rexp (3 / 20) + rexp (-(3 / 20))) -/ norm_num

lemma spin_eq : spin = ⟨2, 2, fun _ => 0.5, spinU, spinR⟩ := by rw [spin, ← tanhBeta_eq]; /-> ⊢ { q := 2, D := 2, w := fun x => 0.5, u := fun s => if s = 0 then 1 else -1, R := fun s i => if i = 0 then 1 else √tanhBeta * if s = 0 then 1 else -1 } = … -/ rfl

lemma stack_eq (b k : ℕ) : spin.join^[k] (atom b) = ⟨2 ^ k * atomQ b, 2 ^ k * atomD b, stackW b k, stackU b k, stackR b k⟩ := by
  induction k with
  --> ⊢ spin.join^[0] (atom b) = { q := 2 ^ 0 * atomQ b, D := 2 ^ 0 * atomD b, w := stackW b 0, u := stackU b 0, R := stackR b 0 }
  | zero => simp [atom, funext_iff, stackW.eq_1 b 0, stackR.eq_1 b 0, stackU]
  | succ k ih =>
    --> ih : spin.join^[k] (atom b) = { q := 2 ^ k * atomQ b, D := 2 ^ k * atomD b, w := stackW b k, u := stackU b k, R := stackR b k }
    --> ⊢ spin.join^[k + 1] (atom b) = { q := 2 ^ (k + 1) * atomQ b, D := 2 ^ (k + 1) * atomD b, w := stackW b (k + 1), u := stackU b (k + 1), R := stackR b (k + 1) }
    rw [Function.iterate_succ_apply', ih, spin_eq, Atom.join, ← tanhBeta_eq, pow_succ', mul_assoc, mul_assoc]
    simp only [Atom.mk.injEq, funext_iff, stackW.eq_1 b (k + 1), stackR.eq_1 b (k + 1), stackU.eq_1 b (k + 1), k.succ_ne_zero,
      if_false, Nat.add_sub_cancel, implies_true, and_self]

lemma run_eq {r : ℕ} (g : runGlue r = 0) : run r = slab (atom (runA r)) (atom (runB r)) (runK r) := by
  unfold run runQ runD runW runR
  simp only [g, if_true, slab, stack_eq]
  rw [Atom.join, ← tanhBeta_eq]; rfl

lemma of_flag {P : Prop} [Decidable P] (h : (if P then 1 else 0 : ℕ) = 1) : P := by simpa using h

lemma ising_pos (x y : ℕ) : 0 < 1 + tanhBeta * (spinU x * spinU y) := by
  rw [tanhBeta_eq, spinU, spinU]
  --> ⊢ 0 < 1 + tt * ((if x = 0 then 1 else -1) * if y = 0 then 1 else -1)
  split_ifs <;> linarith only [A.tt_bounds.1, A.tt_bounds.2]

lemma stack_V (a : Atom) (k s x : ℕ) : (spin.join^[k] a).V s x
    = (∏ b ∈ range k, (1 + tanhBeta * (spinU (s / 2 ^ b % 2) * spinU (x / 2 ^ b % 2)))) * a.V (s / 2 ^ k) (x / 2 ^ k) := by
  induction k generalizing s x with
  --> ⊢ (spin.join^[0] a).V s x = (∏ b ∈ range 0, …) * a.V (s / 2 ^ 0) (x / 2 ^ 0)
  | zero => simp
  | succ k ih =>
    --> ih : ∀ (s x : ℕ), (spin.join^[k] a).V s x = (∏ b ∈ range k, (1 + tanhBeta * (spinU (s / 2 ^ b % 2) * spinU (x / 2 ^ b % 2)))) * a.V (s / 2 ^ k) (x / 2 ^ k)
    --> ⊢ (spin.join^[k + 1] a).V s x = (∏ b ∈ range (k + 1), …) * a.V (s / 2 ^ (k + 1)) (x / 2 ^ (k + 1))
    rw [Function.iterate_succ_apply', join_V, ih, prod_range_succ', mul_left_comm, mul_assoc, spin_V, spin_eq]
    simp only [pow_succ', Nat.div_div_eq_div_mul, pow_zero, Nat.div_one, tanhBeta_eq]

/-- The exact bond weight, which `(run r).V` only approximates if the run is glued. -/
def exactV (r s x : ℕ) : ℝ := ∏ b ∈ range (mixBlocks r), blockV r b (blockDigit r b s) (blockDigit r b x)

def runZ (L : Shape) (r : ℕ) : ℝ := mel L (atom (runA r)) (atom (runB r)) (runMoment r)

def model (r : ℕ) : Mix.Model := ⟨mixLayers r, mixBlocks r, mixOff r, mixWidth r, mixW r, mixV r⟩

variable {r s x : ℕ}

lemma run_V (g : runGlue r = 0) : (run r).V s x = exactV r s x := by
  rw [run_eq g, slab, join_V, stack_V, exactV, mixBlocks, prod_range_succ', prod_range_succ, mul_comm]
  refine congrArg₂ _ (congrArg₂ _ (prod_congr rfl fun b hb => ?_) ?_) ?_
  --> b : ℕ;  hb : b ∈ range (runK r)
  --> ⊢ 1 + tanhBeta * (spinU (s / (atom (runA r)).q / 2 ^ b % 2) * spinU (x / (atom (runA r)).q / 2 ^ b % 2)) = blockV r (b + 1) (blockDigit r (b + 1) s) (blockDigit r (b + 1) x)
  · simp [blockV, blockDigit, atom, mem_range.1 hb]
  --> ⊢ (atom (runB r)).V (s / (atom (runA r)).q / 2 ^ runK r) (x / (atom (runA r)).q / 2 ^ runK r) = blockV r (runK r + 1) (blockDigit r (runK r + 1) s) (blockDigit r (runK r + 1) x)
  all_goals simp [blockV, blockDigit, atom, Atom.V, g]

section
variable (h : runOk r = 1)
include h

lemma run_checked : (model r).Checked (mixU r) (mixK r) (mixRho r) := (of_flag (of_flag h).2.1 :)

lemma state_lt (x : Fin (2 ^ mixLayers r)) : mixState r x < runQ r := ((of_flag (of_flag h).1).2.2.1 x x.2).1

lemma share_pos (hs : s < runQ r) : 0 < mixShare r s := (of_flag (of_flag h).1).1 s hs

lemma state_onto (hs : s < runQ r) : ∃ x : Fin (2 ^ mixLayers r), mixState r x = s := by
  obtain ⟨x, hx, e⟩ := exists_ne_zero_of_sum_ne_zero (share_pos h hs).ne'
  --> x : ℕ;  hx : x ∈ range (2 ^ mixLayers r);  e : (if mixState r x = s then 1 else 0) ≠ 0
  exact ⟨⟨x, mem_range.1 hx⟩, (ite_ne_right_iff.1 e).1⟩

lemma state_bond (x y : Fin (2 ^ mixLayers r)) : exactV r (mixState r x) (mixState r y) = (model r).bond x y := by
  obtain ⟨-, h8, e, -⟩ := of_flag (of_flag h).1
  --> h8 : mixBlocks r < 8
  --> e : ∀ x < 2 ^ mixLayers r, mixState r x < runQ r ∧ ∀ b < mixBlocks r % 8, blockDigit r b (mixState r x) = mixCode r b (x / 2 ^ mixOff r b % 2 ^ mixWidth r b)
  rw [Nat.mod_eq_of_lt h8] at e
  --> e : ∀ x < 2 ^ mixLayers r, mixState r x < runQ r ∧ ∀ b < mixBlocks r, …
  refine prod_congr rfl fun b hb => ?_
  --> b : ℕ;  hb : b ∈ range (model r).nb
  --> ⊢ blockV r b (blockDigit r b (mixState r ↑x)) (blockDigit r b (mixState r ↑y)) = (model r).V b ((model r).field b ↑x) ((model r).field b ↑y)
  rw [(e x x.2).2 b (mem_range.1 hb), (e y y.2).2 b (mem_range.1 hb)]; /-> ⊢ blockV r b (mixCode r b (↑x / 2 ^ mixOff r b % 2 ^ mixWidth r b)) (mixCode r b (↑y / 2 ^ mixOff r b % 2 ^ mixWidth r b)) = … -/ rfl

theorem runQ_pos : 0 < runQ r := Nat.zero_lt_of_lt (state_lt h 0)

theorem runW_pos (s : ℕ) (hs : s < runQ r) : 0 < runW r s := by
  obtain ⟨x, rfl⟩ := state_onto h hs
  --> x : Fin (2 ^ mixLayers r);  hs : mixState r ↑x < runQ r  ⊢ 0 < runW r (mixState r ↑x)
  exact (div_pos_iff_of_pos_right (Nat.cast_pos.2 (share_pos h hs))).1 ((run_checked h).w_pos x.2)

lemma exactV_pos (s x : Fin (runQ r)) : 0 < exactV r s x := by
  obtain ⟨a, ha⟩ := state_onto h s.2
  --> a : Fin (2 ^ mixLayers r);  ha : mixState r ↑a = ↑s
  obtain ⟨b, hb⟩ := state_onto h x.2
  --> b : Fin (2 ^ mixLayers r);  hb : mixState r ↑b = ↑x
  rw [← ha, ← hb, state_bond h]
  --> ⊢ 0 < (model r).bond ↑a ↑b
  exact (run_checked h).bond_pos ..

lemma run_near (s x : Fin (runQ r)) : 0 < (run r).V s x ∧ |log ((run r).V s x) - log (exactV r s x)| ≤ 0.1 ^ 30 := by
  rcases (of_flag (of_flag h).1).2.2.2 with g | ⟨k, -, -, e⟩
  --> g : runGlue r = 0
  · rw [run_V g, sub_self, abs_zero]
    --> ⊢ 0 < exactV r ↑s ↑x ∧ 0 ≤ 0.1 ^ 30
    exact ⟨exactV_pos h s x, by positivity⟩
  --> k : runK r = 0;  e : ∀ s < runQ r * runQ r, glueNear r (s % runQ r) (s / runQ r) = 1
  replace e := e (s + runQ r * x) (finProdFinEquiv (x, s)).2
  --> e : glueNear r ((↑s + runQ r * ↑x) % runQ r) ((↑s + runQ r * ↑x) / runQ r) = 1
  rw [Nat.add_mul_mod_self_left, Nat.mod_eq_of_lt s.2, Nat.add_mul_div_left _ _ s.pos, Nat.div_eq_of_lt s.2, zero_add] at e
  --> e : glueNear r ↑s ↑x = 1
  rw [exactV, mixBlocks, k, prod_range_succ, prod_range_one]
  --> ⊢ 0 < (run r).V ↑s ↑x ∧ |log ((run r).V ↑s ↑x) - log (blockV r 0 (blockDigit r 0 ↑s) (blockDigit r 0 ↑x) * blockV r 1 (blockDigit r 1 ↑s) (blockDigit r 1 ↑x))| ≤ 0.1 ^ 30
  exact (of_flag e :)

theorem runV_pos (s : ℕ) (hs : s < runQ r) (x : ℕ) (hx : x < runQ r) : 0 < ∑ i ∈ range (runD r), runR r s i * runR r x i :=
  (run_near h ⟨s, hs⟩ ⟨x, hx⟩).1

lemma run_tame : Mix.Tame (fun s : Fin (runQ r) => runW r s) (fun s x => ∑ i ∈ range (runD r), runR r s i * runR r x i)
    (fun k l : Fin (mixLayers r) => (model r).c0 k l) fun k l => (model r).c1 k l := by
  refine (run_checked h).tame (fun x => ⟨_, state_lt h x⟩) (fun s => ?_)
    fun x y => state_bond h x y ▸ (run_near h ⟨_, state_lt h x⟩ ⟨_, state_lt h y⟩).imp_right (·.trans (by norm_num))
  --> s : Fin (runQ r)  ⊢ runW r ↑s = ∑ x with ⟨mixState r ↑x, ⋯⟩ = s, (model r).w ↑x
  rw [sum_congr rfl (g := fun _ => runW r s / mixShare r s) fun x hx => by rw [← (mem_filter.1 hx).2]; rfl, sum_const,
    nsmul_eq_mul, card_filter]
  --> ⊢ runW r ↑s = ↑(∑ i, if ⟨mixState r ↑i, ⋯⟩ = s then 1 else 0) * (runW r ↑s / ↑(mixShare r ↑s))
  refine (mul_div_cancel₀ _ (Nat.cast_pos.2 (share_pos h s.2)).ne').symm.trans (congrArg₂ _ (congrArg _ ?_) rfl)
  --> ⊢ mixShare r ↑s = ∑ i, if ⟨mixState r ↑i, ⋯⟩ = s then 1 else 0
  simp only [mixShare, sum_range, Fin.ext_iff]
  --> ⊢ (∑ i, if mixState r ↑i = ↑s then 1 else 0) = ∑ x, if mixState r ↑x = ↑s then 1 else 0
  exact sum_congr rfl fun _ _ => rfl

theorem run_mixing : Mixing (fun s : Fin (runQ r) => runW r s) (fun s x => ∑ i ∈ range (runD r), runR r s i * runR r x i)
    (mixK r) (mixRho r) := (run_tame h).mixing (run_checked h).test

lemma run_double {Γ : Type} [AddCommGroup Γ] [Plane Γ] [Fintype Γ] [DecidableEq Γ] (g : ℕ) {p q s : ℕ} [NeZero p] [NeZero q]
    {φ : ZMod p →+ Γ} (ch : Mix.Chart φ q s) (s2 : p ∣ 2 * s) (e : windP g = p ∧ windQ g = q ∧ (if g = 0 then topHalf else 0) = s)
    (W1 : windSum r g ≤ 0.01) : letI w (s : Fin (runQ r)) := runW r s; letI V (s x : Fin (runQ r)) := (run r).V s x
    |2 * log (Mix.planeZ Γ w V) - log (torusZ w V p (2 * q))| ≤ 1.01 * windSum r g := by
  obtain ⟨rfl, rfl, rfl⟩ := e
  --> φ : ZMod (windP g) →+ Γ;  s2 : windP g ∣ 2 * if g = 0 then topHalf else 0
  --> ch : Mix.Chart φ (windQ g) (if g = 0 then topHalf else 0)
  --> ⊢ |… - log (torusZ (fun s => runW r ↑s) (fun s x => (run r).V ↑s ↑x) (windP g) (2 * windQ g))| ≤ 1.01 * windSum r g
  refine (run_tame h).winding (run_checked h).test (run_checked h).rho_lt (ν := windNu r) rfl (a := (windAmp r ·))
    (X := (windSeries r · · ·)) (fun k => ?_) ch s2 (N := windWalks g) Mix.walks_prod (M := windLong r % 320) (n := 320) (Nat.mod_lt _ (by norm_num))
    (by rw [windSum, sum_range]) W1
  --> k : Fin (mixLayers r)
  --> ⊢ Mix.Series (fun k l => (model r).c0 ↑k ↑l) (fun k l => (model r).c1 ↑k ↑l) (fun x => mixU r ↑x) (windNu r) (windLong r % 320) k (windAmp r ↑k) fun x2 x3 => windSeries r (↑k) x2 ↑x3
  obtain ⟨a, b⟩ := of_flag ((of_flag h).2.2.2.2.1 k k.2)
  --> a : 0 ≤ windAmp r ↑k
  refine ⟨a, funext fun _ => if_pos (Nat.succ_pos _), fun l m hm => (b l l.2 m hm).imp_right fun e => ?_, fun m hm => funext fun l => if_neg hm.not_gt⟩
  --> l : Fin (mixLayers r);  m : ℕ;  hm : m < windLong r % 320 + 1
  --> e : (if m = 0 ∧ ↑l = ↑k then 4.17 else 0) ≤ (fun m l => windSeries r (↑k) m l) (m + 1) ↑l - ∑ i ∈ range (mixLayers r), (mixFlow (mixC0 r (↑l) i) (mixC0 r i ↑l) ((fun m l => windSeries r (↑k) m l) (m + 1) ↑l) ((fun m l => windSeries r (↑k) m l) (m + 1) i) + mixFlow (mixC1 r (↑l) i) (mixC1 r i ↑l) (4 * (fun m l => windSeries r (↑k) m l) (m + 1) ↑l) ((fun m l => windSeries r (↑k) m l) m i))
  --> ⊢ (if m = 0 ∧ l = k then 4.17 else 0) ≤ Mix.hess (fun k l => (model r).c0 ↑k ↑l) (fun k l => (model r).c1 ↑k ↑l) (fun x3 => windSeries r (↑k) (m + 1) ↑x3) (fun x3 => windSeries r (↑k) m ↑x3) l
  simp only [Fin.val_inj, sum_range] at e
  --> e : (if m = 0 ∧ l = k then 4.17 else 0) ≤ windSeries r (↑k) (m + 1) ↑l - ∑ i, (mixFlow (mixC0 r ↑l ↑i) (mixC0 r ↑i ↑l) (windSeries r (↑k) (m + 1) ↑l) (windSeries r (↑k) (m + 1) ↑i) + mixFlow (mixC1 r ↑l ↑i) (mixC1 r ↑i ↑l) (4 * windSeries r (↑k) (m + 1) ↑l) (windSeries r (↑k) m ↑i))
  exact e

variable (L : Shape)

lemma runZ_eq : runZ L r = Mix.planeZ (Tor L) (fun s : Fin (runQ r) => runW r s) fun s x => exactV r s x := by
  rw [runZ, runMoment]
  --> ⊢ mel L (atom (runA r)) (atom (runB r)) (if runGlue r = 0 then runK r + 1 else 0) = …
  split_ifs with g
  --> g : runGlue r = 0  ⊢ mel L (atom (runA r)) (atom (runB r)) (runK r + 1) = …
  · simp only [mel_succ, ← run_eq g, ← run_V g]; /-> ⊢ (run r).Z L = Mix.planeZ (Tor L) (fun s => runW r ↑s) fun s x => (run r).V ↑s ↑x -/ rfl
  --> g : ¬runGlue r = 0
  --> ⊢ mel L (atom (runA r)) (atom (runB r)) 0 = Mix.planeZ (Tor L) (fun s => runW r ↑s) fun s x => exactV r ↑s ↑x
  obtain ⟨k, a, b, -⟩ := (of_flag (of_flag h).1).2.2.2.resolve_left g
  --> k : runK r = 0;  a : glueAtom (runA r) = 1;  b : glueAtom (runB r) = 1
  rw [mel_zero (a := atom _) (b := atom _) (of_flag a).2 (of_flag b).2 (of_flag b).1, runQ, if_neg g]
  refine congrArg₂ (Mix.planeZ _) (funext fun s => (if_neg g).symm) (funext₂ fun s x => ?_)
  --> s x : Fin ((atom (runA r)).q * ((atom (runB r)).q / 2))
  --> ⊢ (atom (runA r)).V (↑s % (atom (runA r)).q) (↑x % (atom (runA r)).q) * (atom (runB r)).V ((fun s => s % (atom (runA r)).q % 2 + 2 * (s / (atom (runA r)).q)) ↑s) ((fun s => s % (atom (runA r)).q % 2 + 2 * (s / (atom (runA r)).q)) ↑x) / (1 + tt * (spin.u (↑s % (atom (runA r)).q % 2) * spin.u (↑x % (atom (runA r)).q % 2))) = exactV r ↑s ↑x
  simp only [exactV, mixBlocks, k, prod_range_succ, prod_range_zero, one_mul, blockV, blockDigit, g, glueState, ne_eq, if_true, if_false,
    not_true, false_and, and_false, Nat.le_zero, one_ne_zero, Nat.add_mul_mod_self_left, Nat.mod_mod, div_mul_div_comm,
    mul_self_sqrt (ising_pos _ _).le, ← tanhBeta_eq]
  rfl

theorem runZ_bounds (hL : topHalf = L.half ∧ topSide = L.side) : exp (topArea * (run r).f - runWinding r 0) ≤ runZ L r ∧
    runZ L r ≤ exp (topArea * (run r).f + runWinding r 1) := by
  have c := run_checked h
  --> c : (model r).Checked (mixU r) (mixK r) (mixRho r)
  obtain ⟨-, -, -, -, -, W0, W1⟩ := of_flag h
  --> W0 : windSum r 0 ≤ 1e-2;  W1 : windSum r 1 ≤ 1e-2
  obtain ⟨φ, ch⟩ := Mix.chart_tor L
  --> φ : ZMod (2 * L.half) →+ Tor L;  ch : Mix.Chart φ L.side L.half
  replace W0 := abs_le.1 (run_double h 0 ch dvd_rfl (by simp [windP, windQ, hL]) W0)
  --> W0 : -(1.01 * windSum r 0) ≤ 2 * log (Mix.planeZ (Tor L) (fun s => runW r ↑s) fun s x => (run r).V ↑s ↑x) - log (torusZ (fun s => runW r ↑s) (fun s x => (run r).V ↑s ↑x) (2 * L.half) (2 * L.side)) ∧ 2 * log (Mix.planeZ (Tor L) (fun s => runW r ↑s) fun s x => (run r).V ↑s ↑x) - log (torusZ (fun s => runW r ↑s) (fun s x => (run r).V ↑s ↑x) (2 * L.half) (2 * L.side)) ≤ 1.01 * windSum r 0
  replace W1 := abs_le.1 (run_double h 1 (p := 2 * L.side) (q := 2 * L.half) Mix.chart_prod (dvd_zero _) (by simp [windP, windQ, hL]) W1)
  have w0 (s : Fin (runQ r)) := runW_pos h s s.2
  --> w0 : ∀ (s : Fin (runQ r)), 0 < runW r ↑s
  have V0 (s x) := (run_near h s x).1
  --> V0 : ∀ (s x : Fin (runQ r)), 0 < (run r).V ↑s ↑x
  have lo := planeZ_near (L := L) w0 V0 (exactV_pos h) fun s x => (run_near h s x).2
  --> lo : (Mix.planeZ (Tor L) (fun s => runW r ↑s) fun s s' => (run r).V ↑s ↑s') ≤ rexp (↑L.area * (2 * 0.1 ^ 30)) * Mix.planeZ (Tor L) (fun s => runW r ↑s) fun s s' => exactV r ↑s ↑s'
  have up := planeZ_near (L := L) w0 (exactV_pos h) V0 fun s x => (abs_sub_comm ..).trans_le (run_near h s x).2
  --> up : (Mix.planeZ (Tor L) (fun s => runW r ↑s) fun s s' => exactV r ↑s ↑s') ≤ rexp (↑L.area * (2 * 0.1 ^ 30)) * Mix.planeZ (Tor L) (fun s => runW r ↑s) fun s s' => (run r).V ↑s ↑s'
  obtain ⟨m, ew, eV⟩ : ∃ m : Ctm.Model (Fin (runQ r)) (Fin (runD r)), (fun s : Fin _ => runW r s) = m.w ∧
      (fun s x : Fin _ => (run r).V s x) = m.V := ⟨Ctm.model (runQ_pos h) (runW_pos h) (runV_pos h), rfl, Ctm.model_V ..⟩
  --> m : Ctm.Model (Fin (runQ r)) (Fin (runD r));  ew : (fun s => runW r ↑s) = m.w
  --> eV : (fun s x => (run r).V ↑s ↑x) = m.V
  have mix : m.Mix _ _ := ⟨ew ▸ eV ▸ run_mixing h, c.K_pos, c.rho_pos, c.rho_lt⟩
  --> mix : m.Mix (mixK r) (mixRho r)
  have : Nonempty _ := ⟨m.s0⟩
  --> this : Nonempty (Fin (runQ r))
  rw [← runZ_eq h] at lo up
  --> lo : … ≤ rexp (↑L.area * (2 * 0.1 ^ 30)) * runZ L r;  up : runZ L r ≤ …
  rw [ew, eV] at W0 W1 lo up
  --> up : runZ L r ≤ rexp (↑L.area * (2 * 0.1 ^ 30)) * Mix.planeZ (Tor L) m.w m.V
  --> lo : Mix.planeZ (Tor L) m.w m.V ≤ rexp (↑L.area * (2 * 0.1 ^ 30)) * runZ L r
  --> W1 : -(1.01 * windSum r 1) ≤ 2 * log (Mix.planeZ (ZMod (2 * L.side) × ZMod (2 * L.half)) m.w m.V) - log (torusZ m.w m.V (2 * L.side) (2 * (2 * L.half))) ∧ 2 * log (Mix.planeZ (ZMod (2 * L.side) × ZMod (2 * L.half)) m.w m.V) - log (torusZ m.w m.V (2 * L.side) (2 * (2 * L.half))) ≤ 1.01 * windSum r 1
  --> W0 : -(1.01 * windSum r 0) ≤ 2 * log (Mix.planeZ (Tor L) m.w m.V) - log (torusZ m.w m.V (2 * L.half) (2 * L.side)) ∧ 2 * log (Mix.planeZ (Tor L) m.w m.V) - log (torusZ m.w m.V (2 * L.half) (2 * L.side)) ≤ 1.01 * windSum r 0
  obtain ⟨z, hz⟩ : ∃ z, exp z = Mix.planeZ (Tor L) m.w m.V := ⟨_, exp_log
    (sum_pos (fun _ _ => prod_pos fun _ _ => mul_pos (m.w_pos _) (mul_pos (m.V_pos ..) (m.V_pos ..))) univ_nonempty)⟩
  rw [← hz] at lo up W0
  --> W0 : -(1.01 * windSum r 0) ≤ 2 * log (rexp z) - … ∧ 2 * log (rexp z) - … ≤ 1.01 * windSum r 0
  --> up : runZ L r ≤ rexp (↑L.area * (2 * 0.1 ^ 30)) * rexp z
  --> lo : rexp z ≤ rexp (↑L.area * (2 * 0.1 ^ 30)) * runZ L r
  rw [log_exp] at W0
  --> W0 : -(1.01 * windSum r 0) ≤ 2 * z - … ∧ 2 * z - … ≤ 1.01 * windSum r 0
  rw [← Mix.torusZ_plane, m.Z_comm] at W1
  --> W1 : -(1.01 * windSum r 1) ≤ 2 * log (torusZ m.w m.V (2 * L.half) (2 * L.side)) - … ∧ 2 * log (torusZ m.w m.V (2 * L.half) (2 * L.side)) - … ≤ 1.01 * windSum r 1
  have h1 := m.f_le_Z (2 * L.half) (2 * L.side)
  --> h1 : ↑(2 * L.half) * ↑(2 * L.side) * m.f ≤ log (torusZ m.w m.V (2 * L.half) (2 * L.side))
  have h2 := mix.Z_le (2 * L.side) (2 * (2 * L.half))
  --> h2 : log (torusZ m.w m.V (2 * L.side) (2 * (2 * L.half))) ≤ ↑(2 * (2 * L.half)) * m.Λ (2 * L.side) + ↑(2 * L.side) * (mixK r * mixRho r ^ (2 * (2 * L.half)) * (1 + mixRho r ^ (2 * (2 * L.half))) / 2)
  grw [mix.Λ_le (2 * L.side)] at h2
  --> h2 : … ≤ ↑(2 * (2 * L.half)) * (↑(2 * L.side) * m.f + mixK r * mixRho r ^ (2 * L.side) * (1 + mixRho r ^ (2 * L.side)) / 2) + …
  refine ⟨le_of_mul_le_mul_left (le_trans ?_ lo) (exp_pos _), up.trans ?_⟩ <;>
    simp only [← exp_add, exp_le_exp, show (run r).f = m.f from congrArg₂ freeEnergy ew eV, runWinding, ctmWind, topArea, hL,
      Shape.area, Nat.cast_mul, Nat.cast_ofNat, if_true, zero_ne_one, if_false] at h1 h2 ⊢
  --> h1 : 2 * ↑L.half * (2 * ↑L.side) * m.f ≤ log (torusZ m.w m.V (2 * L.half) (2 * L.side))
  --> h2 : … ≤ 2 * (2 * ↑L.half) * (2 * ↑L.side * m.f + …) + 2 * ↑L.side * …
  --> ⊢ 2 * ↑L.half * ↑L.side * (2 * 0.1 ^ 30) + (2 * ↑L.half * ↑L.side * m.f - (2 * ↑L.half * ↑L.side * (2 * 0.1 ^ 30) + 0.505 * windSum r 0 + 0)) ≤ z
  · linear_combination (h1 + W0.1) / 2
  --> h1 : 2 * ↑L.half * (2 * ↑L.side) * m.f ≤ log (torusZ m.w m.V (2 * L.half) (2 * L.side))
  --> h2 : … ≤ 2 * (2 * ↑L.half) * (2 * ↑L.side * m.f + …) + 2 * ↑L.side * …
  --> ⊢ 2 * ↑L.half * ↑L.side * (2 * 0.1 ^ 30) + z ≤ 2 * ↑L.half * ↑L.side * m.f + (2 * ↑L.half * ↑L.side * (2 * 0.1 ^ 30) + 0.505 * windSum r 0 + (0.2525 * windSum r 1 + ↑L.half * (mixK r * mixRho r ^ (2 * L.side) * (1 + mixRho r ^ (2 * L.side)) / 2) + ↑L.side / 2 * (mixK r * mixRho r ^ (2 * (2 * L.half)) * (1 + mixRho r ^ (2 * (2 * L.half))) / 2)))
  · linear_combination (h2 + W1.2) / 4 + W0.2 / 2

end

lemma top_shape (h : topOk = 1) : ∃ L : Shape, topHalf = L.half ∧ topSide = L.side :=
  have ⟨a, b⟩ := (of_flag h).1
  ⟨⟨topHalf, topSide, Nat.coprime_of_mul_modEq_one topInverse a, b⟩, rfl, rfl⟩

lemma all_runOk (h : topOk = 1) (r : ℕ) (hr : r < runCount) : runOk r = 1 := ((of_flag h).2.2.2.1 r hr).1

theorem run_prior (ok : topOk = 1) (hp : ∀ r < runCount, (run r).f ≤ ctmPrior r) (hr : r < runCount) :
    (run r).f ≤ runPrior r := by
  have h := all_runOk ok
  --> h : ∀ r < runCount, runOk r = 1
  obtain ⟨L, hL⟩ := top_shape ok
  --> L : Shape;  hL : topHalf = L.half ∧ topSide = L.side
  have N0 : (0 : ℝ) < topArea := by rw [topArea, hL.1, hL.2]; /-> ⊢ 0 < ↑(2 * L.half * L.side) -/ exact Nat.cast_pos.2 (NeZero.pos _)
  have side {o a} (e : refOk r (runRef r o) a = 1) : mel L (atom a) (atom a) (runMoment r) ≤ exp (topArea * sidePrior r o) := by
    obtain ⟨hx, e1, e2, e3, e4⟩ := of_flag e
    --> hx : runRef r o < runCount;  e1 : runIsRef (runRef r o) = 1
    --> e2 : runB (runRef r o) = runA (runRef r o);  e3 : runMoment (runRef r o) ≤ runMoment r
    --> e4 : runA (runRef r o) = a ∨ topMirrored (runA (runRef r o)) a = 1
    have N : topArea = L.area := by rw [topArea, hL.1, hL.2]; /-> ⊢ 2 * L.half * L.side = L.area -/ rfl
    rw [N]
    --> ⊢ mel L (atom a) (atom a) (runMoment r) ≤ rexp (↑L.area * sidePrior r o)
    refine mel_growth (le_of_eq_of_le ?_ ((runZ_bounds (h _ hx) L hL).2.trans (exp_le_exp.2 ?_))) e3
    --> ⊢ mel L (atom a) (atom a) (runMoment (runRef r o)) = runZ L (runRef r o)
    · rw [runZ, e2]
      --> ⊢ … = mel L (atom (runA (runRef r o))) (atom (runA (runRef r o))) (runMoment (runRef r o))
      rcases e4 with e4 | e4
      --> e4 : runA (runRef r o) = a
      · rw [e4]
      --> e4 : topMirrored (runA (runRef r o)) a = 1
      · exact Mirror.mel (a := atom _) (b := atom a) (of_flag e4 :) _
    --> ⊢ ↑topArea * (run (runRef r o)).f + runWinding (runRef r o) 1 ≤ ↑L.area * refPrior (runRef r o)
    · grw [refPrior, if_pos e1, ← N, mul_add, mul_div_cancel₀ _ N0.ne', hp _ hx]
  obtain ⟨-, -, a, b, -⟩ := of_flag (h r hr)
  --> a : refOk r (runRef r 0) (runA r) = 1;  b : refOk r (runRef r 1) (runB r) = 1
  have := exp_le_exp.1 ((runZ_bounds (h r hr) L hL).1.trans (mel_cauchy (side a) (side b)))
  --> this : ↑topArea * (run r).f - runWinding r 0 ≤ (↑topArea * sidePrior r 0 + ↑topArea * sidePrior r 1) / 2
  rw [runPrior, ← sub_le_iff_le_add', le_div_iff₀ N0]
  --> ⊢ ((run r).f - (sidePrior r 0 + sidePrior r 1) / 2) * ↑topArea ≤ runWinding r 0
  linarith only [this]

end
end Ising.Top
end

section -- Top.Tests
/-! The assertions of top.inc give the bound. -/

namespace Ising.Top
open Finset Real Probe Numerics

lemma topSerial_eq (d : Chance.Draw) (n : ℕ) : topSerial d n = ∑ r ∈ range n, topExcess d r := by
  induction n with
  --> ⊢ topSerial d 0 = ∑ r ∈ range 0, topExcess d r
  | zero => rw [topSerial]; /-> ⊢ (if 0 = 0 then 0 else topSerial d (0 - 1) + topExcess d (0 - 1)) = ∑ r ∈ range 0, topExcess d r -/ rfl
  --> ih : topSerial d n = ∑ r ∈ range n, topExcess d r
  --> ⊢ topSerial d (n + 1) = ∑ r ∈ range (n + 1), topExcess d r
  | succ n ih => rw [topSerial, if_neg n.succ_ne_zero, Nat.add_sub_cancel, ih, sum_range_succ]

noncomputable def testExcess (t : ℕ) : ℝ :=
  ∑ r ∈ range runCount with runTest r = t, runWeight r * max (runSign r * (run r).f - runSign r * runCentre r) 0

variable (h1 : topOk = 1)
  (h2 : Likely fun d => topSerial d runSerial + topParallel d + topAllow ≤ 31.999)
  (h3 : ∀ r < runCount, Likely (engRun · r < 100) →
    Sound (runAllow r) (runSign r * (run r).f) fun d a => engRun d r < 100 ∧ engRun d r ≤ a)
include h1 h2 h3
variable {L : Shape}

lemma exists_level : ∃ l < 32, ∀ t < 3, [31, l, 31 - l].getD t 0 < 32 ∧ testExcess t ≤ ([31, l, 31 - l].getD t 0 : ℕ) + 1 := by
  obtain ⟨-, ⟨hS, hB⟩, -, hR, -⟩ := of_flag h1
  --> hS : runSerial ≤ runCount;  hB : 0 ≤ topAllow
  --> hR : ∀ r < runCount, runOk r = 1 ∧ 31.999 ≤ runWeight r ∧ runSign r * runCentre r < 99 ∧ runWeight r * runAllow r ≤ topAllow
  have key := excess_le (S := range runCount) (by norm_num) hB (fun r hr => h3 r (mem_range.1 hr))
    (fun r hr => (hR r (mem_range.1 hr)).2) (h2.mono fun d hd => by
      --> d : Chance.Draw;  hd : topSerial d runSerial + topParallel d + topAllow ≤ 31.999
      --> ⊢ ∑ r ∈ range runCount, runWeight r * max (engRun (Chance.part d r) r - runSign r * runCentre r) 0 + topAllow ≤ 31.999
      rw [← Nat.add_sub_cancel' hS, sum_range_add]
      --> ⊢ ∑ x ∈ range runSerial, runWeight x * max (engRun (Chance.part d x) x - runSign x * runCentre x) 0 + ∑ x ∈ range (runCount - runSerial), runWeight (runSerial + x) * max (engRun (Chance.part d (runSerial + x)) (runSerial + x) - runSign (runSerial + x) * runCentre (runSerial + x)) 0 + topAllow ≤ 31.999
      rw [topParallel, sum_comm] at hd
      --> hd : (topSerial d runSerial + ∑ y ∈ range (runCount - runSerial), ∑ x ∈ range 1000, if runLane (runSerial + y) % 1000 = x then topExcess d (runSerial + y) else 0) + topAllow ≤ 31.999
      simpa only [topSerial_eq, topExcess, sum_ite_eq, mem_range, Nat.mod_lt _ (by norm_num : 0 < 1000), if_true] using hd)
  --> key : ∑ r ∈ range runCount, runWeight r * max (runSign r * (run r).f - runSign r * runCentre r) 0 ≤ 31.999
  have p (t) : 0 ≤ testExcess t := sum_nonneg fun r hr =>
    mul_nonneg (le_trans (by norm_num) (hR r (mem_range.1 (mem_filter.1 hr).1)).2.1) (le_max_right ..)
  replace key : ∑ t ∈ range 3, testExcess t ≤ _ := (sum_fiberwise_le_sum_of_sum_fiber_nonneg fun t _ => p t).trans key
  --> key : ∑ t ∈ range 3, testExcess t ≤ 31.999
  simp only [sum_range_succ, sum_range_zero] at key
  --> key : 0 + testExcess 0 + testExcess 1 + testExcess 2 ≤ 31.999
  have l1 := Nat.floor_le (p 1)
  --> l1 : ↑⌊testExcess 1⌋₊ ≤ testExcess 1
  have hl : ⌊testExcess 1⌋₊ < 32 := (Nat.floor_lt (p 1)).2 (by push_cast; /-> ⊢ testExcess 1 < 32 -/ linarith only [key, p 0, p 2])
  refine ⟨_, hl, fun
    | 0, _ => ⟨Nat.lt_succ_self 31, show _ ≤ (31 : ℝ) + 1 by linarith only [key, p 1, p 2]⟩
    | 1, _ => ⟨hl, (Nat.lt_floor_add_one _).le⟩
    | 2, _ => ⟨Nat.sub_lt_succ 31 _, show _ ≤ ((31 - ⌊_⌋₊ : ℕ) : ℝ) + 1 from ?_⟩⟩
  --> x✝ : 2 < 3  ⊢ testExcess 2 ≤ ↑(31 - ⌊testExcess 1⌋₊) + 1
  push_cast [Nat.le_of_lt_succ hl]
  --> ⊢ testExcess 2 ≤ 31 - ↑⌊testExcess 1⌋₊ + 1
  linarith only [key, p 0, l1]

omit h2 h3 in
lemma runs_pos (hL : topHalf = L.half ∧ topSide = L.side) {t l : ℕ} (ht : topTestOk t l = 1) (hl : testExcess t ≤ l + 1) :
    0 < ∑ r ∈ range runCount with runTest r = t, runCoef l r * runZ L r := by
  obtain ⟨-, hτ, -, hR, hV⟩ := of_flag ht
  --> hτ : 0 < testSlack t
  --> hR : ∀ r < runCount, runTest r ≠ t ∨ runSign r * runCoef l r ≤ 0 ∧ (|runCoef l r * runExp r| + testSlack t * (↑l + 1)) * ↑topArea ≤ testSlack t * runWeight r
  --> hV : testSlack t * (↑l + 1) < ∑ r ∈ range runCount, if runTest r = t then runCoef l r * runExp r else 0
  rw [← sum_filter] at hV
  --> hV : testSlack t * (↑l + 1) < ∑ a ∈ range runCount with runTest a = t, runCoef l a * runExp a
  refine pos_of_excess (x := fun r => (topArea : ℝ) * max (runSign r * (run r).f - runSign r * runCentre r) 0) (mul_pos hτ l.cast_add_one_pos)
    (fun r => by positivity) (le_trans ((sum_le_sum fun r hr => ?_).trans (mul_sum ..).ge) (mul_le_mul_of_nonneg_left hl hτ.le)) hV fun r hr => ?_ <;>
    rw [mem_filter, mem_range] at hr <;> obtain ⟨hs, hw⟩ := (hR r hr.1).resolve_left (· hr.2)
  --> r : ℕ;  hr : r < runCount ∧ runTest r = t;  hs : runSign r * runCoef l r ≤ 0
  --> hw : (|runCoef l r * runExp r| + testSlack t * (↑l + 1)) * ↑topArea ≤ testSlack t * runWeight r
  --> ⊢ (|runCoef l r * rexp (↑topArea * runCentre r + if runUp r = 1 then runWinding r 1 else -runWinding r 0)| + testSlack t * (↑l + 1)) * (↑topArea * max (runSign r * (run r).f - runSign r * runCentre r) 0) ≤ testSlack t * (runWeight r * max (runSign r * (run r).f - runSign r * runCentre r) 0)
  · rw [← mul_assoc, ← mul_assoc]
    --> ⊢ … * ↑topArea * … ≤ testSlack t * runWeight r * …
    exact mul_le_mul_of_nonneg_right hw (le_max_right ..)
  --> r : ℕ;  hr : r < runCount ∧ runTest r = t;  hs : runSign r * runCoef l r ≤ 0
  --> hw : (|runCoef l r * runExp r| + testSlack t * (↑l + 1)) * ↑topArea ≤ testSlack t * runWeight r
  --> ⊢ runCoef l r ≤ 0 ∧ runZ L r ≤ rexp ((↑topArea * runCentre r + if runUp r = 1 then runWinding r 1 else -runWinding r 0) + ↑topArea * max (runSign r * (run r).f - runSign r * runCentre r) 0) ∨ 0 ≤ runCoef l r ∧ rexp ((↑topArea * runCentre r + if runUp r = 1 then runWinding r 1 else -runWinding r 0) + -(↑topArea * max (runSign r * (run r).f - runSign r * runCentre r) 0)) ≤ runZ L r
  obtain ⟨lo, up⟩ := runZ_bounds (all_runOk h1 r hr.1) L hL
  --> lo : rexp (↑topArea * (run r).f - runWinding r 0) ≤ runZ L r
  --> up : runZ L r ≤ rexp (↑topArea * (run r).f + runWinding r 1)
  have hm := mul_le_mul_of_nonneg_left (le_max_left (runSign r * (run r).f - runSign r * runCentre r) 0) topArea.cast_nonneg
  --> hm : ↑topArea * (runSign r * (run r).f - runSign r * runCentre r) ≤ ↑topArea * max (runSign r * (run r).f - runSign r * runCentre r) 0
  unfold runSign at hs hm ⊢
  --> hs : (if runUp r = 1 then 1 else -1) * runCoef l r ≤ 0
  --> hm : ↑topArea * ((if runUp r = 1 then 1 else -1) * (run r).f - (if runUp r = 1 then 1 else -1) * runCentre r) ≤ ↑topArea * max ((if runUp r = 1 then 1 else -1) * (run r).f - (if runUp r = 1 then 1 else -1) * runCentre r) 0
  --> ⊢ runCoef l r ≤ 0 ∧ runZ L r ≤ rexp (… + ↑topArea * max ((if runUp r = 1 then 1 else -1) * (run r).f - (if runUp r = 1 then 1 else -1) * runCentre r) 0) ∨ 0 ≤ runCoef l r ∧ rexp (… + -(↑topArea * max ((if runUp r = 1 then 1 else -1) * (run r).f - (if runUp r = 1 then 1 else -1) * runCentre r) 0)) ≤ runZ L r
  split_ifs at hs hm ⊢ with hu
  --> hu : runUp r = 1;  hs : 1 * runCoef l r ≤ 0
  --> hm : ↑topArea * (1 * (run r).f - 1 * runCentre r) ≤ ↑topArea * max (1 * (run r).f - 1 * runCentre r) 0
  --> ⊢ runCoef l r ≤ 0 ∧ runZ L r ≤ rexp (↑topArea * runCentre r + runWinding r 1 + ↑topArea * max (1 * (run r).f - 1 * runCentre r) 0) ∨ 0 ≤ runCoef l r ∧ rexp (↑topArea * runCentre r + runWinding r 1 + -(↑topArea * max (1 * (run r).f - 1 * runCentre r) 0)) ≤ runZ L r
  · exact .inl ⟨by linarith only [hs], up.trans (exp_le_exp.2 (by linarith only [hm]))⟩
  --> hu : ¬runUp r = 1;  hs : -1 * runCoef l r ≤ 0
  --> hm : ↑topArea * (-1 * (run r).f - -1 * runCentre r) ≤ ↑topArea * max (-1 * (run r).f - -1 * runCentre r) 0
  --> ⊢ runCoef l r ≤ 0 ∧ runZ L r ≤ rexp (↑topArea * runCentre r + -runWinding r 0 + ↑topArea * max (-1 * (run r).f - -1 * runCentre r) 0) ∨ 0 ≤ runCoef l r ∧ rexp (↑topArea * runCentre r + -runWinding r 0 + -(↑topArea * max (-1 * (run r).f - -1 * runCentre r) 0)) ≤ runZ L r
  · exact .inr ⟨by linarith only [hs], le_trans (exp_le_exp.2 (by linarith only [hm])) lo⟩

omit h2 h3 in
lemma test_eig (hL : topHalf = L.half ∧ topSide = L.side) {t l : ℕ} (ht : topTestOk t l = 1) (hl : testExcess t ≤ l + 1) :
    ∃ μ, A.Eig L ((-1) ^ t) μ ∧ testLo t l < μ ∧ (testDeg t = 3 → μ < testHi t l) := by
  obtain ⟨hd, -, hM, -⟩ := of_flag ht
  --> hd : testDeg t ≠ 3 ∨ (∀ n < 7, 0 < testTheta t n) ∧ ∑ n ∈ range 7, testTheta t n ≤ 1 ∧ 0 ≤ testLo t l ∧ testLo t l ≤ testHi t l
  --> hM : ∀ i < testTerms t, topMirrored (termAtom t i) (atomMirror (termAtom t i)) = 1 ∧ ∀ j < testTerms t, ∀ k < 3, ∀ o < 2, topMatches (runOf t i j o k) t l i j o k = 1
  have hm (i) (hi : i < testTerms t) : Mirror (atom (termFlip t i 0)) (atom (termFlip t i 1)) := (of_flag (hM i hi).1 :)
  obtain ⟨μ, e, w, h⟩ := exists_eig (L := L) (p := (-1) ^ t) (a := fun i o => atom (termFlip t i o)) (C := testCoef t l)
    (e := testShift t) (by simp [← mul_pow]) hm ((runs_pos h1 hL ht hl).trans_eq (by
      --> ⊢ ∑ r ∈ range runCount with runTest r = t, runCoef l r * runZ L r = ∑ i ∈ range (testTerms t), ∑ j ∈ range (testTerms t), ∑ k ∈ range 3, ∑ o ∈ range 2, ((-1) ^ t) ^ o * testCoef t l k i j * mel L (atom (termFlip t i 0)) (atom (termFlip t j o)) (testShift t + k)
      rw [sum_congr rfl fun r hr => by rw [runCoef, (mem_filter.1 hr).2]]
      --> ⊢ ∑ r ∈ range runCount with runTest r = t, (∑ i ∈ range (testTerms t), ∑ j ∈ range (testTerms t), ∑ k ∈ range 3, ∑ o ∈ range 2, if runOf t i j o k = r then ((-1) ^ t) ^ o * testCoef t l k i j else 0) * runZ L r = …
      simp only [sum_mul, sum_comm (s := filter _ _), ite_mul, zero_mul, sum_ite_eq]
      --> ⊢ (∑ x ∈ range (testTerms t), ∑ x_1 ∈ range (testTerms t), ∑ x_2 ∈ range 3, ∑ x_3 ∈ range 2, if runOf t x x_1 x_3 x_2 ∈ {r ∈ range runCount | runTest r = t} then ((-1) ^ t) ^ x_3 * testCoef t l x_2 x x_1 * runZ L (runOf t x x_1 x_3 x_2) else 0) = …
      refine sum_congr rfl fun i hi => sum_congr rfl fun j hj => sum_congr rfl fun k hk => sum_congr rfl fun o ho => ?_
      --> i : ℕ;  hi : i ∈ range (testTerms t);  j : ℕ;  hj : j ∈ range (testTerms t);  k : ℕ;  hk : k ∈ range 3
      --> o : ℕ;  ho : o ∈ range 2
      --> ⊢ (if runOf t i j o k ∈ … then ((-1) ^ t) ^ o * testCoef t l k i j * runZ L (runOf t i j o k) else 0) = …
      rw [mem_range] at hi hj hk ho
      --> hi : i < testTerms t;  hj : j < testTerms t;  hk : k < 3;  ho : o < 2
      obtain e | ⟨a, b, c, e⟩ := of_flag ((hM i hi).2 j hj k hk o ho)
      --> e : runOf t i j o k = runCount ∧ testCoef t l k i j = 0
      · simp [e]
      --> a : runOf t i j o k < runCount;  b : runTest (runOf t i j o k) = t
      --> c : runMoment (runOf t i j o k) = testShift t + k
      --> e : runA (runOf t i j o k) = termAtom t i ∧ runB (runOf t i j o k) = termFlip t j o ∨ runA (runOf t i j o k) = termAtom t j ∧ runB (runOf t i j o k) = termFlip t i o
      rw [if_pos (mem_filter.2 ⟨mem_range.2 a, b⟩), runZ, c]
      --> ⊢ ((-1) ^ t) ^ o * testCoef t l k i j * mel L (atom (runA (runOf t i j o k))) (atom (runB (runOf t i j o k))) (testShift t + k) = …
      refine congrArg _ ?_
      --> ⊢ mel L (atom (runA (runOf t i j o k))) (atom (runB (runOf t i j o k))) (testShift t + k) = mel L (atom (termFlip t i 0)) (atom (termFlip t j o)) (testShift t + k)
      rcases e with e | e <;> rw [e.1, e.2]
      --> e : runA (runOf t i j o k) = termAtom t i ∧ runB (runOf t i j o k) = termFlip t j o
      --> ⊢ mel L (atom (termAtom t i)) (atom (termFlip t j o)) (testShift t + k) = …
      · rfl
      --> e : runA (runOf t i j o k) = termAtom t j ∧ runB (runOf t i j o k) = termFlip t i o
      --> ⊢ mel L (atom (termAtom t j)) (atom (termFlip t i o)) (testShift t + k) = …
      obtain rfl | rfl : o = 0 ∨ o = 1 := by omega
      --> ⊢ mel L (atom (termAtom t j)) (atom (termFlip t i 0)) (testShift t + k) = mel L (atom (termFlip t i 0)) (atom (termFlip t j 0)) (testShift t + k)
      exacts [mel_comm .., mel_mirror (hm j hj) (hm i hi) _]))
  --> μ : ℝ;  e : A.Eig L ((-1) ^ t) μ;  w : ℕ → ℝ
  --> h : 0 < ∑ i ∈ range (testTerms t), ∑ j ∈ range (testTerms t), ∑ k ∈ range 3, testCoef t l k i j * (w i * w j * μ ^ k)
  refine ⟨μ, e, ?_⟩
  --> ⊢ testLo t l < μ ∧ (testDeg t = 3 → μ < testHi t l)
  let v (c : ℕ → ℝ) := ∑ i ∈ range (testTerms t), c i * w i
  have sq (c) : v c ^ 2 = ∑ i ∈ range (testTerms t), ∑ j ∈ range (testTerms t), c i * w i * (c j * w j) := by rw [sq, sum_mul_sum]
  have three (f : ℕ → ℝ) : ∑ k ∈ range 3, f k = f 0 + f 1 + f 2 := by simp [sum_range_succ]
  simp only [three] at h
  --> h : 0 < ∑ x ∈ range (testTerms t), ∑ x_1 ∈ range (testTerms t), (testCoef t l 0 x x_1 * (w x * w x_1 * μ ^ 0) + testCoef t l 1 x x_1 * (w x * w x_1 * μ ^ 1) + testCoef t l 2 x x_1 * (w x * w x_1 * μ ^ 2))
  by_cases d : testDeg t = 3 <;> simp only [testCoef, d, if_true, if_false, Nat.reduceEqDiff] at h
  --> d : testDeg t = 3
  · obtain ⟨θ0, θ1, l0, hl⟩ := hd.resolve_left (· d)
    --> θ0 : ∀ n < 7, 0 < testTheta t n;  θ1 : ∑ n ∈ range 7, testTheta t n ≤ 1;  l0 : 0 ≤ testLo t l
    --> hl : testLo t l ≤ testHi t l
    refine (temple_pieces (K := 6) (p := fun n => v (termXi t n)) (q := fun n => v (termPhi t n)) θ0 θ1 e.nonneg l0 hl ?_).imp_right fun h _ => h
    --> ⊢ ∑ n ∈ range 6, (testHi t l * v (termXi t n) - μ * v (termPhi t n)) ^ 2 / testTheta t n + testLo t l * μ * (∑ n ∈ range 6, (v (termPhi t n) - v (termXi t n))) ^ 2 / testTheta t 6 < (testHi t l - testLo t l) * (testHi t l - μ) * (∑ n ∈ range 6, v (termXi t n)) ^ 2
    have e1 (n) : testHi t l * v (termXi t n) - μ * v (termPhi t n) = v fun i => testHi t l * termXi t n i - μ * termPhi t n i := by
      simp only [v, mul_sum, sub_mul, sum_sub_distrib, mul_assoc]
    have e2 : ∑ n ∈ range 6, (v (termPhi t n) - v (termXi t n)) = v (termGap t) ∧ ∑ n ∈ range 6, v (termXi t n) = v (termPsi t) := by
      simp only [v, termGap, termPsi, sum_mul, sub_mul, ← sum_sub_distrib]
      --> ⊢ ∑ x ∈ range 6, ∑ x_1 ∈ range (testTerms t), (termPhi t x x_1 * w x_1 - termXi t x x_1 * w x_1) = ∑ i ∈ range (testTerms t), ∑ x ∈ range 6, (termPhi t x i * w i - termXi t x i * w i) ∧ ∑ x ∈ range 6, ∑ i ∈ range (testTerms t), termXi t x i * w i = ∑ i ∈ range (testTerms t), ∑ i_1 ∈ range 6, termXi t i_1 i * w i
      exact ⟨sum_comm, sum_comm⟩
    simp only [e1, e2, sq, mul_sum, sum_div, sum_comm (s := range 6), ← sum_add_distrib]
    --> ⊢ ∑ x ∈ range (testTerms t), ∑ x_1 ∈ range (testTerms t), (∑ x_2 ∈ range 6, (testHi t l * termXi t x_2 x - μ * termPhi t x_2 x) * w x * ((testHi t l * termXi t x_2 x_1 - μ * termPhi t x_2 x_1) * w x_1) / testTheta t x_2 + testLo t l * μ * (termGap t x * w x * (termGap t x_1 * w x_1)) / testTheta t 6) < ∑ x ∈ range (testTerms t), ∑ i ∈ range (testTerms t), … * (termPsi t x * w x * (termPsi t i * w i))
    refine sub_pos.1 (h.trans_eq ?_)
    simp only [← sum_sub_distrib]
    refine sum_congr rfl fun i _ => sum_congr rfl fun j _ => ?_
    --> i : ℕ;  x✝¹ : i ∈ range (testTerms t);  j : ℕ;  x✝ : j ∈ range (testTerms t)  ⊢ (long)
    simp only [sum_range_succ, sum_range_zero]
    ring
  --> d : ¬testDeg t = 3
  --> h : 0 < ∑ x ∈ range (testTerms t), ∑ x_1 ∈ range (testTerms t), (-testLo t l * (termPsi t x * termPsi t x_1) * (w x * w x_1 * μ ^ 0) + termPsi t x * termPsi t x_1 * (w x * w x_1 * μ ^ 1) + 0 * (w x * w x_1 * μ ^ 2))
  · refine ⟨sub_pos.1 (pos_of_mul_pos_left (h.trans_eq ?_) (sq_nonneg (v (termPsi t)))), (absurd · d)⟩
    --> ⊢ ∑ x ∈ range (testTerms t), ∑ x_1 ∈ range (testTerms t), (-testLo t l * (termPsi t x * termPsi t x_1) * (w x * w x_1 * μ ^ 0) + termPsi t x * termPsi t x_1 * (w x * w x_1 * μ ^ 1) + 0 * (w x * w x_1 * μ ^ 2)) = (μ - testLo t l) * v (termPsi t) ^ 2
    simp only [sq, mul_sum]
    --> ⊢ … = ∑ x ∈ range (testTerms t), ∑ i ∈ range (testTerms t), (μ - testLo t l) * (termPsi t x * w x * (termPsi t i * w i))
    exact sum_congr rfl fun i _ => sum_congr rfl fun j _ => by ring

lemma top_bounds {b : ℝ} : (topLower b = 1 → Lower b) ∧ (topUpper b = 1 → Upper b) := by
  obtain ⟨-, -, hT, -, hb, t0, l0, l1⟩ := of_flag h1
  --> hT : ∀ l < 32, ∀ t < 3, topTestOk t l = 1
  --> hb : 323e-4 ≤ topGap ∧ topGap ≤ 0.1 ∧ 0.27 * topZone 0 + 0.771 * topZone 1 ≤ 1.199
  --> t0 : testDeg 0 = 3;  l0 : 0.10132 * rexp (228e-5 * ↑topArea) ≤ testLo 0 31
  --> l1 : ∀ l < 32, topGap * testHi 0 31 ≤ testLo 1 l ∧ 0.10132 * testHi 0 31 ≤ testLo 2 (31 - l)
  obtain ⟨L, hL⟩ := top_shape h1
  --> L : Shape;  hL : topHalf = L.half ∧ topSide = L.side
  rw [topArea, hL.1, hL.2] at l0
  --> l0 : 0.10132 * rexp (228e-5 * ↑(2 * L.half * L.side)) ≤ testLo 0 31
  simp only [topZone, topMode, topArea, hL, one_ne_zero, if_true, if_false] at hb
  obtain ⟨l, hl, H⟩ := exists_level h1 h2 h3
  --> l : ℕ;  hl : l < 32
  --> H : ∀ t < 3, [31, l, 31 - l].getD t 0 < 32 ∧ testExcess t ≤ ↑([31, l, 31 - l].getD t 0) + 1
  obtain ⟨lo, up⟩ := locate (L := L) hb (fun t ht => test_eig h1 hL (hT _ (H t ht).1 t ht) (H t ht).2) t0 l0 (l1 l hl).1 (l1 l hl).2
  --> lo : testDeg 1 = 3 → rexp (-value) ≤ testHi 1 ([31, l, 31 - l].getD 1 0) / testLo 2 ([31, l, 31 - l].getD 2 0) + 147 * 0.3183 ^ L.side
  --> up : testDeg 2 = 3 → testLo 1 ([31, l, 31 - l].getD 1 0) / testHi 2 ([31, l, 31 - l].getD 2 0) - 147 * 0.3183 ^ L.side ≤ rexp (-value)
  rw [← hL.2] at lo up
  --> lo : testDeg 1 = 3 → rexp (-value) ≤ … + 147 * 0.3183 ^ topSide
  --> up : testDeg 2 = 3 → … - 147 * 0.3183 ^ topSide ≤ rexp (-value)
  constructor <;> intro h <;> obtain ⟨t, h⟩ := of_flag h
  --> h✝ : topLower b = 1;  t : testDeg 1 = 3
  --> h : ∀ l < 32, testHi 1 l / testLo 2 (31 - l) + 147 * 0.3183 ^ topSide ≤ rexp (-b)  ⊢ Lower b
  · exact neg_le_neg_iff.1 (exp_le_exp.1 ((lo t).trans (h l hl)))
  --> h✝ : topUpper b = 1;  t : testDeg 2 = 3
  --> h : ∀ l < 32, rexp (-b) ≤ testLo 1 l / testHi 2 (31 - l) - 147 * 0.3183 ^ topSide  ⊢ Upper b
  · exact neg_le_neg_iff.1 (exp_le_exp.1 ((h l hl).trans (up t)))

end Ising.Top
end
```
